# Semidefinite relaxation of the maximum cut of a sparse random graph: bounds proved in Lean

## Problem

A random graph has n vertices and 2n independent edges, each with two ends chosen independently and uniformly, so its mean degree is 4. Give each vertex i a unit vector v(i) in n dimensions, so as to maximise the sum over the edges (i,j) of (1 − v(i)·v(j)) / 2 (the Goemans–Williamson relaxation of the maximum cut). The number is the limit superior, as n goes to infinity, of the expected maximum, divided by n.

## Result

The exact value is between 1.839586799582734268011115 and 1.839586832435201121034343. The gap is 1.8e-8 of its size.

## The claim in Lean 4

```lean
import Mathlib

namespace Problem

noncomputable section

open scoped BigOperators

abbrev Edges (n : ℕ) := Fin (2 * n) → Fin n × Fin n

def cut {n : ℕ} (G : Edges n) (v : Fin n → Fin n → ℝ) : ℝ :=
  ∑ e, (1 - ∑ k, v (G e).1 k * v (G e).2 k) / 2

def best {n : ℕ} (G : Edges n) : ℝ := sSup (cut G '' {v | ∀ i, ∑ k, v i k ^ 2 = 1})

def meanBest (n : ℕ) : ℝ := 𝔼 G : Edges n, best G

end

end Problem

noncomputable def value : ℝ :=
  Filter.limsup (fun n : ℕ => Problem.meanBest n / (n : ℝ)) Filter.atTop

def Lower (b : ℝ) : Prop := b ≤ value

def Upper (b : ℝ) : Prop := value ≤ b
```

## Numerical facts for the lower bound

The proof assumes some finite numerical facts, as the proposition `Facts`, with their definitions in the namespace `Numerics`. They were checked in ball arithmetic by a generated program, which isn't shown.

## Proof for the lower bound

Comments that start with `-->` or `/->` are Lean's own output: what is new in the first goal and its hypotheses before the next tactic, apart from very long entries. In them, … is a subterm that hasn't changed since that goal or hypothesis was last shown.

```lean
def Facts_Enc_Num : Prop :=
  (((((0 : ℕ) < Numerics.«nk») ∧ (((Numerics.«nk» + (40 : ℕ)) ≤ Numerics.«v1») ∧ ((Numerics.«v1» ≤ Numerics.«v2») ∧ (((Numerics.«v3» + (40 : ℕ)) = (Numerics.«v1» + Numerics.«v2»)) ∧ (Numerics.«v3» ≤ Numerics.«V»))))) ∧ (((Numerics.«idx» Numerics.«nk») = (0 : ℕ)) ∧ ((∀ … (the rest restates the numerics in Lean)

theorem Facts.Enc_Num (F : Facts) : Facts_Enc_Num :=
  And.intro F.1 <| trivial

section -- Common.Law


/-! Finitely supported positive measures, as functionals on all real functions. No side conditions. -/

noncomputable section
namespace MC
open Finset

/-- A finitely supported positive measure, given by its integral. The mass need not be 1. -/
structure Law (α : Type) where
  E : (α → ℝ) → ℝ
  repr' : ∃ (ι : Type) (_ : Fintype ι) (w : ι → ℝ) (x : ι → α),
    (∀ i, 0 ≤ w i) ∧ ∀ f, E f = ∑ i, w i * f (x i)

namespace Law
variable {α β γ : Type}

instance : FunLike (Law α) (α → ℝ) ℝ where
  coe := Law.E
  coe_injective := by rintro ⟨_, _⟩ ⟨_, _⟩ h; /-> E✝¹ : (α → ℝ) → ℝ;  repr'✝¹ : ∃ ι x w x_1, (∀ (i : ι), 0 ≤ w i) ∧ ∀ (f : α → ℝ), E✝¹ f = ∑ i, w i * f (x_1 i);  E✝ : (α → ℝ) → ℝ;  repr'✝ : ∃ ι x w x_1, (∀ (i : ι), 0 ≤ w i) ∧ ∀ (f : α → ℝ), E✝ f = ∑ i, w i * f (x_1 i);  h : { E := E✝¹, repr' := repr'✝¹ }.E = { E := E✝, repr' := repr'✝ }.E  ⊢ { E := E✝¹, repr' := repr'✝¹ } = { E := E✝, repr' := repr'✝ } -/ congr

@[ext] theorem ext {μ ν : Law α} (h : ∀ f, μ f = ν f) : μ = ν := DFunLike.ext _ _ h

theorem repr (μ : Law α) : ∃ (ι : Type) (_ : Fintype ι) (w : ι → ℝ) (x : ι → α),
    (∀ i, 0 ≤ w i) ∧ ∀ f, μ f = ∑ i, w i * f (x i) := μ.repr'

section linear
variable (μ : Law α) (f g : α → ℝ) (c : ℝ)

def mass : ℝ := μ fun _ => 1

theorem E_add : μ (fun a => f a + g a) = μ f + μ g := by
  obtain ⟨ι, _, w, x, -, h⟩ := μ.repr
  --> ι : Type;  w✝ : Fintype ι;  w : ι → ℝ;  x : ι → α;  h : ∀ (f : α → ℝ), μ f = ∑ i, w i * f (x i)
  simp only [h, mul_add, sum_add_distrib]

theorem E_sub : μ (fun a => f a - g a) = μ f - μ g := by
  obtain ⟨ι, _, w, x, -, h⟩ := μ.repr
  --> ι : Type;  w✝ : Fintype ι;  w : ι → ℝ;  x : ι → α;  h : ∀ (f : α → ℝ), μ f = ∑ i, w i * f (x i)
  simp only [h, mul_sub, sum_sub_distrib]

theorem E_const_mul : μ (fun a => c * f a) = c * μ f := by
  obtain ⟨ι, _, w, x, -, h⟩ := μ.repr
  --> ι : Type;  w✝ : Fintype ι;  w : ι → ℝ;  x : ι → α;  h : ∀ (f : α → ℝ), μ f = ∑ i, w i * f (x i)
  simp only [h, mul_sum, mul_left_comm]

theorem E_mul_const : μ (fun a => f a * c) = μ f * c := by
  simpa only [mul_comm] using μ.E_const_mul f c

theorem E_div_const : μ (fun a => f a / c) = μ f / c := μ.E_mul_const f c⁻¹

theorem E_neg : μ (fun a => -f a) = -μ f := by simpa using μ.E_const_mul f (-1)

theorem E_const : μ (fun _ => c) = c * μ.mass := by
  simpa [mass] using μ.E_const_mul (fun _ => 1) c

@[simp] theorem E_zero : μ (fun _ => 0) = 0 := by simp [E_const]

theorem E_sum {κ : Type*} (s : Finset κ) (F : κ → α → ℝ) :
    μ (fun a => ∑ k ∈ s, F k a) = ∑ k ∈ s, μ (F k) := by
  obtain ⟨ι, _, w, x, -, h⟩ := μ.repr
  --> ι : Type;  w✝ : Fintype ι;  w : ι → ℝ;  x : ι → α;  h : ∀ (f : α → ℝ), μ f = ∑ i, w i * f (x i)
  simp only [h, mul_sum]
  --> ⊢ ∑ x_1, ∑ i ∈ s, w x_1 * F i (x x_1) = ∑ x_1 ∈ s, ∑ i, w i * F x_1 (x i)
  exact sum_comm

/-- Fubini. -/
theorem E_comm (ν : Law β) (F : α → β → ℝ) :
    μ (fun a => ν fun b => F a b) = ν fun b => μ fun a => F a b := by
  obtain ⟨ι, _, w, x, -, h⟩ := μ.repr
  --> ι : Type;  w✝ : Fintype ι;  w : ι → ℝ;  x : ι → α;  h : ∀ (f : α → ℝ), μ f = ∑ i, w i * f (x i)
  simp only [h, E_sum, E_const_mul]

theorem E_mono' {f g : α → ℝ} (hfg : ∀ a, f a ≤ g a) : μ f ≤ μ g := by
  obtain ⟨ι, _, w, x, hw, h⟩ := μ.repr
  --> ι : Type;  w✝ : Fintype ι;  w : ι → ℝ;  x : ι → α;  hw : ∀ (i : ι), 0 ≤ w i
  --> h : ∀ (f : α → ℝ), μ f = ∑ i, w i * f (x i)
  simp only [h]
  --> ⊢ ∑ i, w i * f (x i) ≤ ∑ i, w i * g (x i)
  exact sum_le_sum fun i _ => mul_le_mul_of_nonneg_left (hfg _) (hw i)

theorem E_nonneg' {f : α → ℝ} (hf : ∀ a, 0 ≤ f a) : 0 ≤ μ f := by simpa using μ.E_mono' hf

theorem mass_nonneg : 0 ≤ μ.mass := μ.E_nonneg' fun _ => zero_le_one

theorem abs_E_le : |μ f| ≤ μ fun a => |f a| :=
  abs_le.2 ⟨by rw [← E_neg]; exact μ.E_mono' fun _ => neg_abs_le _, μ.E_mono' fun _ => le_abs_self _⟩

end linear

section support
variable (μ : Law α)

open Classical in
/-- The mass of one point. -/
def wt (a : α) : ℝ := μ fun b => if b = a then 1 else 0

theorem wt_nonneg (a : α) : 0 ≤ μ.wt a := μ.E_nonneg' fun _ => by positivity

theorem exists_supp : ∃ s : Finset α, (∀ a, a ∈ s ↔ 0 < μ.wt a) ∧ ∀ f, μ f = ∑ a ∈ s, μ.wt a * f a := by
  classical
  obtain ⟨ι, _, w, x, hw, h⟩ := μ.repr
  --> ι : Type;  w✝ : Fintype ι;  w : ι → ℝ;  x : ι → α;  hw : ∀ (i : ι), 0 ≤ w i
  --> h : ∀ (f : α → ℝ), μ f = ∑ i, w i * f (x i)
  refine ⟨(univ.image x).filter (0 < μ.wt ·), fun a => ?_, fun f => ?_⟩
  --> a : α  ⊢ a ∈ {x ∈ image x univ | 0 < μ.wt x} ↔ 0 < μ.wt a
  · simp only [mem_filter, mem_image, mem_univ, true_and, and_iff_right_iff_imp]
    --> ⊢ 0 < μ.wt a → ∃ a_2, x a_2 = a
    contrapose!
    --> ⊢ (∀ (a_1 : ι), x a_1 ≠ a) → μ.wt a ≤ 0
    intro ha
    --> ha : ∀ (a_1 : ι), x a_1 ≠ a
    simp [wt, h, ha]
  --> f : α → ℝ  ⊢ μ f = ∑ a ∈ image x univ with 0 < μ.wt a, μ.wt a * f a
  · rw [sum_filter_of_ne fun a _ ha => (μ.wt_nonneg a).lt_of_ne' (left_ne_zero_of_mul ha)]
    --> ⊢ μ f = ∑ x ∈ image x univ, μ.wt x * f x
    simp only [wt, h, sum_mul]
    --> ⊢ ∑ i, w i * f (x i) = ∑ x_1 ∈ image x univ, ∑ i, (w i * if x i = x_1 then 1 else 0) * f x_1
    rw [sum_comm]
    --> ⊢ ∑ i, w i * f (x i) = ∑ y, ∑ x_1 ∈ image x univ, (w y * if x y = x_1 then 1 else 0) * f x_1
    simp

/-- The points of positive mass. -/
def supp : Finset α := μ.exists_supp.choose

theorem mem_supp {a : α} : a ∈ μ.supp ↔ 0 < μ.wt a := μ.exists_supp.choose_spec.1 a

theorem E_eq_sum (f : α → ℝ) : μ f = ∑ a ∈ μ.supp, μ.wt a * f a := μ.exists_supp.choose_spec.2 f

theorem E_congr {f g : α → ℝ} (h : ∀ a ∈ μ.supp, f a = g a) : μ f = μ g := by
  rw [E_eq_sum, E_eq_sum]
  --> ⊢ ∑ a ∈ μ.supp, μ.wt a * f a = ∑ a ∈ μ.supp, μ.wt a * g a
  exact sum_congr rfl fun a ha => by rw [h a ha]

@[gcongr] theorem E_mono {f g : α → ℝ} (h : ∀ a ∈ μ.supp, f a ≤ g a) : μ f ≤ μ g := by
  rw [E_eq_sum, E_eq_sum]
  --> ⊢ ∑ a ∈ μ.supp, μ.wt a * f a ≤ ∑ a ∈ μ.supp, μ.wt a * g a
  exact sum_le_sum fun a ha => mul_le_mul_of_nonneg_left (h a ha) (μ.wt_nonneg a)

theorem E_nonneg {f : α → ℝ} (h : ∀ a ∈ μ.supp, 0 ≤ f a) : 0 ≤ μ f := by simpa using μ.E_mono h

theorem E_le_const {f : α → ℝ} {c : ℝ} (h : ∀ a ∈ μ.supp, f a ≤ c) : μ f ≤ c * μ.mass :=
  (μ.E_mono h).trans_eq (μ.E_const c)

theorem const_le_E {f : α → ℝ} {c : ℝ} (h : ∀ a ∈ μ.supp, c ≤ f a) : c * μ.mass ≤ μ f :=
  (μ.E_const c).symm.trans_le (μ.E_mono h)

theorem abs_E_le_of_le {f g : α → ℝ} (h : ∀ a ∈ μ.supp, |f a| ≤ g a) : |μ f| ≤ μ g :=
  (μ.abs_E_le f).trans (μ.E_mono h)

theorem E_pos_iff {f : α → ℝ} (h : ∀ a ∈ μ.supp, 0 ≤ f a) : 0 < μ f ↔ ∃ a ∈ μ.supp, 0 < f a := by
  rw [E_eq_sum, sum_pos_iff_of_nonneg fun a ha => mul_nonneg (μ.wt_nonneg a) (h a ha)]
  --> ⊢ (∃ x ∈ μ.supp, 0 < μ.wt x * f x) ↔ ∃ a ∈ μ.supp, 0 < f a
  exact exists_congr fun a => and_congr_right fun ha => mul_pos_iff_of_pos_left (μ.mem_supp.1 ha)

theorem tendsto_E {κ : Type*} {l : Filter κ} {F : κ → α → ℝ} {f : α → ℝ}
    (h : ∀ a ∈ μ.supp, Filter.Tendsto (F · a) l (nhds (f a))) :
    Filter.Tendsto (fun k => μ (F k)) l (nhds (μ f)) := by
  simp only [E_eq_sum]
  --> ⊢ Filter.Tendsto (fun k => ∑ a ∈ μ.supp, μ.wt a * F k a) l (nhds (∑ a ∈ μ.supp, μ.wt a * f a))
  exact tendsto_finsetSum _ fun a ha => (h a ha).const_mul _

end support

def pure (a : α) : Law α := ⟨fun f => f a, Unit, inferInstance, fun _ => 1, fun _ => a, by simp⟩

def bind (μ : Law α) (κ : α → Law β) : Law β where
  E f := μ fun a => κ a f
  repr' := by
    --> ⊢ ∃ ι x w x_1, (∀ (i : ι), 0 ≤ w i) ∧ ∀ (f : β → ℝ), (μ fun a => (κ a) f) = ∑ i, w i * f (x_1 i)
    obtain ⟨ι, _, w, x, hw, h⟩ := μ.repr
    --> ι : Type;  w✝ : Fintype ι;  w : ι → ℝ;  x : ι → α;  hw : ∀ (i : ι), 0 ≤ w i
    --> h : ∀ (f : α → ℝ), μ f = ∑ i, w i * f (x i)
    choose J hJ v y hv g using fun i => (κ (x i)).repr
    --> J : ι → Type;  hJ : (i : ι) → Fintype (J i);  v : (i : ι) → J i → ℝ;  y : (i : ι) → J i → β
    --> hv : ∀ (i : ι) (i_1 : J i), 0 ≤ v i i_1
    --> g : ∀ (i : ι) (f : β → ℝ), (κ (x i)) f = ∑ i_1, v i i_1 * f (y i i_1)
    exact ⟨Σ i, J i, inferInstance, fun p => w p.1 * v p.1 p.2, fun p => y p.1 p.2,
      fun p => mul_nonneg (hw _) (hv _ _), fun f => by simp only [h, g, Fintype.sum_sigma, mul_sum, mul_assoc]⟩

def map (g : α → β) (μ : Law α) : Law β := μ.bind fun a => pure (g a)

def ofFinset (s : Finset α) (w : α → ℝ) (hw : ∀ a ∈ s, 0 ≤ w a) : Law α :=
  ⟨fun f => ∑ a ∈ s, w a * f a, s, inferInstance, fun a => w a, fun a => a, fun a => hw a a.2,
    fun f => (sum_coe_sort s fun a => w a * f a).symm⟩

/-- `μ` with the density `w`. A constant `w` scales it, and an indicator restricts it. -/
def tilt (μ : Law α) (w : α → ℝ) (hw : ∀ a ∈ μ.supp, 0 ≤ w a) : Law α where
  E f := μ fun a => w a * f a
  repr' := by
    --> ⊢ ∃ ι x w_1 x_1, (∀ (i : ι), 0 ≤ w_1 i) ∧ ∀ (f : α → ℝ), (μ fun a => w a * f a) = ∑ i, w_1 i * f (x_1 i)
    simp only [E_eq_sum, ← mul_assoc]
    --> ⊢ ∃ ι x w_1 x_1, (∀ (i : ι), 0 ≤ w_1 i) ∧ ∀ (f : α → ℝ), ∑ x ∈ μ.supp, μ.wt x * w x * f x = ∑ i, w_1 i * f (x_1 i)
    exact (ofFinset μ.supp _ fun a ha => mul_nonneg (μ.wt_nonneg a) (hw a ha)).repr

def sum (s : Finset β) (μ : β → Law α) : Law α := (ofFinset s 1 (by simp)).bind μ

instance : Zero (Law α) := ⟨⟨fun _ => 0, Empty, inferInstance, Empty.elim, Empty.elim, by simp⟩⟩
instance : Add (Law α) := ⟨fun μ ν => sum univ fun b => cond b μ ν⟩

@[simp] theorem pure_apply (a : α) (f) : pure a f = f a := rfl
@[simp] theorem bind_apply (μ : Law α) (κ : α → Law β) (f) : μ.bind κ f = μ fun a => κ a f := rfl
@[simp] theorem map_apply (g : α → β) (μ : Law α) (f) : μ.map g f = μ fun a => f (g a) := rfl
@[simp] theorem ofFinset_apply (s : Finset α) (w hw f) : ofFinset s w hw f = ∑ a ∈ s, w a * f a := rfl
@[simp] theorem tilt_apply (μ : Law α) (w hw f) : μ.tilt w hw f = μ fun a => w a * f a := rfl
@[simp] theorem sum_apply (s : Finset β) (μ : β → Law α) (f) : sum s μ f = ∑ b ∈ s, μ b f := by simp [sum]
@[simp] theorem zero_apply (f) : (0 : Law α) f = 0 := rfl
@[simp] theorem add_apply (μ ν : Law α) (f) : (μ + ν) f = μ f + ν f := by
  refine (sum_apply _ _ f).trans ?_
  --> ⊢ ∑ b, (bif b then μ else ν) f = μ f + ν f
  simp

@[simp] theorem mass_pure (a : α) : (pure a).mass = 1 := rfl
@[simp] theorem mass_map (g : α → β) (μ : Law α) : (μ.map g).mass = μ.mass := rfl

@[simp] theorem mem_supp_pure {a b : α} : b ∈ (pure a).supp ↔ b = a := by
  rw [mem_supp, wt, pure_apply, eq_comm (a := b)]
  --> ⊢ (0 < if a = b then 1 else 0) ↔ a = b
  split_ifs <;> simp [*]

@[simp] theorem mem_supp_bind {μ : Law α} {κ : α → Law β} {b : β} :
    b ∈ (μ.bind κ).supp ↔ ∃ a ∈ μ.supp, b ∈ (κ a).supp := by
  simp only [mem_supp (a := b)]
  --> ⊢ 0 < (μ.bind κ).wt b ↔ ∃ a ∈ μ.supp, 0 < (κ a).wt b
  exact μ.E_pos_iff fun a _ => (κ a).wt_nonneg b

@[simp] theorem mem_supp_map {μ : Law α} {g : α → β} {b : β} :
    b ∈ (μ.map g).supp ↔ ∃ a ∈ μ.supp, g a = b := by simp [map, eq_comm]

@[simp] theorem mem_supp_ofFinset {s : Finset α} {w hw} {a : α} :
    a ∈ (ofFinset s w hw).supp ↔ a ∈ s ∧ 0 < w a := by
  classical
  by_cases h : a ∈ s <;> simp [mem_supp, wt, h]

@[simp] theorem mem_supp_tilt {μ : Law α} {w hw} {a : α} :
    a ∈ (μ.tilt w hw).supp ↔ a ∈ μ.supp ∧ 0 < w a := by
  rw [mem_supp, wt, tilt_apply, μ.E_pos_iff fun b hb => mul_nonneg (hw b hb) (by positivity)]
  --> ⊢ (∃ a_1 ∈ μ.supp, 0 < w a_1 * if a_1 = a then 1 else 0) ↔ a ∈ μ.supp ∧ 0 < w a
  refine ⟨fun ⟨b, hb, h⟩ => ?_, fun h => ⟨a, h.1, by simp [h.2]⟩⟩
  --> x✝ : ∃ a_1 ∈ μ.supp, 0 < w a_1 * if a_1 = a then 1 else 0;  b : α;  hb : b ∈ μ.supp
  --> h : 0 < w b * if b = a then 1 else 0  ⊢ a ∈ μ.supp ∧ 0 < w a
  split_ifs at h with e <;> simp_all

@[simp] theorem mem_supp_sum {s : Finset β} {μ : β → Law α} {a : α} :
    a ∈ (sum s μ).supp ↔ ∃ b ∈ s, a ∈ (μ b).supp := by simp [sum]

@[simp] theorem notMem_supp_zero {a : α} : a ∉ (0 : Law α).supp := by simp [mem_supp, wt]

@[simp] theorem mem_supp_add {μ ν : Law α} {a : α} : a ∈ (μ + ν).supp ↔ a ∈ μ.supp ∨ a ∈ ν.supp := by
  refine mem_supp_sum.trans ?_
  --> ⊢ (∃ b ∈ univ, a ∈ (bif b then μ else ν).supp) ↔ a ∈ μ.supp ∨ a ∈ ν.supp
  simp [or_comm]

/-- The multiset of `N` independent samples. -/
def iid (μ : Law α) : ℕ → Law (Multiset α)
  | 0 => pure 0
  | N + 1 => μ.bind fun a => (iid μ N).map (a ::ₘ ·)

@[simp] theorem iid_zero_apply (μ : Law α) (f) : μ.iid 0 f = f 0 := rfl
theorem iid_succ_apply (μ : Law α) (N f) : μ.iid (N + 1) f = μ fun a => μ.iid N fun M => f (a ::ₘ M) := rfl

@[simp] theorem mass_iid (μ : Law α) (N) : (μ.iid N).mass = μ.mass ^ N := by
  induction N with
  --> ⊢ (μ.iid 0).mass = μ.mass ^ 0
  | zero => simp [mass]
  --> ih : (μ.iid N).mass = μ.mass ^ N  ⊢ (μ.iid (N + 1)).mass = μ.mass ^ (N + 1)
  | succ N ih => rw [mass, iid_succ_apply, E_const, ← mass, ih, pow_succ]

@[simp] theorem mem_supp_iid {μ : Law α} {N} {M : Multiset α} :
    M ∈ (μ.iid N).supp ↔ M.card = N ∧ ∀ a ∈ M, a ∈ μ.supp := by
  induction N generalizing M with
  --> ⊢ M ∈ (μ.iid 0).supp ↔ M.card = 0 ∧ ∀ a ∈ M, a ∈ μ.supp
  | zero => simp +contextual [iid]
  | succ N ih =>
    --> ih : ∀ {M : Multiset α}, M ∈ (μ.iid N).supp ↔ M.card = N ∧ ∀ a ∈ M, a ∈ μ.supp
    --> ⊢ M ∈ (μ.iid (N + 1)).supp ↔ M.card = N + 1 ∧ ∀ a ∈ M, a ∈ μ.supp
    simp only [iid, mem_supp_bind, mem_supp_map, ih]
    --> ⊢ (∃ a ∈ μ.supp, ∃ a_1, (a_1.card = N ∧ ∀ a ∈ a_1, a ∈ μ.supp) ∧ a ::ₘ a_1 = M) ↔ …
    constructor
    --> ⊢ (∃ a ∈ μ.supp, ∃ a_1, (a_1.card = N ∧ ∀ a ∈ a_1, a ∈ μ.supp) ∧ a ::ₘ a_1 = M) → M.card = N + 1 ∧ ∀ a ∈ M, a ∈ μ.supp
    · rintro ⟨a, ha, M, ⟨h, hM⟩, rfl⟩
      --> a : α;  ha : a ∈ μ.supp;  h : M.card = N;  hM : ∀ a ∈ M, a ∈ μ.supp
      --> ⊢ (a ::ₘ M).card = N + 1 ∧ ∀ a_1 ∈ a ::ₘ M, a_1 ∈ μ.supp
      simpa [h, ha] using hM
    --> ⊢ (M.card = N + 1 ∧ ∀ a ∈ M, a ∈ μ.supp) → ∃ a ∈ μ.supp, …
    · induction M using Multiset.induction with
      --> ⊢ (Multiset.card 0 = N + 1 ∧ ∀ a ∈ 0, a ∈ μ.supp) → ∃ a ∈ μ.supp, ∃ a_1, … ∧ a ::ₘ a_1 = 0
      | empty => simp
      --> a : α
      --> a✝ : (M.card = N + 1 ∧ ∀ a ∈ M, a ∈ μ.supp) → ∃ a ∈ μ.supp, ∃ a_1, (a_1.card = N ∧ ∀ a ∈ a_1, a ∈ μ.supp) ∧ a ::ₘ a_1 = M
      --> ⊢ ((a ::ₘ M).card = N + 1 ∧ ∀ a_1 ∈ a ::ₘ M, a_1 ∈ μ.supp) → ∃ a_2 ∈ μ.supp, ∃ a_3, (a_3.card = N ∧ ∀ a ∈ a_3, a ∈ μ.supp) ∧ a_2 ::ₘ a_3 = a ::ₘ M
      | cons a M _ => exact fun ⟨h, hM⟩ => ⟨a, hM a (by simp), M, ⟨by simpa using h, fun b hb => hM b (by simp [hb])⟩, rfl⟩

theorem iid_map (g : α → β) (μ : Law α) (N f) : (μ.map g).iid N f = μ.iid N fun M => f (M.map g) := by
  induction N generalizing f with
  --> ⊢ ((map g μ).iid 0) f = (μ.iid 0) fun M => f (Multiset.map g M)
  | zero => simp
  --> ih : ∀ (f : Multiset β → ℝ), ((map g μ).iid N) f = (μ.iid N) fun M => f (Multiset.map g M)
  --> ⊢ ((map g μ).iid (N + 1)) f = (μ.iid (N + 1)) fun M => f (Multiset.map g M)
  | succ N ih => simp [iid_succ_apply, ih]

theorem iid_mecke [DecidableEq α] (μ : Law α) (N : ℕ) (F : α → Multiset α → ℝ) :
    μ.iid (N + 1) (fun M => (M.map fun a => F a (M.erase a)).sum) = (N + 1) * μ fun a => μ.iid N (F a) := by
  induction N generalizing F with
  --> ⊢ ((μ.iid (0 + 1)) …) = (↑0 + 1) * μ fun a => (μ.iid 0) (F a)
  | zero => simp [iid_succ_apply]
  | succ N ih =>
    --> ih : ∀ (F : α → Multiset α → ℝ), ((μ.iid (N + 1)) fun M => (Multiset.map (fun a => F a (M.erase a)) M).sum) = (↑N + 1) * μ fun a => (μ.iid N) (F a)
    --> ⊢ ((μ.iid (N + 1 + 1)) …) = (↑(N + 1) + 1) * μ fun a => (μ.iid (N + 1)) (F a)
    have key (b : α) (M : Multiset α) : ((b ::ₘ M).map fun a => F a ((b ::ₘ M).erase a)).sum
        = F b M + (M.map fun a => F a (b ::ₘ M.erase a)).sum := by
      rw [Multiset.map_cons, Multiset.sum_cons, Multiset.erase_cons_head]
      --> ⊢ F b M + (Multiset.map (fun a => F a ((b ::ₘ M).erase a)) M).sum = …
      congr 2
      --> ⊢ Multiset.map (fun a => F a ((b ::ₘ M).erase a)) M = Multiset.map (fun a => F a (b ::ₘ M.erase a)) M
      exact Multiset.map_congr rfl fun a ha => by rw [Multiset.erase_cons_tail_of_mem ha]
    rw [iid_succ_apply]
    --> ⊢ (μ fun a => (μ.iid (N + 1)) fun M => (Multiset.map (fun a_1 => F a_1 ((a ::ₘ M).erase a_1)) (a ::ₘ M)).sum) = …
    simp only [key, E_add, fun b => ih fun a M => F a (b ::ₘ M), E_const_mul]
    --> ⊢ ((μ fun a => (μ.iid (N + 1)) (F a)) + (↑N + 1) * μ fun a => μ fun a_1 => (μ.iid N) fun M => F a_1 (a ::ₘ M)) = …
    rw [E_comm μ μ]
    --> ⊢ ((μ fun a => (μ.iid (N + 1)) (F a)) + (↑N + 1) * μ fun b => μ fun a => (μ.iid N) fun M => F b (a ::ₘ M)) = …
    simp only [← iid_succ_apply]
    --> ⊢ ((μ fun a => (μ.iid (N + 1)) (F a)) + (↑N + 1) * μ fun a => (μ.iid (N + 1)) (F a)) = …
    push_cast
    --> ⊢ … = (↑N + 1 + 1) * μ fun a => (μ.iid (N + 1)) (F a)
    ring

end Law

/-- The Poisson(4) weights. -/
def poiW (N : ℕ) : ℝ := Real.exp (-4) * 4 ^ N / N.factorial

/-- The probability that Poisson(4) is at least `Δ`. -/
def poiTail (Δ : ℕ) : ℝ := 1 - ∑ N ∈ range Δ, poiW N

theorem poiW_pos (N : ℕ) : 0 < poiW N := by unfold poiW; positivity

theorem poiW_succ (N : ℕ) : poiW (N + 1) * (N + 1) = 4 * poiW N := by
  simp only [poiW, Nat.factorial_succ]
  push_cast
  field_simp
  ring

theorem hasSum_poiW : HasSum poiW 1 := by
  have h := (NormedSpace.expSeries_div_hasSum_exp (4 : ℝ)).mul_left (Real.exp (-4))
  rw [← Real.exp_eq_exp_ℝ, ← Real.exp_add] at h
  unfold poiW
  simpa [mul_div_assoc] using h

theorem poiTail_pos (Δ : ℕ) : 0 < poiTail Δ := by
  have h := sum_le_hasSum (range (Δ + 1)) (fun N _ => (poiW_pos N).le) hasSum_poiW
  --> h : ∑ i ∈ range (Δ + 1), poiW i ≤ 1
  rw [sum_range_succ] at h
  --> h : ∑ x ∈ range Δ, poiW x + poiW Δ ≤ 1
  linarith [poiW_pos Δ, show poiTail Δ = 1 - ∑ N ∈ range Δ, poiW N from rfl]

namespace Law
variable {α β : Type}

/-- A Poisson(4) number of independent samples, on the event that there are fewer than `Δ`. -/
def poi (μ : Law α) (Δ : ℕ) : Law (Multiset α) :=
  (ofFinset (range Δ) poiW fun N _ => (poiW_pos N).le).bind μ.iid

theorem poi_apply (μ : Law α) (Δ f) : μ.poi Δ f = ∑ N ∈ range Δ, poiW N * μ.iid N f := rfl

theorem mass_poi {μ : Law α} (h : μ.mass = 1) (Δ) : (μ.poi Δ).mass = 1 - poiTail Δ := by
  rw [mass, poi_apply]
  --> ⊢ (∑ N ∈ range Δ, poiW N * (μ.iid N) fun x => 1) = 1 - poiTail Δ
  simp [E_const, h, poiTail]

@[simp] theorem mem_supp_poi {μ : Law α} {Δ} {M : Multiset α} :
    M ∈ (μ.poi Δ).supp ↔ M.card < Δ ∧ ∀ a ∈ M, a ∈ μ.supp := by simp [poi, poiW_pos]

theorem poi_map (g : α → β) (μ : Law α) (Δ f) : (μ.map g).poi Δ f = μ.poi Δ fun M => f (M.map g) := by
  simp only [poi_apply, iid_map]

theorem poi_mecke [DecidableEq α] (μ : Law α) (Δ : ℕ) (F : α → Multiset α → ℝ) :
    μ.poi (Δ + 1) (fun M => (M.map fun a => F a (M.erase a)).sum) = 4 * μ fun a => μ.poi Δ (F a) := by
  rw [poi_apply, sum_range_succ']
  --> ⊢ ((∑ k ∈ range Δ, poiW (k + 1) * (μ.iid (k + 1)) …) + poiW 0 * (μ.iid 0) fun M => (Multiset.map (fun a => F a (M.erase a)) M).sum) = 4 * μ fun a => (μ.poi Δ) (F a)
  simp [iid_mecke, poi_apply, E_sum, E_const_mul, mul_sum, ← mul_assoc, poiW_succ]

end Law
end MC

end
end

section -- Common.Graph


/-! Half-edges, message passing, and events of high probability. -/

noncomputable section
namespace MC
open Finset Problem Filter Topology
open scoped BigOperators

/-- Half-edges. -/
abbrev HE (n : ℕ) := Fin (2 * n) × Bool

section
variable {n : ℕ} (G : Edges n)

/-- The other half of the same edge. -/
def rev (h : HE n) : HE n := (h.1, !h.2)

/-- The vertex that a half-edge is attached to. -/
def vtx (h : HE n) : Fin n := if h.2 then (G h.1).2 else (G h.1).1

/-- The half-edges at a vertex. -/
def inc (i : Fin n) : Finset (HE n) := {h | vtx G h = i}

/-- The other half-edges at the same vertex. -/
def sib (h : HE n) : Finset (HE n) := (inc G (vtx G h)).erase h

/-- The ends of the non-backtracking walks of length `< r` from `vtx G h` that do not start along `h`. -/
def cav : ℕ → HE n → Multiset (Fin n)
  | 0, _ => 0
  | r + 1, h => vtx G h ::ₘ ∑ h' ∈ sib G h, cav r (rev h')

/-- The half-edges whose edge does not have a tree as its neighbourhood of depth `r`. -/
def nonTree (r : ℕ) : Finset (HE n) := {h | ¬(cav G r h + cav G r (rev h)).Nodup}

@[simp] theorem rev_rev (h : HE n) : rev (rev h) = h := by simp [rev]
@[simp] theorem rev_fst (h : HE n) : (rev h).1 = h.1 := rfl
@[simp] theorem rev_mk (e : Fin (2 * n)) (b : Bool) : rev (e, b) = (e, !b) := rfl
theorem rev_ne (h : HE n) : rev h ≠ h := by simp [rev, Prod.ext_iff]
@[simp] theorem vtx_false (e) : vtx G (e, false) = (G e).1 := rfl
@[simp] theorem vtx_true (e) : vtx G (e, true) = (G e).2 := rfl
@[simp] theorem mem_inc {G : Edges n} {h i} : h ∈ inc G i ↔ vtx G h = i := by simp [inc]
@[simp] theorem mem_sib {G : Edges n} {h h'} : h' ∈ sib G h ↔ h' ≠ h ∧ vtx G h' = vtx G h := by simp [sib]

theorem card_sib (h : HE n) : #(sib G h) + 1 = #(inc G (vtx G h)) := card_erase_add_one (by simp)

variable {M : Type*} [AddCommMonoid M] (f : HE n → M)

theorem sum_rev : ∑ h, f (rev h) = ∑ h, f h := (Function.Involutive.bijective rev_rev).sum_comp f

theorem sum_HE : ∑ h, f h = ∑ e, (f (e, false) + f (e, true)) := by
  simp [Fintype.sum_prod_type, add_comm]

theorem sum_sum_inc : ∑ i, ∑ h ∈ inc G i, f h = ∑ h, f h := sum_fiberwise _ _ _

theorem sum_inc_vtx (h : HE n) : ∑ h' ∈ inc G (vtx G h), f h' = f h + ∑ h' ∈ sib G h, f h' :=
  (add_sum_erase _ _ (by simp)).symm

end

open Classical in
/-- The probability of a property of the random graph. -/
def Pr {n : ℕ} (P : Edges n → Prop) : ℝ := 𝔼 G : Edges n, if P G then 1 else 0

/-- The property fails with probability tending to 0. -/
def Whp (P : ∀ n, Edges n → Prop) : Prop := Tendsto (fun n => Pr fun G : Edges n => ¬P n G) atTop (𝓝 0)

instance nonempty_edges (n : ℕ) : Nonempty (Edges n) :=
  ⟨fun e => have : 0 < n := by have := e.2; /-> this : ↑e < 2 * n -/ omega
    (⟨0, this⟩, ⟨0, this⟩)⟩

theorem Pr_nonneg {n} (P : Edges n → Prop) : 0 ≤ Pr P := expect_nonneg fun _ _ => by positivity

theorem Pr_mono {n} {P Q : Edges n → Prop} (h : ∀ G, P G → Q G) : Pr P ≤ Pr Q :=
  expect_le_expect fun G _ => by have := h G; /-> this : P G → Q G  ⊢ (if P G then 1 else 0) ≤ if Q G then 1 else 0 -/ split_ifs <;> simp_all

theorem Pr_or_le {n} (P Q : Edges n → Prop) : Pr (fun G => P G ∨ Q G) ≤ Pr P + Pr Q := by
  rw [Pr, Pr, Pr, ← expect_add_distrib]
  --> ⊢ (𝔼 G, if P G ∨ Q G then 1 else 0) ≤ 𝔼 i, ((if P i then 1 else 0) + if Q i then 1 else 0)
  exact expect_le_expect fun G _ => by split_ifs <;> simp_all

namespace Whp
variable {P Q : ∀ n, Edges n → Prop}

theorem of_eventually (h : ∀ᶠ n in atTop, ∀ G, P n G) : Whp P :=
  tendsto_const_nhds.congr' (h.mono fun n hn => by simp [Pr, hn])

theorem mono (hP : Whp P) (h : ∀ n G, P n G → Q n G) : Whp Q :=
  squeeze_zero (fun _ => Pr_nonneg _) (fun n => Pr_mono fun G => mt (h n G)) hP

theorem and (hP : Whp P) (hQ : Whp Q) : Whp fun n G => P n G ∧ Q n G :=
  squeeze_zero (fun _ => Pr_nonneg _) (fun _ => (Pr_mono fun _ => not_and_or.1).trans (Pr_or_le _ _))
    (by simpa using Tendsto.add hP hQ)

theorem forall_mem {ι : Type*} (s : Finset ι) {P : ι → ∀ n, Edges n → Prop} (h : ∀ i ∈ s, Whp (P i)) :
    Whp fun n G => ∀ i ∈ s, P i n G := by
  classical
  induction s using Finset.induction with
  --> h : ∀ i ∈ ∅, Whp (P i)  ⊢ Whp fun n G => ∀ i ∈ ∅, P i n G
  | empty => exact of_eventually (by simp)
  | insert i s _ ih =>
    --> i : ι;  a✝ : i ∉ s;  ih : (∀ i ∈ s, Whp (P i)) → Whp fun n G => ∀ i ∈ s, P i n G
    --> h : ∀ i_1 ∈ insert i s, Whp (P i_1)  ⊢ Whp fun n G => ∀ i_1 ∈ insert i s, P i_1 n G
    simp only [forall_mem_insert] at h ⊢
    --> h : Whp (P i) ∧ ∀ x ∈ s, Whp (P x)  ⊢ Whp fun n G => P i n G ∧ ∀ x ∈ s, P x n G
    exact h.1.and (ih h.2)

end Whp

/-- A rule for passing messages. A vertex with at least `Δ` children sends `top`, which is also the start. -/
structure Auto (Q : Type) where
  Δ : ℕ
  top : Q
  step : Multiset Q → Q
  step_big : ∀ M : Multiset Q, Δ ≤ M.card → step M = top

namespace Auto
variable {Q : Type} (A : Auto Q)

/-- The message that `vtx G h` sends along `h` in round `r`. It receives `A.out G r (rev h)`. -/
def out {n : ℕ} (G : Edges n) : ℕ → HE n → Q
  | 0, _ => A.top
  | r + 1, h => A.step ((sib G h).val.map fun h' => out G r (rev h'))

/-- One step of density evolution. -/
def next (μ : Law Q) : Law Q :=
  (μ.poi A.Δ).map A.step + (Law.pure A.top).tilt (fun _ => poiTail A.Δ) fun _ _ => (poiTail_pos _).le

/-- The law of a message of round `r` on the Poisson tree. -/
def law : ℕ → Law Q
  | 0 => Law.pure A.top
  | r + 1 => A.next (law r)

theorem next_apply (μ : Law Q) (f) :
    A.next μ f = μ.poi A.Δ (fun M => f (A.step M)) + poiTail A.Δ * f A.top := by simp [next]

@[simp] theorem law_zero_apply (f) : A.law 0 f = f A.top := rfl

theorem law_succ_apply (r f) :
    A.law (r + 1) f = (A.law r).poi A.Δ (fun M => f (A.step M)) + poiTail A.Δ * f A.top := A.next_apply _ f

theorem mass_next {μ : Law Q} (h : μ.mass = 1) : (A.next μ).mass = 1 := by
  rw [Law.mass, next_apply, ← Law.mass, Law.mass_poi h]
  --> ⊢ 1 - poiTail A.Δ + poiTail A.Δ * 1 = 1
  ring

@[simp] theorem mass_law (r) : (A.law r).mass = 1 := by
  induction r with
  --> ⊢ (A.law 0).mass = 1
  | zero => rfl
  --> ih : (A.law r).mass = 1  ⊢ (A.law (r + 1)).mass = 1
  | succ r ih => exact A.mass_next ih

theorem mem_supp_next {μ : Law Q} {x} : x ∈ (A.next μ).supp ↔
    (∃ M : Multiset Q, M.card < A.Δ ∧ (∀ a ∈ M, a ∈ μ.supp) ∧ A.step M = x) ∨ x = A.top := by
  simp [next, poiTail_pos, and_assoc]

theorem top_mem_supp (r) : A.top ∈ (A.law r).supp := by cases r <;> simp [law, mem_supp_next]

@[simp] theorem mem_supp_law_zero {x} : x ∈ (A.law 0).supp ↔ x = A.top := by simp [law]

theorem mem_supp_law_succ {r x} :
    x ∈ (A.law (r + 1)).supp ↔ ∃ M : Multiset Q, (∀ a ∈ M, a ∈ (A.law r).supp) ∧ A.step M = x := by
  rw [law, mem_supp_next]
  --> ⊢ (∃ M, M.card < A.Δ ∧ …) ∨ x = A.top ↔ ∃ M, (∀ a ∈ M, a ∈ (A.law r).supp) ∧ A.step M = x
  constructor
  --> ⊢ (∃ M, M.card < A.Δ ∧ (∀ a ∈ M, a ∈ (A.law r).supp) ∧ A.step M = x) ∨ x = A.top → ∃ M, (∀ a ∈ M, a ∈ (A.law r).supp) ∧ A.step M = x
  · rintro (⟨M, -, h⟩ | rfl)
    --> M : Multiset Q;  h : (∀ a ∈ M, a ∈ (A.law r).supp) ∧ A.step M = x
    · exact ⟨M, h⟩
    --> ⊢ ∃ M, (∀ a ∈ M, a ∈ (A.law r).supp) ∧ A.step M = A.top
    · exact ⟨.replicate A.Δ A.top, fun a ha => Multiset.eq_of_mem_replicate ha ▸ A.top_mem_supp r,
        A.step_big _ (by simp)⟩
  --> ⊢ (∃ M, …) → (∃ M, M.card < A.Δ ∧ …) ∨ x = A.top
  · rintro ⟨M, h, rfl⟩
    --> M : Multiset Q;  h : ∀ a ∈ M, a ∈ (A.law r).supp
    --> ⊢ (∃ M_1, M_1.card < A.Δ ∧ (∀ a ∈ M_1, a ∈ (A.law r).supp) ∧ A.step M_1 = A.step M) ∨ A.step M = A.top
    exact (lt_or_ge M.card A.Δ).imp (fun c => ⟨M, c, h, rfl⟩) (A.step_big M)

theorem out_mem_supp {n} (G : Edges n) (r h) : A.out G r h ∈ (A.law r).supp := by
  induction r generalizing h with
  --> ⊢ A.out G 0 h ∈ (A.law 0).supp
  | zero => simp [out]
  --> ih : ∀ (h : HE n), A.out G r h ∈ (A.law r).supp  ⊢ A.out G (r + 1) h ∈ (A.law (r + 1)).supp
  | succ r ih => exact A.mem_supp_law_succ.2 ⟨_, Multiset.forall_mem_map_iff.2 fun _ _ => ih _, rfl⟩

end Auto

/-- Edge weights on a subgraph of bounded degree whose squares are subcritical along non-backtracking walks. -/
structure Subcrit {n : ℕ} (G : Edges n) (ρ : Fin (2 * n) → ℝ) (Δ : ℕ) (θ K : ℝ) : Prop where
  nonneg : ∀ e, 0 ≤ ρ e
  le : ∀ e, ρ e ≤ θ
  deg : ∀ h : HE n, ρ h.1 ≠ 0 → #(inc G (vtx G h)) ≤ Δ
  lyap : ∃ U : HE n → ℝ, (∀ h, 1 ≤ U h ∧ U h ≤ K) ∧ ∀ h, ∑ h' ∈ sib G h, ρ h'.1 ^ 2 * U (rev h') ≤ θ * U h

/-- With `m h = x (vtx G h)`, this is the quadratic form of the weighted Bethe Hessian, which on a tree is
the inverse of the covariance `∏ (-ρ e)` over the path. -/
def bethe {n : ℕ} (ρ : Fin (2 * n) → ℝ) (x : Fin n → ℝ) (m : HE n → ℝ) : ℝ :=
  ∑ i, x i ^ 2 + ∑ h : HE n, (ρ h.1 ^ 2 * m h ^ 2 + ρ h.1 * m h * m (rev h)) / (1 - ρ h.1 ^ 2)

/-- Message passing for `R` rounds, and a weight for each edge as a function of its two messages. -/
structure Rule (Q : Type) extends Auto Q where
  R : ℕ
  ρ : Q → Q → ℝ

namespace Rule
variable {Q : Type} (A : Rule Q) {n : ℕ} (G : Edges n)

/-- The class of a half-edge: the messages that it sends and receives. -/
def cls (h : HE n) : Q × Q := (A.out G A.R h, A.out G A.R (rev h))

def wt (e : Fin (2 * n)) : ℝ := A.ρ (A.out G A.R (e, false)) (A.out G A.R (e, true))

open Classical in
/-- The mean of `x` over the half-edges in the class of `h`. -/
def clsMean (x : Fin n → ℝ) (h : HE n) : ℝ := 𝔼 h' ∈ {h' | A.cls G h' = A.cls G h}, x (vtx G h')

/-- The Bethe form is nonnegative when each half-edge sees only the mean of its class. -/
def MeanOK : Prop := ∀ x, 0 ≤ bethe (A.wt G) x (A.clsMean G x)

/-- After `R` rounds the messages are the only fixed point, and the weights are subcritical. -/
structure Good : Prop where
  out_succ : ∀ n (G : Edges n) h, A.out G (A.R + 1) h = A.out G A.R h
  out_unique : ∀ n (G : Edges n) (q : HE n → Q),
    (∀ h, q h = A.step ((sib G h).val.map fun h' => q (rev h'))) → q = A.out G A.R
  law_succ : A.law (A.R + 1) = A.law A.R
  symm : ∀ x y, A.ρ x y = A.ρ y x
  ρ_top : ∀ x, A.ρ A.top x = 0
  subcrit : ∃ θ K, θ < 1 ∧ ∀ n (G : Edges n), Subcrit G (A.wt G) A.Δ θ K

open Classical in
/-- The mean non-backtracking operator has no real eigenvalue `≤ -1`. `η x x'` is the field that arrives
along a half-edge that sends `x` and receives `x'`. -/
def NoOutlier : Prop :=
  ∀ (t : ℝ) (η : Q → Q → ℝ), 0 ≤ t → t ≤ 1 →
    (∀ x ∈ (A.law A.R).supp, ∀ φ : Q → ℝ, A.law A.R (fun x' => φ x' * η x x') =
      -(4 * t) * (A.law A.R).poi (A.Δ - 1) fun ξ => A.law A.R fun l =>
        φ (A.step (l ::ₘ ξ)) * A.ρ x (A.step (l ::ₘ ξ)) * η (A.step (x ::ₘ ξ)) l) →
    ∀ x ∈ (A.law A.R).supp, ∀ x' ∈ (A.law A.R).supp, η x x' = 0

end Rule
end MC

end
end

section -- Common.Spec


/-! The exact cavity model, and the statements that the parts of the proof exchange. See DESIGN.md. -/

noncomputable section
namespace MC
open Finset Problem Filter Topology

/-! ### The model. Messages are functions of the inverse price `G ≥ 0`. -/

structure Nice (K : ℝ → ℝ) : Prop where
  nonneg : ∀ G, 0 ≤ G → 0 ≤ K G
  anti : ∀ G G', 0 ≤ G → G ≤ G' → K G' ≤ K G
  mono : ∀ G G', 0 ≤ G → G ≤ G' → G * K G ≤ G' * K G'

def IsGain (K : ℝ → ℝ) (G g : ℝ) : Prop := 0 < g ∧ g ^ 2 * (1 + K (g + g ^ 2 * G) * (1 + 2 * g * G)) = 1

/-- The cavity Green function of a vertex with demand `K` whose parent has inverse price `G`. -/
def gain (K : ℝ → ℝ) (G : ℝ) : ℝ := Classical.epsilon (IsGain K G)

/-- The inverse price of that vertex. -/
def back (K : ℝ → ℝ) (G : ℝ) : ℝ := gain K G + gain K G ^ 2 * G

/-- The edge map: the demand that reaches the parent. -/
def T (K : ℝ → ℝ) (G : ℝ) : ℝ := gain K G ^ 2 * K (back K G)

/-- The solution of `G ^ 2 * K G = 1`, or 0 if `K` vanishes. -/
def root (K : ℝ → ℝ) : ℝ := sInf {G | 0 < G ∧ 1 ≤ G ^ 2 * K G}

/-- The squared torque on the edge that brings `k` to a vertex whose other edges bring `K`. -/
def tor (K k : ℝ → ℝ) : ℝ := root (K + k) ^ 2 * K (root (K + k)) * k (root (K + k))

/-- `1 + v i · v j` on an edge whose ends have cavity demands `K` and `K'`. -/
def deficit (K K' : ℝ → ℝ) : ℝ := 1 - √(1 - tor K (T K'))

/-- The inverse price of the `K` end of that edge. -/
def eqm (K K' : ℝ → ℝ) : ℝ := root (K + T K')

/-- The weight of that edge: `ρ / (1 - ρ ^ 2) = √(G * G')`. -/
def rho (K K' : ℝ → ℝ) : ℝ := 2 * √(eqm K K' * eqm K' K) / (1 + √(1 + 4 * (eqm K K' * eqm K' K)))

def Ktop : ℝ → ℝ := fun _ => 40

def model (ε : ℝ) : Auto (ℝ → ℝ) where
  Δ := 40
  top := Ktop
  step M := if M.card < 40 then fun G => ε + (M.map fun K => T K G).sum else Ktop
  step_big _ h := if_neg h.not_gt

def meanDeficit (ε : ℝ) (R : ℕ) : ℝ := (model ε).law R fun K => (model ε).law R fun K' => deficit K K'

open Classical in
/-- Entry `j` of a state is the message of round `R - j` of `model ε`. -/
def depthRule (ε : ℝ) (R : ℕ) : Rule (ℕ → ℝ → ℝ) where
  Δ := 40
  top _ := Ktop
  step M j := if j < R then (model ε).step (M.map fun x => x (j + 1)) else Ktop
  step_big M h := by
    --> ⊢ (fun j => if j < R then (model ε).step (Multiset.map (fun x => x (j + 1)) M) else Ktop) = fun x => Ktop
    funext j
    --> j : ℕ  ⊢ (if j < R then (model ε).step (Multiset.map (fun x => x (j + 1)) M) else Ktop) = Ktop
    rw [(model ε).step_big _ (by simpa [model] using h)]
    --> ⊢ (if j < R then (model ε).top else Ktop) = Ktop
    exact ite_self _
  R := R
  ρ x x' := if x 0 = Ktop ∨ x' 0 = Ktop then 0 else rho (x 0) (x' 0)

/-! ### Statements -/

def TreeStmt : Prop := ∀ (r : ℕ) (ε : ℝ), 0 < ε → Whp fun n G => (#(nonTree G r) : ℝ) ≤ ε * n

def LocalStmt : Prop := ∀ (Q : Type) (A : Auto Q) (r : ℕ) (F : Q → Q → ℝ) (ε : ℝ), 0 < ε → Whp fun n G =>
  |∑ h, F (A.out G r h) (A.out G r (rev h)) - 4 * n * A.law r (fun x => A.law r fun x' => F x x')| ≤ ε * n

def MeanStmt : Prop := ∀ (Q : Type) (A : Rule Q), A.Good → A.NoOutlier → Whp fun _ G => A.MeanOK G

def CovStmt : Prop := ∀ (Δ : ℕ) (θ K ε : ℝ), θ < 1 → 0 < ε → ∃ (L : ℕ) (η M : ℝ), 0 < η ∧
  ∀ (n : ℕ) (G : Edges n) (ρ : Fin (2 * n) → ℝ), Subcrit G ρ Δ θ K → (#(nonTree G L) : ℝ) ≤ η * n →
    ∃ C : Matrix (Fin n) (Fin n) ℝ, C.PosDef ∧ (∀ i, C i i = 1) ∧ ∑ e, |C (G e).1 (G e).2 + ρ e| ≤ ε * n ∧
      ∑ i, ∑ j, C i j ^ 2 ≤ M * n ∧ ∑ e, Real.log (1 - ρ e ^ 2) - ε * n ≤ Real.log C.det

def ScalarStmt : Prop := ∀ (Q : Type) (A : Rule Q), A.Good → ∀ ε : ℝ, 0 < ε → Whp fun n G => A.MeanOK G →
  ∀ x : Fin n → ℝ, (∀ i, |x i| ≤ 1) → -(ε * n) ≤ bethe (A.wt G) x fun h => x (vtx G h)

def RoundStmt : Prop := ∀ (Δ : ℕ) (θ K ε : ℝ), θ < 1 → 0 < ε → ∃ δ : ℝ, 0 < δ ∧
  ∀ (n : ℕ) (G : Edges n) (ρ : Fin (2 * n) → ℝ), Subcrit G ρ Δ θ K →
    (∀ x : Fin n → ℝ, (∀ i, |x i| ≤ 1) → -(δ * n) ≤ bethe ρ x fun h => x (vtx G h)) →
    ∀ z : Fin n → Fin n → ℝ, (∀ i, ∑ k, z i k ^ 2 ≤ 1) →
      -(ε * n) ≤ ∑ k, bethe ρ (fun i => z i k) fun h => z (vtx G h) k

def PrimalStmt : Prop := ∀ ε : ℝ, 0 < ε → ∃ L : ℕ, ∀ (n : ℕ) (G : Edges n) (p : HE n → ℝ),
  (∀ h, 0 ≤ p h) → (∀ i, ∑ h ∈ inc G i, p h ≤ 1) →
    n + (∑ h, √(p h * (1 - p (rev h)))) / 2 - ε * n - #(nonTree G L) ≤ best G

def OutlierStmt : Prop := ∃ᶠ ε in 𝓝[>] 0, ∃ᶠ R in atTop, (depthRule ε R).NoOutlier

def LowerStmt : Prop := ∀ R, 2 - meanDeficit 0 R - 1e-24 ≤ value

def UpperStmt : Prop := ∀ d : ℝ, (∀ᶠ R in atTop, d ≤ meanDeficit 0 R) → value ≤ 2 - d + 1e-24

end MC

end
end

section -- Local.Most


/-! Properties of most points of a sequence of finite spaces. Moving one half-edge.
The neighbourhood of a negligible set of vertices is negligible. -/

noncomputable section
namespace MC.Local
open Finset Problem Filter Topology
open scoped BigOperators

section
variable {α β : Type} [Fintype α] [Fintype β]

theorem expect_prod (f : α × β → ℝ) : 𝔼 p, f p = 𝔼 a, 𝔼 b, f (a, b) := expect_product univ univ f

theorem expect_le_of_le {f : α → ℝ} {c : ℝ} (h0 : 0 ≤ c) (h : ∀ a, f a ≤ c) : 𝔼 a, f a ≤ c := by
  cases isEmpty_or_nonempty α
  --> h✝ : IsEmpty α
  · simpa
  --> h✝ : Nonempty α
  · exact expect_le univ_nonempty fun a _ => h a

end

open Classical in
/-- The indicator of failure. -/
def bad (p : Prop) : ℝ := if p then 0 else 1

theorem bad_nonneg (p) : 0 ≤ bad p := by unfold bad; /-> ⊢ 0 ≤ if p then 0 else 1 -/ positivity
theorem bad_eq (p) [Decidable p] : bad p = if p then 0 else 1 := by unfold bad; /-> ⊢ (if p then 0 else 1) = if p then 0 else 1 -/ congr
theorem bad_sq (p) : bad p ^ 2 = bad p := by simp [bad]
theorem bad_pos {p} (h : p) : bad p = 0 := if_pos h
theorem bad_neg {p} (h : ¬p) : bad p = 1 := if_neg h

variable {Ω X Y : ℕ → Type} [∀ n, Fintype (Ω n)] [∀ n, Fintype (X n)] [∀ n, Fintype (Y n)]

/-- The property fails on a fraction of the space that tends to 0. -/
structure Most (P : ∀ n, Ω n → Prop) : Prop where
  lim : Tendsto (fun n => 𝔼 ω, bad (P n ω)) atTop (𝓝 0)

/-- The image of the uniform law is uniform (or zero). -/
def Unif (f : ∀ n, X n → Ω n) : Prop := ∀ n (g : Ω n → ℝ), (∀ ω, 0 ≤ g ω) → 𝔼 x, g (f n x) ≤ 𝔼 ω, g ω

theorem Unif.of_bijective {f : ∀ n, X n → Ω n} (h : ∀ n, (f n).Bijective) : Unif f :=
  fun n _ _ => (Fintype.expect_bijective _ (h n) _ _ fun _ => rfl).le

theorem unif_id : Unif fun n (G : Edges n) => G := fun _ _ _ => le_rfl

theorem Unif.fst {f : ∀ n, X n → Ω n} (h : Unif f) : Unif fun n (p : X n × Y n) => f n p.1 := by
  intro n g hg
  --> n : ℕ;  g : Ω n → ℝ;  hg : ∀ (ω : Ω n), 0 ≤ g ω  ⊢ 𝔼 x, g ((fun n p => f n p.1) n x) ≤ 𝔼 ω, g ω
  rw [expect_prod]
  --> ⊢ 𝔼 a, 𝔼 b, g ((fun n p => f n p.1) n (a, b)) ≤ 𝔼 ω, g ω
  exact (expect_le_expect fun x _ => expect_le_of_le (hg (f n x)) fun _ => le_rfl).trans (h n g hg)

namespace Most
section
variable {P P' : ∀ n, Ω n → Prop}

theorem of_le {u : ℕ → ℝ} (hu : Tendsto u atTop (𝓝 0)) (h : ∀ n, 𝔼 ω, bad (P n ω) ≤ u n) : Most P :=
  ⟨squeeze_zero (fun _ => expect_nonneg fun _ _ => bad_nonneg _) h hu⟩

theorem of_forall (h : ∀ n ω, P n ω) : Most P := ⟨by simp [bad, h]⟩

theorem mono (hP : Most P) (h : ∀ n ω, P n ω → P' n ω) : Most P' :=
  of_le hP.lim fun n => expect_le_expect fun ω _ => by have := h n ω; unfold bad; /-> this : P n ω → P' n ω  ⊢ (if P' n ω then 0 else 1) ≤ if P n ω then 0 else 1 -/ split_ifs <;> simp_all

theorem and (hP : Most P) (hP' : Most P') : Most fun n ω => P n ω ∧ P' n ω := by
  refine of_le (add_zero (0 : ℝ) ▸ hP.lim.add hP'.lim) fun n => ?_
  --> n : ℕ  ⊢ 𝔼 ω, bad (P n ω ∧ P' n ω) ≤ 𝔼 ω, bad (P n ω) + 𝔼 ω, bad (P' n ω)
  rw [← expect_add_distrib]
  --> ⊢ 𝔼 ω, bad (P n ω ∧ P' n ω) ≤ 𝔼 i, (bad (P n i) + bad (P' n i))
  exact expect_le_expect fun ω _ => by unfold bad; /-> ω : Ω n;  x✝ : ω ∈ univ  ⊢ (if P n ω ∧ P' n ω then 0 else 1) ≤ (if P n ω then 0 else 1) + if P' n ω then 0 else 1 -/ split_ifs <;> simp_all

theorem comp (hP : Most P) (f : ∀ n, X n → Ω n) (hf : Unif f) : Most fun n x => P n (f n x) :=
  of_le hP.lim fun n => hf n (fun ω => bad (P n ω)) fun _ => bad_nonneg _

end

theorem swap {P : ∀ n, (Ω n × X n) × Y n → Prop} (hP : Most P) :
    Most fun n (p : (Ω n × Y n) × X n) => P n ((p.1.1, p.2), p.1.2) :=
  hP.comp _ <| .of_bijective fun _ =>
    Function.bijective_iff_has_inverse.2 ⟨fun p => ((p.1.1, p.2), p.1.2), fun _ => rfl, fun _ => rfl⟩

theorem fst {P : ∀ n, Ω n → Prop} (hP : Most P) (X : ℕ → Type) [∀ n, Fintype (X n)] :
    Most fun n (p : Ω n × X n) => P n p.1 :=
  hP.comp _ (Unif.fst (f := fun _ ω => ω) fun _ _ _ => le_rfl)

theorem skip {P : ∀ n, Ω n × Y n → Prop} (hP : Most P) (X : ℕ → Type) [∀ n, Fintype (X n)] :
    Most fun n (p : (Ω n × X n) × Y n) => P n (p.1.1, p.2) := (hP.fst X).swap

end Most

theorem most_ne (v : ∀ n, Ω n → Fin n) : Most fun n (p : Ω n × Fin n) => p.2 ≠ v n p.1 := by
  refine .of_le tendsto_one_div_atTop_nhds_zero_nat fun n => ?_
  --> n : ℕ  ⊢ 𝔼 ω, bad (ω.2 ≠ v n ω.1) ≤ 1 / ↑n
  rw [expect_prod]
  --> ⊢ 𝔼 a, 𝔼 b, bad ((a, b).2 ≠ v n (a, b).1) ≤ 1 / ↑n
  exact expect_le_of_le (by positivity) fun ω => by
    --> ω : Ω n  ⊢ 𝔼 b, bad ((ω, b).2 ≠ v n (ω, b).1) ≤ 1 / ↑n
    rw [Fintype.expect_eq_sum_div_card, Fintype.sum_eq_single (v n ω) fun _ => bad_pos]
    --> ⊢ bad (v n ω ≠ v n ω) / ↑(Fintype.card (Fin n)) ≤ 1 / ↑n
    simp [bad]

section
variable {n : ℕ} (G : Edges n)

/-- The graph with the half-edge `h` moved to `j`. -/
def upd (h : HE n) (j : Fin n) : Edges n :=
  fun e => (if (e, false) = h then j else (G e).1, if (e, true) = h then j else (G e).2)

theorem vtx_upd (h j h') : vtx (upd G h j) h' = if h' = h then j else vtx G h' := by
  rcases h' with ⟨e, _ | _⟩ <;> rfl

@[simp] theorem vtx_upd_self (h j) : vtx (upd G h j) h = j := by simp [vtx_upd]

@[simp] theorem upd_upd (h j) : upd (upd G h j) h (vtx G h) = G := by
  funext e
  --> e : Fin (2 * n)  ⊢ upd (upd G h j) h (vtx G h) e = G e
  refine Prod.ext ?_ ?_ <;> simp only [upd] <;> split_ifs with c <;> first | rfl | simp [← c]

theorem expect_upd (f : Edges n → HE n → ℝ) : 𝔼 G, 𝔼 h, 𝔼 j, f (upd G h j) h = 𝔼 G, 𝔼 h, f G h := by
  rw [expect_comm, expect_comm univ univ f]
  --> ⊢ 𝔼 j, 𝔼 i, 𝔼 j_1, f (upd i j j_1) j = 𝔼 j, 𝔼 i, f i j
  refine expect_congr rfl fun h _ => ?_
  --> h : HE n;  x✝ : h ∈ univ  ⊢ 𝔼 i, 𝔼 j, f (upd i h j) h = 𝔼 i, f i h
  have inv : Function.Involutive fun p : Edges n × Fin n => (upd p.1 h p.2, vtx p.1 h) := fun p => by simp
  have := Fintype.expect_bijective _ inv.bijective _ (fun p => f p.1 h) fun _ => rfl
  --> this : 𝔼 i, f (upd i.1 h i.2, vtx i.1 h).1 h = 𝔼 i, f i.1 h
  simp only [expect_prod] at this
  --> this : 𝔼 i, 𝔼 i_1, f (upd i h i_1) h = 𝔼 i, 𝔼 i_1, f i h
  exact this.trans (expect_congr rfl fun G _ => expect_const ⟨vtx G h, mem_univ _⟩ _)

theorem sum_eq_expect (f : HE n → ℝ) : ∑ h, f h = 4 * n * 𝔼 h, f h := by
  rw [← Fintype.card_mul_expect]
  --> ⊢ ↑(Fintype.card (HE n)) * 𝔼 i, f i = 4 * ↑n * 𝔼 h, f h
  congr 1
  --> ⊢ ↑(Fintype.card (HE n)) = 4 * ↑n
  simp
  --> ⊢ 2 * ↑n * 2 = 4 * ↑n
  ring

theorem expect_rev (f : HE n → ℝ) : 𝔼 h, f (rev h) = 𝔼 h, f h := by simp only [expect, sum_rev]

theorem expect_inc (f : Fin n → HE n → ℝ) : 𝔼 i, ∑ h ∈ inc G i, f i h = 4 * 𝔼 h, f (vtx G h) h := by
  have e (i) : ∑ h ∈ inc G i, f i h = ∑ h ∈ inc G i, f (vtx G h) h := sum_congr rfl (by simp +contextual)
  simp [e, Fintype.expect_eq_sum_div_card, sum_sum_inc]
  --> ⊢ (∑ h, f (vtx G h) h) / ↑n = 4 * ((∑ h, f (vtx G h) h) / (2 * ↑n * 2))
  ring

theorem expect_deg : 𝔼 i, (#(inc G i) : ℝ) ≤ 4 := by
  have := expect_inc G fun _ _ => 1
  --> this : 𝔼 i, ∑ h ∈ inc G i, 1 = 4 * 𝔼 h, 1
  simp only [sum_const, nsmul_one] at this
  --> this : 𝔼 i, ↑(#(inc G i)) = 4 * 𝔼 h, 1
  linarith [expect_le_of_le (α := HE n) zero_le_one fun _ => le_rfl]

theorem expect_deg_sq : 𝔼 G : Edges n, 𝔼 i, (#(inc G i) : ℝ) ^ 2 ≤ 4 * (4 + 1) := by
  have e (G : Edges n) : 𝔼 i, (#(inc G i) : ℝ) ^ 2 = 4 * 𝔼 h, (#(inc G (vtx G h)) : ℝ) := by
    simpa [sq] using expect_inc G fun i _ => #(inc G i)
  simp only [e, ← mul_expect]
  --> ⊢ 4 * 𝔼 i, 𝔼 h, ↑(#(inc i (vtx i h))) ≤ 4 * (4 + 1)
  rw [← expect_upd]
  --> ⊢ 4 * 𝔼 G, 𝔼 h, 𝔼 j, ↑(#(inc (upd G h j) (vtx (upd G h j) h))) ≤ 4 * (4 + 1)
  gcongr
  --> ⊢ 𝔼 G, 𝔼 h, 𝔼 j, ↑(#(inc (upd G h j) (vtx (upd G h j) h))) ≤ 4 + 1
  refine expect_le_of_le (by norm_num) fun G => expect_le_of_le (by norm_num) fun h => ?_
  --> G : Edges n;  h : HE n
  refine le_trans ?_ (add_le_add (expect_deg G) (expect_le_of_le (α := Fin n) zero_le_one fun _ => le_rfl))
  --> ⊢ 𝔼 j, ↑(#(inc (upd G h j) (vtx (upd G h j) h))) ≤ 𝔼 i, ↑(#(inc G i)) + 𝔼 a, 1
  rw [← expect_add_distrib]
  --> ⊢ 𝔼 j, ↑(#(inc (upd G h j) (vtx (upd G h j) h))) ≤ 𝔼 i, (↑(#(inc G i)) + 1)
  refine expect_le_expect fun j _ => mod_cast (card_le_card fun h' => ?_).trans (card_insert_le h _)
  --> j : Fin n;  x✝ : j ∈ univ;  h' : HE n
  --> ⊢ h' ∈ inc (upd G h j) (vtx (upd G h j) h) → h' ∈ insert h (inc G j)
  by_cases c : h' = h <;> simp [vtx_upd, c]

end

@[simp] theorem notMem_cav_zero {n} {G : Edges n} {h i} : i ∉ cav G 0 h := by simp [cav]

theorem mem_cav_succ {n} {G : Edges n} {r h i} :
    i ∈ cav G (r + 1) h ↔ i = vtx G h ∨ ∃ h' ∈ sib G h, i ∈ cav G r (rev h') := by
  rw [cav, Multiset.mem_cons, Multiset.mem_sum]

namespace Most
variable {P : ∀ n, Ω n × Fin n → Prop} {H : ∀ n, Ω n × HE n → Prop} {G : ∀ n, Ω n → Edges n}

theorem at_rev (hH : Most H) : Most fun n (p : Ω n × HE n) => H n (p.1, rev p.2) :=
  hH.comp _ <| .of_bijective fun _ => Function.Involutive.bijective fun _ => by simp

theorem at_inc (hH : Most H) (G : ∀ n, Ω n → Edges n) :
    Most fun n (p : Ω n × Fin n) => ∀ h ∈ inc (G n p.1) p.2, H n (p.1, h) := by
  refine of_le (mul_zero (4 : ℝ) ▸ hH.lim.const_mul 4) fun n => ?_
  --> n : ℕ  ⊢ 𝔼 ω, bad (∀ h ∈ inc (G n ω.1) ω.2, H n (ω.1, h)) ≤ 4 * 𝔼 ω, bad (H n ω)
  rw [expect_prod, expect_prod, mul_expect]
  --> ⊢ 𝔼 a, 𝔼 b, bad (∀ h ∈ inc (G n (a, b).1) (a, b).2, H n ((a, b).1, h)) ≤ 𝔼 i, 4 * 𝔼 b, bad (H n (i, b))
  refine expect_le_expect fun ω _ => ?_
  --> ω : Ω n;  x✝ : ω ∈ univ
  --> ⊢ 𝔼 b, bad (∀ h ∈ inc (G n (ω, b).1) (ω, b).2, H n ((ω, b).1, h)) ≤ 4 * 𝔼 b, bad (H n (ω, b))
  rw [← expect_inc (G n ω) fun _ h => bad (H n (ω, h))]
  --> ⊢ 𝔼 b, bad (∀ h ∈ inc (G n (ω, b).1) (ω, b).2, H n ((ω, b).1, h)) ≤ 𝔼 i, ∑ h ∈ inc (G n ω) i, bad (H n (ω, h))
  refine expect_le_expect fun i _ => ?_
  --> i : Fin n;  x✝ : i ∈ univ
  --> ⊢ bad (∀ h ∈ inc (G n (ω, i).1) (ω, i).2, H n ((ω, i).1, h)) ≤ ∑ h ∈ inc (G n ω) i, bad (H n (ω, h))
  rw [bad]
  --> ⊢ (if ∀ h ∈ inc (G n (ω, i).1) (ω, i).2, H n ((ω, i).1, h) then 0 else 1) ≤ …
  split_ifs with c
  --> c : ∀ h ∈ inc (G n (ω, i).1) (ω, i).2, H n ((ω, i).1, h)  ⊢ 0 ≤ ∑ h ∈ inc (G n ω) i, bad (H n (ω, h))
  · exact sum_nonneg fun _ _ => bad_nonneg _
  --> c : ¬∀ h ∈ inc (G n (ω, i).1) (ω, i).2, H n ((ω, i).1, h)
  --> ⊢ 1 ≤ ∑ h ∈ inc (G n ω) i, bad (H n (ω, h))
  · obtain ⟨h, hi, c⟩ := not_forall₂.1 c
    --> h : HE n;  hi : h ∈ inc (G n (ω, i).1) (ω, i).2;  c : ¬H n ((ω, i).1, h)
    exact bad_neg c ▸ single_le_sum (fun h _ => bad_nonneg (H n (ω, h))) hi

theorem at_vtx (hP : Most P) (hG : Unif G) : Most fun n (p : Ω n × HE n) => P n (p.1, vtx (G n p.1) p.2) := by
  refine of_le (u := fun n => √(4 * (4 + 1) * 𝔼 p, bad (P n p)) / 4)
    (by convert (hP.lim.const_mul _).sqrt.div_const 4; simp) fun n => ?_
  --> n : ℕ  ⊢ 𝔼 ω, bad (P n (ω.1, vtx (G n ω.1) ω.2)) ≤ √(4 * (4 + 1) * 𝔼 p, bad (P n p)) / 4
  have e : 4 * 𝔼 p : Ω n × HE n, bad (P n (p.1, vtx (G n p.1) p.2)) =
      𝔼 p : Ω n × Fin n, #(inc (G n p.1) p.2) * bad (P n p) := by
    rw [expect_prod, expect_prod, mul_expect]
    --> ⊢ 𝔼 i, 4 * 𝔼 b, bad (P n ((i, b).1, vtx (G n (i, b).1) (i, b).2)) = 𝔼 a, 𝔼 b, ↑(#(inc (G n (a, b).1) (a, b).2)) * bad (P n (a, b))
    exact expect_congr rfl fun ω _ => by simpa using (expect_inc (G n ω) fun i _ => bad (P n (ω, i))).symm
  rw [le_div_iff₀' four_pos, e]
  --> ⊢ 𝔼 p, ↑(#(inc (G n p.1) p.2)) * bad (P n p) ≤ √(4 * (4 + 1) * 𝔼 p, bad (P n p))
  refine Real.le_sqrt_of_sq_le ((expect_mul_sq_le_sq_mul_sq _ _ _).trans ?_)
  --> ⊢ (𝔼 i, ↑(#(inc (G n i.1) i.2)) ^ 2) * 𝔼 i, bad (P n i) ^ 2 ≤ 4 * (4 + 1) * 𝔼 p, bad (P n p)
  simp only [bad_sq]
  --> ⊢ (𝔼 i, ↑(#(inc (G n i.1) i.2)) ^ 2) * 𝔼 i, bad (P n i) ≤ 4 * (4 + 1) * 𝔼 i, bad (P n i)
  refine mul_le_mul_of_nonneg_right ?_ (expect_nonneg fun _ _ => bad_nonneg _)
  --> ⊢ 𝔼 i, ↑(#(inc (G n i.1) i.2)) ^ 2 ≤ 4 * (4 + 1)
  rw [expect_prod]
  --> ⊢ 𝔼 a, 𝔼 b, ↑(#(inc (G n (a, b).1) (a, b).2)) ^ 2 ≤ 4 * (4 + 1)
  exact le_trans (hG n (fun G => 𝔼 i, (#(inc G i) : ℝ) ^ 2) fun _ => by positivity) expect_deg_sq

theorem at_cav (hP : Most P) (hG : Unif G) (r) :
    Most fun n (p : Ω n × HE n) => ∀ i ∈ cav (G n p.1) r p.2, P n (p.1, i) := by
  induction r with
  --> ⊢ Most fun n p => ∀ i ∈ cav (G n p.1) 0 p.2, P n (p.1, i)
  | zero => exact of_forall (by simp)
  | succ r ih =>
    --> ih : Most fun n p => ∀ i ∈ cav (G n p.1) r p.2, P n (p.1, i)
    --> ⊢ Most fun n p => ∀ i ∈ cav (G n p.1) (r + 1) p.2, P n (p.1, i)
    refine ((hP.and (ih.at_rev.at_inc G)).at_vtx hG).mono fun n p ⟨a, b⟩ i hi => ?_
    --> n : ℕ;  p : Ω n × HE n
    --> x✝ : P n (p.1, vtx (G n p.1) p.2) ∧ ∀ h ∈ inc (G n (p.1, vtx (G n p.1) p.2).1) (p.1, vtx (G n p.1) p.2).2, ∀ i ∈ cav (G n (((p.1, vtx (G n p.1) p.2).1, h).1, rev ((p.1, vtx (G n p.1) p.2).1, h).2).1) r (((p.1, vtx (G n p.1) p.2).1, h).1, rev ((p.1, vtx (G n p.1) p.2).1, h).2).2, P n ((((p.1, vtx (G n p.1) p.2).1, h).1, rev ((p.1, vtx (G n p.1) p.2).1, h).2).1, i)
    --> i : Fin n;  hi : i ∈ cav (G n p.1) (r + 1) p.2;  a : P n (p.1, vtx (G n p.1) p.2)
    --> b : ∀ h ∈ inc (G n (p.1, vtx (G n p.1) p.2).1) (p.1, vtx (G n p.1) p.2).2, ∀ i ∈ cav (G n (((p.1, vtx (G n p.1) p.2).1, h).1, rev ((p.1, vtx (G n p.1) p.2).1, h).2).1) r (((p.1, vtx (G n p.1) p.2).1, h).1, rev ((p.1, vtx (G n p.1) p.2).1, h).2).2, P n ((((p.1, vtx (G n p.1) p.2).1, h).1, rev ((p.1, vtx (G n p.1) p.2).1, h).2).1, i)
    obtain rfl | ⟨h, hs, hi⟩ := mem_cav_succ.1 hi
    --> hi : vtx (G n p.1) p.2 ∈ cav (G n p.1) (r + 1) p.2  ⊢ P n (p.1, vtx (G n p.1) p.2)
    exacts [a, b h (mem_of_mem_erase hs) i hi]

theorem around (hP : Most P) (hG : Unif G) (r) :
    Most fun n (p : Ω n × Fin n) => ∀ h ∈ inc (G n p.1) p.2, ∀ i ∈ cav (G n p.1) r (rev h), P n (p.1, i) :=
  (hP.at_cav hG r).at_rev.at_inc G

end Most

/-- Markov's inequality. -/
theorem whp_of_tendsto {Z : ∀ n, Edges n → ℝ} (h0 : ∀ n G, 0 ≤ Z n G)
    (h : Tendsto (fun n => 𝔼 G, Z n G) atTop (𝓝 0)) {ε : ℝ} (hε : 0 < ε) : Whp fun n G => Z n G < ε := by
  refine squeeze_zero (fun _ => Pr_nonneg _) (fun n => ?_) (zero_div ε ▸ h.div_const ε)
  --> n : ℕ  ⊢ (Pr fun G => ¬(fun n G => Z n G < ε) n G) ≤ (𝔼 G, Z n G) / ε
  rw [expect_div]
  --> ⊢ (Pr fun G => ¬(fun n G => Z n G < ε) n G) ≤ 𝔼 i, Z n i / ε
  refine expect_le_expect fun G _ => ?_
  --> G : Edges n;  x✝ : G ∈ univ
  --> ⊢ (if (fun G => ¬(fun n G => Z n G < ε) n G) G then 1 else 0) ≤ Z n G / ε
  split_ifs with c
  --> c : (fun G => ¬(fun n G => Z n G < ε) n G) G  ⊢ 1 ≤ Z n G / ε
  exacts [(one_le_div hε).2 (not_lt.1 c), div_nonneg (h0 n G) hε.le]

end MC.Local

end
end

section -- Local.Tree



/-! Moving a typical half-edge to a typical vertex disturbs neither side. Most edges are tree-like. -/

noncomputable section
namespace MC.Local
open Finset Problem Filter Topology
open scoped BigOperators

section
variable {n r : ℕ} {G G' : Edges n} {h : HE n} {i j : Fin n}

/-- The two graphs agree behind `h`, to depth `r`. -/
def Same (G G' : Edges n) (r : ℕ) (h : HE n) : Prop := ∀ i ∈ cav G r h, inc G' i = inc G i

theorem Same.vtx_eq (s : Same G G' (r + 1) h) : vtx G' h = vtx G h := by
  rw [← mem_inc, s _ (mem_cav_succ.2 (.inl rfl)), mem_inc]

theorem Same.sib_eq (s : Same G G' (r + 1) h) : sib G' h = sib G h := by
  rw [sib, s.vtx_eq, s _ (mem_cav_succ.2 (.inl rfl)), sib]

theorem Same.child (s : Same G G' (r + 1) h) {h'} (hs : h' ∈ sib G h) : Same G G' r (rev h') :=
  fun i hi => s i (mem_cav_succ.2 (.inr ⟨h', hs, hi⟩))

theorem Same.cav_eq (s : Same G G' r h) : cav G' r h = cav G r h := by
  induction r generalizing h with
  --> s : Same G G' 0 h  ⊢ cav G' 0 h = cav G 0 h
  | zero => rfl
  --> ih : ∀ {h : HE n}, Same G G' r h → cav G' r h = cav G r h;  s : Same G G' (r + 1) h
  --> ⊢ cav G' (r + 1) h = cav G (r + 1) h
  | succ r ih => rw [cav, cav, s.vtx_eq, s.sib_eq, sum_congr rfl fun _ hs => ih (s.child hs)]

theorem Same.out_eq {Q} (A : Auto Q) (s : Same G G' r h) : A.out G' r h = A.out G r h := by
  induction r generalizing h with
  --> s : Same G G' 0 h  ⊢ A.out G' 0 h = A.out G 0 h
  | zero => rfl
  --> ih : ∀ {h : HE n}, Same G G' r h → A.out G' r h = A.out G r h;  s : Same G G' (r + 1) h
  --> ⊢ A.out G' (r + 1) h = A.out G (r + 1) h
  | succ r ih => rw [Auto.out, Auto.out, s.sib_eq, Multiset.map_congr rfl fun _ hs => ih (s.child hs)]

theorem inc_upd (a : i ≠ j) (b : i ≠ vtx G h) : inc (upd G h j) i = inc G i := by
  ext h'
  --> h' : HE n  ⊢ h' ∈ inc (upd G h j) i ↔ h' ∈ inc G i
  by_cases c : h' = h <;> simp [vtx_upd, c, a.symm, b.symm]

theorem sib_upd (a : j ≠ vtx G h) : sib (upd G h j) h = inc G j := by
  ext h'
  --> h' : HE n  ⊢ h' ∈ sib (upd G h j) h ↔ h' ∈ inc G j
  by_cases c : h' = h <;> simp [vtx_upd, c, a.symm]

end

/-- A graph, a half-edge, and the vertex to move it to. -/
abbrev Move (n : ℕ) := (Edges n × HE n) × Fin n

theorem Most.of_upd {P : ∀ n, Edges n × HE n → Prop}
    (hP : Most fun n (p : Move n) => P n (upd p.1.1 p.1.2 p.2, p.1.2)) : Most P := by
  refine .of_le hP.lim fun n => ?_
  --> n : ℕ  ⊢ 𝔼 ω, bad (P n ω) ≤ 𝔼 ω, bad (P n (upd ω.1.1 ω.1.2 ω.2, ω.1.2))
  rw [expect_prod, expect_prod, expect_prod]
  --> ⊢ 𝔼 a, 𝔼 b, bad (P n (a, b)) ≤ 𝔼 a, 𝔼 b, 𝔼 b_1, bad (P n (upd ((a, b), b_1).1.1 ((a, b), b_1).1.2 ((a, b), b_1).2, ((a, b), b_1).1.2))
  exact (expect_upd fun G h => bad (P n (G, h))).ge

def NoRet (r : ℕ) : Prop := Most fun n (p : Edges n × HE n) => ∀ i ∈ cav p.1 r (rev p.2), i ≠ vtx p.1 p.2

theorem most_far (r) : Most fun n (p : Move n) => ∀ i ∈ cav p.1.1 r (rev p.1.2), i ≠ p.2 :=
  ((most_ne fun n (p : Edges n × Fin n) => p.2).at_cav unif_id.fst r).at_rev.swap

namespace NoRet
variable {r : ℕ} (H : NoRet r)
include H

theorem other : Most fun n (p : Move n) => Same p.1.1 (upd p.1.1 p.1.2 p.2) r (rev p.1.2) :=
  ((most_far r).and (Most.fst H Fin)).mono fun _ _ ⟨a, b⟩ i hi => inc_upd (a i hi) (b i hi)

theorem own : Most fun n (p : Move n) => sib (upd p.1.1 p.1.2 p.2) p.1.2 = inc p.1.1 p.2 ∧
    ∀ h ∈ inc p.1.1 p.2, Same p.1.1 (upd p.1.1 p.1.2 p.2) r (rev h) := by
  have m := most_ne fun n (p : Edges n × HE n) => vtx p.1 p.2
  --> m : Most fun n p => p.2 ≠ vtx p.1.1 p.1.2
  exact (m.and (((Most.at_inc H fun _ G => G).skip HE).and (m.around unif_id.fst r))).mono
    fun _ _ ⟨c, a, b⟩ => ⟨sib_upd c, fun h hj i hi => inc_upd ((a h hj i hi).trans_eq (mem_inc.1 hj)) (b h hj i hi)⟩

theorem cav_upd {P : ∀ n, Move n → Prop} (hP : Most P) :
    Most fun n (p : Move n) => ∀ i ∈ cav (upd p.1.1 p.1.2 p.2) (r + 1) p.1.2, P n (p.1, i) := by
  refine (hP.and ((hP.around unif_id.fst r).and H.own)).mono fun n p ⟨a, b, c, d⟩ i hi => ?_
  --> n : ℕ;  p : Move n
  --> x✝ : P n p ∧ (∀ h ∈ inc p.1.1 p.2, ∀ i ∈ cav p.1.1 r (rev h), P n (p.1, i)) ∧ sib (upd p.1.1 p.1.2 p.2) p.1.2 = inc p.1.1 p.2 ∧ ∀ h ∈ inc p.1.1 p.2, Same p.1.1 (upd p.1.1 p.1.2 p.2) r (rev h)
  --> i : Fin n;  hi : i ∈ cav (upd p.1.1 p.1.2 p.2) (r + 1) p.1.2;  a : P n p
  --> b : ∀ h ∈ inc p.1.1 p.2, ∀ i ∈ cav p.1.1 r (rev h), P n (p.1, i)
  --> c : sib (upd p.1.1 p.1.2 p.2) p.1.2 = inc p.1.1 p.2
  --> d : ∀ h ∈ inc p.1.1 p.2, Same p.1.1 (upd p.1.1 p.1.2 p.2) r (rev h)
  rw [mem_cav_succ, vtx_upd_self, c] at hi
  --> hi : i = p.2 ∨ ∃ h' ∈ inc p.1.1 p.2, i ∈ cav (upd p.1.1 p.1.2 p.2) r (rev h')
  obtain rfl | ⟨h, hj, hi⟩ := hi
  --> ⊢ P n (p.1, p.2)
  exacts [a, b h hj i ((d h hj).cav_eq ▸ hi)]

end NoRet

theorem noRet (r) : NoRet r := by
  induction r with
  --> ⊢ NoRet 0
  | zero => exact .of_forall (by simp)
  | succ r ih =>
    --> ih : NoRet r  ⊢ NoRet (r + 1)
    have : Most fun n (p : Edges n × HE n) => ∀ i ∈ cav p.1 (r + 1) p.2, i ≠ vtx p.1 (rev p.2) := by
      refine .of_upd ?_
      --> ⊢ Most fun n p => ∀ i ∈ cav (upd p.1.1 p.1.2 p.2, p.1.2).1 (r + 1) (upd p.1.1 p.1.2 p.2, p.1.2).2, i ≠ vtx (upd p.1.1 p.1.2 p.2, p.1.2).1 (rev (upd p.1.1 p.1.2 p.2, p.1.2).2)
      simpa only [vtx_upd, rev_ne, if_false] using ih.cav_upd (most_ne fun n p => vtx p.1 (rev p.2))
    simpa only [NoRet, rev_rev] using this.at_rev

theorem most_disjoint (r s) : Most fun n (p : Edges n × HE n) => ∀ i ∈ cav p.1 r p.2, i ∉ cav p.1 s (rev p.2) := by
  obtain _ | r := r
  --> ⊢ Most fun n p => ∀ i ∈ cav p.1 0 p.2, i ∉ cav p.1 s (rev p.2)
  · exact .of_forall (by simp)
  --> ⊢ Most fun n p => ∀ i ∈ cav p.1 (r + 1) p.2, i ∉ cav p.1 s (rev p.2)
  exact .of_upd <| (((noRet r).cav_upd (most_far s)).and (noRet s).other).mono
    fun n p ⟨a, b⟩ i hi hi' => a i hi i (b.cav_eq ▸ hi') rfl

theorem most_nodup (r) : Most fun n (p : Edges n × HE n) => (cav p.1 r p.2).Nodup := by
  induction r with
  --> ⊢ Most fun n p => (cav p.1 0 p.2).Nodup
  | zero => exact .of_forall (by simp [cav])
  | succ r ih =>
    --> ih : Most fun n p => (cav p.1 r p.2).Nodup  ⊢ Most fun n p => (cav p.1 (r + 1) p.2).Nodup
    refine (((ih.at_rev.and (most_disjoint (r + 1) r)).at_inc fun _ G => G).at_vtx unif_id).mono ?_
    --> ⊢ ∀ (n : ℕ) (ω : Edges n × HE n), (∀ h ∈ inc (ω.1, vtx ω.1 ω.2).1 (ω.1, vtx ω.1 ω.2).2, (cav (((ω.1, vtx ω.1 ω.2).1, h).1, rev ((ω.1, vtx ω.1 ω.2).1, h).2).1 r (((ω.1, vtx ω.1 ω.2).1, h).1, rev ((ω.1, vtx ω.1 ω.2).1, h).2).2).Nodup ∧ ∀ i ∈ cav ((ω.1, vtx ω.1 ω.2).1, h).1 (r + 1) ((ω.1, vtx ω.1 ω.2).1, h).2, i ∉ cav ((ω.1, vtx ω.1 ω.2).1, h).1 r (rev ((ω.1, vtx ω.1 ω.2).1, h).2)) → (cav ω.1 (r + 1) ω.2).Nodup
    rintro n ⟨G, h⟩ H
    --> n : ℕ;  G : Edges n;  h : HE n  ⊢ (cav (G, h).1 (r + 1) (G, h).2).Nodup
    simp only [mem_inc, mem_cav_succ] at H
    --> H : ∀ (h_1 : HE n), vtx G h_1 = vtx G h → (cav G r (rev h_1)).Nodup ∧ ∀ (i : Fin n), (i = vtx G h_1 ∨ ∃ h' ∈ sib G h_1, i ∈ cav G r (rev h')) → i ∉ cav G r (rev h_1)
    replace H (a) (ha : a ∈ sib G h) := H a (mem_sib.1 ha).2
    --> H : ∀ a ∈ sib G h, (cav G r (rev a)).Nodup ∧ ∀ (i : Fin n), (i = vtx G a ∨ ∃ h' ∈ sib G a, i ∈ cav G r (rev h')) → i ∉ cav G r (rev a)
    refine Multiset.nodup_cons.2 ⟨fun c => ?_, Multiset.nodup_bind.2 ⟨fun a ha => (H a ha).1, ?_⟩⟩
    --> c : vtx (G, h).1 (G, h).2 ∈ ∑ h' ∈ sib (G, h).1 (G, h).2, cav (G, h).1 r (rev h')  ⊢ False
    · obtain ⟨a, ha, c⟩ := Multiset.mem_sum.1 c
      --> a : HE n;  ha : a ∈ sib (G, h).1 (G, h).2;  c : vtx (G, h).1 (G, h).2 ∈ cav (G, h).1 r (rev a)
      exact (H a ha).2 _ (.inl (mem_sib.1 ha).2.symm) c
    --> ⊢ Multiset.Pairwise (Function.onFun Disjoint fun h' => cav (G, h).1 r (rev h')) (sib (G, h).1 (G, h).2).val
    · exact (sib G h).nodup.pairwise fun a ha b hb ne => Multiset.disjoint_left.2 fun hi =>
        (H b hb).2 _ (.inr ⟨a, mem_sib.2 ⟨ne, (mem_sib.1 ha).2.trans (mem_sib.1 hb).2.symm⟩, hi⟩)

theorem treeStmt : TreeStmt := by
  intro r ε hε
  --> r : ℕ;  ε : ℝ;  hε : 0 < ε  ⊢ Whp fun n G => ↑(#(nonTree G r)) ≤ ε * ↑n
  have : Most fun n (p : Edges n × HE n) => p.2 ∉ nonTree p.1 r :=
    ((most_nodup r).and ((most_nodup r).at_rev.and (most_disjoint r r))).mono fun n p ⟨a, b, c⟩ => by
      --> n : ℕ;  p : Edges n × HE n
      --> x✝ : (cav p.1 r p.2).Nodup ∧ (cav (p.1, rev p.2).1 r (p.1, rev p.2).2).Nodup ∧ ∀ i ∈ cav p.1 r p.2, i ∉ cav p.1 r (rev p.2)
      --> a : (cav p.1 r p.2).Nodup;  b : (cav (p.1, rev p.2).1 r (p.1, rev p.2).2).Nodup
      --> c : ∀ i ∈ cav p.1 r p.2, i ∉ cav p.1 r (rev p.2)  ⊢ p.2 ∉ nonTree p.1 r
      simpa [nonTree] using Multiset.nodup_add.2 ⟨a, b, Multiset.disjoint_left.2 (c _)⟩
  replace this := this.lim
  --> this : Tendsto (fun n => 𝔼 ω, bad (ω.2 ∉ nonTree ω.1 r)) atTop (𝓝 0)
  simp only [expect_prod (β := HE _)] at this
  --> this : Tendsto (fun n => 𝔼 i, 𝔼 i_1, bad (i_1 ∉ nonTree i r)) atTop (𝓝 0)
  refine (whp_of_tendsto (Z := fun n G => 𝔼 h, bad (h ∉ nonTree G r))
    (fun _ _ => expect_nonneg fun _ _ => bad_nonneg _) this (div_pos hε four_pos)).mono fun n G H => ?_
  --> n : ℕ;  G : Edges n;  H : 𝔼 h, bad (h ∉ nonTree G r) < ε / 4  ⊢ ↑(#(nonTree G r)) ≤ ε * ↑n
  have e : #(nonTree G r) = ∑ h, bad (h ∉ nonTree G r) := by simp [bad_eq]
  rw [e, sum_eq_expect]
  --> ⊢ 4 * ↑n * 𝔼 h, bad (h ∉ nonTree G r) ≤ ε * ↑n
  nlinarith [n.cast_nonneg (α := ℝ)]

end MC.Local

end
end

section -- Local.Star


/-! The empirical law of the stars satisfies Mecke's equation, so it is Poisson. -/

noncomputable section
namespace MC.Local
open Finset Problem Filter Topology
open scoped BigOperators

attribute [local irreducible] Whp

/-- Graphs of all sizes. -/
abbrev Gr := Σ n, Edges n

/-- Convergence along this filter is convergence in probability. -/
def whp : Filter Gr where
  sets := {S | Whp fun n G => (⟨n, G⟩ : Gr) ∈ S}
  univ_sets := Whp.of_eventually (by simp)
  sets_of_superset h s := Whp.mono h fun _ _ a => s a
  inter_sets a b := Whp.and a b

theorem whp_iff {P : ∀ n, Edges n → Prop} : Whp P ↔ ∀ᶠ g in whp, P g.1 g.2 := Iff.rfl

theorem whp_nonempty : ∀ᶠ g in whp, NeZero g.1 :=
  whp_iff.1 <| Whp.of_eventually (P := fun n _ => NeZero n) ((eventually_ne_atTop 0).mono fun _ h _ => ⟨h⟩)

theorem Most.tendsto {Ω : ℕ → Type} [∀ n, Fintype (Ω n)] (f : ∀ n, Ω n → ℝ) (C : ℝ)
    (h : Most fun n ω => f n ω = 0) (hC : ∀ n ω, |f n ω| ≤ C) : Tendsto (fun n => 𝔼 ω, f n ω) atTop (𝓝 0) := by
  refine squeeze_zero_norm (fun n => ?_) (mul_zero C ▸ h.lim.const_mul C)
  --> n : ℕ  ⊢ ‖𝔼 ω, f n ω‖ ≤ C * 𝔼 ω, bad (f n ω = 0)
  rw [mul_expect]
  --> ⊢ ‖𝔼 ω, f n ω‖ ≤ 𝔼 i, C * bad (f n i = 0)
  refine (abs_expect_le _ _).trans (expect_le_expect fun ω _ => ?_)
  --> ω : Ω n;  x✝ : ω ∈ univ  ⊢ |f n ω| ≤ C * bad (f n ω = 0)
  by_cases c : f n ω = 0 <;> simp [bad, c, hC]

theorem expect_HE_const {n} (f : HE n → ℝ) : 𝔼 h, 𝔼 _j : Fin n, f h = 𝔼 h, f h :=
  expect_congr rfl fun h _ => expect_const ⟨vtx (nonempty_edges n).some h, mem_univ _⟩ _

/-- The graph after the move. -/
abbrev moved {n} (p : Move n) : Edges n := upd p.1.1 p.1.2 p.2

/-- The leave-one-out estimate of a stable statistic is consistent. -/
theorem leave_one_out (u : ∀ n, Edges n → HE n → ℝ) (w : ∀ n, Edges n → HE n → Fin n → ℝ) (C : ℝ)
    (bu : ∀ n G h, |u n G h| ≤ C) (bw : ∀ n G h j, |w n G h j| ≤ C)
    (H : Most fun n (p : Move n) => u n (moved p) p.1.2 = w n p.1.1 p.1.2 p.2)
    (S : Most fun n (q : (Move n × HE n) × Fin n) =>
      u n (moved q.1.1) q.1.2 - w n (moved q.1.1) q.1.2 q.2 = u n q.1.1.1.1 q.1.2 - w n q.1.1.1.1 q.1.2 q.2) :
    Tendsto (fun g : Gr => 𝔼 h, 𝔼 j, (u g.1 g.2 h - w g.1 g.2 h j)) whp (𝓝 0) := by
  obtain ⟨Y, hY⟩ : ∃ Y : ∀ n, Edges n → HE n → Fin n → ℝ, ∀ n G h j, u n G h - w n G h j = Y n G h j :=
    ⟨_, fun _ _ _ _ => rfl⟩
  have key (n) (Z : Edges n → ℝ) : 𝔼 G, (𝔼 h, 𝔼 j, Y n G h j) * Z G =
      𝔼 G, 𝔼 h, 𝔼 j, (u n (upd G h j) h * Z (upd G h j) - w n G h j * Z G) := by
    simp only [← hY, expect_mul, sub_mul, expect_sub_distrib, expect_HE_const]
    --> ⊢ 𝔼 i, 𝔼 i_1, u n i i_1 * Z i - 𝔼 i, 𝔼 i_1, 𝔼 i_2, w n i i_1 i_2 * Z i = 𝔼 i, 𝔼 i_1, 𝔼 i_2, u n (upd i i_1 i_2) i_1 * Z (upd i i_1 i_2) - 𝔼 i, 𝔼 i_1, 𝔼 i_2, w n i i_1 i_2 * Z i
    rw [expect_upd fun G h => u n G h * Z G]
  have bY {a : ℝ} (ha : |a| ≤ C) (n G h j) : |a * Y n G h j| ≤ C * (C + C) := by
    rw [abs_mul, ← hY]
    --> ⊢ |a| * |u n G h - w n G h j| ≤ C * (C + C)
    exact mul_le_mul ha ((abs_sub _ _).trans (add_le_add (bu ..) (bw ..))) (abs_nonneg _) ((abs_nonneg a).trans ha)
  simp only [hY] at S ⊢
  --> S : Most fun n q => Y n (moved q.1.1) q.1.2 q.2 = Y n q.1.1.1.1 q.1.2 q.2
  --> ⊢ Tendsto (fun g => 𝔼 i, 𝔼 i_1, Y g.fst g.snd i i_1) whp (𝓝 0)
  have T := Most.tendsto (fun n (q : (Move n × HE n) × Fin n) =>
    u n (moved q.1.1) q.1.1.1.2 * Y n (moved q.1.1) q.1.2 q.2 -
      w n q.1.1.1.1 q.1.1.1.2 q.1.1.2 * Y n q.1.1.1.1 q.1.2 q.2) _
    ((((H.fst HE).fst Fin).and S).mono fun n q ⟨a, b⟩ => by rw [a, b, sub_self])
    fun n q => (abs_sub _ _).trans (add_le_add (bY (bu ..) ..) (bY (bw ..) ..))
  --> T : Tendsto (fun n => 𝔼 ω, (u n (moved ω.1.1) ω.1.1.1.2 * Y n (moved ω.1.1) ω.1.2 ω.2 - w n ω.1.1.1.1 ω.1.1.1.2 ω.1.1.2 * Y n ω.1.1.1.1 ω.1.2 ω.2)) atTop (𝓝 0)
  replace T : Tendsto (fun n => 𝔼 G, (𝔼 h, 𝔼 j, Y n G h j) ^ 2) atTop (𝓝 0) := T.congr fun n => by
    --> n : ℕ
    --> ⊢ 𝔼 ω, (u n (moved ω.1.1) ω.1.1.1.2 * Y n (moved ω.1.1) ω.1.2 ω.2 - w n ω.1.1.1.1 ω.1.1.1.2 ω.1.1.2 * Y n ω.1.1.1.1 ω.1.2 ω.2) = 𝔼 G, (𝔼 h, 𝔼 j, Y n G h j) ^ 2
    rw [expect_prod, expect_prod, expect_prod, expect_prod]
    simp only [sq, key]
    --> ⊢ 𝔼 i, 𝔼 i_1, 𝔼 i_2, 𝔼 i_3, 𝔼 i_4, (u n (moved ((i, i_1), i_2)) i_1 * Y n (moved ((i, i_1), i_2)) i_3 i_4 - w n i i_1 i_2 * Y n i i_3 i_4) = 𝔼 G, 𝔼 h, 𝔼 j, (u n (upd G h j) h * 𝔼 h_1, 𝔼 j_1, Y n (upd G h j) h_1 j_1 - w n G h j * 𝔼 h, 𝔼 j, Y n G h j)
    simp only [mul_expect, expect_sub_distrib]
  refine Metric.tendsto_nhds.2 fun ε hε => ?_
  --> ε : ℝ;  hε : ε > 0  ⊢ ∀ᶠ (x : Gr) in whp, dist (𝔼 i, 𝔼 i_1, Y x.fst x.snd i i_1) 0 < ε
  filter_upwards [whp_iff.1 (whp_of_tendsto (Z := fun n G => (𝔼 h, 𝔼 j, Y n G h j) ^ 2)
    (fun _ _ => sq_nonneg _) T (pow_pos hε 2))] with g hg
  --> g : Gr;  hg : (𝔼 h, 𝔼 j, Y g.fst g.snd h j) ^ 2 < ε ^ 2
  --> ⊢ dist (𝔼 i, 𝔼 i_1, Y g.fst g.snd i i_1) 0 < ε
  simpa using abs_lt_of_sq_lt_sq hg hε.le

variable {Q : Type} (A : Auto Q)

/-- The messages that arrive along the half-edges in `s`. -/
def ins {n} (G : Edges n) (r : ℕ) (s : Finset (HE n)) : Multiset Q := s.val.map fun h => A.out G r (rev h)

@[simp] theorem card_ins {n} (G : Edges n) (r s) : (ins A G r s).card = #s := Multiset.card_map _ _

theorem ins_erase {n} (G : Edges n) (r) {s h} (hs : h ∈ s) :
    A.out G r (rev h) ::ₘ ins A G r (s.erase h) = ins A G r s := by
  rw [ins, ins, ← Multiset.cons_erase (s := s.val) hs, Multiset.map_cons, erase_val]

/-- The empirical law of the messages of round `r` converges. -/
def MsgLim (r : ℕ) : Prop := ∀ f : Q → ℝ, Tendsto (fun g : Gr => 𝔼 h, f (A.out g.2 r h)) whp (𝓝 (A.law r f))

variable {A} {r s Δ : ℕ} {l : Filter Gr}

theorem tendsto_mecke (F : Q → Multiset Q → ℝ) {c : Q → ℝ} (hF : ∀ a M, Δ ≤ M.card → F a M = c a) :
    Tendsto (fun g : Gr => 𝔼 h, 𝔼 j, (F (A.out g.2 s (rev h)) (ins A g.2 r (sib g.2 h)) -
      F (A.out g.2 s (rev h)) (ins A g.2 r (inc g.2 j)))) whp (𝓝 0) := by
  obtain ⟨C, hC⟩ := ((eventually_all_finset (A.law s).supp).2 fun a _ => (eventually_ge_atTop |c a|).and <|
    (eventually_all_finset ((A.law r).poi Δ).supp).2 fun M _ => eventually_ge_atTop |F a M|).exists
  --> C : ℝ;  hC : ∀ i ∈ (A.law s).supp, |c i| ≤ C ∧ ∀ i_1 ∈ ((A.law r).poi Δ).supp, |F i i_1| ≤ C
  have b (n) (G : Edges n) (h t) : |F (A.out G s h) (ins A G r t)| ≤ C := by
    obtain ⟨b1, b2⟩ := hC _ (A.out_mem_supp G s h)
    --> b1 : |c (A.out G s h)| ≤ C;  b2 : ∀ i ∈ ((A.law r).poi Δ).supp, |F (A.out G s h) i| ≤ C
    obtain d | d := le_or_gt Δ (ins A G r t).card
    --> d : Δ ≤ (ins A G r t).card
    · rwa [hF _ _ d]
    --> d : (ins A G r t).card < Δ
    · exact b2 _ (Law.mem_supp_poi.2 ⟨d, Multiset.forall_mem_map_iff.2 fun _ _ => A.out_mem_supp ..⟩)
  have e {n} {G G' : Edges n} {t} (H : ∀ h ∈ t, Same G G' r (rev h)) : ins A G' r t = ins A G r t :=
    Multiset.map_congr rfl fun h ht => (H h ht).out_eq A
  refine leave_one_out (fun n G h => F (A.out G s (rev h)) (ins A G r (sib G h)))
    (fun n G h j => F (A.out G s (rev h)) (ins A G r (inc G j))) C (fun _ _ _ => b ..) (fun _ _ _ _ => b ..) ?_ ?_
  --> ⊢ Most fun n p => F (A.out (moved p) s (rev p.1.2)) (ins A (moved p) r (sib (moved p) p.1.2)) = F (A.out p.1.1 s (rev p.1.2)) (ins A p.1.1 r (inc p.1.1 p.2))
  · exact ((noRet s).other.and (noRet r).own).mono fun n p ⟨a, b, c⟩ => by rw [a.out_eq, b, e c]
  --> ⊢ Most fun n q => F (A.out (moved q.1.1) s (rev q.1.2)) (ins A (moved q.1.1) r (sib (moved q.1.1) q.1.2)) - F (A.out (moved q.1.1) s (rev q.1.2)) (ins A (moved q.1.1) r (inc (moved q.1.1) q.2)) = F (A.out q.1.1.1.1 s (rev q.1.2)) (ins A q.1.1.1.1 r (sib q.1.1.1.1 q.1.2)) - F (A.out q.1.1.1.1 s (rev q.1.2)) (ins A q.1.1.1.1 r (inc q.1.1.1.1 q.2))
  · have m : Most fun n (q : Move n × Fin n) => inc (moved q.1) q.2 = inc q.1.1.1 q.2 :=
      ((most_ne fun n (p : Move n) => p.2).and (most_ne fun n p => vtx p.1.1 p.1.2)).mono
        fun _ _ ⟨a, b⟩ => inc_upd a b
    have U : Unif fun n (p : Move n) => p.1.1 := unif_id.fst.fst
    refine ((((m.at_cav U s).at_rev.and (m.at_cav U (r + 1))).fst Fin).and ((m.and (m.around U r)).skip HE)).mono ?_
    rintro n ⟨⟨p, h⟩, j⟩ ⟨⟨a : Same _ (moved p) _ _, b : Same _ (moved p) _ _⟩, c, d⟩
    --> hF : ∀ (a : Q) (M : Multiset Q), Δ ≤ M.card → F a M = c✝ a
    --> hC : ∀ i ∈ (A.law s).supp, |c✝ i| ≤ C ∧ ∀ i_1 ∈ ((A.law r).poi Δ).supp, |F i i_1| ≤ C;  n : ℕ
    --> j : Fin n;  p : Move n;  h : HE n
    --> a : Same (((p, h), j).1.1, rev ((p, h), j).1.2).1.1.1 (moved p) s (((p, h), j).1.1, rev ((p, h), j).1.2).2
    --> b : Same ((p, h), j).1.1.1.1 (moved p) (r + 1) ((p, h), j).1.2
    --> c : inc (moved (((p, h), j).1.1, ((p, h), j).2).1) (((p, h), j).1.1, ((p, h), j).2).2 = inc (((p, h), j).1.1, ((p, h), j).2).1.1.1 (((p, h), j).1.1, ((p, h), j).2).2
    --> d : ∀ h_1 ∈ inc (((p, h), j).1.1, ((p, h), j).2).1.1.1 (((p, h), j).1.1, ((p, h), j).2).2, ∀ i ∈ cav (((p, h), j).1.1, ((p, h), j).2).1.1.1 r (rev h_1), inc (moved ((((p, h), j).1.1, ((p, h), j).2).1, i).1) ((((p, h), j).1.1, ((p, h), j).2).1, i).2 = inc ((((p, h), j).1.1, ((p, h), j).2).1, i).1.1.1 ((((p, h), j).1.1, ((p, h), j).2).1, i).2
    --> ⊢ (long)
    rw [a.out_eq, b.sib_eq, e fun _ => b.child, c, e (G' := moved p) d]

theorem MsgLim.pair (H : MsgLim A s) (hl : l ≤ whp) (F : Q → Multiset Q → ℝ) {c L : Q → ℝ}
    (hF : ∀ a M, Δ ≤ M.card → F a M = c a)
    (hL : ∀ a, Tendsto (fun g : Gr => 𝔼 j, F a (ins A g.2 r (inc g.2 j))) l (𝓝 (L a))) :
    Tendsto (fun g : Gr => 𝔼 h, F (A.out g.2 s (rev h)) (ins A g.2 r (sib g.2 h))) l (𝓝 (A.law s L)) := by
  classical
  have T := ((tendsto_mecke (A := A) (r := r) (s := s) F hF).mono_left hl).add <|
    tendsto_finsetSum (A.law s).supp fun a _ => ((H fun b => if b = a then 1 else 0).mono_left hl).mul (hL a)
  --> T : Tendsto (fun x => 𝔼 h, 𝔼 j, (F (A.out x.snd s (rev h)) (ins A x.snd r (sib x.snd h)) - F (A.out x.snd s (rev h)) (ins A x.snd r (inc x.snd j))) + ∑ c ∈ (A.law s).supp, (𝔼 h, if A.out x.snd s h = c then 1 else 0) * 𝔼 j, F c (ins A x.snd r (inc x.snd j))) l (𝓝 (0 + ∑ c ∈ (A.law s).supp, ((A.law s) fun b => if b = c then 1 else 0) * L c))
  rw [zero_add] at T
  --> T : Tendsto … l (𝓝 (∑ c ∈ (A.law s).supp, …))
  rw [Law.E_eq_sum]
  --> ⊢ Tendsto … l (𝓝 (∑ a ∈ (A.law s).supp, (A.law s).wt a * L a))
  refine T.congr fun g => ?_
  --> g : Gr
  --> ⊢ 𝔼 h, 𝔼 j, (… - F (A.out g.snd s (rev h)) (ins A g.snd r (inc g.snd j))) + ∑ c ∈ (A.law s).supp, (𝔼 h, if A.out g.snd s h = c then 1 else 0) * 𝔼 j, F c (ins A g.snd r (inc g.snd j)) = 𝔼 h, F (A.out g.snd s (rev h)) (ins A g.snd r (sib g.snd h))
  simp only [expect_mul, ← expect_sum_comm, expect_sub_distrib, expect_HE_const]
  --> ⊢ … - 𝔼 i, 𝔼 i_1, F (A.out g.snd s (rev i)) (ins A g.snd r (inc g.snd i_1)) + 𝔼 i, ∑ j ∈ (A.law s).supp, (if A.out g.snd s i = j then 1 else 0) * 𝔼 j_1, F j (ins A g.snd r (inc g.snd j_1)) = 𝔼 h, F (A.out g.snd s (rev h)) (ins A g.snd r (sib g.snd h))
  rw [expect_rev fun h => 𝔼 j, F (A.out g.2 s h) (ins A g.2 r (inc g.2 j))]
  --> ⊢ … - 𝔼 h, 𝔼 j, F (A.out g.snd s h) (ins A g.snd r (inc g.snd j)) + … = …
  simp [A.out_mem_supp]

theorem MsgLim.deg (H : MsgLim A r) (hl : l ≤ whp) {c : ℝ}
    (h0 : Tendsto (fun g : Gr => 𝔼 j, if #(inc g.2 j) = 0 then (1 : ℝ) else 0) l (𝓝 (c * poiW 0)))
    (N) (f : Multiset Q → ℝ) :
    Tendsto (fun g : Gr => 𝔼 j, if #(inc g.2 j) = N then f (ins A g.2 r (inc g.2 j)) else 0) l
      (𝓝 (c * poiW N * (A.law r).iid N f)) := by
  induction N generalizing f with
  | zero =>
    --> ⊢ Tendsto (fun g => 𝔼 j, if #(inc g.snd j) = 0 then f (ins A g.snd r (inc g.snd j)) else 0) l (𝓝 (c * poiW 0 * ((A.law r).iid 0) f))
    refine (h0.mul_const (f 0)).congr fun g => ?_
    --> g : Gr  ⊢ (𝔼 j, if #(inc g.snd j) = 0 then 1 else 0) * f 0 = …
    simp +contextual [expect_mul, ins]
  | succ N ih =>
    --> ih : ∀ (f : Multiset Q → ℝ), Tendsto (fun g => 𝔼 j, if #(inc g.snd j) = N then f (ins A g.snd r (inc g.snd j)) else 0) l (𝓝 (c * poiW N * ((A.law r).iid N) f))
    --> ⊢ Tendsto (fun g => 𝔼 j, if #(inc g.snd j) = N + 1 then f (ins A g.snd r (inc g.snd j)) else 0) l (𝓝 (c * poiW (N + 1) * ((A.law r).iid (N + 1)) f))
    have T := H.pair (r := r) (Δ := N + 1) (c := 0) hl (fun a M => if M.card = N then f (a ::ₘ M) else 0)
      (fun a M h => if_neg (by omega)) fun a => (ih fun M => f (a ::ₘ M)).congr (by simp)
    --> T : Tendsto (fun g => 𝔼 h, if (ins A g.snd r (sib g.snd h)).card = N then f (A.out g.snd r (rev h) ::ₘ ins A g.snd r (sib g.snd h)) else 0) l (𝓝 ((A.law r) fun a => c * poiW N * ((A.law r).iid N) fun M => f (a ::ₘ M)))
    convert (T.const_mul 4).div_const (N + 1) using 2 with g
    --> g : Gr
    --> ⊢ (𝔼 j, …) = (4 * 𝔼 h, if (ins A g.snd r (sib g.snd h)).card = N then f (A.out g.snd r (rev h) ::ₘ ins A g.snd r (sib g.snd h)) else 0) / (↑N + 1)
    · unfold sib
      --> ⊢ … = (4 * 𝔼 h, if (ins A g.snd r ((inc g.snd (vtx g.snd h)).erase h)).card = N then f (A.out g.snd r (rev h) ::ₘ ins A g.snd r ((inc g.snd (vtx g.snd h)).erase h)) else 0) / (↑N + 1)
      rw [← expect_inc g.2 fun j h => if (ins A g.2 r ((inc g.2 j).erase h)).card = N then
        f (A.out g.2 r (rev h) ::ₘ ins A g.2 r ((inc g.2 j).erase h)) else 0, expect_div]
      --> ⊢ … = 𝔼 i, (∑ h ∈ inc g.snd i, if (ins A g.snd r ((inc g.snd i).erase h)).card = N then f (A.out g.snd r (rev h) ::ₘ ins A g.snd r ((inc g.snd i).erase h)) else 0) / (↑N + 1)
      refine expect_congr rfl fun j _ => ?_
      --> j : Fin g.fst;  x✝ : j ∈ univ
      --> ⊢ (if #(inc g.snd j) = N + 1 then f (ins A g.snd r (inc g.snd j)) else 0) = (∑ h ∈ inc g.snd j, if (ins A g.snd r ((inc g.snd j).erase h)).card = N then f (A.out g.snd r (rev h) ::ₘ ins A g.snd r ((inc g.snd j).erase h)) else 0) / (↑N + 1)
      rw [sum_congr rfl (g := fun _ => if #(inc g.2 j) = N + 1 then f (ins A g.2 r (inc g.2 j)) else 0)]
      --> ⊢ … = (∑ x ∈ inc g.snd j, if #(inc g.snd j) = N + 1 then f (ins A g.snd r (inc g.snd j)) else 0) / (↑N + 1)
      · split_ifs with d <;> simp [d, N.cast_add_one_ne_zero]
      --> ⊢ ∀ x ∈ inc g.snd j, (if (ins A g.snd r ((inc g.snd j).erase x)).card = N then f (A.out g.snd r (rev x) ::ₘ ins A g.snd r ((inc g.snd j).erase x)) else 0) = if #(inc g.snd j) = N + 1 then f (ins A g.snd r (inc g.snd j)) else 0
      · intro h hj
        --> h : HE g.fst;  hj : h ∈ inc g.snd j
        --> ⊢ (if (ins A g.snd r ((inc g.snd j).erase h)).card = N then f (A.out g.snd r (rev h) ::ₘ ins A g.snd r ((inc g.snd j).erase h)) else 0) = …
        simp only [ins_erase A _ _ hj, card_ins, ← card_erase_add_one hj, add_left_inj]
    --> ⊢ c * poiW (N + 1) * ((A.law r).iid (N + 1)) f = (4 * (A.law r) fun a => c * poiW N * ((A.law r).iid N) fun M => f (a ::ₘ M)) / (↑N + 1)
    · rw [Law.E_const_mul, ← Law.iid_succ_apply, eq_div_iff N.cast_add_one_ne_zero]
      --> ⊢ c * poiW (N + 1) * ((A.law r).iid (N + 1)) f * (↑N + 1) = 4 * (c * poiW N * ((A.law r).iid (N + 1)) f)
      linear_combination c * (A.law r).iid (N + 1) f * poiW_succ N

theorem exists_limit {ι X : Type} [TopologicalSpace X] {K : Set X} (hK : IsCompact K) (U : Ultrafilter ι)
    (f : ι → X) (h : ∀ᶠ i in U, f i ∈ K) : ∃ x ∈ K, Tendsto f U (𝓝 x) := hK.ultrafilter_le_nhds' (U.map f) h

theorem frac_mem {n} (P : Fin n → Prop) [DecidablePred P] : 𝔼 j, (if P j then (1 : ℝ) else 0) ∈ Set.Icc 0 1 :=
  ⟨by positivity, expect_le_of_le zero_le_one fun _ => by split_ifs <;> simp⟩

theorem MsgLim.star (H : MsgLim A r) (Δ) (f : Multiset Q → ℝ) :
    Tendsto (fun g : Gr => 𝔼 j, if #(inc g.2 j) < Δ then f (ins A g.2 r (inc g.2 j)) else 0) whp
      (𝓝 ((A.law r).poi Δ f)) := by
  refine (tendsto_iff_ultrafilter ..).2 fun U hU => ?_
  --> U : Ultrafilter Gr;  hU : ↑U ≤ whp  ⊢ Tendsto … (↑U) (𝓝 (((A.law r).poi Δ) f))
  obtain ⟨p, -, h0⟩ := exists_limit isCompact_Icc U _ (.of_forall fun g : Gr => frac_mem fun j => #(inc g.2 j) = 0)
  --> p : ℝ;  h0 : Tendsto (fun g => 𝔼 j, if #(inc g.snd j) = 0 then 1 else 0) (↑U) (𝓝 p)
  obtain ⟨c, rfl⟩ : ∃ c, c * poiW 0 = p := ⟨_, div_mul_cancel₀ p (poiW_pos 0).ne'⟩
  have T (Δ) (f : Multiset Q → ℝ) :
      Tendsto (fun g : Gr => 𝔼 j, if #(inc g.2 j) < Δ then f (ins A g.2 r (inc g.2 j)) else 0) U
        (𝓝 (c * (A.law r).poi Δ f)) := by
    simpa only [← expect_sum_comm, sum_ite_eq, mem_range, Law.poi_apply, mul_sum, mul_assoc] using
      tendsto_finsetSum (range Δ) fun N _ => H.deg hU h0 N f
  suffices c * 1 = 1 by simpa only [(mul_one c).symm.trans this, one_mul] using T Δ f
  replace T (Δ) := T Δ fun _ => 1
  --> T : ∀ (Δ : ℕ), Tendsto (fun g => 𝔼 j, if #(inc g.snd j) < Δ then 1 else 0) (↑U) (𝓝 (c * ((A.law r).poi Δ) fun x => 1))
  simp only [Law.poi_apply] at T
  --> T : ∀ (Δ : ℕ), Tendsto … (↑U) (𝓝 (c * ∑ N ∈ range Δ, poiW N * ((A.law r).iid N) fun x => 1))
  simp only [Law.E_const, Law.mass_iid, A.mass_law, one_pow, mul_one] at T
  --> T : ∀ (Δ : ℕ), Tendsto (fun g => 𝔼 j, if #(inc g.snd j) < Δ then 1 else 0) (↑U) (𝓝 (c * ∑ x ∈ range Δ, poiW x))
  have S := hasSum_poiW.tendsto_sum_nat.const_mul c
  --> S : Tendsto (fun x => c * ∑ i ∈ range x, poiW i) atTop (𝓝 (c * 1))
  refine le_antisymm (le_of_tendsto' S fun Δ => le_of_tendsto' (T Δ) fun g => (frac_mem _).2) ?_
  --> ⊢ 1 ≤ c * 1
  refine (sub_zero 1).ge.trans (le_of_tendsto_of_tendsto ((tendsto_const_div_atTop_nhds_zero_nat 4).const_sub 1) S ?_)
  --> ⊢ (fun x => 1 - 4 / ↑x) ≤ᶠ[atTop] fun x => c * ∑ i ∈ range x, poiW i
  filter_upwards [eventually_gt_atTop 0] with Δ hΔ
  --> hΔ : 0 < Δ  ⊢ 1 - 4 / ↑Δ ≤ c * ∑ i ∈ range Δ, poiW i
  refine ge_of_tendsto (T Δ) ((whp_nonempty.filter_mono hU).mono fun g _ => ?_)
  --> g : Gr;  x✝ : NeZero g.fst  ⊢ 1 - 4 / ↑Δ ≤ 𝔼 j, if #(inc g.snd j) < Δ then 1 else 0
  grw [← expect_deg g.2]
  --> ⊢ 1 - (𝔼 i, ↑(#(inc g.snd i))) / ↑Δ ≤ 𝔼 j, if #(inc g.snd j) < Δ then 1 else 0
  rw [sub_le_iff_le_add, expect_div, ← expect_add_distrib]
  --> ⊢ 1 ≤ 𝔼 i, ((if #(inc g.snd i) < Δ then 1 else 0) + ↑(#(inc g.snd i)) / ↑Δ)
  refine le_expect univ_nonempty fun j _ => ?_
  --> j : Fin g.fst;  x✝ : j ∈ univ  ⊢ 1 ≤ (if #(inc g.snd j) < Δ then 1 else 0) + ↑(#(inc g.snd j)) / ↑Δ
  split_ifs with d
  --> d : #(inc g.snd j) < Δ  ⊢ 1 ≤ 1 + ↑(#(inc g.snd j)) / ↑Δ
  · exact le_add_of_nonneg_right (by positivity)
  --> d : ¬#(inc g.snd j) < Δ  ⊢ 1 ≤ 0 + ↑(#(inc g.snd j)) / ↑Δ
  · rw [zero_add, one_le_div (by positivity)]
    --> ⊢ ↑Δ ≤ ↑(#(inc g.snd j))
    exact_mod_cast not_lt.1 d

theorem MsgLim.edge (Hr : MsgLim A r) (Hs : MsgLim A s) (F : Q → Multiset Q → ℝ) (c : Q → ℝ)
    (hF : ∀ a M, Δ ≤ M.card → F a M = c a) :
    Tendsto (fun g : Gr => 𝔼 h, F (A.out g.2 s (rev h)) (ins A g.2 r (sib g.2 h))) whp
      (𝓝 (A.law s fun a => (A.law r).poi Δ (F a) + poiTail Δ * c a)) := by
  refine Hs.pair le_rfl F hF fun a => ?_
  --> a : Q
  --> ⊢ Tendsto (fun g => 𝔼 j, F a (ins A g.snd r (inc g.snd j))) whp (𝓝 (((A.law r).poi Δ) (F a) + poiTail Δ * c a))
  convert ((Hr.star Δ fun M => F a M - c a).add_const (c a)).congr' _ using 2
  --> ⊢ ((A.law r).poi Δ) (F a) + poiTail Δ * c a = (((A.law r).poi Δ) fun M => F a M - c a) + c a
  · rw [Law.E_sub, Law.E_const, Law.mass_poi (A.mass_law r)]
    --> ⊢ ((A.law r).poi Δ) (F a) + poiTail Δ * c a = ((A.law r).poi Δ) (F a) - c a * (1 - poiTail Δ) + c a
    ring
  --> ⊢ (fun x => (𝔼 j, if #(inc x.snd j) < Δ then F a (ins A x.snd r (inc x.snd j)) - c a else 0) + c a) =ᶠ[whp] fun g => …
  filter_upwards [whp_nonempty] with g _
  --> g : Gr;  a✝ : NeZero g.fst
  --> ⊢ (𝔼 j, if #(inc g.snd j) < Δ then F a (ins A g.snd r (inc g.snd j)) - c a else 0) + c a = …
  nth_rw 2 [← Fintype.expect_const (ι := Fin g.1) (c a)]
  --> ⊢ … + 𝔼 _i, c a = …
  rw [← expect_add_distrib]
  --> ⊢ 𝔼 i, ((if #(inc g.snd i) < Δ then F a (ins A g.snd r (inc g.snd i)) - c a else 0) + c a) = …
  refine expect_congr rfl fun j _ => ?_
  --> j : Fin g.fst;  x✝ : j ∈ univ
  --> ⊢ (if #(inc g.snd j) < Δ then F a (ins A g.snd r (inc g.snd j)) - c a else 0) + c a = F a (ins A g.snd r (inc g.snd j))
  split_ifs with d
  --> d : #(inc g.snd j) < Δ
  --> ⊢ F a (ins A g.snd r (inc g.snd j)) - c a + c a = F a (ins A g.snd r (inc g.snd j))
  · ring
  --> d : ¬#(inc g.snd j) < Δ  ⊢ 0 + c a = F a (ins A g.snd r (inc g.snd j))
  · rw [hF _ _ (by simpa using d), zero_add]

theorem msgLim (A : Auto Q) (r) : MsgLim A r := by
  induction r with
  --> ⊢ MsgLim A 0
  | zero => exact fun f => tendsto_const_nhds.congr' (whp_nonempty.mono fun g _ => by simp [Auto.out])
  | succ r ih =>
    --> ih : MsgLim A r  ⊢ MsgLim A (r + 1)
    intro f
    --> f : Q → ℝ  ⊢ Tendsto (fun g => 𝔼 h, f (A.out g.snd (r + 1) h)) whp (𝓝 ((A.law (r + 1)) f))
    have T := ih.edge ih (fun _ M => f (A.step M)) (fun _ => f A.top) fun _ M h => congrArg f (A.step_big M h)
    --> T : Tendsto (fun g => 𝔼 h, f (A.step (ins A g.snd r (sib g.snd h)))) whp (𝓝 ((A.law r) fun a => (((A.law r).poi A.Δ) fun M => f (A.step M)) + poiTail A.Δ * f A.top))
    rwa [Law.E_const, A.mass_law, mul_one, ← A.law_succ_apply] at T

theorem tendsto_out (A : Auto Q) (r) (F : Q → Q → ℝ) :
    Tendsto (fun g : Gr => 𝔼 h, F (A.out g.2 r h) (A.out g.2 r (rev h))) whp
      (𝓝 (A.law r fun x => A.law r fun x' => F x x')) := by
  obtain _ | r := r
  --> ⊢ Tendsto (fun g => 𝔼 h, F (A.out g.snd 0 h) (A.out g.snd 0 (rev h))) whp (𝓝 ((A.law 0) fun x => (A.law 0) fun x' => F x x'))
  · exact msgLim A 0 fun x => F x A.top
  --> ⊢ Tendsto (fun g => 𝔼 h, F (A.out g.snd (r + 1) h) (A.out g.snd (r + 1) (rev h))) whp (𝓝 ((A.law (r + 1)) fun x => (A.law (r + 1)) fun x' => F x x'))
  have T := (msgLim A r).edge (msgLim A (r + 1)) (fun a M => F (A.step M) a) (F A.top)
    fun a M h => congrArg (F · a) (A.step_big M h)
  --> T : Tendsto (fun g => 𝔼 h, F (A.step (ins A g.snd r (sib g.snd h))) (A.out g.snd (r + 1) (rev h))) whp (𝓝 ((A.law (r + 1)) fun a => (((A.law r).poi A.Δ) fun M => F (A.step M) a) + poiTail A.Δ * F A.top a))
  simp only [← fun a => A.law_succ_apply r (F · a)] at T
  --> T : Tendsto … whp (𝓝 ((A.law (r + 1)) fun a => (A.law (r + 1)) fun x => F x a))
  rwa [Law.E_comm] at T

theorem localStmt : LocalStmt := by
  intro Q A r F ε hε
  --> Q : Type;  A : Auto Q;  r : ℕ;  F : Q → Q → ℝ;  ε : ℝ;  hε : 0 < ε
  --> ⊢ Whp fun n G => |∑ h, F (A.out G r h) (A.out G r (rev h)) - 4 * ↑n * (A.law r) fun x => (A.law r) fun x' => F x x'| ≤ ε * ↑n
  refine whp_iff.2 ((Metric.tendsto_nhds.1 (tendsto_out A r F) _ (div_pos hε four_pos)).mono fun g H => ?_)
  --> g : Gr
  --> H : dist (𝔼 h, F (A.out g.snd r h) (A.out g.snd r (rev h))) ((A.law r) fun x => (A.law r) fun x' => F x x') < ε / 4
  --> ⊢ |∑ h, F (A.out g.snd r h) (A.out g.snd r (rev h)) - 4 * ↑g.fst * …| ≤ ε * ↑g.fst
  rw [sum_eq_expect, ← mul_sub, abs_mul, abs_of_nonneg (by positivity), ← Real.dist_eq]
  --> ⊢ 4 * ↑g.fst * dist (𝔼 h, …) ((A.law r) fun x => (A.law r) fun x' => F x x') ≤ ε * ↑g.fst
  nlinarith [g.1.cast_nonneg (α := ℝ)]

end MC.Local

end
end

section -- Primal.Vectors


/-! Unit vectors built from shares on a locally tree-like graph. -/

noncomputable section
namespace MC.Primal
open Finset Problem

variable {n : ℕ}

/-- `x` is supported in `M`. -/
def Supp (x : Fin n → ℝ) (M : Multiset (Fin n)) : Prop := ∀ k ∉ M, x k = 0

theorem Supp.mono {x : Fin n → ℝ} {M N} (h : Supp x M) (hMN : M ≤ N) : Supp x N :=
  fun k hk => h k fun h' => hk (Multiset.mem_of_le hMN h')

theorem Supp.dot {x y : Fin n → ℝ} {M N} (hx : Supp x M) (hy : Supp y N) (h : Disjoint M N) : x ⬝ᵥ y = 0 :=
  sum_eq_zero fun k _ => by
    --> ⊢ x k * y k = 0
    by_cases hk : k ∈ M
    --> hk : k ∈ M
    · simp [hy k (Multiset.disjoint_left.1 h hk)]
    --> hk : k ∉ M
    · simp [hx k hk]

/-- A multiple of a basis vector, minus a combination of the vectors that arrive along `S`. -/
def comb (p : HE n → ℝ) (a : ℝ) (i : Fin n) (S : Finset (HE n)) (x : HE n → Fin n → ℝ) : Fin n → ℝ :=
  Pi.single i a - ∑ h ∈ S, √(p h) • x (rev h)

section
variable (p : HE n → ℝ) (a : ℝ) (i : Fin n) (S : Finset (HE n)) {x y : HE n → Fin n → ℝ}
  {C : HE n → Multiset (Fin n)}

theorem supp_comb (hx : ∀ h, Supp (x h) (C h)) : Supp (comb p a i S x) (i ::ₘ ∑ h ∈ S, C (rev h)) := by
  intro k hk
  --> k : Fin n;  hk : k ∉ i ::ₘ ∑ h ∈ S, C (rev h)  ⊢ comb p a i S x k = 0
  simp only [Multiset.mem_cons, Multiset.mem_sum, not_or, not_exists, not_and] at hk
  --> hk : ¬k = i ∧ ∀ x ∈ S, k ∉ C (rev x)
  rw [comb, Pi.sub_apply, Finset.sum_apply, sum_eq_zero fun h hh => by simp [hx _ k (hk.2 h hh)]]
  --> ⊢ Pi.single i a k - 0 = 0
  simp [hk.1]

theorem comb_insert {h} (hh : h ∉ S) : comb p a i (insert h S) x = comb p a i S x - √(p h) • x (rev h) := by
  rw [comb, comb, sum_insert hh]
  --> ⊢ Pi.single i a - (√(p h) • x (rev h) + ∑ x_1 ∈ S, √(p x_1) • x (rev x_1)) = Pi.single i a - ∑ h ∈ S, √(p h) • x (rev h) - √(p h) • x (rev h)
  abel

theorem comb_dot (hp : ∀ h, 0 ≤ p h) (hx : ∀ h, Supp (x h) (C h)) (hy : ∀ h, Supp (y h) (C h)) (b : ℝ)
    (hS : (i ::ₘ ∑ h ∈ S, C (rev h)).Nodup) :
    comb p a i S x ⬝ᵥ comb p b i S y = a * b + ∑ h ∈ S, p h * x (rev h) ⬝ᵥ y (rev h) := by
  induction S using Finset.induction with
  --> hS : (i ::ₘ ∑ h ∈ ∅, C (rev h)).Nodup
  --> ⊢ comb p a i ∅ x ⬝ᵥ comb p b i ∅ y = a * b + ∑ h ∈ ∅, p h * x (rev h) ⬝ᵥ y (rev h)
  | empty => simp [comb]
  | insert h S hh ih =>
    --> h : HE n;  hh : h ∉ S
    --> ih : (i ::ₘ ∑ h ∈ S, C (rev h)).Nodup → comb p a i S x ⬝ᵥ comb p b i S y = a * b + ∑ h ∈ S, p h * x (rev h) ⬝ᵥ y (rev h)
    --> hS : (i ::ₘ ∑ h ∈ insert h S, C (rev h)).Nodup
    --> ⊢ comb p a i (insert h S) x ⬝ᵥ comb p b i (insert h S) y = a * b + ∑ h ∈ insert h S, p h * x (rev h) ⬝ᵥ y (rev h)
    rw [sum_insert hh, ← Multiset.add_cons, Multiset.nodup_add] at hS
    --> hS : (C (rev h)).Nodup ∧ (i ::ₘ ∑ x ∈ S, C (rev x)).Nodup ∧ Disjoint (C (rev h)) (i ::ₘ ∑ x ∈ S, C (rev x))
    simp only [comb_insert _ _ _ _ hh, sum_insert hh, sub_dotProduct, dotProduct_sub, smul_dotProduct,
      dotProduct_smul, smul_eq_mul, ih hS.2.1, (hx _).dot (supp_comb p b i S hy) hS.2.2,
      (supp_comb p a i S hx).dot (hy _) hS.2.2.symm]
    --> ⊢ a * b + ∑ h ∈ S, p h * x (rev h) ⬝ᵥ y (rev h) - √(p h) * 0 - √(p h) * (0 - √(p h) * x (rev h) ⬝ᵥ y (rev h)) = a * b + (p h * x (rev h) ⬝ᵥ y (rev h) + ∑ h ∈ S, p h * x (rev h) ⬝ᵥ y (rev h))
    linear_combination x (rev h) ⬝ᵥ y (rev h) * Real.sq_sqrt (hp h)

end

variable (G : Edges n) (p : HE n → ℝ)

theorem cav_le_succ (r h) : cav G r h ≤ cav G (r + 1) h := by
  induction r generalizing h with
  --> ⊢ cav G 0 h ≤ cav G (0 + 1) h
  | zero => exact Multiset.zero_le _
  --> ih : ∀ (h : HE n), cav G r h ≤ cav G (r + 1) h  ⊢ cav G (r + 1) h ≤ cav G (r + 1 + 1) h
  | succ r ih => exact Multiset.cons_le_cons _ (sum_le_sum fun _ _ => ih _)

/-- The share that a vertex keeps. -/
def slack (i : Fin n) : ℝ := 1 - ∑ h ∈ inc G i, p h

/-- The cavity vector of depth `r`. -/
def cavVec : ℕ → HE n → Fin n → ℝ
  | 0, h => Pi.single (vtx G h) 1
  | r + 1, h => (√(1 - p h))⁻¹ • comb p √(slack G p (vtx G h)) (vtx G h) (sib G h) (cavVec r)

def vec (r : ℕ) (i : Fin n) : Fin n → ℝ := comb p √(slack G p i) i (inc G i) (cavVec G p r)

theorem supp_cavVec (r h) : Supp (cavVec G p r h) (cav G (r + 1) h) := by
  induction r generalizing h with
  --> ⊢ Supp (cavVec G p 0 h) (cav G (0 + 1) h)
  | zero => simp +contextual [Supp, cav, cavVec]
  --> ih : ∀ (h : HE n), Supp (cavVec G p r h) (cav G (r + 1) h)
  --> ⊢ Supp (cavVec G p (r + 1) h) (cav G (r + 1 + 1) h)
  | succ r ih => exact fun k hk => by simp [cavVec, supp_comb p _ _ _ ih k hk]

theorem slack_add (h) : slack G p (vtx G h) + ∑ h' ∈ sib G h, p h' = 1 - p h := by
  rw [slack, sum_inc_vtx]
  --> ⊢ 1 - (p h + ∑ h' ∈ sib G h, p h') + ∑ h' ∈ sib G h, p h' = 1 - p h
  ring

variable {G p} {δ : ℝ} (hδ : 0 < δ) (hp : ∀ h, 0 ≤ p h) (hs : ∀ i, δ ≤ slack G p i)
include hδ hp hs

theorem one_sub_share_pos (h) : 0 < 1 - p h := by
  linarith [slack_add G p h, hs (vtx G h), sum_nonneg (s := sib G h) fun h _ => hp h]

theorem cavVec_dot {r s t h} (hr : ∀ h, Supp (cavVec G p r h) (cav G t h))
    (hr' : ∀ h, Supp (cavVec G p s h) (cav G t h)) (hT : (cav G (t + 1) h).Nodup) :
    1 - cavVec G p (r + 1) h ⬝ᵥ cavVec G p (s + 1) h =
      (∑ h' ∈ sib G h, p h' * (1 - cavVec G p r (rev h') ⬝ᵥ cavVec G p s (rev h'))) / (1 - p h) := by
  have h1 := one_sub_share_pos hδ hp hs h
  --> h1 : 0 < 1 - p h
  simp only [cavVec, smul_dotProduct, dotProduct_smul, smul_eq_mul, comb_dot _ _ _ _ hp hr hr' _ hT]
  --> ⊢ 1 - (√(1 - p h))⁻¹ * ((√(1 - p h))⁻¹ * (√(slack G p (vtx G h)) * √(slack G p (vtx G h)) + ∑ h ∈ sib G h, p h * cavVec G p r (rev h) ⬝ᵥ cavVec G p s (rev h))) = …
  rw [← mul_assoc, ← mul_inv, Real.mul_self_sqrt h1.le, Real.mul_self_sqrt (hδ.le.trans (hs _))]
  --> ⊢ 1 - (1 - p h)⁻¹ * (slack G p (vtx G h) + …) = …
  simp only [mul_sub, sum_sub_distrib, mul_one]
  --> ⊢ … = (∑ x ∈ sib G h, p x - ∑ x ∈ sib G h, p x * cavVec G p r (rev x) ⬝ᵥ cavVec G p s (rev x)) / (1 - p h)
  field_simp
  --> ⊢ 1 - p h - (slack G p (vtx G h) + …) = ∑ x ∈ sib G h, p x - ∑ x ∈ sib G h, p x * cavVec G p r (rev x) ⬝ᵥ cavVec G p s (rev x)
  linarith [slack_add G p h]

omit hδ hp hs in
theorem nodup_child {r h h'} (hT : (cav G (r + 1) h).Nodup) (hh : h' ∈ sib G h) : (cav G r (rev h')).Nodup :=
  Multiset.nodup_of_le (single_le_sum (f := fun h' => cav G r (rev h')) (fun _ _ => Multiset.zero_le _) hh)
    (Multiset.Nodup.of_cons hT)

theorem cavVec_self {r h} (hT : (cav G (r + 1) h).Nodup) : cavVec G p r h ⬝ᵥ cavVec G p r h = 1 := by
  induction r generalizing h with
  --> hT : (cav G (0 + 1) h).Nodup  ⊢ cavVec G p 0 h ⬝ᵥ cavVec G p 0 h = 1
  | zero => simp [cavVec]
  | succ r ih =>
    --> ih : ∀ {h : HE n}, (cav G (r + 1) h).Nodup → cavVec G p r h ⬝ᵥ cavVec G p r h = 1
    --> hT : (cav G (r + 1 + 1) h).Nodup  ⊢ cavVec G p (r + 1) h ⬝ᵥ cavVec G p (r + 1) h = 1
    rw [eq_comm, ← sub_eq_zero, cavVec_dot hδ hp hs (supp_cavVec G p r) (supp_cavVec G p r) hT,
      sum_eq_zero fun h' hh => by simp [ih (nodup_child hT hh)], zero_div]

theorem cavVec_succ (hδ1 : δ ≤ 1) {r h} (hT : (cav G (r + 2) h).Nodup) :
    1 - cavVec G p (r + 1) h ⬝ᵥ cavVec G p r h ≤ (1 - δ) ^ r := by
  induction r generalizing h with
  | zero =>
    --> hT : (cav G (0 + 2) h).Nodup  ⊢ 1 - cavVec G p (0 + 1) h ⬝ᵥ cavVec G p 0 h ≤ (1 - δ) ^ 0
    have h1 : cavVec G p 0 h = comb p 1 (vtx G h) (sib G h) 0 := by simp [comb, cavVec]
    rw [h1, cavVec, smul_dotProduct, comb_dot _ _ _ _ hp (supp_cavVec G p 0) (by simp [Supp]) _ hT]
    --> ⊢ 1 - (√(1 - p h))⁻¹ • (√(slack G p (vtx G h)) * 1 + ∑ h ∈ sib G h, p h * cavVec G p 0 (rev h) ⬝ᵥ 0 (rev h)) ≤ (1 - δ) ^ 0
    simp
    --> ⊢ 0 ≤ (√(1 - p h))⁻¹ * √(slack G p (vtx G h))
    positivity
  | succ r ih =>
    --> ih : ∀ {h : HE n}, (cav G (r + 2) h).Nodup → 1 - cavVec G p (r + 1) h ⬝ᵥ cavVec G p r h ≤ (1 - δ) ^ r
    --> hT : (cav G (r + 1 + 2) h).Nodup
    --> ⊢ 1 - cavVec G p (r + 1 + 1) h ⬝ᵥ cavVec G p (r + 1) h ≤ (1 - δ) ^ (r + 1)
    rw [cavVec_dot hδ hp hs (supp_cavVec G p _) (fun h => (supp_cavVec G p r h).mono (cav_le_succ G _ h)) hT,
      div_le_iff₀ (one_sub_share_pos hδ hp hs h)]
    --> ⊢ ∑ h' ∈ sib G h, p h' * (1 - cavVec G p (r + 1) (rev h') ⬝ᵥ cavVec G p r (rev h')) ≤ (1 - δ) ^ (r + 1) * (1 - p h)
    refine (sum_le_sum fun h' hh => mul_le_mul_of_nonneg_left (ih (nodup_child hT hh)) (hp h')).trans ?_
    --> ⊢ ∑ i ∈ sib G h, p i * (1 - δ) ^ r ≤ (1 - δ) ^ (r + 1) * (1 - p h)
    rw [← sum_mul, mul_comm, pow_succ, mul_assoc]
    --> ⊢ (1 - δ) ^ r * ∑ i ∈ sib G h, p i ≤ (1 - δ) ^ r * ((1 - δ) * (1 - p h))
    refine mul_le_mul_of_nonneg_left ?_ (pow_nonneg (by linarith) _)
    --> ⊢ ∑ i ∈ sib G h, p i ≤ (1 - δ) * (1 - p h)
    linarith [slack_add G p h, hs (vtx G h), mul_nonneg hδ.le (hp h)]

theorem vec_eq (r h) : vec G p r (vtx G h) = √(1 - p h) • cavVec G p (r + 1) h - √(p h) • cavVec G p r (rev h) := by
  rw [cavVec, smul_inv_smul₀ (Real.sqrt_pos.2 (one_sub_share_pos hδ hp hs h)).ne',
    ← comb_insert _ _ _ _ (by simp), sib, insert_erase (by simp), vec]

theorem vec_edge (hδ1 : δ ≤ 1) {r h} (hT : h ∉ nonTree G (r + 2)) :
    vec G p r (vtx G h) ⬝ᵥ vec G p r (vtx G h) = 1 ∧ vec G p r (vtx G h) ⬝ᵥ vec G p r (vtx G (rev h)) ≤
      ((1 - δ) ^ r - 1) * (√(p h * (1 - p (rev h))) + √(p (rev h) * (1 - p h))) := by
  simp only [nonTree, mem_filter_univ, not_not, Multiset.nodup_add] at hT
  --> hT : (cav G (r + 2) h).Nodup ∧ (cav G (r + 2) (rev h)).Nodup ∧ Disjoint (cav G (r + 2) h) (cav G (r + 2) (rev h))
  obtain ⟨T1, T2, D⟩ := hT
  --> T1 : (cav G (r + 2) h).Nodup;  T2 : (cav G (r + 2) (rev h)).Nodup
  --> D : Disjoint (cav G (r + 2) h) (cav G (r + 2) (rev h))
  have s1 := supp_cavVec G p (r + 1)
  --> s1 : ∀ (h : HE n), Supp (cavVec G p (r + 1) h) (cav G (r + 1 + 1) h)
  have s0 h := (supp_cavVec G p r h).mono (cav_le_succ G _ h)
  --> s0 : ∀ (h : HE n), Supp (cavVec G p r h) (cav G (r + 1 + 1) h)
  simp only [vec_eq hδ hp hs, rev_rev, sub_dotProduct, dotProduct_sub, smul_dotProduct, dotProduct_smul,
    smul_eq_mul, (s1 _).dot (s0 _) D, (s1 _).dot (s1 _) D, (s0 _).dot (s0 _) D.symm, (s0 _).dot (s1 _) D.symm,
    cavVec_self hδ hp hs T1, cavVec_self hδ hp hs (Multiset.nodup_of_le (cav_le_succ G _ _) T2),
    Real.sqrt_mul (hp _)]
  --> ⊢ √(1 - p h) * (√(1 - p h) * 1 - √(p h) * 0) - √(p h) * (√(1 - p h) * 0 - √(p h) * 1) = 1 ∧ √(1 - p (rev h)) * (√(1 - p h) * 0 - √(p h) * cavVec G p r (rev h) ⬝ᵥ cavVec G p (r + 1) (rev h)) - √(p (rev h)) * (√(1 - p h) * cavVec G p (r + 1) h ⬝ᵥ cavVec G p r h - √(p h) * 0) ≤ ((1 - δ) ^ r - 1) * (√(p h) * √(1 - p (rev h)) + √(p (rev h)) * √(1 - p h))
  constructor
  --> ⊢ √(1 - p h) * (√(1 - p h) * 1 - √(p h) * 0) - √(p h) * (√(1 - p h) * 0 - √(p h) * 1) = 1
  · linarith [Real.sq_sqrt (hp h), Real.sq_sqrt (one_sub_share_pos hδ hp hs h).le]
  --> ⊢ √(1 - p (rev h)) * (√(1 - p h) * 0 - √(p h) * cavVec G p r (rev h) ⬝ᵥ cavVec G p (r + 1) (rev h)) - √(p (rev h)) * (√(1 - p h) * cavVec G p (r + 1) h ⬝ᵥ cavVec G p r h - √(p h) * 0) ≤ ((1 - δ) ^ r - 1) * (√(p h) * √(1 - p (rev h)) + √(p (rev h)) * √(1 - p h))
  · rw [dotProduct_comm]
    --> ⊢ √(1 - p (rev h)) * (√(1 - p h) * 0 - √(p h) * cavVec G p (r + 1) (rev h) ⬝ᵥ cavVec G p r (rev h)) - … ≤ …
    linarith [mul_le_mul_of_nonneg_left (cavVec_succ hδ hp hs hδ1 T1) (by positivity : 0 ≤ √(p (rev h)) * √(1 - p h)),
      mul_le_mul_of_nonneg_left (cavVec_succ hδ hp hs hδ1 T2) (by positivity : 0 ≤ √(p h) * √(1 - p (rev h)))]

omit hδ hp hs

theorem abs_dot_le {x y : Fin n → ℝ} (hx : x ⬝ᵥ x = 1) (hy : y ⬝ᵥ y = 1) : |x ⬝ᵥ y| ≤ 1 := by
  simp only [dotProduct, ← sq] at *
  --> hx : ∑ x_1, x x_1 ^ 2 = 1;  hy : ∑ x, y x ^ 2 = 1  ⊢ |∑ i, x i * y i| ≤ 1
  simpa [hx, hy] using sum_mul_sq_le_sq_mul_sq univ x y

theorem cut_le_best {v : Fin n → Fin n → ℝ} (hv : ∀ i, v i ⬝ᵥ v i = 1) :
    ∑ e, (1 - v (G e).1 ⬝ᵥ v (G e).2) / 2 ≤ best G := by
  simp only [best, sq]
  --> ⊢ ∑ e, (1 - v (G e).1 ⬝ᵥ v (G e).2) / 2 ≤ sSup (cut G '' {v | ∀ (i : Fin n), ∑ x, v i x * v i x = 1})
  refine le_csSup ⟨∑ _e : Fin (2 * n), 1, ?_⟩ ⟨v, hv, rfl⟩
  --> ⊢ ∑ _e, 1 ∈ upperBounds (cut G '' {v | ∀ (i : Fin n), ∑ x, v i x * v i x = 1})
  rintro _ ⟨w, hw, rfl⟩
  --> w : Fin n → Fin n → ℝ;  hw : w ∈ {v | ∀ (i : Fin n), ∑ x, v i x * v i x = 1}  ⊢ cut G w ≤ ∑ _e, 1
  refine sum_le_sum fun e _ => ?_
  --> e : Fin (2 * n);  x✝ : e ∈ univ  ⊢ (1 - ∑ k, w (G e).1 k * w (G e).2 k) / 2 ≤ 1
  have := neg_le_of_abs_le (abs_dot_le (hw (G e).1) (hw (G e).2))
  --> this : -1 ≤ w (G e).1 ⬝ᵥ w (G e).2
  rw [dotProduct] at this
  --> this : -1 ≤ ∑ i, w (G e).1 i * w (G e).2 i
  linarith

theorem primalStmt : PrimalStmt := by
  intro ε hε
  --> ε : ℝ;  hε : 0 < ε
  --> ⊢ ∃ L, ∀ (n : ℕ) (G : Edges n) (p : HE n → ℝ), (∀ (h : HE n), 0 ≤ p h) → (∀ (i : Fin n), ∑ h ∈ inc G i, p h ≤ 1) → ↑n + (∑ h, √(p h * (1 - p (rev h)))) / 2 - ε * ↑n - ↑(#(nonTree G L)) ≤ best G
  obtain ⟨δ, hδ, hδ1, hδε⟩ : ∃ δ : ℝ, 0 < δ ∧ δ ≤ 1 ∧ δ ≤ ε / 4 :=
    ⟨_, by positivity, min_le_left 1 (ε / 4), min_le_right _ _⟩
  obtain ⟨r, hr⟩ := exists_pow_lt_of_lt_one hδ (by linarith : 1 - δ < 1)
  --> r : ℕ;  hr : (1 - δ) ^ r < δ
  refine ⟨r + 2, fun n G p hp hs => ?_⟩
  --> n : ℕ;  G : Edges n;  p : HE n → ℝ;  hp : ∀ (h : HE n), 0 ≤ p h
  --> hs : ∀ (i : Fin n), ∑ h ∈ inc G i, p h ≤ 1
  --> ⊢ ↑n + (∑ h, √(p h * (1 - p (rev h)))) / 2 - ε * ↑n - ↑(#(nonTree G (r + 2))) ≤ best G
  have h0 : 0 ≤ 1 - δ := by linarith
  have hp1 h : p h ≤ 1 := (single_le_sum (fun h _ => hp h) (by simp)).trans (hs (vtx G h))
  let q h := (1 - δ) * p h
  have hq h : 0 ≤ q h := mul_nonneg h0 (hp h)
  have hs' i : δ ≤ slack G q i := by
    rw [slack, ← mul_sum]
    --> ⊢ δ ≤ 1 - (1 - δ) * ∑ i ∈ inc G i, p i
    linarith [mul_le_mul_of_nonneg_left (hs i) h0]
  have f1 h h' : √(p h * (1 - p h')) ≤ 1 := Real.sqrt_le_one.2 (by linarith [hp1 h, mul_nonneg (hp h) (hp h')])
  have f2 h h' : √(p h * (1 - p h')) - 2 * δ ≤ (1 - (1 - δ) ^ r) * √(q h * (1 - q h')) := by
    have h1 : (1 - δ) * √(p h * (1 - p h')) ≤ √(q h * (1 - q h')) := by
      rw [← Real.sqrt_sq h0, ← Real.sqrt_mul (sq_nonneg _)]
      --> ⊢ √((1 - δ) ^ 2 * (p h * (1 - p h'))) ≤ √(q h * (1 - q h'))
      exact Real.sqrt_le_sqrt (by linear_combination δ * hq h)
    have h2 := mul_le_mul (by linarith : 1 - δ ≤ 1 - (1 - δ) ^ r) h1 (by positivity) (by linarith)
    --> h2 : (1 - δ) * ((1 - δ) * √(p h * (1 - p h'))) ≤ (1 - (1 - δ) ^ r) * √(q h * (1 - q h'))
    have h3 : 0 ≤ δ ^ 2 * √(p h * (1 - p h')) := by positivity
    linear_combination h2 + h3 + 2 * δ * f1 h h'
  obtain ⟨v, hv, hv'⟩ : ∃ v : Fin n → Fin n → ℝ, (∀ i, v i ⬝ᵥ v i = 1) ∧
      ∀ i, vec G q r i ⬝ᵥ vec G q r i = 1 → v i = vec G q r i :=
    ⟨fun i => if vec G q r i ⬝ᵥ vec G q r i = 1 then vec G q r i else Pi.single i 1,
      fun i => by dsimp only; split_ifs <;> simp [*], fun i h => if_pos h⟩
  let c h := 1 / 4 + √(p h * (1 - p (rev h))) / 2 - ε / 4 - if h ∈ nonTree G (r + 2) then 1 else 0
  have key h : c h + c (rev h) ≤ (1 - v (vtx G h) ⬝ᵥ v (vtx G (rev h))) / 2 := by
    have hrev : rev h ∈ nonTree G (r + 2) ↔ h ∈ nonTree G (r + 2) := by simp [nonTree, add_comm]
    simp only [c, hrev, rev_rev]
    --> ⊢ (1 / 4 + √(p h * (1 - p (rev h))) / 2 - ε / 4 - if h ∈ nonTree G (r + 2) then 1 else 0) + (1 / 4 + √(p (rev h) * (1 - p h)) / 2 - ε / 4 - if h ∈ nonTree G (r + 2) then 1 else 0) ≤ …
    split_ifs with hT
    --> hT : h ∈ nonTree G (r + 2)  ⊢ … - 1 + (… - 1) ≤ …
    · linarith [f1 h (rev h), f1 (rev h) h, le_of_abs_le (abs_dot_le (hv (vtx G h)) (hv (vtx G (rev h))))]
    --> hT : h ∉ nonTree G (r + 2)  ⊢ … - 0 + (… - 0) ≤ …
    · have h1 := vec_edge hδ hq hs' hδ1 hT
      --> h1 : vec G q r (vtx G h) ⬝ᵥ vec G q r (vtx G h) = 1 ∧ vec G q r (vtx G h) ⬝ᵥ vec G q r (vtx G (rev h)) ≤ ((1 - δ) ^ r - 1) * (√(q h * (1 - q (rev h))) + √(q (rev h) * (1 - q h)))
      rw [hv' _ h1.1, hv' _ (vec_edge hδ hq hs' hδ1 (mt hrev.1 hT)).1]
      --> ⊢ … ≤ (1 - vec G q r (vtx G h) ⬝ᵥ vec G q r (vtx G (rev h))) / 2
      linarith [h1.2, f2 h (rev h), f2 (rev h) h]
  refine le_trans (le_trans (le_of_eq ?_) (sum_le_sum fun e _ => key (e, false))) (cut_le_best hv)
  --> ⊢ … = ∑ i, (c (i, false) + c (rev (i, false)))
  refine Eq.trans ?_ (sum_HE c)
  --> ⊢ ↑n + (∑ h, √(p h * (1 - p (rev h)))) / 2 - ε * ↑n - ↑(#(nonTree G (r + 2))) = ∑ h, c h
  simp [c, sum_add_distrib, ← sum_div]
  --> ⊢ … = 2 * ↑n * 2 * 4⁻¹ + (∑ h, √(p h * (1 - p (rev h)))) / 2 - 2 * ↑n * 2 * (ε / 4)
  ring

end MC.Primal

end
end

section -- Model.Gain


/-! `Nice` functions, `gain`, `back` and `T`. -/

noncomputable section
namespace MC.Nice
open Filter Topology

variable {K K' : ℝ → ℝ} {G G' g g' k c δ : ℝ}

protected theorem const (h : 0 ≤ c) : Nice fun _ => c :=
  ⟨fun _ _ => h, fun _ _ _ _ => le_rfl, fun _ _ _ e => mul_le_mul_of_nonneg_right e h⟩

protected theorem zero : Nice 0 := .const le_rfl

protected theorem top : Nice Ktop := .const (c := 40) (by norm_num)

protected theorem add (h : Nice K) (h' : Nice K') : Nice (K + K') :=
  ⟨fun G e => add_nonneg (h.1 G e) (h'.1 G e), fun G G' e l => add_le_add (h.2 G G' e l) (h'.2 G G' e l),
    fun G G' e l => by simpa only [Pi.add_apply, mul_add] using add_le_add (h.3 G G' e l) (h'.3 G G' e l)⟩

theorem fun_add (h : Nice K) (h' : Nice K') : Nice fun G => K G + K' G := h.add h'

protected theorem const_mul (h : Nice K) (hc : 0 ≤ c) : Nice fun G => c * K G :=
  ⟨fun G e => mul_nonneg hc (h.1 G e), fun G G' e l => mul_le_mul_of_nonneg_left (h.2 G G' e l) hc,
    fun G G' e l => by linarith [mul_le_mul_of_nonneg_left (h.3 G G' e l) hc]⟩

theorem multiset_sum {α : Type*} {M : Multiset α} {F : α → ℝ → ℝ} (h : ∀ a ∈ M, Nice (F a)) :
    Nice fun G => (M.map fun a => F a G).sum := by
  induction M using Multiset.induction with
  --> h : ∀ a ∈ 0, Nice (F a)  ⊢ Nice fun G => (Multiset.map (fun a => F a G) 0).sum
  | empty => exact .zero
  | cons a M ih =>
    --> a : α;  ih : (∀ a ∈ M, Nice (F a)) → Nice fun G => (Multiset.map (fun a => F a G) M).sum
    --> h : ∀ a_1 ∈ a ::ₘ M, Nice (F a_1)  ⊢ Nice fun G => (Multiset.map (fun a => F a G) (a ::ₘ M)).sum
    rw [Multiset.forall_mem_cons] at h
    --> h : Nice (F a) ∧ ∀ x ∈ M, Nice (F x)
    simpa using h.1.fun_add (ih h.2)

/-- A nice function is positive everywhere, or vanishes at all positive points. -/
theorem pos (h : Nice K) (hG : 0 < G) (hp : 0 < K G) (hG' : 0 ≤ G') : 0 < K G' := by
  rcases le_total G G' with l | l
  --> l : G ≤ G'
  · exact pos_of_mul_pos_right ((mul_pos hG hp).trans_le (h.3 _ _ hG.le l)) hG'
  --> l : G' ≤ G
  · exact hp.trans_le (h.2 _ _ hG' l)

theorem eq_zero (h : Nice K) (hG : 0 ≤ G) (hp : K G ≤ 0) (hG' : 0 < G') : K G' = 0 :=
  le_antisymm (not_lt.1 fun e => hp.not_gt (h.pos hG' e hG)) (h.1 _ hG'.le)

theorem apply_mem_uIcc (h : Nice K) (hG : 0 ≤ G) (hG' : 0 < G') : K G' ∈ Set.uIcc (K G) (G * K G / G') := by
  rw [Set.mem_uIcc, le_div_iff₀' hG', div_le_iff₀' hG']
  --> ⊢ K G ≤ K G' ∧ G' * K G' ≤ G * K G ∨ G * K G ≤ G' * K G' ∧ K G' ≤ K G
  exact (le_total G' G).imp (fun l => ⟨h.2 _ _ hG'.le l, h.3 _ _ hG'.le l⟩)
    fun l => ⟨h.3 _ _ hG l, h.2 _ _ hG l⟩

protected theorem continuousAt (h : Nice K) (hG : 0 < G) : ContinuousAt K G := by
  have t : Tendsto (fun x => G * K G / x) (𝓝 G) (𝓝 (G * K G / G)) := tendsto_const_nhds.div tendsto_id hG.ne'
  rw [mul_div_cancel_left₀ _ hG.ne'] at t
  --> t : Tendsto (fun x => G * K G / x) (𝓝 G) (𝓝 (K G))
  have e := (lt_mem_nhds hG).mono fun x hx => h.apply_mem_uIcc hG.le hx
  --> e : ∀ᶠ (x : ℝ) in 𝓝 G, K x ∈ Set.uIcc (K G) (G * K G / x)
  refine tendsto_of_tendsto_of_tendsto_of_le_of_le' ?_ ?_ (e.mono fun _ e => e.1) (e.mono fun _ e => e.2)
  --> ⊢ Tendsto (fun x => min (K G) (G * K G / x)) (𝓝 G) (𝓝 (K G))
  · simpa using (tendsto_const_nhds (x := K G)).min t
  --> ⊢ Tendsto (fun x => max (K G) (G * K G / x)) (𝓝 G) (𝓝 (K G))
  · simpa using (tendsto_const_nhds (x := K G)).max t

theorem sq_mono (h : Nice K) (hG : 0 ≤ G) (l : G ≤ G') : G ^ 2 * K G ≤ G' ^ 2 * K G' := by
  linarith [mul_le_mul l (h.3 _ _ hG l) (mul_nonneg hG (h.1 _ hG)) (hG.trans l)]

theorem sq_strictMonoOn (h : Nice K) (hp : 0 < K 1) : StrictMonoOn (fun G => G ^ 2 * K G) (Set.Ici 0) := by
  intro G (hG : 0 ≤ G) G' (hG' : 0 ≤ G') l
  --> G : ℝ;  hG : 0 ≤ G;  G' : ℝ;  hG' : 0 ≤ G';  l : G < G'
  --> ⊢ (fun G => G ^ 2 * K G) G < (fun G => G ^ 2 * K G) G'
  have := mul_lt_mul_of_lt_of_le_of_nonneg_of_pos l (h.3 _ _ hG l.le) hG
    (mul_pos (hG.trans_lt l) (h.pos one_pos hp hG'))
  --> this : G * (G * K G) < G' * (G' * K G')
  dsimp only
  --> ⊢ G ^ 2 * K G < G' ^ 2 * K G'
  linarith

/-! ### The gain -/

theorem trial_mono (h : Nice K) (hG : 0 ≤ G) (hg : 0 ≤ g) (l : g ≤ g') :
    g ^ 2 * K (g + g ^ 2 * G) ≤ g' ^ 2 * K (g' + g' ^ 2 * G) := by
  have hg' := hg.trans l
  --> hg' : 0 ≤ g'
  have e (g x : ℝ) (hg : 0 ≤ g) : g ^ 2 * x = g / (1 + g * G) * ((g + g ^ 2 * G) * x) := by field_simp
  rw [e g (K _) hg, e g' (K _) hg']
  --> ⊢ g / (1 + g * G) * ((g + g ^ 2 * G) * K (g + g ^ 2 * G)) ≤ g' / (1 + g' * G) * ((g' + g' ^ 2 * G) * K (g' + g' ^ 2 * G))
  refine mul_le_mul ?_ (h.3 _ _ (by positivity) (by gcongr))
    (mul_nonneg (by positivity) (h.1 _ (by positivity))) (by positivity)
  --> ⊢ g / (1 + g * G) ≤ g' / (1 + g' * G)
  rw [div_le_div_iff₀ (by positivity) (by positivity)]
  --> ⊢ g * (1 + g' * G) ≤ g' * (1 + g * G)
  linarith

theorem gainEq_strictMonoOn (h : Nice K) (hG : 0 ≤ G) :
    StrictMonoOn (fun g => g ^ 2 * (1 + K (g + g ^ 2 * G) * (1 + 2 * g * G))) (Set.Ici 0) := by
  intro g (hg : 0 ≤ g) g' (hg' : 0 ≤ g') l
  --> g : ℝ;  hg : 0 ≤ g;  g' : ℝ;  hg' : 0 ≤ g';  l : g < g'
  --> ⊢ … g < (fun g => g ^ 2 * (1 + K (g + g ^ 2 * G) * (1 + 2 * g * G))) g'
  have := mul_le_mul (h.trial_mono hG hg l.le) (show 1 + 2 * g * G ≤ 1 + 2 * g' * G by gcongr)
    (by positivity) (mul_nonneg (by positivity) (h.1 _ (by positivity)))
  --> this : g ^ 2 * K (g + g ^ 2 * G) * (1 + 2 * g * G) ≤ g' ^ 2 * K (g' + g' ^ 2 * G) * (1 + 2 * g' * G)
  dsimp only
  --> ⊢ g ^ 2 * (1 + K (g + g ^ 2 * G) * (1 + 2 * g * G)) < g' ^ 2 * (1 + K (g' + g' ^ 2 * G) * (1 + 2 * g' * G))
  linarith [pow_lt_pow_left₀ l hg two_ne_zero]

theorem isGain (h : Nice K) (hG : 0 ≤ G) : IsGain K G (gain K G) := by
  apply Classical.epsilon_spec
  --> ⊢ ∃ y, IsGain K G y
  have t : ContinuousAt (fun g => g ^ 2 * (1 + K 0 * (1 + 2 * g * G))) 0 := by fun_prop
  obtain ⟨a, ha, h1, h2⟩ := ((t.eventually (gt_mem_nhds (a := 1) (by simp))).and (gt_mem_nhds one_pos)).exists_gt
  --> a : ℝ;  ha : 0 < a;  h1 : a ^ 2 * (1 + K 0 * (1 + 2 * a * G)) < 1;  h2 : a < 1
  have c : ContinuousOn (fun g => g ^ 2 * (1 + K (g + g ^ 2 * G) * (1 + 2 * g * G))) (Set.Icc a 1) := by
    refine fun g hg => ContinuousAt.continuousWithinAt ?_
    --> g : ℝ;  hg : g ∈ Set.Icc a 1
    --> ⊢ ContinuousAt (fun g => g ^ 2 * (1 + K (g + g ^ 2 * G) * (1 + 2 * g * G))) g
    have := ha.trans_le hg.1
    --> this : 0 < g
    have : ContinuousAt (fun g => K (g + g ^ 2 * G)) g :=
      .comp (g := K) (h.continuousAt (by positivity)) (by fun_prop)
    exact .mul (by fun_prop) (.add (by fun_prop) (this.mul (by fun_prop)))
  obtain ⟨g, hg, e⟩ := intermediate_value_Icc h2.le c (a := a) (show (1 : ℝ) ∈ _ from
    ⟨le_trans (by gcongr; exact h.2 _ _ le_rfl (by positivity)) h1.le, by
      --> ⊢ 1 ≤ 1 ^ 2 * (1 + K (1 + 1 ^ 2 * G) * (1 + 2 * 1 * G))
      have := h.1 (1 + G) (by positivity)
      --> this : 0 ≤ K (1 + G)
      simp
      --> ⊢ 0 ≤ K (1 + G) * (1 + 2 * G)
      positivity⟩)
  --> g : ℝ;  hg : g ∈ Set.Icc a 1;  e : (fun g => g ^ 2 * (1 + K (g + g ^ 2 * G) * (1 + 2 * g * G))) g = 1
  exact ⟨g, ha.trans_le hg.1, e⟩

theorem gain_pos (h : Nice K) (hG : 0 ≤ G) : 0 < gain K G := (h.isGain hG).1

theorem gain_le_iff (h : Nice K) (hG : 0 ≤ G) (hg : 0 ≤ g) :
    gain K G ≤ g ↔ 1 ≤ g ^ 2 * (1 + K (g + g ^ 2 * G) * (1 + 2 * g * G)) := by
  rw [← (h.gainEq_strictMonoOn hG).le_iff_le (h.gain_pos hG).le hg, (h.isGain hG).2]

theorem le_gain_iff (h : Nice K) (hG : 0 ≤ G) (hg : 0 ≤ g) :
    g ≤ gain K G ↔ g ^ 2 * (1 + K (g + g ^ 2 * G) * (1 + 2 * g * G)) ≤ 1 := by
  rw [← (h.gainEq_strictMonoOn hG).le_iff_le hg (h.gain_pos hG).le, (h.isGain hG).2]

theorem gain_eq (h : Nice K) (hG : 0 ≤ G) (hg : IsGain K G g) : gain K G = g :=
  le_antisymm ((h.gain_le_iff hG hg.1.le).2 hg.2.ge) ((h.le_gain_iff hG hg.1.le).2 hg.2.le)

theorem back_pos (h : Nice K) (hG : 0 ≤ G) : 0 < back K G := by
  have := h.gain_pos hG
  --> this : 0 < gain K G
  unfold back
  --> ⊢ 0 < gain K G + gain K G ^ 2 * G
  positivity

theorem gain_le_back (_ : Nice K) (hG : 0 ≤ G) : gain K G ≤ back K G := le_add_of_nonneg_right (by positivity)

theorem T_nonneg (h : Nice K) (hG : 0 ≤ G) : 0 ≤ T K G := mul_nonneg (sq_nonneg _) (h.1 _ (h.back_pos hG).le)

/-- The curve on which `(gain K G, T K G)` lies. -/
theorem curve (h : Nice K) (hG : 0 ≤ G) : gain K G ^ 2 + T K G * (1 + 2 * gain K G * G) = 1 := by
  unfold T back
  --> ⊢ gain K G ^ 2 + gain K G ^ 2 * K (gain K G + gain K G ^ 2 * G) * (1 + 2 * gain K G * G) = 1
  linarith [(h.isGain hG).2]

theorem T_eq (h : Nice K) (hG : 0 ≤ G) : T K G = (1 - gain K G ^ 2) / (1 + 2 * gain K G * G) := by
  have := h.gain_pos hG
  --> this : 0 < gain K G
  rw [eq_div_iff (by positivity)]
  --> ⊢ T K G * (1 + 2 * gain K G * G) = 1 - gain K G ^ 2
  linarith [h.curve hG]

theorem gain_sq_add_T_le (h : Nice K) (hG : 0 ≤ G) : gain K G ^ 2 + T K G ≤ 1 := by
  linarith [h.curve hG, mul_nonneg (h.T_nonneg hG) (mul_nonneg (h.gain_pos hG).le hG)]

theorem gain_le_one (h : Nice K) (hG : 0 ≤ G) : gain K G ≤ 1 := by
  linarith [h.gain_sq_add_T_le hG, h.T_nonneg hG, sq_nonneg (gain K G - 1)]

theorem T_lt_one (h : Nice K) (hG : 0 ≤ G) : T K G < 1 := by
  linarith [h.gain_sq_add_T_le hG, pow_pos (h.gain_pos hG) 2]

/-- `f = g + u` has `f ^ 2 = 1 - k * (1 - p)`. -/
theorem gain_add_eq_sqrt (h : Nice K) (hG : 0 ≤ G) :
    gain K G + G * T K G = √(1 - T K G * (1 - G ^ 2 * T K G)) := by
  rw [← Real.sqrt_sq (add_nonneg (h.gain_pos hG).le (mul_nonneg hG (h.T_nonneg hG)))]
  --> ⊢ √((gain K G + G * T K G) ^ 2) = √(1 - T K G * (1 - G ^ 2 * T K G))
  congr 1
  --> ⊢ (gain K G + G * T K G) ^ 2 = 1 - T K G * (1 - G ^ 2 * T K G)
  linarith [h.curve hG]

theorem T_pos_iff (h : Nice K) (hG : 0 ≤ G) : 0 < T K G ↔ 0 < K 1 := by
  rw [T, mul_pos_iff_of_pos_left (pow_pos (h.gain_pos hG) 2)]
  --> ⊢ 0 < K (back K G) ↔ 0 < K 1
  exact ⟨fun e => h.pos (h.back_pos hG) e zero_le_one, fun e => h.pos one_pos e (h.back_pos hG).le⟩

/-! ### Comparison with any point `(g, k)` of the curve -/

section
variable (h : Nice K) (hG : 0 ≤ G) (hg : 0 ≤ g) (e : g ^ 2 + k * (1 + 2 * g * G) = 1)
include h hG hg e

theorem exists_T_sub : ∃ c, 0 < c ∧ T K G - k = c * (g - gain K G) := by
  have := h.gain_pos hG
  --> this : 0 < gain K G
  have := h.T_nonneg hG
  --> this : 0 ≤ T K G
  refine ⟨(g + gain K G + 2 * G * T K G) / (1 + 2 * g * G), by positivity, ?_⟩
  --> ⊢ T K G - k = (g + gain K G + 2 * G * T K G) / (1 + 2 * g * G) * (g - gain K G)
  rw [div_mul_eq_mul_div, eq_div_iff (by positivity)]
  --> ⊢ (T K G - k) * (1 + 2 * g * G) = (g + gain K G + 2 * G * T K G) * (g - gain K G)
  linarith [h.curve hG]

theorem le_T_iff_gain_le : k ≤ T K G ↔ gain K G ≤ g := by
  obtain ⟨c, hc, e⟩ := h.exists_T_sub hG hg e
  --> c : ℝ;  hc : 0 < c;  e : T K G - k = c * (g - gain K G)
  rw [← sub_nonneg, e, mul_nonneg_iff_of_pos_left hc, sub_nonneg]

theorem T_le_iff_le_gain : T K G ≤ k ↔ g ≤ gain K G := by
  obtain ⟨c, hc, e⟩ := h.exists_T_sub hG hg e
  --> c : ℝ;  hc : 0 < c;  e : T K G - k = c * (g - gain K G)
  rw [← not_lt, ← sub_pos, e, mul_pos_iff_of_pos_left hc, sub_pos, not_lt]

theorem le_T_iff : k ≤ T K G ↔ k ≤ g ^ 2 * K (g + g ^ 2 * G) := by
  rw [h.le_T_iff_gain_le hG hg e, h.gain_le_iff hG hg, Iff.comm,
    ← mul_le_mul_iff_of_pos_right (show 0 < 1 + 2 * g * G by positivity)]
  --> ⊢ k * (1 + 2 * g * G) ≤ g ^ 2 * K (g + g ^ 2 * G) * (1 + 2 * g * G) ↔ 1 ≤ g ^ 2 * (1 + K (g + g ^ 2 * G) * (1 + 2 * g * G))
  constructor <;> intro <;> linarith

theorem T_le_iff : T K G ≤ k ↔ g ^ 2 * K (g + g ^ 2 * G) ≤ k := by
  rw [h.T_le_iff_le_gain hG hg e, h.le_gain_iff hG hg, Iff.comm,
    ← mul_le_mul_iff_of_pos_right (show 0 < 1 + 2 * g * G by positivity)]
  --> ⊢ g ^ 2 * K (g + g ^ 2 * G) * (1 + 2 * g * G) ≤ k * (1 + 2 * g * G) ↔ g ^ 2 * (1 + K (g + g ^ 2 * G) * (1 + 2 * g * G)) ≤ 1
  constructor <;> intro <;> linarith

theorem T_mem_uIcc : T K G ∈ Set.uIcc k (g ^ 2 * K (g + g ^ 2 * G)) :=
  Set.mem_uIcc.2 <| (le_total (gain K G) g).imp
    (fun l => ⟨(h.le_T_iff_gain_le hG hg e).2 l, h.trial_mono hG (h.gain_pos hG).le l⟩)
    fun l => ⟨h.trial_mono hG hg l, (h.T_le_iff_le_gain hG hg e).2 l⟩

/-- The error is at most the residual. -/
theorem abs_T_sub_le : |T K G - k| ≤ |g ^ 2 * K (g + g ^ 2 * G) - k| :=
  Set.abs_sub_left_of_mem_uIcc (h.T_mem_uIcc hG hg e)

end

/-! ### Comparison of two functions -/

section
variable (h : Nice K) (h' : Nice K') (hG : 0 ≤ G)
include h h' hG

theorem T_le_T_iff_gain : T K G ≤ T K' G ↔ gain K' G ≤ gain K G :=
  h.T_le_iff_le_gain hG (h'.gain_pos hG).le (h'.curve hG)

theorem T_le_T_iff_left : T K G ≤ T K' G ↔ K (back K G) ≤ K' (back K G) :=
  (h'.le_T_iff hG (h.gain_pos hG).le (h.curve hG)).trans
    (mul_le_mul_iff_of_pos_left (pow_pos (h.gain_pos hG) 2))

theorem T_le_T_iff_right : T K G ≤ T K' G ↔ K (back K' G) ≤ K' (back K' G) :=
  (h.T_le_iff hG (h'.gain_pos hG).le (h'.curve hG)).trans
    (mul_le_mul_iff_of_pos_left (pow_pos (h'.gain_pos hG) 2))

theorem T_mono (l : ∀ X, 0 ≤ X → K X ≤ K' X) : T K G ≤ T K' G :=
  (h.T_le_T_iff_left h' hG).2 (l _ (h.back_pos hG).le)

theorem gain_le_gain (l : ∀ X, 0 ≤ X → K X ≤ K' X) : gain K' G ≤ gain K G :=
  (h.T_le_T_iff_gain h' hG).1 (h.T_mono h' hG l)

theorem back_le_back (l : ∀ X, 0 ≤ X → K X ≤ K' X) : back K' G ≤ back K G := by
  have := h.gain_le_gain h' hG l
  --> this : gain K' G ≤ gain K G
  have := h'.gain_pos hG
  --> this : 0 < gain K' G
  unfold back
  --> ⊢ gain K' G + gain K' G ^ 2 * G ≤ gain K G + gain K G ^ 2 * G
  gcongr

theorem abs_T_sub_T_le : |T K G - T K' G| ≤ gain K' G ^ 2 * |K (back K' G) - K' (back K' G)| := by
  rw [← abs_sq, ← abs_mul, mul_sub]
  --> ⊢ |T K G - T K' G| ≤ |gain K' G ^ 2 * K (back K' G) - gain K' G ^ 2 * K' (back K' G)|
  exact h.abs_T_sub_le hG (h'.gain_pos hG).le (h'.curve hG)

theorem T_le_mul_add' (hc : 1 ≤ c) (hδ : 0 ≤ δ) (l : K (back K' G) ≤ c * K' (back K' G) + δ) :
    T K G ≤ c * T K' G + gain K' G ^ 2 * δ := by
  refine (h.T_mem_uIcc hG (h'.gain_pos hG).le (h'.curve hG)).2.trans (max_le ?_ ?_)
  --> ⊢ T K' G ≤ c * T K' G + gain K' G ^ 2 * δ
  · exact le_add_of_le_of_nonneg (le_mul_of_one_le_left (h'.T_nonneg hG) hc) (by positivity)
  --> ⊢ gain K' G ^ 2 * K (gain K' G + gain K' G ^ 2 * G) ≤ c * T K' G + gain K' G ^ 2 * δ
  · exact (mul_le_mul_of_nonneg_left l (sq_nonneg _)).trans_eq (by unfold T; /-> ⊢ gain K' G ^ 2 * (c * K' (back K' G) + δ) = c * (gain K' G ^ 2 * K' (back K' G)) + gain K' G ^ 2 * δ -/ ring)

theorem T_le_mul_add (hc : 1 ≤ c) (hδ : 0 ≤ δ) (l : ∀ X, 0 ≤ X → K X ≤ c * K' X + δ) :
    T K G ≤ c * T K' G + δ := by
  linarith [h.T_le_mul_add' h' hG hc hδ (l _ (h'.back_pos hG).le),
    mul_le_of_le_one_left hδ (pow_le_one₀ (n := 2) (h'.gain_pos hG).le (h'.gain_le_one hG))]

theorem T_le_mul (hc : 1 ≤ c) (l : ∀ X, 0 ≤ X → K X ≤ c * K' X) : T K G ≤ c * T K' G := by
  simpa using h.T_le_mul_add h' hG hc le_rfl (by simpa using l)

theorem T_le_add (hδ : 0 ≤ δ) (l : ∀ X, 0 ≤ X → K X ≤ K' X + δ) : T K G ≤ T K' G + δ := by
  simpa using h.T_le_mul_add h' hG le_rfl hδ (by simpa using l)

end

/-! ### Dependence on `G` -/

theorem gain_anti (h : Nice K) (hG : 0 ≤ G) (l : G ≤ G') : gain K G' ≤ gain K G := by
  obtain ⟨hg, e⟩ := h.isGain hG
  --> hg : 0 < gain K G
  --> e : gain K G ^ 2 * (1 + K (gain K G + gain K G ^ 2 * G) * (1 + 2 * gain K G * G)) = 1
  have hG' := hG.trans l
  --> hG' : 0 ≤ G'
  refine (h.gain_le_iff hG' hg.le).2 (e.ge.trans ?_)
  --> ⊢ gain K G ^ 2 * (1 + K (gain K G + gain K G ^ 2 * G) * (1 + 2 * gain K G * G)) ≤ gain K G ^ 2 * (1 + K (gain K G + gain K G ^ 2 * G') * (1 + 2 * gain K G * G'))
  generalize gain K G = g at hg
  --> g : ℝ;  hg : 0 < g
  --> ⊢ g ^ 2 * (1 + K (g + g ^ 2 * G) * (1 + 2 * g * G)) ≤ g ^ 2 * (1 + K (g + g ^ 2 * G') * (1 + 2 * g * G'))
  have e (G x : ℝ) (hG : 0 ≤ G) : x * (1 + 2 * g * G) = (g + g ^ 2 * G) * x * ((1 + 2 * g * G) / (1 + g * G)) / g := by
    field_simp
  rw [e G _ hG, e G' _ hG']
  --> ⊢ g ^ 2 * (1 + (g + g ^ 2 * G) * K (g + g ^ 2 * G) * ((1 + 2 * g * G) / (1 + g * G)) / g) ≤ g ^ 2 * (1 + (g + g ^ 2 * G') * K (g + g ^ 2 * G') * ((1 + 2 * g * G') / (1 + g * G')) / g)
  have := h.1 (g + g ^ 2 * G') (by positivity)
  --> this : 0 ≤ K (g + g ^ 2 * G')
  gcongr _ * (1 + ?_ * ?_ / _)
  --> ⊢ (g + g ^ 2 * G) * K (g + g ^ 2 * G) ≤ (g + g ^ 2 * G') * K (g + g ^ 2 * G')
  · exact h.3 _ _ (by positivity) (by gcongr)
  --> ⊢ (1 + 2 * g * G) / (1 + g * G) ≤ (1 + 2 * g * G') / (1 + g * G')
  · rw [div_le_div_iff₀ (by positivity) (by positivity)]
    --> ⊢ (1 + 2 * g * G) * (1 + g * G') ≤ (1 + 2 * g * G') * (1 + g * G)
    linarith [mul_le_mul_of_nonneg_left l hg.le]

/-- The gain equation in terms of `g`, `X` and `U = X * K X`. -/
theorem curve_back (h : Nice K) (hG : 0 ≤ G) :
    gain K G ^ 2 + (2 * gain K G - gain K G ^ 2 / back K G) * (back K G * K (back K G)) = 1 := by
  rw [← mul_assoc, sub_mul, div_mul_cancel₀ _ (h.back_pos hG).ne', back]
  --> ⊢ gain K G ^ 2 + (2 * gain K G * (gain K G + gain K G ^ 2 * G) - gain K G ^ 2) * K (gain K G + gain K G ^ 2 * G) = 1
  linarith [(h.isGain hG).2]

theorem back_mono (h : Nice K) (hG : 0 ≤ G) (l : G ≤ G') : back K G ≤ back K G' := by
  have hG' := hG.trans l
  --> hG' : 0 ≤ G'
  rcases (h.gain_anti hG l).eq_or_lt with e | lg
  --> e : gain K G' = gain K G
  · rw [back, back, e]
    --> ⊢ gain K G + gain K G ^ 2 * G ≤ gain K G + gain K G ^ 2 * G'
    gcongr
  --> lg : gain K G' < gain K G
  by_contra! lX
  --> lX : back K G' < back K G  ⊢ False
  refine ((h.curve_back hG').trans (h.curve_back hG).symm).not_lt ?_
  --> ⊢ gain K G' ^ 2 + (2 * gain K G' - gain K G' ^ 2 / back K G') * (back K G' * K (back K G')) < gain K G ^ 2 + (2 * gain K G - gain K G ^ 2 / back K G) * (back K G * K (back K G))
  have h1 := h.gain_le_back hG
  --> h1 : gain K G ≤ back K G
  have h2 := h.gain_pos hG'
  --> h2 : 0 < gain K G'
  have h3 := h.back_pos hG'
  --> h3 : 0 < back K G'
  generalize gain K G = g, gain K G' = g', back K G = X, back K G' = X' at *
  --> g g' X X' : ℝ;  lg : g' < g;  lX : X' < X;  h1 : g ≤ X;  h2 : 0 < g';  h3 : 0 < X'
  --> ⊢ g' ^ 2 + (2 * g' - g' ^ 2 / X') * (X' * K X') < g ^ 2 + (2 * g - g ^ 2 / X) * (X * K X)
  have hX := h3.trans lX
  --> hX : 0 < X
  refine add_lt_add_of_lt_of_le (by gcongr) (mul_le_mul ?_ (h.3 _ _ h3.le lX.le)
    (mul_nonneg h3.le (h.1 _ h3.le)) ?_)
  --> ⊢ 2 * g' - g' ^ 2 / X' ≤ 2 * g - g ^ 2 / X
  · refine le_trans (b := 2 * g' - g' ^ 2 / X) (by gcongr) ?_
    --> ⊢ 2 * g' - g' ^ 2 / X ≤ 2 * g - g ^ 2 / X
    field_simp
    --> ⊢ g' * (2 * X - g') ≤ g * (2 * X - g)
    linarith [mul_nonneg (sub_pos.2 lg).le (show 0 ≤ 2 * X - g - g' by linarith)]
  --> ⊢ 0 ≤ 2 * g - g ^ 2 / X
  · rw [sub_nonneg, div_le_iff₀ hX]
    --> ⊢ g ^ 2 ≤ 2 * g * X
    linarith [mul_nonneg (h2.trans lg).le (show 0 ≤ 2 * X - g by linarith)]

/-- `u = σ * U`. -/
theorem mul_T_eq (h : Nice K) (hG : 0 ≤ G) : G * T K G = (1 - gain K G / back K G) * (back K G * K (back K G)) := by
  rw [← mul_assoc, sub_mul, div_mul_cancel₀ _ (h.back_pos hG).ne', T, back]
  --> ⊢ G * (gain K G ^ 2 * K (gain K G + gain K G ^ 2 * G)) = (1 * (gain K G + gain K G ^ 2 * G) - gain K G) * K (gain K G + gain K G ^ 2 * G)
  ring

theorem gain_div_back (h : Nice K) (hG : 0 ≤ G) : gain K G / back K G = 1 / (1 + gain K G * G) := by
  have := h.gain_pos hG
  --> this : 0 < gain K G
  unfold back
  --> ⊢ gain K G / (gain K G + gain K G ^ 2 * G) = 1 / (1 + gain K G * G)
  field_simp

theorem gain_div_back_anti (h : Nice K) (hG : 0 ≤ G) (l : G ≤ G') : gain K G' / back K G' ≤ gain K G / back K G :=
  div_le_div₀ (h.gain_pos hG).le (h.gain_anti hG l) (h.back_pos hG) (h.back_mono hG l)

theorem gain_mul_mono (h : Nice K) (hG : 0 ≤ G) (l : G ≤ G') : gain K G * G ≤ gain K G' * G' := by
  have hG' := hG.trans l
  --> hG' : 0 ≤ G'
  have := h.gain_pos hG'
  --> this : 0 < gain K G'
  have e := h.gain_div_back_anti hG l
  --> e : gain K G' / back K G' ≤ gain K G / back K G
  rw [h.gain_div_back hG, h.gain_div_back hG'] at e
  --> e : 1 / (1 + gain K G' * G') ≤ 1 / (1 + gain K G * G)
  linarith [le_of_one_div_le_one_div (by positivity) e]

protected theorem T (h : Nice K) : Nice (T K) where
  nonneg _ := h.T_nonneg
  anti G G' hG l := mul_le_mul (pow_le_pow_left₀ (h.gain_pos (hG.trans l)).le (h.gain_anti hG l) 2)
    (h.2 _ _ (h.back_pos hG).le (h.back_mono hG l)) (h.1 _ (h.back_pos (hG.trans l)).le) (sq_nonneg _)
  mono G G' hG l := by
    --> ⊢ G * T K G ≤ G' * T K G'
    have hG' := hG.trans l
    --> hG' : 0 ≤ G'
    have hX := (h.back_pos hG).le
    --> hX : 0 ≤ back K G
    rw [h.mul_T_eq hG, h.mul_T_eq hG']
    --> ⊢ (1 - gain K G / back K G) * (back K G * K (back K G)) ≤ (1 - gain K G' / back K G') * (back K G' * K (back K G'))
    exact mul_le_mul (sub_le_sub_left (h.gain_div_back_anti hG l) _) (h.3 _ _ hX (h.back_mono hG l))
      (mul_nonneg hX (h.1 _ hX)) (sub_nonneg.2 ((div_le_one (h.back_pos hG')).2 (h.gain_le_back hG')))

end MC.Nice

end
end

section -- Model.Root


/-! `root` and `tor`. "`K` does not vanish" is spelled `0 < K 1`; see `Nice.pos` and `Nice.eq_zero`. -/

noncomputable section
namespace MC
open Filter Topology

variable {K K' k k' : ℝ → ℝ} {G c δ δ' : ℝ}

theorem Model.root_nonneg (K : ℝ → ℝ) : 0 ≤ root K := Real.sInf_nonneg fun _ h => h.1.le

theorem Model.tor_comm (K k : ℝ → ℝ) : tor K k = tor k K := by
  rw [tor, tor, add_comm, mul_right_comm]

open Model

namespace Nice

theorem root_eq_zero (h : Nice K) (hp : K 1 ≤ 0) : root K = 0 := by
  rw [root, Set.eq_empty_of_forall_notMem (s := {G | _}), Real.sInf_empty]
  --> ⊢ ∀ (x : ℝ), x ∉ {G | 0 < G ∧ 1 ≤ G ^ 2 * K G}
  rintro G ⟨hG, e⟩
  --> G : ℝ;  hG : 0 < G;  e : 1 ≤ G ^ 2 * K G  ⊢ False
  norm_num [h.eq_zero zero_le_one hp hG] at e

theorem root_eq (h : Nice K) (hG : 0 < G) (e : G ^ 2 * K G = 1) : root K = G := by
  have hp := h.pos hG (pos_of_mul_pos_right (e ▸ one_pos) (sq_nonneg G)) zero_le_one
  --> hp : 0 < K 1
  exact IsLeast.csInf_eq ⟨⟨hG, e.ge⟩, fun x hx => ((h.sq_strictMonoOn hp).le_iff_le hG.le hx.1.le).1 (e.trans_le hx.2)⟩

section
variable (h : Nice K) (hp : 0 < K 1)
include h hp

theorem root_spec : root K ^ 2 * K (root K) = 1 := by
  have t : ContinuousAt (fun G => G ^ 2 * K 0) 0 := by fun_prop
  obtain ⟨a, ha, h1, h2⟩ := ((t.eventually (gt_mem_nhds (a := 1) (by simp))).and (gt_mem_nhds one_pos)).exists_gt
  --> a : ℝ;  ha : 0 < a;  h1 : a ^ 2 * K 0 < 1;  h2 : a < 1
  obtain ⟨b, h3, h4⟩ := ((eventually_ge_atTop 1).and ((tendsto_id.atTop_mul_const hp).eventually_ge_atTop 1)).exists
  --> b : ℝ;  h3 : 1 ≤ b;  h4 : 1 ≤ id b * K 1
  have c : ContinuousOn (fun G => G ^ 2 * K G) (Set.Icc a b) := fun G hG =>
    (ContinuousAt.mul (by fun_prop) (h.continuousAt (ha.trans_le hG.1))).continuousWithinAt
  obtain ⟨G, hG, e⟩ := intermediate_value_Icc (h2.le.trans h3) c (show (1 : ℝ) ∈ _ from
    ⟨(mul_le_mul_of_nonneg_left (h.2 _ _ le_rfl ha.le) (sq_nonneg a)).trans h1.le, by
      --> ⊢ 1 ≤ b ^ 2 * K b
      dsimp at h4 ⊢
      --> h4 : 1 ≤ b * K 1
      linarith [mul_le_mul_of_nonneg_left (h.3 _ _ zero_le_one h3) (zero_le_one.trans h3)]⟩)
  --> G : ℝ;  hG : G ∈ Set.Icc a b;  e : (fun G => G ^ 2 * K G) G = 1
  rwa [h.root_eq (ha.trans_le hG.1) e]

theorem root_pos : 0 < root K :=
  (root_nonneg K).lt_of_ne' fun e => by simpa [e] using h.root_spec hp

theorem root_le_iff (hG : 0 ≤ G) : root K ≤ G ↔ 1 ≤ G ^ 2 * K G := by
  rw [← (h.sq_strictMonoOn hp).le_iff_le (root_nonneg K) hG, h.root_spec hp]

theorem le_root_iff (hG : 0 ≤ G) : G ≤ root K ↔ G ^ 2 * K G ≤ 1 := by
  rw [← (h.sq_strictMonoOn hp).le_iff_le hG (root_nonneg K), h.root_spec hp]

theorem inv_root : (root K)⁻¹ = root K * K (root K) :=
  inv_eq_of_mul_eq_one_right (by linarith [h.root_spec hp])

theorem root_le_mul (h' : Nice K') (hc : 1 ≤ c) (l : K (root K) ≤ c * K' (root K)) : root K' ≤ c * root K := by
  have hG := h.root_pos hp
  --> hG : 0 < root K
  have hp' := h'.pos hG (pos_of_mul_pos_right ((h.pos one_pos hp hG.le).trans_le l) (by positivity)) zero_le_one
  --> hp' : 0 < K' 1
  rw [h'.root_le_iff hp' (by positivity)]
  --> ⊢ 1 ≤ (c * root K) ^ 2 * K' (c * root K)
  linarith [h.root_spec hp, mul_le_mul_of_nonneg_left l (sq_nonneg (root K)),
    mul_le_mul_of_nonneg_left (h'.3 _ _ hG.le (le_mul_of_one_le_left hG.le hc)) (show 0 ≤ c * root K by positivity)]

theorem root_le_root (h' : Nice K') (l : K (root K) ≤ K' (root K)) : root K' ≤ root K := by
  simpa using h.root_le_mul hp h' le_rfl (by simpa using l)

end

theorem root_spec_le (h : Nice K) : root K ^ 2 * K (root K) ≤ 1 := by
  rcases le_or_gt (K 1) 0 with e | e
  --> e : K 1 ≤ 0
  · simp [h.root_eq_zero e]
  --> e : 0 < K 1
  · exact (h.root_spec e).le

section
variable (h : Nice K) (hk : Nice k)
include h hk

theorem tor_nonneg : 0 ≤ tor K k :=
  mul_nonneg (mul_nonneg (sq_nonneg _) (h.1 _ (root_nonneg _))) (hk.1 _ (root_nonneg _))

theorem tor_le : tor K k ≤ k (root (K + k)) := by
  have e := (h.add hk).root_spec_le
  --> e : root (K + k) ^ 2 * (K + k) (root (K + k)) ≤ 1
  have := hk.1 _ (root_nonneg (K + k))
  --> this : 0 ≤ k (root (K + k))
  rw [Pi.add_apply] at e
  --> e : root (K + k) ^ 2 * (K (root (K + k)) + k (root (K + k))) ≤ 1
  exact mul_le_of_le_one_left this (by linarith [mul_nonneg (sq_nonneg (root (K + k))) this])

theorem tor_eq (hp : 0 < K 1 + k 1) :
    tor K k = k (root (K + k)) * (1 - root (K + k) ^ 2 * k (root (K + k))) := by
  rw [← (h.add hk).root_spec hp, tor, Pi.add_apply]
  --> ⊢ root (K + k) ^ 2 * K (root (K + k)) * k (root (K + k)) = k (root (K + k)) * (root (K + k) ^ 2 * (K (root (K + k)) + k (root (K + k))) - root (K + k) ^ 2 * k (root (K + k)))
  ring

omit h in
theorem tor_eq_zero (hp : k 1 ≤ 0) : tor K k = 0 := by
  rcases (root_nonneg (K + k)).eq_or_lt' with e | e
  --> e : root (K + k) = 0
  · simp [tor, e]
  --> e : 0 < root (K + k)
  · simp [tor, hk.eq_zero zero_le_one hp e]

theorem mul_mono {G G' : ℝ} (hG : 0 ≤ G) (l : G ≤ G') : G ^ 2 * K G * k G ≤ G' ^ 2 * K G' * k G' := by
  linarith [mul_le_mul (h.3 _ _ hG l) (hk.3 _ _ hG l) (mul_nonneg hG (hk.1 _ hG))
    (mul_nonneg (hG.trans l) (h.1 _ (hG.trans l)))]

/-- The first end increases with `G`, the second decreases, and they meet at the root. -/
theorem tor_mem_uIcc (hG : 0 < G) : tor K k ∈ Set.uIcc (G ^ 2 * K G * k G) (K G * k G / (K G + k G)) := by
  rcases le_or_gt (K 1) 0 with p | p
  --> p : K 1 ≤ 0
  · simp [tor_comm K, h.tor_eq_zero p, h.eq_zero zero_le_one p hG]
  --> p : 0 < K 1
  rcases le_or_gt (k 1) 0 with q | q
  --> q : k 1 ≤ 0
  · simp [hk.tor_eq_zero q, hk.eq_zero zero_le_one q hG]
  --> q : 0 < k 1
  have p' {G} := @h.pos _ _ G one_pos p
  --> p' : ∀ {G : ℝ}, 0 ≤ G → 0 < K G
  have q' {G} := @hk.pos _ _ G one_pos q
  --> q' : ∀ {G : ℝ}, 0 ≤ G → 0 < k G
  have r := root_nonneg (K + k)
  --> r : 0 ≤ root (K + k)
  have anti {G G' : ℝ} (hG : 0 ≤ G) (l : G ≤ G') : K G' * k G' / (K G' + k G') ≤ K G * k G / (K G + k G) := by
    have hG' := hG.trans l
    --> hG' : 0 ≤ G'
    rw [div_le_div_iff₀ (add_pos (p' hG') (q' hG')) (add_pos (p' hG) (q' hG))]
    --> ⊢ K G' * k G' * (K G + k G) ≤ K G * k G * (K G' + k G')
    linarith [mul_le_mul_of_nonneg_left (h.2 _ _ hG l) (mul_pos (q' hG) (q' hG')).le,
      mul_le_mul_of_nonneg_left (hk.2 _ _ hG l) (mul_pos (p' hG) (p' hG')).le]
  have e : tor K k = K (root (K + k)) * k (root (K + k)) / (K (root (K + k)) + k (root (K + k))) := by
    have e := (h.add hk).root_spec (add_pos p q)
    --> e : root (K + k) ^ 2 * (K + k) (root (K + k)) = 1
    rw [Pi.add_apply] at e
    --> e : root (K + k) ^ 2 * (K (root (K + k)) + k (root (K + k))) = 1
    rw [eq_div_iff (add_pos (p' r) (q' r)).ne', tor]
    --> ⊢ root (K + k) ^ 2 * K (root (K + k)) * k (root (K + k)) * … = K (root (K + k)) * k (root (K + k))
    linear_combination K (root (K + k)) * k (root (K + k)) * e
  exact Set.mem_uIcc.2 <| (le_total G (root (K + k))).imp (fun l => ⟨h.mul_mono hk hG.le l, e ▸ anti hG.le l⟩)
    fun l => ⟨e ▸ anti r l, h.mul_mono hk r l⟩

theorem tor_le_add_left (h' : Nice K') (hδ : 0 ≤ δ) (l : K (root (K + k)) ≤ K' (root (K + k)) + δ) :
    tor K k ≤ tor K' k + δ := by
  rcases le_or_gt (k 1) 0 with q | q
  --> q : k 1 ≤ 0
  · simpa [hk.tor_eq_zero q]
  --> q : 0 < k 1
  have p := add_pos_of_nonneg_of_pos (h.1 1 zero_le_one) q
  --> p : 0 < K 1 + k 1
  have r := root_nonneg (K + k)
  --> r : 0 ≤ root (K + k)
  have r' := root_nonneg (K' + k)
  --> r' : 0 ≤ root (K' + k)
  have e := (h.add hk).root_spec p
  --> e : root (K + k) ^ 2 * (K + k) (root (K + k)) = 1
  rw [Pi.add_apply] at e
  --> e : root (K + k) ^ 2 * (K (root (K + k)) + k (root (K + k))) = 1
  have s : root (K + k) ^ 2 * k (root (K + k)) ≤ 1 := by
    linarith [mul_nonneg (sq_nonneg (root (K + k))) (h.1 _ r)]
  rcases le_total (root (K + k)) (root (K' + k)) with c | c
  --> c : root (K + k) ≤ root (K' + k)
  · unfold tor
    --> ⊢ root (K + k) ^ 2 * K (root (K + k)) * k (root (K + k)) ≤ root (K' + k) ^ 2 * K' (root (K' + k)) * k (root (K' + k)) + δ
    linarith [h'.mul_mono hk r c, mul_le_of_le_one_left hδ s,
      mul_le_mul_of_nonneg_left l (mul_nonneg (sq_nonneg (root (K + k))) (hk.1 _ r))]
  --> c : root (K' + k) ≤ root (K + k)
  · rw [h.tor_eq hk p, h'.tor_eq hk (add_pos_of_nonneg_of_pos (h'.1 1 zero_le_one) q)]
    --> ⊢ k (root (K + k)) * (1 - root (K + k) ^ 2 * k (root (K + k))) ≤ k (root (K' + k)) * (1 - root (K' + k) ^ 2 * k (root (K' + k))) + δ
    exact le_add_of_le_of_nonneg (mul_le_mul (hk.2 _ _ r' c) (sub_le_sub_left (hk.sq_mono r' c) _)
      (sub_nonneg.2 s) (hk.1 _ r')) hδ

theorem tor_le_add (h' : Nice K') (hk' : Nice k') (hδ : 0 ≤ δ) (hδ' : 0 ≤ δ')
    (l : ∀ G, 0 ≤ G → K G ≤ K' G + δ) (l' : ∀ G, 0 ≤ G → k G ≤ k' G + δ') : tor K k ≤ tor K' k' + (δ + δ') := by
  linarith [h.tor_le_add_left hk h' hδ (l _ (root_nonneg _)), hk.tor_le_add_left h' hk' hδ' (l' _ (root_nonneg _)),
    tor_comm k K', tor_comm k' K']

theorem tor_mono (h' : Nice K') (hk' : Nice k') (l : ∀ G, 0 ≤ G → K G ≤ K' G) (l' : ∀ G, 0 ≤ G → k G ≤ k' G) :
    tor K k ≤ tor K' k' := by
  simpa using h.tor_le_add hk h' hk' le_rfl le_rfl (by simpa using l) (by simpa using l')

theorem tor_T_lt_one : tor K (T k) < 1 := (h.tor_le hk.T).trans_lt (hk.T_lt_one (root_nonneg _))

end

end Nice
end MC

end
end

section -- Model.Basic


/-! An edge in equilibrium, `deficit`, `rho`, and the support of `(model ε).law r`.

On an edge between `K` and `K'`: `G = eqm K K'`, `X = eqm K' K`, `g = gain K' G`, `g' = gain K X`,
`k = T K' G`, `p = share K K'`, `q = share K' K`, `f = 1 - deficit K K'`. -/

noncomputable section
namespace MC.Model

variable {K K' L L' : ℝ → ℝ} {G δ ε : ℝ}

theorem eqm_nonneg (K K' : ℝ → ℝ) : 0 ≤ eqm K K' := root_nonneg _

/-- The share of the `K` end that the edge gets. -/
def share (K K' : ℝ → ℝ) : ℝ := eqm K K' ^ 2 * T K' (eqm K K')

/-- The two cavity demands of an edge are nice, and do not both vanish. -/
structure Live (K K' : ℝ → ℝ) : Prop where
  left : Nice K
  right : Nice K'
  pos : 0 < K 1 ∨ 0 < K' 1

theorem eqm_eq_zero (h : Nice K) (h' : Nice K') (n : ¬Live K K') : eqm K K' = 0 :=
  (h.add h'.T).root_eq_zero <| add_nonpos (not_lt.1 fun e => n ⟨h, h', .inl e⟩)
    (not_lt.1 fun e => n ⟨h, h', .inr ((h'.T_pos_iff zero_le_one).1 e)⟩)

namespace Live
variable (h : Live K K')
include h

protected theorem symm : Live K' K := ⟨h.2, h.1, h.3.symm⟩

theorem nice : Nice (K + T K') := h.1.add h.2.T

theorem total_pos : 0 < (K + T K') 1 :=
  h.3.elim (fun e => add_pos_of_pos_of_nonneg e (h.2.T_nonneg zero_le_one))
    fun e => add_pos_of_nonneg_of_pos (h.1.1 _ zero_le_one) ((h.2.T_pos_iff zero_le_one).2 e)

theorem eqm_pos : 0 < eqm K K' := h.nice.root_pos h.total_pos

theorem eqm_spec : eqm K K' ^ 2 * (K (eqm K K') + T K' (eqm K K')) = 1 := h.nice.root_spec h.total_pos

theorem eqm_le_iff (hG : 0 ≤ G) : eqm K K' ≤ G ↔ 1 ≤ G ^ 2 * (K G + T K' G) := h.nice.root_le_iff h.total_pos hG

theorem le_eqm_iff (hG : 0 ≤ G) : G ≤ eqm K K' ↔ G ^ 2 * (K G + T K' G) ≤ 1 := h.nice.le_root_iff h.total_pos hG

theorem eqm_le_eqm (hL : Nice L) (hL' : Nice L') (l : ∀ G, 0 ≤ G → K G ≤ L G) (l' : ∀ G, 0 ≤ G → K' G ≤ L' G) :
    eqm L L' ≤ eqm K K' :=
  h.nice.root_le_root h.total_pos (hL.add hL'.T) (add_le_add (l _ (root_nonneg _)) (h.2.T_mono hL' (root_nonneg _) l'))

theorem gain_pos : 0 < gain K' (eqm K K') := h.2.gain_pos h.eqm_pos.le

theorem reverse : back K' (eqm K K') = eqm K' K ∧
    gain K (back K' (eqm K K')) = eqm K K' / (1 + gain K' (eqm K K') * eqm K K') := by
  have hG := h.eqm_pos
  --> hG : 0 < eqm K K'
  have hg := h.gain_pos
  --> hg : 0 < gain K' (eqm K K')
  have e1 := h.eqm_spec
  --> e1 : eqm K K' ^ 2 * (K (eqm K K') + T K' (eqm K K')) = 1
  have e2 := (h.2.isGain hG.le).2
  --> e2 : gain K' (eqm K K') ^ 2 * (1 + K' (gain K' (eqm K K') + gain K' (eqm K K') ^ 2 * eqm K K') * (1 + 2 * gain K' (eqm K K') * eqm K K')) = 1
  rw [T, back] at e1
  --> e1 : eqm K K' ^ 2 * (K (eqm K K') + gain K' (eqm K K') ^ 2 * K' (gain K' (eqm K K') + gain K' (eqm K K') ^ 2 * eqm K K')) = 1
  rw [back]
  --> ⊢ gain K' (eqm K K') + gain K' (eqm K K') ^ 2 * eqm K K' = eqm K' K ∧ gain K (gain K' (eqm K K') + gain K' (eqm K K') ^ 2 * eqm K K') = …
  generalize eqm K K' = G at *
  --> G : ℝ;  hG : 0 < G;  hg : 0 < gain K' G
  --> e1 : G ^ 2 * (K G + gain K' G ^ 2 * K' (gain K' G + gain K' G ^ 2 * G)) = 1
  --> e2 : gain K' G ^ 2 * (1 + K' (gain K' G + gain K' G ^ 2 * G) * (1 + 2 * gain K' G * G)) = 1
  --> ⊢ gain K' G + gain K' G ^ 2 * G = eqm K' K ∧ gain K (gain K' G + gain K' G ^ 2 * G) = G / (1 + gain K' G * G)
  generalize gain K' G = g at *
  --> g : ℝ;  hg : 0 < g;  e1 : G ^ 2 * (K G + g ^ 2 * K' (g + g ^ 2 * G)) = 1
  --> e2 : g ^ 2 * (1 + K' (g + g ^ 2 * G) * (1 + 2 * g * G)) = 1
  --> ⊢ g + g ^ 2 * G = eqm K' K ∧ gain K (g + g ^ 2 * G) = G / (1 + g * G)
  have b : G / (1 + g * G) + (G / (1 + g * G)) ^ 2 * (g + g ^ 2 * G) = G := by field_simp
  have a : gain K (g + g ^ 2 * G) = G / (1 + g * G) := by
    refine h.1.gain_eq (by positivity) ⟨by positivity, ?_⟩
    --> ⊢ (G / (1 + g * G)) ^ 2 * (1 + K (G / (1 + g * G) + (G / (1 + g * G)) ^ 2 * (g + g ^ 2 * G)) * (1 + 2 * (G / (1 + g * G)) * (g + g ^ 2 * G))) = 1
    rw [b]
    --> ⊢ (G / (1 + g * G)) ^ 2 * (1 + K G * (1 + 2 * (G / (1 + g * G)) * (g + g ^ 2 * G))) = 1
    field_simp
    --> ⊢ G ^ 2 * (1 + K G * (1 + G * g * 2)) = (1 + G * g) ^ 2
    linear_combination (1 + 2 * g * G) * e1 - G ^ 2 * e2
  refine ⟨(h.symm.nice.root_eq (by positivity) ?_).symm, a⟩
  --> ⊢ (g + g ^ 2 * G) ^ 2 * (K' + T K) (g + g ^ 2 * G) = 1
  rw [Pi.add_apply, T, back, a, b]
  --> ⊢ (g + g ^ 2 * G) ^ 2 * (K' (g + g ^ 2 * G) + (G / (1 + g * G)) ^ 2 * K G) = 1
  generalize K' (g + g ^ 2 * G) = y at *
  --> y : ℝ;  e1 : G ^ 2 * (K G + g ^ 2 * y) = 1;  e2 : g ^ 2 * (1 + y * (1 + 2 * g * G)) = 1
  --> ⊢ (g + g ^ 2 * G) ^ 2 * (y + (G / (1 + g * G)) ^ 2 * K G) = 1
  field_simp
  --> ⊢ g ^ 2 * ((1 + g * G) ^ 2 * y + G ^ 2 * K G) = 1
  linear_combination g ^ 2 * e1 + e2

theorem back_eqm : back K' (eqm K K') = eqm K' K := h.reverse.1

/-- `X = g * (1 + g * G)`. -/
theorem eqm_swap : eqm K' K = gain K' (eqm K K') * (1 + gain K' (eqm K K') * eqm K K') := by
  rw [← h.back_eqm, back]
  --> ⊢ gain K' (eqm K K') + gain K' (eqm K K') ^ 2 * eqm K K' = …
  ring

/-- `g' = G / (1 + g * G)`. -/
theorem gain_swap : gain K (eqm K' K) = eqm K K' / (1 + gain K' (eqm K K') * eqm K K') :=
  h.back_eqm ▸ h.reverse.2

/-- `g' * X = g * G`. -/
theorem gain_mul_swap : gain K (eqm K' K) * eqm K' K = gain K' (eqm K K') * eqm K K' := by
  have := h.eqm_pos
  --> this : 0 < eqm K K'
  have := h.gain_pos
  --> this : 0 < gain K' (eqm K K')
  rw [h.gain_swap, h.eqm_swap]
  --> ⊢ eqm K K' / (1 + gain K' (eqm K K') * eqm K K') * (gain K' (eqm K K') * (1 + gain K' (eqm K K') * eqm K K')) = gain K' (eqm K K') * eqm K K'
  field_simp

theorem T_eqm : T K' (eqm K K') = gain K' (eqm K K') ^ 2 * K' (eqm K' K) := by rw [T, h.back_eqm]

theorem tor_eq : tor K (T K') = (gain K' (eqm K K') * eqm K K') ^ 2 * (K (eqm K K') * K' (eqm K' K)) := by
  rw [tor, ← eqm, h.T_eqm]
  --> ⊢ eqm K K' ^ 2 * K (eqm K K') * (gain K' (eqm K K') ^ 2 * K' (eqm K' K)) = …
  ring

/-- `f = g + u`. -/
theorem one_sub_deficit : 1 - deficit K K' = gain K' (eqm K K') + eqm K K' * T K' (eqm K K') := by
  rw [deficit, sub_sub_cancel, h.2.gain_add_eq_sqrt h.eqm_pos.le, h.1.tor_eq h.2.T h.total_pos, eqm]

/-- `f = 1 / g - U`. -/
theorem one_sub_deficit' : 1 - deficit K K' = 1 / gain K' (eqm K K') - eqm K' K * K' (eqm K' K) := by
  rw [h.one_sub_deficit, eq_sub_iff_add_eq, eq_div_iff h.gain_pos.ne', ← h.back_eqm, T, back]
  --> ⊢ (gain K' (eqm K K') + eqm K K' * (gain K' (eqm K K') ^ 2 * K' (gain K' (eqm K K') + gain K' (eqm K K') ^ 2 * eqm K K')) + (gain K' (eqm K K') + gain K' (eqm K K') ^ 2 * eqm K K') * K' (gain K' (eqm K K') + gain K' (eqm K K') ^ 2 * eqm K K')) * gain K' (eqm K K') = 1
  linarith [(h.2.isGain h.eqm_pos.le).2]

theorem share_nonneg : 0 ≤ share K K' := mul_nonneg (sq_nonneg _) (h.2.T_nonneg h.eqm_pos.le)

theorem one_sub_share : 1 - share K K' = eqm K K' ^ 2 * K (eqm K K') := by
  rw [← h.eqm_spec, share]
  --> ⊢ eqm K K' ^ 2 * (K (eqm K K') + T K' (eqm K K')) - eqm K K' ^ 2 * T K' (eqm K K') = eqm K K' ^ 2 * K (eqm K K')
  ring

theorem share_le_one : share K K' ≤ 1 :=
  sub_nonneg.1 (h.one_sub_share ▸ mul_nonneg (sq_nonneg _) (h.1.1 _ h.eqm_pos.le))

/-- `q = g ^ 2 * (1 - p)`. -/
theorem share_swap : share K' K = gain K' (eqm K K') ^ 2 * (1 - share K K') := by
  rw [h.one_sub_share, share, h.symm.T_eqm, ← mul_assoc (gain K' _ ^ 2), ← mul_pow, ← h.gain_mul_swap]
  --> ⊢ eqm K' K ^ 2 * (gain K (eqm K' K) ^ 2 * K (eqm K K')) = (gain K (eqm K' K) * eqm K' K) ^ 2 * K (eqm K K')
  ring

theorem sqrt_share_swap : √(share K' K * (1 - share K K')) = gain K' (eqm K K') * (1 - share K K') := by
  rw [← Real.sqrt_sq (mul_nonneg h.gain_pos.le (sub_nonneg.2 h.share_le_one)), h.share_swap]
  --> ⊢ √(gain K' (eqm K K') ^ 2 * (1 - share K K') * (1 - share K K')) = √((gain K' (eqm K K') * (1 - share K K')) ^ 2)
  congr 1
  --> ⊢ gain K' (eqm K K') ^ 2 * (1 - share K K') * (1 - share K K') = (gain K' (eqm K K') * (1 - share K K')) ^ 2
  ring

/-- `f = √(p * (1 - q)) + √(q * (1 - p))`. -/
theorem sqrt_add_sqrt : √(share K K' * (1 - share K' K)) + √(share K' K * (1 - share K K')) = 1 - deficit K K' := by
  have := h.eqm_pos
  --> this : 0 < eqm K K'
  have := h.gain_pos
  --> this : 0 < gain K' (eqm K K')
  rw [h.sqrt_share_swap, h.symm.sqrt_share_swap, h.symm.one_sub_share, h.gain_swap, h.one_sub_deficit, share, h.T_eqm]
  --> ⊢ eqm K K' / (1 + gain K' (eqm K K') * eqm K K') * (eqm K' K ^ 2 * K' (eqm K' K)) + gain K' (eqm K K') * (1 - eqm K K' ^ 2 * (gain K' (eqm K K') ^ 2 * K' (eqm K' K))) = gain K' (eqm K K') + eqm K K' * (gain K' (eqm K K') ^ 2 * K' (eqm K' K))
  generalize K' (eqm K' K) = y
  --> y : ℝ
  --> ⊢ … * (eqm K' K ^ 2 * y) + gain K' (eqm K K') * (1 - eqm K K' ^ 2 * (gain K' (eqm K K') ^ 2 * y)) = gain K' (eqm K K') + eqm K K' * (gain K' (eqm K K') ^ 2 * y)
  rw [h.eqm_swap]
  --> ⊢ … * ((gain K' (eqm K K') * (1 + gain K' (eqm K K') * eqm K K')) ^ 2 * y) + … = …
  field_simp
  --> ⊢ eqm K K' * gain K' (eqm K K') * (1 + eqm K K' * gain K' (eqm K K')) * y + (1 - eqm K K' ^ 2 * gain K' (eqm K K') ^ 2 * y) = 1 + eqm K K' * gain K' (eqm K K') * y
  ring

theorem rho_eq : rho K K' = √(eqm K K' * eqm K' K) / (1 + gain K' (eqm K K') * eqm K K') := by
  have := h.eqm_pos
  --> this : 0 < eqm K K'
  have := h.gain_pos
  --> this : 0 < gain K' (eqm K K')
  rw [rho, show 1 + 4 * (eqm K K' * eqm K' K) = (1 + 2 * (gain K' (eqm K K') * eqm K K')) ^ 2 by rw [h.eqm_swap]; /-> ⊢ 1 + 4 * (eqm K K' * (gain K' (eqm K K') * (1 + gain K' (eqm K K') * eqm K K'))) = … -/ ring,
    Real.sqrt_sq (by positivity), div_eq_div_iff (by positivity) (by positivity)]
  --> ⊢ 2 * √(eqm K K' * eqm K' K) * (1 + gain K' (eqm K K') * eqm K K') = √(eqm K K' * eqm K' K) * (1 + (1 + 2 * (gain K' (eqm K K') * eqm K K')))
  ring

/-- `σ = g * G / (1 + g * G)`. -/
theorem rho_sq : rho K K' ^ 2 = gain K' (eqm K K') * eqm K K' / (1 + gain K' (eqm K K') * eqm K K') := by
  have := h.eqm_pos
  --> this : 0 < eqm K K'
  have := h.gain_pos
  --> this : 0 < gain K' (eqm K K')
  rw [h.rho_eq, div_pow, h.eqm_swap, Real.sq_sqrt (by positivity)]
  --> ⊢ eqm K K' * (gain K' (eqm K K') * (1 + gain K' (eqm K K') * eqm K K')) / (1 + gain K' (eqm K K') * eqm K K') ^ 2 = …
  field_simp

/-- `σ = g * g'`. -/
theorem rho_sq_eq_mul : rho K K' ^ 2 = gain K' (eqm K K') * gain K (eqm K' K) := by
  rw [h.rho_sq, h.gain_swap, mul_div_assoc]

theorem one_sub_rho_sq : 1 - rho K K' ^ 2 = 1 / (1 + gain K' (eqm K K') * eqm K K') := by
  have := h.eqm_pos
  --> this : 0 < eqm K K'
  have := h.gain_pos
  --> this : 0 < gain K' (eqm K K')
  rw [h.rho_sq]
  --> ⊢ 1 - gain K' (eqm K K') * eqm K K' / (1 + gain K' (eqm K K') * eqm K K') = …
  field_simp
  --> ⊢ 1 + gain K' (eqm K K') * eqm K K' - gain K' (eqm K K') * eqm K K' = 1
  ring

/-- `σ = 1 - g / X`. -/
theorem rho_sq_eq_sub : rho K K' ^ 2 = 1 - gain K' (eqm K K') / eqm K' K := by
  rw [← h.back_eqm, h.2.gain_div_back h.eqm_pos.le, ← h.one_sub_rho_sq, sub_sub_cancel]

theorem rho_div : rho K K' / (1 - rho K K' ^ 2) = √(eqm K K' * eqm K' K) := by
  have := h.eqm_pos
  --> this : 0 < eqm K K'
  have := h.gain_pos
  --> this : 0 < gain K' (eqm K K')
  rw [h.one_sub_rho_sq, h.rho_eq]
  --> ⊢ √(eqm K K' * eqm K' K) / (1 + gain K' (eqm K K') * eqm K K') / (1 / (1 + gain K' (eqm K K') * eqm K K')) = √(eqm K K' * eqm K' K)
  field_simp

theorem rho_sq_div : rho K K' ^ 2 / (1 - rho K K' ^ 2) = gain K' (eqm K K') * eqm K K' := by
  have := h.eqm_pos
  --> this : 0 < eqm K K'
  have := h.gain_pos
  --> this : 0 < gain K' (eqm K K')
  rw [h.one_sub_rho_sq, h.rho_sq]
  --> ⊢ gain K' (eqm K K') * eqm K K' / (1 + gain K' (eqm K K') * eqm K K') / (1 / (1 + gain K' (eqm K K') * eqm K K')) = gain K' (eqm K K') * eqm K K'
  field_simp

/-- `u = σ * U`. -/
theorem mul_T_eqm : eqm K K' * T K' (eqm K K') = rho K K' ^ 2 * (eqm K' K * K' (eqm K' K)) := by
  rw [h.2.mul_T_eq h.eqm_pos.le, h.back_eqm, h.rho_sq_eq_sub]

theorem rho_pos : 0 < rho K K' := by
  have := h.eqm_pos
  --> this : 0 < eqm K K'
  have := h.symm.eqm_pos
  --> this : 0 < eqm K' K
  unfold rho
  --> ⊢ 0 < 2 * √(eqm K K' * eqm K' K) / (1 + √(1 + 4 * (eqm K K' * eqm K' K)))
  positivity

end Live

theorem rho_comm (K K' : ℝ → ℝ) : rho K K' = rho K' K := by rw [rho, rho, mul_comm (eqm K K')]

theorem rho_nonneg (K K' : ℝ → ℝ) : 0 ≤ rho K K' := by unfold rho; /-> ⊢ 0 ≤ 2 * √(eqm K K' * eqm K' K) / (1 + √(1 + 4 * (eqm K K' * eqm K' K))) -/ positivity

/-- `rho K K' = rhoOf (eqm K K' * eqm K' K)`. -/
def rhoOf (s : ℝ) : ℝ := 2 * √s / (1 + √(1 + 4 * s))

theorem rho_eq_rhoOf (K K' : ℝ → ℝ) : rho K K' = rhoOf (eqm K K' * eqm K' K) := rfl

theorem rhoOf_lt_one {s : ℝ} (h : 0 ≤ s) : rhoOf s < 1 := by
  rw [rhoOf, div_lt_one (by positivity)]
  --> ⊢ 2 * √s < 1 + √(1 + 4 * s)
  exact lt_add_of_pos_of_le one_pos (Real.le_sqrt_of_sq_le (by linarith [Real.sq_sqrt h]))

theorem rhoOf_mono {s t : ℝ} (h : 0 ≤ s) (l : s ≤ t) : rhoOf s ≤ rhoOf t := by
  rw [rhoOf, rhoOf, div_le_div_iff₀ (by positivity) (by positivity)]
  --> ⊢ 2 * √s * (1 + √(1 + 4 * t)) ≤ 2 * √t * (1 + √(1 + 4 * s))
  have : √(s * (1 + 4 * t)) ≤ √(t * (1 + 4 * s)) := Real.sqrt_le_sqrt (by linarith)
  rw [Real.sqrt_mul h, Real.sqrt_mul (h.trans l)] at this
  --> this : √s * √(1 + 4 * t) ≤ √t * √(1 + 4 * s)
  linarith [Real.sqrt_le_sqrt l]

theorem rho_lt_one (K K' : ℝ → ℝ) : rho K K' < 1 := rhoOf_lt_one (mul_nonneg (eqm_nonneg _ _) (eqm_nonneg _ _))

theorem Live.rho_le_rho (h : Live K K') (hL : Nice L) (hL' : Nice L') (l : ∀ G, 0 ≤ G → K G ≤ L G)
    (l' : ∀ G, 0 ≤ G → K' G ≤ L' G) : rho L L' ≤ rho K K' :=
  rhoOf_mono (mul_nonneg (eqm_nonneg _ _) (eqm_nonneg _ _))
    (mul_le_mul (h.eqm_le_eqm hL hL' l l') (h.symm.eqm_le_eqm hL' hL l' l) (eqm_nonneg _ _) (eqm_nonneg _ _))

theorem tor_T_comm (h : Nice K) (h' : Nice K') : tor K (T K') = tor K' (T K) := by
  by_cases l : Live K K'
  --> l : Live K K'
  · rw [l.tor_eq, l.symm.tor_eq, l.gain_mul_swap, mul_comm (K _)]
  --> l : ¬Live K K'
  · rw [tor, tor, ← eqm, ← eqm, eqm_eq_zero h h' l, eqm_eq_zero h' h (mt .symm l)]
    --> ⊢ 0 ^ 2 * K 0 * T K' 0 = 0 ^ 2 * K' 0 * T K 0
    simp

theorem deficit_comm (h : Nice K) (h' : Nice K') : deficit K K' = deficit K' K := by
  rw [deficit, deficit, tor_T_comm h h']

theorem deficit_nonneg (h : Nice K) (h' : Nice K') : 0 ≤ deficit K K' := by
  simpa [deficit] using h.tor_nonneg h'.T

theorem deficit_le_one (K K' : ℝ → ℝ) : deficit K K' ≤ 1 := by simp [deficit]

theorem deficit_le_add (h : Nice K) (h' : Nice K') (hL : Nice L) (hL' : Nice L') (hδ : 0 ≤ δ)
    (l : ∀ G, 0 ≤ G → K G ≤ L G + δ) (l' : ∀ G, 0 ≤ G → K' G ≤ L' G + δ) :
    deficit K K' ≤ deficit L L' + √(2 * δ) := by
  have e := h.tor_le_add h'.T hL hL'.T hδ hδ l fun G hG => h'.T_le_add hL' hG hδ l'
  --> e : tor K (T K') ≤ tor L (T L') + (δ + δ)
  have : √(1 - tor L (T L')) ≤ √(1 - tor K (T K')) + √(2 * δ) := by
    rw [Real.sqrt_le_left (by positivity), add_sq, Real.sq_sqrt (sub_pos.2 (h.tor_T_lt_one h')).le,
      Real.sq_sqrt (by positivity)]
    --> ⊢ 1 - tor L (T L') ≤ 1 - tor K (T K') + 2 * √(1 - tor K (T K')) * √(2 * δ) + 2 * δ
    linarith [show 0 ≤ √(1 - tor K (T K')) * √(2 * δ) by positivity]
  unfold deficit
  --> ⊢ 1 - √(1 - tor K (T K')) ≤ 1 - √(1 - tor L (T L')) + √(2 * δ)
  linarith

theorem deficit_mono (h : Nice K) (h' : Nice K') (hL : Nice L) (hL' : Nice L')
    (l : ∀ G, 0 ≤ G → K G ≤ L G) (l' : ∀ G, 0 ≤ G → K' G ≤ L' G) : deficit K K' ≤ deficit L L' := by
  simpa using deficit_le_add h h' hL hL' le_rfl (by simpa using l) (by simpa using l')

/-! ### The messages of the model -/

variable {M : Multiset (ℝ → ℝ)}

@[simp] theorem model_Δ : (model ε).Δ = 40 := rfl
@[simp] theorem model_top : (model ε).top = Ktop := rfl
@[simp] theorem Ktop_apply : Ktop G = 40 := rfl

theorem step_of_lt (h : M.card < 40) : (model ε).step M = fun G => ε + (M.map fun K => T K G).sum := if_pos h

theorem step_of_le (h : 40 ≤ M.card) : (model ε).step M = Ktop := if_neg h.not_gt

theorem nice_step (hε : 0 ≤ ε) (h : ∀ K ∈ M, Nice K) : Nice ((model ε).step M) := by
  rcases lt_or_ge M.card 40 with c | c
  --> c : M.card < 40
  · exact step_of_lt c ▸ (Nice.const hε).fun_add (.multiset_sum fun K hK => (h K hK).T)
  --> c : 40 ≤ M.card
  · exact step_of_le c ▸ .top

theorem nice_of_mem_supp (hε : 0 ≤ ε) {r : ℕ} (h : K ∈ ((model ε).law r).supp) : Nice K := by
  induction r generalizing K with
  --> h : K ∈ ((model ε).law 0).supp
  | zero => exact (Auto.mem_supp_law_zero _).1 h ▸ .top
  | succ r ih =>
    --> ih : ∀ {K : ℝ → ℝ}, K ∈ ((model ε).law r).supp → Nice K;  h : K ∈ ((model ε).law (r + 1)).supp
    obtain ⟨M, hM, rfl⟩ := (Auto.mem_supp_law_succ _).1 h
    --> M : Multiset (ℝ → ℝ);  hM : ∀ a ∈ M, a ∈ ((model ε).law r).supp
    --> h : (model ε).step M ∈ ((model ε).law (r + 1)).supp  ⊢ Nice ((model ε).step M)
    exact nice_step hε fun K hK => ih (hM K hK)

theorem sum_T_nonneg (h : ∀ K ∈ M, Nice K) (hG : 0 ≤ G) : 0 ≤ (M.map fun K => T K G).sum :=
  (Nice.multiset_sum fun K hK => (h K hK).T).1 G hG

theorem sum_T_le_card (h : ∀ K ∈ M, Nice K) (hG : 0 ≤ G) : (M.map fun K => T K G).sum ≤ M.card := by
  simpa using Multiset.sum_map_le_sum_map _ (fun _ => 1) fun K hK => ((h K hK).T_lt_one hG).le

theorem step_le_of_lt (h : ∀ K ∈ M, Nice K) (c : M.card < 40) (hG : 0 ≤ G) : (model ε).step M G ≤ ε + 39 := by
  have : (M.card : ℝ) ≤ 39 := by exact_mod_cast Nat.le_of_lt_succ c
  rw [step_of_lt c]
  --> ⊢ (fun G => ε + (Multiset.map (fun K => T K G) M).sum) G ≤ ε + 39
  linarith [sum_T_le_card h hG]

theorem step_eq_top_iff (hε : ε < 1) (h : ∀ K ∈ M, Nice K) : (model ε).step M = Ktop ↔ 40 ≤ M.card := by
  refine ⟨fun e => not_lt.1 fun c => ?_, step_of_le⟩
  --> e : (model ε).step M = Ktop;  c : M.card < 40  ⊢ False
  have := step_le_of_lt (ε := ε) h c le_rfl
  --> this : (model ε).step M 0 ≤ ε + 39
  rw [e, Ktop_apply] at this
  --> this : 40 ≤ ε + 39
  linarith

theorem step_mem_Icc (hε : ε ≤ 1) (h : ∀ K ∈ M, Nice K) (hG : 0 ≤ G) : (model ε).step M G ∈ Set.Icc ε 40 := by
  rcases lt_or_ge M.card 40 with c | c
  --> c : M.card < 40
  · exact ⟨by simpa [step_of_lt c] using sum_T_nonneg h hG, by linarith [step_le_of_lt (ε := ε) h c hG]⟩
  --> c : 40 ≤ M.card
  · rw [step_of_le c, Ktop_apply]
    --> ⊢ 40 ∈ Set.Icc ε 40
    exact ⟨by linarith, le_rfl⟩

theorem mem_Icc_of_mem_supp (hε : 0 ≤ ε) (h1 : ε ≤ 1) {r : ℕ} (h : K ∈ ((model ε).law r).supp) (hG : 0 ≤ G) :
    K G ∈ Set.Icc ε 40 := by
  cases r with
  | zero =>
    --> h : K ∈ ((model ε).law 0).supp
    rw [(Auto.mem_supp_law_zero _).1 h, model_top, Ktop_apply]
    --> ⊢ 40 ∈ Set.Icc ε 40
    exact ⟨by linarith, le_rfl⟩
  | succ r =>
    --> h : K ∈ ((model ε).law (r + 1)).supp
    obtain ⟨M, hM, rfl⟩ := (Auto.mem_supp_law_succ _).1 h
    --> M : Multiset (ℝ → ℝ);  hM : ∀ a ∈ M, a ∈ ((model ε).law r).supp
    --> h : (model ε).step M ∈ ((model ε).law (r + 1)).supp  ⊢ (model ε).step M G ∈ Set.Icc ε 40
    exact step_mem_Icc h1 (fun K hK => nice_of_mem_supp hε (hM K hK)) hG

end MC.Model

end
end

section -- Model.Couple


/-! Couplings, and the dependence of `meanDeficit` on `ε` and `R`. -/

noncomputable section
namespace MC.Model
open Finset Filter Topology

section
variable {α β γ ζ : Type} {r r' : α → β → Prop} {s : γ → ζ → Prop} {μ : Law α} {ν : Law β}

/-- `μ` and `ν` can be coupled inside the relation `r`, in dual form. -/
def Dom (r : α → β → Prop) (μ : Law α) (ν : Law β) : Prop :=
  ∀ f g, (∀ a ∈ μ.supp, ∀ b ∈ ν.supp, r a b → f a ≤ g b) → μ f ≤ ν g

namespace Dom

protected theorem mono (h : Dom r μ ν) (l : ∀ a ∈ μ.supp, ∀ b ∈ ν.supp, r a b → r' a b) : Dom r' μ ν :=
  fun f g e => h f g fun a ha b hb c => e a ha b hb (l a ha b hb c)

protected theorem refl (μ : Law α) : Dom Eq μ μ := fun _ _ e => μ.E_mono fun a ha => e a ha a ha rfl

protected theorem flip (h : Dom r μ ν) : Dom (fun b a => r a b) ν μ := fun f g e => by
  --> ⊢ ν f ≤ μ g
  simpa [Law.E_neg] using h (fun a => -g a) (fun b => -f b) fun a ha b hb c => neg_le_neg (e b hb a ha c)

protected theorem eq (h : Dom r μ ν) {f g} (e : ∀ a ∈ μ.supp, ∀ b ∈ ν.supp, r a b → f a = g b) : μ f = ν g :=
  le_antisymm (h f g fun a ha b hb c => (e a ha b hb c).le) (h.flip g f fun b hb a ha c => (e a ha b hb c).ge)

theorem of_forall (hμ : μ.mass = 1) (hν : ν.mass = 1) (h : ∀ a ∈ μ.supp, ∀ b ∈ ν.supp, r a b) : Dom r μ ν :=
  fun f g e => by
    --> ⊢ μ f ≤ ν g
    simpa [hμ, hν] using μ.E_le_const fun a ha => ν.const_le_E fun b hb => e a ha b hb (h a ha b hb)

protected theorem pure {a b} (h : r a b) : Dom r (.pure a) (.pure b) := fun _ _ e => e a (by simp) b (by simp) h

protected theorem bind (h : Dom r μ ν) {κ : α → Law γ} {τ : β → Law ζ}
    (l : ∀ a ∈ μ.supp, ∀ b ∈ ν.supp, r a b → Dom s (κ a) (τ b)) : Dom s (μ.bind κ) (ν.bind τ) :=
  fun f g e => h _ _ fun a ha b hb c => l a ha b hb c f g fun x hx y hy =>
    e x (Law.mem_supp_bind.2 ⟨a, ha, hx⟩) y (Law.mem_supp_bind.2 ⟨b, hb, hy⟩)

protected theorem map (h : Dom r μ ν) {u : α → γ} {v : β → ζ}
    (l : ∀ a ∈ μ.supp, ∀ b ∈ ν.supp, r a b → s (u a) (v b)) : Dom s (μ.map u) (ν.map v) :=
  h.bind fun a ha b hb c => .pure (l a ha b hb c)

protected theorem iid (h : Dom r μ ν) : ∀ N, Dom (Multiset.Rel r) (μ.iid N) (ν.iid N)
  | 0 => .pure .zero
  | N + 1 => h.bind fun _ _ _ _ c => (h.iid N).map fun _ _ _ _ => .cons c

protected theorem poi (h : Dom r μ ν) (Δ : ℕ) : Dom (Multiset.Rel r) (μ.poi Δ) (ν.poi Δ) :=
  (Dom.refl _).bind fun N _ _ _ c => c ▸ h.iid N

protected theorem next {A : Auto α} {B : Auto β} (h : Dom r μ ν) (hΔ : A.Δ = B.Δ) (top : r' A.top B.top)
    (step : ∀ (M : Multiset α) (M' : Multiset β), (∀ a ∈ M, a ∈ μ.supp) → (∀ b ∈ M', b ∈ ν.supp) → M.Rel r M' →
      r' (A.step M) (B.step M')) : Dom r' (A.next μ) (B.next ν) := fun f g e => by
  --> ⊢ (A.next μ) f ≤ (B.next ν) g
  rw [A.next_apply, B.next_apply, hΔ]
  --> ⊢ ((μ.poi B.Δ) fun M => f (A.step M)) + poiTail B.Δ * f A.top ≤ ((ν.poi B.Δ) fun M => g (B.step M)) + poiTail B.Δ * g B.top
  refine add_le_add (h.poi _ _ _ fun M hM M' hM' c => ?_) (mul_le_mul_of_nonneg_left
    (e _ (A.mem_supp_next.2 (.inr rfl)) _ (B.mem_supp_next.2 (.inr rfl)) top) (poiTail_pos _).le)
  --> M : Multiset α;  hM : M ∈ (μ.poi B.Δ).supp;  M' : Multiset β;  hM' : M' ∈ (ν.poi B.Δ).supp
  --> c : Multiset.Rel r M M'  ⊢ f (A.step M) ≤ g (B.step M')
  rw [Law.mem_supp_poi] at hM hM'
  --> hM : M.card < B.Δ ∧ ∀ a ∈ M, a ∈ μ.supp;  hM' : M'.card < B.Δ ∧ ∀ a ∈ M', a ∈ ν.supp
  exact e _ (A.mem_supp_next.2 (.inl ⟨M, hΔ ▸ hM.1, hM.2, rfl⟩)) _ (B.mem_supp_next.2 (.inl ⟨M', hM'.1, hM'.2, rfl⟩))
    (step M M' hM.2 hM'.2 c)

end Dom
end

variable {ε ε' δ δ' : ℝ} {M M' : Multiset (ℝ → ℝ)} {R R' : ℕ}

/-- `K ≤ L + δ` on the half-line. -/
def LeAdd (δ : ℝ) (K L : ℝ → ℝ) : Prop := ∀ G, 0 ≤ G → K G ≤ L G + δ

theorem leAdd_zero {K L : ℝ → ℝ} : LeAdd 0 K L ↔ ∀ G, 0 ≤ G → K G ≤ L G := by simp [LeAdd]

theorem step_leAdd (h : ∀ K ∈ M, Nice K) (h' : ∀ K ∈ M', Nice K) (hδ : 0 ≤ δ) (hδ' : 0 ≤ δ')
    (l : ε + 40 * δ ≤ ε' + δ') (r : M.Rel (LeAdd δ) M') : LeAdd δ' ((model ε).step M) ((model ε').step M') := by
  intro G hG
  --> G : ℝ;  hG : 0 ≤ G  ⊢ (model ε).step M G ≤ (model ε').step M' G + δ'
  have e := Multiset.card_eq_card_of_rel r
  --> e : M.card = M'.card
  rcases lt_or_ge M.card 40 with c | c
  --> c : M.card < 40
  · have : (M.map fun K => T K G).sum ≤ (M'.map fun K => T K G + δ).sum :=
      Multiset.sum_le_sum_of_rel_le (Multiset.rel_map.2 (r.mono fun K hK L hL => (h K hK).T_le_add (h' L hL) hG hδ))
    simp only [Multiset.sum_map_add, Multiset.map_const', Multiset.sum_replicate, nsmul_eq_mul, ← e] at this
    --> this : (Multiset.map (fun K => T K G) M).sum ≤ (Multiset.map (fun K => T K G) M').sum + ↑M.card * δ
    rw [step_of_lt c, step_of_lt (e ▸ c)]
    --> ⊢ (fun G => ε + (Multiset.map (fun K => T K G) M).sum) G ≤ (fun G => ε' + (Multiset.map (fun K => T K G) M').sum) G + δ'
    linarith [mul_le_mul_of_nonneg_right (show (M.card : ℝ) ≤ 40 by exact_mod_cast c.le) hδ]
  --> c : 40 ≤ M.card
  · simpa [step_of_le c, step_of_le (e ▸ c)]

theorem dom_succ (hε : 0 ≤ ε) (h1 : ε ≤ 1) : ∀ R, Dom (LeAdd 0) ((model ε).law (R + 1)) ((model ε).law R)
  | 0 => .of_forall (by simp) (by simp) fun K hK L hL G hG => by
    --> ⊢ K G ≤ L G + 0
    simpa [(Auto.mem_supp_law_zero _).1 hL] using (mem_Icc_of_mem_supp hε h1 hK hG).2
  | R + 1 => (dom_succ hε h1 R).next rfl (by simp [LeAdd]) fun M M' h h' =>
    step_leAdd (fun K e => nice_of_mem_supp hε (h K e)) (fun K e => nice_of_mem_supp hε (h' K e)) le_rfl le_rfl (by simp)

theorem dom_eps (hε : 0 ≤ ε) (hε' : 0 ≤ ε') (hδ : 0 ≤ δ) (l : ε ≤ ε' + δ) :
    ∀ R : ℕ, Dom (LeAdd (41 ^ R * δ)) ((model ε).law R) ((model ε').law R)
  | 0 => .pure (by simp [LeAdd, hδ])
  | R + 1 => (dom_eps hε hε' hδ l R).next rfl (by simp [LeAdd, hδ]) fun M M' h h' =>
    step_leAdd (fun K e => nice_of_mem_supp hε (h K e)) (fun K e => nice_of_mem_supp hε' (h' K e))
      (by positivity) (by positivity) (by
        --> ⊢ ε + 40 * (41 ^ R * δ) ≤ ε' + 41 ^ (R + 1) * δ
        rw [pow_succ]
        --> ⊢ ε + 40 * (41 ^ R * δ) ≤ ε' + 41 ^ R * 41 * δ
        linarith [le_mul_of_one_le_left hδ (one_le_pow₀ (n := R) (show (1 : ℝ) ≤ 41 by norm_num))])

theorem meanDeficit_le_of_dom (hε : 0 ≤ ε) (hε' : 0 ≤ ε') (hδ : 0 ≤ δ)
    (h : Dom (LeAdd δ) ((model ε).law R) ((model ε').law R')) : meanDeficit ε R ≤ meanDeficit ε' R' + √(2 * δ) := by
  simpa [Law.E_add, Law.E_const, meanDeficit] using h _ _ fun K hK L hL l => h _ _ fun K' hK' L' hL' =>
    deficit_le_add (nice_of_mem_supp hε hK) (nice_of_mem_supp hε hK') (nice_of_mem_supp hε' hL)
      (nice_of_mem_supp hε' hL') hδ l

theorem meanDeficit_anti (hε : 0 ≤ ε) (h1 : ε ≤ 1) : Antitone (meanDeficit ε) :=
  antitone_nat_of_succ_le fun R => by simpa using meanDeficit_le_of_dom hε hε le_rfl (dom_succ hε h1 R)

theorem meanDeficit_le_add (hε : 0 ≤ ε) (hε' : 0 ≤ ε') (hδ : 0 ≤ δ) (l : ε ≤ ε' + δ) (R : ℕ) :
    meanDeficit ε R ≤ meanDeficit ε' R + √(2 * (41 ^ R * δ)) :=
  meanDeficit_le_of_dom hε hε' (by positivity) (dom_eps hε hε' hδ l R)

theorem meanDeficit_mono (hε : 0 ≤ ε) (l : ε ≤ ε') (R : ℕ) : meanDeficit ε R ≤ meanDeficit ε' R := by
  simpa using meanDeficit_le_add hε (hε.trans l) le_rfl (by simpa) R

theorem meanDeficit_nonneg (hε : 0 ≤ ε) (R : ℕ) : 0 ≤ meanDeficit ε R :=
  Law.E_nonneg _ fun _ h => Law.E_nonneg _ fun _ h' => deficit_nonneg (nice_of_mem_supp hε h) (nice_of_mem_supp hε h')

open Classical in
/-- The indicator of the top message. -/
def isTop (K : ℝ → ℝ) : ℝ := if K = Ktop then 1 else 0

theorem isTop_nonneg (K : ℝ → ℝ) : 0 ≤ isTop K := by unfold isTop; /-> ⊢ 0 ≤ if K = Ktop then 1 else 0 -/ positivity

theorem law_isTop (hε : 0 ≤ ε) (h1 : ε < 1) (R : ℕ) : (model ε).law (R + 1) isTop = poiTail 40 := by
  rw [Auto.law_succ_apply, Law.E_congr (g := fun _ => 0)]
  --> ⊢ ((((model ε).law R).poi (model ε).Δ) fun x => 0) + poiTail (model ε).Δ * isTop (model ε).top = poiTail 40
  · simp [isTop]
  --> ⊢ ∀ a ∈ (((model ε).law R).poi (model ε).Δ).supp, isTop ((model ε).step a) = 0
  · intro M hM
    --> M : Multiset (ℝ → ℝ);  hM : M ∈ (((model ε).law R).poi (model ε).Δ).supp
    --> ⊢ isTop ((model ε).step M) = 0
    rw [Law.mem_supp_poi] at hM
    --> hM : M.card < (model ε).Δ ∧ ∀ a ∈ M, a ∈ ((model ε).law R).supp
    exact if_neg (mt (step_eq_top_iff h1 fun K e => nice_of_mem_supp hε (hM.2 K e)).1 hM.1.not_ge)

theorem poiTail_le_two_mul {N : ℕ} (h : 7 ≤ N) : poiTail N ≤ 2 * poiW N := by
  have h : (7 : ℝ) ≤ N := by exact_mod_cast h
  have b := Complex.exp_bound' (x := (4 : ℝ)) (n := N) (by
    --> ⊢ ‖↑4‖ / ↑N.succ ≤ 1 / 2
    rw [div_le_iff₀ (by positivity)]
    --> ⊢ ‖↑4‖ ≤ 1 / 2 * ↑N.succ
    norm_num
    --> ⊢ 4 ≤ 1 / 2 * (↑N + 1)
    linarith)
  --> b : ‖Complex.exp ↑4 - ∑ m ∈ range N, ↑4 ^ m / ↑m.factorial‖ ≤ ‖↑4‖ ^ N / ↑N.factorial * 2
  have b : |Real.exp 4 - ∑ m ∈ range N, (4 : ℝ) ^ m / m.factorial| ≤ 4 ^ N / N.factorial * 2 := by
    rw [← Real.norm_eq_abs, ← Complex.norm_real]
    --> ⊢ ‖↑(Real.exp 4 - ∑ m ∈ range N, 4 ^ m / ↑m.factorial)‖ ≤ 4 ^ N / ↑N.factorial * 2
    simpa using b
  have e : Real.exp (-4) * Real.exp 4 = 1 := by simp [← Real.exp_add]
  simp only [poiTail, poiW, mul_div_assoc, ← mul_sum]
  --> ⊢ 1 - Real.exp (-4) * ∑ i ∈ range N, 4 ^ i / ↑i.factorial ≤ 2 * (Real.exp (-4) * (4 ^ N / ↑N.factorial))
  linarith [mul_le_mul_of_nonneg_left (le_of_abs_le b) (Real.exp_pos (-4)).le]

theorem poiTail_le : poiTail 40 ≤ 6e-26 := by
  have : Real.exp (-4) ≤ 0.37 ^ 4 := by
    rw [show (-4 : ℝ) = (4 : ℕ) * -1 by norm_num, Real.exp_nat_mul]
    --> ⊢ Real.exp (-1) ^ 4 ≤ 0.37 ^ 4
    gcongr
    --> ⊢ Real.exp (-1) ≤ 0.37
    exact Real.exp_neg_one_lt_d9.le.trans (by norm_num)
  grw [poiTail_le_two_mul (by norm_num), poiW, this]
  --> ⊢ 2 * (0.37 ^ 4 * 4 ^ 40 / ↑(Nat.factorial 40)) ≤ 6e-26
  norm_num [Nat.factorial]

end MC.Model

end
end

section -- Model.Vertex


/-! On any graph the messages converge, and each vertex has a price that nearly fits all its edges. -/

noncomputable section
namespace MC.Model
open Finset Problem Filter Topology

variable (ε : ℝ) {n : ℕ} (G : Edges n) (R : ℕ) {x : ℝ}

/-- The messages of round `R` are at most this multiple of those of round `R + 1`. -/
def lam : ℝ := 1 + 40 / ε * (1 - ε / 40) ^ R

/-- The total demand at a vertex. -/
def total (i : Fin n) (x : ℝ) : ℝ := ε + ∑ h ∈ inc G i, T ((model ε).out G R (rev h)) x

variable {ε}

local notation "msg" => Auto.out (model ε) G

theorem out_succ_of_lt {h : HE n} (c : #(sib G h) < 40) : msg (R + 1) h x = ε + ∑ h' ∈ sib G h, T (msg R (rev h')) x := by
  rw [Auto.out, step_of_lt (by simpa)]
  --> ⊢ (fun G_1 => ε + (Multiset.map (fun K => T K G_1) (Multiset.map (fun h' => msg R (rev h')) (sib G h).val)).sum) x = …
  simp

theorem out_succ_of_le {h : HE n} (c : 40 ≤ #(sib G h)) : msg (R + 1) h = Ktop := step_of_le (by simpa)

theorem total_vtx {h : HE n} (c : #(sib G h) < 40) : total ε G R (vtx G h) x = msg (R + 1) h x + T (msg R (rev h)) x := by
  rw [total, sum_inc_vtx, out_succ_of_lt G R c]
  --> ⊢ ε + (T (msg R (rev h)) x + ∑ h' ∈ sib G h, T (msg R (rev h')) x) = ε + ∑ h' ∈ sib G h, T (msg R (rev h')) x + T (msg R (rev h)) x
  ring

variable (hε : ε ∈ Set.Ioo 0 1)
include hε

theorem one_le_lam : 1 ≤ lam ε R := by
  have := hε.1
  --> this : 0 < ε
  have : 0 ≤ 1 - ε / 40 := by linarith [hε.2]
  exact le_add_of_nonneg_right (by positivity)

theorem tendsto_lam : Tendsto (lam ε) atTop (𝓝 1) := by
  unfold lam
  --> ⊢ Tendsto (fun R => 1 + 40 / ε * (1 - ε / 40) ^ R) atTop (𝓝 1)
  simpa using ((tendsto_pow_atTop_nhds_zero_of_lt_one (r := 1 - ε / 40) (by linarith [hε.2])
    (by linarith [hε.1])).const_mul (40 / ε)).const_add 1

theorem nice_out (h : HE n) : Nice (msg R h) := nice_of_mem_supp hε.1.le (Auto.out_mem_supp _ G R h)

theorem out_mem_Icc (h : HE n) (hx : 0 ≤ x) : msg R h x ∈ Set.Icc ε 40 :=
  mem_Icc_of_mem_supp hε.1.le hε.2.le (Auto.out_mem_supp _ G R h) hx

theorem live_out (h : HE n) : Live (msg R h) (msg R (rev h)) :=
  ⟨nice_out G R hε _, nice_out G R hε _, .inl (hε.1.trans_le (out_mem_Icc G R hε h zero_le_one).1)⟩

theorem out_ne_top_iff {h : HE n} : msg (R + 1) h ≠ Ktop ↔ #(sib G h) < 40 := by
  rw [Ne, Auto.out, step_eq_top_iff hε.2 (Multiset.forall_mem_map_iff.2 fun _ _ => nice_out G R hε _)]
  --> ⊢ ¬40 ≤ (Multiset.map (fun x => msg R (rev x)) (sib G h).val).card ↔ #(sib G h) < 40
  simp

theorem out_succ_le (h : HE n) (x : ℝ) (hx : 0 ≤ x) : msg (R + 1) h x ≤ msg R h x := by
  induction R generalizing h x with
  --> ⊢ msg (0 + 1) h x ≤ msg 0 h x
  | zero => exact (out_mem_Icc G _ hε h hx).2
  | succ R ih =>
    --> ih : ∀ (h : HE n) (x : ℝ), 0 ≤ x → msg (R + 1) h x ≤ msg R h x
    --> ⊢ msg (R + 1 + 1) h x ≤ msg (R + 1) h x
    rcases lt_or_ge #(sib G h) 40 with c | c
    --> c : #(sib G h) < 40
    · rw [out_succ_of_lt G _ c, out_succ_of_lt G _ c]
      --> ⊢ ε + ∑ h' ∈ sib G h, T (msg (R + 1) (rev h')) x ≤ ε + ∑ h' ∈ sib G h, T (msg R (rev h')) x
      gcongr
      --> h' : HE n;  a✝ : h' ∈ sib G h  ⊢ T (msg (R + 1) (rev h')) x ≤ T (msg R (rev h')) x
      exact (nice_out G _ hε _).T_mono (nice_out G _ hε _) hx (ih _)
    --> c : 40 ≤ #(sib G h)
    · rw [out_succ_of_le G _ c, out_succ_of_le G _ c]

theorem out_le_mul (h : HE n) (x : ℝ) (hx : 0 ≤ x) : msg R h x ≤ lam ε R * msg (R + 1) h x := by
  have h0 := hε.1
  --> h0 : 0 < ε
  induction R generalizing h x with
  | zero =>
    --> ⊢ msg 0 h x ≤ lam ε 0 * msg (0 + 1) h x
    refine le_trans ?_ (mul_le_mul_of_nonneg_left (out_mem_Icc G _ hε h hx).1 (zero_le_one.trans (one_le_lam 0 hε)))
    --> ⊢ msg 0 h x ≤ lam ε 0 * ε
    simp [Auto.out, lam, add_mul, h0.le, h0.ne']
  | succ R ih =>
    --> ih : ∀ (h : HE n) (x : ℝ), 0 ≤ x → msg R h x ≤ lam ε R * msg (R + 1) h x
    --> ⊢ msg (R + 1) h x ≤ lam ε (R + 1) * msg (R + 1 + 1) h x
    rcases lt_or_ge #(sib G h) 40 with c | c
    --> c : #(sib G h) < 40
    · have b := (out_mem_Icc G (R + 1 + 1) hε h hx).2
      --> b : msg (R + 1 + 1) h x ≤ 40
      have l := one_le_lam R hε
      --> l : 1 ≤ lam ε R
      have s := sum_le_sum (s := sib G h) fun h' _ => (nice_out G _ hε _).T_le_mul (nice_out G _ hε _) hx l (ih (rev h'))
      --> s : ∑ i ∈ sib G h, T (msg R (rev i)) x ≤ ∑ i ∈ sib G h, lam ε R * T (msg (R + 1) (rev i)) x
      rw [← mul_sum] at s
      --> s : ∑ i ∈ sib G h, T (msg R (rev i)) x ≤ lam ε R * ∑ i ∈ sib G h, T (msg (R + 1) (rev i)) x
      rw [out_succ_of_lt G _ c] at b
      --> b : ε + ∑ h' ∈ sib G h, T (msg (R + 1) (rev h')) x ≤ 40
      rw [out_succ_of_lt G _ c, out_succ_of_lt G _ c,
        show lam ε (R + 1) = 1 + (lam ε R - 1) * (1 - ε / 40) by unfold lam; /-> ⊢ 1 + 40 / ε * (1 - ε / 40) ^ (R + 1) = 1 + (1 + 40 / ε * (1 - ε / 40) ^ R - 1) * (1 - ε / 40) -/ ring]
      --> ⊢ ε + ∑ h' ∈ sib G h, T (msg R (rev h')) x ≤ (1 + (lam ε R - 1) * (1 - ε / 40)) * (ε + ∑ h' ∈ sib G h, T (msg (R + 1) (rev h')) x)
      linarith [mul_le_mul_of_nonneg_left b (mul_nonneg (sub_nonneg.2 l) h0.le)]
    --> c : 40 ≤ #(sib G h)
    · simpa [out_succ_of_le G _ c] using one_le_lam _ hε

theorem nice_total (i : Fin n) : Nice (total ε G R i) :=
  (Nice.const hε.1.le).fun_add (.multiset_sum fun _ _ => (nice_out G R hε _).T)

theorem le_total_apply (i : Fin n) (hx : 0 ≤ x) : ε ≤ total ε G R i x :=
  le_add_of_nonneg_right (sum_nonneg fun _ _ => (nice_out G R hε _).T_nonneg hx)

theorem total_pos (i : Fin n) : 0 < total ε G R i 1 := hε.1.trans_le (le_total_apply G R hε i zero_le_one)

theorem root_total_pos (i : Fin n) : 0 < root (total ε G R i) := (nice_total G R hε i).root_pos (total_pos G R hε i)

theorem root_total_spec (i : Fin n) : root (total ε G R i) ^ 2 * total ε G R i (root (total ε G R i)) = 1 :=
  (nice_total G R hε i).root_spec (total_pos G R hε i)

theorem mul_root_total_le (i : Fin n) : ε * root (total ε G R i) ≤ √ε := by
  refine Real.le_sqrt_of_sq_le ?_
  --> ⊢ (ε * root (total ε G R i)) ^ 2 ≤ ε
  have := hε.1
  --> this : 0 < ε
  have := mul_le_mul_of_nonneg_left (le_total_apply G R hε i (root_nonneg (total ε G R i))) (sq_nonneg (root (total ε G R i)))
  --> this : root (total ε G R i) ^ 2 * ε ≤ root (total ε G R i) ^ 2 * total ε G R i (root (total ε G R i))
  rw [root_total_spec G R hε] at this
  --> this : root (total ε G R i) ^ 2 * ε ≤ 1
  linarith [mul_le_mul_of_nonneg_left this hε.1.le]

theorem le_root_total {i : Fin n} (c : #(inc G i) ≤ 40) : 1 / 7 ≤ root (total ε G R i) := by
  have c : (#(inc G i) : ℝ) ≤ 40 := by exact_mod_cast c
  have := sum_le_card_nsmul (inc G i) _ 1 fun h _ => ((nice_out G R hε (rev h)).T_lt_one (G := 1 / 7) (by norm_num)).le
  --> this : ∑ h ∈ inc G i, T (msg R (rev h)) (1 / 7) ≤ #(inc G i) • 1
  rw [nsmul_one] at this
  --> this : ∑ h ∈ inc G i, T (msg R (rev h)) (1 / 7) ≤ ↑(#(inc G i))
  rw [(nice_total G R hε i).le_root_iff (total_pos G R hε i) (by norm_num), total]
  --> ⊢ (1 / 7) ^ 2 * (ε + ∑ h ∈ inc G i, T (msg R (rev h)) (1 / 7)) ≤ 1
  linarith [hε.2]

variable {h : HE n} (c : #(sib G h) < 40)
include c

theorem root_total_le_eqm : root (total ε G R (vtx G h)) ≤ eqm (msg (R + 1) h) (msg (R + 1) (rev h)) := by
  have l := live_out G (R + 1) hε h
  --> l : Live (msg (R + 1) h) (msg (R + 1) (rev h))
  refine l.nice.root_le_root l.total_pos (nice_total G R hε _) ?_
  --> ⊢ (msg (R + 1) h + T (msg (R + 1) (rev h))) (root (msg (R + 1) h + T (msg (R + 1) (rev h)))) ≤ total ε G R (vtx G h) (root (msg (R + 1) h + T (msg (R + 1) (rev h))))
  rw [total_vtx G R c]
  --> ⊢ … ≤ msg (R + 1) h … + T (msg R (rev h)) (root (msg (R + 1) h + T (msg (R + 1) (rev h))))
  exact add_le_add le_rfl (l.2.T_mono (nice_out G R hε _) (root_nonneg _) (out_succ_le G R hε _))

theorem eqm_le_root_total : eqm (msg (R + 1) h) (msg (R + 1) (rev h)) ≤ lam ε R * root (total ε G R (vtx G h)) := by
  have l := live_out G (R + 1) hε h
  --> l : Live (msg (R + 1) h) (msg (R + 1) (rev h))
  have m := one_le_lam R hε
  --> m : 1 ≤ lam ε R
  refine (nice_total G R hε _).root_le_mul (total_pos G R hε _) l.nice m ?_
  --> ⊢ total ε G R (vtx G h) (root (total ε G R (vtx G h))) ≤ lam ε R * (msg (R + 1) h + T (msg (R + 1) (rev h))) (root (total ε G R (vtx G h)))
  rw [total_vtx G R c, Pi.add_apply, mul_add]
  --> ⊢ msg (R + 1) h (root (total ε G R (vtx G h))) + T (msg R (rev h)) (root (total ε G R (vtx G h))) ≤ lam ε R * msg (R + 1) h (root (total ε G R (vtx G h))) + lam ε R * T (msg (R + 1) (rev h)) (root (total ε G R (vtx G h)))
  exact add_le_add (le_mul_of_one_le_left (l.1.1 _ (root_nonneg _)) m)
    ((nice_out G R hε _).T_le_mul l.2 (root_nonneg _) m (out_le_mul G R hε _))

theorem share_out_le : share (msg (R + 1) h) (msg (R + 1) (rev h)) ≤
    root (total ε G R (vtx G h)) ^ 2 * T (msg R (rev h)) (root (total ε G R (vtx G h))) := by
  have l := live_out G (R + 1) hε h
  --> l : Live (msg (R + 1) h) (msg (R + 1) (rev h))
  have e := root_total_spec G R hε (vtx G h)
  --> e : root (total ε G R (vtx G h)) ^ 2 * total ε G R (vtx G h) (root (total ε G R (vtx G h))) = 1
  rw [total_vtx G R c] at e
  --> e : root (total ε G R (vtx G h)) ^ 2 * (msg (R + 1) h (root (total ε G R (vtx G h))) + T (msg R (rev h)) (root (total ε G R (vtx G h)))) = 1
  linarith [l.one_sub_share, l.1.sq_mono (root_nonneg _) (root_total_le_eqm G R hε c)]

end MC.Model

end
end

section -- Model.Limit


/-! From bounds with high probability to bounds on `value`. -/

noncomputable section
namespace MC.Model
open Finset Problem Filter Topology
open scoped BigOperators

variable {n : ℕ} {c : ℝ}

theorem abs_dot_le {v : Fin n → Fin n → ℝ} (h : ∀ i, ∑ k, v i k ^ 2 = 1) (i j) : |∑ k, v i k * v j k| ≤ 1 := by
  simpa [h] using sum_mul_sq_le_sq_mul_sq univ (v i) (v j)

theorem best_le_of_forall {G : Edges n} (h : ∀ v : Fin n → Fin n → ℝ, (∀ i, ∑ k, v i k ^ 2 = 1) → cut G v ≤ c) :
    best G ≤ c :=
  csSup_le ⟨_, fun i k => if i = k then 1 else 0, by simp, rfl⟩ (Set.forall_mem_image.2 fun v => h v)

theorem best_le (G : Edges n) : best G ≤ 2 * n :=
  best_le_of_forall fun v h => (sum_le_sum (g := fun _ => 1) fun e _ => by
    --> ⊢ (1 - ∑ k, v (G e).1 k * v (G e).2 k) / 2 ≤ 1
    linarith [neg_le_of_abs_le (abs_dot_le h (G e).1 (G e).2)]).trans (by simp)

theorem best_nonneg (G : Edges n) : 0 ≤ best G :=
  Real.sSup_nonneg <| Set.forall_mem_image.2 fun v h => sum_nonneg fun e _ => by
    --> ⊢ 0 ≤ (1 - ∑ k, v (G e).1 k * v (G e).2 k) / 2
    linarith [le_of_abs_le (abs_dot_le h (G e).1 (G e).2)]

theorem meanBest_bddAbove : IsBoundedUnder (· ≤ ·) atTop fun n : ℕ => meanBest n / n :=
  isBoundedUnder_of ⟨2, fun n => div_le_of_le_mul₀ n.cast_nonneg zero_le_two (expect_le univ_nonempty fun G _ => best_le G)⟩

theorem meanBest_bddBelow : IsBoundedUnder (· ≥ ·) atTop fun n : ℕ => meanBest n / n :=
  isBoundedUnder_of ⟨0, fun n => div_nonneg (expect_nonneg fun G _ => best_nonneg G) n.cast_nonneg⟩

theorem expect_le_add_Pr (f g : Edges n → ℝ) (h : ∀ G, f G ≤ g G + c) :
    𝔼 G, f G ≤ 𝔼 G, g G + c * Pr fun G => ¬f G ≤ g G := by
  rw [Pr, mul_expect, ← expect_add_distrib]
  --> ⊢ 𝔼 G, f G ≤ 𝔼 i, (g i + c * if ¬f i ≤ g i then 1 else 0)
  exact expect_le_expect fun G _ => by split_ifs <;> simp_all

theorem le_value_of_whp (h : Whp fun n G => c * n ≤ best G) : c ≤ value := by
  have t := (Tendsto.const_mul c h).const_sub c
  --> t : Tendsto (fun x => c - c * Pr fun G => ¬(fun n G => c * ↑n ≤ best G) x G) atTop (𝓝 (c - c * 0))
  rw [mul_zero, sub_zero] at t
  --> t : Tendsto (fun x => c - c * Pr fun G => ¬(fun n G => c * ↑n ≤ best G) x G) atTop (𝓝 c)
  refine t.limsup_eq.ge.trans (limsup_le_limsup ?_ t.isCoboundedUnder_le meanBest_bddAbove)
  --> ⊢ (fun x => c - c * Pr fun G => ¬(fun n G => c * ↑n ≤ best G) x G) ≤ᶠ[atTop] fun n => meanBest n / ↑n
  filter_upwards [eventually_gt_atTop 0] with n hn
  --> n : ℕ;  hn : 0 < n  ⊢ (c - c * Pr fun G => ¬c * ↑n ≤ best G) ≤ meanBest n / ↑n
  have := expect_le_add_Pr (c := c * n) (fun _ : Edges n => c * n) best fun G => by linarith [best_nonneg G]
  --> this : 𝔼 G, c * ↑n ≤ 𝔼 G, best G + c * ↑n * Pr fun G => ¬c * ↑n ≤ best G
  rw [expect_const univ_nonempty] at this
  --> this : c * ↑n ≤ 𝔼 G, best G + c * ↑n * Pr fun G => ¬c * ↑n ≤ best G
  rw [le_div_iff₀ (by positivity), meanBest]
  --> ⊢ (c - c * Pr fun G => ¬c * ↑n ≤ best G) * ↑n ≤ 𝔼 G, best G
  linarith

theorem value_le_of_whp (h : Whp fun n G => best G ≤ c * n) : value ≤ c := by
  have t := (Tendsto.const_mul (2 - c) h).const_add c
  --> t : Tendsto (fun x => c + (2 - c) * Pr fun G => ¬(fun n G => best G ≤ c * ↑n) x G) atTop (𝓝 (c + (2 - c) * 0))
  rw [mul_zero, add_zero] at t
  --> t : Tendsto (fun x => c + (2 - c) * Pr fun G => ¬(fun n G => best G ≤ c * ↑n) x G) atTop (𝓝 c)
  refine le_trans (limsup_le_limsup ?_ meanBest_bddBelow.isCoboundedUnder_le t.isBoundedUnder_le) t.limsup_eq.le
  --> ⊢ (fun n => meanBest n / ↑n) ≤ᶠ[atTop] fun x => c + (2 - c) * Pr fun G => ¬(fun n G => best G ≤ c * ↑n) x G
  filter_upwards [eventually_gt_atTop 0] with n hn
  --> n : ℕ;  hn : 0 < n  ⊢ meanBest n / ↑n ≤ c + (2 - c) * Pr fun G => ¬best G ≤ c * ↑n
  have := expect_le_add_Pr (c := (2 - c) * n) best (fun _ : Edges n => c * n) fun G => by linarith [best_le G]
  --> this : 𝔼 G, best G ≤ 𝔼 G, c * ↑n + (2 - c) * ↑n * Pr fun G => ¬best G ≤ c * ↑n
  rw [expect_const univ_nonempty] at this
  --> this : 𝔼 G, best G ≤ c * ↑n + (2 - c) * ↑n * Pr fun G => ¬best G ≤ c * ↑n
  rw [div_le_iff₀ (by positivity), meanBest]
  --> ⊢ 𝔼 G, best G ≤ (c + (2 - c) * Pr fun G => ¬best G ≤ c * ↑n) * ↑n
  linarith

end MC.Model

end
end

section -- Model.Lower




/-! The lower bound. -/

noncomputable section
namespace MC.Model
open Finset Problem Filter Topology

open Classical in
/-- The shares, switched off at vertices of large degree. -/
def cutShare (K K' : ℝ → ℝ) : ℝ := if K = Ktop then 0 else share K K'

variable {K K' : ℝ → ℝ} {ε : ℝ}

theorem Live.cutShare_mem (l : Live K K') : cutShare K K' ∈ Set.Icc 0 (share K K') := by
  unfold cutShare
  --> ⊢ (if K = Ktop then 0 else share K K') ∈ Set.Icc 0 (share K K')
  split_ifs <;> simp [l.share_nonneg]

theorem Live.sqrt_share_le (l : Live K K') :
    √(share K K' * (1 - share K' K)) ≤ √(cutShare K K' * (1 - cutShare K' K)) + isTop K := by
  rw [cutShare, isTop]
  --> ⊢ √(share K K' * (1 - share K' K)) ≤ √((if K = Ktop then 0 else share K K') * (1 - cutShare K' K)) + if K = Ktop then 1 else 0
  split_ifs
  --> h✝ : K = Ktop  ⊢ √(share K K' * (1 - share K' K)) ≤ √(0 * (1 - cutShare K' K)) + 1
  · simpa using mul_le_one₀ l.share_le_one (sub_nonneg.2 l.symm.share_le_one) (sub_le_self 1 l.symm.share_nonneg)
  --> h✝ : ¬K = Ktop  ⊢ √(share K K' * (1 - share K' K)) ≤ √(share K K' * (1 - cutShare K' K)) + 0
  · rw [add_zero]
    --> ⊢ √(share K K' * (1 - share K' K)) ≤ √(share K K' * (1 - cutShare K' K))
    exact Real.sqrt_le_sqrt (mul_le_mul_of_nonneg_left (sub_le_sub_left l.symm.cutShare_mem.2 1) l.share_nonneg)

section
variable {n : ℕ} (G : Edges n) (R : ℕ) (hε : ε ∈ Set.Ioo 0 1)
include hε

theorem sum_cutShare_le (i : Fin n) :
    ∑ h ∈ inc G i, cutShare ((model ε).out G (R + 1) h) ((model ε).out G (R + 1) (rev h)) ≤ 1 := by
  rw [← root_total_spec G R hε i, total, mul_add, mul_sum]
  --> ⊢ … ≤ root (total ε G R i) ^ 2 * ε + ∑ i_1 ∈ inc G i, root (total ε G R i) ^ 2 * T ((model ε).out G R (rev i_1)) (root (total ε G R i))
  refine le_add_of_nonneg_of_le (mul_nonneg (sq_nonneg _) hε.1.le) (sum_le_sum fun h hh => ?_)
  --> h : HE n;  hh : h ∈ inc G i
  --> ⊢ … ≤ root (total ε G R i) ^ 2 * T ((model ε).out G R (rev h)) (root (total ε G R i))
  rw [cutShare, ← mem_inc.1 hh]
  --> ⊢ (if (model ε).out G (R + 1) h = Ktop then 0 else share ((model ε).out G (R + 1) h) ((model ε).out G (R + 1) (rev h))) ≤ root (total ε G R (vtx G h)) ^ 2 * T ((model ε).out G R (rev h)) (root (total ε G R (vtx G h)))
  split_ifs with c
  --> c : (model ε).out G (R + 1) h = Ktop
  --> ⊢ 0 ≤ root (total ε G R (vtx G h)) ^ 2 * T ((model ε).out G R (rev h)) (root (total ε G R (vtx G h)))
  · exact mul_nonneg (sq_nonneg _) ((nice_out G R hε _).T_nonneg (root_nonneg _))
  --> c : ¬(model ε).out G (R + 1) h = Ktop
  --> ⊢ share ((model ε).out G (R + 1) h) ((model ε).out G (R + 1) (rev h)) ≤ root (total ε G R (vtx G h)) ^ 2 * T ((model ε).out G R (rev h)) (root (total ε G R (vtx G h)))
  · exact share_out_le G R hε ((out_ne_top_iff G R hε).1 c)

end

theorem sum_le_sum_sqrt {n : ℕ} (m : HE n → ℝ → ℝ) (l : ∀ h, Live (m h) (m (rev h))) :
    ∑ h, (1 - deficit (m h) (m (rev h)) - 2 * isTop (m h)) ≤
      2 * ∑ h, √(cutShare (m h) (m (rev h)) * (1 - cutShare (m (rev h)) (m h))) := by
  have a := sum_le_sum (s := univ) fun h _ => (l h).sqrt_share_le
  --> a : ∑ i, √(share (m i) (m (rev i)) * (1 - share (m (rev i)) (m i))) ≤ ∑ i, (√(cutShare (m i) (m (rev i)) * (1 - cutShare (m (rev i)) (m i))) + isTop (m i))
  have b := sum_rev fun h => √(share (m h) (m (rev h)) * (1 - share (m (rev h)) (m h)))
  --> b : ∑ h, √(share (m (rev h)) (m (rev (rev h))) * (1 - share (m (rev (rev h))) (m (rev h)))) = ∑ h, √(share (m h) (m (rev h)) * (1 - share (m (rev h)) (m h)))
  simp only [← (l _).sqrt_add_sqrt, sum_sub_distrib, sum_add_distrib, ← mul_sum, rev_rev] at a b ⊢
  --> a : … ≤ ∑ x, √(cutShare (m x) (m (rev x)) * (1 - cutShare (m (rev x)) (m x))) + ∑ x, isTop (m x)
  --> b : ∑ x, √(share (m (rev x)) (m x) * (1 - share (m x) (m (rev x)))) = …
  --> ⊢ ∑ x, √(share (m x) (m (rev x)) * (1 - share (m (rev x)) (m x))) + ∑ x, √(share (m (rev x)) (m x) * (1 - share (m x) (m (rev x)))) - 2 * ∑ i, isTop (m i) ≤ …
  linarith

theorem lower_eps (tree : TreeStmt) (loc : LocalStmt) (primal : PrimalStmt) (R : ℕ) (hε : ε ∈ Set.Ioo 0 1) :
    2 - meanDeficit ε (R + 1) - 2 * poiTail 40 - 3 * ε ≤ value := by
  obtain ⟨L, hL⟩ := primal ε hε.1
  --> L : ℕ
  --> hL : ∀ (n : ℕ) (G : Edges n) (p : HE n → ℝ), (∀ (h : HE n), 0 ≤ p h) → (∀ (i : Fin n), ∑ h ∈ inc G i, p h ≤ 1) → ↑n + (∑ h, √(p h * (1 - p (rev h)))) / 2 - ε * ↑n - ↑(#(nonTree G L)) ≤ best G
  refine le_value_of_whp <| ((tree L ε hε.1).and
    (loc _ (model ε) (R + 1) (fun K K' => 1 - deficit K K' - 2 * isTop K) ε hε.1)).mono fun n G ⟨a, b⟩ => ?_
  --> n : ℕ;  G : Edges n
  --> x✝ : ↑(#(nonTree G L)) ≤ ε * ↑n ∧ |∑ h, (1 - deficit ((model ε).out G (R + 1) h) ((model ε).out G (R + 1) (rev h)) - 2 * isTop ((model ε).out G (R + 1) h)) - 4 * ↑n * ((model ε).law (R + 1)) fun x => ((model ε).law (R + 1)) fun x' => 1 - deficit x x' - 2 * isTop x| ≤ ε * ↑n
  --> a : ↑(#(nonTree G L)) ≤ ε * ↑n
  --> b : |∑ h, (1 - deficit ((model ε).out G (R + 1) h) ((model ε).out G (R + 1) (rev h)) - 2 * isTop ((model ε).out G (R + 1) h)) - 4 * ↑n * ((model ε).law (R + 1)) fun x => ((model ε).law (R + 1)) fun x' => 1 - deficit x x' - 2 * isTop x| ≤ ε * ↑n
  --> ⊢ (2 - meanDeficit ε (R + 1) - 2 * poiTail 40 - 3 * ε) * ↑n ≤ best G
  have c := hL n G _ (fun h => (live_out G (R + 1) hε h).cutShare_mem.1) (sum_cutShare_le G R hε)
  --> c : ↑n + (∑ h, √(cutShare ((model ε).out G (R + 1) h) ((model ε).out G (R + 1) (rev h)) * (1 - cutShare ((model ε).out G (R + 1) (rev h)) ((model ε).out G (R + 1) (rev (rev h)))))) / 2 - ε * ↑n - ↑(#(nonTree G L)) ≤ best G
  simp only [rev_rev] at c
  --> c : ↑n + (∑ x, √(cutShare ((model ε).out G (R + 1) x) ((model ε).out G (R + 1) (rev x)) * (1 - cutShare ((model ε).out G (R + 1) (rev x)) ((model ε).out G (R + 1) x)))) / 2 - ε * ↑n - ↑(#(nonTree G L)) ≤ best G
  simp only [Law.E_sub, Law.E_const, Auto.mass_law, mul_one, Law.E_const_mul, law_isTop hε.1.le hε.2] at b
  --> b : |… - 4 * ↑n * ((1 - ((model ε).law (R + 1)) fun a => ((model ε).law (R + 1)) (deficit a)) - 2 * poiTail 40)| ≤ ε * ↑n
  rw [meanDeficit]
  --> ⊢ ((2 - ((model ε).law (R + 1)) fun K => ((model ε).law (R + 1)) fun K' => deficit K K') - 2 * poiTail 40 - 3 * ε) * ↑n ≤ best G
  linarith [sum_le_sum_sqrt _ (live_out G (R + 1) hε), neg_le_of_abs_le b, mul_nonneg hε.1.le n.cast_nonneg]

theorem lowerStmt (tree : TreeStmt) (loc : LocalStmt) (primal : PrimalStmt) : LowerStmt := by
  intro R
  --> R : ℕ  ⊢ 2 - meanDeficit 0 R - 1e-24 ≤ value
  have t : ContinuousAt (fun ε => √(2 * (41 ^ R * ε)) + 3 * ε) 0 := by fun_prop
  obtain ⟨ε, h0, h, h1⟩ :=
    ((t.eventually (gt_mem_nhds (a := 1e-25) (by norm_num))).and (gt_mem_nhds one_pos)).exists_gt
  --> ε : ℝ;  h0 : 0 < ε;  h : √(2 * (41 ^ R * ε)) + 3 * ε < 1e-25;  h1 : ε < 1
  linarith [lower_eps tree loc primal R ⟨h0, h1⟩, meanDeficit_anti h0.le h1.le R.le_succ, poiTail_le,
    meanDeficit_le_add h0.le le_rfl h0.le (by simp) R]

end MC.Model

end
end

section -- Top.TheoryLower





namespace MC.Top

theorem lower : LowerStmt := Model.lowerStmt Local.treeStmt Local.localStmt Primal.primalStmt

end MC.Top

end

section -- Sem.Spec


/-! What a numerical certificate says (NUMERICS.md). `s = 1` bounds messages from below, `s = -1` from above. -/

noncomputable section
namespace MC.Sem
open Finset

variable {α β : Type}

/-- The integral of a complex function. -/
def EC (μ : Law α) (f : α → ℂ) : ℂ := ∑ a ∈ μ.supp, μ.wt a * f a

/-- The moments of an independent sum. -/
def bconv (x y : ℕ → ℂ) (n : ℕ) : ℂ := ∑ i ∈ range (n + 1), n.choose i * (x i * y (n - i))

/-- The curve `Ξ` bounds the message `K`. -/
def Bounds (s ρ : ℝ) (K : ℝ → ℝ) (Ξ : ℂ → ℂ) : Prop :=
  ∀ x : ℝ, |x| < ρ → -1 / 2 ≤ x → 0 ≤ s * (K ((1 + 2 * x) / (1 - x)) - (1 - x) * (Ξ x).re)

structure Node where
  (ρ d mass : ℝ)
  c : ℂ → ℂ
  N : ℕ
  M : ℕ → ℂ → ℂ
  r : ℕ → ℝ
  /-- The radius of the tube at `w` is `min (D w) d`. -/
  D : ℂ → ℝ

namespace Node
variable (v : Node)

structure WF : Prop where
  ρ_pos : 0 < v.ρ
  ρ_lt : v.ρ < 1
  d_nonneg : 0 ≤ v.d
  r_pos : ∀ n < v.N, 0 < v.r n
  cont : ∀ n, Continuous (v.M n)
  M_high : ∀ n w, v.N ≤ n → v.M n w = 0
  r_high : ∀ n, v.N ≤ n → v.r n = v.mass * v.d ^ n
  D_nonneg : ∀ w, 0 ≤ v.D w

/-- The curve is in the node. -/
structure Curve (Ξ : ℂ → ℂ) : Prop where
  holo : DifferentiableOn ℂ Ξ (Metric.ball 0 v.ρ)
  real : ∀ x : ℝ, |x| < v.ρ → (Ξ x).im = 0
  tube : ∀ w, ‖w‖ < v.ρ → ‖Ξ w - v.c w‖ ≤ min (v.D w) v.d

/-- The sequence `m` is `l`-enclosed at `w`. -/
def Mom (l : ℝ) (w : ℂ) (m : ℕ → ℂ) : Prop := ∀ n, ‖m n‖ ≤ v.mass * v.d ^ n ∧ ‖m n - v.M n w‖ ≤ l * v.r n

/-- The law of curves is `l`-enclosed. `Encl.toMom` covers `N ≤ n` too. -/
structure Encl (l : ℝ) (μ : Law (ℂ → ℂ)) : Prop where
  curve : ∀ Ξ ∈ μ.supp, v.Curve Ξ
  mass : μ.mass = v.mass
  mom : ∀ w, ‖w‖ < v.ρ → ∀ n < v.N, ‖EC μ (fun Ξ => (Ξ w - v.c w) ^ n) - v.M n w‖ ≤ l * v.r n

/-- The law of curves `Ξ` with marks `H` is enclosed. -/
structure MEncl (μ : Law α) (Ξ H : α → ℂ → ℂ) (B : α → ℝ) : Prop where
  curve : ∀ a ∈ μ.supp, v.Curve (Ξ a)
  holo : ∀ a ∈ μ.supp, DifferentiableOn ℂ (H a) (Metric.ball 0 v.ρ)
  bound : ∀ a ∈ μ.supp, ∀ w, ‖w‖ < v.ρ → ‖deriv (H a) w‖ ≤ B a
  mass : μ B ≤ v.mass
  mom : ∀ w, ‖w‖ < v.ρ → ∀ n < v.N, ‖EC μ (fun a => deriv (H a) w * (Ξ a w - v.c w) ^ n) - v.M n w‖ ≤ v.r n

/-- The node scaled down to the mass `m`. -/
def scale (m : ℝ) : Node := { v with mass := m, r := fun n => v.r n + (v.mass - m) * v.d ^ n }

end Node

structure ScalarOK (v : Node) : Prop where
  c : ∀ w, v.c w = 0
  N : v.N = 1
  mom : ∀ w, ‖w‖ < v.ρ → ‖v.mass - v.M 0 w‖ ≤ v.r 0

/-- §4: the node `v` has the terms `(a k, b k)`. -/
structure SumOK (v : Node) (nt : ℕ) (a b : ℕ → Node) : Prop where
  ρ : ∀ k < nt, v.ρ ≤ (a k).ρ ∧ v.ρ ≤ (b k).ρ
  d : ∀ k < nt, ∀ w, ‖w‖ < v.ρ → ‖(a k).c w + (b k).c w - v.c w‖ + (a k).D w + (b k).D w ≤ min (v.D w) v.d
  mom : ∀ l, 1 ≤ l → ∀ w, ‖w‖ < v.ρ → ∀ x y : ℕ → ℕ → ℂ,
    (∀ k < nt, (a k).Mom l w (x k)) → (∀ k < nt, (b k).Mom l w (y k)) → ∀ n < v.N,
    ‖∑ k ∈ range nt, bconv (bconv (x k) (y k)) (fun i => ((a k).c w + (b k).c w - v.c w) ^ i) n - v.M n w‖ ≤ l * v.r n

/-- §5: the kind `κ` comes from the group `γ`. -/
def PushOK (s : ℝ) (γ κ : Node) : Prop := ∃ Φ : (ℂ → ℂ) → ℂ → ℂ,
  (∀ Ξ, γ.Curve Ξ → κ.Curve (Φ Ξ) ∧ ∀ K, Nice K → Bounds s γ.ρ K Ξ → Bounds s κ.ρ (T K) (Φ Ξ)) ∧
  ∀ l, 1 ≤ l → ∀ μ, (γ.scale κ.mass).Encl l μ → ∀ w, ‖w‖ < κ.ρ → ∀ n < κ.N,
    ‖EC μ (fun Ξ => (Φ Ξ w - κ.c w) ^ n) - κ.M n w‖ ≤ l * (0.999999 * κ.r n)

/-- The value `H` of a mark at `x` suits the value `ξ` of the curve. -/
def Suits (s x ξ H : ℝ) : Prop := 0 ≤ 1 - H ∧ 0 ≤ s * ((1 - H) ^ 2 - 1 + ξ * (1 - x) - (ξ * (1 + 2 * x)) ^ 2)

/-- §6: `v` is a mark of the bundle `b`, and `val = h_v - s e_v`. -/
def MarkOK (s : ℝ) (b v : Node) (val : ℝ) : Prop := v.ρ ≤ b.ρ ∧ ∀ μ, b.Encl 1 μ →
  ∃ H B, v.MEncl μ (fun ξ => ξ) H B ∧ (∀ ξ ∈ μ.supp, ∀ x : ℝ, |x| < v.ρ → Suits s x (ξ x).re (H ξ x).re) ∧
    0 ≤ s * (μ (fun ξ => (H ξ 0).re) - val)

/-- §7: `val` is the lower (`s = 1`) or upper (`s = -1`) end for `E [H x - H 0]`. -/
def ReadOK (s : ℝ) (v : Node) (val : ℝ) : Prop := ∀ (α : Type) (μ : Law α) Ξ H B, v.MEncl μ Ξ H B →
  ∃ x : α → ℝ, (∀ a ∈ μ.supp, |x a| < v.ρ ∧ -1 / 2 < x a ∧ 0 ≤ s * ((1 + 2 * x a) ^ 2 * (Ξ a (x a)).re - (1 - x a))) ∧
    0 ≤ s * (μ (fun a => (H a (x a) - H a 0).re) - val)

/-- The weight `w_n` of the dead siblings of `n` live children. -/
def deadW (dead : ℝ) (n : ℕ) : ℝ := ∑ N ∈ range 40, poiW N * N.choose n * dead ^ (N - n)

structure Cert where
  (s ξ0 : ℝ)
  (nk v1 v2 v3 V T : ℕ)
  node : ℕ → Node
  (idx use nt : ℕ → ℕ)
  (ta tb : ℕ → ℕ → ℕ)
  /-- `mass t v` for `t ≤ T` and `v < v2 + nk`. For a kind this is `pm`. -/
  mass : ℕ → ℕ → ℝ
  dead : ℕ → ℝ
  /-- The `val` of a mark, and of a read. -/
  (markVal readVal : ℕ → ℝ)

namespace Cert
variable (C : Cert)

/-- The terms of the nodes in `[lo, hi)` have distinct `(key, b)`. -/
def Distinct (lo hi : ℕ) (key : ℕ → ℕ → ℕ) : Prop :=
  ∀ v, lo ≤ v → v < hi → ∀ k < C.nt v, ∀ v', lo ≤ v' → v' < hi → ∀ k' < C.nt v',
    key v k = key v' k' → C.tb v k = C.tb v' k' → v = v' ∧ k = k'

/-- The bundle of a mark. -/
def bun (v : ℕ) : ℕ := v - (C.v2 - 40)

structure Wiring : Prop where
  sizes : 0 < C.nk ∧ C.nk + 40 ≤ C.v1 ∧ C.v1 ≤ C.v2 ∧ C.v3 + 40 = C.v1 + C.v2 ∧ C.v3 ≤ C.V
  unit : C.idx C.nk = 0
  bundle : ∀ v, C.nk + 40 ≤ v → v < C.v1 → ∀ k < C.nt v, C.ta v k = C.nk ∧ C.tb v k < C.nk
  level : ∀ v, C.v1 ≤ v → v < C.v2 → 0 < C.idx v ∧ C.idx v < 40
  state : ∀ v, C.v1 ≤ v → v < C.v2 → ∀ k < C.nt v, (C.ta v k = C.nk ∨ C.v1 ≤ C.ta v k) ∧ C.ta v k < v ∧
    C.idx (C.ta v k) + 1 = C.idx v ∧ C.nk + 40 ≤ C.tb v k ∧ C.tb v k < C.v1 ∧ C.idx (C.tb v k) = C.use (C.ta v k)
  group : ∀ v, C.v2 ≤ v → v < C.v2 + C.nk → ∀ k < C.nt v,
    C.v1 ≤ C.tb v k ∧ C.tb v k < C.v2 ∧ C.ta v k = C.nk + C.idx (C.tb v k)
  read : ∀ v, C.v3 ≤ v → v < C.V → ∀ k < C.nt v, C.v2 ≤ C.ta v k ∧ C.ta v k < C.v2 + C.nk ∧
    C.v2 + C.nk ≤ C.tb v k ∧ C.tb v k < C.v3 ∧ C.idx (C.tb v k) = C.idx (C.bun (C.tb v k)) ∧
    C.idx (C.tb v k) = C.use (C.ta v k)
  bundleKey : C.Distinct (C.nk + 40) C.v1 fun v _ => C.idx v
  stateKey : C.Distinct C.v1 C.v2 C.ta
  groupKey : C.Distinct C.v2 (C.v2 + C.nk) C.ta
  readKey : C.Distinct C.v3 C.V C.ta

structure Masses : Prop where
  nonneg : ∀ t ≤ C.T, ∀ κ < C.nk, 0 ≤ C.mass t κ
  dead : ∀ t ≤ C.T, C.dead t = 1 - ∑ κ ∈ range C.nk, C.mass t κ
  dead_nonneg : ∀ t ≤ C.T, 0 ≤ C.dead t
  unit : ∀ t ≤ C.T, C.mass t C.nk = 1
  scalar : ∀ t ≤ C.T, ∀ n, 0 < n → n < 40 → C.mass t (C.nk + n) = deadW (C.dead t) n
  sum : ∀ t ≤ C.T, ∀ v, C.nk + 40 ≤ v → v < C.v2 + C.nk →
    C.mass t v = ∑ k ∈ range (C.nt v), C.mass t (C.ta v k) * C.mass t (C.tb v k)
  start : ∀ κ, 0 < κ → κ < C.nk → C.mass 0 κ = 0
  next : ∀ t ≤ C.T, ∀ κ, 0 < κ → κ < C.nk → C.mass (min (t + 1) C.T) κ ≤ C.mass t (C.v2 + κ)
  last : ∀ v < C.v2 + C.nk, (C.node v).mass = C.mass C.T v
  read : ∀ v, C.v3 ≤ v → v < C.V →
    (C.node v).mass = ∑ k ∈ range (C.nt v), (C.node (C.ta v k)).mass * (C.node (C.tb v k)).mass

structure OK : Prop where
  wiring : C.Wiring
  masses : C.Masses
  wf : ∀ v < C.V, (C.node v).WF
  zero : (∀ n < (C.node 0).N, n = 0 ∧ ∀ w, ‖(C.node 0).mass - (C.node 0).M 0 w‖ ≤ 0.999999 * (C.node 0).r 0) ∧
    ∀ w, (C.node 0).c w = C.ξ0
  scalar : ∀ n < 40, ScalarOK (C.node (C.nk + n))
  sum : ∀ v, C.nk + 40 ≤ v → v < C.V → v < C.v2 + C.nk ∨ C.v3 ≤ v →
    SumOK (C.node v) (C.nt v) (fun k => C.node (C.ta v k)) fun k => C.node (C.tb v k)
  push : ∀ κ, 0 < κ → κ < C.nk → PushOK C.s (C.node (C.v2 + κ)) (C.node κ)
  mark : ∀ v, C.v2 + C.nk ≤ v → v < C.v3 → C.idx v = C.idx (C.bun v) →
    MarkOK C.s (C.node (C.bun v)) (C.node v) (C.markVal v)
  read : ∀ v, C.v3 ≤ v → v < C.V → ReadOK C.s (C.node v) (C.readVal v)

/-- The sum of `mass a * f b` over the terms of all reads. -/
def readSum (f : ℕ → ℝ) : ℝ := ∑ v ∈ Ico C.v3 C.V, ∑ k ∈ range (C.nt v), (C.node (C.ta v k)).mass * f (C.tb v k)

def total : ℝ := ∑ v ∈ Ico C.v3 C.V, C.readVal v + C.readSum C.markVal

/-- With `OK`, this gives `∀ R, target ≤ meanDeficit 0 R`. -/
structure Below (target : ℝ) : Prop where
  s : C.s = 1
  ξ0 : C.ξ0 ≤ 2 / 15
  start : C.mass 0 0 ≤ 0.84
  next : ∀ t ≤ C.T, C.mass (min (t + 1) C.T) 0 = 0
  result : target ≤ C.total

/-- With `OK`, this gives `∃ R, meanDeficit 0 R ≤ target`. -/
structure Above (target : ℝ) : Prop where
  s : C.s = -1
  ξ0 : 1 ≤ C.ξ0 * (1 - (C.node 0).ρ)
  start : C.mass 0 0 = 1
  next : ∀ t ≤ C.T, C.dead (min (t + 1) C.T) ≤ deadW (C.dead t) 0
  result : C.total + (1 - C.dead C.T) ^ 2 - C.readSum (fun b => (C.node (C.bun b)).mass) ≤ target

end Cert

/-! ### Complex integrals -/

section
variable (μ : Law α) (f g : α → ℂ) (c : ℂ)

theorem EC_re : (EC μ f).re = μ fun a => (f a).re := by simp [EC, Law.E_eq_sum]
theorem EC_im : (EC μ f).im = μ fun a => (f a).im := by simp [EC, Law.E_eq_sum]
theorem EC_ofReal (f : α → ℝ) : EC μ (fun a => f a) = μ f := by simp [EC, Law.E_eq_sum]
theorem EC_const : EC μ (fun _ => c) = μ.mass * c := by simp [EC, Law.mass, Law.E_eq_sum, sum_mul]
theorem EC_add : EC μ (fun a => f a + g a) = EC μ f + EC μ g := by simp only [EC, mul_add, sum_add_distrib]
theorem EC_sub : EC μ (fun a => f a - g a) = EC μ f - EC μ g := by simp only [EC, mul_sub, sum_sub_distrib]
theorem EC_const_mul : EC μ (fun a => c * f a) = c * EC μ f := by simp only [EC, mul_sum, mul_left_comm]
theorem EC_mul_const : EC μ (fun a => f a * c) = EC μ f * c := by simp only [EC, sum_mul, mul_assoc]

theorem EC_sum (s : Finset β) (F : β → α → ℂ) : EC μ (fun a => ∑ k ∈ s, F k a) = ∑ k ∈ s, EC μ (F k) := by
  simp only [EC, mul_sum]
  --> ⊢ ∑ x ∈ μ.supp, ∑ i ∈ s, ↑(μ.wt x) * F i x = ∑ k ∈ s, ∑ a ∈ μ.supp, ↑(μ.wt a) * F k a
  exact sum_comm

theorem EC_map (u : α → β) (f : β → ℂ) : EC (μ.map u) f = EC μ fun a => f (u a) := by
  simp [Complex.ext_iff, EC_re, EC_im]

theorem EC_congr {f g : α → ℂ} (h : ∀ a ∈ μ.supp, f a = g a) : EC μ f = EC μ g :=
  sum_congr rfl fun a ha => by rw [h a ha]

theorem norm_EC_le {f : α → ℂ} {B : α → ℝ} (h : ∀ a ∈ μ.supp, ‖f a‖ ≤ B a) : ‖EC μ f‖ ≤ μ B := by
  rw [Law.E_eq_sum]
  --> ⊢ ‖EC μ f‖ ≤ ∑ a ∈ μ.supp, μ.wt a * B a
  refine norm_sum_le_of_le _ fun a ha => ?_
  --> a : α;  ha : a ∈ μ.supp  ⊢ ‖↑(μ.wt a) * f a‖ ≤ μ.wt a * B a
  rw [norm_mul, Complex.norm_of_nonneg (μ.wt_nonneg a)]
  --> ⊢ μ.wt a * ‖f a‖ ≤ μ.wt a * B a
  exact mul_le_mul_of_nonneg_left (h a ha) (μ.wt_nonneg a)

theorem norm_EC_le_const {f : α → ℂ} {B : ℝ} (h : ∀ a ∈ μ.supp, ‖f a‖ ≤ B) : ‖EC μ f‖ ≤ μ.mass * B :=
  (norm_EC_le μ h).trans_eq (by rw [Law.E_const, mul_comm])

end

namespace Node
variable {v : Node} {l : ℝ} {w : ℂ}

theorem WF.toMom (wf : v.WF) (hl : 1 ≤ l) {m : ℕ → ℂ} (b : ∀ n, ‖m n‖ ≤ v.mass * v.d ^ n)
    (h : ∀ n < v.N, ‖m n - v.M n w‖ ≤ l * v.r n) : v.Mom l w m := by
  refine fun n => ⟨b n, (lt_or_ge n v.N).elim (h n) fun c => ?_⟩
  --> n : ℕ;  c : v.N ≤ n  ⊢ ‖m n - v.M n w‖ ≤ l * v.r n
  rw [wf.M_high n w c, wf.r_high n c, sub_zero]
  --> ⊢ ‖m n‖ ≤ l * (v.mass * v.d ^ n)
  exact (b n).trans (le_mul_of_one_le_left ((norm_nonneg _).trans (b n)) hl)

theorem Curve.near {Ξ} (h : v.Curve Ξ) (w) (hw : ‖w‖ < v.ρ) : ‖Ξ w - v.c w‖ ≤ v.d := (le_min_iff.1 (h.tube w hw)).2

theorem Curve.pow_le {Ξ} (h : v.Curve Ξ) (hw : ‖w‖ < v.ρ) (n : ℕ) : ‖(Ξ w - v.c w) ^ n‖ ≤ v.d ^ n := by
  grw [norm_pow, h.near w hw]

theorem Encl.toMom {μ} (h : v.Encl l μ) (wf : v.WF) (hl : 1 ≤ l) (hw : ‖w‖ < v.ρ) :
    v.Mom l w fun n => EC μ fun Ξ => (Ξ w - v.c w) ^ n :=
  wf.toMom hl (fun n => h.mass ▸ norm_EC_le_const μ fun Ξ e => (h.curve Ξ e).pow_le hw n) (h.mom w hw)

theorem MEncl.toMom {μ : Law α} {Ξ H B} (h : v.MEncl μ Ξ H B) (wf : v.WF) (hw : ‖w‖ < v.ρ) :
    v.Mom 1 w fun n => EC μ fun a => deriv (H a) w * (Ξ a w - v.c w) ^ n := by
  refine wf.toMom le_rfl (fun n => ?_) (by simpa using h.mom w hw)
  --> n : ℕ  ⊢ ‖EC μ fun a => deriv (H a) w * (Ξ a w - v.c w) ^ n‖ ≤ v.mass * v.d ^ n
  have := wf.d_nonneg
  --> this : 0 ≤ v.d
  grw [← h.mass, ← Law.E_mul_const]
  --> ⊢ ‖EC μ fun a => deriv (H a) w * (Ξ a w - v.c w) ^ n‖ ≤ μ fun a => B a * v.d ^ n
  exact norm_EC_le μ fun a e => norm_mul_le_of_le (h.bound a e w hw) ((h.curve a e).pow_le hw n)

end Node
end MC.Sem

end
end

section -- Cx.Spec


/-! What has to be computed for `PushOK`, `MarkOK` and `ReadOK` (NUMERICS.md §5-7). The outer variable is `z`. -/

noncomputable section
namespace MC.Cx
open Finset Polynomial Sem

/-- The polynomial `P (w, ·)`. -/
abbrev slice (P : ℝ[X][X]) (w : ℂ) : ℂ[X] := P.map (aeval w).toRingHom

/-- `‖P‖_R ≤ B`. -/
def L1 (P : ℂ[X]) (R B : ℝ) : Prop := ∀ N, ∑ i ∈ range N, ‖P.coeff i‖ * R ^ i ≤ B

/-- §5(c). -/
def Step (s w g W Y ξ : ℝ) : Prop := 0 ≤ g ∧ -1 / 2 ≤ W ∧
  0 ≤ s * ((1 + 2 * W) * (1 - w) - (1 - W) * (g * (1 - w) + g ^ 2 * (1 + 2 * w))) ∧
  0 ≤ s * (g ^ 2 * ((1 - W) * Y) - ξ * (1 - w)) ∧ 0 ≤ s * (1 - g ^ 2 - ξ * (1 - w + 2 * g * (1 + 2 * w)))

/-- `c` and `M` belong to the group `γ`, and `c'` to the kind `κ`. -/
structure PushHyp (s : ℝ) (γ κ : Node) (R B : ℝ) (c c' : ℝ[X]) (M : ℕ → ℝ[X]) (g W F : ℝ[X][X]) : Prop where
  c_eq : ∀ w, γ.c w = aeval w c
  c'_eq : ∀ w, κ.c w = aeval w c'
  M_eq : ∀ n w, γ.M n w = aeval w (M n)
  lt : γ.d < R
  maps : ∀ w z : ℂ, ‖w‖ ≤ κ.ρ → ‖z‖ ≤ R → ‖(slice W w).eval z‖ < γ.ρ
  near : ∀ w z : ℂ, ‖w‖ < κ.ρ → ‖(slice W w).eval z‖ < γ.ρ → ‖z‖ ≤ min (γ.D ((slice W w).eval z)) γ.d →
    ‖(slice F w).eval z‖ ≤ min (κ.D w) κ.d
  bound : ∀ w : ℂ, ‖w‖ ≤ κ.ρ → L1 (slice F w) R B
  real : ∀ w z : ℝ, |w| ≤ κ.ρ → |z| ≤ γ.d →
    Step s w (g.evalEval w z) (W.evalEval w z) (c.eval (W.evalEval w z) + z) (c'.eval w + F.evalEval w z)
  mom : ∀ l : ℝ, 1 ≤ l → ∀ w : ℂ, ‖w‖ ≤ κ.ρ → ∀ Z : ℕ → ℂ, Z 0 = κ.mass → (∀ p, ‖Z p‖ ≤ κ.mass * γ.d ^ p) →
    (∀ p, 0 < p → ‖Z p - ∑ n ∈ Ico p γ.N, p / n * (aeval (slice W w) (M n)).coeff (n - p)‖ ≤
      l * (∑ n ∈ Ico p γ.N, p / n * ((γ.r n + (γ.mass - κ.mass) * γ.d ^ n) / R ^ (n - p)) +
        κ.mass * (R ^ p * (γ.d / R) ^ γ.N / (1 - γ.d / R)))) →
    ∀ n < κ.N, ‖∑ p ∈ range γ.N, (slice F w ^ n).coeff p * Z p - κ.M n w‖ + κ.mass * B ^ n * (γ.d / R) ^ γ.N ≤
      l * (0.999999 * κ.r n)

/-- `M` belongs to the bundle `b`, and `F`, with `P` rows, to the mark `v`. -/
structure MarkHyp (s : ℝ) (b v : Node) (val B : ℝ) (c : ℝ[X]) (M : ℕ → ℝ[X]) (F : ℝ[X][X]) (P : ℕ) : Prop where
  c_eq : ∀ w, b.c w = aeval w c
  c'_eq : ∀ w, v.c w = aeval w c
  M_eq : ∀ n w, b.M n w = aeval w (M n)
  d : b.d ≤ v.d
  D : b.D = v.D
  lt : v.ρ < b.ρ
  mass : B * b.mass ≤ v.mass
  rows : ∀ p, P ≤ p → F.coeff p = 0
  real : ∀ w z : ℝ, |w| ≤ v.ρ → |z| ≤ b.d → Suits s w (c.eval w + z) (F.evalEval w z)
  bound : ∀ w : ℂ, ‖w‖ ≤ v.ρ →
    ∑ p ∈ range P, b.d ^ p * (‖aeval w (derivative (F.coeff p))‖ + p * ‖aeval w (F.coeff p)‖ / (b.ρ - v.ρ)) ≤ B
  mom : ∀ w : ℂ, ‖w‖ ≤ v.ρ → ∀ x D : ℕ → ℂ, b.Mom 1 w x →
    (∀ n, ‖D n - aeval w (derivative (M n))‖ ≤ b.r n / (b.ρ - v.ρ)) → ∀ n < v.N,
    ‖∑ p ∈ range P, (aeval w (derivative (F.coeff p)) * x (p + n) + p / (p + n) * (aeval w (F.coeff p) * D (p + n))) -
      v.M n w‖ ≤ v.r n
  val : ∀ y : ℝ, |y - ∑ p ∈ range P, (F.coeff p).coeff 0 * (M p).coeff 0| ≤
    ∑ p ∈ range P, |(F.coeff p).coeff 0| * b.r p → 0 ≤ s * (y - val)

/-- `M n` has length `L n`. -/
structure ReadHyp (s : ℝ) (v : Node) (val R : ℝ) (c : ℝ[X]) (M : ℕ → ℝ[X]) (L : ℕ → ℕ) (W : ℝ[X][X]) : Prop where
  c_eq : ∀ w, v.c w = aeval w c
  M_eq : ∀ n w, v.M n w = aeval w (M n)
  len : ∀ n j, L n ≤ j → (M n).coeff j = 0
  lt : v.d < R
  maps : ∀ z, ‖z‖ ≤ R → ‖(slice W 0).eval z‖ < v.ρ
  real : ∀ z : ℝ, |z| ≤ v.d → -1 / 2 < W.evalEval 0 z ∧
    0 ≤ s * ((1 + 2 * W.evalEval 0 z) ^ 2 * (c.eval (W.evalEval 0 z) + z) - (1 - W.evalEval 0 z))
  val : ∀ y : ℝ, ‖y - ∑ n ∈ range v.N, ∑ j ∈ range (L n), (M n).coeff j / (j + 1) * (slice W 0 ^ (j + 1)).coeff n‖ ≤
    v.ρ * (∑ n ∈ range v.N, v.r n / R ^ n + v.mass * (v.d / R) ^ v.N / (1 - v.d / R)) → 0 ≤ s * (y - val)

end MC.Cx

end
end

section -- Cx.Poly


/-! Weighted ℓ¹ bounds for polynomials, and evaluation of bivariate polynomials. -/

noncomputable section
namespace MC.Cx
open Finset Polynomial

theorem eval_eq_sum_of {P : ℂ[X]} {n : ℕ} (h : ∀ i, n ≤ i → P.coeff i = 0) (z : ℂ) :
    P.eval z = ∑ i ∈ range n, P.coeff i * z ^ i := by
  rw [eval_eq_sum]
  --> ⊢ (P.sum fun e a => a * z ^ e) = ∑ i ∈ range n, P.coeff i * z ^ i
  exact sum_eq_of_subset _ (by simp) fun i hi => mem_range.2 (not_le.1 (mt (h i) (mem_support_iff.1 hi)))

theorem aeval_eq_sum_of {P : ℝ[X]} {n : ℕ} (h : ∀ i, n ≤ i → P.coeff i = 0) (w : ℂ) :
    aeval w P = ∑ i ∈ range n, P.coeff i * w ^ i := by
  simpa using eval_eq_sum_of (P := P.map (algebraMap ℝ ℂ)) (n := n) (by simpa) w

theorem slice_coeff (P : ℝ[X][X]) (w i) : (slice P w).coeff i = aeval w (P.coeff i) := coeff_map ..

theorem slice_eval {P : ℝ[X][X]} {n : ℕ} (h : ∀ i, n ≤ i → P.coeff i = 0) (w z : ℂ) :
    (slice P w).eval z = ∑ i ∈ range n, aeval w (P.coeff i) * z ^ i := by
  simpa only [slice_coeff] using eval_eq_sum_of (P := slice P w) (fun i hi => by simp [h i hi]) z

theorem aeval_real (P : ℝ[X]) (w : ℝ) : aeval (w : ℂ) P = ↑(P.eval w) := aeval_algebraMap_apply_eq_algebraMap_eval w P

theorem slice_eval_ofReal (P : ℝ[X][X]) (w z : ℝ) : (slice P w).eval (z : ℂ) = ↑(P.evalEval w z) := by
  induction P using Polynomial.induction_on' with
  --> Q : ℝ[X][X];  hP : eval (↑z) (slice P ↑w) = ↑(evalEval w z P)
  --> hQ : eval (↑z) (slice Q ↑w) = ↑(evalEval w z Q)
  --> ⊢ eval (↑z) (slice (P + Q) ↑w) = ↑(evalEval w z (P + Q))
  | add P Q hP hQ => simp only [Polynomial.map_add, eval_add, evalEval_add, hP, hQ, Complex.ofReal_add]
  --> n : ℕ;  P : ℝ[X]  ⊢ eval (↑z) (slice ((monomial n) P) ↑w) = ↑(evalEval w z ((monomial n) P))
  | monomial n P => simp [evalEval, aeval_real]

theorem analyticAt_slice {E : Type} [NormedAddCommGroup E] [NormedSpace ℂ E] {f g : E → ℂ} {x : E} (P : ℝ[X][X])
    (hf : AnalyticAt ℂ f x) (hg : AnalyticAt ℂ g x) : AnalyticAt ℂ (fun x => (slice P (f x)).eval (g x)) x := by
  simp only [slice_eval (P := P) fun _ => coeff_eq_zero_of_natDegree_lt]
  --> ⊢ AnalyticAt ℂ (fun x => ∑ i ∈ range P.natDegree.succ, (aeval (f x)) (P.coeff i) * g x ^ i) x
  exact Finset.analyticAt_fun_sum _ fun i _ => (hf.aeval_polynomial _).mul (hg.pow i)

namespace L1
variable {P Q : ℂ[X]} {R A B d : ℝ} {z : ℂ}

theorem nonneg (h : L1 P R B) : 0 ≤ B := h 0

protected theorem mono (h : L1 P R A) (l : A ≤ B) : L1 P R B := fun N => (h N).trans l

theorem of_rows (hR : 0 ≤ R) {n : ℕ} {b : ℕ → ℝ} (h : ∀ i, n ≤ i → P.coeff i = 0) (hb : ∀ i < n, ‖P.coeff i‖ ≤ b i) :
    L1 P R (∑ i ∈ range n, b i * R ^ i) := fun N =>
  calc _ ≤ ∑ i ∈ range (n + N), ‖P.coeff i‖ * R ^ i := by gcongr; /-> ⊢ N ≤ n + N -/ omega
    _ = ∑ i ∈ range n, ‖P.coeff i‖ * R ^ i := by simp [sum_range_add, h]
    _ ≤ _ := by gcongr with i hi; /-> i : ℕ;  hi : i ∈ range n  ⊢ ‖P.coeff i‖ ≤ b i -/ exact hb i (mem_range.1 hi)

protected theorem zero : L1 0 R 0 := by simp [L1]

protected theorem C (a : ℂ) : L1 (C a) R ‖a‖ := fun N => by cases N <;> simp [sum_range_succ']

protected theorem one : L1 1 R 1 := by simpa using L1.C 1

protected theorem X (hR : 0 ≤ R) : L1 X R R := fun N => by
  --> ⊢ ∑ i ∈ range N, ‖X.coeff i‖ * R ^ i ≤ R
  rcases N with _ | _ | N <;> simp [sum_range_succ', coeff_X, hR]

protected theorem neg (h : L1 P R A) : L1 (-P) R A := by simpa [L1] using h

protected theorem add (h : L1 P R A) (k : L1 Q R B) (hR : 0 ≤ R) : L1 (P + Q) R (A + B) := fun N => by
  --> ⊢ ∑ i ∈ range N, ‖(P + Q).coeff i‖ * R ^ i ≤ A + B
  grw [← h N, ← k N, ← sum_add_distrib]
  --> ⊢ ∑ i ∈ range N, ‖(P + Q).coeff i‖ * R ^ i ≤ ∑ x ∈ range N, (‖P.coeff x‖ * R ^ x + ‖Q.coeff x‖ * R ^ x)
  exact sum_le_sum fun i _ => by grw [coeff_add, norm_add_le, add_mul]

protected theorem sub (h : L1 P R A) (k : L1 Q R B) (hR : 0 ≤ R) : L1 (P - Q) R (A + B) := h.add k.neg hR

protected theorem mul (h : L1 P R A) (k : L1 Q R B) (hR : 0 ≤ R) : L1 (P * Q) R (A * B) := fun N =>
  calc _ ≤ ∑ n ∈ range N, ∑ i ∈ range (n + 1), ‖P.coeff i‖ * R ^ i * (‖Q.coeff (n - i)‖ * R ^ (n - i)) := by
        refine sum_le_sum fun n _ => ?_
        --> n : ℕ;  x✝ : n ∈ range N
        --> ⊢ ‖(P * Q).coeff n‖ * R ^ n ≤ ∑ i ∈ range (n + 1), ‖P.coeff i‖ * R ^ i * (‖Q.coeff (n - i)‖ * R ^ (n - i))
        grw [coeff_mul, Nat.sum_antidiagonal_eq_sum_range_succ_mk, norm_sum_le, sum_mul]
        --> ⊢ ∑ i ∈ range n.succ, ‖P.coeff (i, n - i).1 * Q.coeff (i, n - i).2‖ * R ^ n ≤ …
        refine sum_le_sum fun i hi => ?_
        --> i : ℕ;  hi : i ∈ range n.succ
        --> ⊢ ‖P.coeff (i, n - i).1 * Q.coeff (i, n - i).2‖ * R ^ n ≤ ‖P.coeff i‖ * R ^ i * (‖Q.coeff (n - i)‖ * R ^ (n - i))
        rw [mul_mul_mul_comm, pow_mul_pow_sub _ (mem_range_succ_iff.1 hi), norm_mul]
    _ ≤ _ := by
        have := k.nonneg
        --> this : 0 ≤ B
        grw [sum_range_diag_flip N fun i j => ‖P.coeff i‖ * R ^ i * (‖Q.coeff j‖ * R ^ j), ← h N, sum_mul]
        --> ⊢ ∑ m ∈ range N, ∑ k ∈ range (N - m), ‖P.coeff m‖ * R ^ m * (‖Q.coeff k‖ * R ^ k) ≤ ∑ i ∈ range N, ‖P.coeff i‖ * R ^ i * B
        exact sum_le_sum fun i _ => by grw [← mul_sum, k _]

protected theorem pow (h : L1 P R A) (hR : 0 ≤ R) : ∀ n, L1 (P ^ n) R (A ^ n)
  | 0 => by simpa using L1.one
  | n + 1 => by simpa only [pow_succ] using (h.pow hR n).mul h hR

protected theorem sum {s : Finset ℕ} {P : ℕ → ℂ[X]} {B : ℕ → ℝ} (h : ∀ i ∈ s, L1 (P i) R (B i)) (hR : 0 ≤ R) :
    L1 (∑ i ∈ s, P i) R (∑ i ∈ s, B i) := by
  induction s using Finset.cons_induction with
  --> h : ∀ i ∈ ∅, L1 (P i) R (B i)  ⊢ L1 (∑ i ∈ ∅, P i) R (∑ i ∈ ∅, B i)
  | empty => exact .zero
  | cons i s _ ih =>
    --> i : ℕ;  h✝ : i ∉ s;  ih : (∀ i ∈ s, L1 (P i) R (B i)) → L1 (∑ i ∈ s, P i) R (∑ i ∈ s, B i)
    --> h : ∀ i_1 ∈ cons i s h✝, L1 (P i_1) R (B i_1)
    --> ⊢ L1 (∑ i ∈ cons i s h✝, P i) R (∑ i ∈ cons i s h✝, B i)
    rw [forall_mem_cons] at h
    --> h : L1 (P i) R (B i) ∧ ∀ x ∈ s, L1 (P x) R (B x)
    simpa only [sum_cons] using h.1.add (ih h.2) hR

theorem eval_le (h : L1 P R B) (hz : ‖z‖ ≤ R) : ‖P.eval z‖ ≤ B := by
  rw [eval_eq_sum_range]
  --> ⊢ ‖∑ i ∈ range (P.natDegree + 1), P.coeff i * z ^ i‖ ≤ B
  exact (norm_sum_le_of_le _ fun i _ => by grw [norm_mul, norm_pow, hz]).trans (h _)

theorem tail (h : L1 P R B) (hz : ‖z‖ ≤ d) (hd : d < R) (N : ℕ) :
    ‖P.eval z - ∑ i ∈ range N, P.coeff i * z ^ i‖ ≤ B * (d / R) ^ N := by
  have h0 := (norm_nonneg z).trans hz
  --> h0 : 0 ≤ d
  have hR := h0.trans_lt hd
  --> hR : 0 < R
  grw [eval_eq_sum_range' (n := N + (P.natDegree + 1)) (by omega), sum_range_add, add_sub_cancel_left,
    ← h (N + (P.natDegree + 1)), sum_range_add _ N, add_mul]
  --> ⊢ ‖∑ x ∈ range (P.natDegree + 1), P.coeff (N + x) * z ^ (N + x)‖ ≤ (∑ x ∈ range N, ‖P.coeff x‖ * R ^ x) * (d / R) ^ N + (∑ x ∈ range (P.natDegree + 1), ‖P.coeff (N + x)‖ * R ^ (N + x)) * (d / R) ^ N
  refine le_add_of_nonneg_of_le (by positivity) ?_
  --> ⊢ ‖∑ x ∈ range (P.natDegree + 1), P.coeff (N + x) * z ^ (N + x)‖ ≤ (∑ x ∈ range (P.natDegree + 1), ‖P.coeff (N + x)‖ * R ^ (N + x)) * (d / R) ^ N
  rw [sum_mul]
  --> ⊢ … ≤ ∑ i ∈ range (P.natDegree + 1), ‖P.coeff (N + i)‖ * R ^ (N + i) * (d / R) ^ N
  refine norm_sum_le_of_le _ fun i _ => ?_
  --> i : ℕ;  x✝ : i ∈ range (P.natDegree + 1)
  --> ⊢ ‖P.coeff (N + i) * z ^ (N + i)‖ ≤ ‖P.coeff (N + i)‖ * R ^ (N + i) * (d / R) ^ N
  grw [norm_mul, norm_pow, hz, pow_add, pow_le_pow_left₀ h0 hd.le i, pow_add, div_pow]
  --> ⊢ ‖P.coeff (N + i)‖ * (d ^ N * R ^ i) ≤ ‖P.coeff (N + i)‖ * (R ^ N * R ^ i) * (d ^ N / R ^ N)
  exact le_of_eq (by field_simp)

end L1
end MC.Cx

end
end

section -- Enc.Row


/-! Polynomials with an error radius (NUMERICS.md §3). A polynomial is a length and a coefficient function.
The formulas here are, up to unfolding, the ones that gen/enc.py writes. -/

noncomputable section
namespace MC.Enc
open Finset

def ev (L : ℕ) (a : ℕ → ℝ) (w : ℂ) : ℂ := ∑ j ∈ range L, a j * w ^ j

def nrm (ρ : ℝ) (L : ℕ) (a : ℕ → ℝ) : ℝ := ∑ j ∈ range L, |a j| * ρ ^ j

/-- `(L, a, r)` is a model of `x` at `w`, when the radius is inflated by `l`. -/
structure Has (w : ℂ) (l : ℝ) (L : ℕ) (a : ℕ → ℝ) (r : ℝ) (x : ℂ) : Prop where
  le : ‖x - ev L a w‖ ≤ l * r

/-- `s m` is the norm of the last `m` coefficients. -/
structure Sfx (ρ : ℝ) (L : ℕ) (b s : ℕ → ℝ) : Prop where
  eq : ∀ m ≤ L, s m = ∑ j ∈ Ico (L - m) L, |b j| * ρ ^ j

def mulCf (La Lb : ℕ) (a b : ℕ → ℝ) (j : ℕ) : ℝ :=
  ∑ t ∈ range (min (j + 1) La - (j + 1 - Lb)), a (j + 1 - Lb + t) * b (j - (j + 1 - Lb + t))

/-- The error from the first `La` coefficients of `a`. -/
def mulRad (ρ : ℝ) (La Lb L : ℕ) (a s : ℕ → ℝ) (rb : ℝ) : ℝ :=
  ∑ t ∈ range La, |a t| * ρ ^ t * (s (Lb - (L - t)) + rb)

variable {w x y : ℂ} {ρ l r ra rb : ℝ} {L La Lb : ℕ} {a b s sa : ℕ → ℝ}

theorem Sfx.of (h0 : s 0 = 0)
    (h : ∀ m, s (m + 1) = if m < L then s m + |b (L - (m + 1))| * ρ ^ (L - (m + 1)) else 0) : Sfx ρ L b s := by
  refine ⟨fun m hm => ?_⟩
  --> m : ℕ;  hm : m ≤ L  ⊢ s m = ∑ j ∈ Ico (L - m) L, |b j| * ρ ^ j
  induction m with
  --> hm : 0 ≤ L  ⊢ s 0 = ∑ j ∈ Ico (L - 0) L, |b j| * ρ ^ j
  | zero => simp [h0]
  | succ m ih =>
    --> ih : m ≤ L → s m = ∑ j ∈ Ico (L - m) L, |b j| * ρ ^ j;  hm : m + 1 ≤ L
    --> ⊢ s (m + 1) = ∑ j ∈ Ico (L - (m + 1)) L, |b j| * ρ ^ j
    rw [h, if_pos (by omega), sum_eq_sum_Ico_succ_bot (by omega), ih (by omega), add_comm]
    --> ⊢ |b (L - (m + 1))| * ρ ^ (L - (m + 1)) + ∑ j ∈ Ico (L - m) L, |b j| * ρ ^ j = |b (L - (m + 1))| * ρ ^ (L - (m + 1)) + ∑ k ∈ Ico (L - (m + 1) + 1) L, |b k| * ρ ^ k
    congr 3
    --> ⊢ L - m = L - (m + 1) + 1
    omega

theorem norm_term_le (hw : ‖w‖ ≤ ρ) (c : ℝ) (j : ℕ) : ‖c * w ^ j‖ ≤ |c| * ρ ^ j := by
  rw [norm_mul, norm_pow, Complex.norm_real, Real.norm_eq_abs]
  --> ⊢ |c| * ‖w‖ ^ j ≤ |c| * ρ ^ j
  gcongr

theorem norm_ev_le (hw : ‖w‖ ≤ ρ) : ‖ev L a w‖ ≤ nrm ρ L a := norm_sum_le_of_le _ fun _ _ => norm_term_le hw _ _

theorem ev_pad (h : La ≤ L) : ev L (fun j => if j < La then a j else 0) w = ev La a w := by
  rw [ev, ← sum_subset (range_mono h) fun j _ hj => by simp [mt mem_range.2 hj]]
  --> ⊢ ∑ x ∈ range La, ↑(if x < La then a x else 0) * w ^ x = ev La a w
  exact sum_congr rfl fun j hj => by simp [mem_range.1 hj]

theorem ev_add : ev L (fun j => a j + b j) w = ev L a w + ev L b w := by simp [ev, add_mul, sum_add_distrib]

theorem ev_sub : ev L (fun j => a j - b j) w = ev L a w - ev L b w := by simp [ev, sub_mul]

theorem ev_smul (c : ℝ) : ev L (fun j => c * a j) w = c * ev L a w := by simp [ev, mul_sum, mul_assoc]

theorem ev_shift : ev (L + 1) (fun j => if j = 0 then 0 else a (j - 1)) w = w * ev L a w := by
  simp [ev, sum_range_succ', mul_sum, pow_succ', mul_left_comm]

theorem ev_mul : ev L (mulCf La Lb a b) w = ∑ k ∈ range La, a k * w ^ k * ev (min Lb (L - k)) b w := by
  simp only [ev, mulCf, Complex.ofReal_sum, sum_mul, mul_sum]
  --> ⊢ ∑ x ∈ range L, ∑ i ∈ range (min (x + 1) La - (x + 1 - Lb)), ↑(a (x + 1 - Lb + i) * b (x - (x + 1 - Lb + i))) * w ^ x = ∑ k ∈ range La, ∑ i ∈ range (min Lb (L - k)), ↑(a k) * w ^ k * (↑(b i) * w ^ i)
  rw [sum_sigma', sum_sigma']
  --> ⊢ ∑ x ∈ (range L).sigma fun x => …, ↑(a (x.fst + 1 - Lb + x.snd) * b (x.fst - (x.fst + 1 - Lb + x.snd))) * w ^ x.fst = ∑ x ∈ (range La).sigma fun k => range (min Lb (L - k)), ↑(a x.fst) * w ^ x.fst * (↑(b x.snd) * w ^ x.snd)
  refine sum_nbij' (fun p => ⟨p.1 + 1 - Lb + p.2, p.1 - (p.1 + 1 - Lb + p.2)⟩)
    (fun p => ⟨p.1 + p.2, p.1 - (p.1 + p.2 + 1 - Lb)⟩) ?_ ?_ ?_ ?_ ?_ <;> rintro ⟨j, t⟩ <;>
    simp only [mem_sigma, mem_range, Sigma.mk.injEq, heq_eq_eq]
  --> j t : ℕ
  --> ⊢ j < L ∧ t < min (j + 1) La - (j + 1 - Lb) → j + 1 - Lb + t < La ∧ j - (j + 1 - Lb + t) < min Lb (L - (j + 1 - Lb + t))
  iterate 4 omega
  --> j t : ℕ
  --> ⊢ j < L ∧ t < min (j + 1) La - (j + 1 - Lb) → ↑(a (j + 1 - Lb + t) * b (j - (j + 1 - Lb + t))) * w ^ j = ↑(a (j + 1 - Lb + t)) * w ^ (j + 1 - Lb + t) * (↑(b (j - (j + 1 - Lb + t))) * w ^ (j - (j + 1 - Lb + t)))
  intro h
  --> h : j < L ∧ t < min (j + 1) La - (j + 1 - Lb)
  rw [← pow_mul_pow_sub w (by omega : j + 1 - Lb + t ≤ j), Complex.ofReal_mul]
  --> ⊢ ↑(a (j + 1 - Lb + t)) * ↑(b (j - (j + 1 - Lb + t))) * (w ^ (j + 1 - Lb + t) * w ^ (j - (j + 1 - Lb + t))) = …
  ring

namespace Has

theorem exact (L a) : Has w l L a 0 (ev L a w) := ⟨by simp⟩

theorem const (c : ℝ) : Has w l 1 (fun _ => c) 0 c := ⟨by simp [ev]⟩

theorem cast (h : Has w l L a r x) (e : x = y) : Has w l L a r y := e ▸ h

theorem mono (hl : 1 ≤ l) (h : Has w 1 L a r x) : Has w l L a r x :=
  ⟨h.le.trans (mul_le_mul_of_nonneg_right hl (by simpa using (norm_nonneg _).trans h.le))⟩

theorem pad (h : Has w l La a r x) (hL : La ≤ L) : Has w l L (fun j => if j < La then a j else 0) r x :=
  ⟨by rw [ev_pad hL]; /-> ⊢ ‖x - ev La a w‖ ≤ l * r -/ exact h.le⟩

theorem tab (h : Has w l L a r x) : Has w l L (fun j => if j < L then a j else 0) r x := h.pad le_rfl

theorem near (h : Has w l L a r x) (e : ‖y - x‖ ≤ l * rb) : Has w l L a (r + rb) y :=
  ⟨by linarith [norm_sub_le_norm_sub_add_norm_sub y x (ev L a w), h.le]⟩

theorem add (h : Has w l La a ra x) (h' : Has w l Lb b rb y) :
    Has w l (max La Lb) (fun j => (if j < La then a j else 0) + if j < Lb then b j else 0) (ra + rb) (x + y) := by
  constructor
  --> ⊢ ‖x + y - ev (max La Lb) (fun j => (if j < La then a j else 0) + if j < Lb then b j else 0) w‖ ≤ l * (ra + rb)
  rw [ev_add, ev_pad (le_max_left _ _), ev_pad (le_max_right _ _), add_sub_add_comm, mul_add]
  --> ⊢ ‖x - ev La a w + (y - ev Lb b w)‖ ≤ l * ra + l * rb
  exact norm_add_le_of_le h.le h'.le

theorem sub (h : Has w l La a ra x) (h' : Has w l Lb b rb y) :
    Has w l (max La Lb) (fun j => (if j < La then a j else 0) - if j < Lb then b j else 0) (ra + rb) (x - y) := by
  constructor
  --> ⊢ ‖x - y - ev (max La Lb) (fun j => (if j < La then a j else 0) - if j < Lb then b j else 0) w‖ ≤ l * (ra + rb)
  rw [ev_sub, ev_pad (le_max_left _ _), ev_pad (le_max_right _ _), sub_sub_sub_comm, mul_add]
  --> ⊢ ‖x - ev La a w - (y - ev Lb b w)‖ ≤ l * ra + l * rb
  exact norm_sub_le_of_le h.le h'.le

theorem smul (h : Has w l L a r x) (c : ℝ) : Has w l L (fun j => c * a j) (|c| * r) (c * x) := by
  constructor
  --> ⊢ ‖↑c * x - ev L (fun j => c * a j) w‖ ≤ l * (|c| * r)
  rw [ev_smul, ← mul_sub, norm_mul, Complex.norm_real, mul_left_comm]
  --> ⊢ ‖c‖ * ‖x - ev L a w‖ ≤ |c| * (l * r)
  exact mul_le_mul_of_nonneg_left h.le (abs_nonneg c)

theorem shift (hw : ‖w‖ ≤ ρ) (h : Has w l L a r x) :
    Has w l (L + 1) (fun j => if j = 0 then 0 else a (j - 1)) (ρ * r) (w * x) := by
  constructor
  --> ⊢ ‖w * x - ev (L + 1) (fun j => if j = 0 then 0 else a (j - 1)) w‖ ≤ l * (ρ * r)
  rw [ev_shift, ← mul_sub, mul_left_comm]
  --> ⊢ ‖w * (x - ev L a w)‖ ≤ ρ * (l * r)
  exact norm_mul_le_of_le hw h.le

theorem sum {m : ℕ} {a : ℕ → ℕ → ℝ} {r : ℕ → ℝ} {x : ℕ → ℂ} (h : ∀ i < m, Has w l L (a i) (r i) (x i)) :
    Has w l L (fun j => ∑ i ∈ range m, a i j) (∑ i ∈ range m, r i) (∑ i ∈ range m, x i) := by
  constructor
  --> ⊢ ‖∑ i ∈ range m, x i - ev L (fun j => ∑ i ∈ range m, a i j) w‖ ≤ l * ∑ i ∈ range m, r i
  simp only [ev, Complex.ofReal_sum, sum_mul]
  --> ⊢ ‖∑ i ∈ range m, x i - ∑ x ∈ range L, ∑ i ∈ range m, ↑(a i x) * w ^ x‖ ≤ l * ∑ i ∈ range m, r i
  rw [sum_comm, ← sum_sub_distrib, mul_sum]
  --> ⊢ ‖∑ x_1 ∈ range m, (x x_1 - ∑ x ∈ range L, ↑(a x_1 x) * w ^ x)‖ ≤ ∑ i ∈ range m, l * r i
  exact norm_sum_le_of_le _ fun i hi => (h i (mem_range.1 hi)).le

variable (hw : ‖w‖ ≤ ρ) (hl : 1 ≤ l)
include hw hl

theorem norm_le (h : Has w l L a r x) : ‖x‖ ≤ l * (nrm ρ L a + r) := by
  have := norm_ev_le (L := L) (a := a) hw
  --> this : ‖ev L a w‖ ≤ nrm ρ L a
  linarith [norm_le_norm_sub_add x (ev L a w), h.le, le_mul_of_one_le_left ((norm_nonneg _).trans this) hl]

/-- The form in which an inclusion is checked. -/
theorem check (h : Has w l L a r x) (h' : nrm ρ L a + r ≤ rb) : ‖x‖ ≤ l * rb :=
  (h.norm_le hw hl).trans (mul_le_mul_of_nonneg_left h' (by linarith))

theorem drop (h : Has w l L b r x) (hs : Sfx ρ L b s) {m} (hm : m ≤ L) : ‖x - ev (L - m) b w‖ ≤ l * (s m + r) := by
  have h1 : ‖ev L b w - ev (L - m) b w‖ ≤ s m := by
    rw [ev, ev, ← sum_Ico_eq_sub _ (Nat.sub_le _ _), hs.eq m hm]
    --> ⊢ ‖∑ k ∈ Ico (L - m) L, ↑(b k) * w ^ k‖ ≤ ∑ j ∈ Ico (L - m) L, |b j| * ρ ^ j
    exact norm_sum_le_of_le _ fun _ _ => norm_term_le hw _ _
  linarith [norm_sub_le_norm_sub_add_norm_sub x (ev L b w) (ev (L - m) b w), h.le,
    le_mul_of_one_le_left ((norm_nonneg _).trans h1) hl]

/-- An exact polynomial times a model. -/
theorem exact_mul (h : Has w l Lb b rb y) (hs : Sfx ρ Lb b s) (La : ℕ) (a : ℕ → ℝ) (L : ℕ) :
    Has w l L (mulCf La Lb a b) (mulRad ρ La Lb L a s rb) (ev La a w * y) := by
  constructor
  --> ⊢ ‖ev La a w * y - ev L (mulCf La Lb a b) w‖ ≤ l * mulRad ρ La Lb L a s rb
  rw [ev_mul, ev, sum_mul, ← sum_sub_distrib, mulRad, mul_sum]
  --> ⊢ ‖∑ x ∈ range La, (↑(a x) * w ^ x * y - ↑(a x) * w ^ x * ev (min Lb (L - x)) b w)‖ ≤ ∑ i ∈ range La, l * (|a i| * ρ ^ i * (s (Lb - (L - i)) + rb))
  refine norm_sum_le_of_le _ fun t ht => ?_
  --> t : ℕ;  ht : t ∈ range La
  --> ⊢ ‖↑(a t) * w ^ t * y - ↑(a t) * w ^ t * ev (min Lb (L - t)) b w‖ ≤ l * (|a t| * ρ ^ t * (s (Lb - (L - t)) + rb))
  rw [← mul_sub, mul_left_comm l, ← Nat.sub_sub_eq_min]
  --> ⊢ ‖↑(a t) * w ^ t * (y - ev (Lb - (Lb - (L - t))) b w)‖ ≤ |a t| * ρ ^ t * (l * (s (Lb - (L - t)) + rb))
  exact norm_mul_le_of_le (norm_term_le hw _ _) (h.drop hw hl hs (Nat.sub_le _ _))

theorem mul (h : Has w l La a ra x) (ha : Sfx ρ La a sa) (h' : Has w l Lb b rb y) (hs : Sfx ρ Lb b s) {B : ℝ}
    (hy : ‖y‖ ≤ B) (L : ℕ) :
    Has w l L (mulCf La Lb a b) (mulRad ρ (min La L) Lb L a s rb + sa (La - L) * (s Lb + rb) + ra * B) (x * y) := by
  refine near (x := ev La a w * y) ?_ (by rw [← sub_mul, ← mul_assoc]; /-> ⊢ ‖(x - ev La a w) * y‖ ≤ l * ra * B -/ exact norm_mul_le_of_le h.le hy)
  --> ⊢ Has w l L (mulCf La Lb a b) (mulRad ρ (min La L) Lb L a s rb + sa (La - L) * (s Lb + rb)) (ev La a w * y)
  convert h'.exact_mul hw hl hs La a L using 1
  --> ⊢ mulRad ρ (min La L) Lb L a s rb + sa (La - L) * (s Lb + rb) = mulRad ρ La Lb L a s rb
  rw [mulRad, mulRad, ← sum_range_add_sum_Ico _ (min_le_left La L), ha.eq _ (Nat.sub_le _ _), Nat.sub_sub_eq_min, sum_mul]
  --> ⊢ ∑ t ∈ range (min La L), |a t| * ρ ^ t * (s (Lb - (L - t)) + rb) + ∑ i ∈ Ico (min La L) La, |a i| * ρ ^ i * (s Lb + rb) = ∑ k ∈ range (min La L), |a k| * ρ ^ k * (s (Lb - (L - k)) + rb) + ∑ k ∈ Ico (min La L) La, |a k| * ρ ^ k * (s (Lb - (L - k)) + rb)
  refine congrArg _ (sum_congr rfl fun t ht => ?_)
  --> t : ℕ;  ht : t ∈ Ico (min La L) La
  --> ⊢ |a t| * ρ ^ t * (s Lb + rb) = |a t| * ρ ^ t * (s (Lb - (L - t)) + rb)
  rw [show L - t = 0 by grind]
  --> ⊢ |a t| * ρ ^ t * (s Lb + rb) = |a t| * ρ ^ t * (s (Lb - 0) + rb)
  rfl

omit hl in
theorem le_sfx (h : Has w 1 L b r x) (hs : Sfx ρ L b s) : ‖x‖ ≤ s L + r := by
  simpa [ev] using h.drop hw le_rfl hs le_rfl

end Has

/-- Models of the terms of a sequence. -/
def Rows (w : ℂ) (l : ℝ) (L : ℕ → ℕ) (a : ℕ → ℕ → ℝ) (r : ℕ → ℝ) (x : ℕ → ℂ) : Prop :=
  ∀ i, Has w l (L i) (a i) (r i) (x i)

def convCf (La Lb L : ℕ → ℕ) (a b : ℕ → ℕ → ℝ) (n j : ℕ) : ℝ :=
  if j < L n then ∑ i ∈ range (n + 1), mulCf (La i) (Lb (n - i)) (a i) (b (n - i)) j else 0

def convRad (ρ : ℝ) (La Lb L : ℕ → ℕ) (a sa s : ℕ → ℕ → ℝ) (ra rb B : ℕ → ℝ) (n : ℕ) : ℝ :=
  ∑ i ∈ range (n + 1), (mulRad ρ (min (La i) (L n)) (Lb (n - i)) (L n) (a i) (s (n - i)) (rb (n - i)) +
    sa i (La i - L n) * (s (n - i) (Lb (n - i)) + rb (n - i)) + ra i * B (n - i))

def Sfxs (ρ : ℝ) (L : ℕ → ℕ) (b s : ℕ → ℕ → ℝ) : Prop := ∀ i, Sfx ρ (L i) (b i) (s i)

theorem Rows.conv (hw : ‖w‖ ≤ ρ) (hl : 1 ≤ l) {La Lb a b ra rb x y sa s} {B : ℕ → ℝ}
    (h : Rows w l La a ra x) (ha : Sfxs ρ La a sa) (h' : Rows w l Lb b rb y) (hs : Sfxs ρ Lb b s)
    (hy : ∀ i, ‖y i‖ ≤ B i) (L) :
    Rows w l L (convCf La Lb L a b) (convRad ρ La Lb L a sa s ra rb B) fun n => ∑ i ∈ range (n + 1), x i * y (n - i) :=
  fun n => Has.tab (Has.sum fun i _ => (h i).mul hw hl (ha _) (h' _) (hs _) (hy _) _)

end MC.Enc

end
end

section -- Enc.Biv



/-! Models of polynomials in two variables: powers, composition, and lower bounds on a box. -/

noncomputable section
namespace MC.Enc
open Finset Polynomial Cx Sem

def mkPoly {S : Type} [Semiring S] (L : ℕ) (a : ℕ → S) : S[X] := ∑ j ∈ range L, monomial j (a j)

theorem coeff_mkPoly {S : Type} [Semiring S] (L) (a : ℕ → S) (j) :
    (mkPoly L a).coeff j = if j < L then a j else 0 := by simp [mkPoly, coeff_monomial]

theorem aeval_mkPoly (L a) (w : ℂ) : aeval w (mkPoly L a) = ev L a w := by simp [mkPoly, ev]

theorem mkPoly_tab (L) (a : ℕ → ℝ) : mkPoly L (fun j => if j < L then a j else 0) = mkPoly L a := by
  ext j
  --> j : ℕ  ⊢ (mkPoly L fun j => if j < L then a j else 0).coeff j = (mkPoly L a).coeff j
  simp +contextual [coeff_mkPoly]

theorem derivative_mkPoly (L) (a : ℕ → ℝ) :
    derivative (mkPoly L a) = mkPoly (L - 1) fun j => a (j + 1) * (j + 1 : ℕ) := by
  ext j
  --> j : ℕ  ⊢ (derivative (mkPoly L a)).coeff j = (mkPoly (L - 1) fun j => a (j + 1) * ↑(j + 1)).coeff j
  simp [coeff_mkPoly, coeff_derivative, Nat.lt_sub_iff_add_lt]

theorem comp_mkPoly (L) (a : ℕ → ℝ) (P : ℂ[X]) : aeval P (mkPoly L a) = ∑ u ∈ range L, C (a u : ℂ) * P ^ u := by
  simp [mkPoly]

theorem coeff_mul_range (P Q : ℂ[X]) : (P * Q).coeff = fun n => ∑ i ∈ range (n + 1), P.coeff i * Q.coeff (n - i) := by
  ext n
  --> n : ℕ  ⊢ (P * Q).coeff n = ∑ i ∈ range (n + 1), P.coeff i * Q.coeff (n - i)
  rw [coeff_mul, Nat.sum_antidiagonal_eq_sum_range_succ_mk]

section
variable {w : ℂ} {ρ : ℝ} {P : ℂ[X]} {Lp : ℕ → ℕ → ℕ} {p sp : ℕ → ℕ → ℕ → ℝ} {rp : ℕ → ℕ → ℝ}

theorem Has.monomial {L a x} (h : Has w 1 L a 0 x) (n : ℕ) :
    Rows w 1 (fun i => if i = n then L else 0) (fun _ => a) (fun _ => 0) (monomial n x).coeff := fun i => by
  --> ⊢ Has w 1 ((fun i => if i = n then L else 0) i) ((fun x => a) i) ((fun x => 0) i) (((Polynomial.monomial n) x).coeff i)
  simp only [coeff_monomial, eq_comm (a := n)]
  --> ⊢ Has w 1 (if i = n then L else 0) a 0 (if i = n then x else 0)
  split_ifs
  --> h✝ : i = n  ⊢ Has w 1 L a 0 x
  exacts [h, .exact 0 a]

/-- Models of all the powers of `P`. -/
def Pows (w : ℂ) (Lp : ℕ → ℕ → ℕ) (p : ℕ → ℕ → ℕ → ℝ) (rp : ℕ → ℕ → ℝ) (P : ℂ[X]) : Prop :=
  ∀ u, Rows w 1 (Lp u) (p u) (rp u) (P ^ u).coeff

theorem Rows.pow (hw : ‖w‖ ≤ ρ) {Lb b rb s} (h : Rows w 1 Lb b rb P.coeff) (hs : Sfxs ρ Lb b s)
    (hsp : ∀ u, Sfxs ρ (Lp u) (p u) (sp u)) (hL : ∀ i, Lp 0 i = if i = 0 then 1 else 0)
    (hp : ∀ u n j, p u n j = if u = 0 then 1 else convCf (Lp (u - 1)) Lb (Lp u) (p (u - 1)) b n j)
    (hr : ∀ u n, rp u n = if u = 0 then 0 else
      convRad ρ (Lp (u - 1)) Lb (Lp u) (p (u - 1)) (sp (u - 1)) s (rp (u - 1)) rb (fun i => s i (Lb i) + rb i) n) :
    Pows w Lp p rp P := by
  intro u
  --> u : ℕ  ⊢ Rows w 1 (Lp u) (p u) (rp u) (P ^ u).coeff
  induction u with
  | zero =>
    --> ⊢ Rows w 1 (Lp 0) (p 0) (rp 0) (P ^ 0).coeff
    intro i
    --> i : ℕ  ⊢ Has w 1 (Lp 0 i) (p 0 i) (rp 0 i) ((P ^ 0).coeff i)
    rw [hL, funext (hp _ i), hr]
    --> ⊢ Has w 1 (if i = 0 then 1 else 0) (fun x => if 0 = 0 then 1 else convCf (Lp (0 - 1)) Lb (Lp 0) (p (0 - 1)) b i x) (if 0 = 0 then 0 else convRad ρ (Lp (0 - 1)) Lb (Lp 0) (p (0 - 1)) (sp (0 - 1)) s (rp (0 - 1)) rb (fun i => s i (Lb i) + rb i) i) ((P ^ 0).coeff i)
    exact (Has.const 1).monomial 0 i
  | succ u ih =>
    --> ih : Rows w 1 (Lp u) (p u) (rp u) (P ^ u).coeff
    --> ⊢ Rows w 1 (Lp (u + 1)) (p (u + 1)) (rp (u + 1)) (P ^ (u + 1)).coeff
    intro i
    --> i : ℕ  ⊢ Has w 1 (Lp (u + 1) i) (p (u + 1) i) (rp (u + 1) i) ((P ^ (u + 1)).coeff i)
    rw [funext (hp _ i), hr, pow_succ, coeff_mul_range]
    --> ⊢ Has w 1 (Lp (u + 1) i) (fun x => if u + 1 = 0 then 1 else convCf (Lp (u + 1 - 1)) Lb (Lp (u + 1)) (p (u + 1 - 1)) b i x) (if u + 1 = 0 then 0 else convRad ρ (Lp (u + 1 - 1)) Lb (Lp (u + 1)) (p (u + 1 - 1)) (sp (u + 1 - 1)) s (rp (u + 1 - 1)) rb (fun i => s i (Lb i) + rb i) i) ((fun n => ∑ i ∈ range (n + 1), (P ^ u).coeff i * P.coeff (n - i)) i)
    exact ih.conv hw le_rfl (hsp u) h hs (fun i => (h i).le_sfx hw (hs i)) _ i

theorem Pows.of_scalar {a : ℕ → ℝ} {q : ℕ → ℕ → ℝ} (h : ∀ i, P.coeff i = a i)
    (hq : ∀ u n, q u n = if u = 0 then if n = 0 then 1 else 0 else ∑ i ∈ range (n + 1), q (u - 1) i * a (n - i)) (u n) :
    (P ^ u).coeff n = q u n := by
  induction u generalizing n with
  --> ⊢ (P ^ 0).coeff n = ↑(q 0 n)
  | zero => simp [hq 0, coeff_one, apply_ite Complex.ofReal]
  --> ih : ∀ (n : ℕ), (P ^ u).coeff n = ↑(q u n)  ⊢ (P ^ (u + 1)).coeff n = ↑(q (u + 1) n)
  | succ u ih => simp [hq (u + 1), pow_succ, coeff_mul_range, ih, h]

theorem Pows.combine (h : Pows w Lp p rp P) {wd} (hL : ∀ u i, Lp u i ≤ wd) (L) (a : ℕ → ℝ) :
    Rows w 1 (fun _ => wd) (fun i j => ∑ u ∈ range L, if j < Lp u i then a u * p u i j else 0)
      (fun i => ∑ u ∈ range L, |a u| * rp u i) (aeval P (mkPoly L a)).coeff := fun i =>
  (Has.sum fun u _ => ((h u i).smul (a u)).pad (hL u i)).cast (by simp [comp_mkPoly])

/-- The coefficients of the exponential generating function. -/
def egf (x : ℕ → ℂ) (n : ℕ) : ℂ := (1 / n.factorial : ℝ) * x n

theorem egf_bconv (x y : ℕ → ℂ) : egf (bconv x y) = fun n => ∑ i ∈ range (n + 1), egf x i * egf y (n - i) := by
  ext n
  --> n : ℕ  ⊢ egf (bconv x y) n = ∑ i ∈ range (n + 1), egf x i * egf y (n - i)
  rw [egf, bconv, mul_sum]
  --> ⊢ ∑ i ∈ range (n + 1), ↑(1 / ↑n.factorial) * (↑(n.choose i) * (x i * y (n - i))) = …
  refine sum_congr rfl fun i hi => ?_
  --> i : ℕ;  hi : i ∈ range (n + 1)
  --> ⊢ ↑(1 / ↑n.factorial) * (↑(n.choose i) * (x i * y (n - i))) = egf x i * egf y (n - i)
  have : (n.factorial : ℂ) ≠ 0 := mod_cast n.factorial_ne_zero
  rw [Nat.cast_choose ℂ (mem_range_succ_iff.1 hi), egf, egf]
  --> ⊢ ↑(1 / ↑n.factorial) * (↑n.factorial / (↑i.factorial * ↑(n - i).factorial) * (x i * y (n - i))) = ↑(1 / ↑i.factorial) * x i * (↑(1 / ↑(n - i).factorial) * y (n - i))
  push_cast
  --> ⊢ 1 / ↑n.factorial * … = 1 / ↑i.factorial * x i * (1 / ↑(n - i).factorial * y (n - i))
  field_simp

end

structure Box (ρ d R w z : ℝ) : Prop where
  hw : |w| ≤ ρ
  hz : |z| ≤ d
  lt : d < R

variable {ρ d R w z x y A B : ℝ} {La Lb : ℕ → ℕ} {a b : ℕ → ℕ → ℝ} {ra rb : ℕ → ℝ}

/-- A model of the value `x` at a point of the box. -/
def Val (_ : Box ρ d R w z) (L : ℕ → ℕ) (a : ℕ → ℕ → ℝ) (r : ℕ → ℝ) (B x : ℝ) : Prop :=
  ∃ P : ℂ[X], Rows w 1 L a r P.coeff ∧ L1 P R B ∧ P.eval ↑z = x

namespace Box
variable (c : Box ρ d R w z)
include c

theorem cw : ‖(w : ℂ)‖ ≤ ρ := by simpa using c.hw

theorem nonneg : 0 ≤ R := ((abs_nonneg z).trans c.hz).trans c.lt.le

theorem const (x : ℝ) : Val c (fun i => if i = 0 then 1 else 0) (fun _ _ => x) (fun _ => 0) |x| x :=
  ⟨_, (Has.const x).monomial 0, by simpa using L1.C x, by simp⟩

theorem var : Val c (fun i => if i = 1 then 1 else 0) (fun _ _ => 1) (fun _ => 0) R z :=
  ⟨X, (Has.const 1).monomial 1, L1.X c.nonneg, by simp⟩

theorem row (L) (a : ℕ → ℝ) :
    Val c (fun i => if i = 0 then L else 0) (fun _ => a) (fun _ => 0) (nrm ρ L a) ((mkPoly L a).eval w) :=
  ⟨_, (Has.exact L a).monomial 0, (L1.C _).mono (norm_ev_le c.cw), by simp [← aeval_real, aeval_mkPoly]⟩

theorem comp {Lp p rp W} (h : Pows w Lp p rp (slice W w)) (hB : L1 (slice W w) R B) {wd} (hL : ∀ u i, Lp u i ≤ wd) (L)
    (a : ℕ → ℝ) : Val c (fun _ => wd) (fun i j => ∑ u ∈ range L, if j < Lp u i then a u * p u i j else 0)
      (fun i => ∑ u ∈ range L, |a u| * rp u i) (nrm B L a) ((mkPoly L a).eval (W.evalEval w z)) := by
  refine ⟨_, h.combine hL L a, ?_, by simp [mkPoly, eval_finsetSum, ← slice_eval_ofReal]⟩
  --> ⊢ L1 ((aeval (Cx.slice W ↑w)) (mkPoly L a)) R (nrm B L a)
  rw [comp_mkPoly]
  --> ⊢ L1 (∑ u ∈ range L, C ↑(a u) * Cx.slice W ↑w ^ u) R (nrm B L a)
  exact L1.sum (fun u _ => by simpa using (L1.C (a u)).mul (hB.pow c.nonneg u) c.nonneg) c.nonneg

end Box

namespace Val
variable {c : Box ρ d R w z} (h : Val c La a ra A x) (k : Val c Lb b rb B y)
include h

theorem tab : Val c La (fun i j => if j < La i then a i j else 0) ra A x :=
  h.imp fun _ h => ⟨fun i => (h.1 i).tab, h.2⟩

theorem smul (y : ℝ) : Val c La (fun i j => y * a i j) (fun i => |y| * ra i) (|y| * A) (y * x) := by
  obtain ⟨P, h1, h2, h3⟩ := h
  --> P : ℂ[X];  h1 : Rows (↑w) 1 La a ra P.coeff;  h2 : L1 P R A;  h3 : eval (↑z) P = ↑x
  exact ⟨C (y : ℂ) * P, fun i => ((h1 i).smul y).cast (by simp), by simpa using (L1.C y).mul h2 c.nonneg, by simp [h3]⟩

theorem shift :
    Val c (fun i => La i + 1) (fun i j => if j = 0 then 0 else a i (j - 1)) (fun i => ρ * ra i) (ρ * A) (w * x) := by
  obtain ⟨P, h1, h2, h3⟩ := h
  --> P : ℂ[X];  h1 : Rows (↑w) 1 La a ra P.coeff;  h2 : L1 P R A;  h3 : eval (↑z) P = ↑x
  exact ⟨C (w : ℂ) * P, fun i => ((h1 i).shift c.cw).cast (by simp), ((L1.C w).mono c.cw).mul h2 c.nonneg, by simp [h3]⟩

theorem abs_le (N : ℕ) : |x| ≤ ∑ i ∈ range N, (nrm ρ (La i) (a i) + ra i) * d ^ i + A * (d / R) ^ N := by
  obtain ⟨P, h1, h2, h3⟩ := h
  --> P : ℂ[X];  h1 : Rows (↑w) 1 La a ra P.coeff;  h2 : L1 P R A;  h3 : eval (↑z) P = ↑x
  have hz : ‖(z : ℂ)‖ ≤ d := by simpa using c.hz
  rw [← Real.norm_eq_abs, ← Complex.norm_real, ← h3]
  --> ⊢ ‖eval (↑z) P‖ ≤ ∑ i ∈ range N, (nrm ρ (La i) (a i) + ra i) * d ^ i + A * (d / R) ^ N
  refine (norm_le_insert' _ _).trans (add_le_add (norm_sum_le_of_le _ fun i _ => ?_) (h2.tail hz c.lt N))
  --> i : ℕ;  x✝ : i ∈ range N  ⊢ ‖P.coeff i * ↑z ^ i‖ ≤ (nrm ρ (La i) (a i) + ra i) * d ^ i
  exact norm_mul_le_of_le (by simpa using (h1 i).norm_le c.cw le_rfl) (by grw [norm_pow, hz])

include k

theorem add : Val c (fun i => max (La i) (Lb i)) (fun i j => (if j < La i then a i j else 0) + if j < Lb i then b i j else 0)
    (fun i => ra i + rb i) (A + B) (x + y) := by
  obtain ⟨⟨P, h1, h2, h3⟩, Q, k1, k2, k3⟩ := And.intro h k
  --> P : ℂ[X];  h1 : Rows (↑w) 1 La a ra P.coeff;  h2 : L1 P R A;  h3 : eval (↑z) P = ↑x;  Q : ℂ[X]
  --> k1 : Rows (↑w) 1 Lb b rb Q.coeff;  k2 : L1 Q R B;  k3 : eval (↑z) Q = ↑y
  exact ⟨P + Q, fun i => ((h1 i).add (k1 i)).cast (by simp), h2.add k2 c.nonneg, by simp [h3, k3]⟩

theorem sub : Val c (fun i => max (La i) (Lb i)) (fun i j => (if j < La i then a i j else 0) - if j < Lb i then b i j else 0)
    (fun i => ra i + rb i) (A + B) (x - y) := by
  obtain ⟨⟨P, h1, h2, h3⟩, Q, k1, k2, k3⟩ := And.intro h k
  --> P : ℂ[X];  h1 : Rows (↑w) 1 La a ra P.coeff;  h2 : L1 P R A;  h3 : eval (↑z) P = ↑x;  Q : ℂ[X]
  --> k1 : Rows (↑w) 1 Lb b rb Q.coeff;  k2 : L1 Q R B;  k3 : eval (↑z) Q = ↑y
  exact ⟨P - Q, fun i => ((h1 i).sub (k1 i)).cast (by simp), h2.sub k2 c.nonneg, by simp [h3, k3]⟩

theorem mul {sa s} (ha : Sfxs ρ La a sa) (hs : Sfxs ρ Lb b s) {L} :
    Val c L (convCf La Lb L a b) (convRad ρ La Lb L a sa s ra rb fun i => s i (Lb i) + rb i) (A * B) (x * y) := by
  obtain ⟨⟨P, h1, h2, h3⟩, Q, k1, k2, k3⟩ := And.intro h k
  --> P : ℂ[X];  h1 : Rows (↑w) 1 La a ra P.coeff;  h2 : L1 P R A;  h3 : eval (↑z) P = ↑x;  Q : ℂ[X]
  --> k1 : Rows (↑w) 1 Lb b rb Q.coeff;  k2 : L1 Q R B;  k3 : eval (↑z) Q = ↑y
  refine ⟨P * Q, ?_, h2.mul k2 c.nonneg, by simp [h3, k3]⟩
  --> ⊢ Rows (↑w) 1 L (convCf La Lb L a b) (convRad ρ La Lb L a sa s ra rb fun i => s i (Lb i) + rb i) (P * Q).coeff
  rw [coeff_mul_range]
  --> ⊢ Rows (↑w) 1 L (convCf La Lb L a b) … fun n => ∑ i ∈ range (n + 1), P.coeff i * Q.coeff (n - i)
  exact h1.conv c.cw le_rfl ha k1 hs (fun i => (k1 i).le_sfx c.cw (hs i)) L

omit k

/-- `y` will be the constant coefficient. -/
theorem low (y : ℝ) (N : ℕ) : y - (∑ i ∈ range N, (nrm ρ (max (La i) (if i = 0 then 1 else 0))
    (fun j => (if j < La i then a i j else 0) - if j < (if i = 0 then 1 else 0) then y else 0) + (ra i + 0)) * d ^ i +
      (A + |y|) * (d / R) ^ N) ≤ x :=
  sub_le_of_abs_sub_le_left ((h.sub (c.const y)).abs_le N)

end Val

theorem of_ite {p : Prop} [Decidable p] {x : ℕ} (h : (if p then x else 0) = 1) : p ∧ x = 1 := by grind

end MC.Enc

end
end

section -- Enc.Data



/-! The polynomials and nodes that the data describe. The header of Num.py is never unfolded. -/

set_option allowUnsafeReducibility true in
open Numerics in
attribute [irreducible] nk v1 v2 v3 V T rows ln cf rad rho dd RR idx use nt ta tb pm tlen wlen flen

noncomputable section
namespace MC.Enc
open Finset Polynomial Cx Sem
open Numerics hiding rho T

abbrev rowOf (p i : ℕ) : ℝ[X] := mkPoly (lg p i) (cf p i)

def polyOf (p : ℕ) : ℝ[X][X] := mkPoly (rows p) (rowOf p)

abbrev centreAt (v : ℕ) : ℂ → ℂ := ev (lg (5 * v) 0) (cf (5 * v) 0)

abbrev polyAt (p : ℕ) (w z : ℂ) : ℂ := (slice (polyOf p) w).eval z

/-- What gen/tube.py checks. -/
structure Tubes (D : ℕ → ℂ → ℝ) : Prop where
  nonneg : ∀ v w, 0 ≤ D v w
  sum : ∀ v, v < V ∧ (v < v2 + nk ∨ v3 ≤ v) → ∀ k < nt v, ∀ w, ‖w‖ < Numerics.rho v →
    ‖centreAt (ta v k) w + centreAt (tb v k) w - centreAt v w‖ + D (ta v k) w + D (tb v k) w ≤ min (D v w) (dd v)
  mark : ∀ v, bun v < v2 + nk ∧ ¬(v < v2 + nk ∨ v3 ≤ v) → D (bun v) = D v
  near : ∀ v, 0 < v ∧ v < nk → ∀ w z, ‖w‖ < Numerics.rho v → ‖polyAt (5 * (v2 + v) + 3) w z‖ < Numerics.rho (v2 + v) →
    ‖z‖ ≤ min (D (v2 + v) (polyAt (5 * (v2 + v) + 3) w z)) (dd (v2 + v)) → ‖polyAt (5 * (v2 + v) + 4) w z‖ ≤ min (D v w) (dd v)
  maps : ∀ v < nk, ∀ w z, ‖w‖ ≤ Numerics.rho v → ‖z‖ ≤ RR (v2 + v) → ‖polyAt (5 * (v2 + v) + 3) w z‖ < Numerics.rho (v2 + v)
  read : ∀ v, v3 ≤ v ∧ v < V → ∀ z, ‖z‖ ≤ RR v → ‖polyAt (5 * v + 3) 0 z‖ < Numerics.rho v

def tubeAt : ℕ → ℂ → ℝ := Classical.epsilon Tubes

abbrev node (v : ℕ) : Node where
  ρ := Numerics.rho v
  d := dd v
  mass := ms v
  c := ev (lg (5 * v) 0) (cf (5 * v) 0)
  N := rows (5 * v + 1)
  M n := ev (lg (5 * v + 1) n) (cf (5 * v + 1) n)
  r := rr v
  D := tubeAt v

theorem lg_high {p i} (h : rows p ≤ i) : lg p i = 0 := if_neg h.not_gt

theorem polyOf_high (p i) (h : rows p ≤ i) : (polyOf p).coeff i = 0 := by rw [polyOf, coeff_mkPoly, if_neg h.not_gt]

theorem rowOf_high (p i j) (h : lg p i ≤ j) : (rowOf p i).coeff j = 0 := by rw [coeff_mkPoly, if_neg h.not_gt]

theorem coeff_polyOf (p i) : (polyOf p).coeff i = rowOf p i := by
  rw [polyOf, coeff_mkPoly, ite_eq_left_iff, not_lt]
  --> ⊢ rows p ≤ i → 0 = rowOf p i
  intro h
  --> h : rows p ≤ i
  simp [mkPoly, lg_high h]

theorem rowOf_zero (p i) : (rowOf p i).coeff 0 = cf0 p i := coeff_mkPoly ..

theorem slice_polyOf (p i w) : (slice (polyOf p) w).coeff i = ev (lg p i) (cf p i) w := by
  rw [slice_coeff, coeff_polyOf, aeval_mkPoly]

theorem rows_data (p w) :
    Rows w 1 (lg p) (fun i j => if j < lg p i then cf p i j else 0) (fun _ => 0) (slice (polyOf p) w).coeff :=
  fun _ => (Has.exact _ _).tab.cast (slice_polyOf ..).symm

theorem l1_data {v w R} (hw : ‖w‖ ≤ Numerics.rho v) (hR : 0 ≤ R) (p) : L1 (slice (polyOf p) w) R (polyNorm v p R) :=
  L1.of_rows hR (fun i h => by simp [polyOf_high p i h]) fun i _ => slice_polyOf p i w ▸ norm_ev_le hw

theorem Box.data {v d R w z} (c : Box (Numerics.rho v) d R w z) (p) :
    Val c (lg p) (fun i j => if j < lg p i then cf p i j else 0) (fun _ => 0) (polyNorm v p R) ((polyOf p).evalEval w z) :=
  ⟨_, rows_data p w, l1_data c.cw c.nonneg p, slice_eval_ofReal ..⟩

end MC.Enc

end
end

section -- Enc.Word


/-! Dot products of numbers of two words. `decode l x = x - H + (l % G) / G`, where `H = 2 ^ 54` and `G = 2 ^ 52`. -/

noncomputable section
namespace MC.Enc
open Finset
open Numerics (pow2 shr decode ulp)

local notation "𝐇" => 18014398509481984
local notation "𝐆" => 4503599627370496
local notation "𝐊" => 134217728

def crossWord (x y : ℕ) : ℕ := x / 𝐊 * (y % 𝐊) + x % 𝐊 * (y / 𝐊)
def mulHi (x y : ℕ) : ℕ := x / 𝐊 * (y / 𝐊) + crossWord x y / 𝐊
def mulLo (x y : ℕ) : ℕ := crossWord x y % 𝐊 * 𝐊 + x % 𝐊 * (y % 𝐊)
def termHi (x y : ℕ) : ℕ := mulHi x y + 36028797018963968 - (x + y)
def termLo (l x m y : ℕ) : ℕ := mulLo x y + mulHi x m + mulHi y l + 36028797018963968 - (l + m)
def halve (x k : ℕ) : ℕ := shr x k + 𝐇 - shr 𝐇 k
def absWord (x : ℕ) : ℕ := x - 𝐇 + (𝐇 - x)

theorem mul_words (x y : ℕ) :
    (x * y : ℝ) = mulHi x y * 𝐇 + mulLo x y ∧ (0 : ℝ) ≤ mulLo x y ∧ (mulLo x y : ℝ) ≤ 2 * 𝐇 := by
  have h1 := Nat.mul_le_mul (x.mod_lt (y := 𝐊) (by omega)).le (y.mod_lt (y := 𝐊) (by omega)).le
  --> h1 : x % 134217728 * (y % 134217728) ≤ 134217728 * 134217728
  have h2 : x * y = x / 𝐊 * (y / 𝐊) * 𝐇 + crossWord x y * 𝐊 + x % 𝐊 * (y % 𝐊) := by
    conv_lhs => rw [← x.div_add_mod 𝐊, ← y.div_add_mod 𝐊]
    --> ⊢ (134217728 * (x / 134217728) + x % 134217728) * (134217728 * (y / 134217728) + y % 134217728) = …
    rw [crossWord]
    --> ⊢ … = … + (x / 134217728 * (y % 134217728) + x % 134217728 * (y / 134217728)) * 134217728 + x % 134217728 * (y % 134217728)
    ring
  have : x * y = mulHi x y * 𝐇 + mulLo x y ∧ 0 ≤ mulLo x y ∧ mulLo x y ≤ 2 * 𝐇 := by rw [mulHi, mulLo]; /-> ⊢ x * y = (x / 134217728 * (y / 134217728) + crossWord x y / 134217728) * 18014398509481984 + (crossWord x y % 134217728 * 134217728 + x % 134217728 * (y % 134217728)) ∧ 0 ≤ crossWord x y % 134217728 * 134217728 + x % 134217728 * (y % 134217728) ∧ crossWord x y % 134217728 * 134217728 + x % 134217728 * (y % 134217728) ≤ 2 * 18014398509481984 -/ omega
  exact_mod_cast this

theorem cast_absWord (x : ℕ) : (absWord x : ℝ) = |(x : ℝ) - 𝐇| := by
  obtain h | h := le_total x 𝐇 <;> rw [absWord, Nat.sub_eq_zero_of_le h, Nat.cast_add, Nat.cast_sub h]
  --> h : x ≤ 18014398509481984  ⊢ ↑0 + (↑18014398509481984 - ↑x) = |↑x - 18014398509481984|
  · simp [abs_of_nonpos, h]
  --> h : 18014398509481984 ≤ x  ⊢ ↑x - ↑18014398509481984 + ↑0 = |↑x - 18014398509481984|
  · simp [abs_of_nonneg, h]

theorem decode_eq (l x) : decode l x = x - 𝐇 + (l % 𝐆 : ℕ) / 𝐆 := by
  rw [decode, ulp, mul_one_div, ite_eq_right_iff]
  --> ⊢ l = 0 → ↑x - 18014398509481984 = ↑x - 18014398509481984 + ↑(l % 4503599627370496) / 4503599627370496
  simp +contextual

theorem shr_eq (x k) : shr x k = x / 2 ^ k := by
  fun_induction shr with
  --> h✝ : k✝ < 64  ⊢ x✝ / pow2 k✝ = x✝ / 2 ^ k✝
  | case1 => rfl
  --> h : ¬k < 64;  ih : shr (x / pow2 63) (k - 63) = x / pow2 63 / 2 ^ (k - 63)
  --> ⊢ shr (x / pow2 63) (k - 63) = x / 2 ^ k
  | case2 x k h ih => rw [ih, Nat.div_div_eq_div_mul, pow2, pow_mul_pow_sub _ (by omega)]

theorem shr_near (x k) : (shr x k : ℝ) ≤ x / 2 ^ k ∧ (x / 2 ^ k : ℝ) ≤ shr x k + 1 := by
  rw [shr_eq, ← Nat.floor_div_eq_div (K := ℝ)]
  --> ⊢ ↑⌊↑x / ↑(2 ^ k)⌋₊ ≤ ↑x / 2 ^ k ∧ ↑x / 2 ^ k ≤ ↑⌊↑x / ↑(2 ^ k)⌋₊ + 1
  push_cast
  --> ⊢ ↑⌊↑x / 2 ^ k⌋₊ ≤ ↑x / 2 ^ k ∧ ↑x / 2 ^ k ≤ ↑⌊↑x / 2 ^ k⌋₊ + 1
  exact ⟨Nat.floor_le (by positivity), (Nat.lt_floor_add_one _).le⟩

/-- `V` is a sum of `m` products, whose high and low parts add up to `hi` and `lo`, and whose left factors have the norm `A`. -/
def Dot (V hi lo m A : ℝ) : Prop := lo ≤ V - (hi - m * (𝐇 + 2)) * 𝐇 ∧ V - (hi - m * (𝐇 + 2)) * 𝐇 ≤ lo + 5 * m ∧
  V - (hi - m * (𝐇 + 2)) * 𝐇 ≤ 6 * 𝐇 * m ∧ m * (𝐇 - 2) ≤ hi + A ∧ hi ≤ m * 𝐇 + A

theorem Dot.term {x y} (hx : absWord x + 2 ≤ 𝐇) (hy : absWord y ≤ 𝐇) (l m) :
    Dot (decode l x * decode m y) (termHi x y) (termLo (l % 𝐆 * 4) x (m % 𝐆 * 4) y) 1 (absWord x) := by
  have e (l x) : decode l x = x - 𝐇 + (l % 𝐆 * 4 : ℕ) / 𝐇 := by rw [decode_eq]; push_cast; /-> ⊢ ↑x - 18014398509481984 + ↑(l % 4503599627370496) / 4503599627370496 = ↑x - 18014398509481984 + ↑(l % 4503599627370496) * 4 / 18014398509481984 -/ ring
  have b (l : ℕ) : (l % 𝐆 * 4 : ℕ) + 1 ≤ (𝐇 : ℝ) := by
    have : l % 𝐆 * 4 + 1 ≤ 𝐇 := by omega
    exact Nat.cast_succ (R := ℝ) _ ▸ Nat.cast_le_ofNat.2 this
  have c {x} (h : absWord x ≤ 𝐇) (l : ℕ) : (x * l : ℝ) ≤ 2 * 𝐇 * l := by
    have := (le_abs_self _).trans (cast_absWord x ▸ Nat.cast_le_ofNat.2 h)
    --> this : ↑x - 18014398509481984 ≤ 18014398509481984
    exact mul_le_mul_of_nonneg_right (by linarith) l.cast_nonneg
  have hl := b l
  --> hl : ↑(l % 4503599627370496 * 4) + 1 ≤ 18014398509481984
  have hm := b m
  --> hm : ↑(m % 4503599627370496 * 4) + 1 ≤ 18014398509481984
  rw [e, e]
  --> ⊢ Dot ((↑x - 18014398509481984 + ↑(l % 4503599627370496 * 4) / 18014398509481984) * (↑y - 18014398509481984 + ↑(m % 4503599627370496 * 4) / 18014398509481984)) (↑(termHi x y)) … 1 ↑(absWord x)
  generalize l % 𝐆 * 4 = l, m % 𝐆 * 4 = m at hl hm ⊢
  --> hl : ↑l + 1 ≤ 18014398509481984;  hm : ↑m + 1 ≤ 18014398509481984
  --> ⊢ Dot ((↑x - 18014398509481984 + ↑l / 18014398509481984) * (↑y - 18014398509481984 + ↑m / 18014398509481984)) (↑(termHi x y)) (↑(termLo l x m y)) 1 ↑(absWord x)
  obtain ⟨p1, p2⟩ : _ ∧ (x - 𝐇 : ℝ) * (y - 𝐇) ≤ absWord x * 𝐇 := abs_le.1 <| by
    --> ⊢ |(↑x - 18014398509481984) * (↑y - 18014398509481984)| ≤ ↑(absWord x) * 18014398509481984
    rw [abs_mul, ← cast_absWord, ← cast_absWord]
    --> ⊢ ↑(absWord x) * ↑(absWord y) ≤ ↑(absWord x) * 18014398509481984
    gcongr
    --> ⊢ ↑(absWord y) ≤ 18014398509481984
    exact_mod_cast hy
  --> p1 : -(↑(absWord x) * 18014398509481984) ≤ (↑x - 18014398509481984) * (↑y - 18014398509481984)
  --> p2 : (↑x - 18014398509481984) * (↑y - 18014398509481984) ≤ ↑(absWord x) * 18014398509481984
  obtain ⟨⟨a1, a2, a3⟩, ⟨b1, b2, b3⟩, c1, c2, c3⟩ := And.intro (mul_words x y) (And.intro (mul_words x m) (mul_words y l))
  --> a1 : ↑x * ↑y = ↑(mulHi x y) * 18014398509481984 + ↑(mulLo x y);  a2 : 0 ≤ ↑(mulLo x y)
  --> a3 : ↑(mulLo x y) ≤ 2 * 18014398509481984
  --> b1 : ↑x * ↑m = ↑(mulHi x m) * 18014398509481984 + ↑(mulLo x m);  b2 : 0 ≤ ↑(mulLo x m)
  --> b3 : ↑(mulLo x m) ≤ 2 * 18014398509481984
  --> c1 : ↑y * ↑l = ↑(mulHi y l) * 18014398509481984 + ↑(mulLo y l);  c2 : 0 ≤ ↑(mulLo y l)
  --> c3 : ↑(mulLo y l) ≤ 2 * 18014398509481984
  have d1 := c (x := x) (by omega) m
  --> d1 : ↑x * ↑m ≤ 2 * 18014398509481984 * ↑m
  have d2 := c hy l
  --> d2 : ↑y * ↑l ≤ 2 * 18014398509481984 * ↑l
  have := (mulHi x m + mulHi y l).cast_nonneg (α := ℝ)
  --> this : 0 ≤ ↑(mulHi x m + mulHi y l)
  rify at hx this
  --> hx : ↑(absWord x) + 2 ≤ 18014398509481984;  this : 0 ≤ ↑(mulHi x m) + ↑(mulHi y l)
  rw [termHi, termLo, Nat.cast_sub (by rify; linarith), Nat.cast_sub (by rify; /-> ⊢ ↑l + ↑m ≤ ↑(mulLo x y) + ↑(mulHi x m) + ↑(mulHi y l) + 36028797018963968 -/ linarith)]
  --> ⊢ Dot … (↑(mulHi x y + 36028797018963968) - ↑(x + y)) (↑(mulLo x y + mulHi x m + mulHi y l + 36028797018963968) - ↑(l + m)) 1 ↑(absWord x)
  push_cast
  --> ⊢ Dot … (↑(mulHi x y) + 36028797018963968 - (↑x + ↑y)) (↑(mulLo x y) + ↑(mulHi x m) + ↑(mulHi y l) + 36028797018963968 - (↑l + ↑m)) 1 ↑(absWord x)
  have := mul_le_mul hl hm (by positivity) (by positivity)
  --> this : (↑l + 1) * (↑m + 1) ≤ 18014398509481984 * 18014398509481984
  have := l.cast_nonneg (α := ℝ)
  --> this : 0 ≤ ↑l
  have := m.cast_nonneg (α := ℝ)
  --> this : 0 ≤ ↑m
  have : (0 : ℝ) ≤ l * m := by positivity
  refine ⟨?_, ?_, ?_, ?_, ?_⟩ <;> linarith

theorem Dot.sum {V : ℕ → ℝ} {hi lo A : ℕ → ℕ} {m : ℕ} (h : ∀ t < m, Dot (V t) (hi t) (lo t) 1 (A t)) :
    Dot (∑ t ∈ range m, V t) ↑(∑ t ∈ range m, hi t) ↑(∑ t ∈ range m, lo t) m ↑(∑ t ∈ range m, A t) := by
  induction m with
  --> h : ∀ t < 0, Dot (V t) (↑(hi t)) (↑(lo t)) 1 ↑(A t)
  --> ⊢ Dot (∑ t ∈ range 0, V t) ↑(∑ t ∈ range 0, hi t) ↑(∑ t ∈ range 0, lo t) ↑0 ↑(∑ t ∈ range 0, A t)
  | zero => simp [Dot]
  | succ m ih =>
    --> ih : (∀ t < m, Dot (V t) (↑(hi t)) (↑(lo t)) 1 ↑(A t)) → Dot (∑ t ∈ range m, V t) ↑(∑ t ∈ range m, hi t) ↑(∑ t ∈ range m, lo t) ↑m ↑(∑ t ∈ range m, A t)
    --> h : ∀ t < m + 1, Dot (V t) (↑(hi t)) (↑(lo t)) 1 ↑(A t)
    --> ⊢ Dot (∑ t ∈ range (m + 1), V t) ↑(∑ t ∈ range (m + 1), hi t) ↑(∑ t ∈ range (m + 1), lo t) ↑(m + 1) ↑(∑ t ∈ range (m + 1), A t)
    rw [Nat.forall_lt_succ_right] at h
    --> h : (∀ m_1 < m, Dot (V m_1) (↑(hi m_1)) (↑(lo m_1)) 1 ↑(A m_1)) ∧ Dot (V m) (↑(hi m)) (↑(lo m)) 1 ↑(A m)
    obtain ⟨⟨_, _, _, _, _⟩, _, _, _, _, _⟩ := h.imp_left ih
    --> left✝⁷ : ↑(∑ t ∈ range m, lo t) ≤ ∑ t ∈ range m, V t - (↑(∑ t ∈ range m, hi t) - ↑m * (18014398509481984 + 2)) * 18014398509481984
    --> left✝⁶ : ∑ t ∈ range m, V t - (↑(∑ t ∈ range m, hi t) - ↑m * (18014398509481984 + 2)) * 18014398509481984 ≤ ↑(∑ t ∈ range m, lo t) + 5 * ↑m
    --> left✝⁵ : ∑ t ∈ range m, V t - (↑(∑ t ∈ range m, hi t) - ↑m * (18014398509481984 + 2)) * 18014398509481984 ≤ 6 * 18014398509481984 * ↑m
    --> left✝⁴ : ↑m * (18014398509481984 - 2) ≤ ↑(∑ t ∈ range m, hi t) + ↑(∑ t ∈ range m, A t)
    --> right✝¹ : ↑(∑ t ∈ range m, hi t) ≤ ↑m * 18014398509481984 + ↑(∑ t ∈ range m, A t)
    --> left✝³ : ↑(lo m) ≤ V m - (↑(hi m) - 1 * (18014398509481984 + 2)) * 18014398509481984
    --> left✝² : V m - (↑(hi m) - 1 * (18014398509481984 + 2)) * 18014398509481984 ≤ ↑(lo m) + 5 * 1
    --> left✝¹ : V m - (↑(hi m) - 1 * (18014398509481984 + 2)) * 18014398509481984 ≤ 6 * 18014398509481984 * 1
    --> left✝ : 1 * (18014398509481984 - 2) ≤ ↑(hi m) + ↑(A m)
    --> right✝ : ↑(hi m) ≤ 1 * 18014398509481984 + ↑(A m)
    simp only [sum_range_succ, Nat.cast_add, Nat.cast_one]
    --> ⊢ Dot (∑ t ∈ range m, V t + V m) (↑(∑ t ∈ range m, hi t) + ↑(hi m)) (↑(∑ t ∈ range m, lo t) + ↑(lo m)) (↑m + 1) (↑(∑ t ∈ range m, A t) + ↑(A m))
    refine ⟨?_, ?_, ?_, ?_, ?_⟩ <;> linarith

/-- The high (`bit = 1`) or low word of a dot product divided by `2 ^ k`. -/
def shifted (bit hi lo m k : ℕ) : ℕ :=
  let s := hi + 𝐇 - m * 18014398509481986
  if m = 0 then 𝐇 * bit else if bit = 1 then if k ≤ 54 then s / pow2 k + 𝐇 - pow2 (54 - k) else 18014398509481983
  else shr lo k + if k ≤ 54 then s % pow2 k * pow2 (54 - k) else halve s (k - 54)

theorem split_word {s : ℕ} (hs : (s : ℝ) ≤ 2 * 𝐇) (k : ℕ) : ∃ f : ℝ, 0 ≤ f ∧ f ≤ 2 * 𝐇 ∧
    |f - ↑(if k ≤ 54 then s % pow2 k * pow2 (54 - k) else halve s (k - 54))| ≤ 1 ∧
    (s - 𝐇) * 𝐇 / 2 ^ k = ((if k ≤ 54 then s / pow2 k + 𝐇 - pow2 (54 - k) else 18014398509481983 : ℕ) - 𝐇) * 𝐇 + f := by
  split_ifs with hk
  --> hk : k ≤ 54
  --> ⊢ ∃ f, 0 ≤ f ∧ f ≤ 2 * 18014398509481984 ∧ |f - ↑(s % pow2 k * pow2 (54 - k))| ≤ 1 ∧ … = (↑(s / pow2 k + 18014398509481984 - pow2 (54 - k)) - 18014398509481984) * 18014398509481984 + f
  · have e : pow2 k * pow2 (54 - k) = 𝐇 := pow_mul_pow_sub 2 hk
    have h : 0 < pow2 k := k.two_pow_pos
    rw [show (2 : ℝ) ^ k = pow2 k from (Nat.cast_pow 2 k).symm]
    --> ⊢ ∃ f, 0 ≤ f ∧ f ≤ 2 * 18014398509481984 ∧ … ∧ … / ↑(pow2 k) = …
    generalize pow2 k = a, pow2 (54 - k) = b at e h
    --> a b : ℕ;  e : a * b = 18014398509481984;  h : 0 < a
    --> ⊢ ∃ f, 0 ≤ f ∧ f ≤ 2 * 18014398509481984 ∧ |f - ↑(s % a * b)| ≤ 1 ∧ … / ↑a = (↑(s / a + 18014398509481984 - b) - 18014398509481984) * 18014398509481984 + f
    refine ⟨(s % a * b : ℕ), by positivity, ?_, by simp, ?_⟩
    --> ⊢ ↑(s % a * b) ≤ 2 * 18014398509481984
    · have := Nat.mul_le_mul_right b (s.mod_lt h).le
      --> this : s % a * b ≤ a * b
      norm_cast
      --> ⊢ s % a * b ≤ 2 * 18014398509481984
      omega
    --> ⊢ … = … + ↑(s % a * b)
    · rw [Nat.cast_sub (le_add_left (e ▸ Nat.le_mul_of_pos_left b h)), div_eq_iff (by positivity)]
      --> ⊢ … = ((↑(s / a + 18014398509481984) - ↑b - 18014398509481984) * 18014398509481984 + ↑(s % a * b)) * ↑a
      have h1 : (a * b : ℝ) = 𝐇 := mod_cast e
      have h2 : (a * (s / a : ℕ) + (s % a : ℕ) : ℝ) = s := mod_cast s.div_add_mod a
      push_cast
      --> ⊢ … = ((↑(s / a) + 18014398509481984 - ↑b - 18014398509481984) * 18014398509481984 + ↑(s % a) * ↑b) * ↑a
      linear_combination (𝐇 - (s % a : ℕ) : ℝ) * h1 - 𝐇 * h2
  --> hk : ¬k ≤ 54
  --> ⊢ ∃ f, 0 ≤ f ∧ f ≤ 2 * 18014398509481984 ∧ |f - ↑(halve s (k - 54))| ≤ 1 ∧ … = (↑18014398509481983 - 18014398509481984) * 18014398509481984 + f
  · obtain ⟨k, rfl⟩ := Nat.exists_eq_add_of_le (not_le.1 hk).le
    --> hk : ¬54 + k ≤ 54
    --> ⊢ ∃ f, 0 ≤ f ∧ f ≤ 2 * 18014398509481984 ∧ |f - ↑(halve s (54 + k - 54))| ≤ 1 ∧ … / 2 ^ (54 + k) = …
    obtain ⟨⟨a1, a2⟩, b1, b2⟩ := And.intro (shr_near s k) (shr_near 𝐇 k)
    --> a1 : ↑(shr s k) ≤ ↑s / 2 ^ k;  a2 : ↑s / 2 ^ k ≤ ↑(shr s k) + 1
    --> b1 : ↑(shr 18014398509481984 k) ≤ ↑18014398509481984 / 2 ^ k
    --> b2 : ↑18014398509481984 / 2 ^ k ≤ ↑(shr 18014398509481984 k) + 1
    obtain ⟨c1, c2⟩ : _ ∧ (s - 𝐇 : ℝ) / 2 ^ k ≤ 𝐇 := abs_le.1 <| by
      --> ⊢ |(↑s - 18014398509481984) / 2 ^ k| ≤ 18014398509481984
      rw [abs_div]
      --> ⊢ |↑s - 18014398509481984| / |2 ^ k| ≤ 18014398509481984
      exact (div_le_self (abs_nonneg _) (by simp [one_le_pow₀])).trans (abs_le.2 ⟨by simp, by linarith⟩)
    --> c1 : -18014398509481984 ≤ (↑s - 18014398509481984) / 2 ^ k
    --> c2 : (↑s - 18014398509481984) / 2 ^ k ≤ 18014398509481984
    refine ⟨𝐇 + (s - 𝐇) / 2 ^ k, by linarith, by linarith, ?_, by push_cast; rw [pow_add]; field_simp; /-> ⊢ 18014398509481984 * (↑s - 18014398509481984) = 2 ^ 54 * (18014398509481984 * 2 ^ k * (18014398509481983 - 18014398509481984) + (18014398509481984 * 2 ^ k + (↑s - 18014398509481984))) -/ ring⟩
    --> ⊢ |18014398509481984 + (↑s - 18014398509481984) / 2 ^ k - ↑(halve s (54 + k - 54))| ≤ 1
    rw [Nat.add_sub_cancel_left, halve, Nat.cast_sub (le_add_left (shr_eq .. ▸ Nat.div_le_self ..)), sub_div, abs_le]
    --> ⊢ -1 ≤ 18014398509481984 + (↑s / 2 ^ k - 18014398509481984 / 2 ^ k) - (↑(shr s k + 18014398509481984) - ↑(shr 18014398509481984 k)) ∧ 18014398509481984 + (↑s / 2 ^ k - 18014398509481984 / 2 ^ k) - (↑(shr s k + 18014398509481984) - ↑(shr 18014398509481984 k)) ≤ 1
    push_cast at *
    --> b1 : ↑(shr 18014398509481984 k) ≤ 18014398509481984 / 2 ^ k
    --> b2 : 18014398509481984 / 2 ^ k ≤ ↑(shr 18014398509481984 k) + 1
    --> ⊢ -1 ≤ … - (↑(shr s k) + 18014398509481984 - ↑(shr 18014398509481984 k)) ∧ … - (↑(shr s k) + 18014398509481984 - ↑(shr 18014398509481984 k)) ≤ 1
    constructor <;> linarith

theorem Dot.shifted {V} {hi lo m A : ℕ} (h : Dot V hi lo m A) (hA : A + 4 * m ≤ 𝐇) (k : ℕ) :
    |V / 2 ^ k - (shifted 1 hi lo m k - 𝐇) * 𝐇| ≤ (6 * m / 2 ^ k + 2) * 𝐇 ∧
    |V / 2 ^ k - (shifted 1 hi lo m k - 𝐇) * 𝐇 - shifted 0 hi lo m k| ≤ 6 * m / 2 ^ k + 2 ∨ m = 0 := by
  refine or_iff_not_imp_right.2 fun hm => ?_
  --> hm : ¬m = 0
  --> ⊢ |V / 2 ^ k - (↑(Enc.shifted 1 hi lo m k) - 18014398509481984) * 18014398509481984| ≤ (6 * ↑m / 2 ^ k + 2) * 18014398509481984 ∧ |V / 2 ^ k - (↑(Enc.shifted 1 hi lo m k) - 18014398509481984) * 18014398509481984 - ↑(Enc.shifted 0 hi lo m k)| ≤ 6 * ↑m / 2 ^ k + 2
  obtain ⟨h1, h2, h3, h4, h5⟩ := h
  --> h1 : ↑lo ≤ V - (↑hi - ↑m * (18014398509481984 + 2)) * 18014398509481984
  --> h2 : V - (↑hi - ↑m * (18014398509481984 + 2)) * 18014398509481984 ≤ ↑lo + 5 * ↑m
  --> h3 : V - (↑hi - ↑m * (18014398509481984 + 2)) * 18014398509481984 ≤ 6 * 18014398509481984 * ↑m
  --> h4 : ↑m * (18014398509481984 - 2) ≤ ↑hi + ↑A;  h5 : ↑hi ≤ ↑m * 18014398509481984 + ↑A
  rify at hA
  --> hA : ↑A + 4 * ↑m ≤ 18014398509481984
  have hs : ((hi + 𝐇 - m * 18014398509481986 : ℕ) : ℝ) = hi + 𝐇 - m * (𝐇 + 2) := by
    rw [Nat.cast_sub (by rify; /-> ⊢ ↑m * 18014398509481986 ≤ ↑hi + 18014398509481984 -/ linarith)]
    --> ⊢ ↑(hi + 18014398509481984) - ↑(m * 18014398509481986) = ↑hi + 18014398509481984 - ↑m * (18014398509481984 + 2)
    norm_num
  obtain ⟨f, f1, f2, f3, f4⟩ := split_word (hs.trans_le (by linarith [m.cast_nonneg (α := ℝ)])) k
  --> f : ℝ;  f1 : 0 ≤ f;  f2 : f ≤ 2 * 18014398509481984
  --> f3 : |f - ↑(if k ≤ 54 then (hi + 18014398509481984 - m * 18014398509481986) % pow2 k * pow2 (54 - k) else halve (hi + 18014398509481984 - m * 18014398509481986) (k - 54))| ≤ 1
  --> f4 : (↑(hi + 18014398509481984 - m * 18014398509481986) - 18014398509481984) * 18014398509481984 / 2 ^ k = (↑(if k ≤ 54 then (hi + 18014398509481984 - m * 18014398509481986) / pow2 k + 18014398509481984 - pow2 (54 - k) else 18014398509481983) - 18014398509481984) * 18014398509481984 + f
  obtain ⟨⟨l1, l2⟩, f5, f6⟩ := And.intro (shr_near lo k) (abs_le.1 f3)
  --> l1 : ↑(shr lo k) ≤ ↑lo / 2 ^ k;  l2 : ↑lo / 2 ^ k ≤ ↑(shr lo k) + 1
  --> f5 : -1 ≤ f - ↑(if k ≤ 54 then (hi + 18014398509481984 - m * 18014398509481986) % pow2 k * pow2 (54 - k) else halve (hi + 18014398509481984 - m * 18014398509481986) (k - 54))
  --> f6 : f - ↑(if k ≤ 54 then (hi + 18014398509481984 - m * 18014398509481986) % pow2 k * pow2 (54 - k) else halve (hi + 18014398509481984 - m * 18014398509481986) (k - 54)) ≤ 1
  have hk : (0 : ℝ) ≤ (2 ^ k)⁻¹ := by positivity
  have := mul_le_mul_of_nonneg_right h1 hk
  --> this : ↑lo * (2 ^ k)⁻¹ ≤ (V - (↑hi - ↑m * (18014398509481984 + 2)) * 18014398509481984) * (2 ^ k)⁻¹
  have := mul_le_mul_of_nonneg_right h2 hk
  --> this : (V - (↑hi - ↑m * (18014398509481984 + 2)) * 18014398509481984) * (2 ^ k)⁻¹ ≤ (↑lo + 5 * ↑m) * (2 ^ k)⁻¹
  have := mul_le_mul_of_nonneg_right h3 hk
  --> this : … ≤ 6 * 18014398509481984 * ↑m * (2 ^ k)⁻¹
  have := mul_nonneg m.cast_nonneg hk
  --> this : 0 ≤ ↑m * (2 ^ k)⁻¹
  have := (shr lo k).cast_nonneg (α := ℝ)
  --> this : 0 ≤ ↑(shr lo k)
  simp only [Enc.shifted, hm, zero_ne_one, if_true, if_false, Nat.cast_add, abs_le, hs, div_eq_mul_inv] at f4 l1 l2 ⊢
  --> f4 : (↑hi + 18014398509481984 - ↑m * (18014398509481984 + 2) - 18014398509481984) * 18014398509481984 * (2 ^ k)⁻¹ = …
  --> l1 : ↑(shr lo k) ≤ ↑lo * (2 ^ k)⁻¹;  l2 : ↑lo * (2 ^ k)⁻¹ ≤ ↑(shr lo k) + 1  ⊢ (long)
  refine ⟨⟨?_, ?_⟩, ?_, ?_⟩ <;> linarith

theorem decode_sum {hi lo n : ℕ} (h : absWord (4 * hi + lo / 𝐆 + 𝐇 - n * 72057594037927936) < 𝐇) :
    𝐆 * decode lo (4 * hi + lo / 𝐆 + 𝐇 - n * 72057594037927936) = (hi - n * 𝐇) * 𝐇 + lo := by
  rw [absWord] at h
  --> h : … - n * 72057594037927936 - 18014398509481984 + (18014398509481984 - (4 * hi + lo / 4503599627370496 + 18014398509481984 - n * 72057594037927936)) < 18014398509481984
  rw [decode_eq, Nat.cast_sub (by omega)]
  --> ⊢ 4503599627370496 * (↑(4 * hi + lo / 4503599627370496 + 18014398509481984) - ↑(n * 72057594037927936) - 18014398509481984 + ↑(lo % 4503599627370496) / 4503599627370496) = …
  have : (𝐆 * (lo / 𝐆 : ℕ) + (lo % 𝐆 : ℕ) : ℝ) = lo := mod_cast lo.div_add_mod 𝐆
  push_cast
  --> ⊢ 4503599627370496 * (4 * ↑hi + ↑(lo / 4503599627370496) + 18014398509481984 - ↑n * 72057594037927936 - 18014398509481984 + …) = …
  linarith

end MC.Enc

end
end

section -- Enc.Engine


/-! A straight-line program of truncated sums of products of rows, in fixed point: `engine` in gen/enc.py. -/

noncomputable section
namespace MC.Enc
open Finset
open Numerics (decode two sigmaPow wordCf srcWord)

local notation "𝐇" => 18014398509481984
local notation "𝐆" => 4503599627370496

/-- A descriptor `d` holds the position, the length and the exponent of a row. -/
def dPos (d : ℕ) : ℕ := d / 4294967296
def dLen (d : ℕ) : ℕ := d / 65536 % 256
def dExp (d : ℕ) : ℕ := d % 65536

section
variable (c : ℕ) (M : ℕ → ℕ)

def digit (d j : ℕ) : ℝ := decode (M (2 * (dPos d + j))) (M (2 * (dPos d + j) + 1))

def rowCf (d j : ℕ) : ℝ := two (dExp d) * digit M d j * sigmaPow c j

def rowVal (d : ℕ) : ℂ → ℂ := ev (dLen d) (rowCf c M d)

def Fits (d : ℕ) : Prop := ∑ j ∈ range (dLen d), absWord (M (2 * (dPos d + j) + 1)) ≤ 18014398509479984

def pairWord (bit d j a b : ℕ) : ℕ :=
  let t0 := j + 1 - dLen b
  let m := min (j + 1) (dLen a) - t0
  let x := 2 * (dPos a + t0)
  let y := 2 * (dPos b + (j - t0))
  shifted bit (∑ t ∈ range m, termHi (M (x + 2 * t + 1)) (M (y - 2 * t + 1)))
    (∑ t ∈ range m, termLo (M (x + 2 * t) % 𝐆 * 4) (M (x + 2 * t + 1)) (M (y - 2 * t) % 𝐆 * 4) (M (y - 2 * t + 1)))
    m (dExp d + 4044 - (dExp a + dExp b))

def before (p x : ℕ) : ℕ := if x < p then M x else 0

variable {M}

theorem Fits.le {d j} (h : Fits M d) (hj : j < dLen d) : absWord (M (2 * (dPos d + j) + 1)) ≤ 18014398509479984 :=
  (single_le_sum_of_canonicallyOrdered (f := fun j => absWord (M (2 * (dPos d + j) + 1))) (mem_range.2 hj)).trans h

theorem two_eq : ∃ B : ℕ, B = 4096 ∧ ∀ e, two e = 2 ^ e / 2 ^ B := ⟨_, rfl, fun _ => rfl⟩

theorem unit_pos (e) : 0 < two e := by
  obtain ⟨B, -, h⟩ := two_eq
  rw [h]
  positivity

theorem unit_mul {a b d} (h : a + b ≤ d + 4044) : two a * two b = two d / 𝐆 / 2 ^ (d + 4044 - (a + b)) := by
  obtain ⟨B, hB, e⟩ := two_eq
  --> B : ℕ;  hB : B = 4096;  e : ∀ (e : ℕ), two e = 2 ^ e / 2 ^ B
  rw [e, e, e, show (𝐆 : ℝ) = 2 ^ 52 by norm_num, div_mul_div_comm, div_div, div_div,
    div_eq_div_iff (by positivity) (by positivity)]
  --> ⊢ 2 ^ a * 2 ^ b * (2 ^ B * (2 ^ 52 * 2 ^ (d + 4044 - (a + b)))) = 2 ^ d * (2 ^ B * 2 ^ B)
  simp only [← pow_add]
  --> ⊢ 2 ^ (a + b + (B + (52 + (d + 4044 - (a + b))))) = 2 ^ (d + (B + B))
  exact congrArg _ (by omega)

theorem pairWord_near {p d a b} (ha : Fits M a) (hb : Fits M b) (pa : 2 * (dPos a + dLen a) ≤ p)
    (pb : 2 * (dPos b + dLen b) ≤ p) (he : dExp a + dExp b ≤ dExp d + 4044) (j : ℕ) (narrow : Prop) [Decidable narrow] :
    |two (dExp a) * two (dExp b) * mulCf (dLen a) (dLen b) (digit M a) (digit M b) j - two (dExp d) / 𝐆 *
      ((pairWord (before M (p + 1)) 1 d j a b - 𝐇) * 𝐇 + (if narrow then 0 else pairWord (before M p) 0 d j a b : ℕ))| ≤
      (two (dExp a) * two (dExp b) * 108086391056891904 + two (dExp d)) * (j + 8) * (1 / 𝐇 + if narrow then 1 else 0) := by
  rw [unit_mul he]
  --> ⊢ |two (dExp d) / 4503599627370496 / 2 ^ (dExp d + 4044 - (dExp a + dExp b)) * … - …| ≤ (two (dExp d) / 4503599627370496 / 2 ^ (dExp d + 4044 - (dExp a + dExp b)) * 108086391056891904 + two (dExp d)) * (↑j + 8) * …
  simp only [pairWord, mulCf]
  generalize dExp d + 4044 - _ = k
  --> k : ℕ  ⊢ (long)
  generalize h0 : j + 1 - dLen b = t0
  --> t0 : ℕ;  h0 : j + 1 - dLen b = t0  ⊢ (long)
  generalize hm : min (j + 1) (dLen a) - t0 = m
  --> m : ℕ;  hm : min (j + 1) (dLen a) - t0 = m  ⊢ (long)
  have e {p'} (hp : p ≤ p') t (ht : t ∈ range m) :
      before M p' (2 * (dPos a + t0) + 2 * t) = M (2 * (dPos a + (t0 + t))) ∧
      before M p' (2 * (dPos a + t0) + 2 * t + 1) = M (2 * (dPos a + (t0 + t)) + 1) ∧
      before M p' (2 * (dPos b + (j - t0)) - 2 * t) = M (2 * (dPos b + (j - (t0 + t)))) ∧
      before M p' (2 * (dPos b + (j - t0)) - 2 * t + 1) = M (2 * (dPos b + (j - (t0 + t))) + 1) := by
    rw [mem_range] at ht
    --> ht : t < m
    refine ⟨?_, ?_, ?_, ?_⟩ <;> exact (if_pos (by omega)).trans (congrArg M (by omega))
  simp +contextual only [e le_rfl, e (p.le_add_right 1)]
  have hu := unit_pos (dExp d)
  --> hu : 0 < two (dExp d)  ⊢ (long)
  obtain rfl | m0 := eq_or_ne m 0
  --> hm : min (j + 1) (dLen a) - t0 = 0;  e : ∀ {p' : ℕ}, p ≤ p' → ∀ t ∈ range 0, …  ⊢ (long)
  · simp [shifted]
    --> ⊢ 0 ≤ (two (dExp d) / 4503599627370496 / 2 ^ k * 108086391056891904 + two (dExp d)) * (↑j + 8) * (18014398509481984⁻¹ + if narrow then 1 else 0)
    positivity
  --> m0 : m ≠ 0  ⊢ (long)
  have hA : ∑ t ∈ range m, absWord (M (2 * (dPos a + (t0 + t)) + 1)) ≤ _ := le_trans (by
    --> ⊢ ∑ t ∈ range m, absWord (M (2 * (dPos a + (t0 + t)) + 1)) ≤ ∑ j ∈ range (dLen a), absWord (M (2 * (dPos a + j) + 1))
    rw [← hm, ← sum_Ico_eq_sum_range fun t => absWord (M (2 * (dPos a + t) + 1))]
    --> ⊢ ∑ k ∈ Ico t0 (min (j + 1) (dLen a)), absWord (M (2 * (dPos a + k) + 1)) ≤ …
    exact sum_le_sum_of_subset fun _ => by simp) ha
  --> hA : ∑ t ∈ range m, absWord (M (2 * (dPos a + (t0 + t)) + 1)) ≤ 18014398509479984  ⊢ (long)
  obtain ⟨h1, h2⟩ := ((Dot.sum (m := m) (V := fun t => digit M a (t0 + t) * digit M b (j - (t0 + t))) fun t ht =>
    Dot.term (by have := ha.le (j := t0 + t); omega) (by have := hb.le (j := j - (t0 + t)); omega) _ _).shifted
      (by have : dLen a < 256 := Nat.mod_lt _ (by omega); omega) k).resolve_right m0
  rw [div_mul_eq_mul_div, mul_div_assoc, ← mul_sub, abs_mul, abs_of_pos (by positivity)]
  have : m * (two (dExp d) / 2 ^ k) ≤ (j + 8) * (two (dExp d) / 2 ^ k) := by gcongr; norm_cast; /-> ⊢ m ≤ j + 8 -/ omega
  have : 0 ≤ m * (two (dExp d) / 2 ^ k) := by positivity
  have : 0 ≤ j * two (dExp d) := by positivity
  have := mul_le_mul_of_nonneg_left h1 hu.le
  have := mul_le_mul_of_nonneg_left h2 hu.le
  clear e hA h1 h2
  split_ifs <;> simp only [Nat.cast_zero, add_zero, sub_sub, div_eq_mul_inv] at * <;> linarith

theorem sigmaPow_nonneg (j) : 0 ≤ sigmaPow c j := by unfold sigmaPow; /-> ⊢ 0 ≤ (9 / (↑c + 5.3)) ^ j -/ positivity

theorem mulCf_rowCf (a b j) : mulCf (dLen a) (dLen b) (rowCf c M a) (rowCf c M b) j =
    two (dExp a) * two (dExp b) * mulCf (dLen a) (dLen b) (digit M a) (digit M b) j * sigmaPow c j := by
  simp only [mulCf, rowCf, sigmaPow, mul_sum, sum_mul]
  refine sum_congr rfl fun t ht => ?_
  --> t : ℕ;  ht : t ∈ range (min (j + 1) (dLen a) - (j + 1 - dLen b))
  --> ⊢ two (dExp a) * digit M a (j + 1 - dLen b + t) * (9 / (↑c + 5.3)) ^ (j + 1 - dLen b + t) * (two (dExp b) * digit M b (j - (j + 1 - dLen b + t)) * (9 / (↑c + 5.3)) ^ (j - (j + 1 - dLen b + t))) = two (dExp a) * two (dExp b) * (digit M a (j + 1 - dLen b + t) * digit M b (j - (j + 1 - dLen b + t))) * (9 / (↑c + 5.3)) ^ j
  rw [← pow_mul_pow_sub _ (by grind : j + 1 - dLen b + t ≤ j)]
  --> ⊢ … = … * ((9 / (↑c + 5.3)) ^ (j + 1 - dLen b + t) * (9 / (↑c + 5.3)) ^ (j - (j + 1 - dLen b + t)))
  ring

end

theorem truncation_le {w : ℂ} {ρ : ℝ} (hw : ‖w‖ ≤ ρ) (La Lb L : ℕ) (a b : ℕ → ℝ) {t0} (h : t0 = min (L + 1 - Lb) La) :
    ‖ev La a w * ev Lb b w - ev L (mulCf La Lb a b) w‖ ≤ (nrm ρ La a - nrm ρ t0 a) * nrm ρ Lb b -
      ∑ t ∈ Ico t0 (min La L), |a t| * ρ ^ t * nrm ρ (L - t) b := by
  have key m : ‖ev Lb b w - ev (min Lb m) b w‖ ≤ nrm ρ Lb b - nrm ρ (min Lb m) b := by
    simp only [ev, nrm, ← sum_Ico_eq_sub _ (min_le_left _ _)]
    --> ⊢ ‖∑ j ∈ Ico (min Lb m) Lb, ↑(b j) * w ^ j‖ ≤ ∑ j ∈ Ico (min Lb m) Lb, |b j| * ρ ^ j
    exact norm_sum_le_of_le _ fun _ _ => norm_term_le hw _ _
  rw [ev_mul, ev, nrm, nrm, ← sum_Ico_eq_sub _ (by omega), sum_mul, sum_mul, ← sum_sub_distrib,
    sum_subset (Ico_subset_Ico_right (min_le_left La L)) fun t _ _ => by simp [show L - t = 0 by grind, nrm],
    ← sum_sub_distrib, ← sum_subset (s₁ := Ico t0 La) (by grind) fun t _ _ => by simp [show Lb ≤ L - t by grind]]
  --> ⊢ ‖∑ x ∈ Ico t0 La, (↑(a x) * w ^ x * ev Lb b w - ↑(a x) * w ^ x * ev (min Lb (L - x)) b w)‖ ≤ ∑ x ∈ Ico t0 La, (|a x| * ρ ^ x * nrm ρ Lb b - |a x| * ρ ^ x * nrm ρ (L - x) b)
  refine norm_sum_le_of_le _ fun t ht => ?_
  --> t : ℕ;  ht : t ∈ Ico t0 La
  --> ⊢ ‖↑(a t) * w ^ t * ev Lb b w - ↑(a t) * w ^ t * ev (min Lb (L - t)) b w‖ ≤ |a t| * ρ ^ t * nrm ρ Lb b - |a t| * ρ ^ t * nrm ρ (L - t) b
  simpa only [mul_sub, show min Lb (L - t) = L - t by grind] using norm_mul_le_of_le (norm_term_le hw _ _) (key (L - t))

structure Engine where
  ρ : ℝ
  (c Q : ℕ)
  (cnt left right src desc wide home word : ℕ → ℕ)
  acc : ℕ → ℝ

namespace Engine
variable (E : Engine)

def entry (p q j bit : ℕ) : ℕ :=
  let s := if E.cnt q = 0 ∨ bit = 0 ∧ E.wide q ≤ j then 0 else
    ∑ i ∈ range (E.cnt q), pairWord (before E.word p) bit (E.desc q) j (E.desc (E.left q + i)) (E.desc (E.right q - i))
  if E.cnt q = 0 then srcWord (2 * (dPos (E.src q) + j) + bit) else
    if bit = 0 then s else 4 * s + before E.word p (p - 1) / 𝐆 + 𝐇 - E.cnt q * 72057594037927936

def pw (j : ℕ) : ℝ := (sigmaPow E.c 1 * E.ρ) ^ j

def ramp (m : ℕ) : ℝ := ∑ j ∈ range m, (j + 8) * E.pw j

def ab (p : ℕ) : ℝ := (if E.word (2 * p) = 0 then absWord (E.word (2 * p + 1)) else
  |decode (E.word (2 * p)) (E.word (2 * p + 1))| : ℝ) * E.pw (p - dPos (E.desc (E.home p)))

def head (d m : ℕ) : ℝ := if m = 0 then 0 else E.acc (dPos d + (m - 1))

def nr (q : ℕ) : ℝ := if dLen (E.desc q) = 0 then 0 else two (dExp (E.desc q)) * E.head (E.desc q) (dLen (E.desc q))

def lost (a b d : ℕ) (g : ℝ) : ℝ :=
  let t0 := min (dLen d + 1 - dLen b) (dLen a)
  two (dExp a) * two (dExp b) * ((E.head a (dLen a) - E.head a t0) * E.head b (dLen b) -
    ∑ t ∈ range (min (dLen a) (dLen d) - t0), E.ab (dPos a + (t0 + t)) * E.acc (dPos b + (dLen d - (t0 + t) - 1)) +
      108086391056891904 * g) + two (dExp d) * g

def slack (q : ℕ) : ℝ :=
  E.ramp (dLen (E.desc q)) / 𝐇 + (E.ramp (dLen (E.desc q)) - E.ramp (min (E.wide q) (dLen (E.desc q))))

def own (q : ℕ) : ℝ := if dLen (E.desc q) = 0 then 0 else
  ∑ i ∈ range (E.cnt q), E.lost (E.desc (E.left q + i)) (E.desc (E.right q - i)) (E.desc q) (E.slack q)

def carry (q a b : ℕ) (ra rb B : ℝ) : ℝ := if dLen (E.desc a) = 0 then ra * B else
  if 0 < dLen (E.desc q) ∨ dLen (E.desc b) = 0 then E.nr a * rb + ra * B else E.nr a * (E.nr b + rb) + ra * B

def val (q : ℕ) : ℂ → ℂ := rowVal E.c E.word (E.desc q)

structure OK : Prop where
  word : ∀ p, E.word p = E.entry p (E.home (p / 2)) (p / 2 - dPos (E.desc (E.home (p / 2)))) (p % 2)
  acc : ∀ p, E.acc p = if dPos (E.desc (E.home p)) < p then E.acc (p - 1) + E.ab p else E.ab p
  check : ∀ q < E.Q, dPos (E.desc q) + dLen (E.desc q) ≤ dPos (E.desc (q + 1)) ∧
    (∀ j < dLen (E.desc q), E.home (dPos (E.desc q) + j) = q) ∧ Fits E.word (E.desc q) ∧
    (0 < E.cnt q ∨ E.desc q % 4294967296 = E.src q % 4294967296) ∧ (E.cnt q = 0 ∨ E.left q + E.cnt q ≤ q ∧ E.right q < q) ∧
    (dLen (E.desc q) = 0 ∨ ∀ i < E.cnt q, dExp (E.desc (E.left q + i)) + dExp (E.desc (E.right q - i)) ≤ dExp (E.desc q) + 4044)

namespace OK
variable {E} {q j : ℕ} {w : ℂ} (h : E.OK) (hq : q < E.Q)
include h hq

theorem pos_le {a} (ha : a < q) : dPos (E.desc a) + dLen (E.desc a) ≤ dPos (E.desc q) := by
  induction q, ha using Nat.le_induction with
  --> hq : a.succ < E.Q  ⊢ dPos (E.desc a) + dLen (E.desc a) ≤ dPos (E.desc a.succ)
  | base => exact (h.check a (by omega)).1
  --> hmn✝ : a.succ ≤ q;  ih : q < E.Q → dPos (E.desc a) + dLen (E.desc a) ≤ dPos (E.desc q)
  --> hq : q + 1 < E.Q  ⊢ dPos (E.desc a) + dLen (E.desc a) ≤ dPos (E.desc (q + 1))
  | succ q _ ih => have := (h.check q (by omega)).1; /-> this : dPos (E.desc q) + dLen (E.desc q) ≤ dPos (E.desc (q + 1)) -/ omega

theorem args {i} (hi : i < E.cnt q) : E.left q + i < q ∧ E.right q - i < q := by
  have := (h.check q hq).2.2.2.2.1
  --> this : E.cnt q = 0 ∨ E.left q + E.cnt q ≤ q ∧ E.right q < q
  omega

theorem fits : Fits E.word (E.desc q) := (h.check q hq).2.2.1

theorem word_eq (hj : j < dLen (E.desc q)) (bit) (hb : bit < 2) :
    E.word (2 * (dPos (E.desc q) + j) + bit) = E.entry (2 * (dPos (E.desc q) + j) + bit) q j bit := by
  rw [h.word, show (2 * _ + bit) / 2 = dPos (E.desc q) + j from Nat.div_eq_of_lt_le (m := 2 * (dPos (E.desc q) + j) + bit)
    (by omega) (by omega), (h.check q hq).2.1 j hj, Nat.add_sub_cancel_left, Nat.mul_add_mod, Nat.mod_eq_of_lt hb]

theorem ab_eq (hj : j < dLen (E.desc q)) :
    |rowCf E.c E.word (E.desc q) j| * E.ρ ^ j = two (dExp (E.desc q)) * E.ab (dPos (E.desc q) + j) := by
  rw [ab, ite_eq_right_iff.2 fun e => by simp [e, decode, cast_absWord], (h.check q hq).2.1 j hj, rowCf, abs_mul, abs_mul,
    abs_of_pos (unit_pos _), abs_of_nonneg (sigmaPow_nonneg ..)]
  --> ⊢ two (dExp (E.desc q)) * |digit E.word (E.desc q) j| * sigmaPow E.c j * E.ρ ^ j = two (dExp (E.desc q)) * (|decode (E.word (2 * (dPos (E.desc q) + j))) (E.word (2 * (dPos (E.desc q) + j) + 1))| * E.pw (dPos (E.desc q) + j - dPos (E.desc q)))
  simp only [digit, pw, sigmaPow, Nat.add_sub_cancel_left, pow_one, mul_pow, mul_assoc]

theorem head_eq (hj : j ≤ dLen (E.desc q)) :
    nrm E.ρ j (rowCf E.c E.word (E.desc q)) = two (dExp (E.desc q)) * E.head (E.desc q) j := by
  induction j with
  --> hj : 0 ≤ dLen (E.desc q)
  --> ⊢ nrm E.ρ 0 (rowCf E.c E.word (E.desc q)) = two (dExp (E.desc q)) * E.head (E.desc q) 0
  | zero => simp [nrm, head]
  | succ j ih =>
    --> ih : j ≤ dLen (E.desc q) → nrm E.ρ j (rowCf E.c E.word (E.desc q)) = two (dExp (E.desc q)) * E.head (E.desc q) j
    --> hj : j + 1 ≤ dLen (E.desc q)
    --> ⊢ nrm E.ρ (j + 1) (rowCf E.c E.word (E.desc q)) = two (dExp (E.desc q)) * E.head (E.desc q) (j + 1)
    rw [nrm, sum_range_succ, ← nrm, ih (by omega), h.ab_eq hq hj, ← mul_add, head, head, Nat.add_sub_cancel,
      h.acc (_ + j), (h.check q hq).2.1 j hj]
    --> ⊢ two (dExp (E.desc q)) * ((if j = 0 then 0 else E.acc (dPos (E.desc q) + (j - 1))) + E.ab (dPos (E.desc q) + j)) = two (dExp (E.desc q)) * if j + 1 = 0 then 0 else if dPos (E.desc q) < dPos (E.desc q) + j then E.acc (dPos (E.desc q) + j - 1) + E.ab (dPos (E.desc q) + j) else E.ab (dPos (E.desc q) + j)
    cases j <;> simp

theorem norm_le (hw : ‖w‖ ≤ E.ρ) : ‖E.val q w‖ ≤ E.nr q :=
  (norm_ev_le hw).trans_eq <| (h.head_eq hq le_rfl).trans (ite_eq_right_iff.2 fun e => by simp [e, head]).symm

theorem rounding (hn : E.cnt q ≠ 0) (hj : j < dLen (E.desc q)) :
    |∑ i ∈ range (E.cnt q), mulCf (dLen (E.desc (E.left q + i))) (dLen (E.desc (E.right q - i)))
      (rowCf E.c E.word (E.desc (E.left q + i))) (rowCf E.c E.word (E.desc (E.right q - i))) j - rowCf E.c E.word (E.desc q) j| ≤
    (∑ i ∈ range (E.cnt q), (two (dExp (E.desc (E.left q + i))) * two (dExp (E.desc (E.right q - i))) * 108086391056891904 +
      two (dExp (E.desc q)))) * (j + 8) * (1 / 𝐇 + if E.wide q ≤ j then 1 else 0) * sigmaPow E.c j := by
  simp only [mulCf_rowCf]
  --> ⊢ |∑ x ∈ range (E.cnt q), two (dExp (E.desc (E.left q + x))) * two (dExp (E.desc (E.right q - x))) * mulCf (dLen (E.desc (E.left q + x))) (dLen (E.desc (E.right q - x))) (digit E.word (E.desc (E.left q + x))) (digit E.word (E.desc (E.right q - x))) j * sigmaPow E.c j - rowCf E.c E.word (E.desc q) j| ≤ …
  rw [← sum_mul, rowCf, ← sub_mul, abs_mul, abs_of_nonneg (sigmaPow_nonneg ..), sum_mul, sum_mul]
  refine mul_le_mul_of_nonneg_right (le_of_eq_of_le (congrArg _ ?_) ((abs_sum_le_sum_abs _ _).trans (sum_le_sum fun i hi =>
    have ⟨ha, hb⟩ := h.args hq (mem_range.1 hi)
    pairWord_near (p := 2 * (dPos (E.desc q) + j)) (h.fits (ha.trans hq)) (h.fits (hb.trans hq))
      (by have := h.pos_le hq ha; omega) (by have := h.pos_le hq hb; /-> i : ℕ;  hi : i ∈ range (E.cnt q);  ha : E.left q + i < q;  hb : E.right q - i < q;  this : dPos (E.desc (E.right q - i)) + dLen (E.desc (E.right q - i)) ≤ dPos (E.desc q)  ⊢ 2 * (dPos (E.desc (E.right q - i)) + dLen (E.desc (E.right q - i))) ≤ 2 * (dPos (E.desc q) + j) -/ omega)
      ((h.check q hq).2.2.2.2.2.resolve_left (by omega) i (mem_range.1 hi)) j _))) (sigmaPow_nonneg ..)
  have h0 := h.word_eq hq hj 0 two_pos
  --> h0 : E.word (2 * (dPos (E.desc q) + j) + 0) = E.entry (2 * (dPos (E.desc q) + j) + 0) q j 0  ⊢ (long)
  have h1 := h.word_eq hq hj 1 one_lt_two
  --> h1 : E.word (2 * (dPos (E.desc q) + j) + 1) = E.entry (2 * (dPos (E.desc q) + j) + 1) q j 1  ⊢ (long)
  simp only [entry, hn, if_true, if_false, false_or, true_and, false_and, one_ne_zero, add_zero] at h0 h1
  --> h0 : E.word (2 * (dPos (E.desc q) + j)) = if E.wide q ≤ j then 0 else ∑ x ∈ range (E.cnt q), pairWord (before E.word (2 * (dPos (E.desc q) + j))) 0 (E.desc q) j (E.desc (E.left q + x)) (E.desc (E.right q - x))
  --> h1 : … = 4 * ∑ i ∈ range (E.cnt q), pairWord (before E.word (2 * (dPos (E.desc q) + j) + 1)) 1 (E.desc q) j (E.desc (E.left q + i)) (E.desc (E.right q - i)) + before E.word (2 * (dPos (E.desc q) + j) + 1) (2 * (dPos (E.desc q) + j) + 1 - 1) / 4503599627370496 + 18014398509481984 - E.cnt q * 72057594037927936
  --> ⊢ (long)
  rw [Nat.add_sub_cancel, before, if_pos (lt_add_one _)] at h1
  --> h1 : … = … + E.word (2 * (dPos (E.desc q) + j)) / 4503599627370496 + 18014398509481984 - E.cnt q * 72057594037927936
  --> ⊢ (long)
  have h2 := decode_sum (h1 ▸ ((h.fits hq).le hj).trans_lt (by omega))
  rw [← h1, ← digit, h0] at h2
  rw [sum_sub_distrib, ← mul_sum, sum_add_distrib, ← sum_mul, sum_sub_distrib, ← Nat.cast_sum, ← Nat.cast_sum, sum_ite_irrel,
    sum_const_zero, sum_const, card_range, nsmul_eq_mul, ← h2]
  ring

theorem truncation (hw : ‖w‖ ≤ E.ρ) {b} (hb : b < E.Q) (d g) :
    ‖E.val q w * E.val b w - ev (dLen d) (mulCf (dLen (E.desc q)) (dLen (E.desc b)) (rowCf E.c E.word (E.desc q))
      (rowCf E.c E.word (E.desc b))) w‖ ≤
    1 * (E.lost (E.desc q) (E.desc b) d g - (two (dExp (E.desc q)) * two (dExp (E.desc b)) * 108086391056891904 + two (dExp d)) * g) := by
  refine (truncation_le hw _ _ _ _ _ rfl).trans_eq ?_
  --> ⊢ (nrm E.ρ (dLen (E.desc q)) (rowCf E.c E.word (E.desc q)) - nrm E.ρ (min (dLen d + 1 - dLen (E.desc b)) (dLen (E.desc q))) (rowCf E.c E.word (E.desc q))) * nrm E.ρ (dLen (E.desc b)) (rowCf E.c E.word (E.desc b)) - ∑ t ∈ Ico (min (dLen d + 1 - dLen (E.desc b)) (dLen (E.desc q))) (min (dLen (E.desc q)) (dLen d)), |rowCf E.c E.word (E.desc q) t| * E.ρ ^ t * nrm E.ρ (dLen d - t) (rowCf E.c E.word (E.desc b)) = …
  simp only [lost]
  generalize h0 : min (dLen d + 1 - dLen (E.desc b)) (dLen (E.desc q)) = t0
  --> t0 : ℕ;  h0 : min (dLen d + 1 - dLen (E.desc b)) (dLen (E.desc q)) = t0  ⊢ (long)
  rw [h.head_eq hq le_rfl, h.head_eq hb le_rfl, h.head_eq hq (by omega), sum_congr rfl fun t ht => by
    --> t : ℕ;  ht : t ∈ Ico t0 (min (dLen (E.desc q)) (dLen d))
    --> ⊢ |rowCf E.c E.word (E.desc q) t| * E.ρ ^ t * nrm E.ρ (dLen d - t) (rowCf E.c E.word (E.desc b)) = ?m.116 t
    rw [h.ab_eq hq (by grind), h.head_eq hb (by grind), head, if_neg (by grind), mul_mul_mul_comm], ← mul_sum, sum_Ico_eq_sum_range]
  ring

theorem own_le (hw : ‖w‖ ≤ E.ρ) (hn : E.cnt q ≠ 0) (hL : dLen (E.desc q) ≠ 0) :
    ‖∑ i ∈ range (E.cnt q), E.val (E.left q + i) w * E.val (E.right q - i) w - E.val q w‖ ≤ E.own q := by
  have h1 := (Has.sum fun i hi =>
    ⟨h.truncation ((h.args hq hi).1.trans hq) hw ((h.args hq hi).2.trans hq) (E.desc q) (E.slack q)⟩).le
  rw [one_mul, sum_sub_distrib, ← sum_mul] at h1
  rw [own, if_neg hL]
  --> ⊢ … ≤ ∑ i ∈ range (E.cnt q), E.lost (E.desc (E.left q + i)) (E.desc (E.right q - i)) (E.desc q) (E.slack q)
  refine (norm_sub_le_norm_sub_add_norm_sub _ _ _).trans ((add_le_add h1 ?_).trans_eq (sub_add_cancel _ _))
  --> ⊢ ‖ev (dLen (E.desc q)) (fun j => ∑ i ∈ range (E.cnt q), mulCf (dLen (E.desc (E.left q + i))) (dLen (E.desc (E.right q - i))) (rowCf E.c E.word (E.desc (E.left q + i))) (rowCf E.c E.word (E.desc (E.right q - i))) j) w - E.val q w‖ ≤ (∑ i ∈ range (E.cnt q), (two (dExp (E.desc (E.left q + i))) * two (dExp (E.desc (E.right q - i))) * 108086391056891904 + two (dExp (E.desc q)))) * E.slack q
  rw [val, rowVal, ← ev_sub, slack, ramp, ramp, ← sum_Ico_eq_sub _ (min_le_right _ _),
    show Ico (min (E.wide q) (dLen (E.desc q))) (dLen (E.desc q)) = (range (dLen (E.desc q))).filter (E.wide q ≤ ·) by grind,
    sum_filter, sum_div, ← sum_add_distrib, mul_sum]
  --> ⊢ ‖ev (dLen (E.desc q)) (fun j => … - rowCf E.c E.word (E.desc q) j) w‖ ≤ ∑ i ∈ range (dLen (E.desc q)), … * ((↑i + 8) * E.pw i / 18014398509481984 + if E.wide q ≤ i then (↑i + 8) * E.pw i else 0)
  refine norm_sum_le_of_le _ fun j hj => (norm_term_le hw _ _).trans ?_
  --> j : ℕ;  hj : j ∈ range (dLen (E.desc q))
  --> ⊢ |… j| * E.ρ ^ j ≤ … * ((↑j + 8) * E.pw j / 18014398509481984 + if E.wide q ≤ j then (↑j + 8) * E.pw j else 0)
  refine (mul_le_mul_of_nonneg_right (h.rounding hq hn (mem_range.1 hj)) (pow_nonneg ((norm_nonneg _).trans hw) _)).trans_eq ?_
  --> ⊢ … * (↑j + 8) * (1 / 18014398509481984 + if E.wide q ≤ j then 1 else 0) * sigmaPow E.c j * E.ρ ^ j = (∑ i ∈ range (E.cnt q), (two (dExp (E.desc (E.left q + i))) * two (dExp (E.desc (E.right q - i))) * 108086391056891904 + two (dExp (E.desc q)))) * …
  simp only [pw, sigmaPow, pow_one, mul_pow]
  --> ⊢ … * (9 / (↑E.c + 5.3)) ^ j * E.ρ ^ j = … * ((↑j + 8) * ((9 / (↑E.c + 5.3)) ^ j * E.ρ ^ j) / 18014398509481984 + if E.wide q ≤ j then (↑j + 8) * ((9 / (↑E.c + 5.3)) ^ j * E.ρ ^ j) else 0)
  split_ifs <;> ring

theorem load (hn : E.cnt q = 0) : E.val q w = rowVal E.c srcWord (E.src q) w := by
  have := (h.check q hq).2.2.2.1
  --> this : 0 < E.cnt q ∨ E.desc q % 4294967296 = E.src q % 4294967296
  obtain ⟨e1, e2⟩ : dLen (E.src q) = dLen (E.desc q) ∧ dExp (E.src q) = dExp (E.desc q) := by unfold dLen dExp; /-> ⊢ E.src q / 65536 % 256 = E.desc q / 65536 % 256 ∧ E.src q % 65536 = E.desc q % 65536 -/ omega
  simp only [val, rowVal, ev, rowCf, e1, e2]
  --> ⊢ ∑ j ∈ range (dLen (E.desc q)), ↑(two (dExp (E.desc q)) * digit E.word (E.desc q) j * sigmaPow E.c j) * w ^ j = ∑ x ∈ range (dLen (E.desc q)), ↑(two (dExp (E.desc q)) * digit srcWord (E.src q) x * sigmaPow E.c x) * w ^ x
  refine sum_congr rfl fun j hj => ?_
  --> j : ℕ;  hj : j ∈ range (dLen (E.desc q))
  --> ⊢ … = ↑(two (dExp (E.desc q)) * digit srcWord (E.src q) j * sigmaPow E.c j) * w ^ j
  have e bit hb := (h.word_eq hq (mem_range.1 hj) bit hb).trans (if_pos hn)
  --> e : ∀ bit < 2, E.word (2 * (dPos (E.desc q) + j) + bit) = srcWord (2 * (dPos (E.src q) + j) + bit)
  rw [digit, e 1 one_lt_two, ← add_zero (2 * (dPos (E.desc q) + j)), e 0 two_pos]
  --> ⊢ ↑(two (dExp (E.desc q)) * decode (srcWord (2 * (dPos (E.src q) + j) + 0)) (srcWord (2 * (dPos (E.src q) + j) + 1)) * sigmaPow E.c j) * w ^ j = …
  rfl

theorem mul (hw : ‖w‖ ≤ E.ρ) {l : ℝ} (hl : 1 ≤ l) {m} (hn : E.cnt q = m + 1) {a b : ℕ → ℕ} {x y : ℕ → ℂ} {ra rb B : ℕ → ℝ}
    (hab : ∀ i ≤ m, E.left q + i = a i ∧ E.right q - i = b i) (hx : ∀ i ≤ m, ‖x i - E.val (a i) w‖ ≤ l * ra i)
    (hy : ∀ i ≤ m, ‖y i - E.val (b i) w‖ ≤ l * rb i ∧ ‖y i‖ ≤ B i) :
    ‖∑ i ∈ range (m + 1), x i * y i - E.val q w‖ ≤ l * (E.own q + ∑ i ∈ range (m + 1), E.carry q (a i) (b i) (ra i) (rb i) (B i)) := by
  have up {z : ℂ} {r} (h : ‖z‖ ≤ r) : ‖z‖ ≤ l * r := h.trans (le_mul_of_one_le_left ((norm_nonneg _).trans h) hl)
  let z i := if 0 < dLen (E.desc q) then E.val (b i) w else 0
  rw [mul_add, add_comm (l * _), mul_sum]
  --> ⊢ … ≤ ∑ i ∈ range (m + 1), l * … + l * E.own q
  refine (norm_sub_le_norm_sub_add_norm_sub _ (∑ i ∈ range (m + 1), E.val (a i) w * z i) _).trans (add_le_add ?_ (up ?_))
  --> ⊢ ‖∑ i ∈ range (m + 1), x i * y i - ∑ i ∈ range (m + 1), E.val (a i) w * z i‖ ≤ …
  · rw [← sum_sub_distrib]
    --> ⊢ ‖∑ x_1 ∈ range (m + 1), (x x_1 * y x_1 - E.val (a x_1) w * z x_1)‖ ≤ …
    refine norm_sum_le_of_le _ fun i hi => ?_
    --> i : ℕ;  hi : i ∈ range (m + 1)
    --> ⊢ ‖x i * y i - E.val (a i) w * z i‖ ≤ l * E.carry q (a i) (b i) (ra i) (rb i) (B i)
    rw [mem_range_succ_iff] at hi
    --> hi : i ≤ m
    obtain ⟨ha, hb⟩ : a i < E.Q ∧ b i < E.Q := by have := hab i hi; have := h.args hq (i := i); /-> this✝ : E.left q + i = a i ∧ E.right q - i = b i;  this : i < E.cnt q → E.left q + i < q ∧ E.right q - i < q -/ omega
    have key {s r} (h1 : ‖E.val (a i) w‖ ≤ s) (h2 : ‖y i - z i‖ ≤ l * r) :
        ‖x i * y i - E.val (a i) w * z i‖ ≤ l * (s * r + ra i * B i) := by
      have := norm_add_le_of_le (norm_mul_le_of_le h1 h2) (norm_mul_le_of_le (hx i hi) (hy i hi).2)
      --> this : ‖E.val (a i) w * (y i - z i) + (x i - E.val (a i) w) * y i‖ ≤ s * (l * r) + l * ra i * B i
      exact (le_of_eq_of_le (congrArg _ (by ring)) this).trans_eq (by ring)
    rw [carry]
    --> ⊢ ‖x i * y i - E.val (a i) w * z i‖ ≤ l * if dLen (E.desc (a i)) = 0 then ra i * B i else if 0 < dLen (E.desc q) ∨ dLen (E.desc (b i)) = 0 then E.nr (a i) * rb i + ra i * B i else E.nr (a i) * (E.nr (b i) + rb i) + ra i * B i
    split_ifs with c1 c2
    --> c1 : dLen (E.desc (a i)) = 0  ⊢ ‖x i * y i - E.val (a i) w * z i‖ ≤ l * (ra i * B i)
    · simpa using key (s := 0) (by simp [val, rowVal, c1, ev]) (up le_rfl)
    --> c1 : ¬dLen (E.desc (a i)) = 0;  c2 : 0 < dLen (E.desc q) ∨ dLen (E.desc (b i)) = 0
    --> ⊢ ‖x i * y i - E.val (a i) w * z i‖ ≤ l * (E.nr (a i) * rb i + ra i * B i)
    · refine key (h.norm_le ha hw) (le_of_eq_of_le ?_ (hy i hi).1)
      --> ⊢ ‖y i - z i‖ = ‖y i - E.val (b i) w‖
      obtain c2 | c2 := c2 <;> simp [z, val, rowVal, c2, ev]
    --> c1 : ¬dLen (E.desc (a i)) = 0;  c2 : ¬(0 < dLen (E.desc q) ∨ dLen (E.desc (b i)) = 0)
    --> ⊢ ‖x i * y i - E.val (a i) w * z i‖ ≤ l * (E.nr (a i) * (E.nr (b i) + rb i) + ra i * B i)
    · refine key (h.norm_le ha hw) ?_
      --> ⊢ ‖y i - z i‖ ≤ l * (E.nr (b i) + rb i)
      simpa [z, (not_or.1 c2).1, mul_add] using norm_add_le_of_le (up (h.norm_le hb hw)) (hy i hi).1
  --> ⊢ ‖∑ i ∈ range (m + 1), E.val (a i) w * z i - E.val q w‖ ≤ E.own q
  · obtain hL | hL := (dLen (E.desc q)).eq_zero_or_pos
    --> hL : dLen (E.desc q) = 0
    · simp [z, own, val, rowVal, hL, ev]
    --> hL : dLen (E.desc q) > 0
    refine le_of_eq_of_le ?_ (h.own_le hq hw (by omega) hL.ne')
    --> ⊢ … = ‖∑ i ∈ range (E.cnt q), E.val (E.left q + i) w * E.val (E.right q - i) w - E.val q w‖
    simp +contextual only [hn, z, if_pos hL, fun i hi => hab i (mem_range_succ_iff.1 hi)]

/-- A factor that doesn't depend on `l`. -/
theorem fixed (hw : ‖w‖ ≤ E.ρ) {l r : ℝ} (hl : 1 ≤ l) {y : ℂ} (hy : ‖y - E.val q w‖ ≤ r) :
    ‖y - E.val q w‖ ≤ l * r ∧ ‖y‖ ≤ E.nr q + r :=
  ⟨hy.trans (le_mul_of_one_le_left ((norm_nonneg _).trans hy) hl), (norm_le_insert' _ _).trans (add_le_add (h.norm_le hq hw) hy)⟩

theorem mul_one (hw : ‖w‖ ≤ E.ρ) {a b} (e : E.cnt q = 1 ∧ E.left q = a ∧ E.right q = b) {x y : ℂ} {ra rb : ℝ}
    (hx : ‖x - E.val a w‖ ≤ ra) (hy : ‖y - E.val b w‖ ≤ rb) :
    ‖x * y - E.val q w‖ ≤ E.own q + E.carry q a b ra rb (E.nr b + rb) := by
  have := h.args hq (i := 0)
  --> this : 0 < E.cnt q → E.left q + 0 < q ∧ E.right q - 0 < q
  simpa using h.mul hq hw le_rfl (m := 0) e.1 (a := fun _ => a) (b := fun _ => b) (fun _ _ => by omega)
    (fun _ _ => hx.trans (one_mul _).ge) fun _ _ => h.fixed (by omega) hw le_rfl hy

end OK
end Engine
end MC.Enc

end
end

section -- Enc.Sum


/-! NUMERICS.md §4. The names that `extract_lets` introduces are those of Num.py. -/

set_option allowUnsafeReducibility true in
open Numerics in
attribute [irreducible] source srcWord srcNorm srcCellOf expOf scaleOf

noncomputable section
namespace MC.Enc
open Finset Sem
open Numerics hiding rho T

variable {v c : ℕ} {w : ℂ}

theorem srcRho_le : srcRho v c ≤ Numerics.rho v := (ite_le_sup ..).trans (by simp)

theorem source_near (hw : ‖w‖ ≤ srcRho v c) (n) :
    ‖ev (srcLen v c n) (srcCf v c n) w - rowVal (srcScale v c) srcWord (source v c n) w‖ ≤ srcErr v c n := by
  refine (((Has.exact _ _).sub (.exact _ _)).norm_le hw le_rfl).trans_eq ?_
  --> ⊢ 1 * ((nrm (srcRho v c) (max (srcLen v c n) (dLen (source v c n))) fun j => (if j < srcLen v c n then srcCf v c n j else 0) - if j < dLen (source v c n) then rowCf (srcScale v c) srcWord (source v c n) j else 0) + (0 + 0)) = srcErr v c n
  rw [add_zero, add_zero, one_mul]
  --> ⊢ … = srcErr v c n
  rfl

theorem moment_near {l x} (hl : 1 ≤ l) (hc : c < 3) (hs : c ≤ scaleOf v) (hw : ‖w‖ ≤ srcRho v c) (hx : (node v).Mom l w x) (n) :
    ‖egf x n - rowVal c srcWord (source v c n) w‖ ≤ l * srcRad v c n ∧ ‖egf x n‖ ≤ srcBound v n := by
  refine ⟨?_, norm_mul_le_of_le (Complex.norm_real _).le (hx n).1⟩
  --> ⊢ ‖egf x n - rowVal c srcWord (source v c n) w‖ ≤ l * srcRad v c n
  have h := source_near hw n
  --> h : ‖ev (srcLen v c n) (srcCf v c n) w - rowVal (srcScale v c) srcWord (source v c n) w‖ ≤ srcErr v c n
  rw [srcLen, srcScale, if_pos hc, if_pos hc, show srcCf v c n = _ from funext fun _ => if_pos hc] at h
  --> h : ‖ev (lg (5 * v + 1) n) (fun x => invFac n * cf (5 * v + 1) n x) w - rowVal c srcWord (source v c n) w‖ ≤ srcErr v c n
  rw [srcRad, if_pos hs, add_comm, mul_add]
  --> ⊢ ‖egf x n - rowVal c srcWord (source v c n) w‖ ≤ l * (|invFac n| * rr v n) + l * srcErr v c n
  exact (norm_sub_le_norm_sub_add_norm_sub _ _ _).trans
    (add_le_add (Has.smul ⟨(hx n).2⟩ (invFac n)).le (h.trans (le_mul_of_one_le_left ((norm_nonneg _).trans h) hl)))

theorem place_spec {K N k s n q} (hk : k < K) (hs : s < 7) (hn : n < N) (e : q = (k * 7 + s) * N + n) :
    q < K * 7 * N ∧ ∀ f : ℕ → ℕ → ℕ → ℕ, f (q / N / 7) (q / N % 7) (q % N) = f k s n := by
  obtain ⟨h1, h2⟩ : q / N = k * 7 + s ∧ q % N = n := (Nat.div_mod_unique hn.pos).2 ⟨by rw [e]; ring, hn⟩
  exact ⟨(Nat.div_lt_iff_lt_mul hn.pos).1 (by omega), fun f => by congr 1 <;> omega⟩

theorem Engine.mem_eq (E : Engine) (e : E.word = sumNode.mem E.cnt E.src E.left E.right E.desc E.wide E.home termHi termLo halve)
    (p) : E.word p = E.entry p (E.home (p / 2)) (p / 2 - dPos (E.desc (E.home (p / 2)))) (p % 2) := by
  rw [e, sumNode.mem.eq_def, ← e]
  rfl

theorem sum_ok (t : Tubes tubeAt) (hv : v < V ∧ (v < v2 + nk ∨ v3 ≤ v)) (h : sumNode v = 1) :
    SumOK (node v) (nt v) (fun k => node (ta v k)) fun k => node (tb v k) := by
  delta sumNode at h
  extract_lets -merge N c Q place SL cntAt cnt srcAt src leftAt left rightAt right lenAt len wd tol pw ramp rampExp desc
    wide home mulHi termHi termLo halve word mag ab sofar head nr lost ownAt own carry dist Ir shiftErr Dr Er En Ar Br
    Bb Cr Sr co err at h
  --> N c Q : ℕ;  place : ℕ → ℕ → ℕ → ℕ;  SL : ℕ → ℕ;  cntAt : ℕ → ℕ → ℕ → ℕ;  cnt : ℕ → ℕ
  --> srcAt : ℕ → ℕ → ℕ → ℕ;  src : ℕ → ℕ;  leftAt : ℕ → ℕ → ℕ → ℕ;  left : ℕ → ℕ;  rightAt : ℕ → ℕ → ℕ → ℕ
  --> right : ℕ → ℕ;  lenAt : ℕ → ℕ → ℕ → ℕ;  len : ℕ → ℕ;  wd : ℕ;  tol : ℕ → ℕ;  pw ramp : ℕ → ℝ
  --> rampExp desc wide home : ℕ → ℕ;  mulHi termHi : ℕ → ℕ → ℕ;  termLo : ℕ → ℕ → ℕ → ℕ → ℕ
  --> halve : ℕ → ℕ → ℕ;  word : ℕ → ℕ;  mag : ℕ → ℕ → ℝ;  ab sofar : ℕ → ℝ;  head : ℕ → ℕ → ℝ;  nr : ℕ → ℝ
  --> lost : ℕ → ℕ → ℕ → ℝ → ℝ;  ownAt own : ℕ → ℝ;  carry : ℕ → ℕ → ℕ → ℝ → ℝ → ℝ → ℝ;  dist : ℕ → ℕ
  --> Ir shiftErr : ℕ → ℝ;  Dr Er En Ar Br Bb Cr Sr co : ℕ → ℕ → ℝ;  err : ℕ → ℝ
  obtain ⟨h0, hc, h1, h2, -⟩ := (of_ite h).imp_right fun h => (of_ite h).imp_right fun h => (of_ite h).imp_right of_ite
  --> hc : c < 3
  --> h1 : ∀ k < nt v, c ≤ scaleOf (ta v k) ∧ Numerics.rho v ≤ srcRho (ta v k) c ∧ c ≤ scaleOf (tb v k) ∧ Numerics.rho v ≤ srcRho (tb v k) c ∧ ∀ n < N, desc (place k 6 n) / 65536 % 256 ≤ SL n
  --> h2 : ∀ n < N, err n ≤ rr v n
  let E : Engine := ⟨Numerics.rho v, c, Q, cnt, left, right, src, desc, wide, home, word, sofar⟩
  have ok : E.OK := ⟨E.mem_eq rfl, fun _ => sumNode.acc.eq_def .., h0⟩
  clear h h0
  clear_value desc wide home word
  refine ⟨fun k hk => ⟨(h1 k hk).2.1.trans srcRho_le, (h1 k hk).2.2.2.1.trans srcRho_le⟩, t.sum v hv,
    fun l hl w hw x y hx hy n hn => ?_⟩
  --> l : ℝ;  hl : 1 ≤ l;  w : ℂ;  hw : ‖w‖ < (node v).ρ;  x y : ℕ → ℕ → ℂ
  --> hx : ∀ k < nt v, (node (ta v k)).Mom l w (x k);  hy : ∀ k < nt v, (node (tb v k)).Mom l w (y k)
  --> n : ℕ;  hn : n < (node v).N
  --> ⊢ ‖∑ k ∈ range (nt v), bconv (bconv (x k) (y k)) (fun i => ((node (ta v k)).c w + (node (tb v k)).c w - (node v).c w) ^ i) n - (node v).M n w‖ ≤ l * (node v).r n
  replace hw : ‖w‖ ≤ E.ρ := hw.le
  let Δ k := (node (ta v k)).c w + (node (tb v k)).c w - (node v).c w
  suffices hS : ∀ k < nt v, ‖egf (bconv (bconv (x k) (y k)) (Δ k ^ ·)) n - E.val (place k 6 n) w‖ ≤ l * Sr k n by
    --> hS : ∀ k < nt v, ‖egf (bconv (bconv (x k) (y k)) fun x => Δ k ^ x) n - E.val (place k 6 n) w‖ ≤ l * Sr k n
    refine ((((Has.sum fun k hk => Has.pad ⟨hS k hk⟩ ((h1 k hk).2.2.2.2 n hn)).smul n.factorial).cast ?_).sub
      (.exact _ _)).check hw hl (h2 n hn)
    --> ⊢ ↑↑n.factorial * ∑ i ∈ range (nt v), egf (bconv (bconv (x i) (y i)) fun x => Δ i ^ x) n = …
    simp [egf, ← mul_sum, n.factorial_ne_zero, Δ]
  intro k hk
  --> k : ℕ;  hk : k < nt v
  obtain ⟨a1, a2, b1, b2, -⟩ := h1 k hk
  --> a1 : c ≤ scaleOf (ta v k);  a2 : Numerics.rho v ≤ srcRho (ta v k) c;  b1 : c ≤ scaleOf (tb v k)
  --> b2 : Numerics.rho v ≤ srcRho (tb v k) c
  have row (s : Fin 7) {n} (hn : n < N) : place k s n < E.Q ∧
      (E.cnt (place k s n) = cntAt k s n ∧ E.left (place k s n) = leftAt k s n ∧ E.right (place k s n) = rightAt k s n) ∧
      (cntAt k s n = 0 → E.val (place k s n) w = rowVal c srcWord (srcAt k s n) w) :=
    have ⟨hq, e⟩ := place_spec hk s.2 hn rfl
    ⟨hq, ⟨e cntAt, e leftAt, e rightAt⟩, fun h => (ok.load hq ((e cntAt).trans h)).trans (congrArg (rowVal _ _ · _) (e srcAt))⟩
  have load (s : Fin 7) {n} (hn : n < N) (e : cntAt k s n = 0) {z r} (h : ‖z - rowVal c srcWord (srcAt k s n) w‖ ≤ r) :
      ‖z - E.val (place k s n) w‖ ≤ r := by rwa [(row s hn).2.2 e]
  have step a b n i (hi : i ≤ n) : place k a 0 + i = place k a i ∧ place k b n - i = place k b (n - i) :=
    ⟨rfl, Nat.add_sub_assoc hi _⟩
  have near s (hs : 3 ≤ s) := source_near (v := v) (c := s) (hw.trans (if_neg (hc.trans_le hs).not_gt).ge)
  --> near : ∀ (s : ℕ), 3 ≤ s → ∀ (n : ℕ), ‖ev (srcLen v s n) (srcCf v s n) w - rowVal (srcScale v s) srcWord (source v s n) w‖ ≤ srcErr v s n
  have hI n : ‖(1 / (max n 1 : ℕ) : ℝ) - rowVal c srcWord (source v 4 n) w‖ ≤ Ir n := by
    simpa [ev, srcLen, srcCf, srcScale] using near 4 (Nat.le_succ _) n
  have hΔ : ‖Δ k - rowVal c srcWord (source v 3 k) w‖ ≤ shiftErr k := by
    have e : Has w 1 (srcLen v 3 k) (srcCf v 3 k) _ (Δ k) := ((Has.exact _ _).add (.exact _ _)).sub (.exact _ _)
    --> e : Has w 1 (srcLen v 3 k) (srcCf v 3 k) (0 + 0 + 0) (Δ k)
    rw [eq_of_norm_sub_le_zero (e.le.trans (by simp))]
    --> ⊢ ‖ev (srcLen v 3 k) (srcCf v 3 k) w - rowVal c srcWord (source v 3 k) w‖ ≤ shiftErr k
    exact near 3 le_rfl k
  have hE n (hn : n < N) : ‖egf (Δ k ^ ·) n - E.val (place k 4 n) w‖ ≤ Er k n := by
    induction n with rw [show Er k _ = _ from sumNode.ER.eq_def ..]
    --> hn : 0 < N
    --> ⊢ ‖egf (fun x => Δ k ^ x) 0 - E.val (place k 4 0) w‖ ≤ if 0 = 0 then Ir 0 else own (place k 4 0) + carry (place k 4 0) (place k 4 (0 - 1)) (place k 3 0) (sumNode.ER place nr own carry Ir Dr k (0 - 1)) (Dr k 0) (nr (place k 3 0) + Dr k 0)
    | zero => exact load 4 hn rfl (le_of_eq_of_le (congrArg (‖· - _‖) (by simp [egf])) (hI 0))
    | succ n ih =>
      --> ih : n < N → ‖egf (fun x => Δ k ^ x) n - E.val (place k 4 n) w‖ ≤ Er k n;  hn : n + 1 < N
      --> ⊢ ‖egf (fun x => Δ k ^ x) (n + 1) - E.val (place k 4 (n + 1)) w‖ ≤ if n + 1 = 0 then Ir 0 else own (place k 4 (n + 1)) + carry (place k 4 (n + 1)) (place k 4 (n + 1 - 1)) (place k 3 (n + 1)) (sumNode.ER place nr own carry Ir Dr k (n + 1 - 1)) (Dr k (n + 1)) (nr (place k 3 (n + 1)) + Dr k (n + 1))
      have hD := ok.mul_one (row 3 hn).1 hw (row 3 hn).2.1 (load 2 hn.pos rfl hΔ) (load 2 hn rfl (hI (n + 1)))
      --> hD : ‖Δ k * ↑(1 / ↑(max (n + 1) 1)) - E.val (place k (↑3) (n + 1)) w‖ ≤ E.own (place k (↑3) (n + 1)) + E.carry (place k (↑3) (n + 1)) (leftAt k (↑3) (n + 1)) (rightAt k (↑3) (n + 1)) (shiftErr k) (Ir (n + 1)) (E.nr (rightAt k (↑3) (n + 1)) + Ir (n + 1))
      have ⟨hq, ⟨e, e'⟩, _⟩ := row 4 hn
      --> hq : place k (↑4) (n + 1) < E.Q;  e : E.cnt (place k (↑4) (n + 1)) = cntAt k (↑4) (n + 1)
      --> e' : E.left (place k (↑4) (n + 1)) = leftAt k (↑4) (n + 1) ∧ E.right (place k (↑4) (n + 1)) = rightAt k (↑4) (n + 1)
      --> right✝ : cntAt k (↑4) (n + 1) = 0 → E.val (place k (↑4) (n + 1)) w = rowVal c srcWord (srcAt k (↑4) (n + 1)) w
      rw [if_neg n.succ_ne_zero]
      --> ⊢ ‖egf (fun x => Δ k ^ x) (n + 1) - E.val (place k 4 (n + 1)) w‖ ≤ own (place k 4 (n + 1)) + carry (place k 4 (n + 1)) (place k 4 (n + 1 - 1)) (place k 3 (n + 1)) (sumNode.ER place nr own carry Ir Dr k (n + 1 - 1)) (Dr k (n + 1)) (nr (place k 3 (n + 1)) + Dr k (n + 1))
      refine le_of_eq_of_le (congrArg (‖· - _‖) ?_)
        (ok.mul_one hq hw ⟨e.trans (min_eq_right n.succ_pos), e'⟩ (ih (Nat.lt_of_succ_lt hn)) hD)
      --> ⊢ egf (fun x => Δ k ^ x) (n + 1) = egf (fun x => Δ k ^ x) n * (Δ k * ↑(1 / ↑(max (n + 1) 1)))
      simp [egf, Nat.factorial_succ]
      --> ⊢ (↑n.factorial)⁻¹ * (↑n + 1)⁻¹ * Δ k ^ (n + 1) = (↑n.factorial)⁻¹ * Δ k ^ n * (Δ k * (↑n + 1)⁻¹)
      ring
  have hC n (hn : n < N) : ‖egf (bconv (x k) (y k)) n - E.val (place k 5 n) w‖ ≤ l * Cr k n := by
    obtain ⟨hq, ⟨e, e1, e2⟩, -⟩ := row 5 hn
    --> hq : place k (↑5) n < E.Q;  e : E.cnt (place k (↑5) n) = cntAt k (↑5) n
    --> e1 : E.left (place k (↑5) n) = leftAt k (↑5) n;  e2 : E.right (place k (↑5) n) = rightAt k (↑5) n
    rw [egf_bconv]
    --> ⊢ ‖(fun n => ∑ i ∈ range (n + 1), egf (x k) i * egf (y k) (n - i)) n - E.val (place k 5 n) w‖ ≤ l * Cr k n
    exact ok.mul hq hw hl e (by rw [e1, e2]; /-> ⊢ ∀ i ≤ n, leftAt k (↑5) n + i = place k 0 i ∧ rightAt k (↑5) n - i = place k 1 (n - i) -/ exact step 0 1 n)
      (fun i hi => load 0 (hi.trans_lt hn) rfl (moment_near hl hc a1 (hw.trans a2) (hx k hk) i).1)
      fun i _ => (moment_near hl hc b1 (hw.trans b2) (hy k hk) (n - i)).imp_left (load 1 (Nat.sub_lt_of_lt hn) rfl)
  obtain ⟨hq, ⟨e, e1, e2⟩, -⟩ := row 6 hn
  --> hq : place k (↑6) n < E.Q;  e : E.cnt (place k (↑6) n) = cntAt k (↑6) n
  --> e1 : E.left (place k (↑6) n) = leftAt k (↑6) n;  e2 : E.right (place k (↑6) n) = rightAt k (↑6) n
  rw [egf_bconv]
  --> ⊢ ‖(fun n => ∑ i ∈ range (n + 1), egf (bconv (x k) (y k)) i * egf (fun x => Δ k ^ x) (n - i)) n - E.val (place k 6 n) w‖ ≤ l * Sr k n
  exact ok.mul hq hw hl e (by rw [e1, e2]; exact step 5 4 n) (fun i hi => hC i (hi.trans_lt hn))
    fun i _ => ok.fixed (row 4 (Nat.sub_lt_of_lt hn)).1 hw hl (hE (n - i) (Nat.sub_lt_of_lt hn))

end MC.Enc

end
end

section -- Cx.Lagrange


/-! The fixed point of a holomorphic map of a disc into a smaller disc, and Lagrange's formulas for it. -/

noncomputable section
namespace MC.Cx
open Finset Filter Topology Complex ComplexConjugate
open scoped Real

variable {f g φ : ℂ → ℂ} {R d C : ℝ} {z : ℂ}

/-- Holomorphic near the closed disc. -/
def Hol (f : ℂ → ℂ) (R : ℝ) : Prop := ∀ z, ‖z‖ ≤ R → AnalyticAt ℂ f z

/-- The Taylor coefficient at 0. -/
def coef (f : ℂ → ℂ) (n : ℕ) : ℂ := iteratedDeriv n f 0 / n.factorial

@[simp] theorem coef_zero : coef f 0 = f 0 := by simp [coef]

theorem coef_succ (n) : coef f (n + 1) = coef (deriv f) n / (n + 1) := by
  simp [coef, iteratedDeriv_succ', Nat.factorial_succ, div_div, mul_comm]

theorem coef_poly (P : Polynomial ℂ) (n) : coef P.eval n = P.coeff n := by
  induction n generalizing P with
  --> ⊢ coef (fun x => Polynomial.eval x P) 0 = P.coeff 0
  | zero => simp [P.coeff_zero_eq_eval_zero]
  | succ n ih =>
    --> ih : ∀ (P : Polynomial ℂ), coef (fun x => Polynomial.eval x P) n = P.coeff n
    --> ⊢ coef (fun x => Polynomial.eval x P) (n + 1) = P.coeff (n + 1)
    rw [coef_succ, show deriv P.eval = P.derivative.eval from funext fun _ => P.deriv, ih, P.coeff_derivative,
      mul_div_cancel_right₀ _ n.cast_add_one_ne_zero]

theorem coef_const_mul (c : ℂ) (n) : coef (fun z => c * f z) n = c * coef f n := by
  rw [coef, coef, iteratedDeriv_const_mul_field, mul_div_assoc]

theorem coef_sub (hf : AnalyticAt ℂ f 0) (hg : AnalyticAt ℂ g 0) (n) :
    coef (fun z => f z - g z) n = coef f n - coef g n := by
  rw [coef, coef, coef, iteratedDeriv_fun_sub hf.contDiffAt hg.contDiffAt, sub_div]

theorem coef_sum {ι : Type} {s : Finset ι} {f : ι → ℂ → ℂ} (h : ∀ i ∈ s, AnalyticAt ℂ (f i) 0) (n) :
    coef (fun z => ∑ i ∈ s, f i z) n = ∑ i ∈ s, coef (f i) n := by
  simp only [coef, iteratedDeriv_fun_sum fun i hi => (h i hi).contDiffAt, sum_div]

theorem re_one_sub_pos (h : ‖z‖ < 1) : 0 < (1 - z).re := by simpa using (re_le_norm z).trans_lt h

namespace Hol
variable (h : Hol f R)
include h

theorem diffOn : DifferentiableOn ℂ f (Metric.closedBall 0 R) :=
  fun z hz => (h z (by simpa using hz)).differentiableWithinAt

theorem diffCont : DiffContOnCl ℂ f (Metric.ball 0 R) := h.diffOn.diffContOnCl_ball subset_rfl

theorem integral_div_sub {a : ℂ} (ha : ‖a‖ < R) : ∮ z in C(0, R), f z / (z - a) = 2 * π * I * f a := by
  simpa [div_eq_inv_mul] using h.diffOn.circleIntegral_sub_inv_smul (w := a) (by simpa)

variable (hR : 0 < R)
include hR

theorem exists_max (hz : ‖z‖ ≤ R) : ∃ y, ‖y‖ = R ∧ ‖f z‖ ≤ ‖f y‖ := by
  obtain ⟨y, hy, e⟩ := exists_mem_frontier_isMaxOn_norm Metric.isBounded_ball (Metric.nonempty_ball.2 hR) h.diffCont
  --> y : ℂ;  hy : y ∈ frontier (Metric.ball 0 R);  e : IsMaxOn (norm ∘ f) (closure (Metric.ball 0 R)) y
  exact ⟨y, by simpa using Metric.frontier_ball_subset_sphere hy, e (by simpa [closure_ball _ hR.ne'])⟩

theorem re_pos (hb : ∀ z, ‖z‖ = R → 0 < (f z).re) (hz : ‖z‖ ≤ R) : 0 < (f z).re := by
  obtain ⟨y, hy, e⟩ := exists_max (fun z hz => (h z hz).neg.cexp) hR hz
  --> y : ℂ;  hy : ‖y‖ = R;  e : ‖(cexp ∘ (-f)) z‖ ≤ ‖(cexp ∘ (-f)) y‖
  exact (hb y hy).trans_le (by simpa [norm_exp] using e)

theorem norm_coef_le (hC : ∀ z, ‖z‖ ≤ R → ‖f z‖ ≤ C) (n) : ‖coef f n‖ ≤ C / R ^ n := by
  grw [coef, norm_div, Complex.norm_natCast,
    norm_iteratedDeriv_le_of_forall_mem_sphere_norm_le n hR h.diffCont fun z hz => hC z (mem_sphere_zero_iff_norm.1 hz).le]
  --> ⊢ ↑n.factorial * C / R ^ n / ↑n.factorial ≤ C / R ^ n
  exact le_of_eq (by field_simp)

theorem integral_div_pow (n) : ∮ z in C(0, R), f z / z ^ (n + 1) = 2 * π * I * coef f n := by
  convert! h.diffOn.circleIntegral_one_div_sub_center_pow_smul hR n using 1
  --> ⊢ ∮ (z : ℂ) in C(0, R), f z / z ^ (n + 1) = ∮ (z : ℂ) in C(0, R), (1 / (z - 0) ^ (n + 1)) • f z
  · simp [div_eq_inv_mul]
  --> ⊢ 2 * ↑π * I * coef f n = (2 * ↑π * I / ↑n.factorial) • iteratedDeriv n f 0
  · rw [coef, smul_eq_mul]
    --> ⊢ 2 * ↑π * I * (iteratedDeriv n f 0 / ↑n.factorial) = 2 * ↑π * I / ↑n.factorial * iteratedDeriv n f 0
    ring

theorem coef_pow_mul (p n) : coef (fun z => z ^ p * f z) n = if p ≤ n then coef f (n - p) else 0 := by
  have H (p) : Hol (fun z => z ^ p * f z) R := fun z hz => (analyticAt_id.pow p).mul (h z hz)
  refine mul_left_cancel₀ two_pi_I_ne_zero (((H p).integral_div_pow hR n).symm.trans ?_)
  --> ⊢ ∮ (z : ℂ) in C(0, R), z ^ p * f z / z ^ (n + 1) = 2 * ↑π * I * if p ≤ n then coef f (n - p) else 0
  split_ifs with l
  --> l : p ≤ n  ⊢ ∮ (z : ℂ) in C(0, R), z ^ p * f z / z ^ (n + 1) = 2 * ↑π * I * coef f (n - p)
  · obtain ⟨k, rfl⟩ := exists_add_of_le l
    --> k : ℕ;  l : p ≤ p + k
    --> ⊢ ∮ (z : ℂ) in C(0, R), z ^ p * f z / z ^ (p + k + 1) = 2 * ↑π * I * coef f (p + k - p)
    rw [← h.integral_div_pow hR, Nat.add_sub_cancel_left]
    --> ⊢ ∮ (z : ℂ) in C(0, R), z ^ p * f z / z ^ (p + k + 1) = ∮ (z : ℂ) in C(0, R), f z / z ^ (k + 1)
    refine circleIntegral.integral_congr hR.le fun z hz => ?_
    --> z : ℂ;  hz : z ∈ Metric.sphere 0 R  ⊢ z ^ p * f z / z ^ (p + k + 1) = f z / z ^ (k + 1)
    have := ne_zero_of_mem_sphere hR.ne' ⟨z, hz⟩
    --> this : ↑⟨z, hz⟩ ≠ 0
    field_simp
    --> ⊢ z ^ p * f z * z ^ (k + 1) = f z * z ^ (p + k + 1)
    ring
  --> l : ¬p ≤ n  ⊢ ∮ (z : ℂ) in C(0, R), z ^ p * f z / z ^ (n + 1) = 2 * ↑π * I * 0
  · obtain ⟨k, rfl⟩ := Nat.exists_eq_add_of_lt (not_le.1 l)
    --> k : ℕ;  l : ¬n + k + 1 ≤ n
    --> ⊢ ∮ (z : ℂ) in C(0, R), z ^ (n + k + 1) * f z / z ^ (n + 1) = 2 * ↑π * I * 0
    refine (circleIntegral.integral_congr hR.le fun z hz => ?_).trans
      (((H k).diffCont.circleIntegral_eq_zero hR.le).trans (mul_zero _).symm)
    --> z : ℂ;  hz : z ∈ Metric.sphere 0 R  ⊢ z ^ (n + k + 1) * f z / z ^ (n + 1) = z ^ k * f z
    have := ne_zero_of_mem_sphere hR.ne' ⟨z, hz⟩
    --> this : ↑⟨z, hz⟩ ≠ 0
    field_simp
    --> ⊢ z ^ (n + k + 1) * f z = f z * z ^ (n + 1) * z ^ k
    ring

end Hol

theorem circleIntegrable_of (hR : 0 < R) (h : ∀ z, ‖z‖ = R → ContinuousAt f z) : CircleIntegrable f 0 R :=
  ContinuousOn.circleIntegrable hR.le fun z hz => (h z (by simpa using hz)).continuousWithinAt

/-- `φ` maps the closed disc of radius `R` into that of radius `d`. -/
structure Contr (φ : ℂ → ℂ) (d R : ℝ) : Prop where
  hol : Hol φ R
  le : ∀ z, ‖z‖ ≤ R → ‖φ z‖ ≤ d
  nonneg : 0 ≤ d
  lt : d < R

def fix (φ : ℂ → ℂ) (R : ℝ) : ℂ := Classical.epsilon fun a => ‖a‖ ≤ R ∧ φ a = a

namespace Contr
variable (h : Contr φ d R)
include h

theorem pos : 0 < R := h.nonneg.trans_lt h.lt

theorem ratio_lt : d / R < 1 := (div_lt_one h.pos).2 h.lt

theorem ne_zero (hz : ‖z‖ = R) : z ≠ 0 := norm_pos_iff.1 (hz ▸ h.pos)

theorem norm_div_le (hz : ‖z‖ = R) : ‖φ z / z‖ ≤ d / R := by grw [norm_div, h.le z hz.le, hz]

theorem re_pos (hz : ‖z‖ = R) : 0 < (1 - φ z / z).re := re_one_sub_pos ((h.norm_div_le hz).trans_lt h.ratio_lt)

theorem fix_spec : ‖fix φ R‖ ≤ R ∧ φ (fix φ R) = fix φ R := by
  refine Classical.epsilon_spec (p := fun a => ‖a‖ ≤ R ∧ φ a = a) ?_
  --> ⊢ ∃ y, ‖y‖ ≤ R ∧ φ y = y
  by_contra! n
  --> n : ∀ (y : ℂ), ‖y‖ ≤ R → φ y ≠ y  ⊢ False
  have H : Hol (fun z => z / (z - φ z)) R := fun z hz =>
    analyticAt_id.div (analyticAt_id.sub (h.hol z hz)) (sub_ne_zero.2 (n z hz).symm)
  refine (H.re_pos h.pos (z := 0) (fun z hz => ?_) (by simpa using h.pos.le)).ne (by simp)
  --> z : ℂ;  hz : ‖z‖ = R  ⊢ 0 < (z / (z - φ z)).re
  rw [← inv_div, same_sub_div (h.ne_zero hz), inv_re]
  --> ⊢ 0 < (1 - φ z / z).re / normSq (1 - φ z / z)
  exact div_pos (h.re_pos hz) (normSq_pos.2 (ne_zero_of_re_pos (h.re_pos hz)))

theorem fix_eq : φ (fix φ R) = fix φ R := h.fix_spec.2

theorem fix_le : ‖fix φ R‖ ≤ d := h.fix_eq ▸ h.le _ h.fix_spec.1

theorem sub_fix_ne (hz : ‖z‖ = R) : z - fix φ R ≠ 0 :=
  sub_ne_zero.2 fun e => (h.fix_le.trans_lt h.lt).ne (e ▸ hz)

theorem exists_factor : ∃ χ, Hol χ R ∧ (∀ z, ‖z‖ ≤ R → χ z ≠ 0) ∧ ∀ z, z - φ z = (z - fix φ R) * χ z := by
  have hR := h.pos
  --> hR : 0 < R
  have ha := h.fix_le.trans_lt h.lt
  --> ha : ‖fix φ R‖ < R
  have hn (z) := h.sub_fix_ne (z := z)
  --> hn : ∀ (z : ℂ), ‖z‖ = R → z - fix φ R ≠ 0
  have he := h.fix_eq
  --> he : φ (fix φ R) = fix φ R
  generalize fix φ R = a at *
  --> a : ℂ;  ha : ‖a‖ < R;  hn : ∀ (z : ℂ), ‖z‖ = R → z - a ≠ 0;  he : φ a = a
  --> ⊢ ∃ χ, Hol χ R ∧ (∀ (z : ℂ), ‖z‖ ≤ R → χ z ≠ 0) ∧ ∀ (z : ℂ), z - φ z = (z - a) * χ z
  have e (z) : z - φ z = (z - a) * (1 - dslope φ a z) := by
    rw [mul_one_sub, ← smul_eq_mul, sub_smul_dslope, he, sub_sub_sub_cancel_right]
  have H : Hol (fun z => 1 - dslope φ a z) R := by
    refine fun z hz => analyticAt_const.sub ?_
    --> z : ℂ;  hz : ‖z‖ ≤ R  ⊢ AnalyticAt ℂ (dslope φ a) z
    rcases eq_or_ne z a with rfl | n
    --> ha : ‖z‖ < R;  hn : ∀ (z_1 : ℂ), ‖z_1‖ = R → z_1 - z ≠ 0;  he : φ z = z
    --> e : ∀ (z_1 : ℂ), z_1 - φ z_1 = (z_1 - z) * (1 - dslope φ z z_1)  ⊢ AnalyticAt ℂ (dslope φ z) z
    · exact (h.hol z hz).choose_spec.has_fpower_series_dslope_fslope.analyticAt
    --> n : z ≠ a
    · refine .congr ?_ (dslope_eventuallyEq_slope_of_ne φ n).symm
      --> ⊢ AnalyticAt ℂ (slope φ a) z
      rw [slope_fun_def_field]
      --> ⊢ AnalyticAt ℂ (fun b => (φ b - φ a) / (b - a)) z
      exact ((h.hol z hz).sub analyticAt_const).div (by fun_prop) (sub_ne_zero.2 n)
  refine ⟨_, H, fun y hy n => ?_, e⟩
  --> y : ℂ;  hy : ‖y‖ ≤ R;  n : 1 - dslope φ a y = 0  ⊢ False
  have U : Hol (fun z => (1 - dslope φ a z) / (1 - conj a * z / R ^ 2)) R := by
    refine fun z hz => (H z hz).div (by fun_prop) (ne_zero_of_re_pos (re_one_sub_pos ?_))
    --> z : ℂ;  hz : ‖z‖ ≤ R  ⊢ ‖(starRingEnd ℂ) a * z / ↑R ^ 2‖ < 1
    grw [norm_div, norm_mul, hz, norm_conj, norm_pow, Complex.norm_of_nonneg hR.le, div_lt_one (by positivity), sq]
    --> ⊢ ‖a‖ * R < R * R
    gcongr
  refine (U.re_pos hR (fun z hz => ?_) hy).ne (by simp [n])
  --> z : ℂ;  hz : ‖z‖ = R  ⊢ 0 < ((1 - dslope φ a z) / (1 - (starRingEnd ℂ) a * z / ↑R ^ 2)).re
  have h0 := h.ne_zero hz
  --> h0 : z ≠ 0
  have h1 := hn z hz
  --> h1 : z - a ≠ 0
  have h2 : 1 - conj a * z / R ^ 2 = conj ((z - a) / z) := by
    rw [same_sub_div h0, ← hz, ← conj_mul', mul_div_mul_right _ _ h0]
    --> ⊢ 1 - (starRingEnd ℂ) a / (starRingEnd ℂ) z = (starRingEnd ℂ) (1 - a / z)
    simp
  rw [h2, show 1 - dslope φ a z = (1 - φ z / z) / ((z - a) / z) by rw [one_sub_div h0, e z]; /-> ⊢ 1 - dslope φ a z = (z - a) * (1 - dslope φ a z) / z / ((z - a) / z) -/ field_simp,
    div_div, mul_conj, div_ofReal_re]
  --> ⊢ 0 < (1 - φ z / z).re / normSq ((z - a) / z)
  exact div_pos (h.re_pos hz) (normSq_pos.2 (div_ne_zero h1 h0))

theorem fix_unique (hz : ‖z‖ ≤ R) (e : φ z = z) : fix φ R = z := by
  obtain ⟨χ, -, n, k⟩ := h.exists_factor
  --> χ : ℂ → ℂ;  n : ∀ (z : ℂ), ‖z‖ ≤ R → χ z ≠ 0;  k : ∀ (z : ℂ), z - φ z = (z - fix φ R) * χ z
  symm
  --> ⊢ z = fix φ R
  simpa [e, n z hz, sub_eq_zero] using k z

theorem fix_real (hr : ∀ t : ℝ, |t| ≤ R → (φ t).im = 0) : ∃ t : ℝ, fix φ R = t := by
  have b {t : ℝ} (ht : |t| ≤ R) := abs_le.1 ((abs_re_le_norm _).trans ((h.le t (by simpa)).trans h.lt.le))
  --> b : ∀ {t : ℝ}, |t| ≤ R → -R ≤ (φ ↑t).re ∧ (φ ↑t).re ≤ R
  have hR := (abs_of_pos h.pos).le
  --> hR : |R| ≤ R
  obtain ⟨t, ht, e⟩ := exists_mem_Icc_isFixedPt (f := fun t : ℝ => (φ t).re)
    (fun t ht => (continuous_re.continuousAt.comp ((h.hol t (by simpa [abs_le] using ht)).continuousAt.comp
      continuous_ofReal.continuousAt)).continuousWithinAt) (neg_le_self h.pos.le) (b (by simpa)).1 (b hR).2
  --> t : ℝ;  ht : t ∈ Set.Icc (-R) R;  e : Function.IsFixedPt (fun t => (φ ↑t).re) t
  exact ⟨t, h.fix_unique (by simpa [abs_le] using ht) (Complex.ext e (hr t (abs_le.2 ht)))⟩

theorem integral_log (hf : Hol f R) :
    ∮ z in C(0, R), deriv f z * -log (1 - φ z / z) = 2 * π * I * (f (fix φ R) - f 0) := by
  obtain ⟨χ, hχ, n, e⟩ := h.exists_factor
  --> χ : ℂ → ℂ;  hχ : Hol χ R;  n : ∀ (z : ℂ), ‖z‖ ≤ R → χ z ≠ 0
  --> e : ∀ (z : ℂ), z - φ z = (z - fix φ R) * χ z
  have H : Hol (fun z => f z * (1 - z * deriv χ z / χ z)) R := fun z hz =>
    (hf z hz).mul (analyticAt_const.sub ((analyticAt_id.mul (hχ z hz).deriv).div (hχ z hz) (n z hz)))
  have i0 := H.integral_div_sub (a := 0) (by simpa using h.pos)
  --> i0 : ∮ (z : ℂ) in C(0, R), f z * (1 - z * deriv χ z / χ z) / (z - 0) = 2 * ↑π * I * (f 0 * (1 - 0 * deriv χ 0 / χ 0))
  simp only [zero_mul, zero_div, sub_zero, mul_one] at i0
  --> i0 : ∮ (z : ℂ) in C(0, R), f z * (1 - z * deriv χ z / χ z) / z = 2 * ↑π * I * f 0
  have c0 : CircleIntegrable (fun z => f z * (1 - z * deriv χ z / χ z) / z) 0 R :=
    circleIntegrable_of h.pos fun z hz => (H z hz.le).continuousAt.div continuousAt_id (h.ne_zero hz)
  have c1 : CircleIntegrable (fun z => f z / (z - fix φ R)) 0 R :=
    circleIntegrable_of h.pos fun z hz => (hf z hz.le).continuousAt.div (by fun_prop) (h.sub_fix_ne hz)
  have c2 : CircleIntegrable (fun z => deriv f z * -log (1 - φ z / z)) 0 R :=
    circleIntegrable_of h.pos fun z hz => ((hf z hz.le).deriv.mul ((analyticAt_const.sub
      ((h.hol z hz.le).div analyticAt_id (h.ne_zero hz))).clog (.inl (h.re_pos hz))).neg).continuousAt
  rw [mul_sub, ← i0, ← hf.integral_div_sub (h.fix_le.trans_lt h.lt), ← circleIntegral.integral_sub c1 c0,
    ← sub_eq_zero, ← circleIntegral.integral_sub c2 (by exact c1.sub c0)]
  --> ⊢ ∮ (z : ℂ) in C(0, R), deriv f z * -log (1 - φ z / z) - (f z / (z - fix φ R) - f z * (1 - z * deriv χ z / χ z) / z) = 0
  refine circleIntegral.integral_eq_zero_of_hasDerivWithinAt (f := fun z => f z * -log ((z - fix φ R) * χ z / z))
    h.pos.le fun z hz => HasDerivAt.hasDerivWithinAt ?_
  --> z : ℂ;  hz : z ∈ Metric.sphere 0 R
  --> ⊢ HasDerivAt (fun z => f z * -log ((z - fix φ R) * χ z / z)) (deriv f z * -log (1 - φ z / z) - …) z
  rw [mem_sphere_zero_iff_norm] at hz
  --> hz : ‖z‖ = R
  have h0 := h.ne_zero hz
  --> h0 : z ≠ 0
  have h1 := h.sub_fix_ne hz
  --> h1 : z - fix φ R ≠ 0
  have h2 := n z hz.le
  --> h2 : χ z ≠ 0
  have h3 := h.re_pos hz
  --> h3 : 0 < (1 - φ z / z).re
  rw [one_sub_div h0, e] at h3 ⊢
  --> h3 : 0 < ((z - fix φ R) * χ z / z).re
  --> ⊢ HasDerivAt … (deriv f z * -log ((z - fix φ R) * χ z / z) - …) z
  refine ((hf z hz.le).differentiableAt.hasDerivAt.fun_mul (((((hasDerivAt_id' z).sub_const _).fun_mul
    (hχ z hz.le).differentiableAt.hasDerivAt).fun_div (hasDerivAt_id' z) h0).clog (.inl h3)).fun_neg).congr_deriv ?_
  --> ⊢ … + f z * -(((1 * χ z + (z - fix φ R) * deriv χ z) * z - (z - fix φ R) * χ z * 1) / z ^ 2 / ((z - fix φ R) * χ z / z)) = deriv f z * -log ((z - fix φ R) * χ z / z) - …
  generalize log _ = l
  --> l : ℂ  ⊢ deriv f z * -l + … = deriv f z * -l - …
  field_simp
  --> ⊢ -(deriv f z * l * χ z * z * (z - fix φ R)) + -(f z * (z * (χ z + (z - fix φ R) * deriv χ z) - χ z * (z - fix φ R))) = -(deriv f z * l * χ z * z * (z - fix φ R)) - f z * (χ z * z - (z - fix φ R) * (χ z - z * deriv χ z))
  ring

theorem lagrange (hf : Hol f R) :
    HasSum (fun n : ℕ => coef (fun z => deriv f z * φ z ^ n) (n - 1) / n) (f (fix φ R) - f 0) := by
  have hR := h.pos
  --> hR : 0 < R
  have hd := h.nonneg
  --> hd : 0 ≤ d
  have e (n : ℕ) : 2 * π * I * (coef (fun z => deriv f z * φ z ^ n) (n - 1) / n) =
      ∮ z in C(0, R), deriv f z * ((φ z / z) ^ n / n) := by
    rcases n with _ | n
    --> ⊢ 2 * ↑π * I * (coef (fun z => deriv f z * φ z ^ 0) (0 - 1) / ↑0) = ∮ (z : ℂ) in C(0, R), deriv f z * ((φ z / z) ^ 0 / ↑0)
    · simp [circleIntegral]
    --> ⊢ 2 * ↑π * I * (coef (fun z => deriv f z * φ z ^ (n + 1)) (n + 1 - 1) / ↑(n + 1)) = ∮ (z : ℂ) in C(0, R), deriv f z * ((φ z / z) ^ (n + 1) / ↑(n + 1))
    rw [← mul_div_assoc, ← Hol.integral_div_pow (fun z hz => (hf z hz).deriv.fun_mul ((h.hol z hz).fun_pow _)) hR,
      div_eq_inv_mul, ← circleIntegral.integral_const_mul, Nat.add_sub_cancel]
    --> ⊢ ∮ (z : ℂ) in C(0, R), (↑(n + 1))⁻¹ * (deriv f z * φ z ^ (n + 1) / z ^ (n + 1)) = …
    congr! 2
    --> x✝ : ℂ
    --> ⊢ (↑(n + 1))⁻¹ * (deriv f x✝ * φ x✝ ^ (n + 1) / x✝ ^ (n + 1)) = deriv f x✝ * ((φ x✝ / x✝) ^ (n + 1) / ↑(n + 1))
    ring
  rw [← hasSum_mul_left_iff two_pi_I_ne_zero, funext e, ← h.integral_log hf]
  --> ⊢ HasSum (fun x => ∮ (z : ℂ) in C(0, R), deriv f z * ((φ z / z) ^ x / ↑x)) (∮ (z : ℂ) in C(0, R), deriv f z * -log (1 - φ z / z))
  obtain ⟨C, hC⟩ := (isCompact_closedBall 0 R).exists_bound_of_continuousOn
    (Hol.diffOn fun z hz => (hf z hz).deriv).continuousOn
  --> C : ℝ;  hC : ∀ x ∈ Metric.closedBall 0 R, ‖deriv f x‖ ≤ C
  have c (t) : ‖circleMap 0 R t‖ = R := by simpa using hR.le
  refine intervalIntegral.hasSum_integral_of_dominated_convergence (fun n _ => R * (C * (d / R) ^ n))
    (fun n => (CircleIntegrable.out (f := fun z => deriv f z * ((φ z / z) ^ n / n)) ?_).def'.1)
    (fun n => .of_forall fun t _ => ?_) (.of_forall fun _ _ => ?_) intervalIntegrable_const (.of_forall fun t _ => ?_)
  --> n : ℕ  ⊢ CircleIntegrable (fun z => deriv f z * ((φ z / z) ^ n / ↑n)) 0 R
  · exact circleIntegrable_of hR fun z hz =>
      ((hf z hz.le).deriv.mul (((h.hol z hz.le).div analyticAt_id (h.ne_zero hz)).pow n).div_const).continuousAt
  --> n : ℕ;  t : ℝ;  x✝ : t ∈ Set.uIoc 0 (2 * π)
  --> ⊢ ‖deriv (circleMap 0 R) t • (fun z => deriv f z * ((φ z / z) ^ n / ↑n)) (circleMap 0 R t)‖ ≤ R * (C * (d / R) ^ n)
  · grw [← hC _ (circleMap_mem_closedBall 0 hR.le t), ← h.norm_div_le (c t), norm_smul, norm_mul, norm_div (_ ^ _),
      Complex.norm_natCast, div_eq_mul_inv ‖_‖, Nat.cast_inv_le_one]
    --> ⊢ ‖deriv (circleMap 0 R) t‖ * (‖deriv f (circleMap 0 R t)‖ * (‖(φ (circleMap 0 R t) / circleMap 0 R t) ^ n‖ * 1)) ≤ R * (‖deriv f (circleMap 0 R t)‖ * ‖φ (circleMap 0 R t) / circleMap 0 R t‖ ^ n)
    simp [abs_of_pos hR]
  --> x✝ : x✝¹ ∈ Set.uIoc 0 (2 * π)  ⊢ Summable fun n => R * (C * (d / R) ^ n)
  · exact ((summable_geometric_of_lt_one (by positivity) h.ratio_lt).mul_left _).mul_left _
  --> t : ℝ;  x✝ : t ∈ Set.uIoc 0 (2 * π)
  --> ⊢ HasSum (fun n => deriv (circleMap 0 R) t • (fun z => deriv f z * ((φ z / z) ^ n / ↑n)) (circleMap 0 R t)) (deriv (circleMap 0 R) t • (fun z => deriv f z * -log (1 - φ z / z)) (circleMap 0 R t))
  · exact ((hasSum_taylorSeries_neg_log ((h.norm_div_le (c t)).trans_lt h.ratio_lt)).mul_left _).mul_left _

theorem lagrange_pow {p : ℕ} (hp : 0 < p) (N : ℕ) :
    ‖fix φ R ^ p - ∑ n ∈ Ico p N, p / n * coef (fun z => φ z ^ n) (n - p)‖ ≤ R ^ p * (d / R) ^ N / (1 - d / R) := by
  have hR := h.pos
  --> hR : 0 < R
  have hd := h.nonneg
  --> hd : 0 ≤ d
  rw [norm_sub_rev, show Ico p N = {n ∈ range N | p ≤ n} by ext; simp [and_comm], sum_filter]
  --> ⊢ ‖(∑ a ∈ range N, if p ≤ a then ↑p / ↑a * coef (fun z => φ z ^ a) (a - p) else 0) - fix φ R ^ p‖ ≤ R ^ p * (d / R) ^ N / (1 - d / R)
  refine norm_sub_le_of_geometric_bound_of_hasSum h.ratio_lt (fun n => ?_) ?_ N
  --> n : ℕ  ⊢ ‖if p ≤ n then ↑p / ↑n * coef (fun z => φ z ^ n) (n - p) else 0‖ ≤ R ^ p * (d / R) ^ n
  · split_ifs with l
    --> l : p ≤ n  ⊢ ‖↑p / ↑n * coef (fun z => φ z ^ n) (n - p)‖ ≤ R ^ p * (d / R) ^ n
    · have : (p / n : ℝ) ≤ 1 := div_le_one_of_le₀ (mod_cast l) n.cast_nonneg
      grw [norm_mul, norm_div, Complex.norm_natCast, Complex.norm_natCast, this,
        Hol.norm_coef_le (C := d ^ n) (fun z hz => (h.hol z hz).fun_pow n) hR fun z hz => by grw [norm_pow, h.le z hz],
        pow_sub₀ _ hR.ne' l, div_pow]
      --> ⊢ 1 * (d ^ n / (R ^ n * (R ^ p)⁻¹)) ≤ R ^ p * (d ^ n / R ^ n)
      exact le_of_eq (by field_simp)
    --> l : ¬p ≤ n  ⊢ ‖0‖ ≤ R ^ p * (d / R) ^ n
    · rw [norm_zero]
      --> ⊢ 0 ≤ R ^ p * (d / R) ^ n
      positivity
  --> ⊢ HasSum (fun a => if p ≤ a then ↑p / ↑a * coef (fun z => φ z ^ a) (a - p) else 0) (fix φ R ^ p)
  · convert! h.lagrange (f := (· ^ p)) fun _ _ => by fun_prop using 1
    --> ⊢ … = fun n => coef (fun z => deriv (fun x => x ^ p) z * φ z ^ n) (n - 1) / ↑n
    · ext n
      --> n : ℕ  ⊢ (if p ≤ n then ↑p / ↑n * coef (fun z => φ z ^ n) (n - p) else 0) = …
      simp only [deriv_pow_field, mul_assoc, coef_const_mul, Hol.coef_pow_mul (fun z hz => (h.hol z hz).fun_pow n) hR]
      --> ⊢ … = (↑p * if p - 1 ≤ n - 1 then coef (fun i => φ i ^ n) (n - 1 - (p - 1)) else 0) / ↑n
      obtain ⟨p, rfl⟩ := Nat.exists_eq_add_one.2 hp
      --> hp : 0 < p + 1
      --> ⊢ (if p + 1 ≤ n then ↑(p + 1) / ↑n * coef (fun z => φ z ^ n) (n - (p + 1)) else 0) = (↑(p + 1) * if p + 1 - 1 ≤ n - 1 then coef (fun i => φ i ^ n) (n - 1 - (p + 1 - 1)) else 0) / ↑n
      cases n <;> simp [ite_div, mul_div_right_comm]
    --> ⊢ fix φ R ^ p = fix φ R ^ p - 0 ^ p
    · simp [hp.ne']

theorem lagrange_primitive {A : ℕ → ℂ → ℂ} (hA : ∀ n, Hol (A n) R) (hC : ∀ n z, ‖z‖ ≤ R → ‖A n z‖ ≤ C * d ^ n)
    (e : ∀ n z, ‖z‖ ≤ R → deriv (A n) z = deriv (A 0) z * φ z ^ n) (N : ℕ) :
    ‖A 0 (fix φ R) - ∑ n ∈ range N, coef (A n) n‖ ≤ C * (d / R) ^ N / (1 - d / R) := by
  rw [norm_sub_rev]
  --> ⊢ ‖∑ n ∈ range N, coef (A n) n - A 0 (fix φ R)‖ ≤ C * (d / R) ^ N / (1 - d / R)
  refine norm_sub_le_of_geometric_bound_of_hasSum h.ratio_lt
    (fun n => ((hA n).norm_coef_le h.pos (hC n) n).trans_eq (by ring)) ((hasSum_nat_add_iff' 1).1 ?_) N
  --> ⊢ HasSum (fun n => coef (A (n + 1)) (n + 1)) (A 0 (fix φ R) - ∑ i ∈ range 1, coef (A i) i)
  have k (n) : coef (deriv (A (n + 1))) n = coef (fun z => deriv (A 0) z * φ z ^ (n + 1)) n :=
    congrArg (· / _) (EventuallyEq.iteratedDeriv_eq n
      (eventually_of_mem (Metric.closedBall_mem_nhds 0 h.pos) fun z hz => e _ z (by simpa using hz)))
  simpa [coef_succ, k] using (hasSum_nat_add_iff' 1).2 (h.lagrange (hA 0))

end Contr

theorem analyticAt_fix {Φ : ℂ × ℂ → ℂ} {w : ℂ} (h : ∀ᶠ w in 𝓝 w, Contr (fun z => Φ (w, z)) d R)
    (hΦ : ∀ z, ‖z‖ ≤ R → AnalyticAt ℂ Φ (w, z)) : AnalyticAt ℂ (fun w => fix (fun z => Φ (w, z)) R) w := by
  have h0 := h.self_of_nhds
  --> h0 : Contr (fun z => Φ (w, z)) d R
  obtain ⟨χ, hχ, n, e⟩ := h0.exists_factor
  --> χ : ℂ → ℂ;  hχ : Hol χ R;  n : ∀ (z : ℂ), ‖z‖ ≤ R → χ z ≠ 0
  --> e : ∀ (z : ℂ), z - Φ (w, z) = (z - fix (fun z => Φ (w, z)) R) * χ z
  have ha := h0.fix_le.trans_lt h0.lt
  --> ha : ‖fix (fun z => Φ (w, z)) R‖ < R
  generalize fix (fun z => Φ (w, z)) R = a at e ha
  --> a : ℂ;  e : ∀ (z : ℂ), z - Φ (w, z) = (z - a) * χ z;  ha : ‖a‖ < R
  have c : ContDiffAt ℂ ⊤ (fun u : ℂ × ℂ => u.2 - Φ u) (w, a) := (analyticAt_snd.sub (hΦ a ha.le)).contDiffAt
  have d1 : HasDerivAt (fun z => z - Φ (w, z)) (χ a) a := by
    simpa [e] using ((hasDerivAt_id' a).sub_const a).fun_mul (hχ a ha.le).differentiableAt.hasDerivAt
  have d2 := (c.differentiableAt (by simp)).hasFDerivAt.comp a (hasFDerivAt_prodMk_right w a)
  --> d2 : HasFDerivAt ((fun u => u.2 - Φ u) ∘ Prod.mk w) (fderiv ℂ (fun u => u.2 - Φ u) (w, a) ∘SL ContinuousLinearMap.inr ℂ ℂ ℂ) a
  have inv : (fderiv ℂ (fun u : ℂ × ℂ => u.2 - Φ u) (w, a) ∘L .inr ℂ ℂ ℂ).IsInvertible :=
    ⟨_, (d1.hasFDerivAt_equiv (n a ha.le)).unique d2⟩
  have an := (c.contDiffAt_implicitFunction (by simp) inv).analyticAt
  --> an : AnalyticAt ℂ (c.implicitFunction ⋯ inv) (w, a).1
  refine an.congr ?_
  --> ⊢ c.implicitFunction ⋯ inv =ᶠ[𝓝 (w, a).1] fun w => fix (fun z => Φ (w, z)) R
  filter_upwards [h, c.eventually_apply_implicitFunction (by simp) inv,
    an.continuousAt.norm.tendsto.eventually_le_const (u := R) (by rwa [c.implicitFunction_apply_self])] with y hy e' l
  --> y : ℂ;  hy : Contr (fun z => Φ (y, z)) d R
  --> e' : c.implicitFunction ⋯ inv y - Φ (y, c.implicitFunction ⋯ inv y) = a - Φ (w, a)
  --> l : ‖c.implicitFunction ⋯ inv y‖ ≤ R  ⊢ c.implicitFunction ⋯ inv y = fix (fun z => Φ (y, z)) R
  exact (hy.fix_unique l (by linear_combination -e' - e a)).symm

end MC.Cx

end
end

section -- Cx.Main




/-! `PushOK`, `MarkOK` and `ReadOK`. -/

noncomputable section
namespace MC.Cx
open Finset Polynomial Sem

variable {α : Type} {μ : Law α} {s R C ρ : ℝ} {w : ℂ} {v : Node} {c : ℝ[X]} {Ξ : ℂ → ℂ}

theorem analyticAt_EC {f : α → ℂ → ℂ} (h : ∀ a ∈ μ.supp, AnalyticAt ℂ (f a) w) :
    AnalyticAt ℂ (fun w => EC μ (f · w)) w := Finset.analyticAt_fun_sum _ fun a ha => analyticAt_const.mul (h a ha)

theorem hasDerivAt_EC {f : α → ℂ → ℂ} {f' : α → ℂ} (h : ∀ a ∈ μ.supp, HasDerivAt (f a) (f' a) w) :
    HasDerivAt (fun w => EC μ (f · w)) (EC μ f') w := .fun_sum fun a ha => (h a ha).const_mul _

theorem norm_EC_coef_sub_le {f : α → ℂ → ℂ} {P : ℂ[X]} (hR : 0 < R) (hf : ∀ a ∈ μ.supp, Hol (f a) R)
    (h : ∀ z, ‖z‖ ≤ R → ‖EC μ (f · z) - P.eval z‖ ≤ C) (n) :
    ‖EC μ (fun a => coef (f a) n) - P.coeff n‖ ≤ C / R ^ n := by
  have h0 (a ha) := hf a ha 0 (by simpa using hR.le)
  --> h0 : ∀ a ∈ μ.supp, AnalyticAt ℂ (f a) 0
  have p := P.differentiable.analyticAt
  --> p : ∀ (z : ℂ), AnalyticAt ℂ (fun x => eval x P) z
  have e := Hol.norm_coef_le (fun z hz => (analyticAt_EC fun a ha => hf a ha z hz).fun_sub (p z)) hR h n
  --> e : ‖coef (fun i => (EC μ fun x => f x i) - eval i P) n‖ ≤ C / R ^ n
  rw [coef_sub (analyticAt_EC h0) (p 0), coef_poly] at e
  --> e : ‖coef (fun w => EC μ fun x => f x w) n - P.coeff n‖ ≤ C / R ^ n
  simpa only [EC, coef_sum fun a ha => analyticAt_const.fun_mul (h0 a ha), coef_const_mul] using e

@[elab_without_expected_type]
theorem norm_deriv_le_of {f f' : ℂ → ℂ} {ρ' : ℝ} (hf : ∀ w, ‖w‖ < ρ → HasDerivAt f (f' w) w)
    (hC : ∀ w, ‖w‖ < ρ → ‖f w‖ ≤ C) (hw : ‖w‖ < ρ') (l : ρ' < ρ) : ‖f' w‖ ≤ C / (ρ - ρ') := by
  have sub : Metric.closedBall w (ρ - ρ') ⊆ {z | ‖z‖ < ρ} := fun z hz =>
    (norm_le_of_mem_closedBall hz).trans_lt (by linarith)
  rw [← (hf w (hw.trans l)).deriv]
  --> ⊢ ‖deriv f w‖ ≤ C / (ρ - ρ')
  exact Complex.norm_deriv_le_of_forall_mem_sphere_norm_le (sub_pos.2 l)
    (DifferentiableOn.diffContOnCl_ball (fun z hz => (hf z hz).differentiableAt.differentiableWithinAt) sub)
    fun z hz => hC z (sub (Metric.sphere_subset_closedBall hz))

theorem norm_le_of_deriv {f f' : ℂ → ℂ} (hf : ∀ w, ‖w‖ < ρ → HasDerivAt f (f' w) w)
    (hC : ∀ w, ‖w‖ < ρ → ‖f' w‖ ≤ C) (hw : ‖w‖ < ρ) (h0 : f 0 = 0) : ‖f w‖ ≤ ρ * C := by
  have := (norm_nonneg _).trans (hC w hw)
  --> this : 0 ≤ C
  have e := (convex_ball 0 ρ).norm_image_sub_le_of_norm_hasDerivWithin_le
    (fun z hz => (hf z (mem_ball_zero_iff.1 hz)).hasDerivWithinAt) (fun z hz => hC z (mem_ball_zero_iff.1 hz))
    (Metric.mem_ball_self ((norm_nonneg _).trans_lt hw)) (mem_ball_zero_iff.2 hw)
  --> e : ‖f w - f 0‖ ≤ C * ‖w - 0‖
  grw [h0, sub_zero, sub_zero, hw.le, mul_comm] at e
  --> e : ‖f w‖ ≤ ρ * C
  exact e

theorem analyticAt_dev (hc : ∀ w, v.c w = aeval w c) (h : v.Curve Ξ) (hw : ‖w‖ < v.ρ) :
    AnalyticAt ℂ (fun w => Ξ w - v.c w) w :=
  (h.holo.analyticOnNhd Metric.isOpen_ball w (by simpa)).sub (funext hc ▸ analyticAt_id.aeval_polynomial c)

/-- The solution of `z = δ (Q z)`. -/
def sol (v : Node) (Ξ : ℂ → ℂ) (Q : ℂ[X]) (R : ℝ) : ℂ := fix (fun z => Ξ (Q.eval z) - v.c (Q.eval z)) R

structure Setup (v : Node) (c : ℝ[X]) (Ξ : ℂ → ℂ) (Q : ℂ[X]) (R : ℝ) : Prop where
  c_eq : ∀ w, v.c w = aeval w c
  curve : v.Curve Ξ
  nonneg : 0 ≤ v.d
  lt : v.d < R
  maps : ∀ z, ‖z‖ ≤ R → ‖Q.eval z‖ < v.ρ

theorem Setup.contr {Q} (h : Setup v c Ξ Q R) : Contr (fun z => Ξ (Q.eval z) - v.c (Q.eval z)) v.d R :=
  ⟨fun z hz => (analyticAt_dev h.c_eq h.curve (h.maps z hz)).comp (f := Q.eval) (Q.differentiable.analyticAt z),
    fun z hz => h.curve.near _ (h.maps z hz), h.nonneg, h.lt⟩

theorem Setup.real {W} {w : ℝ} (h : Setup v c Ξ (slice W w) R) : ∃ z : ℝ, sol v Ξ (slice W w) R = z ∧ |z| ≤ v.d ∧
    |W.evalEval w z| < v.ρ ∧ (Ξ ↑(W.evalEval w z)).re = c.eval (W.evalEval w z) + z := by
  have m (z : ℝ) (hz : |z| ≤ R) : |W.evalEval w z| < v.ρ := by
    simpa only [slice_eval_ofReal, Complex.norm_real, Real.norm_eq_abs] using h.maps z (by simpa)
  obtain ⟨z, e⟩ := h.contr.fix_real fun z hz => by
    --> z : ℝ;  hz : |z| ≤ R  ⊢ (Ξ (eval (↑z) (slice W ↑w)) - v.c (eval (↑z) (slice W ↑w))).im = 0
    rw [slice_eval_ofReal]
    --> ⊢ (Ξ ↑(evalEval w z W) - v.c ↑(evalEval w z W)).im = 0
    simp [h.c_eq, aeval_real, h.curve.real _ (m z hz)]
  --> z : ℝ;  e : fix (fun z => Ξ (eval z (slice W ↑w)) - v.c (eval z (slice W ↑w))) R = ↑z
  have l := h.contr.fix_le
  --> l : ‖fix (fun z => Ξ (eval z (slice W ↑w)) - v.c (eval z (slice W ↑w))) R‖ ≤ v.d
  have k := h.contr.fix_eq
  --> k : Ξ (eval (fix (fun z => Ξ (eval z (slice W ↑w)) - v.c (eval z (slice W ↑w))) R) (slice W ↑w)) - v.c (eval (fix (fun z => Ξ (eval z (slice W ↑w)) - v.c (eval z (slice W ↑w))) R) (slice W ↑w)) = fix (fun z => Ξ (eval z (slice W ↑w)) - v.c (eval z (slice W ↑w))) R
  rw [e, Complex.norm_real] at l
  --> l : ‖z‖ ≤ v.d
  rw [e, slice_eval_ofReal, sub_eq_iff_eq_add'] at k
  --> k : Ξ ↑(evalEval w z W) = v.c ↑(evalEval w z W) + ↑z
  exact ⟨z, e, l, m z (l.trans h.lt.le), by simp [k, h.c_eq, aeval_real]⟩

theorem Step.le_T {w g W Y ξ : ℝ} {K} (h : Step s w g W Y ξ) (n : Nice K) (h0 : -1 / 2 ≤ w) (hw : w < 1) (hW : W < 1)
    (hK : 0 ≤ s * (K ((1 + 2 * W) / (1 - W)) - (1 - W) * Y)) :
    0 ≤ s * (T K ((1 + 2 * w) / (1 - w)) - (1 - w) * ξ) := by
  obtain ⟨hg, hW0, h1, h2, h3⟩ := h
  --> hg : 0 ≤ g;  hW0 : -1 / 2 ≤ W
  --> h1 : 0 ≤ s * ((1 + 2 * W) * (1 - w) - (1 - W) * (g * (1 - w) + g ^ 2 * (1 + 2 * w)))
  --> h2 : 0 ≤ s * (g ^ 2 * ((1 - W) * Y) - ξ * (1 - w))
  --> h3 : 0 ≤ s * (1 - g ^ 2 - ξ * (1 - w + 2 * g * (1 + 2 * w)))
  rw [← sub_pos] at hw hW
  --> hw : 0 < 1 - w;  hW : 0 < 1 - W
  have hG : 0 ≤ (1 + 2 * w) / (1 - w) := div_nonneg (by linarith) hw.le
  have hx : 0 ≤ (1 + 2 * W) / (1 - W) := div_nonneg (by linarith) hW.le
  rw [← div_mul_cancel₀ (1 + 2 * w) hw.ne'] at h1 h3
  --> h1 : 0 ≤ s * ((1 + 2 * W) * (1 - w) - (1 - W) * (g * (1 - w) + g ^ 2 * ((1 + 2 * w) / (1 - w) * (1 - w))))
  --> h3 : 0 ≤ s * (1 - g ^ 2 - ξ * (1 - w + 2 * g * ((1 + 2 * w) / (1 - w) * (1 - w))))
  rw [← div_mul_cancel₀ (1 + 2 * W) hW.ne'] at h1
  --> h1 : 0 ≤ s * ((1 + 2 * W) / (1 - W) * (1 - W) * (1 - w) - …)
  generalize (1 + 2 * w) / (1 - w) = G, (1 + 2 * W) / (1 - W) = x at *
  --> G x : ℝ;  hK : 0 ≤ s * (K x - (1 - W) * Y)
  --> h1 : 0 ≤ s * (x * (1 - W) * (1 - w) - (1 - W) * (g * (1 - w) + g ^ 2 * (G * (1 - w))))
  --> h3 : 0 ≤ s * (1 - g ^ 2 - ξ * (1 - w + 2 * g * (G * (1 - w))));  hG : 0 ≤ G;  hx : 0 ≤ x
  --> ⊢ 0 ≤ s * (T K G - (1 - w) * ξ)
  obtain ⟨k, e⟩ : ∃ k, g ^ 2 + k * (1 + 2 * g * G) = 1 := ⟨(1 - g ^ 2) / (1 + 2 * g * G), by field_simp; /-> ⊢ g ^ 2 + (1 - g ^ 2) = 1 -/ ring⟩
  have a : 0 ≤ s * (x - (g + g ^ 2 * G)) := nonneg_of_mul_nonneg_left (by linarith) (mul_pos hw hW)
  have b : 0 ≤ s * (K (g + g ^ 2 * G) - K x) := by
    rcases lt_trichotomy s 0 with l | rfl | l
    --> l : s < 0
    · exact mul_nonneg_of_nonpos_of_nonpos l.le
        (sub_nonpos.2 (n.anti _ _ hx (sub_nonpos.1 (nonpos_of_mul_nonneg_right a l))))
    --> h2 : 0 ≤ 0 * (g ^ 2 * ((1 - W) * Y) - ξ * (1 - w));  hK : 0 ≤ 0 * (K x - (1 - W) * Y)
    --> h1 : 0 ≤ 0 * (x * (1 - W) * (1 - w) - (1 - W) * (g * (1 - w) + g ^ 2 * (G * (1 - w))))
    --> h3 : 0 ≤ 0 * (1 - g ^ 2 - ξ * (1 - w + 2 * g * (G * (1 - w))));  a : 0 ≤ 0 * (x - (g + g ^ 2 * G))
    --> ⊢ 0 ≤ 0 * (K (g + g ^ 2 * G) - K x)
    · simp
    --> l : 0 < s
    · exact mul_nonneg l.le (sub_nonneg.2 (n.anti _ _ (by positivity) (sub_nonneg.1 (nonneg_of_mul_nonneg_right a l))))
  have c : 0 ≤ s * (k - (1 - w) * ξ) :=
    nonneg_of_mul_nonneg_left (b := 1 + 2 * g * G) (by linear_combination h3 - s * e) (by positivity)
  have d : 0 ≤ s * (g ^ 2 * K (g + g ^ 2 * G) - (1 - w) * ξ) := by linear_combination g ^ 2 * (b + hK) + h2
  obtain ⟨p, q, hp, hq, e1, e2⟩ := (segment_eq_uIcc (𝕜 := ℝ) _ _).ge (n.T_mem_uIcc hG hg e)
  --> p q : ℝ;  hp : 0 ≤ p;  hq : 0 ≤ q;  e1 : p + q = 1
  --> e2 : p • k + q • (g ^ 2 * K (g + g ^ 2 * G)) = T K G
  rw [← e2, smul_eq_mul, smul_eq_mul]
  --> ⊢ 0 ≤ s * (p * k + q * (g ^ 2 * K (g + g ^ 2 * G)) - (1 - w) * ξ)
  linear_combination p * c + q * d - s * (1 - w) * ξ * e1

namespace PushHyp
variable {κ : Node} {B : ℝ} {c' : ℝ[X]} {M : ℕ → ℝ[X]} {g W F : ℝ[X][X]}
  (h : PushHyp s v κ R B c c' M g W F) (wf : v.WF)
include h wf

theorem setup (hΞ : v.Curve Ξ) (hw : ‖w‖ < κ.ρ) : Setup v c Ξ (slice W w) R :=
  ⟨h.c_eq, hΞ, wf.d_nonneg, h.lt, fun z => h.maps w z hw.le⟩

theorem curve (hΞ : v.Curve Ξ) : κ.Curve fun w => κ.c w + (slice F w).eval (sol v Ξ (slice W w) R) where
  holo w hw := by
    --> ⊢ DifferentiableWithinAt ℂ (fun w => κ.c w + eval (sol v Ξ (slice W w) R) (slice F w)) (Metric.ball 0 κ.ρ) w
    rw [mem_ball_zero_iff] at hw
    --> hw : ‖w‖ < κ.ρ
    refine (AnalyticAt.add (funext h.c'_eq ▸ analyticAt_id.aeval_polynomial c')
      (analyticAt_slice F analyticAt_id ?_)).differentiableWithinAt
    --> ⊢ AnalyticAt ℂ (fun w => sol v Ξ (slice W w) R) w
    exact analyticAt_fix (Φ := fun u => Ξ ((slice W u.1).eval u.2) - v.c ((slice W u.1).eval u.2))
      ((tendsto_norm.eventually_lt_const hw).mono fun _ e => (h.setup wf hΞ e).contr) fun z hz =>
        (analyticAt_dev h.c_eq hΞ (h.maps w z hw.le hz)).comp_of_eq (analyticAt_slice W analyticAt_fst analyticAt_snd) rfl
  real x hx := by
    --> ⊢ (κ.c ↑x + eval (sol v Ξ (slice W ↑x) R) (slice F ↑x)).im = 0
    obtain ⟨z, e, -⟩ := (h.setup wf hΞ (w := x) (by simpa)).real
    --> z : ℝ;  e : sol v Ξ (slice W ↑x) R = ↑z
    rw [e, slice_eval_ofReal]
    --> ⊢ (κ.c ↑x + ↑(evalEval x z F)).im = 0
    simp [h.c'_eq, aeval_real]
  tube w hw := by
    --> ⊢ ‖κ.c w + eval (sol v Ξ (slice W w) R) (slice F w) - κ.c w‖ ≤ min (κ.D w) κ.d
    rw [add_sub_cancel_left]
    --> ⊢ ‖eval (sol v Ξ (slice W w) R) (slice F w)‖ ≤ min (κ.D w) κ.d
    have k := (h.setup wf hΞ hw).contr
    --> k : Contr (fun z => Ξ (eval z (slice W w)) - v.c (eval z (slice W w))) v.d R
    have m := h.maps w _ hw.le (k.fix_le.trans h.lt.le)
    --> m : ‖eval (fix (fun z => Ξ (eval z (slice W w)) - v.c (eval z (slice W w))) R) (slice W w)‖ < v.ρ
    exact h.near w _ hw m ((congrArg norm k.fix_eq).ge.trans (hΞ.tube _ m))

theorem moment_sol {l μ} (hl : 1 ≤ l) (e : (v.scale κ.mass).Encl l μ) (hw : ‖w‖ < κ.ρ) (p : ℕ) (hp : 0 < p) :
    ‖EC μ (fun Ξ => sol v Ξ (slice W w) R ^ p) - ∑ n ∈ Ico p v.N, p / n * (aeval (slice W w) (M n)).coeff (n - p)‖ ≤
      l * (∑ n ∈ Ico p v.N, p / n * ((v.r n + (v.mass - κ.mass) * v.d ^ n) / R ^ (n - p)) +
        κ.mass * (R ^ p * (v.d / R) ^ v.N / (1 - v.d / R))) := by
  have S (Ξ hΞ) := (h.setup wf (Ξ := Ξ) { e.curve Ξ hΞ with } hw).contr
  --> S : ∀ Ξ ∈ μ.supp, Contr (fun z => Ξ (eval z (slice W w)) - v.c (eval z (slice W w))) v.d R
  have t := norm_EC_le_const μ fun Ξ hΞ => (S Ξ hΞ).lagrange_pow hp v.N
  --> t : ‖EC μ fun Ξ => fix (fun z => Ξ (eval z (slice W w)) - v.c (eval z (slice W w))) R ^ p - ∑ n ∈ Ico p v.N, ↑p / ↑n * coef (fun z => (Ξ (eval z (slice W w)) - v.c (eval z (slice W w))) ^ n) (n - p)‖ ≤ μ.mass * (R ^ p * (v.d / R) ^ v.N / (1 - v.d / R))
  rw [EC_sub, e.mass, EC_sum] at t
  --> t : ‖(EC μ fun Ξ => …) - ∑ k ∈ Ico p v.N, EC μ fun Ξ => ↑p / ↑k * coef (fun z => … ^ k) (k - p)‖ ≤ (v.scale κ.mass).mass * …
  rw [mul_add, add_comm]
  --> ⊢ … ≤ l * (κ.mass * …) + l * ∑ n ∈ Ico p v.N, ↑p / ↑n * ((v.r n + (v.mass - κ.mass) * v.d ^ n) / R ^ (n - p))
  refine (norm_sub_le_norm_sub_add_norm_sub ..).trans
    (add_le_add (t.trans (le_mul_of_one_le_left ((norm_nonneg _).trans t) hl)) ?_)
  --> ⊢ ‖(∑ k ∈ Ico p v.N, EC μ fun Ξ => ↑p / ↑k * coef (fun z => (Ξ (eval z (slice W w)) - v.c (eval z (slice W w))) ^ k) (k - p)) - …‖ ≤ …
  rw [← sum_sub_distrib, mul_sum]
  --> ⊢ ‖∑ x ∈ Ico p v.N, ((EC μ fun Ξ => ↑p / ↑x * coef (fun z => … ^ x) (x - p)) - ↑p / ↑x * ((aeval (slice W w)) (M x)).coeff (x - p))‖ ≤ ∑ i ∈ Ico p v.N, l * (↑p / ↑i * ((v.r i + (v.mass - κ.mass) * v.d ^ i) / R ^ (i - p)))
  refine norm_sum_le_of_le _ fun n hn => ?_
  --> n : ℕ;  hn : n ∈ Ico p v.N
  --> ⊢ ‖(EC μ fun Ξ => ↑p / ↑n * coef (fun z => … ^ n) (n - p)) - ↑p / ↑n * ((aeval (slice W w)) (M n)).coeff (n - p)‖ ≤ l * (↑p / ↑n * ((v.r n + (v.mass - κ.mass) * v.d ^ n) / R ^ (n - p)))
  rw [EC_const_mul, ← mul_sub, mul_left_comm, ← mul_div_assoc l]
  --> ⊢ ‖↑p / ↑n * ((EC μ fun Ξ => …) - …)‖ ≤ ↑p / ↑n * (l * … / R ^ (n - p))
  refine norm_mul_le_of_le (by simp) (norm_EC_coef_sub_le (wf.d_nonneg.trans_lt h.lt)
    (fun Ξ hΞ z hz => ((S Ξ hΞ).hol z hz).fun_pow n) (fun z hz => ?_) _)
  --> z : ℂ;  hz : ‖z‖ ≤ R
  --> ⊢ ‖(EC μ fun x => (x (eval z (slice W w)) - v.c (eval z (slice W w))) ^ n) - eval z ((aeval (slice W w)) (M n))‖ ≤ …
  rw [show eval z (aeval (slice W w) (M n)) = v.M n (eval z (slice W w)) from
    ((h.M_eq ..).trans (aeval_algHom_apply ((aeval (R := ℂ) z).restrictScalars ℝ) _ _)).symm]
  --> ⊢ ‖… - v.M n (eval z (slice W w))‖ ≤ …
  exact e.mom _ (h.maps w z hw.le hz) n (mem_Ico.1 hn).2

theorem ok (wk : κ.WF) : PushOK s v κ := by
  refine ⟨_, fun Ξ hΞ => ⟨h.curve wf hΞ, fun K n hK x hx h0 => ?_⟩, fun l hl μ e w hw n hn => ?_⟩
  --> Ξ : ℂ → ℂ;  hΞ : v.Curve Ξ;  K : ℝ → ℝ;  n : Nice K;  hK : Bounds s v.ρ K Ξ;  x : ℝ;  hx : |x| < κ.ρ
  --> h0 : -1 / 2 ≤ x
  --> ⊢ 0 ≤ s * (T K ((1 + 2 * x) / (1 - x)) - (1 - x) * (κ.c ↑x + eval (sol v Ξ (slice W ↑x) R) (slice F ↑x)).re)
  · obtain ⟨z, e, hz, hW, hY⟩ := (h.setup wf hΞ (w := x) (by simpa)).real
    --> z : ℝ;  e : sol v Ξ (slice W ↑x) R = ↑z;  hz : |z| ≤ v.d;  hW : |evalEval x z W| < v.ρ
    --> hY : (Ξ ↑(evalEval x z W)).re = eval (evalEval x z W) c + z
    have st := h.real x z hx.le hz
    --> st : Step s x (evalEval x z g) (evalEval x z W) (eval (evalEval x z W) c + z) (eval x c' + evalEval x z F)
    simp only [e, slice_eval_ofReal, h.c'_eq, aeval_real]
    --> ⊢ 0 ≤ s * (T K ((1 + 2 * x) / (1 - x)) - (1 - x) * (↑(eval x c') + ↑(evalEval x z F)).re)
    exact st.le_T n h0 ((lt_of_abs_lt hx).trans wk.ρ_lt) ((lt_of_abs_lt hW).trans wf.ρ_lt) (hY ▸ hK _ hW st.2.1)
  --> l : ℝ;  hl : 1 ≤ l;  μ : Law (ℂ → ℂ);  e : (v.scale κ.mass).Encl l μ;  w : ℂ;  hw : ‖w‖ < κ.ρ;  n : ℕ
  --> hn : n < κ.N
  --> ⊢ ‖(EC μ fun Ξ => (κ.c w + eval (sol v Ξ (slice W w) R) (slice F w) - κ.c w) ^ n) - κ.M n w‖ ≤ l * (0.999999 * κ.r n)
  have S (Ξ hΞ) : ‖sol v Ξ (slice W w) R‖ ≤ v.d := (h.setup wf { e.curve Ξ hΞ with } hw).contr.fix_le
  have m : μ.mass = κ.mass := e.mass
  grw [← h.mom l hl w hw.le (fun p => EC μ fun Ξ => sol v Ξ (slice W w) R ^ p) (by simp [EC_const, m])
    (fun p => m ▸ norm_EC_le_const μ fun Ξ hΞ => by grw [norm_pow, S Ξ hΞ]) (h.moment_sol wf hl e hw) n hn,
    ← m, mul_assoc, ← norm_EC_le_const μ fun Ξ hΞ =>
      ((h.bound w hw.le).pow (wf.d_nonneg.trans h.lt.le) n).tail (S Ξ hΞ) h.lt v.N, add_comm ‖_‖]
  --> ⊢ … ≤ ‖EC μ fun Ξ => eval (sol v Ξ (slice W w) R) (slice F w ^ n) - ∑ i ∈ range v.N, (slice F w ^ n).coeff i * sol v Ξ (slice W w) R ^ i‖ + ‖(∑ p ∈ range v.N, (slice F w ^ n).coeff p * EC μ fun Ξ => sol v Ξ (slice W w) R ^ p) - κ.M n w‖
  simp only [add_sub_cancel_left, EC_sub, EC_sum, EC_const_mul, eval_pow]
  --> ⊢ ‖(EC μ fun Ξ => … ^ n) - κ.M n w‖ ≤ ‖(EC μ fun a => eval (sol v a (slice W w) R) (slice F w) ^ n) - ∑ x ∈ range v.N, (slice F w ^ n).coeff x * EC μ fun a => sol v a (slice W w) R ^ x‖ + ‖(∑ x ∈ range v.N, (slice F w ^ n).coeff x * EC μ fun a => sol v a (slice W w) R ^ x) - κ.M n w‖
  apply norm_sub_le_norm_sub_add_norm_sub

end PushHyp

theorem MarkHyp.ok {b val B M F P} (h : MarkHyp s b v val B c M F P) (wb : b.WF) : MarkOK s b v val := by
  refine ⟨h.lt.le, fun μ e => ?_⟩
  --> μ : Law (ℂ → ℂ);  e : b.Encl 1 μ
  --> ⊢ ∃ H B, v.MEncl μ (fun ξ => ξ) H B ∧ (∀ ξ ∈ μ.supp, ∀ (x : ℝ), |x| < v.ρ → Suits s x (ξ ↑x).re (H ξ ↑x).re) ∧ 0 ≤ s * ((μ fun ξ => (H ξ 0).re) - val)
  have hc (w) : v.c w = b.c w := by rw [h.c_eq, h.c'_eq]
  have mom {w} := @e.toMom _ _ w _ wb le_rfl
  --> mom : ∀ {w : ℂ}, ‖w‖ < b.ρ → b.Mom 1 w fun n => EC μ fun Ξ => (Ξ w - b.c w) ^ n
  let D (n : ℕ) (ξ : ℂ → ℂ) (w : ℂ) := n * (ξ w - b.c w) ^ (n - 1) * deriv (fun w => ξ w - b.c w) w
  have d1 {ξ w} (hξ hw) := (analyticAt_dev (w := w) h.c_eq (e.curve ξ hξ) hw).differentiableAt.hasDerivAt
  --> d1 : ∀ {ξ : ℂ → ℂ} {w : ℂ}, ξ ∈ μ.supp → ‖w‖ < b.ρ → HasDerivAt (fun w => ξ w - b.c w) (deriv (fun w => ξ w - b.c w) w) w
  have dn {ξ w} (n) (hξ : ξ ∈ μ.supp) (hw : ‖w‖ < b.ρ) : HasDerivAt (fun w => (ξ w - b.c w) ^ n) (D n ξ w) w :=
    (d1 hξ hw).fun_pow n
  have dH {ξ w} (hξ : ξ ∈ μ.supp) (hw : ‖w‖ < v.ρ) := HasDerivAt.fun_sum (u := range P) fun p _ =>
    ((F.coeff p).hasDerivAt_aeval w).fun_mul (dn p hξ (hw.trans h.lt))
  --> dH : ∀ {ξ : ℂ → ℂ} {w : ℂ}, ξ ∈ μ.supp → ‖w‖ < v.ρ → HasDerivAt (fun y => ∑ i ∈ range P, (aeval y) (F.coeff i) * (ξ y - b.c y) ^ i) (∑ i ∈ range P, ((aeval w) (derivative (F.coeff i)) * (ξ w - b.c w) ^ i + (aeval w) (F.coeff i) * D i ξ w)) w
  refine ⟨fun ξ w => ∑ p ∈ range P, aeval w (F.coeff p) * (ξ w - b.c w) ^ p, fun _ => B,
    ⟨fun ξ hξ => ?_, fun ξ hξ w hw => (dH hξ (mem_ball_zero_iff.1 hw)).differentiableAt.differentiableWithinAt,
      fun ξ hξ w hw => ?_, by grw [Law.E_const, e.mass, h.mass], fun w hw n hn => ?_⟩, fun ξ hξ x hx => ?_, h.val _ ?_⟩
  --> ξ : ℂ → ℂ;  hξ : ξ ∈ μ.supp  ⊢ v.Curve ξ
  · have k := e.curve ξ hξ
    --> k : b.Curve ξ
    exact ⟨k.holo.mono (Metric.ball_subset_ball h.lt.le), fun x hx => k.real x (hx.trans h.lt),
      fun w hw => hc w ▸ h.D ▸ (k.tube w (hw.trans h.lt)).trans (min_le_min_left _ h.d)⟩
  --> ξ : ℂ → ℂ;  hξ : ξ ∈ μ.supp;  w : ℂ;  hw : ‖w‖ < v.ρ
  --> ⊢ ‖deriv (fun w => ∑ p ∈ range P, (aeval w) (F.coeff p) * (ξ w - b.c w) ^ p) w‖ ≤ B
  · grw [(dH hξ hw).deriv, ← h.bound w hw.le]
    --> ⊢ ‖∑ i ∈ range P, ((aeval w) (derivative (F.coeff i)) * (ξ w - b.c w) ^ i + (aeval w) (F.coeff i) * D i ξ w)‖ ≤ ∑ p ∈ range P, b.d ^ p * (‖(aeval w) (derivative (F.coeff p))‖ + ↑p * ‖(aeval w) (F.coeff p)‖ / (b.ρ - v.ρ))
    refine norm_sum_le_of_le _ fun p _ => (norm_add_le ..).trans ?_
    --> p : ℕ;  x✝ : p ∈ range P
    --> ⊢ ‖(aeval w) (derivative (F.coeff p)) * (ξ w - b.c w) ^ p‖ + ‖(aeval w) (F.coeff p) * D p ξ w‖ ≤ …
    have k := (e.curve ξ hξ).near
    --> k : ∀ (w : ℂ), ‖w‖ < b.ρ → ‖ξ w - b.c w‖ ≤ b.d
    have := wb.d_nonneg
    --> this : 0 ≤ b.d
    simp only [D, norm_mul, norm_pow, Complex.norm_natCast]
    --> ⊢ … * ‖ξ w - b.c w‖ ^ p + ‖(aeval w) (F.coeff p)‖ * (↑p * ‖ξ w - b.c w‖ ^ (p - 1) * ‖deriv (fun w => ξ w - b.c w) w‖) ≤ b.d ^ p * (‖(aeval w) (derivative (F.coeff p))‖ + …)
    grw [k w (hw.trans h.lt), norm_deriv_le_of (fun _ => d1 hξ) k hw h.lt]
    --> ⊢ … * b.d ^ p + ‖(aeval w) (F.coeff p)‖ * (↑p * b.d ^ (p - 1) * (b.d / (b.ρ - v.ρ))) ≤ …
    rcases p with _ | p
    --> x✝ : 0 ∈ range P
    --> ⊢ ‖(aeval w) (derivative (F.coeff 0))‖ * b.d ^ 0 + ‖(aeval w) (F.coeff 0)‖ * (↑0 * b.d ^ (0 - 1) * (b.d / (b.ρ - v.ρ))) ≤ b.d ^ 0 * (‖(aeval w) (derivative (F.coeff 0))‖ + ↑0 * ‖(aeval w) (F.coeff 0)‖ / (b.ρ - v.ρ))
    · simp
    --> x✝ : p + 1 ∈ range P
    --> ⊢ ‖(aeval w) (derivative (F.coeff (p + 1)))‖ * b.d ^ (p + 1) + ‖(aeval w) (F.coeff (p + 1))‖ * (↑(p + 1) * b.d ^ (p + 1 - 1) * (b.d / (b.ρ - v.ρ))) ≤ b.d ^ (p + 1) * (‖(aeval w) (derivative (F.coeff (p + 1)))‖ + ↑(p + 1) * ‖(aeval w) (F.coeff (p + 1))‖ / (b.ρ - v.ρ))
    · exact le_of_eq (by rw [Nat.add_sub_cancel]; /-> ⊢ … + ‖(aeval w) (F.coeff (p + 1))‖ * (↑(p + 1) * b.d ^ p * (b.d / (b.ρ - v.ρ))) = … -/ ring)
  --> w : ℂ;  hw : ‖w‖ < v.ρ;  n : ℕ;  hn : n < v.N
  --> ⊢ ‖(EC μ fun a => deriv (fun w => ∑ p ∈ range P, (aeval w) (F.coeff p) * (a w - b.c w) ^ p) w * (a w - v.c w) ^ n) - v.M n w‖ ≤ v.r n
  · refine le_trans (congrArg (‖· - v.M n w‖) ?_).le (h.mom w hw.le _ (fun n => EC μ (D n · w)) (mom (hw.trans h.lt))
      (fun n => norm_deriv_le_of (fun w hw => (hasDerivAt_EC fun ξ hξ => dn n hξ hw).fun_sub ((M n).hasDerivAt_aeval w))
        (fun w hw => by simpa [h.M_eq] using (mom hw n).2) hw h.lt) n hn)
    --> ⊢ … = ∑ p ∈ range P, (((aeval w) (derivative (F.coeff p)) * EC μ fun Ξ => (Ξ w - b.c w) ^ (p + n)) + ↑p / (↑p + ↑n) * ((aeval w) (F.coeff p) * EC μ fun x => D (p + n) x w))
    simp only [← EC_const_mul, ← EC_add, ← EC_sum]
    --> ⊢ … = EC μ fun a => ∑ k ∈ range P, ((aeval w) (derivative (F.coeff k)) * (a w - b.c w) ^ (k + n) + ↑k / (↑k + ↑n) * ((aeval w) (F.coeff k) * D (k + n) a w))
    refine EC_congr μ fun ξ hξ => ?_
    --> ξ : ℂ → ℂ;  hξ : ξ ∈ μ.supp
    --> ⊢ deriv (fun w => ∑ p ∈ range P, (aeval w) (F.coeff p) * (ξ w - b.c w) ^ p) w * (ξ w - v.c w) ^ n = ∑ k ∈ range P, ((aeval w) (derivative (F.coeff k)) * (ξ w - b.c w) ^ (k + n) + ↑k / (↑k + ↑n) * ((aeval w) (F.coeff k) * D (k + n) ξ w))
    rw [(dH hξ hw).deriv, sum_mul, hc]
    --> ⊢ ∑ i ∈ range P, ((aeval w) (derivative (F.coeff i)) * (ξ w - b.c w) ^ i + (aeval w) (F.coeff i) * D i ξ w) * (ξ w - b.c w) ^ n = …
    refine sum_congr rfl fun p _ => ?_
    --> p : ℕ;  x✝ : p ∈ range P
    --> ⊢ ((aeval w) (derivative (F.coeff p)) * (ξ w - b.c w) ^ p + (aeval w) (F.coeff p) * D p ξ w) * (ξ w - b.c w) ^ n = (aeval w) (derivative (F.coeff p)) * (ξ w - b.c w) ^ (p + n) + ↑p / (↑p + ↑n) * ((aeval w) (F.coeff p) * D (p + n) ξ w)
    rcases p with _ | p
    --> x✝ : 0 ∈ range P
    --> ⊢ ((aeval w) (derivative (F.coeff 0)) * (ξ w - b.c w) ^ 0 + (aeval w) (F.coeff 0) * D 0 ξ w) * (ξ w - b.c w) ^ n = (aeval w) (derivative (F.coeff 0)) * (ξ w - b.c w) ^ (0 + n) + ↑0 / (↑0 + ↑n) * ((aeval w) (F.coeff 0) * D (0 + n) ξ w)
    · simp [D]
    --> x✝ : p + 1 ∈ range P
    --> ⊢ ((aeval w) (derivative (F.coeff (p + 1))) * (ξ w - b.c w) ^ (p + 1) + (aeval w) (F.coeff (p + 1)) * D (p + 1) ξ w) * (ξ w - b.c w) ^ n = (aeval w) (derivative (F.coeff (p + 1))) * (ξ w - b.c w) ^ (p + 1 + n) + ↑(p + 1) / (↑(p + 1) + ↑n) * ((aeval w) (F.coeff (p + 1)) * D (p + 1 + n) ξ w)
    have : (↑(p + 1) + n : ℂ) ≠ 0 := by norm_cast; /-> ⊢ ¬p + 1 + n = 0 -/ omega
    simp only [D, show p + 1 + n - 1 = p + n by omega, Nat.add_sub_cancel, Nat.cast_add _ n]
    --> ⊢ (… + (aeval w) (F.coeff (p + 1)) * (↑(p + 1) * (ξ w - b.c w) ^ p * deriv (fun w => ξ w - b.c w) w)) * (ξ w - b.c w) ^ n = … + ↑(p + 1) / (↑(p + 1) + ↑n) * ((aeval w) (F.coeff (p + 1)) * ((↑(p + 1) + ↑n) * (ξ w - b.c w) ^ (p + n) * deriv (fun w => ξ w - b.c w) w))
    generalize ξ w - b.c w = δ
    --> δ : ℂ
    --> ⊢ (… * δ ^ (p + 1) + (aeval w) (F.coeff (p + 1)) * (↑(p + 1) * δ ^ p * deriv (fun w => ξ w - b.c w) w)) * δ ^ n = … * δ ^ (p + 1 + n) + ↑(p + 1) / (↑(p + 1) + ↑n) * ((aeval w) (F.coeff (p + 1)) * ((↑(p + 1) + ↑n) * δ ^ (p + n) * deriv (fun w => ξ w - b.c w) w))
    field_simp
    --> ⊢ (… + (aeval w) (F.coeff (p + 1)) * ↑(p + 1) * δ ^ p * deriv (fun w => ξ w - b.c w) w) * δ ^ n = … + (aeval w) (F.coeff (p + 1)) * ↑(p + 1) * deriv (fun w => ξ w - b.c w) w * δ ^ (p + n)
    ring
  --> ξ : ℂ → ℂ;  hξ : ξ ∈ μ.supp;  x : ℝ;  hx : |x| < v.ρ
  --> ⊢ Suits s x (ξ ↑x).re ((fun ξ w => ∑ p ∈ range P, (aeval w) (F.coeff p) * (ξ w - b.c w) ^ p) ξ ↑x).re
  · have k := e.curve ξ hξ
    --> k : b.Curve ξ
    have r : ξ x - b.c x = ↑((ξ x).re - c.eval x) := by
      simp [h.c_eq, aeval_real, Complex.ext_iff, k.real x (hx.trans h.lt)]
    have l := k.near x (by simpa using hx.trans h.lt)
    --> l : ‖ξ ↑x - b.c ↑x‖ ≤ b.d
    rw [r, Complex.norm_real] at l
    --> l : ‖(ξ ↑x).re - eval x c‖ ≤ b.d
    simp only [← slice_eval h.rows, r, slice_eval_ofReal]
    --> ⊢ Suits s x (ξ ↑x).re (↑(evalEval x ((ξ ↑x).re - eval x c) F)).re
    simpa using h.real x _ hx.le l
  --> ⊢ |(μ fun ξ => ((fun ξ w => ∑ p ∈ range P, (aeval w) (F.coeff p) * (ξ w - b.c w) ^ p) ξ 0).re) - ∑ p ∈ range P, (F.coeff p).coeff 0 * (M p).coeff 0| ≤ ∑ p ∈ range P, |(F.coeff p).coeff 0| * b.r p
  · simp only [Complex.re_sum, Law.E_sum, ← sum_sub_distrib, ← coeff_zero_eq_aeval_zero', Complex.coe_algebraMap,
      Complex.re_ofReal_mul, Law.E_const_mul, ← mul_sub]
    --> ⊢ |∑ x ∈ range P, (F.coeff x).coeff 0 * ((μ fun a => ((a 0 - b.c 0) ^ x).re) - (M x).coeff 0)| ≤ …
    refine (abs_sum_le_sum_abs ..).trans (sum_le_sum fun p _ => ?_)
    --> p : ℕ;  x✝ : p ∈ range P
    --> ⊢ |(F.coeff p).coeff 0 * ((μ fun a => ((a 0 - b.c 0) ^ p).re) - (M p).coeff 0)| ≤ |(F.coeff p).coeff 0| * b.r p
    grw [← one_mul (b.r p), ← (mom (w := 0) (by simpa using wb.ρ_pos) p).2, ← Complex.abs_re_le_norm]
    --> ⊢ … ≤ |(F.coeff p).coeff 0| * |((fun n => EC μ fun Ξ => (Ξ 0 - b.c 0) ^ n) p - b.M p 0).re|
    simp [EC_re, h.M_eq, ← coeff_zero_eq_aeval_zero']

theorem ReadHyp.ok {val M L W} (h : ReadHyp s v val R c M L W) (wf : v.WF) : ReadOK s v val := by
  intro α μ Ξ H B e
  --> α : Type;  μ : Law α;  Ξ H : α → ℂ → ℂ;  B : α → ℝ;  e : v.MEncl μ Ξ H B
  --> ⊢ ∃ x, (∀ a ∈ μ.supp, |x a| < v.ρ ∧ -1 / 2 < x a ∧ 0 ≤ s * ((1 + 2 * x a) ^ 2 * (Ξ a ↑(x a)).re - (1 - x a))) ∧ 0 ≤ s * ((μ fun a => (H a ↑(x a) - H a 0).re) - val)
  have m := h.maps
  --> m : ∀ (z : ℂ), ‖z‖ ≤ R → ‖eval z (slice W 0)‖ < v.ρ
  have S (a ha) : Setup v c (Ξ a) (slice W 0) R := ⟨h.c_eq, e.curve a ha, wf.d_nonneg, h.lt, m⟩
  choose! z hs hz hx hY using fun a ha => (S a ha).real (w := 0)
  --> z : α → ℝ;  hs : ∀ a ∈ μ.supp, sol v (Ξ a) (slice W ↑0) R = ↑(z a);  hz : ∀ a ∈ μ.supp, |z a| ≤ v.d
  --> hx : ∀ a ∈ μ.supp, |evalEval 0 (z a) W| < v.ρ
  --> hY : ∀ a ∈ μ.supp, (Ξ a ↑(evalEval 0 (z a) W)).re = eval (evalEval 0 (z a) W) c + z a
  refine ⟨fun a => W.evalEval 0 (z a), fun a ha => ⟨hx a ha, hY a ha ▸ h.real _ (hz a ha)⟩, h.val _ ?_⟩
  --> ⊢ ‖↑(μ fun a => (H a ↑((fun a => evalEval 0 (z a) W) a) - H a 0).re) - ∑ n ∈ range v.N, ∑ j ∈ range (L n), ↑((M n).coeff j) / (↑j + 1) * (slice W 0 ^ (j + 1)).coeff n‖ ≤ v.ρ * (∑ n ∈ range v.N, v.r n / R ^ n + v.mass * (v.d / R) ^ v.N / (1 - v.d / R))
  have aH (a ha) := (e.holo a ha).analyticOnNhd Metric.isOpen_ball
  --> aH : ∀ a ∈ μ.supp, AnalyticOnNhd ℂ (H a) (Metric.ball 0 v.ρ)
  have ex (a) (ha : a ∈ μ.supp) (n : ℕ) : ∃ A : ℂ → ℂ, A 0 = 0 ∧
      ∀ w, ‖w‖ < v.ρ → HasDerivAt A (deriv (H a) w * (Ξ a w - v.c w) ^ n) w := by
    simpa using ((aH a ha).deriv.mul fun w hw => (analyticAt_dev h.c_eq (e.curve a ha)
      (mem_ball_zero_iff.1 hw)).pow n).differentiableOn.isExactOn_ball.with_val_at 0 0
  choose! A A0 dA using ex
  --> A : α → ℕ → ℂ → ℂ;  A0 : ∀ a ∈ μ.supp, ∀ (n : ℕ), A a n 0 = 0
  --> dA : ∀ a ∈ μ.supp, ∀ (n : ℕ) (w : ℂ), ‖w‖ < v.ρ → HasDerivAt (A a n) (deriv (H a) w * (Ξ a w - v.c w) ^ n) w
  have hol (a ha n) : Hol (fun z => A a n ((slice W 0).eval z)) R := fun z hz =>
    (DifferentiableOn.analyticAt (s := {w | ‖w‖ < v.ρ}) (fun w hw => (dA a ha n w hw).differentiableAt.differentiableWithinAt)
      (tendsto_norm.eventually_lt_const (m z hz))).comp_of_eq ((slice W 0).differentiable.analyticAt z) rfl
  have t (a) (ha : a ∈ μ.supp) : ‖H a ↑(W.evalEval 0 (z a)) - H a 0 -
      ∑ n ∈ range v.N, coef (fun z => A a n ((slice W 0).eval z)) n‖ ≤ v.ρ * B a * (v.d / R) ^ v.N / (1 - v.d / R) := by
    have d (n z hz) := ((dA a ha n _ (m z hz)).comp z ((slice W 0).hasDerivAt z)).deriv
    --> d : ∀ (n : ℕ) (z : ℂ), ‖z‖ ≤ R → deriv (A a n ∘ fun x => eval x (slice W 0)) z = deriv (H a) (eval z (slice W 0)) * (Ξ a (eval z (slice W 0)) - v.c (eval z (slice W 0))) ^ n * eval z (derivative (slice W 0))
    have k (w) (hw : ‖w‖ < v.ρ) : A a 0 w = H a w - H a 0 := by
      simpa [sub_eq_zero] using norm_le_of_deriv (C := 0) (fun w hw => (dA a ha 0 w hw).fun_sub
        ((aH a ha w (mem_ball_zero_iff.2 hw)).differentiableAt.hasDerivAt.sub_const (H a 0))) (by simp) hw (by simp [A0 a ha])
    rw [← k _ (by simpa using hx a ha), ← slice_eval_ofReal, ← hs a ha]
    --> ⊢ ‖A a 0 (eval (sol v (Ξ a) (slice W ↑0) R) (slice W ↑0)) - …‖ ≤ …
    refine (S a ha).contr.lagrange_primitive (hol a ha) (fun n z hz => ?_) (fun n z hz => ?_) _
    --> hs : ∀ a ∈ μ.supp, sol v (Ξ a) (slice W ↑0) R = ↑(z✝ a);  hz✝ : ∀ a ∈ μ.supp, |z✝ a| ≤ v.d
    --> hx : ∀ a ∈ μ.supp, |evalEval 0 (z✝ a) W| < v.ρ
    --> hY : ∀ a ∈ μ.supp, (Ξ a ↑(evalEval 0 (z✝ a) W)).re = eval (evalEval 0 (z✝ a) W) c + z✝ a;  n : ℕ
    --> z : ℂ;  hz : ‖z‖ ≤ R  ⊢ ‖A a n (eval z (slice W 0))‖ ≤ v.ρ * B a * v.d ^ n
    · rw [mul_assoc]
      --> ⊢ ‖A a n (eval z (slice W 0))‖ ≤ v.ρ * (B a * v.d ^ n)
      exact norm_le_of_deriv (dA a ha n) (fun w hw => norm_mul_le_of_le (e.bound a ha w hw) ((e.curve a ha).pow_le hw n))
        (m z hz) (A0 a ha n)
    --> hs : ∀ a ∈ μ.supp, sol v (Ξ a) (slice W ↑0) R = ↑(z✝ a);  hz✝ : ∀ a ∈ μ.supp, |z✝ a| ≤ v.d
    --> hx : ∀ a ∈ μ.supp, |evalEval 0 (z✝ a) W| < v.ρ
    --> hY : ∀ a ∈ μ.supp, (Ξ a ↑(evalEval 0 (z✝ a) W)).re = eval (evalEval 0 (z✝ a) W) c + z✝ a;  n : ℕ
    --> z : ℂ;  hz : ‖z‖ ≤ R
    --> ⊢ deriv … z = deriv (fun z => A a 0 (eval z (slice W 0))) z * (Ξ a (eval z (slice W 0)) - v.c (eval z (slice W 0))) ^ n
    · simp only [Function.comp_def] at d
      --> d : ∀ (n : ℕ) (z : ℂ), ‖z‖ ≤ R → deriv (fun x => A a n (eval x (slice W 0))) z = …
      rw [d n z hz, d 0 z hz, pow_zero, mul_one, mul_right_comm]
  have hR := wf.d_nonneg.trans_lt h.lt
  --> hR : 0 < R
  have := sub_pos.2 ((div_lt_one hR).2 h.lt)
  --> this : 0 < 1 - v.d / R
  have := wf.d_nonneg
  --> this : 0 ≤ v.d
  have := wf.ρ_pos
  --> this : 0 < v.ρ
  have t := norm_EC_le μ t
  --> t : ‖EC μ fun a => …‖ ≤ μ fun a => …
  grw [EC_sub, EC_sum, Law.E_div_const, Law.E_mul_const, Law.E_const_mul, e.mass] at t
  --> t : ‖(EC μ fun a => H a ↑(evalEval 0 (z a) W) - H a 0) - ∑ k ∈ range v.N, EC μ fun a => coef (fun z => A a k (eval z (slice W 0))) k‖ ≤ v.ρ * v.mass * (v.d / R) ^ v.N / (1 - v.d / R)
  have re {x y : ℂ} (hy : y.im = 0) : ‖x.re - y‖ ≤ ‖x - y‖ := by
    grw [← Complex.abs_re_le_norm (x - y), Complex.norm_le_abs_re_add_abs_im]
    --> ⊢ |(↑x.re - y).re| + |(↑x.re - y).im| ≤ |(x - y).re|
    simp [hy]
  rw [← EC_re]
  --> ⊢ ‖↑(EC μ fun a => … - H a 0).re - …‖ ≤ …
  refine (re ?_).trans ?_
  --> ⊢ (∑ n ∈ range v.N, ∑ j ∈ range (L n), ↑((M n).coeff j) / (↑j + 1) * (slice W 0 ^ (j + 1)).coeff n).im = 0
  · simp [← Polynomial.map_pow, ← coeff_zero_eq_aeval_zero', Complex.div_im]
  --> ⊢ ‖(EC μ fun a => H a ↑((fun a => evalEval 0 (z a) W) a) - H a 0) - ∑ n ∈ range v.N, ∑ j ∈ range (L n), ↑((M n).coeff j) / (↑j + 1) * (slice W 0 ^ (j + 1)).coeff n‖ ≤ v.ρ * (∑ n ∈ range v.N, v.r n / R ^ n + v.mass * (v.d / R) ^ v.N / (1 - v.d / R))
  rw [mul_add, add_comm (v.ρ * _)]
  --> ⊢ … ≤ v.ρ * (v.mass * (v.d / R) ^ v.N / (1 - v.d / R)) + v.ρ * ∑ n ∈ range v.N, v.r n / R ^ n
  refine (norm_sub_le_norm_sub_add_norm_sub ..).trans (add_le_add (t.trans_eq (by ring)) ?_)
  --> ⊢ ‖(∑ k ∈ range v.N, EC μ fun a => coef (fun z => A a k (eval z (slice W 0))) k) - …‖ ≤ …
  rw [← sum_sub_distrib, mul_sum]
  --> ⊢ ‖∑ x ∈ range v.N, ((EC μ fun a => coef (fun z => A a x (eval z (slice W 0))) x) - ∑ j ∈ range (L x), ↑((M x).coeff j) / (↑j + 1) * (slice W 0 ^ (j + 1)).coeff x)‖ ≤ ∑ i ∈ range v.N, v.ρ * (v.r i / R ^ i)
  refine norm_sum_le_of_le _ fun n hn => ?_
  --> n : ℕ;  hn : n ∈ range v.N
  --> ⊢ ‖(EC μ fun a => coef (fun z => A a n (eval z (slice W 0))) n) - ∑ j ∈ range (L n), ↑((M n).coeff j) / (↑j + 1) * (slice W 0 ^ (j + 1)).coeff n‖ ≤ v.ρ * (v.r n / R ^ n)
  simp only [← coeff_C_mul, ← finsetSum_coeff, ← mul_div_assoc]
  --> ⊢ ‖… - (∑ b ∈ range (L n), C (↑((M n).coeff b) / (↑b + 1)) * slice W 0 ^ (b + 1)).coeff n‖ ≤ v.ρ * v.r n / R ^ n
  refine norm_EC_coef_sub_le hR (fun a ha => hol a ha n) (fun z hz => ?_) n
  --> hs : ∀ a ∈ μ.supp, sol v (Ξ a) (slice W ↑0) R = ↑(z✝ a);  hz✝ : ∀ a ∈ μ.supp, |z✝ a| ≤ v.d
  --> hx : ∀ a ∈ μ.supp, |evalEval 0 (z✝ a) W| < v.ρ
  --> hY : ∀ a ∈ μ.supp, (Ξ a ↑(evalEval 0 (z✝ a) W)).re = eval (evalEval 0 (z✝ a) W) c + z✝ a
  --> t✝ : ∀ a ∈ μ.supp, ‖H a ↑(evalEval 0 (z✝ a) W) - H a 0 - ∑ n ∈ range v.N, coef (fun z => A a n (eval z (slice W 0))) n‖ ≤ v.ρ * B a * (v.d / R) ^ v.N / (1 - v.d / R)
  --> t : ‖(EC μ fun a => H a ↑(evalEval 0 (z✝ a) W) - H a 0) - …‖ ≤ …;  z : ℂ;  hz : ‖z‖ ≤ R
  --> ⊢ ‖(EC μ fun x => A x n (eval z (slice W 0))) - eval z …‖ ≤ v.ρ * v.r n
  simp only [eval_finsetSum, eval_mul, eval_C, eval_pow]
  --> ⊢ ‖… - ∑ x ∈ range (L n), ↑((M n).coeff x) / (↑x + 1) * eval z (slice W 0) ^ (x + 1)‖ ≤ v.ρ * v.r n
  refine norm_le_of_deriv (f := fun w => EC μ (A · n w) - ∑ j ∈ range (L n), (M n).coeff j / (j + 1) * w ^ (j + 1))
    (fun w hw => (hasDerivAt_EC fun a ha => dA a ha n w hw).fun_sub
      (.fun_sum fun j _ => (hasDerivAt_pow (j + 1) w).const_mul _)) (fun w hw => ?_) (m z hz) ?_
  --> w : ℂ;  hw : ‖w‖ < v.ρ
  --> ⊢ ‖(EC μ fun a => deriv (H a) w * (Ξ a w - v.c w) ^ n) - ∑ i ∈ range (L n), ↑((M n).coeff i) / (↑i + 1) * (↑(i + 1) * w ^ (i + 1 - 1))‖ ≤ v.r n
  · grw [← e.mom w hw n (mem_range.1 hn), h.M_eq, aeval_eq_sum_of (h.len n)]
    --> ⊢ … ≤ ‖(EC μ fun a => deriv (H a) w * (Ξ a w - v.c w) ^ n) - ∑ i ∈ range (L n), ↑((M n).coeff i) * w ^ i‖
    simp [← mul_assoc, Nat.cast_add_one_ne_zero]
  --> ⊢ (EC μ fun x => A x n 0) - ∑ j ∈ range (L n), ↑((M n).coeff j) / (↑j + 1) * 0 ^ (j + 1) = 0
  · simp [EC_congr μ fun a ha => A0 a ha n, EC_const]

end MC.Cx

end
end

section -- Enc.Push



/-! NUMERICS.md §5. The names that `extract_lets` introduces are those of Num.py. -/

noncomputable section
namespace MC.Enc
open Finset Sem Cx
open Numerics hiding rho T

theorem push_ok {v} (t : Tubes tubeAt) (hv : 0 < v ∧ v < nk) (h : pushNode v = 1) (wg : (node (v2 + v)).WF) (wv : (node v).WF) :
    PushOK sgn (node (v2 + v)) (node v) := by
  delta pushNode at h
  extract_lets -merge g N d R wd pw AL Aa Ar At An AB WL Wa Wr Wt Wn WB FL Fa Fr Ft Fn FB PWw PWh PWL PWa PWt PWr PFw
    PFh PFL PFa PFt PFr ca vl XL Xa Xr Xt Xn XB HL Ha Hr Ht Hn HB UL Ua Ur Ut Un UB Q1L Q1a Q1r Q1t Q1n Q1B P1L P1a P1r
    P1B YL Ya Yr Yt Yn YB Q2L Q2a Q2r Q2t Q2n Q2B P2L P2a P2r P2B Q3L Q3a Q3r Q3t Q3n Q3B P3L P3a P3r P3B low0c low0
    low1c low1 low2c low2 low3c low3 low4c low4 Ma lw ZL Za Zr Zt Zn err at h
  --> g N : ℕ;  d R : ℝ;  wd : ℕ;  pw : ℕ → ℝ;  AL : ℕ → ℕ;  Aa : ℕ → ℕ → ℝ;  Ar : ℕ → ℝ;  At : ℕ → ℕ → ℝ
  --> An : ℕ → ℝ;  AB : ℝ;  WL : ℕ → ℕ;  Wa : ℕ → ℕ → ℝ;  Wr : ℕ → ℝ;  Wt : ℕ → ℕ → ℝ;  Wn : ℕ → ℝ;  WB : ℝ
  --> FL : ℕ → ℕ;  Fa : ℕ → ℕ → ℝ;  Fr : ℕ → ℝ;  Ft : ℕ → ℕ → ℝ;  Fn : ℕ → ℝ;  FB : ℝ;  PWw PWh : ℕ
  --> PWL : ℕ → ℕ → ℕ;  PWa PWt : ℕ → ℕ → ℕ → ℝ;  PWr : ℕ → ℕ → ℝ;  PFw PFh : ℕ;  PFL : ℕ → ℕ → ℕ
  --> PFa PFt : ℕ → ℕ → ℕ → ℝ;  PFr : ℕ → ℕ → ℝ;  ca : ℕ → ℝ;  vl XL : ℕ → ℕ;  Xa : ℕ → ℕ → ℝ;  Xr : ℕ → ℝ
  --> Xt : ℕ → ℕ → ℝ;  Xn : ℕ → ℝ;  XB : ℝ;  HL : ℕ → ℕ;  Ha : ℕ → ℕ → ℝ;  Hr : ℕ → ℝ;  Ht : ℕ → ℕ → ℝ
  --> Hn : ℕ → ℝ;  HB : ℝ;  UL : ℕ → ℕ;  Ua : ℕ → ℕ → ℝ;  Ur : ℕ → ℝ;  Ut : ℕ → ℕ → ℝ;  Un : ℕ → ℝ;  UB : ℝ
  --> Q1L : ℕ → ℕ;  Q1a : ℕ → ℕ → ℝ;  Q1r : ℕ → ℝ;  Q1t : ℕ → ℕ → ℝ;  Q1n : ℕ → ℝ;  Q1B : ℝ;  P1L : ℕ → ℕ
  --> P1a : ℕ → ℕ → ℝ;  P1r : ℕ → ℝ;  P1B : ℝ;  YL : ℕ → ℕ;  Ya : ℕ → ℕ → ℝ;  Yr : ℕ → ℝ;  Yt : ℕ → ℕ → ℝ
  --> Yn : ℕ → ℝ;  YB : ℝ;  Q2L : ℕ → ℕ;  Q2a : ℕ → ℕ → ℝ;  Q2r : ℕ → ℝ;  Q2t : ℕ → ℕ → ℝ;  Q2n : ℕ → ℝ
  --> Q2B : ℝ;  P2L : ℕ → ℕ;  P2a : ℕ → ℕ → ℝ;  P2r : ℕ → ℝ;  P2B : ℝ;  Q3L : ℕ → ℕ;  Q3a : ℕ → ℕ → ℝ
  --> Q3r : ℕ → ℝ;  Q3t : ℕ → ℕ → ℝ;  Q3n : ℕ → ℝ;  Q3B : ℝ;  P3L : ℕ → ℕ;  P3a : ℕ → ℕ → ℝ;  P3r : ℕ → ℝ
  --> P3B low0c low0 low1c low1 low2c low2 low3c low3 low4c low4 : ℝ;  Ma lw : ℕ → ℕ → ℝ;  ZL : ℕ → ℕ
  --> Za : ℕ → ℕ → ℝ;  Zr : ℕ → ℝ;  Zt : ℕ → ℕ → ℝ;  Zn err : ℕ → ℝ
  --> h : (if d < R then if 0 ≤ low0 then if 0 ≤ low1 then if 0 ≤ low2 then if 0 ≤ low3 then if 0 ≤ low4 then if ∀ n < rows (5 * v + 1), err n + |ms v * FB ^ n * (d / R) ^ N| ≤ 0.999999 * rr v n then 1 else 0 else 0 else 0 else 0 else 0 else 0 else 0) = 1
  apply of_ite at h; obtain ⟨hR, h⟩ := h
  --> hR : d < R;  h : (if 0 ≤ low0 then … else 0) = 1
  apply of_ite at h; obtain ⟨l0, h⟩ := h
  --> l0 : 0 ≤ low0;  h : (if 0 ≤ low1 then … else 0) = 1
  apply of_ite at h; obtain ⟨l1, h⟩ := h
  --> l1 : 0 ≤ low1;  h : (if 0 ≤ low2 then … else 0) = 1
  apply of_ite at h; obtain ⟨l2, h⟩ := h
  --> l2 : 0 ≤ low2;  h : (if 0 ≤ low3 then … else 0) = 1
  apply of_ite at h; obtain ⟨l3, h⟩ := h
  --> l3 : 0 ≤ low3;  h : (if 0 ≤ low4 then … else 0) = 1
  apply of_ite at h; obtain ⟨l4, h⟩ := h
  --> l4 : 0 ≤ low4
  --> h : (if ∀ n < rows (5 * v + 1), err n + |ms v * FB ^ n * (d / R) ^ N| ≤ 0.999999 * rr v n then 1 else 0) = 1
  let ρ := Numerics.rho v
  have sW : Sfxs ρ WL Wa Wt := fun _ => .of rfl fun _ => pushNode.WT.eq_def ..
  have sF : Sfxs ρ FL Fa Ft := fun _ => .of rfl fun _ => pushNode.FT.eq_def ..
  have sPW u : Sfxs ρ (PWL u) (PWa u) (PWt u) := fun _ => .of rfl fun _ => pushNode.PWT.eq_def ..
  have sPF u : Sfxs ρ (PFL u) (PFa u) (PFt u) := fun _ => .of rfl fun _ => pushNode.PFT.eq_def ..
  have pW {w} (hw : ‖w‖ ≤ ρ) : Pows w PWL PWa PWr (slice (polyOf (5 * g + 3)) w) :=
    (rows_data _ w).pow hw sW sPW (fun _ => rfl) (fun _ _ _ => pushNode.PWA.eq_def ..) fun _ _ => pushNode.PWR.eq_def ..
  have width u i : PWL u i ≤ PWw := by simp only [PWL, PWw]; /-> ⊢ (if u = 0 then if i = 0 then 1 else 0 else min (wlen g u i) (max (wlen g 1 0) 1)) ≤ max (wlen g 1 0) 1 -/ split_ifs <;> omega
  refine PushHyp.ok (g := polyOf (5 * g + 2)) (F := polyOf (5 * g + 4)) (M := rowOf (5 * g + 1))
    ⟨fun _ => (aeval_mkPoly ..).symm, fun _ => (aeval_mkPoly ..).symm, fun _ _ => (aeval_mkPoly ..).symm, hR,
      t.maps v hv.2, t.near v hv,
      fun _ hw => l1_data hw (wg.d_nonneg.trans hR.le) _, fun w z hw hz => ?_, fun l hl w hw Z Z0 bZ eZ n hn => ?_⟩ wg wv
  --> w z : ℝ;  hw : |w| ≤ (node v).ρ;  hz : |z| ≤ (node (v2 + v)).d
  --> ⊢ Step sgn w (Polynomial.evalEval w z (polyOf (5 * g + 2))) (Polynomial.evalEval w z (polyOf (5 * (v2 + v) + 3))) (Polynomial.eval (Polynomial.evalEval w z (polyOf (5 * (v2 + v) + 3))) (mkPoly (lg (5 * (v2 + v)) 0) (cf (5 * (v2 + v)) 0)) + z) (Polynomial.eval w (mkPoly (lg (5 * v) 0) (cf (5 * v) 0)) + Polynomial.evalEval w z (polyOf (5 * g + 4)))
  · have c : Box ρ d R w z := ⟨hw, hz, hR⟩
    have sG : Sfxs ρ AL Aa At := fun _ => .of rfl fun _ => pushNode.AT.eq_def ..
    have sX : Sfxs ρ XL Xa Xt := fun _ => .of rfl fun _ => pushNode.XT.eq_def ..
    have sH : Sfxs ρ HL Ha Ht := fun _ => .of rfl fun _ => pushNode.HT.eq_def ..
    have sU : Sfxs ρ UL Ua Ut := fun _ => .of rfl fun _ => pushNode.UT.eq_def ..
    have sY : Sfxs ρ YL Ya Yt := fun _ => .of rfl fun _ => pushNode.YT.eq_def ..
    have s1 : Sfxs ρ Q1L Q1a Q1t := fun _ => .of rfl fun _ => pushNode.Q1T.eq_def ..
    have s2 : Sfxs ρ Q2L Q2a Q2t := fun _ => .of rfl fun _ => pushNode.Q2T.eq_def ..
    have s3 : Sfxs ρ Q3L Q3a Q3t := fun _ => .of rfl fun _ => pushNode.Q3T.eq_def ..
    have one := c.const 1
    --> one : Val c (fun i => if i = 0 then 1 else 0) (fun x x_1 => 1) (fun x => 0) |1| 1
    have G : Val c AL Aa Ar AB _ := c.data (5 * g + 2)
    --> G : Val c AL Aa Ar AB (Polynomial.evalEval w z (polyOf (5 * g + 2)))
    have W : Val c WL Wa Wr WB _ := c.data (5 * g + 3)
    --> W : Val c WL Wa Wr WB (Polynomial.evalEval w z (polyOf (5 * g + 3)))
    have F : Val c FL Fa Fr FB _ := c.data (5 * g + 4)
    --> F : Val c FL Fa Fr FB (Polynomial.evalEval w z (polyOf (5 * g + 4)))
    have X : Val c XL Xa Xr XB _ := ((c.row (lg (5 * v) 0) (cf (5 * v) 0)).add F).tab
    --> X : Val c XL Xa Xr XB (Polynomial.eval w (mkPoly (lg (5 * v) 0) (cf (5 * v) 0)) + Polynomial.evalEval w z (polyOf (5 * g + 4)))
    have H : Val c HL Ha Hr HB _ := G.mul G sG sG
    --> H : Val c HL Ha Hr HB (Polynomial.evalEval w z (polyOf (5 * g + 2)) * Polynomial.evalEval w z (polyOf (5 * g + 2)))
    have U : Val c UL Ua Ur UB _ := (one.sub W).tab
    --> U : Val c UL Ua Ur UB (1 - Polynomial.evalEval w z (polyOf (5 * g + 3)))
    have Y : Val c YL Ya Yr YB _ := ((c.comp (pW c.cw) (l1_data c.cw c.nonneg _) width (lg (5 * g) 0) ca).add c.var).tab
    --> Y : Val c YL Ya Yr YB (Polynomial.eval (Polynomial.evalEval w z (polyOf (5 * g + 3))) (mkPoly (lg (5 * g) 0) ca) + z)
    have Q1 : Val c Q1L Q1a Q1r Q1B _ := ((G.sub G.shift).add (H.add (H.shift.smul 2))).tab
    --> Q1 : Val c Q1L Q1a Q1r Q1B (Polynomial.evalEval w z (polyOf (5 * g + 2)) - w * Polynomial.evalEval w z (polyOf (5 * g + 2)) + (Polynomial.evalEval w z (polyOf (5 * g + 2)) * Polynomial.evalEval w z (polyOf (5 * g + 2)) + 2 * (w * (Polynomial.evalEval w z (polyOf (5 * g + 2)) * Polynomial.evalEval w z (polyOf (5 * g + 2))))))
    have Q2 : Val c Q2L Q2a Q2r Q2B _ := U.mul Y sU sY
    --> Q2 : Val c Q2L Q2a Q2r Q2B ((1 - Polynomial.evalEval w z (polyOf (5 * g + 3))) * (Polynomial.eval (Polynomial.evalEval w z (polyOf (5 * g + 3))) (mkPoly (lg (5 * g) 0) ca) + z))
    have Q3 : Val c Q3L Q3a Q3r Q3B _ := ((one.sub one.shift).add ((G.add (G.shift.smul 2)).smul 2)).tab
    --> Q3 : Val c Q3L Q3a Q3r Q3B (1 - w * 1 + 2 * (Polynomial.evalEval w z (polyOf (5 * g + 2)) + 2 * (w * Polynomial.evalEval w z (polyOf (5 * g + 2)))))
    have P1 : Val c P1L P1a P1r P1B _ := U.mul Q1 sU s1
    --> P1 : Val c P1L P1a P1r P1B ((1 - Polynomial.evalEval w z (polyOf (5 * g + 3))) * (Polynomial.evalEval w z (polyOf (5 * g + 2)) - w * Polynomial.evalEval w z (polyOf (5 * g + 2)) + (Polynomial.evalEval w z (polyOf (5 * g + 2)) * Polynomial.evalEval w z (polyOf (5 * g + 2)) + 2 * (w * (Polynomial.evalEval w z (polyOf (5 * g + 2)) * Polynomial.evalEval w z (polyOf (5 * g + 2)))))))
    have P2 : Val c P2L P2a P2r P2B _ := H.mul Q2 sH s2
    --> P2 : Val c P2L P2a P2r P2B (Polynomial.evalEval w z (polyOf (5 * g + 2)) * Polynomial.evalEval w z (polyOf (5 * g + 2)) * ((1 - Polynomial.evalEval w z (polyOf (5 * g + 3))) * (Polynomial.eval (Polynomial.evalEval w z (polyOf (5 * g + 3))) (mkPoly (lg (5 * g) 0) ca) + z)))
    have P3 : Val c P3L P3a P3r P3B _ := X.mul Q3 sX s3
    --> P3 : Val c P3L P3a P3r P3B ((Polynomial.eval w (mkPoly (lg (5 * v) 0) (cf (5 * v) 0)) + Polynomial.evalEval w z (polyOf (5 * g + 4))) * (1 - w * 1 + 2 * (Polynomial.evalEval w z (polyOf (5 * g + 2)) + 2 * (w * Polynomial.evalEval w z (polyOf (5 * g + 2))))))
    have W2 := one.add (W.smul 2)
    --> W2 : Val c (fun i => max (if i = 0 then 1 else 0) (WL i)) (fun i j => (if j < if i = 0 then 1 else 0 then 1 else 0) + if j < WL i then 2 * Wa i j else 0) (fun i => 0 + |2| * Wr i) (|1| + |2| * WB) (1 + 2 * Polynomial.evalEval w z (polyOf (5 * g + 3)))
    refine ⟨l0.trans (G.low low0c N), ?_, ?_, ?_, ?_⟩
    --> ⊢ -1 / 2 ≤ Polynomial.evalEval w z (polyOf (5 * (v2 + v) + 3))
    · linarith only [l1.trans (W2.low low1c N)]
    --> ⊢ 0 ≤ sgn * ((1 + 2 * Polynomial.evalEval w z (polyOf (5 * (v2 + v) + 3))) * (1 - w) - (1 - Polynomial.evalEval w z (polyOf (5 * (v2 + v) + 3))) * (Polynomial.evalEval w z (polyOf (5 * g + 2)) * (1 - w) + Polynomial.evalEval w z (polyOf (5 * g + 2)) ^ 2 * (1 + 2 * w)))
    · exact (l2.trans ((((W2.sub W2.shift).sub P1).smul sgn).low low2c N)).trans_eq (by simp only [g]; ring)
    --> ⊢ 0 ≤ sgn * (Polynomial.evalEval w z (polyOf (5 * g + 2)) ^ 2 * ((1 - Polynomial.evalEval w z (polyOf (5 * (v2 + v) + 3))) * …) - … * (1 - w))
    · exact (l3.trans (((P2.sub (X.sub X.shift)).smul sgn).low low3c N)).trans_eq (by simp only [g, ca]; ring)
    --> ⊢ 0 ≤ sgn * (1 - Polynomial.evalEval w z (polyOf (5 * g + 2)) ^ 2 - … * (1 - w + 2 * Polynomial.evalEval w z (polyOf (5 * g + 2)) * (1 + 2 * w)))
    · exact (l4.trans ((((one.sub H).sub P3).smul sgn).low low4c N)).trans_eq (by ring)
  --> l : ℝ;  hl : 1 ≤ l;  w : ℂ;  hw : ‖w‖ ≤ (node v).ρ;  Z : ℕ → ℂ;  Z0 : Z 0 = ↑(node v).mass
  --> bZ : ∀ (p : ℕ), ‖Z p‖ ≤ (node v).mass * (node (v2 + v)).d ^ p
  --> eZ : ∀ (p : ℕ), 0 < p → ‖Z p - ∑ n ∈ Ico p (node (v2 + v)).N, ↑p / ↑n * ((Polynomial.aeval (Cx.slice (polyOf (5 * (v2 + v) + 3)) w)) (rowOf (5 * g + 1) n)).coeff (n - p)‖ ≤ l * (∑ n ∈ Ico p (node (v2 + v)).N, ↑p / ↑n * (((node (v2 + v)).r n + ((node (v2 + v)).mass - (node v).mass) * (node (v2 + v)).d ^ n) / R ^ (n - p)) + (node v).mass * (R ^ p * ((node (v2 + v)).d / R) ^ (node (v2 + v)).N / (1 - (node (v2 + v)).d / R)))
  --> n : ℕ;  hn : n < (node v).N
  --> ⊢ ‖∑ p ∈ range (node (v2 + v)).N, (Cx.slice (polyOf (5 * g + 4)) w ^ n).coeff p * Z p - (node v).M n w‖ + (node v).mass * polyNorm v (5 * g + 4) R ^ n * ((node (v2 + v)).d / R) ^ (node (v2 + v)).N ≤ l * (0.999999 * (node v).r n)
  have pF : Pows w PFL PFa PFr (slice (polyOf (5 * g + 4)) w) :=
    (rows_data _ w).pow hw sF sPF (fun _ => rfl) (fun _ _ _ => pushNode.PFA.eq_def ..) fun _ _ => pushNode.PFR.eq_def ..
  have sZ : Sfxs ρ ZL Za Zt := fun _ => .of rfl fun _ => pushNode.ZT.eq_def ..
  have hZ : Rows w l ZL Za Zr Z := by
    rintro (_ | p)
    --> ⊢ Has w l (ZL 0) (Za 0) (Zr 0) (Z 0)
    · exact (Has.const (ms v)).tab.cast Z0.symm
    --> p : ℕ  ⊢ Has w l (ZL (p + 1)) (Za (p + 1)) (Zr (p + 1)) (Z (p + 1))
    have e := eZ (p + 1) p.succ_pos
    simp only [sum_Ico_eq_sum_range, Nat.add_sub_cancel_left] at e
    refine ((((Has.sum (m := N - (p + 1)) fun i _ =>
      ((pW hw).combine width (lg (5 * g + 1) (p + 1 + i)) (Ma (p + 1 + i)) i).smul (lw (p + 1) i)).mono hl).cast ?_).near e).tab
    --> ⊢ ∑ i ∈ range (N - (p + 1)), ↑(lw (p + 1) i) * ((Polynomial.aeval (Cx.slice (polyOf (5 * g + 3)) w)) (mkPoly (lg (5 * g + 1) (p + 1 + i)) (Ma (p + 1 + i)))).coeff i = ∑ x ∈ range (rows (5 * (v2 + v) + 1) - (p + 1)), ↑(p + 1) / ↑(p + 1 + x) * ((Polynomial.aeval (Cx.slice (polyOf (5 * (v2 + v) + 3)) w)) (rowOf (5 * g + 1) (p + 1 + x))).coeff x
    simp [Ma, lw, mkPoly_tab, N, g]
  have key := ((Has.sum (m := N) fun i _ => (hZ i).mul hw hl (sZ i) ((pF n i).mono hl) (sPF n i)
    ((pF n i).le_sfx hw (sPF n i)) (lg (5 * v + 1) n)).sub (.exact (lg (5 * v + 1) n) (cf (5 * v + 1) n))).check hw hl
      (le_sub_right_of_add_le ((of_ite h).1 n hn))
  --> key : ‖∑ i ∈ range N, Z i * (Cx.slice (polyOf (5 * g + 4)) w ^ n).coeff i - ev (lg (5 * v + 1) n) (cf (5 * v + 1) n) w‖ ≤ l * (0.999999 * rr v n - |ms v * FB ^ n * (d / R) ^ N|)
  simp only [mul_comm (Z _)] at key
  --> key : ‖∑ x ∈ range N, … x * Z x - …‖ ≤ …
  have (a e : ℝ) : l * (a - |e|) + e ≤ l * a := by
    linarith only [le_abs_self e, le_mul_of_one_le_left (abs_nonneg e) hl]
  exact (add_le_add key le_rfl).trans (this _ _)

end MC.Enc

end
end

section -- Enc.Mark



/-! NUMERICS.md §6-7. The names that `extract_lets` introduces are those of Num.py. -/

noncomputable section
namespace MC.Enc
open Finset Sem Cx
open Numerics hiding rho T

theorem one_end {s y x e : ℝ} (hs : |s| = 1) (h : |y - x| ≤ e) : 0 ≤ s * (y - (x - s * e)) := by
  obtain rfl | rfl := eq_or_eq_neg_of_abs_eq hs <;> linarith [abs_le.1 h]

theorem mark_ok {v} (hs : |sgn| = 1) (t : tubeAt (bun v) = tubeAt v) (h : markNode v = 1) (hm : ms v = RR v * ms (bun v))
    (wb : (node (bun v)).WF) : MarkOK sgn (node (bun v)) (node v) (markVal v) := by
  delta markNode at h
  extract_lets -merge b P N Nm d R wd pw FL Fa Fr FB vl HL Ha Hr Ht Hn HB UL Ua Ur Ut Un UB P1L P1a P1r P1B P2L P2a P2r
    P2B low0c low0 low1c low1 ML Ma Mr Mt Mn DL Da Dr Dt Dn AL Aa Ar err slope at h
  --> b P N Nm : ℕ;  d R : ℝ;  wd : ℕ;  pw : ℕ → ℝ;  FL : ℕ → ℕ;  Fa : ℕ → ℕ → ℝ;  Fr : ℕ → ℝ;  FB : ℝ
  --> vl HL : ℕ → ℕ;  Ha : ℕ → ℕ → ℝ;  Hr : ℕ → ℝ;  Ht : ℕ → ℕ → ℝ;  Hn : ℕ → ℝ;  HB : ℝ;  UL : ℕ → ℕ
  --> Ua : ℕ → ℕ → ℝ;  Ur : ℕ → ℝ;  Ut : ℕ → ℕ → ℝ;  Un : ℕ → ℝ;  UB : ℝ;  P1L : ℕ → ℕ;  P1a : ℕ → ℕ → ℝ
  --> P1r : ℕ → ℝ;  P1B : ℝ;  P2L : ℕ → ℕ;  P2a : ℕ → ℕ → ℝ;  P2r : ℕ → ℝ;  P2B low0c low0 low1c low1 : ℝ
  --> ML : ℕ → ℕ;  Ma : ℕ → ℕ → ℝ;  Mr : ℕ → ℝ;  Mt : ℕ → ℕ → ℝ;  Mn : ℕ → ℝ;  DL : ℕ → ℕ;  Da : ℕ → ℕ → ℝ
  --> Dr : ℕ → ℝ;  Dt : ℕ → ℕ → ℝ;  Dn : ℕ → ℝ;  AL : ℕ → ℕ;  Aa : ℕ → ℕ → ℝ;  Ar err : ℕ → ℝ;  slope : ℝ
  --> h : (if lg (5 * v) 0 = lg (5 * b) 0 then if ∀ j < lg (5 * b) 0, cf (5 * v) 0 j = cf (5 * b) 0 j then if d ≤ dd v then if Numerics.rho v < Numerics.rho b then if d < R then if slope ≤ RR v then if 0 ≤ low0 then if 0 ≤ low1 then if ∀ n < rows (5 * v + 1), err n ≤ rr v n then 1 else 0 else 0 else 0 else 0 else 0 else 0 else 0 else 0 else 0) = 1
  apply of_ite at h; obtain ⟨c0, h⟩ := h
  --> c0 : lg (5 * v) 0 = lg (5 * b) 0;  h : (if … then … else 0) = 1
  apply of_ite at h; obtain ⟨c1, h⟩ := h
  --> c1 : ∀ j < lg (5 * b) 0, cf (5 * v) 0 j = cf (5 * b) 0 j;  h : (if d ≤ dd v then … else 0) = 1
  apply of_ite at h; obtain ⟨hd, h⟩ := h
  --> hd : d ≤ dd v;  h : (if Numerics.rho v < Numerics.rho b then … else 0) = 1
  apply of_ite at h; obtain ⟨hρ, h⟩ := h
  --> hρ : Numerics.rho v < Numerics.rho b;  h : (if d < R then … else 0) = 1
  apply of_ite at h; obtain ⟨hR, h⟩ := h
  --> hR : d < R;  h : (if slope ≤ RR v then … else 0) = 1
  apply of_ite at h; obtain ⟨hB, h⟩ := h
  --> hB : slope ≤ RR v
  --> h : (if 0 ≤ low0 then if 0 ≤ low1 then if ∀ n < rows (5 * v + 1), err n ≤ rr v n then 1 else 0 else 0 else 0) = 1
  apply of_ite at h; obtain ⟨l0, h⟩ := h
  --> l0 : 0 ≤ low0
  --> h : (if 0 ≤ low1 then if ∀ n < rows (5 * v + 1), err n ≤ rr v n then 1 else 0 else 0) = 1
  apply of_ite at h; obtain ⟨l1, h⟩ := h
  --> l1 : 0 ≤ low1;  h : (if ∀ n < rows (5 * v + 1), err n ≤ rr v n then 1 else 0) = 1
  let ρ := Numerics.rho v
  have eF i w : ev (FL i) (Fa i) w = Polynomial.aeval w ((polyOf (5 * v + 4)).coeff i) := by
    rw [coeff_polyOf, aeval_mkPoly]
    --> ⊢ ev (FL i) (Fa i) w = ev (lg (5 * v + 4) i) (cf (5 * v + 4) i) w
    exact ev_pad le_rfl
  have eG i w : ev (AL i) (Aa i) w = Polynomial.aeval w ((polyOf (5 * v + 4)).coeff i).derivative := by
    rw [coeff_polyOf, derivative_mkPoly, aeval_mkPoly]
    --> ⊢ ev (AL i) (Aa i) w = ev (lg (5 * v + 4) i - 1) (fun j => cf (5 * v + 4) i (j + 1) * ↑(j + 1)) w
    exact ev_pad le_rfl
  refine MarkHyp.ok (F := polyOf (5 * v + 4)) (M := rowOf (5 * b + 1))
    ⟨fun _ => (aeval_mkPoly ..).symm, fun w => ?_, fun _ _ => (aeval_mkPoly ..).symm, hd, t, hρ, hm.ge, polyOf_high _,
      fun w z hw hz => ?_, fun w hw => ?_, fun w hw x y hx hy n hn => ?_, fun y hy => one_end hs ?_⟩ wb
  --> w : ℂ  ⊢ (node v).c w = (Polynomial.aeval w) (mkPoly (lg (5 * bun v) 0) (cf (5 * bun v) 0))
  · rw [aeval_mkPoly]
    --> ⊢ (node v).c w = ev (lg (5 * bun v) 0) (cf (5 * bun v) 0) w
    simp only [ev, c0]
    --> ⊢ ∑ x ∈ range (lg (5 * b) 0), ↑(cf (5 * v) 0 x) * w ^ x = ∑ j ∈ range (lg (5 * bun v) 0), ↑(cf (5 * bun v) 0 j) * w ^ j
    exact sum_congr rfl fun j hj => by rw [c1 j (mem_range.1 hj)]
  --> w z : ℝ;  hw : |w| ≤ (node v).ρ;  hz : |z| ≤ (node (bun v)).d
  --> ⊢ Suits sgn w (Polynomial.eval w (mkPoly (lg (5 * bun v) 0) (cf (5 * bun v) 0)) + z) (Polynomial.evalEval w z (polyOf (5 * v + 4)))
  · have c : Box ρ d R w z := ⟨hw, hz, hR⟩
    have sH : Sfxs ρ HL Ha Ht := fun _ => .of rfl fun _ => markNode.HT.eq_def ..
    have sU : Sfxs ρ UL Ua Ut := fun _ => .of rfl fun _ => markNode.UT.eq_def ..
    have X := (c.row (lg (5 * b) 0) (cf (5 * b) 0)).add c.var
    --> X : Val c (fun i => max (if i = 0 then lg (5 * b) 0 else 0) (if i = 1 then 1 else 0)) (fun i j => (if j < if i = 0 then lg (5 * b) 0 else 0 then cf (5 * b) 0 j else 0) + if j < if i = 1 then 1 else 0 then 1 else 0) (fun i => 0 + 0) (nrm ρ (lg (5 * b) 0) (cf (5 * b) 0) + R) (Polynomial.eval w (mkPoly (lg (5 * b) 0) (cf (5 * b) 0)) + z)
    have H : Val c HL Ha Hr HB _ := ((c.const 1).sub (c.data (5 * v + 4))).tab
    --> H : Val c HL Ha Hr HB (1 - Polynomial.evalEval w z (polyOf (5 * v + 4)))
    have U : Val c UL Ua Ur UB _ := (X.add (X.shift.smul 2)).tab
    --> U : Val c UL Ua Ur UB (Polynomial.eval w (mkPoly (lg (5 * b) 0) (cf (5 * b) 0)) + z + 2 * (w * (Polynomial.eval w (mkPoly (lg (5 * b) 0) (cf (5 * b) 0)) + z)))
    have P1 : Val c P1L P1a P1r P1B _ := H.mul H sH sH
    --> P1 : Val c P1L P1a P1r P1B ((1 - Polynomial.evalEval w z (polyOf (5 * v + 4))) * (1 - Polynomial.evalEval w z (polyOf (5 * v + 4))))
    have P2 : Val c P2L P2a P2r P2B _ := U.mul U sU sU
    --> P2 : Val c P2L P2a P2r P2B ((Polynomial.eval w (mkPoly (lg (5 * b) 0) (cf (5 * b) 0)) + z + 2 * (w * (Polynomial.eval w (mkPoly (lg (5 * b) 0) (cf (5 * b) 0)) + z))) * (Polynomial.eval w (mkPoly (lg (5 * b) 0) (cf (5 * b) 0)) + z + 2 * (w * (Polynomial.eval w (mkPoly (lg (5 * b) 0) (cf (5 * b) 0)) + z))))
    exact ⟨l0.trans (H.low low0c N),
      (l1.trans (((((P1.sub (c.const 1)).add (X.sub X.shift)).sub P2).smul sgn).low low1c N)).trans_eq
        (by simp only [b]; ring)⟩
  --> w : ℂ;  hw : ‖w‖ ≤ (node v).ρ
  --> ⊢ ∑ p ∈ range (rows (5 * v + 4)), (node (bun v)).d ^ p * (‖(Polynomial.aeval w) (Polynomial.derivative ((polyOf (5 * v + 4)).coeff p))‖ + ↑p * ‖(Polynomial.aeval w) ((polyOf (5 * v + 4)).coeff p)‖ / ((node (bun v)).ρ - (node v).ρ)) ≤ RR v
  · refine le_trans (sum_le_sum fun i _ => ?_) hB
    --> i : ℕ;  x✝ : i ∈ range (rows (5 * v + 4))
    --> ⊢ (node (bun v)).d ^ i * (‖(Polynomial.aeval w) (Polynomial.derivative ((polyOf (5 * v + 4)).coeff i))‖ + ↑i * ‖(Polynomial.aeval w) ((polyOf (5 * v + 4)).coeff i)‖ / ((node (bun v)).ρ - (node v).ρ)) ≤ d ^ i * (∑ j ∈ range (AL i), |Aa i j| * pw j + Ar i + ↑i * (∑ j ∈ range (FL i), |Fa i j| * pw j + Fr i) / (Numerics.rho b - Numerics.rho v))
    rw [← eF, ← eG, add_zero, add_zero]
    --> ⊢ (node (bun v)).d ^ i * (‖ev (AL i) (Aa i) w‖ + ↑i * ‖ev (FL i) (Fa i) w‖ / ((node (bun v)).ρ - (node v).ρ)) ≤ d ^ i * (∑ j ∈ range (AL i), |Aa i j| * pw j + (↑i * ∑ j ∈ range (FL i), |Fa i j| * pw j) / (Numerics.rho b - Numerics.rho v))
    have := wb.d_nonneg
    --> this : 0 ≤ (node (bun v)).d
    have := sub_pos.2 hρ
    --> this : 0 < Numerics.rho b - Numerics.rho v
    gcongr <;> exact norm_ev_le hw
  --> w : ℂ;  hw : ‖w‖ ≤ (node v).ρ;  x y : ℕ → ℂ;  hx : (node (bun v)).Mom 1 w x
  --> hy : ∀ (n : ℕ), ‖y n - (Polynomial.aeval w) (Polynomial.derivative (rowOf (5 * b + 1) n))‖ ≤ (node (bun v)).r n / ((node (bun v)).ρ - (node v).ρ)
  --> n : ℕ;  hn : n < (node v).N
  --> ⊢ ‖∑ p ∈ range (rows (5 * v + 4)), ((Polynomial.aeval w) (Polynomial.derivative ((polyOf (5 * v + 4)).coeff p)) * x (p + n) + ↑p / (↑p + ↑n) * ((Polynomial.aeval w) ((polyOf (5 * v + 4)).coeff p) * y (p + n))) - (node v).M n w‖ ≤ (node v).r n
  · have sM : Sfxs ρ ML Ma Mt := fun _ => .of rfl fun _ => markNode.MT.eq_def ..
    have sD : Sfxs ρ DL Da Dt := fun _ => .of rfl fun _ => markNode.DT.eq_def ..
    have hM : Rows w 1 ML Ma Mr x := fun i => Has.tab ⟨(hx i).2⟩
    have hD : Rows w 1 DL Da Dr y := fun i => Has.tab ⟨by rw [one_mul, ← aeval_mkPoly, ← derivative_mkPoly]; /-> i : ℕ  ⊢ ‖y i - (Polynomial.aeval w) (Polynomial.derivative (mkPoly (lg (5 * b + 1) i) (cf (5 * b + 1) i)))‖ ≤ Dr i -/ exact hy i⟩
    have := (((Has.sum (m := P) fun i _ => (hM (i + n)).exact_mul hw le_rfl (sM _) (AL i) (Aa i) (lg (5 * v + 1) n)).add
      (Has.sum (m := P) fun i _ => ((hD (i + n)).exact_mul hw le_rfl (sD _) (FL i) (Fa i) (lg (5 * v + 1) n)).smul
        (i / (max (i + n) 1 : ℕ)))).sub (.exact (lg (5 * v + 1) n) (cf (5 * v + 1) n))).check hw le_rfl ((of_ite h).1 n hn)
    --> this : ‖∑ i ∈ range P, ev (AL i) (Aa i) w * x (i + n) + ∑ i ∈ range P, ↑(↑i / ↑(max (i + n) 1)) * (ev (FL i) (Fa i) w * y (i + n)) - ev (lg (5 * v + 1) n) (cf (5 * v + 1) n) w‖ ≤ 1 * rr v n
    have e (i : ℕ) : ((i / (max (i + n) 1 : ℕ) : ℝ) : ℂ) = i / (i + n) := by
      obtain _ | i := i
      --> ⊢ ↑(↑0 / ↑(max (0 + n) 1)) = ↑0 / (↑0 + ↑n)
      · simp
      --> ⊢ ↑(↑(i + 1) / ↑(max (i + 1 + n) 1)) = ↑(i + 1) / (↑(i + 1) + ↑n)
      · rw [max_eq_left (by omega)]; /-> ⊢ ↑(↑(i + 1) / ↑(i + 1 + n)) = ↑(i + 1) / (↑(i + 1) + ↑n) -/ simp
    simpa only [one_mul, eF, eG, e, sum_add_distrib] using this
  --> y : ℝ
  --> hy : |y - ∑ p ∈ range (rows (5 * v + 4)), ((polyOf (5 * v + 4)).coeff p).coeff 0 * (rowOf (5 * b + 1) p).coeff 0| ≤ ∑ p ∈ range (rows (5 * v + 4)), |((polyOf (5 * v + 4)).coeff p).coeff 0| * (node (bun v)).r p
  --> ⊢ |y - ∑ i ∈ range (rows (5 * v + 4)), cf0 (5 * v + 4) i * cf0 (5 * bun v + 1) i| ≤ ∑ i ∈ range (rows (5 * v + 4)), |cf0 (5 * v + 4) i| * rr (bun v) i
  · simpa only [coeff_polyOf, rowOf_zero] using hy

theorem slice_zero (p i) : (slice (polyOf p) 0).coeff i = cf0 p i := by
  rw [slice_coeff, coeff_polyOf, ← rowOf_zero]
  --> ⊢ (Polynomial.aeval 0) (rowOf p i) = ↑((rowOf p i).coeff 0)
  exact (Polynomial.coeff_zero_eq_aeval_zero' _).symm

theorem read_ok {v} (hs : |sgn| = 1) (t : Tubes tubeAt) (hv : v3 ≤ v ∧ v < V) (h : readNode v = 1) (wf : (node v).WF) :
    ReadOK sgn (node v) (readVal v) := by
  delta readNode at h
  extract_lets -merge N d R W0 Pa wd pw WL Wa Wr WB UL Ua Ur Ut Un UB YL Ya Yr Yt Yn YB HL Ha Hr Ht Hn HB P1L P1a P1r
    P1B low0c low0 low1c low1 at h
  --> N : ℕ;  d R : ℝ;  W0 : ℕ → ℝ;  Pa : ℕ → ℕ → ℝ;  wd : ℕ;  pw : ℕ → ℝ;  WL : ℕ → ℕ;  Wa : ℕ → ℕ → ℝ
  --> Wr : ℕ → ℝ;  WB : ℝ;  UL : ℕ → ℕ;  Ua : ℕ → ℕ → ℝ;  Ur : ℕ → ℝ;  Ut : ℕ → ℕ → ℝ;  Un : ℕ → ℝ;  UB : ℝ
  --> YL : ℕ → ℕ;  Ya : ℕ → ℕ → ℝ;  Yr : ℕ → ℝ;  Yt : ℕ → ℕ → ℝ;  Yn : ℕ → ℝ;  YB : ℝ;  HL : ℕ → ℕ
  --> Ha : ℕ → ℕ → ℝ;  Hr : ℕ → ℝ;  Ht : ℕ → ℕ → ℝ;  Hn : ℕ → ℝ;  HB : ℝ;  P1L : ℕ → ℕ;  P1a : ℕ → ℕ → ℝ
  --> P1r : ℕ → ℝ;  P1B low0c low0 low1c low1 : ℝ
  --> h : (if d < R then if 0 < low0 then if 0 ≤ low1 then 1 else 0 else 0 else 0) = 1
  apply of_ite at h; obtain ⟨hR, h⟩ := h
  --> hR : d < R;  h : (if 0 < low0 then if 0 ≤ low1 then 1 else 0 else 0) = 1
  apply of_ite at h; obtain ⟨l0, h⟩ := h
  --> l0 : 0 < low0;  h : (if 0 ≤ low1 then 1 else 0) = 1
  apply of_ite at h; obtain ⟨l1, -⟩ := h
  --> l1 : 0 ≤ low1
  let ρ := Numerics.rho v
  refine ReadHyp.ok (W := polyOf (5 * v + 3)) (M := rowOf (5 * v + 1))
    ⟨fun _ => (aeval_mkPoly ..).symm, fun _ _ => (aeval_mkPoly ..).symm, rowOf_high _, hR,
      t.read v hv, fun z hz => ?_, fun y hy => one_end hs ?_⟩ wf
  --> z : ℝ;  hz : |z| ≤ (node v).d
  --> ⊢ -1 / 2 < Polynomial.evalEval 0 z (polyOf (5 * v + 3)) ∧ 0 ≤ sgn * ((1 + 2 * Polynomial.evalEval 0 z (polyOf (5 * v + 3))) ^ 2 * (Polynomial.eval (Polynomial.evalEval 0 z (polyOf (5 * v + 3))) (mkPoly (lg (5 * v) 0) (cf (5 * v) 0)) + z) - (1 - Polynomial.evalEval 0 z (polyOf (5 * v + 3))))
  · have c : Box ρ d R 0 z := ⟨abs_zero.trans_le wf.ρ_pos.le, hz, hR⟩
    have sH : Sfxs ρ HL Ha Ht := fun _ => .of rfl fun _ => readNode.HT.eq_def ..
    have sU : Sfxs ρ UL Ua Ut := fun _ => .of rfl fun _ => readNode.UT.eq_def ..
    have sY : Sfxs ρ YL Ya Yt := fun _ => .of rfl fun _ => readNode.YT.eq_def ..
    have pW : Pows (0 : ℝ) (fun _ _ => 1) (fun u n _ => Pa u n) (fun _ _ => 0) (slice (polyOf (5 * v + 3)) (0 : ℝ)) :=
      fun u n => (Has.const _).cast (Pows.of_scalar (q := Pa) (slice_zero _) (fun _ _ => readNode.PA.eq_def ..) u n).symm
    --> pW : Pows (↑0) (fun x x_1 => 1) (fun u n x => Pa u n) (fun x x_1 => 0) (Cx.slice (polyOf (5 * v + 3)) ↑0)
    have W : Val c WL Wa Wr WB _ := c.data (5 * v + 3)
    --> W : Val c WL Wa Wr WB (Polynomial.evalEval 0 z (polyOf (5 * v + 3)))
    have U : Val c UL Ua Ur UB _ := ((c.const 1).add (W.smul 2)).tab
    --> U : Val c UL Ua Ur UB (1 + 2 * Polynomial.evalEval 0 z (polyOf (5 * v + 3)))
    have Y : Val c YL Ya Yr YB _ :=
      ((c.comp pW (l1_data c.cw c.nonneg _) (fun _ _ => le_rfl) (lg (5 * v) 0) (cf (5 * v) 0)).add c.var).tab
    --> Y : Val c YL Ya Yr YB (Polynomial.eval (Polynomial.evalEval 0 z (polyOf (5 * v + 3))) (mkPoly (lg (5 * v) 0) (cf (5 * v) 0)) + z)
    have H : Val c HL Ha Hr HB _ := U.mul U sU sU
    --> H : Val c HL Ha Hr HB ((1 + 2 * Polynomial.evalEval 0 z (polyOf (5 * v + 3))) * (1 + 2 * Polynomial.evalEval 0 z (polyOf (5 * v + 3))))
    have P1 : Val c P1L P1a P1r P1B _ := H.mul Y sH sY
    --> P1 : Val c P1L P1a P1r P1B ((1 + 2 * Polynomial.evalEval 0 z (polyOf (5 * v + 3))) * (1 + 2 * Polynomial.evalEval 0 z (polyOf (5 * v + 3))) * (Polynomial.eval (Polynomial.evalEval 0 z (polyOf (5 * v + 3))) (mkPoly (lg (5 * v) 0) (cf (5 * v) 0)) + z))
    exact ⟨by linarith only [l0.trans_le (U.low low0c N)],
      (l1.trans (((P1.sub ((c.const 1).sub W)).smul sgn).low low1c N)).trans_eq (by ring)⟩
  --> y : ℝ
  --> hy : ‖↑y - ∑ n ∈ range (node v).N, ∑ j ∈ range (lg (5 * v + 1) n), ↑((rowOf (5 * v + 1) n).coeff j) / (↑j + 1) * (Cx.slice (polyOf (5 * v + 3)) 0 ^ (j + 1)).coeff n‖ ≤ (node v).ρ * (∑ n ∈ range (node v).N, (node v).r n / R ^ n + (node v).mass * ((node v).d / R) ^ (node v).N / (1 - (node v).d / R))
  --> ⊢ |y - ∑ n ∈ range (rows (5 * v + 1)), ∑ j ∈ range (lg (5 * v + 1) n), cf (5 * v + 1) n j / (↑j + 1) * (fun u n => readVal.PA (fun n => cf0 (5 * v + 3) n) u n) (j + 1) n| ≤ Numerics.rho v * (∑ n ∈ range (rows (5 * v + 1)), rr v n / RR v ^ n + ms v * (dd v / RR v) ^ rows (5 * v + 1) / (1 - dd v / RR v))
  · simp only [Pows.of_scalar (slice_zero _) (readVal.PA.eq_def _)] at hy
    --> hy : ‖↑y - ∑ x ∈ range (rows (5 * v + 1)), ∑ x_1 ∈ range (lg (5 * v + 1) x), ↑((rowOf (5 * v + 1) x).coeff x_1) / (↑x_1 + 1) * ↑(readVal.PA (cf0 (5 * v + 3)) (x_1 + 1) x)‖ ≤ Numerics.rho v * (∑ x ∈ range (rows (5 * v + 1)), rr v x / R ^ x + ms v * (dd v / R) ^ rows (5 * v + 1) / (1 - dd v / R))
    simp +contextual only [coeff_mkPoly, ← mem_range, if_true] at hy
    --> hy : ‖↑y - ∑ x ∈ range (rows (5 * v + 1)), ∑ x_1 ∈ range (lg (5 * v + 1) x), ↑(cf (5 * v + 1) x x_1) / (↑x_1 + 1) * …‖ ≤ …
    rw [← Real.norm_eq_abs, ← Complex.norm_real]
    --> ⊢ ‖↑(y - …)‖ ≤ …
    push_cast
    --> ⊢ ‖↑y - ∑ x ∈ range (rows (5 * v + 1)), ∑ x_1 ∈ range (lg (5 * v + 1) x), ↑(cf (5 * v + 1) x x_1) / (↑x_1 + 1) * ↑(readVal.PA (fun n => cf0 (5 * v + 3) n) (x_1 + 1) x)‖ ≤ …
    exact hy

end MC.Enc

end
end

section -- Cx.Grid


/-! Bounding a polynomial on a disc by a grid on the circle, with an error of second order. -/

noncomputable section
namespace MC.Cx
open Finset Complex
open scoped Real ComplexConjugate

/-- A continuous midpoint convex function is largest at an end. -/
theorem le_ends {f : ℝ → ℝ} (c : Continuous f) (m : ∀ t h, 2 * f t ≤ f (t + h) + f (t - h)) {a b t}
    (ht : t ∈ Set.Icc a b) : f t ≤ f a ∨ f t ≤ f b := by
  obtain ⟨x, ⟨l, r⟩, top⟩ := isCompact_Icc.exists_isMaxOn ⟨t, ht⟩ c.continuousOn
  --> x : ℝ;  top : IsMaxOn f (Set.Icc a b) x;  l : a ≤ x;  r : x ≤ b
  rw [isMaxOn_iff] at top
  --> top : ∀ x_1 ∈ Set.Icc a b, f x_1 ≤ f x
  have key (y) (hy : x + (x - y) ∈ Set.Icc a b) : f t ≤ f y := by
    linarith [sub_sub_cancel x y ▸ m x (x - y), top _ hy, top _ ht]
  refine (le_total (x + x) (a + b)).imp ?_ ?_ <;> exact fun _ => key _ ⟨by linarith, by linarith⟩

theorem exists_grid {f : ℝ → ℝ} {C a : ℝ} (c : Continuous f) (m : ∀ t h, 2 * f t ≤ f (t + h) + f (t - h) + C * h ^ 2)
    (hC : 0 ≤ C) (ha : 0 < a) (t) : ∃ k : ℤ, f t ≤ f (k * (2 * a)) + C * (a ^ 2 / 2) := by
  obtain ⟨k, hk, -⟩ := existsUnique_zsmul_near_of_pos (mul_pos two_pos ha) t
  --> k : ℤ;  hk : k • (2 * a) ≤ t ∧ t < (k + 1) • (2 * a)
  simp only [zsmul_eq_mul, Int.cast_add, Int.cast_one] at hk
  --> hk : ↑k * (2 * a) ≤ t ∧ t < (↑k + 1) * (2 * a)
  have := mul_nonneg hC (sq_nonneg (t - (2 * k + 1) * a))
  --> this : 0 ≤ C * (t - (2 * ↑k + 1) * a) ^ 2
  obtain h | h := le_ends (f := fun t => f t + C * (t - (2 * k + 1) * a) ^ 2 / 2) (by fun_prop)
    (fun t h => by linarith [m t h]) ⟨hk.1, hk.2.le⟩
  --> h : f t + C * (t - (2 * ↑k + 1) * a) ^ 2 / 2 ≤ f (↑k * (2 * a)) + C * (↑k * (2 * a) - (2 * ↑k + 1) * a) ^ 2 / 2
  exacts [⟨k, by linarith⟩, ⟨k + 1, by push_cast; /-> h : … ≤ f ((↑k + 1) * (2 * a)) + C * ((↑k + 1) * (2 * a) - (2 * ↑k + 1) * a) ^ 2 / 2  ⊢ f t ≤ f ((↑k + 1) * (2 * a)) + C * (a ^ 2 / 2) -/ linarith⟩]

def cis (t : ℝ) : ℂ := exp (t * I)

theorem norm_cis (t) : ‖cis t‖ = 1 := norm_exp_ofReal_mul_I t
theorem cis_re (t) : (cis t).re = t.cos := exp_ofReal_mul_I_re t
theorem cis_im (t) : (cis t).im = t.sin := exp_ofReal_mul_I_im t
theorem cis_add (t u) : cis (t + u) = cis t * cis u := by simp [cis, add_mul, exp_add]
theorem cis_pow (t) (j : ℕ) : cis t ^ j = cis (j * t) := by simp [cis, mul_assoc, exp_nat_mul]
theorem cis_neg (t) : cis (-t) = conj (cis t) := by simp [Complex.ext_iff, cis_re, cis_im]
theorem cis_periodic : cis.Periodic (2 * π) := by simp [Complex.ext_iff, cis_re, cis_im]

/-- `C` bounds the second differences of `f z / z` along the circle of radius `r`. -/
structure Bend (f : ℂ → ℂ) (r C : ℝ) : Prop where
  diff : Differentiable ℂ f
  le : ∀ z, ‖z‖ = r → ∀ h, ‖f (z * cis h) * cis (-h) + f (z * cis (-h)) * cis h - f z * 2‖ ≤ C * h ^ 2

namespace Bend
variable {f : ℂ → ℂ} {r C A : ℝ} {a z : ℂ}

theorem monomial (e : ‖a‖ = A) (j : ℕ) : Bend (a * · ^ j) r ((j - 1) ^ 2 * (A * r ^ j)) := by
  refine ⟨by fun_prop, fun z hz h => ?_⟩
  --> z : ℂ;  hz : ‖z‖ = r;  h : ℝ
  --> ⊢ ‖a * (z * cis h) ^ j * cis (-h) + a * (z * cis (-h)) ^ j * cis h - a * z ^ j * 2‖ ≤ (↑j - 1) ^ 2 * (A * r ^ j) * h ^ 2
  have key (t) : ‖cis t + cis (-t) - 2‖ ≤ t ^ 2 := by
    rw [show cis t + cis (-t) - 2 = (t.cos + t.cos - 2 : ℝ) by simp [Complex.ext_iff, cis_re, cis_im, -ofReal_cos], norm_real]
    --> ⊢ ‖Real.cos t + Real.cos t - 2‖ ≤ t ^ 2
    exact abs_le.2 ⟨by linarith [@Real.one_sub_sq_div_two_le_cos t], by linarith [t.cos_le_one, sq_nonneg t]⟩
  convert norm_mul_le_of_le (key (j * h + -h)) (le_refl ‖a * z ^ j‖) using 1
  --> ⊢ … = ‖(cis (↑j * h + -h) + cis (-(↑j * h + -h)) - 2) * (a * z ^ j)‖
  · simp only [neg_add, neg_neg, cis_add, ← mul_neg, ← cis_pow]
    --> ⊢ … = ‖(cis h ^ j * cis (-h) + cis (-h) ^ j * cis h - 2) * (a * z ^ j)‖
    exact congrArg norm (by ring)
  --> ⊢ (↑j - 1) ^ 2 * (A * r ^ j) * h ^ 2 = (↑j * h + -h) ^ 2 * ‖a * z ^ j‖
  · rw [norm_mul, norm_pow, hz, e]
    --> ⊢ (↑j - 1) ^ 2 * (A * r ^ j) * h ^ 2 = (↑j * h + -h) ^ 2 * (A * r ^ j)
    ring

protected theorem sum {s : Finset ℕ} {f : ℕ → ℂ → ℂ} {C : ℕ → ℝ} (b : ∀ i, Bend (f i) r (C i)) :
    Bend (∑ i ∈ s, f i ·) r (∑ i ∈ s, C i) :=
  ⟨.fun_sum fun i _ => (b i).diff, fun z hz h => by
    --> ⊢ ‖(∑ i ∈ s, f i (z * cis h)) * cis (-h) + (∑ i ∈ s, f i (z * cis (-h))) * cis h - (∑ i ∈ s, f i z) * 2‖ ≤ (∑ i ∈ s, C i) * h ^ 2
    simp only [sum_mul, ← sum_add_distrib, ← sum_sub_distrib]
    --> ⊢ ‖∑ x ∈ s, (f x (z * cis h) * cis (-h) + f x (z * cis (-h)) * cis h - f x z * 2)‖ ≤ ∑ i ∈ s, C i * h ^ 2
    exact norm_sum_le_of_le _ fun i _ => (b i).le z hz h⟩

theorem mul_const (b : Bend f r C) (e : ‖a‖ ≤ A) : Bend (f · * a) r (C * A) :=
  ⟨b.diff.mul_const a, fun z hz h => by
    --> ⊢ ‖f (z * cis h) * a * cis (-h) + f (z * cis (-h)) * a * cis h - f z * a * 2‖ ≤ C * A * h ^ 2
    grw [mul_right_comm C, ← norm_mul_le_of_le (b.le z hz h) e]
    --> ⊢ … ≤ ‖(f (z * cis h) * cis (-h) + f (z * cis (-h)) * cis h - f z * 2) * a‖
    exact (congrArg norm (by ring)).le⟩

theorem grid (b : Bend f r C) (hz : ‖z‖ ≤ r) (q M : ℕ) (e : q * M = 128) :
    ∃ k < M, ‖f z‖ ≤ ‖f (r * cis (π * (q * k : ℕ) / 64))‖ + C * (q ^ 2 * ((π / 128) ^ 2 / 2)) := by
  have hr := (norm_nonneg z).trans hz
  --> hr : 0 ≤ r
  obtain ⟨y, hy, l⟩ : ∃ y, ‖y‖ = r ∧ ‖f z‖ ≤ ‖f y‖ := by
    obtain rfl | p := hr.eq_or_lt
    --> b : Bend f 0 C;  hz : ‖z‖ ≤ 0;  hr : 0 ≤ 0  ⊢ ∃ y, ‖y‖ = 0 ∧ ‖f z‖ ≤ ‖f y‖
    · exact ⟨z, hz.antisymm (norm_nonneg z), le_rfl⟩
    --> p : 0 < r
    obtain ⟨y, hy, l⟩ := exists_mem_frontier_isMaxOn_norm Metric.isBounded_ball ⟨0, Metric.mem_ball_self p⟩ b.diff.diffContOnCl
    --> y : ℂ;  hy : y ∈ frontier (Metric.ball 0 r);  l : IsMaxOn (norm ∘ f) (closure (Metric.ball 0 r)) y
    exact ⟨y, by simpa [frontier_ball _ p.ne'] using hy, l (by simpa [closure_ball _ p.ne'])⟩
  have on (t) := b.le (r * cis t) (by simpa [norm_cis])
  --> on : ∀ (t h : ℝ), ‖f (↑r * cis t * cis h) * cis (-h) + f (↑r * cis t * cis (-h)) * cis h - f (↑r * cis t) * 2‖ ≤ C * h ^ 2
  obtain ⟨hq, hM⟩ := CanonicallyOrderedAdd.mul_pos.1 (show 0 < q * M by omega)
  --> hq : 0 < q;  hM : 0 < M
  obtain ⟨k, hk⟩ := exists_grid (f := fun t => ‖f (r * cis t)‖) (a := q * (π / 128)) (C := C)
    (b.diff.continuous.norm.comp' (by unfold cis; fun_prop)) (fun t h => by
      --> t h : ℝ  ⊢ 2 * ‖f (↑r * cis t)‖ ≤ ‖f (↑r * cis (t + h))‖ + ‖f (↑r * cis (t - h))‖ + C * h ^ 2
      have := norm_le_norm_add_const_of_dist_le ((dist_eq_norm' ..).trans_le (on t h))
      --> this : ‖f (↑r * cis t) * 2‖ ≤ ‖f (↑r * cis t * cis h) * cis (-h) + f (↑r * cis t * cis (-h)) * cis h‖ + C * h ^ 2
      grw [norm_add_le] at this
      --> this : ‖f (↑r * cis t) * 2‖ ≤ ‖f (↑r * cis t * cis h) * cis (-h)‖ + ‖f (↑r * cis t * cis (-h)) * cis h‖ + C * h ^ 2
      simpa [norm_cis, sub_eq_add_neg, cis_add, mul_assoc, mul_comm (2 : ℝ)] using this)
    (by simpa using (norm_nonneg _).trans (on 0 1)) (by positivity) (arg y)
  --> k : ℤ
  --> hk : ‖f (↑r * cis y.arg)‖ ≤ ‖f (↑r * cis (↑k * (2 * (↑q * (π / 128)))))‖ + C * ((↑q * (π / 128)) ^ 2 / 2)
  obtain ⟨n, hn⟩ := Int.eq_ofNat_of_zero_le (k.emod_nonneg (b := M) (by omega))
  --> n : ℕ;  hn : k % ↑M = ↑n
  refine ⟨n, Int.ofNat_lt.1 (hn ▸ k.emod_lt_of_pos (by omega)), l.trans ?_⟩
  --> ⊢ ‖f y‖ ≤ ‖f (↑r * cis (π * ↑(q * n) / 64))‖ + C * (↑q ^ 2 * ((π / 128) ^ 2 / 2))
  rw [← cis_periodic.int_mul (k / M)]
  --> ⊢ ‖f y‖ ≤ ‖f (↑r * cis (π * ↑(q * n) / 64 + ↑(k / ↑M) * (2 * π)))‖ + C * (↑q ^ 2 * ((π / 128) ^ 2 / 2))
  rw [show r * cis (arg y) = y by simp [cis, ← hy], ← k.emod_add_mul_ediv M, hn] at hk
  --> hk : ‖f y‖ ≤ ‖f (↑r * cis (↑(↑n + ↑M * (k / ↑M)) * (2 * (↑q * (π / 128)))))‖ + C * ((↑q * (π / 128)) ^ 2 / 2)
  rify at e
  --> e : ↑q * ↑M = 128
  refine hk.trans_eq (congrArg₂ (fun t x => ‖f (r * cis t)‖ + x) ?_ (by ring))
  --> ⊢ ↑(↑n + ↑M * (k / ↑M)) * (2 * (↑q * (π / 128))) = π * ↑(q * n) / 64 + ↑(k / ↑M) * (2 * π)
  push_cast
  --> ⊢ (↑n + ↑M * ↑(k / ↑M)) * (2 * (↑q * (π / 128))) = π * (↑q * ↑n) / 64 + ↑(k / ↑M) * (2 * π)
  linear_combination π / 64 * (k / M : ℤ) * e

end Bend

theorem circle_le (x y : ℕ → ℝ) {z : ℂ} {r : ℝ} (hz : ‖z‖ ≤ r) (n q M : ℕ) (e : q * M = 128) :
    ∃ k < M, ‖∑ i ∈ range n, ⟨x i, y i⟩ * z ^ i‖ ≤
      ‖∑ i ∈ range n, ⟨x i * r ^ i, y i * r ^ i⟩ * cis (i * (π * (q * k : ℕ) / 64))‖ +
      (∑ i ∈ range n, (i - 1) ^ 2 * ‖(⟨x i * r ^ i, y i * r ^ i⟩ : ℂ)‖) * (q ^ 2 * ((π / 128) ^ 2 / 2)) := by
  have (x y r : ℝ) : (⟨x * r, y * r⟩ : ℂ) = ⟨x, y⟩ * r := by simp [Complex.ext_iff]
  simpa only [this, ← cis_pow, mul_assoc, ofReal_pow, ← mul_pow, norm_mul, norm_pow,
    Complex.norm_of_nonneg ((norm_nonneg z).trans hz)] using (Bend.sum fun i => .monomial rfl i).grid hz q M e

end MC.Cx

end
end

section -- Enc.Tube



/-! TUBES.md. The names that `extract_lets` introduces are those of gen/tube.py. -/

noncomputable section
namespace MC.Enc.Tube
open Finset Cx
open Numerics hiding rho T
open scoped Real ComplexConjugate

seal keptDegree cells

variable {w z : ℂ} {r R b x y : ℝ} {p s v k : ℕ}

theorem holds {P : Prop} [Decidable P] (h : (if P then 1 else 0) = 1) : P := by simpa using h

theorem polyAt_eq (p w z) : polyAt p w z = ∑ i ∈ range (rows p), ev (lg p i) (cf p i) w * z ^ i := by
  simp only [slice_eval (polyOf_high p), coeff_polyOf, aeval_mkPoly]

theorem polyAt_conj (p w z) : polyAt p (conj w) (conj z) = conj (polyAt p w z) := by simp [polyAt_eq, ev]

theorem circle (x y : ℕ → ℝ) (hz : ‖z‖ ≤ r) (n q M : ℕ) (e : q * M = 128) : ∃ k < M, ‖∑ i ∈ range n, ⟨x i, y i⟩ * z ^ i‖ ≤
    hyp (∑ i ∈ range n, (x i * r ^ i * turnX (q * k) i - y i * r ^ i * turnY (q * k) i))
      (∑ i ∈ range n, (x i * r ^ i * turnY (q * k) i + y i * r ^ i * turnX (q * k) i)) +
    (∑ i ∈ range n, bend i * hyp (x i * r ^ i) (y i * r ^ i)) * (q ^ 2 * bendFine) := by
  refine (circle_le x y hz n q M e).imp fun k => .imp_right (·.trans_eq ?_)
  --> k : ℕ
  --> x✝ : ‖∑ i ∈ range n, { re := x i, im := y i } * z ^ i‖ ≤ ‖∑ i ∈ range n, { re := x i * r ^ i, im := y i * r ^ i } * cis (↑i * (π * ↑(q * k) / 64))‖ + (∑ i ∈ range n, (↑i - 1) ^ 2 * ‖{ re := x i * r ^ i, im := y i * r ^ i }‖) * (↑q ^ 2 * ((π / 128) ^ 2 / 2))
  --> ⊢ ‖∑ i ∈ range n, { re := x i * r ^ i, im := y i * r ^ i } * cis (↑i * (π * ↑(q * k) / 64))‖ + (∑ i ∈ range n, (↑i - 1) ^ 2 * ‖{ re := x i * r ^ i, im := y i * r ^ i }‖) * (↑q ^ 2 * ((π / 128) ^ 2 / 2)) = …
  simp [hyp, Complex.norm_def, Complex.normSq_apply, cis_re, cis_im, turnX, turnY, bend, bendFine]

theorem mapsPoint_ok (h : mapsPoint p r k R b = 1) (hz : ‖z‖ ≤ R) : ‖polyAt p (r * cis (π * k / 64)) z‖ < b := by
  have e (L a) : ev L a (r * cis (π * k / 64)) =
      ⟨∑ j ∈ range L, a j * (r ^ j * turnX k j), ∑ j ∈ range L, a j * (r ^ j * turnY k j)⟩ := by
    simp [Complex.ext_iff, ev, mul_pow, cis_pow, ← Complex.ofReal_pow, cis_re, cis_im, turnX, turnY]
  simp only [polyAt_eq, e]
  --> ⊢ ‖∑ x ∈ range (rows p), { re := ∑ j ∈ range (lg p x), cf p x j * (r ^ j * turnX k j), im := ∑ j ∈ range (lg p x), cf p x j * (r ^ j * turnY k j) } * z ^ x‖ < b
  obtain h | h := holds h
  --> h : ∑ i ∈ range (rows p), hyp ((fun i => (∑ j ∈ range (lg p i), cf p i j * (fun j => r ^ j * turnX k j) j) * R ^ i) i) ((fun i => (∑ j ∈ range (lg p i), cf p i j * (fun j => r ^ j * turnY k j) j) * R ^ i) i) < b
  · refine (norm_sum_le_of_le _ fun i _ => ?_).trans_lt h
    --> i : ℕ;  x✝ : i ∈ range (rows p)
    --> ⊢ ‖{ re := ∑ j ∈ range (lg p i), cf p i j * (r ^ j * turnX k j), im := ∑ j ∈ range (lg p i), cf p i j * (r ^ j * turnY k j) } * z ^ i‖ ≤ hyp ((fun i => (∑ j ∈ range (lg p i), cf p i j * (fun j => r ^ j * turnX k j) j) * R ^ i) i) ((fun i => (∑ j ∈ range (lg p i), cf p i j * (fun j => r ^ j * turnY k j) j) * R ^ i) i)
    grw [norm_mul, norm_pow, hz, (R ^ i).le_norm_self, ← Complex.norm_real, ← norm_mul]
    --> ⊢ ‖… * ↑(R ^ i)‖ ≤ …
    exact (congrArg norm (a₂ := Complex.mk _ _) (by simp [Complex.ext_iff, -Complex.ofReal_pow])).le
  · refine (circle _ _ hz _ 1 128 rfl).elim fun m ⟨hm, l⟩ => l.trans_lt ?_
    --> m : ℕ;  hm : m < 128  ⊢ (long)
    simpa only [Nat.cast_one, one_pow, one_mul] using h m hm

theorem mapsDisc_ok (h : mapsDisc p r R b = 1) (w z) (hw : ‖w‖ ≤ r) (hz : ‖z‖ ≤ R) : ‖polyAt p w z‖ < b := by
  obtain ⟨k, hk, l⟩ := (Bend.sum (s := range (rows p)) fun i => (Bend.sum (s := range (lg p i)) fun j =>
    .monomial (Complex.norm_real (cf p i j)) j).mul_const (show ‖z ^ i‖ ≤ R ^ i by grw [norm_pow, hz])).grid hw 1 128 rfl
  --> k : ℕ;  hk : k < 128
  --> l : ‖∑ i ∈ range (rows p), (∑ i_1 ∈ range (lg p i), ↑(cf p i i_1) * w ^ i_1) * z ^ i‖ ≤ ‖∑ i ∈ range (rows p), (∑ i_1 ∈ range (lg p i), ↑(cf p i i_1) * (↑r * cis (π * ↑(1 * k) / 64)) ^ i_1) * z ^ i‖ + (∑ i ∈ range (rows p), (∑ i_1 ∈ range (lg p i), (↑i_1 - 1) ^ 2 * (‖cf p i i_1‖ * r ^ i_1)) * R ^ i) * (↑1 ^ 2 * ((π / 128) ^ 2 / 2))
  simp only [← ev.eq_1, ← polyAt_eq, Nat.cast_one, one_pow, one_mul] at l
  --> l : ‖polyAt p w z‖ ≤ ‖polyAt p (↑r * cis (π * ↑k / 64)) z‖ + … * ((π / 128) ^ 2 / 2)
  refine l.trans_lt (add_lt_of_lt_sub_right ((lt_or_ge k 65).elim (fun c => mapsPoint_ok (holds h k c) hz) fun c => ?_))
  --> c : 65 ≤ k
  --> ⊢ ‖polyAt p (↑r * cis (π * ↑k / 64)) z‖ < b - (∑ i ∈ range (rows p), (∑ i_1 ∈ range (lg p i), (↑i_1 - 1) ^ 2 * (‖cf p i i_1‖ * r ^ i_1)) * R ^ i) * ((π / 128) ^ 2 / 2)
  refine lt_of_eq_of_lt ?_ (mapsPoint_ok (z := conj z) (holds h (128 - k) (by omega)) (by simpa))
  --> ⊢ ‖polyAt p (↑r * cis (π * ↑k / 64)) z‖ = ‖polyAt p (↑r * cis (π * ↑(128 - k) / 64)) ((starRingEnd ℂ) z)‖
  rw [← Complex.norm_conj, ← polyAt_conj, map_mul, Complex.conj_ofReal, ← cis_neg, ← cis_periodic, Nat.cast_sub hk.le]
  --> ⊢ ‖polyAt p (↑r * cis (-(π * ↑k / 64) + 2 * π)) ((starRingEnd ℂ) z)‖ = ‖polyAt p (↑r * cis (π * (↑128 - ↑k) / 64)) ((starRingEnd ℂ) z)‖
  congr 4
  --> ⊢ -(π * ↑k / 64) + 2 * π = π * (↑128 - ↑k) / 64
  ring

def up (w : ℂ) : ℂ := ⟨w.re, |w.im|⟩

theorem norm_up (w) : ‖up w‖ = ‖w‖ := by simp [up, Complex.norm_eq_sqrt_sq_add_sq]

theorem up_conj (w) : up (conj w) = up w := by simp [up]

theorem up_sub (w z) : ‖up w - up z‖ ≤ ‖w - z‖ :=
  Real.sqrt_le_sqrt (add_le_add le_rfl (abs_le_iff_mul_self_le.1 (abs_abs_sub_abs_le ..)))

abbrev mid (s : ℕ) : ℂ := ⟨cellX s, cellY s⟩

abbrev On (s : ℕ) (w : ℂ) : Prop := ‖w - mid s‖ ≤ cellR s

theorem cover (h : ∀ i < 1024, ∀ j < 512, cellHas (cellOf i j) ((i + 0.5) / 512 - 1) ((j + 0.5) / 512) = 1) (w : ℂ)
    (hw : ‖w‖ < 1) : ∃ s < cells, On s (up w) ∧ cellGap s ≤ ‖w‖ := by
  have pixel (n : ℕ) (x : ℝ) (h0 : 0 ≤ x) (h1 : x < n) : ∃ i < n, 0 ≤ (x - i) * (i + 1 - x) :=
    ⟨_, (Nat.floor_lt h0).2 h1, mul_nonneg (sub_nonneg.2 (Nat.floor_le h0)) (sub_nonneg.2 (Nat.lt_floor_add_one x).le)⟩
  obtain ⟨a, b⟩ := abs_lt.1 (w.abs_re_le_norm.trans_lt hw)
  --> a : -1 < w.re;  b : w.re < 1
  obtain ⟨i, hi, ei⟩ := pixel 1024 (512 * (w.re + 1)) (by linarith) (by push_cast; /-> ⊢ 512 * (w.re + 1) < 1024 -/ linarith)
  --> i : ℕ;  hi : i < 1024;  ei : 0 ≤ (512 * (w.re + 1) - ↑i) * (↑i + 1 - 512 * (w.re + 1))
  obtain ⟨j, hj, ej⟩ := pixel 512 (512 * |w.im|) (by positivity) (by push_cast; /-> ⊢ 512 * |w.im| < 512 -/ linarith [w.abs_im_le_norm])
  --> j : ℕ;  hj : j < 512;  ej : 0 ≤ (512 * |w.im| - ↑j) * (↑j + 1 - 512 * |w.im|)
  let q : ℂ := ⟨(i + 0.5) / 512 - 1, (j + 0.5) / 512⟩
  obtain ⟨hs, h1 : ‖q - mid _‖ + _ ≤ _, h2 : _ ≤ ‖q‖⟩ := holds (h i hi j hj)
  --> hs : cellOf i j < cells;  h1 : ‖q - mid (cellOf i j)‖ + 13812e-7 ≤ cellR (cellOf i j)
  --> h2 : cellGap (cellOf i j) + 13812e-7 ≤ ‖q‖
  have : ‖up w - q‖ ≤ 0.0013812 := Real.sqrt_le_iff.2 ⟨by norm_num, by
    --> ⊢ Complex.normSq (up w - q) ≤ 13812e-7 ^ 2
    simp only [Complex.normSq_apply, Complex.sub_re, Complex.sub_im, up, q]
    --> ⊢ (w.re - ((↑i + 0.5) / 512 - 1)) * (w.re - ((↑i + 0.5) / 512 - 1)) + (|w.im| - (↑j + 0.5) / 512) * (|w.im| - (↑j + 0.5) / 512) ≤ 13812e-7 ^ 2
    linarith⟩
  exact ⟨_, hs, (norm_sub_le_norm_sub_add_norm_sub _ q _).trans (by linarith), by linarith [norm_le_insert (up w) q, norm_up w]⟩

theorem ev_mid (L a s) : ev L a (mid s) = ⟨∑ j ∈ range L, a j * cellPow s j 0, ∑ j ∈ range L, a j * cellPow s j 1⟩ := by
  have (j : ℕ) : mid s ^ j = ⟨cellPow s j 0, cellPow s j 1⟩ := by
    induction j <;> simp [Complex.ext_iff, pow_succ, cellPow.eq_def s 0, cellPow.eq_def s (_ + 1), *]
  simp [Complex.ext_iff, ev, this]

theorem On.near (h : On s w) (L a) : ‖ev L a w - ev L a (mid s)‖ ≤ ∑ j ∈ range L, |a j| * cellErr s j := by
  simp only [ev, ← sum_sub_distrib, ← mul_sub]
  --> ⊢ ‖∑ x ∈ range L, ↑(a x) * (w ^ x - mid s ^ x)‖ ≤ ∑ j ∈ range L, |a j| * cellErr s j
  refine norm_sum_le_of_le _ fun j hj => norm_mul_le_of_le (Complex.norm_real _).le (?_ : _ ≤ (‖mid s‖ + cellR s) ^ j - ‖mid s‖ ^ j)
  --> j : ℕ;  hj : j ∈ range L  ⊢ ‖w ^ j - mid s ^ j‖ ≤ (‖mid s‖ + cellR s) ^ j - ‖mid s‖ ^ j
  clear hj
  induction j with
  --> ⊢ ‖w ^ 0 - mid s ^ 0‖ ≤ (‖mid s‖ + cellR s) ^ 0 - ‖mid s‖ ^ 0
  | zero => simp
  | succ j ih =>
    --> ih : ‖w ^ j - mid s ^ j‖ ≤ (‖mid s‖ + cellR s) ^ j - ‖mid s‖ ^ j
    --> ⊢ ‖w ^ (j + 1) - mid s ^ (j + 1)‖ ≤ (‖mid s‖ + cellR s) ^ (j + 1) - ‖mid s‖ ^ (j + 1)
    convert norm_add_le_of_le (norm_mul_le_of_le ih (norm_le_norm_add_const_of_dist_le ((dist_eq_norm ..).trans_le h)))
      (norm_mul_le_of_le (norm_pow_le (mid s) j) h) using 1
    --> ⊢ ‖w ^ (j + 1) - mid s ^ (j + 1)‖ = ‖(w ^ j - mid s ^ j) * w + mid s ^ j * (w - mid s)‖
    exacts [congrArg norm (by ring), by ring]

theorem On.le (h : On s w) (L a) : ‖ev L a w‖ ≤ ‖ev L a (mid s)‖ + ∑ j ∈ range L, |a j| * cellErr s j := by
  grw [← h.near, ← norm_le_insert']

theorem rank_mono (k) (h : x ≤ y) : Numerics.rank x k ≤ Numerics.rank y k := by
  have lt (k) : ∀ x, Numerics.rank x k < 2 ^ k := by
    induction k <;> intro x <;> rw [Numerics.rank] <;> grind
  induction k generalizing x y with
  --> ⊢ rank x 0 ≤ rank y 0
  | zero => simp [Numerics.rank.eq_def _ 0]
  | succ k ih =>
    --> ih : ∀ {x y : ℝ}, x ≤ y → rank x k ≤ rank y k  ⊢ rank x (k + 1) ≤ rank y (k + 1)
    rw [Numerics.rank, Numerics.rank.eq_def y]
    --> ⊢ (if k + 1 = 0 then 0 else if x < 0 then rank (2 * x + 1) (k + 1 - 1) else 2 ^ (k + 1 - 1) + rank (2 * x - 1) (k + 1 - 1)) ≤ if k + 1 = 0 then 0 else if y < 0 then rank (2 * y + 1) (k + 1 - 1) else 2 ^ (k + 1 - 1) + rank (2 * y - 1) (k + 1 - 1)
    have (c : ℝ) := @ih (2 * x + c) (2 * y + c) (by linarith)
    --> this : ∀ (c : ℝ), rank (2 * x + c) k ≤ rank (2 * y + c) k
    grind [this 1, this (-1)]

theorem rank_meet (h : |x - y| ≤ r + R) :
    Numerics.rank (x - r) 8 ≤ Numerics.rank (y + R) 8 ∧ Numerics.rank (y - R) 8 ≤ Numerics.rank (x + r) 8 := by
  constructor <;> exact rank_mono 8 (by linarith [abs_le.1 h])

abbrev kept (v c i : ℕ) : ℂ → ℂ := ev (keptLen v c i) (keptCf v c i)

theorem kept_ok (hw : ‖w‖ ≤ Numerics.rho v) (hz : ‖z‖ ≤ dd (v2 + v)) (c) :
    ‖polyAt (keptPoly v c) w z - ∑ i ∈ range (keptDegree v c + 1), kept v c i w * z ^ i‖ ≤ keptRest v c := by
  rw [sum_congr_of_eq_on_inter (s₂ := range (rows (keptPoly v c))) (by simp +contextual [ev, keptLen, lg_high])
    (fun i _ h => by simp [ev, keptLen, mt mem_range_succ_iff.2 h]) fun _ _ _ => rfl, polyAt_eq, ← sum_sub_distrib]
  --> ⊢ ‖∑ x ∈ range (rows (keptPoly v c)), (ev (lg (keptPoly v c) x) (cf (keptPoly v c) x) w * z ^ x - kept v c x w * z ^ x)‖ ≤ keptRest v c
  refine norm_sum_le_of_le _ fun i _ => ?_
  --> i : ℕ;  x✝ : i ∈ range (rows (keptPoly v c))
  --> ⊢ ‖ev (lg (keptPoly v c) i) (cf (keptPoly v c) i) w * z ^ i - kept v c i w * z ^ i‖ ≤ (∑ j ∈ range (lg (keptPoly v c) i - keptLen v c i), |cf (keptPoly v c) i (keptLen v c i + j)| * Numerics.rho v ^ (keptLen v c i + j)) * dd (v2 + v) ^ i
  rw [← sub_mul, show kept v c i w = _ from ev_pad le_rfl, ev, ev, ← Nat.add_sub_of_le (show keptLen v c i ≤ _ from min_le_right ..),
    sum_range_add, add_sub_cancel_left, Nat.add_sub_cancel_left]
  --> ⊢ ‖(∑ x ∈ …, ↑(cf (keptPoly v c) i (keptLen v c i + x)) * w ^ (keptLen v c i + x)) * z ^ i‖ ≤ (∑ j ∈ range (lg (keptPoly v c) i - keptLen v c i), …) * dd (v2 + v) ^ i
  exact norm_mul_le_of_le (norm_sum_le_of_le _ fun _ _ => norm_term_le hw _ _) (by grw [norm_pow, hz])

theorem tubeKind_ok {t} (hw : ‖w‖ ≤ Numerics.rho v) (hs : On s (up w)) (hz : ‖z‖ ≤ dd (v2 + v)) (ht : t < cells)
    (hW : On t (up (polyAt (keptPoly v 0) w z))) (hD : ‖z‖ ≤ tube v t) : ‖polyAt (keptPoly v 1) w z‖ ≤ tubeKind v s := by
  wlog im : 0 ≤ w.im generalizing w z
  --> this : ∀ {w z : ℂ}, ‖w‖ ≤ Numerics.rho v → On s (up w) → ‖z‖ ≤ dd (v2 + v) → On t (up (polyAt (keptPoly v 0) w z)) → ‖z‖ ≤ tube v t → 0 ≤ w.im → ‖polyAt (keptPoly v 1) w z‖ ≤ tubeKind v s
  --> im : ¬0 ≤ w.im
  · specialize @this (conj w) (conj z)
    --> this : ‖(starRingEnd ℂ) w‖ ≤ Numerics.rho v → On s (up ((starRingEnd ℂ) w)) → ‖(starRingEnd ℂ) z‖ ≤ dd (v2 + v) → On t (up (polyAt (keptPoly v 0) ((starRingEnd ℂ) w) ((starRingEnd ℂ) z))) → ‖(starRingEnd ℂ) z‖ ≤ tube v t → 0 ≤ ((starRingEnd ℂ) w).im → ‖polyAt (keptPoly v 1) ((starRingEnd ℂ) w) ((starRingEnd ℂ) z)‖ ≤ tubeKind v s
    simp only [polyAt_conj, up_conj, Complex.norm_conj] at this
    --> this : ‖w‖ ≤ Numerics.rho v → On s (up w) → ‖z‖ ≤ dd (v2 + v) → On t (up (polyAt (keptPoly v 0) w z)) → ‖z‖ ≤ tube v t → 0 ≤ ((starRingEnd ℂ) w).im → ‖polyAt (keptPoly v 1) w z‖ ≤ tubeKind v s
    exact this hw hs hz hW hD (by simpa using le_of_not_ge im)
  --> im : 0 ≤ w.im
  rw [up, abs_of_nonneg im, Complex.eta] at hs
  --> hs : On s w
  delta tubeKind
  extract_lets -merge x y e slope h x0 x1 y0 y1 wider r n f «at»
  --> x y e slope h : ℝ;  x0 x1 y0 y1 : ℕ;  wider : ℕ → ℕ → ℕ;  r : ℝ;  n : ℕ;  f : ℕ → ℕ → ℝ;  at : ℕ → ℝ
  --> ⊢ ‖polyAt (keptPoly v 1) w z‖ ≤ tubeKind.top «at» 16 + (∑ i ∈ range n, bend i * hyp (f i 0) (f i 1)) * (64 * bendFine) + (∑ i ∈ range n, keptErr v 1 i s * r ^ i + keptRest v 1)
  have row (i : ℕ) : ‖kept v 0 i w‖ ≤ hyp (keptAt v 0 i s 0) (keptAt v 0 i s 1) + keptErr v 0 i s :=
    (hs.le _ _).trans_eq (by rw [ev_mid]; /-> i : ℕ  ⊢ ‖{ re := ∑ j ∈ range (keptLen v 0 i), keptCf v 0 i j * cellPow s j 0, im := ∑ j ∈ range (keptLen v 0 i), keptCf v 0 i j * cellPow s j 1 }‖ + ∑ j ∈ range (keptLen v 0 i), |keptCf v 0 i j| * cellErr s j = hyp (keptAt v 0 i s 0) (keptAt v 0 i s 1) + keptErr v 0 i s -/ rfl)
  have s0 : 0 ≤ slope := sum_nonneg fun i _ =>
    mul_nonneg ((norm_nonneg _).trans (row _)) (pow_nonneg ((norm_nonneg _).trans hz) _)
  have a : ‖∑ i ∈ range (keptDegree v 0), kept v 0 (i + 1) w * z ^ (i + 1)‖ ≤ slope * ‖z‖ := by
    simp only [pow_succ, ← mul_assoc, ← sum_mul]
    --> ⊢ ‖(∑ i ∈ range (keptDegree v 0), kept v 0 (i + 1) w * z ^ i) * z‖ ≤ slope * ‖z‖
    exact norm_mul_le_of_le (norm_sum_le_of_le _ fun i _ => norm_mul_le_of_le (row _) (by grw [norm_pow, hz])) le_rfl
  have b : ‖up (kept v 0 0 (mid s)) - mid t‖ ≤ e + slope * ‖z‖ + cellR t := by
    grw [norm_sub_le_norm_sub_add_norm_sub _ (up (polyAt (keptPoly v 0) w z)), up_sub, norm_sub_rev]
    --> ⊢ ‖polyAt (keptPoly v 0) w z - kept v 0 0 (mid s)‖ + ‖up (polyAt (keptPoly v 0) w z) - mid t‖ ≤ e + slope * ‖z‖ + cellR t
    refine add_le_add (le_of_eq_of_le ?_ (norm_add_le_of_le (norm_add_le_of_le (hs.near _ _) (kept_ok hw hz 0)) a)) hW
    --> ⊢ … = ‖ev (keptLen v 0 0) (keptCf v 0 0) w - ev (keptLen v 0 0) (keptCf v 0 0) (mid s) + (polyAt (keptPoly v 0) w z - ∑ i ∈ range (keptDegree v 0 + 1), kept v 0 i w * z ^ i) + ∑ i ∈ range (keptDegree v 0), kept v 0 (i + 1) w * z ^ (i + 1)‖
    exact congrArg norm (by rw [sum_range_succ']; /-> ⊢ … = … + (polyAt (keptPoly v 0) w z - (∑ k ∈ range (keptDegree v 0), kept v 0 (k + 1) w * z ^ (k + 1) + kept v 0 0 w * z ^ 0)) + … -/ ring)
  rw [kept, ev_mid] at b
  --> b : ‖up { re := ∑ j ∈ range (keptLen v 0 0), keptCf v 0 0 j * cellPow s j 0, im := ∑ j ∈ range (keptLen v 0 0), keptCf v 0 0 j * cellPow s j 1 } - mid t‖ ≤ e + slope * ‖z‖ + cellR t
  have c := b.trans (show _ ≤ h + cellR t by grw [hz])
  --> c : ‖up { re := ∑ j ∈ range (keptLen v 0 0), keptCf v 0 0 j * cellPow s j 0, im := ∑ j ∈ range (keptLen v 0 0), keptCf v 0 0 j * cellPow s j 1 } - mid t‖ ≤ h + cellR t
  have hr : ‖z‖ ≤ r := by
    refine hD.trans (le_trans ?_ (monotone_nat_of_le_succ (f := fun t => tube v (tubeKind.widest wider t)) (fun u => ?_) ht)) <;>
      simp only [tubeKind.widest.eq_def _ (_ + 1), Nat.add_one_ne_zero, if_false, Nat.add_sub_cancel, wider] <;> split_ifs with k
    --> k : (x0 ≤ cellHigh t 0 ∧ cellLow t 0 ≤ x1) ∧ (y0 ≤ cellHigh t 1 ∧ cellLow t 1 ≤ y1) ∧ tube v (tubeKind.widest (fun u t => if (x0 ≤ cellHigh t 0 ∧ cellLow t 0 ≤ x1) ∧ (y0 ≤ cellHigh t 1 ∧ cellLow t 1 ≤ y1) ∧ tube v u < tube v t ∧ hyp (x - cellX t) (y - cellY t) ≤ e + slope * tube v t + cellR t then t else u) t) < tube v t ∧ hyp (x - cellX t) (y - cellY t) ≤ e + slope * tube v t + cellR t
    --> ⊢ tube v t ≤ tube v t
    exacts [le_rfl, not_lt.1 fun l => k ⟨rank_meet ((Complex.abs_re_le_norm _).trans c),
      rank_meet ((Complex.abs_im_le_norm _).trans c), l, b.trans (by grw [hD])⟩, k.2.2.1.le, le_rfl]
  obtain ⟨k, hk, l⟩ := circle (keptAt v 1 · s 0) (keptAt v 1 · s 1) hr n 8 16 rfl
  --> k : ℕ;  hk : k < 16
  --> l : ‖∑ i ∈ range n, { re := keptAt v 1 i s 0, im := keptAt v 1 i s 1 } * z ^ i‖ ≤ hyp (∑ i ∈ range n, (keptAt v 1 i s 0 * r ^ i * turnX (8 * k) i - keptAt v 1 i s 1 * r ^ i * turnY (8 * k) i)) (∑ i ∈ range n, (keptAt v 1 i s 0 * r ^ i * turnY (8 * k) i + keptAt v 1 i s 1 * r ^ i * turnX (8 * k) i)) + (∑ i ∈ range n, bend i * hyp (keptAt v 1 i s 0 * r ^ i) (keptAt v 1 i s 1 * r ^ i)) * (↑8 ^ 2 * bendFine)
  have top : «at» (8 * k) ≤ tubeKind.top «at» 16 := by
    refine le_trans ?_ (monotone_nat_of_le_succ (fun u => ?_) hk) <;> simp [tubeKind.top.eq_def _ (_ + 1)]
  refine le_of_eq_of_le (congrArg norm ?_) (norm_add_le_of_le (l.trans (add_le_add top (by norm_num [f])))
    (norm_add_le_of_le (norm_sum_le_of_le _ fun i _ => norm_mul_le_of_le (a₂ := z ^ i) (hs.near _ _) (by grw [norm_pow, hr]))
      (kept_ok hw hz 1)))
  --> ⊢ polyAt (keptPoly v 1) w z = ∑ i ∈ range n, { re := keptAt v 1 i s 0, im := keptAt v 1 i s 1 } * z ^ i + (∑ b ∈ range n, (ev (keptLen v 1 b) (keptCf v 1 b) w - ev (keptLen v 1 b) (keptCf v 1 b) (mid s)) * z ^ b + (polyAt (keptPoly v 1) w z - ∑ i ∈ range (keptDegree v 1 + 1), kept v 1 i w * z ^ i))
  simp [sub_mul, ev_mid, keptAt, n]

theorem shift_le (hs : On s w) (a b v) : ‖centreAt a w + centreAt b w - centreAt v w‖ ≤
    ‖centreAt a (mid s) + centreAt b (mid s) - centreAt v (mid s)‖ +
    ∑ j ∈ range (max (max (lg (5 * a) 0) (lg (5 * b) 0)) (lg (5 * v) 0)), |centreCf a j + centreCf b j - centreCf v j| * cellErr s j := by
  simpa (disch := omega) only [ev_sub, ev_add, centreCf, ev_pad] using
    hs.le (max (max (lg (5 * a) 0) (lg (5 * b) 0)) (lg (5 * v) 0)) fun j => centreCf a j + centreCf b j - centreCf v j

theorem tubeCell_ok (sl : ∀ v < V, placesOK v = 1) (h : tubeCell s = 1) : ∃ D : ℕ → ℝ, (∀ v < V, D (place v + nt v) ≤ dd v) ∧
    (∀ v < nk, D (placeOf (v2 + v)) ≤ tube v s) ∧ (∀ i, 0 ≤ D i) ∧ ∀ v < V, cellGap s < Numerics.rho v →
      (0 < v ∧ v < nk → tubeKind v s ≤ D (place v + nt v)) ∧ ∀ k < nt v, ∀ w, On s w →
      ‖centreAt (ta v k) w + centreAt (tb v k) w - centreAt v w‖ + D (placeOf (ta v k)) + D (placeOf (tb v k)) ≤ D (place v + nt v) := by
  delta tubeCell at h
  extract_lets -merge on c shift at h
  --> on : ℕ → ℕ;  c : ℕ → ℕ → ℝ;  shift : ℕ → ℝ
  --> h : (if (∀ v < V, tubeCell.D s on shift (place v + nt v) ≤ dd v) ∧ ∀ v < nk, tubeCell.D s on shift (placeOf (v2 + v)) ≤ tube v s then 1 else 0) = 1
  refine ⟨tubeCell.D s on shift, (holds h).1, (holds h).2, fun i => ?_, fun v hv g => ?_⟩
  --> i : ℕ  ⊢ 0 ≤ tubeCell.D s on shift i
  · induction i <;> rw [tubeCell.D] <;> split_ifs <;> first | positivity | omega
  --> v : ℕ;  hv : v < V;  g : cellGap s < Numerics.rho v
  --> ⊢ (0 < v ∧ v < nk → tubeKind v s ≤ tubeCell.D s on shift (place v + nt v)) ∧ ∀ k < nt v, ∀ (w : ℂ), On s w → … + tubeCell.D s on shift (placeOf (ta v k)) + tubeCell.D s on shift (placeOf (tb v k)) ≤ tubeCell.D s on shift (place v + nt v)
  obtain ⟨-, e, terms⟩ := holds (sl v hv)
  --> e : placeNode (place v) = v
  --> terms : ∀ k < nt v, placeNode (place v + k + 1) = v ∧ placeOf (ta v k) ≤ place v + k ∧ placeOf (tb v k) ≤ place v + k ∧ Numerics.rho v ≤ Numerics.rho (ta v k) ∧ Numerics.rho v ≤ Numerics.rho (tb v k)
  have one {u} (h : Numerics.rho v ≤ Numerics.rho u) : on u = 1 := if_pos (g.trans_le h)
  have step (k) (hk : k < nt v) : tubeCell.D s on shift (place v + (k + 1)) = max (tubeCell.D s on shift (place v + k))
      (shift (place v + k + 1) + tubeCell.D s on shift (placeOf (ta v k)) + tubeCell.D s on shift (placeOf (tb v k))) := by
    rw [← add_assoc, tubeCell.D]
    simp [placeA, placeB, terms k hk, one le_rfl, show place v + k + 1 - place v = k + 1 by omega]
  have mono {k} (hk : k ≤ nt v) : tubeCell.D s on shift (place v + k) ≤ tubeCell.D s on shift (place v + nt v) := by
    induction hk using Nat.decreasingInduction
    --> h✝ : k✝ < nt v
    --> a✝ : tubeCell.D s on shift (place v + (k✝ + 1)) ≤ tubeCell.D s on shift (place v + nt v)
    --> ⊢ tubeCell.D s on shift (place v + k✝) ≤ tubeCell.D s on shift (place v + nt v)
    exacts [le_trans (step _ ‹_› ▸ le_max_left ..) ‹_›, le_rfl]
  refine ⟨fun k => le_trans ?_ (mono (Nat.zero_le _)), fun k hk w hw => ?_⟩
  --> k : 0 < v ∧ v < nk  ⊢ tubeKind v s ≤ tubeCell.D s on shift (place v + 0)
  · rw [tubeCell.D]
    simp [e, one le_rfl, k, le_abs_self]
  --> k : ℕ;  hk : k < nt v;  w : ℂ;  hw : On s w
  grw [← mono hk, step k hk, ← le_max_right, shift_le hw]
  --> ⊢ ‖centreAt (ta v k) (mid s) + centreAt (tb v k) (mid s) - centreAt v (mid s)‖ + ∑ j ∈ range (max (max (lg (5 * ta v k) 0) (lg (5 * tb v k) 0)) (lg (5 * v) 0)), |centreCf (ta v k) j + centreCf (tb v k) j - centreCf v j| * cellErr s j + … + … ≤ shift (place v + k + 1) + tubeCell.D s on shift (placeOf (ta v k)) + tubeCell.D s on shift (placeOf (tb v k))
  simp [shift, placeCf, placeLen, placeA, placeB, terms k hk, c, one, show place v + k + 1 - place v = k + 1 by omega]
  --> ⊢ … ≤ hyp (∑ x ∈ range (lg (5 * ta v k) 0), centreCf (ta v k) x * cellPow s x 0 + ∑ x ∈ range (lg (5 * tb v k) 0), centreCf (tb v k) x * cellPow s x 0 - ∑ x ∈ range (lg (5 * v) 0), centreCf v x * cellPow s x 0) (∑ x ∈ range (lg (5 * ta v k) 0), centreCf (ta v k) x * cellPow s x 1 + ∑ x ∈ range (lg (5 * tb v k) 0), centreCf (tb v k) x * cellPow s x 1 - ∑ x ∈ range (lg (5 * v) 0), centreCf v x * cellPow s x 1)
  simp +contextual only [centreCf, ← mem_range, if_true, ev_mid]
  rfl

theorem ok (h : tubesOK = 1) : Tubes tubeAt := by
  obtain ⟨cv, size, sl, cl, maps, read⟩ := holds h
  --> cv : ∀ i < 1024, ∀ j < 512, cellHas (cellOf i j) ((↑i + 0.5) / 512 - 1) ((↑j + 0.5) / 512) = 1
  --> size : v2 + nk ≤ V;  sl : ∀ v < V, placesOK v = 1;  cl : ∀ s < cells, tubeCell s = 1
  --> maps : ∀ v < nk, mapsDisc (5 * (v2 + v) + 3) (Numerics.rho v) (RR (v2 + v)) (Numerics.rho (v2 + v)) = 1
  --> read : ∀ v < V, v < v3 ∨ mapsPoint (5 * v + 3) 0 0 (RR v) (Numerics.rho v) = 1
  choose! s hs on gap using cover cv
  --> s : ℂ → ℕ;  hs : ∀ (w : ℂ), ‖w‖ < 1 → s w < cells;  on : ∀ (w : ℂ), ‖w‖ < 1 → On (s w) (up w)
  --> gap : ∀ (w : ℂ), ‖w‖ < 1 → cellGap (s w) ≤ ‖w‖
  choose! D hd ht h0 kind sum using fun w hw => tubeCell_ok sl (cl _ (hs w hw))
  --> D : ℂ → ℕ → ℝ;  hd : ∀ (w : ℂ), ‖w‖ < 1 → ∀ v < V, D w (place v + nt v) ≤ dd v
  --> ht : ∀ (w : ℂ), ‖w‖ < 1 → ∀ v < nk, D w (placeOf (v2 + v)) ≤ tube v (s w)
  --> h0 : ∀ (w : ℂ), ‖w‖ < 1 → ∀ (i : ℕ), 0 ≤ D w i
  --> kind : ∀ (w : ℂ), ‖w‖ < 1 → ∀ v < V, cellGap (s w) < Numerics.rho v → 0 < v ∧ v < nk → tubeKind v (s w) ≤ D w (place v + nt v)
  --> sum : ∀ (w : ℂ), ‖w‖ < 1 → ∀ v < V, cellGap (s w) < Numerics.rho v → ∀ k < nt v, ∀ (w_1 : ℂ), On (s w) w_1 → ‖centreAt (ta v k) w_1 + centreAt (tb v k) w_1 - centreAt v w_1‖ + D w (placeOf (ta v k)) + D w (placeOf (tb v k)) ≤ D w (place v + nt v)
  have lt {v} {w : ℂ} (hw : ‖w‖ < Numerics.rho v) (hv : v < V) := hw.trans (holds (sl v hv)).1
  --> lt : ∀ {v : ℕ} {w : ℂ}, ‖w‖ < Numerics.rho v → v < V → ‖w‖ < 1
  refine Classical.epsilon_spec ⟨fun v w => if ‖w‖ < 1 then D w (placeOf v) else 0, fun v w => ?_, fun v ⟨hv, m⟩ k hk w hw => ?_,
    fun v h => by simp only [placeOf, h.1, h.2, true_or, if_true, if_false], fun v hv w z hw hW hz => ?_,
    fun v hv => mapsDisc_ok (maps v hv), fun v hv z hz => by simpa using mapsPoint_ok ((read v hv.2).resolve_left hv.1.not_gt) hz⟩
  --> v : ℕ;  w : ℂ  ⊢ 0 ≤ if ‖w‖ < 1 then D w (placeOf v) else 0
  · split_ifs with h
    --> h : ‖w‖ < 1  ⊢ 0 ≤ D w (placeOf v)
    exacts [h0 w h _, le_rfl]
  --> v : ℕ;  x✝ : v < V ∧ (v < v2 + nk ∨ v3 ≤ v);  k : ℕ;  hk : k < nt v;  w : ℂ
  --> hw : ‖w‖ < Numerics.rho v;  hv : v < V;  m : v < v2 + nk ∨ v3 ≤ v
  --> ⊢ ((‖centreAt (ta v k) w + centreAt (tb v k) w - centreAt v w‖ + if ‖w‖ < 1 then D w (placeOf (ta v k)) else 0) + if ‖w‖ < 1 then D w (placeOf (tb v k)) else 0) ≤ min (if ‖w‖ < 1 then D w (placeOf v) else 0) (dd v)
  · have l := lt hw hv
    --> l : ‖w‖ < 1
    simp only [if_pos l, show placeOf v = _ from if_pos m, min_eq_left (hd w l v hv)]
    --> ⊢ … + D w (placeOf (ta v k)) + D w (placeOf (tb v k)) ≤ D w (place v + nt v)
    convert sum w l v hv ((gap w l).trans_lt hw) k hk _ (on w l) using 3
    --> ⊢ … = ‖centreAt (ta v k) (up w) + centreAt (tb v k) (up w) - centreAt v (up w)‖
    obtain e | e := abs_choice w.im <;> rw [up, e]
    --> e : |w.im| = -w.im
    --> ⊢ … = ‖centreAt (ta v k) { re := w.re, im := -w.im } + centreAt (tb v k) { re := w.re, im := -w.im } - centreAt v { re := w.re, im := -w.im }‖
    exact (Complex.norm_conj _).symm.trans (congrArg norm (by simp [ev]; rfl))
  --> v : ℕ;  hv : 0 < v ∧ v < nk;  w z : ℂ;  hw : ‖w‖ < Numerics.rho v
  --> hW : ‖polyAt (5 * (v2 + v) + 3) w z‖ < Numerics.rho (v2 + v)
  --> hz : ‖z‖ ≤ min (if ‖polyAt (5 * (v2 + v) + 3) w z‖ < 1 then D (polyAt (5 * (v2 + v) + 3) w z) (placeOf (v2 + v)) else 0) (dd (v2 + v))
  --> ⊢ ‖polyAt (5 * (v2 + v) + 4) w z‖ ≤ min (if ‖w‖ < 1 then D w (placeOf v) else 0) (dd v)
  · have vV : v < V := by omega
    have l := lt hw vV
    --> l : ‖w‖ < 1
    have l' := lt hW (by omega)
    --> l' : ‖polyAt (5 * (v2 + v) + 3) w z‖ < 1
    simp only [if_pos l, show placeOf v = _ from if_pos (by omega), min_eq_left (hd w l v vV)]
    --> ⊢ ‖polyAt (5 * (v2 + v) + 4) w z‖ ≤ D w (place v + nt v)
    simp only [if_pos l', le_min_iff] at hz
    --> hz : ‖z‖ ≤ D (polyAt (5 * (v2 + v) + 3) w z) (placeOf (v2 + v)) ∧ ‖z‖ ≤ dd (v2 + v)
    exact (tubeKind_ok hw.le (on w l) hz.2 (hs _ l') (on _ l') (hz.1.trans (ht _ l' v hv.2))).trans
      (kind w l v vV ((gap w l).trans_lt hw) hv)

end MC.Enc.Tube

end
end

section -- Sem.Conv


/-! Laws of pairs (message, curve) form an ordered semiring under convolution. -/

noncomputable section
namespace MC.Sem.Conv
open Finset

abbrev Pair := (ℝ → ℝ) × (ℂ → ℂ)

scoped instance lawMul : Mul (Law Pair) := ⟨fun μ ν => μ.bind fun p => ν.map (p + ·)⟩
scoped instance lawOne : One (Law Pair) := ⟨.pure 0⟩

variable {μ ν : Law Pair} {a m : ℝ}

theorem conv_apply (f) : (μ * ν) f = μ fun p => ν fun q => f (p + q) := rfl
theorem unit_apply (f) : (1 : Law Pair) f = f 0 := rfl

scoped instance lawSemiring : CommSemiring (Law Pair) where
  add_assoc _ _ _ := by ext; /-> f✝ : Pair → ℝ  ⊢ (x✝² + x✝¹ + x✝) f✝ = (x✝² + (x✝¹ + x✝)) f✝ -/ simp only [Law.add_apply, add_assoc]
  zero_add _ := by ext; /-> f✝ : Pair → ℝ  ⊢ (0 + x✝) f✝ = x✝ f✝ -/ simp
  add_zero _ := by ext; /-> f✝ : Pair → ℝ  ⊢ (x✝ + 0) f✝ = x✝ f✝ -/ simp
  nsmul := nsmulRec
  add_comm _ _ := by ext; /-> f✝ : Pair → ℝ  ⊢ (x✝¹ + x✝) f✝ = (x✝ + x✝¹) f✝ -/ simp only [Law.add_apply, add_comm]
  left_distrib _ _ _ := by ext; /-> f✝ : Pair → ℝ  ⊢ (x✝² * (x✝¹ + x✝)) f✝ = (x✝² * x✝¹ + x✝² * x✝) f✝ -/ simp only [conv_apply, Law.add_apply, Law.E_add]
  right_distrib _ _ _ := by ext; /-> f✝ : Pair → ℝ  ⊢ ((x✝² + x✝¹) * x✝) f✝ = (x✝² * x✝ + x✝¹ * x✝) f✝ -/ simp only [conv_apply, Law.add_apply]
  zero_mul _ := rfl
  mul_zero μ := Law.ext fun _ => μ.E_zero
  mul_assoc _ _ _ := by ext; /-> f✝ : Pair → ℝ  ⊢ (x✝² * x✝¹ * x✝) f✝ = (x✝² * (x✝¹ * x✝)) f✝ -/ simp only [conv_apply, add_assoc]
  one_mul _ := by ext; /-> f✝ : Pair → ℝ  ⊢ (1 * x✝) f✝ = x✝ f✝ -/ simp only [conv_apply, unit_apply, zero_add]
  mul_one _ := by ext; /-> f✝ : Pair → ℝ  ⊢ (x✝ * 1) f✝ = x✝ f✝ -/ simp only [conv_apply, unit_apply, add_zero]
  mul_comm _ _ := by ext; rw [conv_apply, Law.E_comm]; /-> f✝ : Pair → ℝ  ⊢ (x✝ fun b => x✝¹ fun a => f✝ (a + b)) = (x✝ * x✝¹) f✝ -/ simp only [conv_apply, add_comm]

theorem lawSum_apply (s : Finset ℕ) (μ : ℕ → Law Pair) (f) : (∑ k ∈ s, μ k) f = ∑ k ∈ s, μ k f :=
  map_sum (⟨⟨fun μ => μ f, rfl⟩, fun _ _ => Law.add_apply ..⟩ : Law Pair →+ ℝ) μ s

theorem mass_add : (μ + ν).mass = μ.mass + ν.mass := Law.add_apply ..
theorem mass_mul : (μ * ν).mass = μ.mass * ν.mass := (μ.E_const ν.mass).trans (mul_comm ..)

def massHom : Law Pair →+* ℝ := ⟨⟨⟨Law.mass, rfl⟩, fun _ _ => mass_mul⟩, rfl, fun _ _ => mass_add⟩

theorem mass_sum (s : Finset ℕ) (μ : ℕ → Law Pair) : (∑ k ∈ s, μ k).mass = ∑ k ∈ s, (μ k).mass := lawSum_apply ..
theorem mass_pow (n : ℕ) : (μ ^ n).mass = μ.mass ^ n := map_pow massHom μ n
theorem mass_cast (n : ℕ) : (n : Law Pair).mass = n := map_natCast massHom n

theorem eq_zero_of_mass (h : μ.mass ≤ 0) : μ = 0 :=
  Law.ext fun _ => (μ.E_congr fun p hp =>
    (h.not_gt ((μ.E_pos_iff fun _ _ => zero_le_one).2 ⟨p, hp, one_pos⟩)).elim).trans μ.E_zero

scoped instance lawOrder : PartialOrder (Law Pair) where
  le μ ν := ∃ π, ν = μ + π
  le_refl _ := ⟨0, (add_zero _).symm⟩
  le_trans := by rintro _ _ _ ⟨a, rfl⟩ ⟨b, rfl⟩; /-> a b : Law Pair  ⊢ ∃ π, a✝ + a + b = a✝ + π -/ exact ⟨_, add_assoc ..⟩
  le_antisymm := by
    --> ⊢ ∀ (a b : Law Pair), (∃ π, b = a + π) → (∃ π, a = b + π) → a = b
    rintro μ _ ⟨a, rfl⟩ ⟨b, e⟩
    --> a b : Law Pair;  e : μ = μ + a + b  ⊢ μ = μ + a
    replace e := congrArg Law.mass e
    --> e : μ.mass = (μ + a + b).mass
    rw [mass_add, mass_add] at e
    --> e : μ.mass = μ.mass + a.mass + b.mass
    rw [eq_zero_of_mass (μ := a) (by linarith [b.mass_nonneg]), add_zero]

scoped instance lawCanon : CanonicallyOrderedAdd (Law Pair) where
  exists_add_of_le h := h
  le_add_self _ _ := ⟨_, add_comm ..⟩
  le_self_add _ _ := ⟨_, rfl⟩

scoped instance lawOrderedRing : IsOrderedRing (Law Pair) := CanonicallyOrderedAdd.toIsOrderedRing

theorem apply_le_apply (h : μ ≤ ν) {f : Pair → ℝ} (hf : ∀ p, 0 ≤ f p) : μ f ≤ ν f := by
  obtain ⟨π, rfl⟩ := h
  --> π : Law Pair  ⊢ μ f ≤ (μ + π) f
  simpa using π.E_nonneg' hf

/-- A scalar. -/
def sc (a : ℝ) : Law Pair := (1 : Law Pair).tilt (fun _ => |a|) fun _ _ => abs_nonneg a

theorem sc_mul_apply (h : 0 ≤ a) (f) : (sc a * μ) f = a * μ f := by
  simp only [conv_apply, sc, Law.tilt_apply, unit_apply, zero_add, abs_of_nonneg h]

theorem mass_sc (h : 0 ≤ a) : (sc a).mass = a := (mul_one _).trans (abs_of_nonneg h)

/-- The law scaled down to the mass `m`. -/
def shrink (μ : Law Pair) (m : ℝ) : Law Pair := sc (m / μ.mass) * μ

theorem shrink_le (h0 : 0 ≤ m) (h : m ≤ μ.mass) : shrink μ m ≤ μ := by
  refine ⟨sc (1 - m / μ.mass) * μ, Law.ext fun f => ?_⟩
  --> f : Pair → ℝ  ⊢ μ f = (shrink μ m + sc (1 - m / μ.mass) * μ) f
  rw [Law.add_apply, shrink, sc_mul_apply (div_nonneg h0 μ.mass_nonneg),
    sc_mul_apply (sub_nonneg.2 (div_le_one_of_le₀ h μ.mass_nonneg))]
  --> ⊢ μ f = m / μ.mass * μ f + (1 - m / μ.mass) * μ f
  ring

theorem mass_shrink (h0 : 0 ≤ m) (h : m ≤ μ.mass) : (shrink μ m).mass = m := by
  rw [shrink, mass_mul, mass_sc (div_nonneg h0 μ.mass_nonneg), div_mul_cancel_of_imp fun e => (e ▸ h).antisymm h0]

/-- The property holds on the support. -/
def All (P : Pair → Prop) (μ : Law Pair) : Prop := ∀ p ∈ μ.supp, P p

namespace All
variable {P P' P'' : Pair → Prop}

protected theorem zero : All P 0 := by simp [All]
protected theorem one (h : P 0) : All P 1 := fun _ e => Law.mem_supp_pure.1 e ▸ h
protected theorem add (h : All P μ) (h' : All P ν) : All P (μ + ν) := fun p e => (Law.mem_supp_add.1 e).elim (h p) (h' p)

theorem of_le (h : All P ν) : μ ≤ ν → All P μ := fun ⟨_, e⟩ p hp => h p (e ▸ Law.mem_supp_add.2 (.inl hp))

protected theorem sum {s : Finset ℕ} {μ : ℕ → Law Pair} (h : ∀ k ∈ s, All P (μ k)) : All P (∑ k ∈ s, μ k) :=
  sum_induction _ _ (fun _ _ => .add) .zero h

protected theorem map {α : Type} {μ : Law α} {u : α → Pair} (h : ∀ a ∈ μ.supp, P (u a)) : All P (μ.map u) :=
  fun _ e => have ⟨a, ha, e⟩ := Law.mem_supp_map.1 e; e ▸ h a ha

protected theorem mul (h : All P μ) (h' : All P' ν) (c : ∀ p q, P p → P' q → P'' (p + q)) : All P'' (μ * ν) :=
  fun _ e => have ⟨p, hp, e⟩ := Law.mem_supp_bind.1 e; All.map (fun q hq => c p q (h p hp) (h' q hq)) _ e

end All

/-- The dead siblings of `n` live children. -/
def deadLaw (D : Law Pair) (n : ℕ) : Law Pair := ∑ N ∈ range 40, sc (poiW N) * N.choose n * D ^ (N - n)

theorem mass_deadLaw (D n) : (deadLaw D n).mass = deadW D.mass n := by
  simp only [deadLaw, deadW, mass_sum, mass_mul, mass_pow, mass_cast, mass_sc (poiW_pos _).le]

theorem iid_eq_pow {π : Law (ℝ → ℝ)} (h : ∀ f : (ℝ → ℝ) → ℝ, π (fun K => f (T K)) = μ (f ·.1)) (N : ℕ) (f : (ℝ → ℝ) → ℝ) :
    π.iid N (fun M => f fun G => (M.map fun K => T K G).sum) = (μ ^ N) (f ·.1) := by
  induction N generalizing f with
  --> ⊢ ((π.iid 0) fun M => f fun G => (Multiset.map (fun K => T K G) M).sum) = (μ ^ 0) fun x => f x.1
  | zero => rfl
  | succ N ih =>
    --> ih : ∀ (f : (ℝ → ℝ) → ℝ), ((π.iid N) fun M => f fun G => (Multiset.map (fun K => T K G) M).sum) = (μ ^ N) fun x => f x.1
    --> ⊢ ((π.iid (N + 1)) fun M => f fun G => (Multiset.map (fun K => T K G) M).sum) = (μ ^ (N + 1)) fun x => f x.1
    simp only [Law.iid_succ_apply, Multiset.map_cons, Multiset.sum_cons, pow_succ', conv_apply]
    --> ⊢ (π fun a => (π.iid N) fun M => f fun G => T a G + …) = μ fun p => (μ ^ N) fun q => f (p + q).1
    exact (π.E_congr fun K _ => ih fun k => f (T K + k)).trans (h fun k => (μ ^ N) fun q => f (k + q.1))

theorem law_succ_eq {R} {L D : Law Pair} (h : ∀ f : (ℝ → ℝ) → ℝ, (model 0).law R (fun K => f (T K)) = (L + D) (f ·.1)) :
    ∃ Y, ∑ n ∈ range 40, deadLaw D n * L ^ n ≤ Y ∧ ∀ f, (model 0).law (R + 1) f = Y (f ·.1) := by
  refine ⟨∑ N ∈ range 40, sc (poiW N) * (L + D) ^ N + sc (poiTail 40) * .pure (Ktop, 0), le_add_right (le_of_eq ?_), fun f => ?_⟩
  --> ⊢ ∑ n ∈ range 40, deadLaw D n * L ^ n = ∑ N ∈ range 40, sc (poiW N) * (L + D) ^ N
  · simp only [deadLaw, sum_mul, add_pow, mul_sum]
    --> ⊢ ∑ n ∈ range 40, ∑ i ∈ range 40, sc (poiW i) * ↑(i.choose n) * D ^ (i - n) * L ^ n = ∑ x ∈ range 40, ∑ i ∈ range (x + 1), sc (poiW x) * (L ^ i * D ^ (x - i) * ↑(x.choose i))
    refine sum_comm.trans (sum_congr rfl fun N hN => .symm ?_)
    --> N : ℕ;  hN : N ∈ range 40
    --> ⊢ ∑ i ∈ range (N + 1), sc (poiW N) * (L ^ i * D ^ (N - i) * ↑(N.choose i)) = ∑ x ∈ range 40, sc (poiW N) * ↑(N.choose x) * D ^ (N - x) * L ^ x
    refine sum_subset_zero_on_sdiff (range_subset_range.2 (mem_range.1 hN)) (fun n hn => ?_) fun _ _ => by ring
    --> n : ℕ;  hn : n ∈ range 40 \ range (N + 1)  ⊢ sc (poiW N) * ↑(N.choose n) * D ^ (N - n) * L ^ n = 0
    simp [Nat.choose_eq_zero_of_lt (show N < n by simp at hn; /-> hn : n < 40 ∧ N < n -/ omega)]
  --> f : (ℝ → ℝ) → ℝ
  --> ⊢ ((model 0).law (R + 1)) f = (∑ N ∈ range 40, sc (poiW N) * (L + D) ^ N + sc (poiTail 40) * Law.pure (Ktop, 0)) fun x => f x.1
  rw [Auto.law_succ_apply, Law.add_apply, sc_mul_apply (poiTail_pos _).le, lawSum_apply, Law.poi_apply]
  --> ⊢ (∑ N ∈ range (model 0).Δ, poiW N * (((model 0).law R).iid N) fun M => f ((model 0).step M)) + poiTail (model 0).Δ * f (model 0).top = (∑ k ∈ range 40, (sc (poiW k) * (L + D) ^ k) fun x => f x.1) + poiTail 40 * (Law.pure (Ktop, 0)) fun x => f x.1
  refine congrArg₂ _ (sum_congr rfl fun N hN => ?_) rfl
  --> N : ℕ;  hN : N ∈ range 40  ⊢ (poiW N * …) = (sc (poiW N) * (L + D) ^ N) fun x => f x.1
  rw [sc_mul_apply (poiW_pos _).le, ← iid_eq_pow h]
  --> ⊢ … = poiW N * (((model 0).law R).iid N) fun M => f fun G => (Multiset.map (fun K => T K G) M).sum
  exact congrArg _ (Law.E_congr _ fun M hM => by simp [model, (Law.mem_supp_iid.1 hM).1, mem_range.1 hN])

end MC.Sem.Conv

end
end

section -- Sem.Node



/-! What the property of one node says about laws of pairs. -/

noncomputable section
namespace MC.Sem.Conv
open Finset

variable {s l m : ℝ} {v : Node} {p q : Pair} {D : Law Pair} {nt : ℕ} {a b : ℕ → Node} {μ ν : ℕ → Law Pair}

structure In (s : ℝ) (v : Node) (p : Pair) : Prop where
  nice : Nice p.1
  curve : v.Curve p.2
  bounds : Bounds s v.ρ p.1 p.2

structure Dead (s : ℝ) (p : Pair) : Prop where
  nice : Nice p.1
  zero : p.2 = 0
  sign : ∀ G, 0 ≤ G → 0 ≤ s * p.1 G

/-- The curves of `D` are enclosed. -/
abbrev Enc (v : Node) (l : ℝ) (D : Law Pair) : Prop := v.Encl l (D.map Prod.snd)

theorem Enc.all (h : Enc v l D) : All (v.Curve ·.2) D := fun p e => h.curve _ (Law.mem_supp_map.2 ⟨p, e, rfl⟩)

theorem Enc.of (h : All (v.Curve ·.2) D) (mass : D.mass = v.mass)
    (mom : ∀ w, ‖w‖ < v.ρ → ∀ n < v.N, ‖EC D (fun p => (p.2 w - v.c w) ^ n) - v.M n w‖ ≤ l * v.r n) : Enc v l D :=
  ⟨fun _ e => have ⟨p, hp, e⟩ := Law.mem_supp_map.1 e; e ▸ h p hp, mass, by simpa only [EC_map] using mom⟩

theorem Enc.mono (h : Enc v l D) (wf : v.WF) (c : l ≤ m) : Enc v m D :=
  ⟨h.curve, h.mass, fun w hw n hn => (h.mom w hw n hn).trans (mul_le_mul_of_nonneg_right c (wf.r_pos n hn).le)⟩

theorem eventually_enc (wf : v.WF) (h : All (v.Curve ·.2) D) (mass : D.mass = v.mass) : ∀ᶠ l in .atTop, Enc v l D := by
  choose B hB using fun n => (isCompact_closedBall (0 : ℂ) v.ρ).exists_bound_of_continuousOn (wf.cont n).continuousOn
  --> B : ℕ → ℝ;  hB : ∀ (n : ℕ), ∀ x ∈ Metric.closedBall 0 v.ρ, ‖v.M n x‖ ≤ B n
  filter_upwards [(Filter.eventually_all_finset (range v.N)).2 fun n _ =>
    Filter.eventually_ge_atTop ((D.mass * v.d ^ n + B n) / v.r n)] with l hl
  --> l : ℝ;  hl : ∀ i ∈ range v.N, (D.mass * v.d ^ i + B i) / v.r i ≤ l
  exact .of h mass fun w hw n hn => (norm_sub_le_of_le (norm_EC_le_const D fun p e => (h p e).pow_le hw n)
    (hB n w (by simpa using hw.le))).trans ((div_le_iff₀ (wf.r_pos n hn)).1 (hl n (mem_range.2 hn)))

theorem Enc.scale {X} (h : Enc v l D) (wf : v.WF) (hl : 1 ≤ l) (le : X ≤ D) : Enc (v.scale X.mass) l X := by
  refine .of (fun p e => have ⟨a, b, c⟩ := h.all.of_le le p e; ⟨a, b, c⟩) rfl fun w hw n hn => ?_
  --> w : ℂ;  hw : ‖w‖ < (v.scale X.mass).ρ;  n : ℕ;  hn : n < (v.scale X.mass).N
  --> ⊢ ‖(EC X fun p => (p.2 w - (v.scale X.mass).c w) ^ n) - (v.scale X.mass).M n w‖ ≤ l * (v.scale X.mass).r n
  obtain ⟨Y, rfl⟩ := le
  --> Y : Law Pair;  h : Enc v l (X + Y)
  have e (f) : EC (X + Y) f = EC X f + EC Y f := by simp [Complex.ext_iff, EC_re, EC_im]
  have := norm_sub_le_of_le (h.mom w hw n hn) (norm_EC_le_const Y fun p e => (h.all.of_le le_add_self p e).pow_le hw n)
  --> this : ‖(EC (Law.map Prod.snd (X + Y)) fun Ξ => (Ξ w - v.c w) ^ n) - v.M n w - EC Y fun p => (p.2 w - v.c w) ^ n‖ ≤ l * v.r n + Y.mass * v.d ^ n
  rw [EC_map, e, sub_right_comm, add_sub_cancel_right] at this
  --> this : ‖(EC X fun a => (a.2 w - v.c w) ^ n) - v.M n w‖ ≤ l * v.r n + Y.mass * v.d ^ n
  refine this.trans ?_
  --> ⊢ l * v.r n + Y.mass * v.d ^ n ≤ l * (v.scale X.mass).r n
  simp only [Node.scale, ← h.mass, Law.mass_map, mass_add]
  --> ⊢ l * v.r n + Y.mass * v.d ^ n ≤ l * (v.r n + (X.mass + Y.mass - X.mass) * v.d ^ n)
  linarith [le_mul_of_one_le_left (mul_nonneg Y.mass_nonneg (pow_nonneg wf.d_nonneg n)) hl]

/-! ### Dead messages -/

theorem dead_one : All (Dead s) 1 := .one ⟨.zero, rfl, by simp⟩

theorem dead_mul {X} (h : All (Dead s) D) (h' : All (Dead s) X) : All (Dead s) (D * X) :=
  h.mul h' fun p q a b => ⟨a.nice.add b.nice, by simp [a.zero, b.zero],
    fun G hG => (add_nonneg (a.sign G hG) (b.sign G hG)).trans_eq (mul_add ..).symm⟩

theorem dead_deadLaw (h : All (Dead s) D) (n) : All (Dead s) (deadLaw D n) :=
  let S : Subsemiring (Law Pair) := ⟨⟨⟨{D | All (Dead s) D}, dead_mul⟩, dead_one⟩, All.add, All.zero⟩
  S.sum_mem fun _ _ => S.mul_mem (S.mul_mem (fun p e => dead_one p (Law.mem_supp_tilt.1 e).1) (natCast_mem S _)) (S.pow_mem h _)

theorem price_nonneg {x : ℝ} (h : x < 1) (h' : -1 / 2 ≤ x) : 0 ≤ (1 + 2 * x) / (1 - x) :=
  div_nonneg (by linarith) (by linarith)

theorem lt_one_of_wf (wf : v.WF) {x : ℝ} (h : |x| < v.ρ) : x < 1 := (lt_of_abs_lt h).trans wf.ρ_lt

theorem curve_const (wf : v.WF) {ξ : ℝ} (h : ∀ w, v.c w = ξ) : v.Curve fun _ => ξ :=
  ⟨differentiableOn_const _, fun _ _ => rfl, by simp [h, wf.d_nonneg, wf.D_nonneg]⟩

theorem scalar_in (ok : ScalarOK v) (wf : v.WF) (h : All (Dead s) D) : All (In s v) D := fun p e =>
  have h := h p e
  ⟨h.nice, h.zero ▸ curve_const (ξ := 0) wf ok.c,
    fun x a b => by simpa [h.zero] using h.sign _ (price_nonneg (lt_one_of_wf wf a) b)⟩

theorem scalar_enc (ok : ScalarOK v) (wf : v.WF) (h : All (Dead s) D) (mass : D.mass = v.mass) : Enc v 1 D :=
  .of (fun p e => (scalar_in ok wf h p e).curve) mass (by simpa [ok.N, EC_const, mass] using ok.mom)

/-! ### Sums -/

section
variable (ok : SumOK v nt a b)
include ok

theorem sum_curve {k} (hk : k < nt) {Ξ ξ} (h : (a k).Curve Ξ) (h' : (b k).Curve ξ) : v.Curve (Ξ + ξ) := by
  obtain ⟨r, r'⟩ := ok.ρ k hk
  --> r : v.ρ ≤ (a k).ρ;  r' : v.ρ ≤ (b k).ρ
  refine ⟨(h.holo.mono (Metric.ball_subset_ball r)).add (h'.holo.mono (Metric.ball_subset_ball r')),
    fun x e => by simp [h.real x (e.trans_le r), h'.real x (e.trans_le r')], fun w e => ?_⟩
  --> w : ℂ;  e : ‖w‖ < v.ρ  ⊢ ‖(Ξ + ξ) w - v.c w‖ ≤ min (v.D w) v.d
  grw [← ok.d k hk w e, ← (le_min_iff.1 (h.tube w (e.trans_le r))).1, ← (le_min_iff.1 (h'.tube w (e.trans_le r'))).1,
    ← norm_add₃_le]
  --> ⊢ ‖(Ξ + ξ) w - v.c w‖ ≤ ‖(a k).c w + (b k).c w - v.c w + (Ξ w - (a k).c w) + (ξ w - (b k).c w)‖
  exact (congrArg norm (by rw [Pi.add_apply]; ring)).le

theorem sum_in (h : ∀ k < nt, All (In s (a k)) (μ k)) (h' : ∀ k < nt, All (In s (b k)) (ν k)) :
    All (In s v) (∑ k ∈ range nt, μ k * ν k) := by
  refine .sum fun k hk => ?_
  --> k : ℕ;  hk : k ∈ range nt  ⊢ All (In s v) (μ k * ν k)
  rw [mem_range] at hk
  --> hk : k < nt
  refine (h k hk).mul (h' k hk) fun p q h h' => ⟨h.nice.add h'.nice, sum_curve ok hk h.curve h'.curve, fun x e c => ?_⟩
  --> p q : Pair;  h : In s (a k) p;  h' : In s (b k) q;  x : ℝ;  e : |x| < v.ρ;  c : -1 / 2 ≤ x
  --> ⊢ 0 ≤ s * ((p + q).1 ((1 + 2 * x) / (1 - x)) - (1 - x) * ((p + q).2 ↑x).re)
  simp only [Prod.fst_add, Prod.snd_add, Pi.add_apply, Complex.add_re]
  --> ⊢ 0 ≤ s * (p.1 ((1 + 2 * x) / (1 - x)) + q.1 ((1 + 2 * x) / (1 - x)) - (1 - x) * ((p.2 ↑x).re + (q.2 ↑x).re))
  linarith [h.bounds x (e.trans_le (ok.ρ k hk).1) c, h'.bounds x (e.trans_le (ok.ρ k hk).2) c]

theorem sum_mom (hl : 1 ≤ l) {w} (hw : ‖w‖ < v.ρ) (H : ℕ → Pair → ℂ) (wf : ∀ k < nt, (a k).WF)
    (h : ∀ k < nt, Enc (a k) l (μ k))
    (h' : ∀ k < nt, ‖w‖ < (b k).ρ → (b k).Mom l w fun n => EC (ν k) fun q => H k q * (q.2 w - (b k).c w) ^ n)
    {n} (hn : n < v.N) :
    ‖∑ k ∈ range nt, EC (μ k) (fun p => EC (ν k) fun q => H k q * (p.2 w + q.2 w - v.c w) ^ n) - v.M n w‖ ≤ l * v.r n := by
  convert ok.mom l hl w hw _ _ (fun k hk => (h k hk).toMom (wf k hk) hl (hw.trans_le (ok.ρ k hk).1))
    (fun k hk => h' k hk (hw.trans_le (ok.ρ k hk).2)) n hn using 4 with k
  --> k : ℕ;  a✝ : k ∈ range nt
  --> ⊢ (EC (μ k) …) = bconv (bconv (fun n => EC (Law.map Prod.snd (μ k)) fun Ξ => (Ξ w - (a k).c w) ^ n) fun n => EC (ν k) fun q => H k q * (q.2 w - (b k).c w) ^ n) (fun i => ((a k).c w + (b k).c w - v.c w) ^ i) n
  have e (x y : ℂ) : x + y - v.c w = x - (a k).c w + (y - (b k).c w) + ((a k).c w + (b k).c w - v.c w) := by ring
  generalize (a k).c w + (b k).c w - v.c w = Δ at e
  --> Δ : ℂ;  e : ∀ (x y : ℂ), x + y - v.c w = x - (a k).c w + (y - (b k).c w) + Δ
  --> ⊢ … = bconv … (fun i => Δ ^ i) n
  simp only [e, bconv, add_pow, EC_map, ← EC_mul_const, ← EC_const_mul (μ k), ← EC_sum]
  --> ⊢ (EC (μ k) fun p => EC (ν k) fun q => H k q * ∑ x ∈ range (n + 1), (∑ m ∈ range (x + 1), (p.2 w - (a k).c w) ^ m * (q.2 w - (b k).c w) ^ (x - m) * ↑(x.choose m)) * Δ ^ (n - x) * ↑(n.choose x)) = EC (μ k) fun a_1 => ∑ k_1 ∈ range (n + 1), ↑(n.choose k_1) * ((∑ k_2 ∈ range (k_1 + 1), ↑(k_1.choose k_2) * ((a_1.2 w - (a k).c w) ^ k_2 * EC (ν k) fun q => H k q * (q.2 w - (b k).c w) ^ (k_1 - k_2))) * Δ ^ (n - k_1))
  simp only [← EC_mul_const, ← EC_const_mul, ← EC_sum, sum_mul, mul_sum]
  --> ⊢ (EC (μ k) fun p => EC (ν k) fun q => ∑ x ∈ range (n + 1), ∑ i ∈ range (x + 1), H k q * ((p.2 w - (a k).c w) ^ i * (q.2 w - (b k).c w) ^ (x - i) * ↑(x.choose i) * Δ ^ (n - x) * ↑(n.choose x))) = EC (μ k) fun a_1 => EC (ν k) fun a_2 => ∑ k_1 ∈ range (n + 1), ∑ i ∈ range (k_1 + 1), ↑(n.choose k_1) * (↑(k_1.choose i) * ((a_1.2 w - (a k).c w) ^ i * (H k a_2 * (a_2.2 w - (b k).c w) ^ (k_1 - i))) * Δ ^ (n - k_1))
  exact EC_congr _ fun _ _ => EC_congr _ fun _ _ => sum_congr rfl fun _ _ => sum_congr rfl fun _ _ => by ring

theorem sum_enc (hl : 1 ≤ l) (h : ∀ k < nt, (a k).WF ∧ Enc (a k) l (μ k)) (h' : ∀ k < nt, (b k).WF ∧ Enc (b k) l (ν k))
    (mass : (∑ k ∈ range nt, μ k * ν k).mass = v.mass) : Enc v l (∑ k ∈ range nt, μ k * ν k) := by
  refine .of (.sum fun k hk => ?_) mass fun w hw n hn => ?_
  --> k : ℕ;  hk : k ∈ range nt  ⊢ All (fun x => v.Curve x.2) (μ k * ν k)
  · rw [mem_range] at hk
    --> hk : k < nt
    exact (h k hk).2.all.mul (h' k hk).2.all fun _ _ => sum_curve ok hk
  --> w : ℂ;  hw : ‖w‖ < v.ρ;  n : ℕ;  hn : n < v.N
  --> ⊢ ‖(EC (∑ k ∈ range nt, μ k * ν k) fun p => (p.2 w - v.c w) ^ n) - v.M n w‖ ≤ l * v.r n
  convert sum_mom (ν := ν) ok hl hw 1 (fun k hk => (h k hk).1) (fun k hk => (h k hk).2)
    (fun k hk e => by simpa [EC_map] using (h' k hk).2.toMom (h' k hk).1 hl e) hn using 3
  --> ⊢ … = ∑ k ∈ range nt, EC (μ k) fun p => EC (ν k) fun q => 1 k q * (p.2 w + q.2 w - v.c w) ^ n
  simp [Complex.ext_iff, EC_re, EC_im, lawSum_apply, conv_apply]

end

/-! ### Reads -/

/-- The deficit of the edge that brings `q` to a vertex whose other edges bring `p`. -/
def dfc (p q : Pair) : ℝ := 1 - √(1 - |tor p.1 q.1|)

theorem dfc_nonneg (p q) : 0 ≤ dfc p q := by simp [dfc]
theorem dfc_le_one (p q) : dfc p q ≤ 1 := by simp [dfc]

theorem tor_sign (hs : s = 1 ∨ s = -1) {K k} (h : Nice K) (hk : Nice k) {G x y : ℝ} (hG : 0 < G) (e : G ^ 2 * (x + y) = 1)
    (hx : 0 ≤ s * (K G - x)) (hy : 0 ≤ s * (k G - y)) : 0 ≤ s * (tor K k - G ^ 2 * x * y) := by
  have a := h.nonneg G hG.le
  --> a : 0 ≤ K G
  have b := hk.nonneg G hG.le
  --> b : 0 ≤ k G
  have pos := pos_of_mul_pos_right (e ▸ one_pos) (sq_nonneg G)
  --> pos : 0 < x + y
  have key : K G * k G - G ^ 2 * x * y * (K G + k G) = G ^ 2 * (K G * x * (k G - y) + k G * y * (K G - x)) := by
    linear_combination -(K G * k G * e)
  obtain ⟨lo, hi⟩ := h.tor_mem_uIcc hk hG
  --> lo : min (G ^ 2 * K G * k G) (K G * k G / (K G + k G)) ≤ tor K k
  --> hi : tor K k ≤ max (G ^ 2 * K G * k G) (K G * k G / (K G + k G))
  obtain rfl | rfl := hs
  --> hx : 0 ≤ 1 * (K G - x);  hy : 0 ≤ 1 * (k G - y)  ⊢ 0 ≤ 1 * (tor K k - G ^ 2 * x * y)
  · rw [one_mul] at hx hy ⊢
    --> hx : 0 ≤ K G - x;  hy : 0 ≤ k G - y  ⊢ 0 ≤ tor K k - G ^ 2 * x * y
    rw [sub_nonneg]
    --> ⊢ G ^ 2 * x * y ≤ tor K k
    refine (le_or_gt (G ^ 2 * x * y) 0).elim (·.trans (h.tor_nonneg hk)) fun c => ?_
    --> c : 0 < G ^ 2 * x * y
    rw [mul_assoc] at c
    --> c : 0 < G ^ 2 * (x * y)
    obtain ⟨c, d⟩ | ⟨c, d⟩ := mul_pos_iff.1 (pos_of_mul_pos_right c (sq_nonneg G))
    --> c : 0 < x;  d : 0 < y
    · refine le_trans (le_min (by gcongr <;> linarith) ?_) lo
      --> ⊢ G ^ 2 * x * y ≤ K G * k G / (K G + k G)
      rw [le_div_iff₀ (by linarith), ← sub_nonneg, key]
      --> ⊢ 0 ≤ G ^ 2 * (K G * x * (k G - y) + k G * y * (K G - x))
      positivity
    --> c : x < 0;  d : y < 0
    · linarith
  --> hx : 0 ≤ -1 * (K G - x);  hy : 0 ≤ -1 * (k G - y)  ⊢ 0 ≤ -1 * (tor K k - G ^ 2 * x * y)
  · rw [neg_one_mul, neg_sub, sub_nonneg] at hx hy ⊢
    --> hx : K G ≤ x;  hy : k G ≤ y  ⊢ tor K k ≤ G ^ 2 * x * y
    have c := a.trans hx
    --> c : 0 ≤ x
    have d := b.trans hy
    --> d : 0 ≤ y
    refine hi.trans (max_le (by gcongr) (div_le_of_le_mul₀ (by positivity) (by positivity) ?_))
    --> ⊢ K G * k G ≤ G ^ 2 * x * y * (K G + k G)
    grw [← sub_nonpos, key, sub_nonpos.2 hx, sub_nonpos.2 hy]
    --> ⊢ G ^ 2 * (K G * x * 0 + k G * y * 0) ≤ 0
    simp

theorem dfc_sign (hs : s = 1 ∨ s = -1) {v'} (hp : In s v p) (hq : In s v' q) {x H : ℝ} (h : |x| < v.ρ) (h' : |x| < v'.ρ)
    (h1 : x < 1) (h2 : -1 / 2 < x) (e : 0 ≤ s * ((1 + 2 * x) ^ 2 * ((p.2 x).re + (q.2 x).re) - (1 - x)))
    (su : Suits s x (q.2 x).re H) : 0 ≤ s * (dfc p q - H) := by
  replace h1 := sub_pos.2 h1
  --> h1 : 0 < 1 - x
  have h3 : 0 < 1 + 2 * x := by linarith
  have b := hp.bounds x h h2.le
  --> b : 0 ≤ s * (p.1 ((1 + 2 * x) / (1 - x)) - (1 - x) * (p.2 ↑x).re)
  have b' := hq.bounds x h' h2.le
  --> b' : 0 ≤ s * (q.1 ((1 + 2 * x) / (1 - x)) - (1 - x) * (q.2 ↑x).re)
  obtain ⟨f0, f⟩ := su
  --> f0 : 0 ≤ 1 - H
  --> f : 0 ≤ s * ((1 - H) ^ 2 - 1 + (q.2 ↑x).re * (1 - x) - ((q.2 ↑x).re * (1 + 2 * x)) ^ 2)
  generalize (p.2 x).re = Ξ, (q.2 x).re = ξ, 1 + 2 * x = y, 1 - x = z at *
  --> Ξ ξ y z : ℝ;  e : 0 ≤ s * (y ^ 2 * (Ξ + ξ) - z);  h1 : 0 < z;  h3 : 0 < y
  --> b : 0 ≤ s * (p.1 (y / z) - z * Ξ);  b' : 0 ≤ s * (q.1 (y / z) - z * ξ)
  --> f : 0 ≤ s * ((1 - H) ^ 2 - 1 + ξ * z - (ξ * y) ^ 2)
  have t := tor_sign hs hp.nice hq.nice (x := z ^ 2 / y ^ 2 - z * ξ) (div_pos h3 h1) (by field_simp; /-> ⊢ z - y ^ 2 * ξ + y ^ 2 * ξ = z -/ ring)
    ((add_nonneg b (mul_nonneg (div_pos h1 (pow_pos h3 2)).le e)).trans_eq (by field_simp; ring)) b'
  --> t : 0 ≤ s * (tor p.1 q.1 - (y / z) ^ 2 * (z ^ 2 / y ^ 2 - z * ξ) * (z * ξ))
  replace t : 0 ≤ s * ((1 - H) ^ 2 - (1 - tor p.1 q.1)) := (add_nonneg t f).trans_eq (by field_simp; /-> ⊢ s * (tor p.1 q.1 - ξ * (z - y ^ 2 * ξ) + ((1 - H) ^ 2 - 1 + z * ξ - y ^ 2 * ξ ^ 2)) = s * ((1 - H) ^ 2 - (1 - tor p.1 q.1)) -/ ring)
  rw [dfc, abs_of_nonneg (hp.nice.tor_nonneg hq.nice), sub_right_comm]
  --> ⊢ 0 ≤ s * (1 - H - √(1 - tor p.1 q.1))
  obtain rfl | rfl := hs
  --> hp : In 1 v p;  hq : In 1 v' q;  e : 0 ≤ 1 * (y ^ 2 * (Ξ + ξ) - z);  b : 0 ≤ 1 * (p.1 (y / z) - z * Ξ)
  --> b' : 0 ≤ 1 * (q.1 (y / z) - z * ξ);  f : 0 ≤ 1 * ((1 - H) ^ 2 - 1 + ξ * z - (ξ * y) ^ 2)
  --> t : 0 ≤ 1 * ((1 - H) ^ 2 - (1 - tor p.1 q.1))  ⊢ 0 ≤ 1 * (1 - H - √(1 - tor p.1 q.1))
  · rwa [one_mul, sub_nonneg, Real.sqrt_le_left f0, ← sub_nonneg, ← one_mul (_ - _)]
  --> hp : In (-1) v p;  hq : In (-1) v' q;  e : 0 ≤ -1 * (y ^ 2 * (Ξ + ξ) - z)
  --> b : 0 ≤ -1 * (p.1 (y / z) - z * Ξ);  b' : 0 ≤ -1 * (q.1 (y / z) - z * ξ)
  --> f : 0 ≤ -1 * ((1 - H) ^ 2 - 1 + ξ * z - (ξ * y) ^ 2);  t : 0 ≤ -1 * ((1 - H) ^ 2 - (1 - tor p.1 q.1))
  --> ⊢ 0 ≤ -1 * (1 - H - √(1 - tor p.1 q.1))
  · linarith [Real.le_sqrt_of_sq_le (show (1 - H) ^ 2 ≤ 1 - tor p.1 q.1 by linarith)]

theorem read_sign (hs : s = 1 ∨ s = -1) (ok : SumOK v nt a b) {bn : ℕ → Node} {mv : ℕ → ℝ} {val}
    (mark : ∀ k < nt, MarkOK s (bn k) (b k) (mv k)) (read : ReadOK s v val)
    (mass : v.mass = ∑ k ∈ range nt, (a k).mass * (b k).mass)
    (h : ∀ k < nt, (a k).WF ∧ All (In s (a k)) (μ k) ∧ Enc (a k) 1 (μ k))
    (h' : ∀ k < nt, (b k).WF ∧ All (In s (bn k)) (ν k) ∧ Enc (bn k) 1 (ν k)) :
    0 ≤ s * (∑ k ∈ range nt, μ k (fun p => ν k (dfc p)) - (val + ∑ k ∈ range nt, (a k).mass * mv k)) := by
  choose wf ia ea using h
  --> wf : ∀ k < nt, (a k).WF;  ia : ∀ k < nt, All (In s (a k)) (μ k);  ea : ∀ k < nt, Enc (a k) 1 (μ k)
  choose wf' ib eb using h'
  --> wf' : ∀ k < nt, (b k).WF;  ib : ∀ k < nt, All (In s (bn k)) (ν k);  eb : ∀ k < nt, Enc (bn k) 1 (ν k)
  choose! H B me su h0 using fun k hk => (mark k hk).2 _ (eb k hk)
  --> H : ℕ → (ℂ → ℂ) → ℂ → ℂ;  B : ℕ → (ℂ → ℂ) → ℝ
  --> me : ∀ k < nt, (b k).MEncl (Law.map Prod.snd (ν k)) (fun ξ => ξ) (H k) (B k)
  --> su : ∀ k < nt, ∀ ξ ∈ (Law.map Prod.snd (ν k)).supp, ∀ (x : ℝ), |x| < (b k).ρ → Suits s x (ξ ↑x).re (H k ξ ↑x).re
  --> h0 : ∀ k < nt, 0 ≤ s * (((Law.map Prod.snd (ν k)) fun ξ => (H k ξ 0).re) - mv k)
  let π : Law (ℕ × Pair × Pair) := .sum (range nt) fun k => (μ k).bind fun p => (ν k).map fun q => (k, p, q)
  have πa (f) : π f = ∑ k ∈ range nt, μ k fun p => ν k fun q => f (k, p, q) := Law.sum_apply ..
  have sp (z) (e : z ∈ π.supp) : z.1 < nt ∧ z.2.1 ∈ (μ z.1).supp ∧ z.2.2 ∈ (ν z.1).supp ∧ z.2.2.2 ∈ ((ν z.1).map Prod.snd).supp := by
    simp only [π, Law.mem_supp_sum, Law.mem_supp_bind, Law.mem_supp_map, mem_range] at e ⊢
    --> e : ∃ b < nt, ∃ a ∈ (μ b).supp, ∃ a_1 ∈ (ν b).supp, (b, a, a_1) = z
    --> ⊢ z.1 < nt ∧ z.2.1 ∈ (μ z.1).supp ∧ z.2.2 ∈ (ν z.1).supp ∧ ∃ a ∈ (ν z.1).supp, a.2 = z.2.2.2
    obtain ⟨k, hk, p, hp, q, hq, rfl⟩ := e
    --> k : ℕ;  hk : k < nt;  p : Pair;  hp : p ∈ (μ k).supp;  q : Pair;  hq : q ∈ (ν k).supp
    --> ⊢ (k, p, q).1 < nt ∧ (k, p, q).2.1 ∈ (μ (k, p, q).1).supp ∧ (k, p, q).2.2 ∈ (ν (k, p, q).1).supp ∧ ∃ a ∈ (ν (k, p, q).1).supp, a.2 = (k, p, q).2.2.2
    exact ⟨hk, hp, hq, q, hq, rfl⟩
  choose hk hp hq hξ using sp
  --> hk : ∀ z ∈ π.supp, z.1 < nt;  hp : ∀ z ∈ π.supp, z.2.1 ∈ (μ z.1).supp
  --> hq : ∀ z ∈ π.supp, z.2.2 ∈ (ν z.1).supp;  hξ : ∀ z ∈ π.supp, z.2.2.2 ∈ (Law.map Prod.snd (ν z.1)).supp
  have r (z e) := (ok.ρ _ (hk z e)).2
  --> r : ∀ z ∈ π.supp, v.ρ ≤ (b z.1).ρ
  obtain ⟨x, hx, e⟩ := read _ π (fun z => z.2.1.2 + z.2.2.2) (fun z => H z.1 z.2.2.2) (fun z => B z.1 z.2.2.2)
    ⟨fun z e => sum_curve ok (hk z e) (ia _ (hk z e) _ (hp z e)).curve ((me _ (hk z e)).curve _ (hξ z e)),
      fun z e => ((me _ (hk z e)).holo _ (hξ z e)).mono (Metric.ball_subset_ball (r z e)),
      fun z e w hw => (me _ (hk z e)).bound _ (hξ z e) w (hw.trans_le (r z e)), by
      --> ⊢ (π fun z => B z.1 z.2.2.2) ≤ v.mass
      rw [πa, mass]
      --> ⊢ (∑ k ∈ range nt, (μ k) fun p => (ν k) fun q => B (k, p, q).1 (k, p, q).2.2.2) ≤ ∑ k ∈ range nt, (a k).mass * (b k).mass
      refine sum_le_sum fun k hk => ?_
      --> k : ℕ;  hk : k ∈ range nt
      --> ⊢ ((μ k) fun p => (ν k) fun q => B (k, p, q).1 (k, p, q).2.2.2) ≤ (a k).mass * (b k).mass
      rw [mem_range] at hk
      --> hk : k < nt
      rw [← (ea k hk).mass, mul_comm]
      --> ⊢ ((μ k) fun p => (ν k) fun q => B (k, p, q).1 (k, p, q).2.2.2) ≤ (b k).mass * (Law.map Prod.snd (μ k)).mass
      exact (μ k).E_le_const fun _ _ => (me k hk).mass, fun w hw n hn => by
      --> w : ℂ;  hw : ‖w‖ < v.ρ;  n : ℕ;  hn : n < v.N
      --> ⊢ ‖(EC π fun a => deriv (H a.1 a.2.2.2) w * ((a.2.1.2 + a.2.2.2) w - v.c w) ^ n) - v.M n w‖ ≤ v.r n
      convert sum_mom (ν := ν) ok le_rfl hw (fun k q => deriv (H k q.2) w) wf ea
        (fun k hk e => by simpa only [EC_map] using (me k hk).toMom (wf' k hk) e) hn using 3
      --> ⊢ … = ∑ k ∈ range nt, EC (μ k) fun p => EC (ν k) fun q => deriv (H k q.2) w * (p.2 w + q.2 w - v.c w) ^ n
      · simp only [Complex.ext_iff, EC_re, EC_im, πa, Complex.re_sum, Complex.im_sum, Pi.add_apply, and_self]
      --> ⊢ v.r n = 1 * v.r n
      · rw [one_mul]⟩
  --> x : ℕ × Pair × Pair → ℝ
  --> hx : ∀ a ∈ π.supp, |x a| < v.ρ ∧ -1 / 2 < x a ∧ 0 ≤ s * ((1 + 2 * x a) ^ 2 * ((a.2.1.2 + a.2.2.2) ↑(x a)).re - (1 - x a))
  --> e : 0 ≤ s * ((π fun a => (H a.1 a.2.2.2 ↑(x a) - H a.1 a.2.2.2 0).re) - val)
  have e1 := π.E_nonneg fun z e =>
    have ⟨c, d, f⟩ := hx z e
    have k := hk z e
    have ca := c.trans_le (ok.ρ _ k).1
    have cb := c.trans_le (r z e)
    dfc_sign hs (ia _ k _ (hp z e)) (ib _ k _ (hq z e)) ca (cb.trans_le (mark _ k).1) (lt_one_of_wf (wf _ k) ca) d f
      (su _ k _ (hξ z e) _ cb)
  --> e1 : 0 ≤ π fun z => s * (dfc z.2.1 z.2.2 - (H z.1 z.2.2.2 ↑(x z)).re)
  have e2 : 0 ≤ s * (π (fun z => (H z.1 z.2.2.2 0).re) - ∑ k ∈ range nt, (a k).mass * mv k) := by
    rw [πa, ← sum_sub_distrib, mul_sum]
    --> ⊢ 0 ≤ ∑ i ∈ range nt, s * (((μ i) fun p => (ν i) fun q => (H (i, p, q).1 (i, p, q).2.2.2 0).re) - (a i).mass * mv i)
    refine sum_nonneg fun k hk => (mul_nonneg (μ k).mass_nonneg (h0 k (mem_range.1 hk))).trans_eq ?_
    --> k : ℕ;  hk : k ∈ range nt
    --> ⊢ (μ k).mass * (s * (((Law.map Prod.snd (ν k)) fun ξ => (H k ξ 0).re) - mv k)) = s * (((μ k) fun p => (ν k) fun q => (H (k, p, q).1 (k, p, q).2.2.2 0).re) - (a k).mass * mv k)
    simp only [Law.E_const, ← (ea k (mem_range.1 hk)).mass, Law.mass_map, Law.map_apply]
    --> ⊢ (μ k).mass * (s * (((ν k) fun a => (H k a.2 0).re) - mv k)) = s * (((ν k) fun q => (H k q.2 0).re) * (μ k).mass - (μ k).mass * mv k)
    ring
  simp only [Complex.sub_re, Law.E_const_mul, Law.E_sub] at e e1
  --> e : 0 ≤ s * (((π fun a => (H a.1 a.2.2.2 ↑(x a)).re) - π fun a => (H a.1 a.2.2.2 0).re) - val)
  --> e1 : 0 ≤ s * ((π fun a => dfc a.2.1 a.2.2) - π fun a => (H a.1 a.2.2.2 ↑(x a)).re)
  rw [← πa fun z => dfc z.2.1 z.2.2]
  --> ⊢ 0 ≤ s * ((π fun z => dfc z.2.1 z.2.2) - (val + ∑ k ∈ range nt, (a k).mass * mv k))
  linarith

end MC.Sem.Conv

end
end

section -- Sem.Cover


/-! The laws of all nodes. As the keys are distinct, nothing is counted twice. -/

noncomputable section
namespace MC.Sem.Conv
open Finset

variable {C : Cert} {D : Law Pair} {Λ : ℕ → Law Pair}

theorem sum_terms_le {M β : Type} [AddCommMonoid M] [PartialOrder M] [IsOrderedAddMonoid M] [Nonempty β] {lo hi key}
    (h : C.Distinct lo hi key) {S : Finset ℕ} {B : Finset β} {f : β → M} {g : ℕ → ℕ → M} (f0 : ∀ b, 0 ≤ f b)
    (ψ : β → ℕ × ℕ) (hS : S ⊆ Ico lo hi)
    (H : ∀ v ∈ S, lo ≤ v → v < hi → ∀ k < C.nt v, ∃ b ∈ B, ψ b = (key v k, C.tb v k) ∧ g v k = f b) :
    ∑ v ∈ S, ∑ k ∈ range (C.nt v), g v k ≤ ∑ b ∈ B, f b := by
  classical
  choose hv hk using fun z (e : z ∈ S.sigma fun v => range (C.nt v)) => (mem_sigma.1 e).imp_right mem_range.1
  --> hv : ∀ z ∈ S.sigma fun v => range (C.nt v), z.fst ∈ S
  --> hk : ∀ z ∈ S.sigma fun v => range (C.nt v), z.snd < C.nt z.fst
  choose l u using fun z e => mem_Ico.1 (hS (hv z e))
  --> l : ∀ z ∈ S.sigma fun v => range (C.nt v), lo ≤ z.fst
  --> u : ∀ z ∈ S.sigma fun v => range (C.nt v), z.fst < hi
  choose! φ mem inv eq using fun z e => H _ (hv z e) (l z e) (u z e) _ (hk z e)
  --> φ : (_ : ℕ) × ℕ → β;  mem : ∀ z ∈ S.sigma fun v => range (C.nt v), φ z ∈ B
  --> inv : ∀ z ∈ S.sigma fun v => range (C.nt v), ψ (φ z) = (key z.fst z.snd, C.tb z.fst z.snd)
  --> eq : ∀ z ∈ S.sigma fun v => range (C.nt v), g z.fst z.snd = f (φ z)
  rw [sum_sigma', sum_congr rfl eq]
  --> ⊢ ∑ x ∈ S.sigma fun v => range (C.nt v), f (φ x) ≤ ∑ b ∈ B, f b
  refine (sum_image fun z e z' e' c => ?_).ge.trans (sum_le_sum_of_subset_of_nonneg (image_subset_iff.2 mem) fun _ _ _ => f0 _)
  --> z : (_ : ℕ) × ℕ;  e : z ∈ ↑(S.sigma fun v => range (C.nt v));  z' : (_ : ℕ) × ℕ
  --> e' : z' ∈ ↑(S.sigma fun v => range (C.nt v));  c : φ z = φ z'  ⊢ z = z'
  obtain ⟨a, b⟩ := Prod.ext_iff.1 ((inv z e).symm.trans (c ▸ inv z' e'))
  --> a : (key z.fst z.snd, C.tb z.fst z.snd).1 = (key z'.fst z'.snd, C.tb z'.fst z'.snd).1
  --> b : (key z.fst z.snd, C.tb z.fst z.snd).2 = (key z'.fst z'.snd, C.tb z'.fst z'.snd).2
  simpa [Sigma.ext_iff] using h _ (l z e) (u z e) _ (hk z e) _ (l z' e') (u z' e') _ (hk z' e') a b

theorem terms_lt (W : C.Wiring) {v} (l : C.nk + 40 ≤ v) (u : v < C.v2 + C.nk) {k} (hk : k < C.nt v) :
    C.ta v k < v ∧ C.tb v k < v := by
  have := W.sizes
  --> this : 0 < C.nk ∧ C.nk + 40 ≤ C.v1 ∧ C.v1 ≤ C.v2 ∧ C.v3 + 40 = C.v1 + C.v2 ∧ C.v3 ≤ C.V
  obtain a | a := lt_or_ge v C.v1
  --> a : v < C.v1
  · have := W.bundle v l a k hk; /-> this : C.ta v k = C.nk ∧ C.tb v k < C.nk -/ omega
  --> a : C.v1 ≤ v
  obtain b | b := lt_or_ge v C.v2
  --> b : v < C.v2
  · have := W.state v a b k hk; /-> this : (C.ta v k = C.nk ∨ C.v1 ≤ C.ta v k) ∧ C.ta v k < v ∧ C.idx (C.ta v k) + 1 = C.idx v ∧ C.nk + 40 ≤ C.tb v k ∧ C.tb v k < C.v1 ∧ C.idx (C.tb v k) = C.use (C.ta v k) -/ omega
  --> b : C.v2 ≤ v
  obtain ⟨c, d, e⟩ := W.group v b u k hk
  --> c : C.v1 ≤ C.tb v k;  d : C.tb v k < C.v2;  e : C.ta v k = C.nk + C.idx (C.tb v k)
  have := W.level _ c d; /-> this : 0 < C.idx (C.tb v k) ∧ C.idx (C.tb v k) < 40 -/ omega

/-- `Λ v` is the law of node `v`, and `D` that of the dead messages. -/
structure Wired (C : Cert) (D : Law Pair) (Λ : ℕ → Law Pair) : Prop where
  scalar : ∀ n < 40, Λ (C.nk + n) = if n = 0 then 1 else deadLaw D n
  sum : ∀ v, C.nk + 40 ≤ v → v < C.v2 + C.nk → Λ v = ∑ k ∈ range (C.nt v), Λ (C.ta v k) * Λ (C.tb v k)

def lawOf (C : Cert) (L : ℕ → Law Pair) (v : ℕ) : Law Pair :=
  if v < C.nk + 40 then L v else
    ∑ k ∈ range (C.nt v), if h : C.ta v k < v ∧ C.tb v k < v then lawOf C L (C.ta v k) * lawOf C L (C.tb v k) else 0
decreasing_by exacts [h.1, h.2]

theorem exists_wired (W : C.Wiring) (D) (L : ℕ → Law Pair) : ∃ Λ, Wired C D Λ ∧ ∀ κ < C.nk, Λ κ = L κ := by
  refine ⟨lawOf C fun v => if v < C.nk then L v else if v = C.nk then 1 else deadLaw D (v - C.nk),
    ⟨fun n hn => ?_, fun v l u => ?_⟩, fun κ h => ?_⟩ <;> rw [lawOf]
  --> n : ℕ;  hn : n < 40  ⊢ (long)
  · simp [hn]
  --> v : ℕ;  l : C.nk + 40 ≤ v;  u : v < C.v2 + C.nk  ⊢ (long)
  · exact (if_neg l.not_gt).trans (sum_congr rfl fun k hk => dif_pos (terms_lt W l u (mem_range.1 hk)))
  --> κ : ℕ;  h : κ < C.nk
  --> ⊢ (if κ < C.nk + 40 then if κ < C.nk then L κ else if κ = C.nk then 1 else deadLaw D (κ - C.nk) else ∑ k ∈ range (C.nt κ), if h : C.ta κ k < κ ∧ C.tb κ k < κ then lawOf C (fun v => if v < C.nk then L v else if v = C.nk then 1 else deadLaw D (v - C.nk)) (C.ta κ k) * lawOf C (fun v => if v < C.nk then L v else if v = C.nk then 1 else deadLaw D (v - C.nk)) (C.tb κ k) else 0) = L κ
  · rw [if_pos (by omega), if_pos h]

def bundles (C : Cert) (p : ℕ) : Finset ℕ := {b ∈ Ico (C.nk + 40) C.v1 | C.idx b = p}
def states (C : Cert) (n : ℕ) : Finset ℕ := {a ∈ Ico C.v1 C.v2 | C.idx a = n}

namespace Wired
variable (h : Wired C D Λ) (W : C.Wiring)
include h W

theorem induct {P : ℕ → Law Pair → Prop} (kind : ∀ κ < C.nk, P κ (Λ κ))
    (scalar : ∀ n < 40, P (C.nk + n) (if n = 0 then 1 else deadLaw D n))
    (sum : ∀ v, C.nk + 40 ≤ v → v < C.v2 + C.nk → (∀ k < C.nt v, P (C.ta v k) (Λ (C.ta v k))) →
      (∀ k < C.nt v, P (C.tb v k) (Λ (C.tb v k))) → P v (∑ k ∈ range (C.nt v), Λ (C.ta v k) * Λ (C.tb v k))) :
    ∀ v < C.v2 + C.nk, P v (Λ v) := by
  intro v
  --> v : ℕ  ⊢ v < C.v2 + C.nk → P v (Λ v)
  induction v using Nat.strong_induction_on with | _ v ih
  --> ih : ∀ m < v, m < C.v2 + C.nk → P m (Λ m)
  refine fun u => (lt_or_ge v C.nk).elim (kind v) fun l => ?_
  --> u : v < C.v2 + C.nk;  l : C.nk ≤ v
  obtain ⟨n, rfl⟩ := Nat.exists_eq_add_of_le l
  --> n : ℕ;  ih : ∀ m < C.nk + n, m < C.v2 + C.nk → P m (Λ m);  u : C.nk + n < C.v2 + C.nk
  --> l : C.nk ≤ C.nk + n  ⊢ P (C.nk + n) (Λ (C.nk + n))
  obtain c | c := lt_or_ge n 40
  --> c : n < 40
  · exact h.scalar n c ▸ scalar n c
  --> c : 40 ≤ n
  replace c := Nat.add_le_add_left c C.nk
  --> c : C.nk + 40 ≤ C.nk + n
  replace ih (a) (e : a < C.nk + n) := ih a e (e.trans u)
  --> ih : ∀ a < C.nk + n, P a (Λ a)
  exact h.sum _ c u ▸ sum _ c u (fun k hk => ih _ (terms_lt W c u hk).1) fun k hk => ih _ (terms_lt W c u hk).2

omit W in
theorem sum_eq {S : Finset ℕ} {lo hi} (hS : S ⊆ Ico lo hi) (l : C.nk + 40 ≤ lo) (u : hi ≤ C.v2 + C.nk) :
    ∑ v ∈ S, Λ v = ∑ v ∈ S, ∑ k ∈ range (C.nt v), Λ (C.ta v k) * Λ (C.tb v k) :=
  sum_congr rfl fun v e => have ⟨a, b⟩ := mem_Ico.1 (hS e); h.sum v (l.trans a) (b.trans_le u)

theorem bundles_le (p) : ∑ b ∈ bundles C p, Λ b ≤ ∑ κ ∈ range C.nk, Λ κ := by
  have := W.sizes
  --> this : 0 < C.nk ∧ C.nk + 40 ≤ C.v1 ∧ C.v1 ≤ C.v2 ∧ C.v3 + 40 = C.v1 + C.v2 ∧ C.v3 ≤ C.V
  rw [bundles, h.sum_eq (filter_subset ..) le_rfl (by omega)]
  --> ⊢ ∑ v ∈ Ico (C.nk + 40) C.v1 with C.idx v = p, ∑ k ∈ range (C.nt v), Λ (C.ta v k) * Λ (C.tb v k) ≤ ∑ κ ∈ range C.nk, Λ κ
  refine sum_terms_le W.bundleKey (fun _ => zero_le) (p, ·) (filter_subset ..) fun v e l u k hk => ⟨C.tb v k, ?_⟩
  --> v : ℕ;  e : v ∈ {b ∈ Ico (C.nk + 40) C.v1 | C.idx b = p};  l : C.nk + 40 ≤ v;  u : v < C.v1;  k : ℕ
  --> hk : k < C.nt v
  --> ⊢ C.tb v k ∈ range C.nk ∧ (p, C.tb v k) = (C.idx v, C.tb v k) ∧ Λ (C.ta v k) * Λ (C.tb v k) = Λ (C.tb v k)
  simp [W.bundle v l u k hk, (mem_filter.1 e).2, show Λ C.nk = 1 from h.scalar 0 (by omega)]

theorem states_le (n) : ∑ a ∈ (if n = 0 then {C.nk} else states C n), Λ a ≤ (∑ κ ∈ range C.nk, Λ κ) ^ n := by
  have := W.sizes
  --> this : 0 < C.nk ∧ C.nk + 40 ≤ C.v1 ∧ C.v1 ≤ C.v2 ∧ C.v3 + 40 = C.v1 + C.v2 ∧ C.v3 ≤ C.V
  induction n with
  --> ⊢ ∑ a ∈ if 0 = 0 then {C.nk} else states C 0, Λ a ≤ (∑ κ ∈ range C.nk, Λ κ) ^ 0
  | zero => simpa using (h.scalar 0 (by omega)).le
  | succ n ih =>
    --> ih : ∑ a ∈ if n = 0 then {C.nk} else states C n, Λ a ≤ (∑ κ ∈ range C.nk, Λ κ) ^ n
    --> ⊢ ∑ a ∈ if n + 1 = 0 then {C.nk} else states C (n + 1), Λ a ≤ (∑ κ ∈ range C.nk, Λ κ) ^ (n + 1)
    grw [pow_succ, ← ih]
    --> ⊢ … ≤ (∑ a ∈ if n = 0 then {C.nk} else states C n, Λ a) * ∑ κ ∈ range C.nk, Λ κ
    rw [if_neg n.succ_ne_zero, states, h.sum_eq (filter_subset ..) this.2.1 (by omega), sum_mul]
    --> ⊢ ∑ v ∈ Ico C.v1 C.v2 with C.idx v = n + 1, ∑ k ∈ range (C.nt v), Λ (C.ta v k) * Λ (C.tb v k) ≤ ∑ i ∈ …, Λ i * ∑ κ ∈ range C.nk, Λ κ
    refine le_trans ?_ (sum_le_sum fun a _ => mul_le_mul_right (h.bundles_le W (C.use a)) _)
    --> ⊢ … ≤ ∑ i ∈ …, Λ i * ∑ b ∈ bundles C (C.use i), Λ b
    simp only [mul_sum]
    --> ⊢ … ≤ ∑ x ∈ …, ∑ i ∈ bundles C (C.use x), Λ x * Λ i
    refine le_of_le_of_eq ?_ (sum_sigma' ..).symm
    --> ⊢ … ≤ ∑ x ∈ (if n = 0 then {C.nk} else states C n).sigma fun x => bundles C (C.use x), Λ x.fst * Λ x.snd
    refine sum_terms_le W.stateKey (fun _ => zero_le) (fun z => (z.1, z.2)) (filter_subset ..)
      fun v e l u k hk => ⟨⟨C.ta v k, C.tb v k⟩, ?_, rfl, rfl⟩
    --> v : ℕ;  e : v ∈ {a ∈ Ico C.v1 C.v2 | C.idx a = n + 1};  l : C.v1 ≤ v;  u : v < C.v2;  k : ℕ
    --> hk : k < C.nt v
    --> ⊢ ⟨C.ta v k, C.tb v k⟩ ∈ (if n = 0 then {C.nk} else states C n).sigma fun x => bundles C (C.use x)
    have := W.state v l u k hk
    --> this : (C.ta v k = C.nk ∨ C.v1 ≤ C.ta v k) ∧ C.ta v k < v ∧ C.idx (C.ta v k) + 1 = C.idx v ∧ C.nk + 40 ≤ C.tb v k ∧ C.tb v k < C.v1 ∧ C.idx (C.tb v k) = C.use (C.ta v k)
    have := W.level (C.ta v k)
    --> this : C.v1 ≤ C.ta v k → C.ta v k < C.v2 → 0 < C.idx (C.ta v k) ∧ C.idx (C.ta v k) < 40
    have (e : C.ta v k = C.nk) : C.idx (C.ta v k) = 0 := e ▸ W.unit
    have := (mem_filter.1 e).2
    --> this : C.idx v = n + 1
    split_ifs <;> simp only [mem_sigma, states, bundles, mem_filter, mem_Ico, mem_singleton] <;> omega

theorem groups_le : ∑ v ∈ Ico C.v2 (C.v2 + C.nk), Λ v + deadLaw D 0 ≤
    ∑ n ∈ range 40, deadLaw D n * (∑ κ ∈ range C.nk, Λ κ) ^ n := by
  have := W.sizes
  --> this : 0 < C.nk ∧ C.nk + 40 ≤ C.v1 ∧ C.v1 ≤ C.v2 ∧ C.v3 + 40 = C.v1 + C.v2 ∧ C.v3 ≤ C.V
  rw [sum_range_eq_add_Ico _ (by omega), pow_zero, mul_one, add_comm, h.sum_eq subset_rfl (by omega) le_rfl]
  --> ⊢ deadLaw D 0 + ∑ v ∈ Ico C.v2 (C.v2 + C.nk), ∑ k ∈ range (C.nt v), Λ (C.ta v k) * Λ (C.tb v k) ≤ deadLaw D 0 + ∑ x ∈ Ico 1 40, deadLaw D x * (∑ κ ∈ range C.nk, Λ κ) ^ x
  refine add_le_add le_rfl (le_trans ?_ (sum_le_sum fun n _ => mul_le_mul_right (h.states_le W n) _))
  --> ⊢ … ≤ ∑ i ∈ Ico 1 40, deadLaw D i * ∑ a ∈ if i = 0 then {C.nk} else states C i, Λ a
  simp only [mul_sum]
  --> ⊢ … ≤ ∑ x ∈ Ico 1 40, ∑ i ∈ if x = 0 then {C.nk} else states C x, deadLaw D x * Λ i
  refine le_of_le_of_eq ?_ (sum_sigma' ..).symm
  --> ⊢ … ≤ ∑ x ∈ (Ico 1 40).sigma fun x => …, deadLaw D x.fst * Λ x.snd
  refine sum_terms_le W.groupKey (fun _ => zero_le) (fun z => (C.nk + z.1, z.2)) subset_rfl
    fun v _ l u k hk => ⟨⟨C.idx (C.tb v k), C.tb v k⟩, ?_⟩
  --> v : ℕ;  x✝ : v ∈ Ico C.v2 (C.v2 + C.nk);  l : C.v2 ≤ v;  u : v < C.v2 + C.nk;  k : ℕ;  hk : k < C.nt v
  --> ⊢ (⟨C.idx (C.tb v k), C.tb v k⟩ ∈ …) ∧ (C.nk + ⟨C.idx (C.tb v k), C.tb v k⟩.fst, ⟨C.idx (C.tb v k), C.tb v k⟩.snd) = (C.ta v k, C.tb v k) ∧ Λ (C.ta v k) * Λ (C.tb v k) = deadLaw D ⟨C.idx (C.tb v k), C.tb v k⟩.fst * Λ ⟨C.idx (C.tb v k), C.tb v k⟩.snd
  obtain ⟨a, b, c⟩ := W.group v l u k hk
  --> a : C.v1 ≤ C.tb v k;  b : C.tb v k < C.v2;  c : C.ta v k = C.nk + C.idx (C.tb v k)
  obtain ⟨d, e⟩ := W.level _ a b
  --> d : 0 < C.idx (C.tb v k);  e : C.idx (C.tb v k) < 40
  simp [states, a, b, c, d.ne', e, Nat.one_le_iff_ne_zero, h.scalar _ e]

theorem reads_le (F : Pair → Pair → ℝ) (F0 : ∀ p q, 0 ≤ F p q) :
    ∑ v ∈ Ico C.v3 C.V, ∑ k ∈ range (C.nt v), Λ (C.ta v k) (fun p => Λ (C.bun (C.tb v k)) (F p)) ≤
      (∑ v ∈ Ico C.v2 (C.v2 + C.nk), Λ v) fun p => (∑ κ ∈ range C.nk, Λ κ) (F p) := by
  have := W.sizes
  --> this : 0 < C.nk ∧ C.nk + 40 ≤ C.v1 ∧ C.v1 ≤ C.v2 ∧ C.v3 + 40 = C.v1 + C.v2 ∧ C.v3 ≤ C.V
  rw [lawSum_apply]
  --> ⊢ … ≤ ∑ k ∈ Ico C.v2 (C.v2 + C.nk), (Λ k) …
  refine le_trans ?_ (sum_le_sum fun a _ => (Λ a).E_mono' fun p => apply_le_apply (h.bundles_le W (C.use a)) (F0 p))
  --> ⊢ … ≤ ∑ i ∈ Ico C.v2 (C.v2 + C.nk), (Λ i) fun p => (∑ b ∈ bundles C (C.use i), Λ b) (F p)
  simp only [lawSum_apply, Law.E_sum]
  --> ⊢ … ≤ ∑ x ∈ Ico C.v2 (C.v2 + C.nk), ∑ k ∈ bundles C (C.use x), (Λ x) fun a => (Λ k) (F a)
  refine le_of_le_of_eq ?_ (sum_sigma' ..).symm
  --> ⊢ … ≤ ∑ x ∈ (Ico C.v2 (C.v2 + C.nk)).sigma fun x => bundles C (C.use x), (Λ x.fst) fun a => (Λ x.snd) (F a)
  refine sum_terms_le W.readKey (fun _ => Law.E_nonneg' _ fun _ => Law.E_nonneg' _ (F0 _))
    (fun z => (z.1, z.2 + (C.v2 - 40))) subset_rfl fun v _ l u k hk => ⟨⟨C.ta v k, C.bun (C.tb v k)⟩, ?_⟩
  --> v : ℕ;  x✝ : v ∈ Ico C.v3 C.V;  l : C.v3 ≤ v;  u : v < C.V;  k : ℕ;  hk : k < C.nt v
  --> ⊢ (⟨C.ta v k, C.bun (C.tb v k)⟩ ∈ …) ∧ (⟨C.ta v k, C.bun (C.tb v k)⟩.fst, ⟨C.ta v k, C.bun (C.tb v k)⟩.snd + (C.v2 - 40)) = (C.ta v k, C.tb v k) ∧ ((Λ (C.ta v k)) fun p => (Λ (C.bun (C.tb v k))) (F p)) = (Λ ⟨C.ta v k, C.bun (C.tb v k)⟩.fst) fun a => (Λ ⟨C.ta v k, C.bun (C.tb v k)⟩.snd) (F a)
  have := W.read v l u k hk
  --> this : C.v2 ≤ C.ta v k ∧ C.ta v k < C.v2 + C.nk ∧ C.v2 + C.nk ≤ C.tb v k ∧ C.tb v k < C.v3 ∧ C.idx (C.tb v k) = C.idx (C.bun (C.tb v k)) ∧ C.idx (C.tb v k) = C.use (C.ta v k)
  simp only [mem_sigma, bundles, mem_filter, mem_Ico, Cert.bun, Prod.ext_iff, true_and, and_true] at this ⊢
  --> this : C.v2 ≤ C.ta v k ∧ C.ta v k < C.v2 + C.nk ∧ C.v2 + C.nk ≤ C.tb v k ∧ C.tb v k < C.v3 ∧ C.idx (C.tb v k) = C.idx (C.tb v k - (C.v2 - 40)) ∧ C.idx (C.tb v k) = C.use (C.ta v k)
  --> ⊢ ((C.v2 ≤ C.ta v k ∧ C.ta v k < C.v2 + C.nk) ∧ (C.nk + 40 ≤ C.tb v k - (C.v2 - 40) ∧ C.tb v k - (C.v2 - 40) < C.v1) ∧ C.idx (C.tb v k - (C.v2 - 40)) = C.use (C.ta v k)) ∧ C.tb v k - (C.v2 - 40) + (C.v2 - 40) = C.tb v k
  omega

end Wired
end MC.Sem.Conv

end
end

section -- Model.Prob


/-! Probabilities of events, and Panjer's recursion for a Poisson sum. -/

noncomputable section
namespace MC.Model
open Finset

variable {α : Type} {μ : Law α} {P Q : α → Prop}

open Classical in
def prob (μ : Law α) (P : α → Prop) : ℝ := μ fun a => if P a then 1 else 0

theorem prob_eq [DecidablePred P] : prob μ P = μ fun a => if P a then 1 else 0 := by
  unfold prob
  --> ⊢ (μ fun a => if P a then 1 else 0) = μ fun a => if P a then 1 else 0
  congr!

theorem prob_nonneg : 0 ≤ prob μ P := μ.E_nonneg' fun _ => by positivity

theorem prob_mono (h : ∀ a ∈ μ.supp, P a → Q a) : prob μ P ≤ prob μ Q :=
  μ.E_mono fun a ha => by have := h a ha; /-> this : P a → Q a  ⊢ (if P a then 1 else 0) ≤ if Q a then 1 else 0 -/ split_ifs <;> simp_all

theorem prob_of_forall (h : ∀ a ∈ μ.supp, P a) : prob μ P = μ.mass := μ.E_congr fun a ha => if_pos (h a ha)

theorem prob_not : prob μ (¬P ·) = μ.mass - prob μ P := by
  rw [eq_sub_iff_add_eq, prob, prob, ← Law.E_add]
  --> ⊢ (μ fun a => (if ¬P a then 1 else 0) + if P a then 1 else 0) = μ.mass
  exact μ.E_congr fun a _ => by by_cases h : P a <;> simp [h]

theorem prob_of_forall_not (h : ∀ a ∈ μ.supp, ¬P a) : prob μ P = 0 :=
  (μ.E_congr fun a ha => if_neg (h a ha)).trans μ.E_zero

theorem panjer_zero (μ : Law α) (v : α → ℕ) (Δ : ℕ) :
    prob (μ.poi Δ) (fun M => (M.map v).sum = 0) = ∑ N ∈ range Δ, poiW N * prob μ (v · = 0) ^ N := by
  rw [prob_eq, prob_eq, Law.poi_apply]
  --> ⊢ (∑ N ∈ range Δ, poiW N * (μ.iid N) fun a => if (Multiset.map v a).sum = 0 then 1 else 0) = ∑ N ∈ range Δ, poiW N * (μ fun a => if v a = 0 then 1 else 0) ^ N
  congr! 2 with N hN
  --> N : ℕ;  hN : N ∈ range Δ
  --> ⊢ ((μ.iid N) fun a => if (Multiset.map v a).sum = 0 then 1 else 0) = (μ fun a => if v a = 0 then 1 else 0) ^ N
  clear hN
  induction N with
  --> ⊢ ((μ.iid 0) fun a => if (Multiset.map v a).sum = 0 then 1 else 0) = (μ fun a => if v a = 0 then 1 else 0) ^ 0
  | zero => simp
  | succ N ih =>
    --> ih : ((μ.iid N) fun a => if (Multiset.map v a).sum = 0 then 1 else 0) = (μ fun a => if v a = 0 then 1 else 0) ^ N
    --> ⊢ ((μ.iid (N + 1)) …) = … ^ (N + 1)
    rw [pow_succ', ← ih, Law.iid_succ_apply, ← Law.E_mul_const]
    --> ⊢ (μ fun a => (μ.iid N) fun M => if (Multiset.map v (a ::ₘ M)).sum = 0 then 1 else 0) = μ fun a => (if v a = 0 then 1 else 0) * (μ.iid N) …
    exact μ.E_congr fun a _ => by by_cases h : v a = 0 <;> simp [h]

theorem panjer_succ (μ : Law α) (v : α → ℕ) (Δ s : ℕ) : s * prob (μ.poi (Δ + 1)) (fun M => (M.map v).sum = s) =
    4 * μ fun a => v a * prob (μ.poi Δ) fun M => v a + (M.map v).sum = s := by
  classical
  simp only [prob_eq]
  --> ⊢ (↑s * (μ.poi (Δ + 1)) fun a => if (Multiset.map v a).sum = s then 1 else 0) = 4 * μ fun a => ↑(v a) * (μ.poi Δ) fun a_1 => if v a + (Multiset.map v a_1).sum = s then 1 else 0
  simp only [← (μ.poi _).E_const_mul, ← Law.poi_mecke]
  --> ⊢ ((μ.poi (Δ + 1)) fun a => ↑s * …) = (μ.poi (Δ + 1)) fun M => (Multiset.map (fun a => ↑(v a) * if v a + (Multiset.map v (M.erase a)).sum = s then 1 else 0) M).sum
  refine Law.E_congr _ fun M _ => .trans ?_ (congrArg _ (Multiset.map_congr rfl
    (f := fun a => (v a : ℝ) * if (M.map v).sum = s then 1 else 0) fun a ha => by rw [Multiset.sum_map_erase ha]))
  --> M : Multiset α;  x✝ : M ∈ (μ.poi (Δ + 1)).supp
  --> ⊢ (↑s * if (Multiset.map v M).sum = s then 1 else 0) = (Multiset.map (fun a => ↑(v a) * if (Multiset.map v M).sum = s then 1 else 0) M).sum
  split_ifs with h
  --> h : (Multiset.map v M).sum = s  ⊢ ↑s * 1 = (Multiset.map (fun x => ↑(v x) * 1) M).sum
  · simp [← h]
  --> h : ¬(Multiset.map v M).sum = s  ⊢ ↑s * 0 = (Multiset.map (fun x => ↑(v x) * 0) M).sum
  · simp

theorem poi_le_add_tail (h : μ.mass = 1) (Δ N : ℕ) (P) : prob (μ.poi (Δ + N)) P ≤ prob (μ.poi Δ) P + poiTail Δ := by
  have : prob (μ.poi Δ) (¬P ·) ≤ prob (μ.poi (Δ + N)) (¬P ·) := by
    simp only [prob, Law.poi_apply]
    --> ⊢ (∑ N ∈ range Δ, poiW N * (μ.iid N) fun a => if ¬P a then 1 else 0) ≤ ∑ N ∈ range (Δ + N), poiW N * (μ.iid N) fun a => if ¬P a then 1 else 0
    exact sum_le_sum_of_subset_of_nonneg (by simp) fun N _ _ => mul_nonneg (poiW_pos N).le prob_nonneg
  rw [prob_not, prob_not, Law.mass_poi h, Law.mass_poi h] at this
  --> this : 1 - poiTail Δ - prob (μ.poi Δ) P ≤ 1 - poiTail (Δ + N) - prob (μ.poi (Δ + N)) P
  linarith [poiTail_pos (Δ + N)]

theorem sum_poiW_pow_le {q : ℝ} (h : 0 ≤ q) (Δ : ℕ) : ∑ N ∈ range Δ, poiW N * q ^ N ≤ Real.exp (-4 + 4 * q) := by
  grw [Real.exp_add, ← Real.sum_le_exp_of_nonneg (x := 4 * q) (by positivity) Δ, mul_sum]
  --> ⊢ ∑ N ∈ range Δ, poiW N * q ^ N ≤ ∑ i ∈ range Δ, Real.exp (-4) * ((4 * q) ^ i / ↑i.factorial)
  exact sum_le_sum fun N _ => le_of_eq (by unfold poiW; /-> N : ℕ;  x✝ : N ∈ range Δ  ⊢ Real.exp (-4) * 4 ^ N / ↑N.factorial * q ^ N = Real.exp (-4) * ((4 * q) ^ N / ↑N.factorial) -/ ring)

end MC.Model

end
end

section -- Model.Start



/-! A lower bound on the messages that holds in every round. -/

noncomputable section
namespace MC.Model
open Finset

variable {K : ℝ → ℝ} {G ε : ℝ}

def k0 (G : ℝ) : ℝ := 0.2 / (1 + G / 2)

theorem nice_k0 : Nice k0 where
  nonneg G hG := by unfold k0; /-> ⊢ 0 ≤ 0.2 / (1 + G / 2) -/ positivity
  anti G G' hG l := by unfold k0; /-> ⊢ 0.2 / (1 + G' / 2) ≤ 0.2 / (1 + G / 2) -/ gcongr
  mono G G' hG l := by
    --> ⊢ G * k0 G ≤ G' * k0 G'
    rw [k0, k0, ← mul_div_assoc, ← mul_div_assoc, div_le_div_iff₀ (by linarith) (by linarith)]
    --> ⊢ G * 0.2 * (1 + G' / 2) ≤ G' * 0.2 * (1 + G / 2)
    linarith

theorem k0_le_T (h : Nice K) (l : ∀ X, 0 ≤ X → 2 * k0 X ≤ K X) (hG : 0 ≤ G) : k0 G ≤ T K G := by
  have n := nice_k0.const_mul zero_le_two
  --> n : Nice fun G => 2 * k0 G
  refine le_trans ?_ (n.T_mono h hG l)
  --> ⊢ k0 G ≤ T (fun G => 2 * k0 G) G
  obtain ⟨hg, e⟩ := n.isGain hG
  --> hg : 0 < gain (fun G => 2 * k0 G) G
  --> e : gain (fun G => 2 * k0 G) G ^ 2 * (1 + (fun G => 2 * k0 G) (gain (fun G => 2 * k0 G) G + gain (fun G => 2 * k0 G) G ^ 2 * G) * (1 + 2 * gain (fun G => 2 * k0 G) G * G)) = 1
  have h1 := n.gain_le_one hG
  --> h1 : gain (fun G => 2 * k0 G) G ≤ 1
  rw [T, back]
  --> ⊢ k0 G ≤ gain (fun G => 2 * k0 G) G ^ 2 * (2 * k0 (gain (fun G => 2 * k0 G) G + gain (fun G => 2 * k0 G) G ^ 2 * G))
  generalize gain _ G = g at *
  --> g : ℝ;  hg : 0 < g;  e : g ^ 2 * (1 + (fun G => 2 * k0 G) (g + g ^ 2 * G) * (1 + 2 * g * G)) = 1
  --> h1 : g ≤ 1  ⊢ k0 G ≤ g ^ 2 * (2 * k0 (g + g ^ 2 * G))
  simp only [k0] at e ⊢
  --> e : g ^ 2 * (1 + 2 * (0.2 / (1 + (g + g ^ 2 * G) / 2)) * (1 + 2 * g * G)) = 1
  --> ⊢ 0.2 / (1 + G / 2) ≤ g ^ 2 * (2 * (0.2 / (1 + (g + g ^ 2 * G) / 2)))
  norm_num at e ⊢
  --> e : g ^ 2 * (1 + 2 * (1 / 5 / (1 + (g + g ^ 2 * G) / 2)) * (1 + 2 * g * G)) = 1
  --> ⊢ 1 / 5 / (1 + G / 2) ≤ g ^ 2 * (2 * (1 / 5 / (1 + (g + g ^ 2 * G) / 2)))
  field_simp at e ⊢
  --> e : g ^ 2 * (5 * (2 + g * (1 + g * G)) + 2 ^ 2 * (1 + g * 2 * G)) = 5 * (2 + g * (1 + g * G))
  --> ⊢ 2 + g * (1 + g * G) ≤ g ^ 2 * 2 * (2 + G)
  suffices 2 + g ≤ g ^ 2 * (4 + G) by linarith
  by_cases c : G * (g ^ 2 + 1.6 * g - 2) ≤ 1.2 - g
  --> c : G * (g ^ 2 + 1.6 * g - 2) ≤ 1.2 - g
  · linarith [mul_le_mul_of_nonneg_left c (sq_nonneg g)]
  --> c : ¬G * (g ^ 2 + 1.6 * g - 2) ≤ 1.2 - g
  have a : 0.82 ≤ g := by
    contrapose! c
    --> c : g < 0.82  ⊢ G * (g ^ 2 + 1.6 * g - 2) ≤ 1.2 - g
    grw [c]
    --> ⊢ G * (0.82 ^ 2 + 1.6 * 0.82 - 2) ≤ 1.2 - 0.82
    linarith
  have b : 0.3 ≤ G := by
    contrapose! c
    --> c : G < 0.3  ⊢ G * (g ^ 2 + 1.6 * g - 2) ≤ 1.2 - g
    grw [h1]
    --> ⊢ G * (1 ^ 2 + 1.6 * 1 - 2) ≤ 1.2 - 1
    linarith
  grw [← b]
  --> ⊢ 2 + g ≤ g ^ 2 * (4 + 0.3)
  linarith [sq_nonneg (g - 0.82)]

/-- The demand that `K` passes on is at least `k0`. -/
def Big (K : ℝ → ℝ) : Prop := ∀ G, 0 ≤ G → k0 G ≤ T K G

theorem big_top : Big Ktop := fun _ => k0_le_T .top fun X hX => by
  --> ⊢ 2 * k0 X ≤ Ktop X
  grw [nice_k0.2 0 X le_rfl hX]
  --> ⊢ 2 * k0 0 ≤ Ktop X
  norm_num [k0]

open Classical in
theorem big_step (hε : 0 ≤ ε) {M : Multiset (ℝ → ℝ)} (h : ∀ K ∈ M, Nice K) (c : M.card < 40)
    (l : 2 ≤ (M.map fun K => if Big K then 1 else 0).sum) : Big ((model ε).step M) := by
  refine fun _ => k0_le_T (nice_step hε h) fun X hX => ?_
  --> X : ℝ;  hX : 0 ≤ X  ⊢ 2 * k0 X ≤ (model ε).step M X
  rw [step_of_lt c]
  --> ⊢ 2 * k0 X ≤ (fun G => ε + (Multiset.map (fun K => T K G) M).sum) X
  refine le_add_of_nonneg_of_le hε ((mul_le_mul_of_nonneg_right (Nat.ofNat_le_cast.2 l) (nice_k0.1 X hX)).trans ?_)
  --> ⊢ ↑(Multiset.map (fun K => if Big K then 1 else 0) M).sum * k0 X ≤ (Multiset.map (fun K => T K X) M).sum
  rw [Nat.cast_multiset_sum, Multiset.map_map, ← Multiset.sum_map_mul_right]
  --> ⊢ (Multiset.map (fun i => (Nat.cast ∘ fun K => if Big K then 1 else 0) i * k0 X) M).sum ≤ …
  refine Multiset.sum_map_le_sum_map _ _ fun K hK => ?_
  --> K : ℝ → ℝ;  hK : K ∈ M  ⊢ (Nat.cast ∘ fun K => if Big K then 1 else 0) K * k0 X ≤ T K X
  by_cases b : Big K
  --> b : Big K
  · simpa [b] using b X hX
  --> b : ¬Big K
  · simpa [b] using (h K hK).T_nonneg hX

theorem prob_big (hε : 0 ≤ ε) (R : ℕ) : 0.84 ≤ prob ((model ε).law R) Big := by
  classical
  induction R with
  --> ⊢ 0.84 ≤ prob ((model ε).law 0) Big
  | zero => norm_num [prob, big_top]
  | succ R ih =>
    --> ih : 0.84 ≤ prob ((model ε).law R) Big  ⊢ 0.84 ≤ prob ((model ε).law (R + 1)) Big
    set μ := (model ε).law R
    let v (K) : ℕ := if Big K then 1 else 0
    have zero (Δ) : prob (μ.poi Δ) (fun M => (M.map v).sum = 0) ≤ Real.exp (-(4 * prob μ Big)) := by
      refine (panjer_zero μ v Δ).trans_le ((sum_poiW_pow_le prob_nonneg Δ).trans ?_)
      --> ⊢ Real.exp (-4 + 4 * prob μ fun x => v x = 0) ≤ Real.exp (-(4 * prob μ Big))
      simp [v, prob_not, μ]
      --> ⊢ 4 * (1 - prob ((model ε).law R) Big) + 4 * prob ((model ε).law R) Big ≤ 4
      linarith
    have one := panjer_succ μ v 39 1
    --> one : (↑1 * prob (μ.poi (39 + 1)) fun M => (Multiset.map v M).sum = 1) = 4 * μ fun a => ↑(v a) * prob (μ.poi 39) fun M => v a + (Multiset.map v M).sum = 1
    rw [μ.E_congr (g := fun K => (if Big K then 1 else 0) * prob (μ.poi 39) fun M => (M.map v).sum = 0)
      fun K _ => by by_cases b : Big K <;> simp [v, b], Law.E_mul_const, ← prob, Nat.cast_one] at one
    --> one : (1 * …) = 4 * (prob μ Big * prob (μ.poi 39) fun M => (Multiset.map v M).sum = 0)
    have bad : prob ((model ε).law (R + 1)) (¬Big ·) ≤
        prob (μ.poi 40) (fun M => (M.map v).sum = 0) + prob (μ.poi 40) (fun M => (M.map v).sum = 1) := by
      rw [prob, Auto.law_succ_apply, model_top, if_neg (not_not.2 big_top), mul_zero, add_zero, prob, prob, ← Law.E_add]
      --> ⊢ ((((model ε).law R).poi (model ε).Δ) fun M => if ¬Big ((model ε).step M) then 1 else 0) ≤ (μ.poi 40) fun a => (if (Multiset.map v a).sum = 0 then 1 else 0) + if (Multiset.map v a).sum = 1 then 1 else 0
      refine Law.E_mono _ fun M hM => ?_
      --> M : Multiset (ℝ → ℝ);  hM : M ∈ (((model ε).law R).poi (model ε).Δ).supp
      --> ⊢ (if ¬Big ((model ε).step M) then 1 else 0) ≤ (if (Multiset.map v M).sum = 0 then 1 else 0) + if (Multiset.map v M).sum = 1 then 1 else 0
      rw [Law.mem_supp_poi] at hM
      --> hM : M.card < (model ε).Δ ∧ ∀ a ∈ M, a ∈ ((model ε).law R).supp
      have : 2 ≤ (M.map v).sum → _ := big_step hε (fun K e => nice_of_mem_supp hε (hM.2 K e)) hM.1
      --> this : 2 ≤ (Multiset.map v M).sum → Big ((model ε).step M)
      split_ifs with b <;> norm_num
      --> b : ¬Big ((model ε).step M);  h✝¹ : ¬(Multiset.map v M).sum = 0;  h✝ : ¬(Multiset.map v M).sum = 1
      --> ⊢ False
      exact b (this (by omega))
    rw [prob_not, Auto.mass_law] at bad
    --> bad : 1 - prob ((model ε).law (R + 1)) Big ≤ …
    have : (1 + 4 * prob μ Big) * Real.exp (-(4 * prob μ Big)) ≤ 0.16 := by
      have : 28 ≤ Real.exp 3.36 := le_trans (by norm_num [sum_range_succ, Nat.factorial])
        (Real.sum_le_exp_of_nonneg (by norm_num) 9)
      have := mul_le_mul this (Real.add_one_le_exp (4 * prob μ Big - 3.36)) (by linarith) (by positivity)
      --> this : 28 * (4 * prob μ Big - 3.36 + 1) ≤ Real.exp 3.36 * Real.exp (4 * prob μ Big - 3.36)
      rw [← Real.exp_add, add_sub_cancel] at this
      --> this : 28 * (4 * prob μ Big - 3.36 + 1) ≤ Real.exp (4 * prob μ Big)
      rw [Real.exp_neg, mul_inv_le_iff₀ (by positivity)]
      --> ⊢ 1 + 4 * prob μ Big ≤ 0.16 * Real.exp (4 * prob μ Big)
      linarith
    linarith [zero 40, mul_le_mul_of_nonneg_left (zero 39) (show 0 ≤ prob μ Big from prob_nonneg)]

/-- `k0` with probability 0.84, and otherwise 0. -/
def startLaw : Law (ℝ → ℝ) :=
  (Law.pure k0).tilt (fun _ => 0.84) (fun _ _ => by norm_num) + (Law.pure 0).tilt (fun _ => 0.16) fun _ _ => by norm_num

theorem startLaw_apply (f) : startLaw f = 0.84 * f k0 + 0.16 * f 0 := by simp [startLaw]

theorem mem_supp_startLaw : K ∈ startLaw.supp ↔ K = k0 ∨ K = 0 := by norm_num [startLaw]

theorem dom_start (hε : 0 ≤ ε) (R : ℕ) : Dom (fun k K => ∀ G, 0 ≤ G → k G ≤ T K G) startLaw ((model ε).law R) := by
  classical
  intro f g e
  --> f g : (ℝ → ℝ) → ℝ
  --> e : ∀ a ∈ startLaw.supp, ∀ b ∈ ((model ε).law R).supp, (fun k K => ∀ (G : ℝ), 0 ≤ G → k G ≤ T K G) a b → f a ≤ g b
  --> ⊢ startLaw f ≤ ((model ε).law R) g
  have : (model ε).law R (fun K => f 0 + max (f k0 - f 0) 0 * if Big K then 1 else 0) ≤ (model ε).law R g := by
    refine Law.E_mono _ fun K hK => ?_
    --> K : ℝ → ℝ;  hK : K ∈ ((model ε).law R).supp
    --> ⊢ (f 0 + max (f k0 - f 0) 0 * if Big K then 1 else 0) ≤ g K
    have a := e 0 (mem_supp_startLaw.2 (.inr rfl)) K hK fun _ => (nice_of_mem_supp hε hK).T_nonneg
    --> a : f 0 ≤ g K
    split_ifs with b
    --> b : Big K  ⊢ f 0 + max (f k0 - f 0) 0 * 1 ≤ g K
    · simpa [add_max, a] using e k0 (mem_supp_startLaw.2 (.inl rfl)) K hK b
    --> b : ¬Big K  ⊢ f 0 + max (f k0 - f 0) 0 * 0 ≤ g K
    · simpa
  rw [Law.E_add, Law.E_const_mul, Law.E_const, Auto.mass_law, ← prob] at this
  --> this : f 0 * 1 + max (f k0 - f 0) 0 * prob ((model ε).law R) Big ≤ ((model ε).law R) g
  rw [startLaw_apply]
  --> ⊢ 0.84 * f k0 + 0.16 * f 0 ≤ ((model ε).law R) g
  linarith [mul_le_mul_of_nonneg_left (prob_big hε R) (le_max_right (f k0 - f 0) 0), le_max_left (f k0 - f 0) 0]

end MC.Model

end
end

section -- Sem.Main




/-! A certificate bounds `meanDeficit`. -/

noncomputable section
namespace MC.Sem.Conv
open Finset Model

variable {C : Cert} {R t : ℕ} {D X Y Z : Law Pair} {L Λ : ℕ → Law Pair} {l tg : ℝ}

/-- The messages of `Y` have the law of round `R`. -/
def Lifts (R : ℕ) (Y : Law Pair) : Prop := ∀ f, (model 0).law R f = Y (f ·.1)

theorem Lifts.mass (h : Lifts R Y) : Y.mass = 1 := (h 1).symm.trans (Auto.mass_law ..)

theorem Lifts.nice (h : Lifts R Y) : All (Nice ·.1) Y := fun p e =>
  nice_of_mem_supp (r := R) le_rfl (Law.ext (ν := Y.map Prod.fst) h ▸ Law.mem_supp_map.2 ⟨p, e, rfl⟩)

def Fits (C : Cert) (t v : ℕ) (X : Law Pair) : Prop := All (In C.s (C.node v)) X ∧ X.mass = C.mass t v

/-- The kinds `L` and the dead part `D`, with the masses of step `t`, make up the law of `T K` in round `R`. -/
structure Inv (C : Cert) (R t : ℕ) (L : ℕ → Law Pair) (D : Law Pair) : Prop where
  le : t ≤ C.T
  kind : ∀ κ < C.nk, Fits C t κ (L κ)
  dead : All (Dead C.s) D
  wired : Wired C D L
  law : ∀ f : (ℝ → ℝ) → ℝ, (model 0).law R (fun K => f (T K)) = (∑ κ ∈ range C.nk, L κ + D) (f ·.1)

def push (Φ : (ℂ → ℂ) → ℂ → ℂ) (X : Law Pair) : Law Pair := X.map fun p => (T p.1, Φ p.2)

/-- The part `Z` that no group covers has enough for kind 0, or for the dead part. -/
def Enough (C : Cert) (tg : ℝ) (t : ℕ) (Z : Law Pair) : Prop :=
  ∃ X ≤ Z, C.Below tg ∧ All (Big ·.1) X ∧ C.mass t 0 ≤ X.mass ∨ C.Above tg ∧ All (Dead C.s) X ∧ C.dead t ≤ X.mass

/-- In round `R` the masses are stationary and the kinds are `l`-enclosed. -/
def Steady (C : Cert) (R : ℕ) (l : ℝ) : Prop := ∃ L D, Inv C R C.T L D ∧ ∀ κ < C.nk, Enc (C.node κ) l (L κ)

section
variable (ok : C.OK)
include ok

theorem lt_V {v} (h : v < C.v2 + C.nk) : v < C.V := by have := ok.wiring.sizes; /-> this : 0 < C.nk ∧ C.nk + 40 ≤ C.v1 ∧ C.v1 ≤ C.v2 ∧ C.v3 + 40 = C.v1 + C.v2 ∧ C.v3 ≤ C.V -/ omega

theorem wf_kind {κ} (h : κ < C.nk) : (C.node κ).WF := ok.wf _ (lt_V ok (by omega))

theorem Inv.mass_live (h : Inv C R t L D) : (∑ κ ∈ range C.nk, L κ).mass = 1 - C.dead t := by
  rw [ok.masses.dead t h.le, sub_sub_cancel, mass_sum]
  --> ⊢ ∑ k ∈ range C.nk, (L k).mass = ∑ κ ∈ range C.nk, C.mass t κ
  exact sum_congr rfl fun κ e => (h.kind κ (mem_range.1 e)).2

theorem Inv.mass_dead (h : Inv C R t L D) : D.mass = C.dead t := by
  have : (∑ κ ∈ range C.nk, L κ + D).mass = 1 := (h.law 1).symm.trans (Auto.mass_law ..)
  linarith [mass_add ▸ this, h.mass_live ok]

omit ok in
theorem Inv.scalar (h : Inv C R t L D) (n) : All (Dead C.s) (if n = 0 then 1 else deadLaw D n) := by
  split_ifs
  --> h✝ : n = 0  ⊢ All (Dead C.s) 1
  exacts [dead_one, dead_deadLaw h.dead n]

theorem Inv.fits (h : Inv C R t L D) : ∀ v < C.v2 + C.nk, Fits C t v (L v) := by
  have := ok.wiring.sizes
  --> this : 0 < C.nk ∧ C.nk + 40 ≤ C.v1 ∧ C.v1 ≤ C.v2 ∧ C.v3 + 40 = C.v1 + C.v2 ∧ C.v3 ≤ C.V
  refine h.wired.induct ok.wiring h.kind (fun n hn => ⟨scalar_in (ok.scalar n hn) (ok.wf _ (by omega)) (h.scalar n), ?_⟩)
    fun v l u a b => ⟨sum_in (ok.sum v l (lt_V ok u) (.inl u)) (fun k e => (a k e).1) fun k e => (b k e).1, ?_⟩
  --> n : ℕ;  hn : n < 40  ⊢ (if n = 0 then 1 else deadLaw D n).mass = C.mass t (C.nk + n)
  · split_ifs with c
    --> c : n = 0  ⊢ Law.mass 1 = C.mass t (C.nk + n)
    · exact c ▸ (ok.masses.unit t h.le).symm
    --> c : ¬n = 0  ⊢ (deadLaw D n).mass = C.mass t (C.nk + n)
    · rw [mass_deadLaw, h.mass_dead ok, ok.masses.scalar t h.le n (by omega) hn]
  --> v : ℕ;  l : C.nk + 40 ≤ v;  u : v < C.v2 + C.nk;  a : ∀ k < C.nt v, Fits C t (C.ta v k) (L (C.ta v k))
  --> b : ∀ k < C.nt v, Fits C t (C.tb v k) (L (C.tb v k))
  --> ⊢ (∑ k ∈ range (C.nt v), L (C.ta v k) * L (C.tb v k)).mass = C.mass t v
  · rw [mass_sum, ok.masses.sum t h.le v l u]
    --> ⊢ ∑ k ∈ range (C.nt v), (L (C.ta v k) * L (C.tb v k)).mass = ∑ k ∈ range (C.nt v), C.mass t (C.ta v k) * C.mass t (C.tb v k)
    exact sum_congr rfl fun k e => by rw [mass_mul, (a k (mem_range.1 e)).2, (b k (mem_range.1 e)).2]

theorem Inv.mass_eq (h : Inv C R C.T L D) {v} (u : v < C.v2 + C.nk) : (L v).mass = (C.node v).mass :=
  (h.fits ok v u).2.trans (ok.masses.last v u).symm

theorem Inv.enc (h : Inv C R C.T L D) (hl : 1 ≤ l) (e : ∀ κ < C.nk, Enc (C.node κ) l (L κ)) :
    ∀ v < C.v2 + C.nk, (C.node v).WF ∧ Enc (C.node v) l (L v) := by
  refine h.wired.induct (P := fun v X => (C.node v).WF ∧ Enc (C.node v) l X) ok.wiring
    (fun κ c => ⟨wf_kind ok c, e κ c⟩) (fun n hn => ?_) fun v l u a b => ⟨ok.wf v (lt_V ok u),
      sum_enc (ok.sum v l (lt_V ok u) (.inl u)) hl a b (h.wired.sum v l u ▸ h.mass_eq ok u)⟩
  --> n : ℕ;  hn : n < 40
  --> ⊢ (C.node (C.nk + n)).WF ∧ Enc (C.node (C.nk + n)) l (if n = 0 then 1 else deadLaw D n)
  have u : C.nk + n < C.v2 + C.nk := by have := ok.wiring.sizes; omega
  have wf := ok.wf _ (lt_V ok u)
  --> wf : (C.node (C.nk + n)).WF
  exact ⟨wf, (scalar_enc (ok.scalar n hn) wf (h.scalar n) (h.wired.scalar n hn ▸ h.mass_eq ok u)).mono wf hl⟩

theorem Inv.lifts (h : Inv C R t L D) : ∃ Z, Lifts (R + 1) (∑ v ∈ Ico C.v2 (C.v2 + C.nk), L v + deadLaw D 0 + Z) := by
  obtain ⟨Y, le, e⟩ := law_succ_eq h.law
  --> Y : Law Pair;  le : ∑ n ∈ range 40, deadLaw D n * (∑ κ ∈ range C.nk, L κ) ^ n ≤ Y
  --> e : ∀ (f : (ℝ → ℝ) → ℝ), ((model 0).law (R + 1)) f = Y fun x => f x.1
  obtain ⟨Z, rfl⟩ := (h.wired.groups_le ok.wiring).trans le
  --> Z : Law Pair;  le : … ≤ ∑ v ∈ Ico C.v2 (C.v2 + C.nk), L v + deadLaw D 0 + Z
  --> e : ∀ (f : (ℝ → ℝ) → ℝ), ((model 0).law (R + 1)) f = (∑ v ∈ Ico C.v2 (C.v2 + C.nk), L v + deadLaw D 0 + Z) fun x => f x.1
  exact ⟨Z, e⟩

theorem Enough.split (h : Enough C tg t Z) (ht : t ≤ C.T) (nice : All (Nice ·.1) Z) (m : Z.mass = C.mass t 0 + C.dead t) :
    ∃ X Y, Z = X + Y ∧ X.mass = C.mass t 0 ∧ All (fun p => Bounds C.s (C.node 0).ρ (T p.1) fun _ => C.ξ0) X ∧
      All (fun p => ∀ G, 0 ≤ G → 0 ≤ C.s * p.1 G) Y := by
  have wf := wf_kind ok ok.wiring.sizes.1
  --> wf : (C.node 0).WF
  obtain ⟨X, le, ⟨S, all, c⟩ | ⟨S, all, c⟩⟩ := h
  --> X : Law Pair;  le : X ≤ Z;  S : C.Below tg;  all : All (fun x => Big x.1) X;  c : C.mass t 0 ≤ X.mass
  · have p := ok.masses.nonneg t ht 0 ok.wiring.sizes.1
    --> p : 0 ≤ C.mass t 0
    obtain ⟨Y, rfl⟩ := (shrink_le p c).trans le
    --> Y : Law Pair;  nice : All (fun x => Nice x.1) (shrink X (C.mass t 0) + Y)
    --> m : (shrink X (C.mass t 0) + Y).mass = C.mass t 0 + C.dead t;  le : X ≤ shrink X (C.mass t 0) + Y
    --> ⊢ ∃ X_1 Y_1, shrink X (C.mass t 0) + Y = X_1 + Y_1 ∧ X_1.mass = C.mass t 0 ∧ All … X_1 ∧ All … Y_1
    refine ⟨_, _, rfl, mass_shrink p c, fun q e x a b => ?_, fun q e => ?_⟩
    --> q : Pair;  e : q ∈ (shrink X (C.mass t 0)).supp;  x : ℝ;  a : |x| < (C.node 0).ρ;  b : -1 / 2 ≤ x
    --> ⊢ 0 ≤ C.s * (T q.1 ((1 + 2 * x) / (1 - x)) - (1 - x) * ((fun x => ↑C.ξ0) ↑x).re)
    · replace a := lt_one_of_wf wf a
      --> a : x < 1
      have k : k0 ((1 + 2 * x) / (1 - x)) = (1 - x) * (2 / 15) := by
        have := sub_pos.2 a
        --> this : 0 < 1 - x
        rw [k0, div_eq_iff (by linarith [price_nonneg a b])]
        --> ⊢ 0.2 = (1 - x) * (2 / 15) * (1 + (1 + 2 * x) / (1 - x) / 2)
        field_simp
        --> ⊢ 0.2 * 15 = (1 - x) * 2 + (1 + x * 2)
        ring
      rw [S.s, Complex.ofReal_re]
      --> ⊢ 0 ≤ 1 * (T q.1 ((1 + 2 * x) / (1 - x)) - (1 - x) * C.ξ0)
      linarith [all.of_le (shrink_le p c) q e _ (price_nonneg a b), mul_le_mul_of_nonneg_left S.ξ0 (sub_pos.2 a).le]
    --> q : Pair;  e : q ∈ Y.supp  ⊢ (fun p => ∀ (G : ℝ), 0 ≤ G → 0 ≤ C.s * p.1 G) q
    · simpa [S.s] using (nice.of_le le_add_self q e).nonneg
  --> X : Law Pair;  le : X ≤ Z;  S : C.Above tg;  all : All (Dead C.s) X;  c : C.dead t ≤ X.mass
  · have p := ok.masses.dead_nonneg t ht
    --> p : 0 ≤ C.dead t
    obtain ⟨Y, rfl⟩ := (shrink_le p c).trans le
    --> Y : Law Pair;  nice : All (fun x => Nice x.1) (shrink X (C.dead t) + Y)
    --> m : (shrink X (C.dead t) + Y).mass = C.mass t 0 + C.dead t;  le : X ≤ shrink X (C.dead t) + Y
    --> ⊢ ∃ X_1 Y_1, shrink X (C.dead t) + Y = X_1 + Y_1 ∧ X_1.mass = C.mass t 0 ∧ All … X_1 ∧ All … Y_1
    rw [mass_add, mass_shrink p c] at m
    --> m : C.dead t + Y.mass = C.mass t 0 + C.dead t
    refine ⟨_, _, add_comm .., by linarith, fun q e x a b => ?_, fun q e => (all.of_le (shrink_le p c) q e).sign⟩
    --> q : Pair;  e : q ∈ Y.supp;  x : ℝ;  a : |x| < (C.node 0).ρ;  b : -1 / 2 ≤ x
    --> ⊢ 0 ≤ C.s * (T q.1 ((1 + 2 * x) / (1 - x)) - (1 - x) * ((fun x => ↑C.ξ0) ↑x).re)
    have := pos_of_mul_pos_left (one_pos.trans_le S.ξ0) (sub_pos.2 wf.ρ_lt).le
    --> this : 0 < C.ξ0
    rw [S.s, Complex.ofReal_re]
    --> ⊢ 0 ≤ -1 * (T q.1 ((1 + 2 * x) / (1 - x)) - (1 - x) * C.ξ0)
    linarith [(nice.of_le le_add_self q e).T_lt_one (price_nonneg (lt_one_of_wf wf a) b), S.ξ0,
      mul_lt_mul_of_pos_left (lt_of_abs_lt a) this]

theorem exists_inv (ht : t ≤ C.T) (Φ : ℕ → (ℂ → ℂ) → ℂ → ℂ) (X : ℕ → Law Pair) (h : Lifts R (∑ κ ∈ Ico 1 C.nk, X κ + Z))
    (fit : ∀ κ, 0 < κ → κ < C.nk → Fits C t κ (push (Φ κ) (X κ))) (en : Enough C tg t Z) :
    ∃ L D, Inv C R t L D ∧ ∀ κ, 0 < κ → κ < C.nk → L κ = push (Φ κ) (X κ) := by
  have nk := ok.wiring.sizes.1
  --> nk : 0 < C.nk
  have nice := h.nice.of_le le_add_self
  --> nice : All (fun x => Nice x.1) Z
  obtain ⟨Y, Z, rfl, m, a, b⟩ := en.split ok ht nice (by
    --> ⊢ Z.mass = C.mass t 0 + C.dead t
    rw [ok.masses.dead t ht, sum_range_eq_add_Ico _ nk, ← h.mass, mass_add, mass_sum,
      ← sum_congr rfl fun κ e => (fit κ (mem_Ico.1 e).1 (mem_Ico.1 e).2).2]
    --> ⊢ Z.mass = C.mass t 0 + (∑ k ∈ Ico 1 C.nk, (X k).mass + Z.mass - (C.mass t 0 + ∑ κ ∈ Ico (Nat.succ 0) C.nk, (push (Φ κ) (X κ)).mass))
    simp only [push, Law.mass_map]
    --> ⊢ Z.mass = C.mass t 0 + (… - (C.mass t 0 + ∑ k ∈ Ico (Nat.succ 0) C.nk, (X k).mass))
    ring)
  --> Y : Law Pair;  h : Lifts R (∑ κ ∈ Ico 1 C.nk, X κ + (Y + Z));  en : Enough C tg t (Y + Z)
  --> nice : All (fun x => Nice x.1) (Y + Z);  m : Y.mass = C.mass t 0
  --> a : All (fun p => Bounds C.s (C.node 0).ρ (T p.1) fun x => ↑C.ξ0) Y
  --> b : All (fun p => ∀ (G : ℝ), 0 ≤ G → 0 ≤ C.s * p.1 G) Z
  obtain ⟨L, w, e⟩ := exists_wired ok.wiring (push 0 Z) fun κ => if κ = 0 then push (fun _ _ => C.ξ0) Y else push (Φ κ) (X κ)
  --> L : ℕ → Law Pair;  w : Wired C (push 0 Z) L
  --> e : ∀ κ < C.nk, L κ = if κ = 0 then push (fun x x_1 => ↑C.ξ0) Y else push (Φ κ) (X κ)
  have e0 := (e 0 nk).trans (if_pos rfl)
  --> e0 : L 0 = push (fun x x_1 => ↑C.ξ0) Y
  replace e (κ) (l : 0 < κ) (u) := (e κ u).trans (if_neg l.ne')
  --> e : ∀ (κ : ℕ), 0 < κ → κ < C.nk → L κ = push (Φ κ) (X κ)
  refine ⟨L, _, ⟨ht, fun κ u => ?_, .map fun p c => ?_, w, fun f => ?_⟩, e⟩
  --> κ : ℕ;  u : κ < C.nk  ⊢ Fits C t κ (L κ)
  · obtain rfl | l := κ.eq_zero_or_pos
    --> u : 0 < C.nk  ⊢ Fits C t 0 (L 0)
    · exact e0 ▸ ⟨.map fun p c => ⟨(nice.of_le le_self_add p c).T, curve_const (wf_kind ok nk) ok.zero.2, a p c⟩, m⟩
    --> l : κ > 0
    · exact e κ l u ▸ fit κ l u
  --> p : Pair;  c : p ∈ Z.supp  ⊢ Dead C.s (T p.1, 0 p.2)
  · have n := nice.of_le le_add_self p c
    --> n : (fun x => Nice x.1) p
    exact ⟨n.T, rfl, fun G hG => (mul_nonneg (sq_nonneg _) (b p c _ (n.back_pos hG).le)).trans_eq (mul_left_comm ..)⟩
  --> f : (ℝ → ℝ) → ℝ
  --> ⊢ (((model 0).law R) fun K => f (T K)) = (∑ κ ∈ range C.nk, L κ + Law.map (fun p => (T p.1, 0 p.2)) Z) fun x => f x.1
  · rw [h, sum_range_eq_add_Ico _ nk, e0, sum_congr rfl fun κ c => e κ (mem_Ico.1 c).1 (mem_Ico.1 c).2]
    --> ⊢ ((∑ κ ∈ Ico 1 C.nk, X κ + (Y + Z)) fun x => f (T x.1)) = (push (fun x x_1 => ↑C.ξ0) Y + ∑ κ ∈ Ico (Nat.succ 0) C.nk, push (Φ κ) (X κ) + Law.map (fun p => (T p.1, 0 p.2)) Z) fun x => f x.1
    simp only [Law.add_apply, lawSum_apply, push, Law.map_apply]
    --> ⊢ (∑ k ∈ Ico 1 C.nk, (X k) fun x => f (T x.1)) + ((Y fun x => f (T x.1)) + Z fun x => f (T x.1)) = ((Y fun x => f (T x.1)) + ∑ k ∈ Ico (Nat.succ 0) C.nk, (X k) fun x => f (T x.1)) + Z fun x => f (T x.1)
    ring

variable (S : C.Below tg ∨ C.Above tg)
include S

theorem inv_start (R) : ∃ L D, Inv C R 0 L D := by
  classical
  let Z : Law Pair := ((model 0).law R).map (·, 0)
  refine Exists₂.imp (fun _ _ => And.left) (exists_inv (Z := Z) (tg := tg) ok zero_le 0 0 (by simp [Lifts, Z])
    (fun κ l u => ⟨.zero, (ok.masses.start κ l u).symm⟩) ?_)
  --> ⊢ Enough C tg 0 Z
  obtain S | S := S
  --> S : C.Below tg
  · refine ⟨Z.tilt (fun p => if Big p.1 then 1 else 0) fun _ _ => by positivity,
      ⟨Z.tilt (fun p => if Big p.1 then 0 else 1) fun _ _ => by positivity, ?_⟩, .inl ⟨S, fun p e => ?_, ?_⟩⟩
    --> ⊢ Z = Z.tilt (fun p => if Big p.1 then 1 else 0) ⋯ + Z.tilt (fun p => if Big p.1 then 0 else 1) ⋯
    · ext
      --> f✝ : Pair → ℝ
      --> ⊢ Z f✝ = (Z.tilt (fun p => if Big p.1 then 1 else 0) ⋯ + Z.tilt (fun p => if Big p.1 then 0 else 1) ⋯) f✝
      simp [← Law.E_add, ite_add_ite]
    --> p : Pair;  e : p ∈ (Z.tilt (fun p => if Big p.1 then 1 else 0) ⋯).supp  ⊢ (fun x => Big x.1) p
    · by_contra c
      --> c : ¬(fun x => Big x.1) p  ⊢ False
      simp [c] at e
    --> ⊢ C.mass 0 0 ≤ (Z.tilt (fun p => if Big p.1 then 1 else 0) ⋯).mass
    · simpa [Law.mass, Z, prob] using S.start.trans (prob_big le_rfl R)
  --> S : C.Above tg
  · refine ⟨0, zero_le, .inr ⟨S, .zero, (ok.masses.dead 0 zero_le).trans_le (sub_nonpos.2 ?_)⟩⟩
    --> ⊢ 1 ≤ ∑ κ ∈ range C.nk, C.mass 0 κ
    exact S.start ▸ single_le_sum (fun κ e => ok.masses.nonneg 0 zero_le κ (mem_range.1 e)) (mem_range.2 ok.wiring.sizes.1)

theorem Inv.step (h : Inv C R t L D) : ∃ L' D', Inv C (R + 1) (min (t + 1) C.T) L' D' ∧
    (t = C.T → ∀ l, 1 ≤ l → (∀ κ < C.nk, Enc (C.node κ) l (L κ)) → ∀ κ < C.nk, Enc (C.node κ) (l * 0.999999) (L' κ)) := by
  choose! Φ pt mom using ok.push
  --> Φ : ℕ → (ℂ → ℂ) → ℂ → ℂ
  --> pt : ∀ (κ : ℕ), 0 < κ → κ < C.nk → ∀ (Ξ : ℂ → ℂ), (C.node (C.v2 + κ)).Curve Ξ → (C.node κ).Curve (Φ κ Ξ) ∧ ∀ (K : ℝ → ℝ), Nice K → Bounds C.s (C.node (C.v2 + κ)).ρ K Ξ → Bounds C.s (C.node κ).ρ (T K) (Φ κ Ξ)
  --> mom : ∀ (κ : ℕ), 0 < κ → κ < C.nk → ∀ (l : ℝ), 1 ≤ l → ∀ (μ : Law (ℂ → ℂ)), ((C.node (C.v2 + κ)).scale (C.node κ).mass).Encl l μ → ∀ (w : ℂ), ‖w‖ < (C.node κ).ρ → ∀ n < (C.node κ).N, ‖(EC μ fun Ξ => (Φ κ Ξ w - (C.node κ).c w) ^ n) - (C.node κ).M n w‖ ≤ l * (0.999999 * (C.node κ).r n)
  obtain ⟨Y, hY⟩ := h.lifts ok
  --> Y : Law Pair;  hY : Lifts (R + 1) (∑ v ∈ Ico C.v2 (C.v2 + C.nk), L v + deadLaw D 0 + Y)
  have fit (κ) (u : κ < C.nk) := h.fits ok (C.v2 + κ) (by omega)
  --> fit : ∀ κ < C.nk, Fits C t (C.v2 + κ) (L (C.v2 + κ))
  have e (κ) (l : 0 < κ) (u : κ < C.nk) : ∃ X ≤ L (C.v2 + κ), X.mass = C.mass (min (t + 1) C.T) κ :=
    have a := ok.masses.nonneg _ (min_le_right (t + 1) _) κ u
    have b := (ok.masses.next t h.le κ l u).trans (fit κ u).2.ge
    ⟨_, shrink_le a b, mass_shrink a b⟩
  choose! X le m using e
  --> X : ℕ → Law Pair;  le : ∀ (κ : ℕ), 0 < κ → κ < C.nk → X κ ≤ L (C.v2 + κ)
  --> m : ∀ (κ : ℕ), 0 < κ → κ < C.nk → (X κ).mass = C.mass (min (t + 1) C.T) κ
  obtain ⟨Z, e⟩ : ∑ κ ∈ Ico 1 C.nk, X κ ≤ ∑ v ∈ Ico C.v2 (C.v2 + C.nk), L v := by
    rw [sum_Ico_eq_sum_range L, Nat.add_sub_cancel_left, sum_range_eq_add_Ico _ ok.wiring.sizes.1]
    --> ⊢ ∑ κ ∈ Ico 1 C.nk, X κ ≤ L (C.v2 + 0) + ∑ x ∈ Ico 1 C.nk, L (C.v2 + x)
    exact le_add_left (sum_le_sum fun κ e => le κ (mem_Ico.1 e).1 (mem_Ico.1 e).2)
  rw [e, add_assoc, add_assoc] at hY
  --> hY : Lifts (R + 1) (∑ κ ∈ Ico 1 C.nk, X κ + (Z + (deadLaw D 0 + Y)))
  obtain ⟨L', D', h', e⟩ := exists_inv (tg := tg) ok (min_le_right (t + 1) _) Φ X hY
    (fun κ l u => ⟨.map fun p e =>
      have ⟨a, b, c⟩ := (fit κ u).1.of_le (le κ l u) p e
      ⟨a.T, (pt κ l u _ b).1, (pt κ l u _ b).2 _ a c⟩, m κ l u⟩)
    (S.elim (fun S => ⟨0, zero_le, .inl ⟨S, .zero, (S.next t h.le).le⟩⟩) fun S =>
      ⟨_, le_add_left le_self_add, .inr ⟨S, dead_deadLaw h.dead 0, by
        --> S : C.Above tg  ⊢ C.dead (min (t + 1) C.T) ≤ (deadLaw D 0).mass
        rw [mass_deadLaw, h.mass_dead ok]
        --> ⊢ C.dead (min (t + 1) C.T) ≤ deadW (C.dead t) 0
        exact S.next t h.le⟩⟩)
  --> L' : ℕ → Law Pair;  D' : Law Pair;  h' : Inv C (R + 1) (min (t + 1) C.T) L' D'
  --> e : ∀ (κ : ℕ), 0 < κ → κ < C.nk → L' κ = push (Φ κ) (X κ)
  refine ⟨L', D', h', ?_⟩
  --> ⊢ t = C.T → …
  rintro rfl l hl en κ u
  --> h : Inv C R C.T L D;  fit : ∀ κ < C.nk, Fits C C.T (C.v2 + κ) (L (C.v2 + κ))
  --> m : ∀ (κ : ℕ), 0 < κ → κ < C.nk → (X κ).mass = C.mass (min (C.T + 1) C.T) κ
  --> h' : Inv C (R + 1) (min (C.T + 1) C.T) L' D';  l : ℝ;  hl : 1 ≤ l
  --> en : ∀ κ < C.nk, Enc (C.node κ) l (L κ);  κ : ℕ;  u : κ < C.nk
  rw [min_eq_right C.T.le_succ] at h' m
  --> m : ∀ (κ : ℕ), 0 < κ → κ < C.nk → (X κ).mass = C.mass C.T κ;  h' : Inv C (R + 1) C.T L' D'
  refine .of (fun p e => ((h'.kind κ u).1 p e).curve) (h'.mass_eq ok (by omega)) ?_
  --> ⊢ ∀ (w : ℂ), ‖w‖ < (C.node κ).ρ → ∀ n < (C.node κ).N, ‖(EC (L' κ) fun p => (p.2 w - (C.node κ).c w) ^ n) - (C.node κ).M n w‖ ≤ l * 0.999999 * (C.node κ).r n
  obtain rfl | c := κ.eq_zero_or_pos
  --> u : 0 < C.nk
  --> ⊢ ∀ (w : ℂ), ‖w‖ < (C.node 0).ρ → ∀ n < (C.node 0).N, ‖(EC (L' 0) fun p => (p.2 w - (C.node 0).c w) ^ n) - (C.node 0).M n w‖ ≤ l * 0.999999 * (C.node 0).r n
  · intro w _ n hn
    --> w : ℂ;  a✝ : ‖w‖ < (C.node 0).ρ;  n : ℕ;  hn : n < (C.node 0).N
    obtain ⟨rfl, z⟩ := ok.zero.1 n hn
    --> z : ∀ (w : ℂ), ‖↑(C.node 0).mass - (C.node 0).M 0 w‖ ≤ 0.999999 * (C.node 0).r 0
    --> hn : 0 < (C.node 0).N
    --> ⊢ ‖(EC (L' 0) fun p => (p.2 w - (C.node 0).c w) ^ 0) - (C.node 0).M 0 w‖ ≤ l * 0.999999 * (C.node 0).r 0
    simp only [pow_zero, EC_const, mul_one]
    --> ⊢ ‖↑(L' 0).mass - (C.node 0).M 0 w‖ ≤ l * 0.999999 * (C.node 0).r 0
    have m : (L' 0).mass = (C.node 0).mass := h'.mass_eq ok (by omega)
    rw [m, mul_assoc]
    --> ⊢ ‖↑(C.node 0).mass - (C.node 0).M 0 w‖ ≤ l * (0.999999 * (C.node 0).r 0)
    exact (z w).trans (le_mul_of_one_le_left ((norm_nonneg _).trans (z w)) hl)
  --> c : κ > 0
  obtain ⟨wf, en⟩ := h.enc ok hl en (C.v2 + κ) (by omega)
  --> wf : (C.node (C.v2 + κ)).WF;  en : Enc (C.node (C.v2 + κ)) l (L (C.v2 + κ))
  replace en := en.scale wf hl (le κ c u)
  --> en : Enc ((C.node (C.v2 + κ)).scale (X κ).mass) l (X κ)
  rw [m κ c u, ← ok.masses.last κ (by omega)] at en
  --> en : Enc ((C.node (C.v2 + κ)).scale (C.node κ).mass) l (X κ)
  simpa only [e κ c u, push, EC_map, mul_assoc] using mom κ c u l hl _ en

theorem Steady.step {m} (h : Steady C R l) (hl : 1 ≤ l) (c : l * 0.999999 ≤ m) : Steady C (R + 1) m :=
  have ⟨_, _, h, e⟩ := h
  have ⟨L, D, h, e'⟩ := h.step ok S
  ⟨L, D, by simpa using h, fun κ u => (e' rfl l hl e κ u).mono (wf_kind ok u) c⟩

theorem exists_steady (R) : ∃ R' ≥ R, Steady C R' 1 := by
  have a (t) (ht : t ≤ C.T) : ∃ L D, Inv C (R + t) t L D := by
    induction t with
    --> ht : 0 ≤ C.T  ⊢ ∃ L D, Inv C (R + 0) 0 L D
    | zero => exact inv_start ok S R
    | succ t ih =>
      --> ih : t ≤ C.T → ∃ L D, Inv C (R + t) t L D;  ht : t + 1 ≤ C.T
      --> ⊢ ∃ L D, Inv C (R + (t + 1)) (t + 1) L D
      obtain ⟨_, _, h⟩ := ih (by omega)
      --> w✝¹ : ℕ → Law Pair;  w✝ : Law Pair;  h : Inv C (R + t) t w✝¹ w✝
      obtain ⟨L, D, h, -⟩ := h.step ok S
      --> L : ℕ → Law Pair;  D : Law Pair;  h : Inv C (R + t + 1) (min (t + 1) C.T) L D
      exact ⟨L, D, (min_eq_left ht ▸ h :)⟩
  obtain ⟨L, D, h⟩ := a _ le_rfl
  --> L : ℕ → Law Pair;  D : Law Pair;  h : Inv C (R + C.T) C.T L D
  obtain ⟨j, e⟩ := ((tendsto_pow_atTop_atTop_of_one_lt (r := (0.999999 : ℝ)⁻¹) (by norm_num)).eventually <|
    (Set.finite_Iio C.nk).eventually_all.2 fun κ (u : κ < C.nk) =>
      eventually_enc (wf_kind ok u) (fun p e => ((h.kind κ u).1 p e).curve) (h.mass_eq ok (by omega))).exists
  --> j : ℕ;  e : ∀ i ∈ Set.Iio C.nk, Enc (C.node i) (0.999999⁻¹ ^ j) (L i)
  replace e : ∃ R' ≥ R, Steady C R' (0.999999⁻¹ ^ j) := ⟨_, le_self_add, L, D, h, e⟩
  induction j with
  --> e : ∃ R' ≥ R, Steady C R' (0.999999⁻¹ ^ 0)
  | zero => simpa using e
  | succ j ih =>
    --> ih : (∃ R' ≥ R, Steady C R' (0.999999⁻¹ ^ j)) → ∃ R' ≥ R, Steady C R' 1
    --> e : ∃ R' ≥ R, Steady C R' (0.999999⁻¹ ^ (j + 1))
    obtain ⟨R', c, e⟩ := e
    --> R' : ℕ;  c : R' ≥ R;  e : Steady C R' (0.999999⁻¹ ^ (j + 1))
    exact ih ⟨R' + 1, by omega, e.step ok S (one_le_pow₀ (by norm_num)) (by norm_num [pow_succ, mul_assoc])⟩

theorem Steady.result (h : Steady C R 1) : ∃ x, 0 ≤ C.s * (x - C.total) ∧ x ≤ meanDeficit 0 R ∧
    (C.Above tg → meanDeficit 0 (R + 1) ≤ x + (1 - C.dead C.T) ^ 2 - C.readSum fun b => (C.node (C.bun b)).mass) := by
  obtain ⟨L, D, h, en⟩ := h
  --> L : ℕ → Law Pair;  D : Law Pair;  h : Inv C R C.T L D;  en : ∀ κ < C.nk, Enc (C.node κ) 1 (L κ)
  replace en := h.enc ok le_rfl en
  --> en : ∀ v < C.v2 + C.nk, (C.node v).WF ∧ Enc (C.node v) 1 (L v)
  have sz := ok.wiring.sizes
  --> sz : 0 < C.nk ∧ C.nk + 40 ≤ C.v1 ∧ C.v1 ≤ C.v2 ∧ C.v3 + 40 = C.v1 + C.v2 ∧ C.v3 ≤ C.V
  have lt (v) (e : v ∈ Ico C.v3 C.V) (k) (hk : k < C.nt v) :
      C.ta v k < C.v2 + C.nk ∧ C.bun (C.tb v k) < C.v2 + C.nk ∧ C.tb v k < C.V := by
    have := ok.wiring.read v (mem_Ico.1 e).1 (mem_Ico.1 e).2 k hk
    --> this : C.v2 ≤ C.ta v k ∧ C.ta v k < C.v2 + C.nk ∧ C.v2 + C.nk ≤ C.tb v k ∧ C.tb v k < C.v3 ∧ C.idx (C.tb v k) = C.idx (C.bun (C.tb v k)) ∧ C.idx (C.tb v k) = C.use (C.ta v k)
    unfold Cert.bun
    --> ⊢ C.ta v k < C.v2 + C.nk ∧ C.tb v k - (C.v2 - 40) < C.v2 + C.nk ∧ C.tb v k < C.V
    omega
  choose la lb lm using lt
  --> la : ∀ v ∈ Ico C.v3 C.V, ∀ k < C.nt v, C.ta v k < C.v2 + C.nk
  --> lb : ∀ v ∈ Ico C.v3 C.V, ∀ k < C.nt v, C.bun (C.tb v k) < C.v2 + C.nk
  --> lm : ∀ v ∈ Ico C.v3 C.V, ∀ k < C.nt v, C.tb v k < C.V
  obtain ⟨Z, hZ⟩ := h.lifts ok
  --> Z : Law Pair;  hZ : Lifts (R + 1) (∑ v ∈ Ico C.v2 (C.v2 + C.nk), L v + deadLaw D 0 + Z)
  have lo := h.wired.reads_le ok.wiring dfc dfc_nonneg
  --> lo : (∑ v ∈ Ico C.v3 C.V, ∑ k ∈ range (C.nt v), (L (C.ta v k)) fun p => (L (C.bun (C.tb v k))) (dfc p)) ≤ (∑ v ∈ Ico C.v2 (C.v2 + C.nk), L v) fun p => (∑ κ ∈ range C.nk, L κ) (dfc p)
  have hi := h.wired.reads_le ok.wiring (1 - dfc · ·) fun p q => sub_nonneg.2 (dfc_le_one p q)
  --> hi : (∑ v ∈ Ico C.v3 C.V, ∑ k ∈ range (C.nt v), (L (C.ta v k)) fun p => (L (C.bun (C.tb v k))) fun x2 => 1 - dfc p x2) ≤ (∑ v ∈ Ico C.v2 (C.v2 + C.nk), L v) fun p => (∑ κ ∈ range C.nk, L κ) fun x2 => 1 - dfc p x2
  have ml := h.mass_live ok
  --> ml : (∑ κ ∈ range C.nk, L κ).mass = 1 - C.dead C.T
  have law := h.law
  --> law : ∀ (f : (ℝ → ℝ) → ℝ), (((model 0).law R) fun K => f (T K)) = (∑ κ ∈ range C.nk, L κ + D) fun x => f x.1
  generalize ∑ v ∈ Ico C.v2 (C.v2 + C.nk), L v = Γ, ∑ κ ∈ range C.nk, L κ = X at hZ lo hi ml law
  --> Γ X : Law Pair;  hZ : Lifts (R + 1) (Γ + deadLaw D 0 + Z);  lo : … ≤ Γ fun p => X (dfc p)
  --> hi : … ≤ Γ fun p => X fun x2 => 1 - dfc p x2;  ml : X.mass = 1 - C.dead C.T
  --> law : ∀ (f : (ℝ → ℝ) → ℝ), (((model 0).law R) fun K => f (T K)) = (X + D) fun x => f x.1
  have mid : (model 0).law (R + 1) (fun K => (model 0).law R (deficit K)) = (Γ + deadLaw D 0 + Z) fun p => (X + D) (dfc p) := by
    refine (hZ _).trans (Law.E_congr _ fun p e => .trans (Law.E_congr _ fun K c => ?_) (law fun k => dfc p (k, 0)))
    --> p : Pair;  e : p ∈ (Γ + deadLaw D 0 + Z).supp;  K : ℝ → ℝ;  c : K ∈ ((model 0).law R).supp
    --> ⊢ deficit p.1 K = dfc p (T K, 0)
    rw [dfc, abs_of_nonneg ((hZ.nice p e).tor_nonneg (nice_of_mem_supp le_rfl c).T), deficit]
  have dom := dom_succ le_rfl zero_le_one R
  --> dom : Dom (LeAdd 0) ((model 0).law (R + 1)) ((model 0).law R)
  have nice {R K} := nice_of_mem_supp (r := R) (K := K) le_rfl
  --> nice : ∀ {R : ℕ} {K : ℝ → ℝ}, K ∈ ((model 0).law R).supp → Nice K
  refine ⟨_, ?_, lo.trans (le_trans ?_ (mid.ge.trans ?_)), fun S => le_trans ?_ (mid.le.trans ?_)⟩
  --> ⊢ 0 ≤ C.s * ((∑ v ∈ Ico C.v3 C.V, ∑ k ∈ range (C.nt v), (L (C.ta v k)) fun p => (L (C.bun (C.tb v k))) (dfc p)) - C.total)
  · rw [Cert.total, Cert.readSum, ← sum_add_distrib, ← sum_sub_distrib, mul_sum]
    --> ⊢ 0 ≤ ∑ i ∈ Ico C.v3 C.V, C.s * ((∑ k ∈ range (C.nt i), (L (C.ta i k)) fun p => (L (C.bun (C.tb i k))) (dfc p)) - (C.readVal i + ∑ k ∈ range (C.nt i), (C.node (C.ta i k)).mass * C.markVal (C.tb i k)))
    refine sum_nonneg fun v e => ?_
    --> v : ℕ;  e : v ∈ Ico C.v3 C.V
    --> ⊢ 0 ≤ C.s * ((∑ k ∈ range (C.nt v), (L (C.ta v k)) fun p => (L (C.bun (C.tb v k))) (dfc p)) - (C.readVal v + ∑ k ∈ range (C.nt v), (C.node (C.ta v k)).mass * C.markVal (C.tb v k)))
    obtain ⟨l, u⟩ := mem_Ico.1 e
    --> l : C.v3 ≤ v;  u : v < C.V
    exact read_sign (S.imp (·.s) (·.s)) (ok.sum v (by omega) u (.inr l))
      (fun k hk => have ⟨_, _, a, b, c, _⟩ := ok.wiring.read v l u k hk; ok.mark _ a b c) (ok.read v l u) (ok.masses.read v l u)
      (fun k hk => have c := la v e k hk; ⟨(en _ c).1, (h.fits ok _ c).1, (en _ c).2⟩)
      fun k hk => have c := lb v e k hk; ⟨ok.wf _ (lm v e k hk), (h.fits ok _ c).1, (en _ c).2⟩
  --> ⊢ (Γ fun p => X (dfc p)) ≤ (Γ + deadLaw D 0 + Z) fun p => (X + D) (dfc p)
  · exact (Γ.E_mono' fun p => apply_le_apply le_self_add (dfc_nonneg p)).trans
      (apply_le_apply (le_add_right le_self_add) fun p => Law.E_nonneg' _ (dfc_nonneg p))
  --> ⊢ (((model 0).law (R + 1)) fun K => ((model 0).law R) (deficit K)) ≤ meanDeficit 0 R
  · exact dom _ _ fun _ a _ b c => Law.E_mono _ fun _ d =>
      deficit_mono (nice a) (nice d) (nice b) (nice d) (leAdd_zero.1 c) fun _ _ => le_rfl
  --> S : C.Above tg
  --> ⊢ meanDeficit 0 (R + 1) ≤ ((model 0).law (R + 1)) fun K => ((model 0).law R) (deficit K)
  · exact Law.E_mono _ fun _ d => dom _ _ fun _ a _ b c =>
      deficit_mono (nice d) (nice a) (nice d) (nice b) (fun _ _ => le_rfl) (leAdd_zero.1 c)
  --> S : C.Above tg
  --> ⊢ ((Γ + deadLaw D 0 + Z) fun p => (X + D) (dfc p)) ≤ (∑ v ∈ Ico C.v3 C.V, ∑ k ∈ range (C.nt v), (L (C.ta v k)) fun p => (L (C.bun (C.tb v k))) (dfc p)) + (1 - C.dead C.T) ^ 2 - …
  have z {q} (e : Dead C.s q) (K) : tor K q.1 = 0 := e.nice.tor_eq_zero (by simpa [S.s] using e.sign 1 zero_le_one)
  have z1 (p) : D (dfc p) = 0 := (D.E_congr fun q e => by simp [dfc, z (h.dead q e)]).trans D.E_zero
  have z2 : deadLaw D 0 (fun p => X (dfc p)) ≤ 0 * X.mass * _ := Law.E_le_const _ fun p e =>
    X.E_le_const fun q _ => by simp [dfc, tor_comm p.1, z (dead_deadLaw h.dead 0 p e)]
  --> z2 : ((deadLaw D 0) fun p => X (dfc p)) ≤ 0 * X.mass * (deadLaw D 0).mass
  have z3 := Z.E_le_const fun p _ => X.E_le_const fun q _ => dfc_le_one p q
  --> z3 : (Z fun p => X (dfc p)) ≤ 1 * X.mass * Z.mass
  have m : Γ.mass + Z.mass ≤ X.mass := by
    have a := hZ.mass
    --> a : (Γ + deadLaw D 0 + Z).mass = 1
    rw [mass_add, mass_add, mass_deadLaw, h.mass_dead ok] at a
    --> a : Γ.mass + deadW (C.dead C.T) 0 + Z.mass = 1
    linarith [min_eq_right (C.T.le_add_right 1) ▸ S.next _ le_rfl]
  have e : C.readSum (fun b => (C.node (C.bun b)).mass) =
      ∑ v ∈ Ico C.v3 C.V, ∑ k ∈ range (C.nt v), (L (C.bun (C.tb v k))).mass * (L (C.ta v k)).mass :=
    sum_congr rfl fun v e => sum_congr rfl fun k hk => by
      --> v : ℕ;  e : v ∈ Ico C.v3 C.V;  k : ℕ;  hk : k ∈ range (C.nt v)
      --> ⊢ (C.node (C.ta v k)).mass * (fun b => (C.node (C.bun b)).mass) (C.tb v k) = (L (C.bun (C.tb v k))).mass * (L (C.ta v k)).mass
      rw [h.mass_eq ok (la v e k (mem_range.1 hk)), h.mass_eq ok (lb v e k (mem_range.1 hk)), mul_comm]
  simp only [Law.E_sub, Law.E_const, one_mul, sum_sub_distrib] at hi
  --> hi : (∑ x ∈ Ico C.v3 C.V, ∑ x_1 ∈ range (C.nt x), (L (C.bun (C.tb x x_1))).mass * (L (C.ta x x_1)).mass - ∑ x ∈ Ico C.v3 C.V, ∑ x_1 ∈ range (C.nt x), (L (C.ta x x_1)) fun a => (L (C.bun (C.tb x x_1))) (dfc a)) ≤ X.mass * Γ.mass - Γ fun a => X (dfc a)
  simp only [Law.add_apply, z1, add_zero, ← ml]
  --> ⊢ (((Γ fun p => X (dfc p)) + (deadLaw D 0) fun p => X (dfc p)) + Z fun p => X (dfc p)) ≤ … + X.mass ^ 2 - …
  linarith [mul_le_mul_of_nonneg_left m X.mass_nonneg]

end
end MC.Sem.Conv

namespace MC.Sem
variable {C : Cert} {tg : ℝ}

theorem below (ok : C.OK) (S : C.Below tg) (R : ℕ) : tg ≤ meanDeficit 0 R := by
  obtain ⟨R', c, h⟩ := Conv.exists_steady ok (.inl S) R
  --> R' : ℕ;  c : R' ≥ R;  h : Conv.Steady C R' 1
  obtain ⟨x, a, b, -⟩ := h.result ok (.inl S)
  --> x : ℝ;  a : 0 ≤ C.s * (x - C.total);  b : x ≤ meanDeficit 0 R'
  linarith [S.s ▸ a, S.result, Model.meanDeficit_anti le_rfl zero_le_one c]

theorem above (ok : C.OK) (S : C.Above tg) : ∃ R, meanDeficit 0 R ≤ tg := by
  obtain ⟨R, -, h⟩ := Conv.exists_steady ok (.inr S) 0
  --> R : ℕ;  h : Conv.Steady C R 1
  obtain ⟨x, a, -, b⟩ := h.result ok (.inr S)
  --> x : ℝ;  a : 0 ≤ C.s * (x - C.total)
  --> b : C.Above tg → meanDeficit 0 (R + 1) ≤ x + (1 - C.dead C.T) ^ 2 - C.readSum fun b => (C.node (C.bun b)).mass
  exact ⟨R + 1, by linarith [S.s ▸ a, S.result, b S]⟩

end MC.Sem

end
end

section -- Enc.Main






/-! The first conjunct of `Facts` gives a certificate. -/

noncomputable section
namespace MC.Enc
open Finset Sem
open Numerics hiding rho T

abbrev cert : Cert :=
  ⟨sgn, cf 0 0 0, nk, v1, v2, v3, V, Numerics.T, node, idx, «use», nt, ta, tb, mass, dead, markVal, readVal⟩

theorem on_Ico {lo hi : ℕ} {P : ℕ → Prop} (h : ∀ v < hi, v < lo ∨ P v) (v) (h1 : lo ≤ v) (h2 : v < hi) : P v :=
  (h v h2).resolve_left h1.not_gt

theorem on_Iic {n : ℕ} {P : ℕ → Prop} (h : ∀ t < n + 1, P t) (t) (h1 : t ≤ n) : P t := h t (by omega)

theorem on_nodes {p : ℕ → Prop} [DecidablePred p] {f : ℕ → ℕ}
    (h : ∀ i < 1000, ∀ j < V / 1000 + 1, (if p (i + 1000 * j) then 1 else f (i + 1000 * j)) = 1) {v}
    (hv : v < V ∧ ¬p v) : f v = 1 := by
  have := h (v % 1000) (by omega) (v / 1000) (by omega)
  --> this : (if p (v % 1000 + 1000 * (v / 1000)) then 1 else f (v % 1000 + 1000 * (v / 1000))) = 1
  rwa [Nat.mod_add_div, if_neg hv.2] at this

theorem distinct_slot {r lo hi} {key : ℕ → ℕ → ℕ} (h : ∀ v < hi, v < lo ∨ ∀ k < nt v,
    slot r (key v k) (tb v k) = v * 1048576 + k ∧ k < 1048576) : cert.Distinct lo hi key := by
  intro v h1 h2 k hk u h3 h4 m hm e1 (e2 : tb v k = tb u m)
  --> v : ℕ;  h1 : lo ≤ v;  h2 : v < hi;  k : ℕ;  hk : k < cert.nt v;  u : ℕ;  h3 : lo ≤ u;  h4 : u < hi
  --> m : ℕ;  hm : m < cert.nt u;  e1 : key v k = key u m;  e2 : tb v k = tb u m  ⊢ v = u ∧ k = m
  have := on_Ico h u h3 h4 m hm
  --> this : slot r (key u m) (tb u m) = u * 1048576 + m ∧ m < 1048576
  rw [← e1, ← e2] at this
  --> this : slot r (key v k) (tb v k) = u * 1048576 + m ∧ m < 1048576
  have := on_Ico h v h1 h2 k hk
  --> this : slot r (key v k) (tb v k) = v * 1048576 + k ∧ k < 1048576
  omega

theorem sum_sevens (f : ℕ → ℝ) (n : ℕ) :
    ∑ k ∈ range n, f k = ∑ i ∈ range (sevens n), ∑ j ∈ range (min 7 (n - 7 * i)), f (7 * i + j) := by
  suffices ∀ m, ∑ k ∈ range (min (7 * m) n), f k = ∑ i ∈ range m, ∑ j ∈ range (min 7 (n - 7 * i)), f (7 * i + j) by
    --> this : ∀ (m : ℕ), ∑ k ∈ range (min (7 * m) n), f k = ∑ i ∈ range m, ∑ j ∈ range (min 7 (n - 7 * i)), f (7 * i + j)
    rw [← this, sevens, min_eq_right (by omega)]
  intro m
  --> m : ℕ
  induction m with
  --> ⊢ ∑ k ∈ range (min (7 * 0) n), f k = ∑ i ∈ range 0, ∑ j ∈ range (min 7 (n - 7 * i)), f (7 * i + j)
  | zero => simp
  | succ m ih =>
    --> ih : ∑ k ∈ range (min (7 * m) n), f k = ∑ i ∈ range m, ∑ j ∈ range (min 7 (n - 7 * i)), f (7 * i + j)
    --> ⊢ ∑ k ∈ range (min (7 * (m + 1)) n), f k = ∑ i ∈ range (m + 1), ∑ j ∈ range (min 7 (n - 7 * i)), f (7 * i + j)
    rw [sum_range_succ, ← ih, show min (7 * (m + 1)) n = min (7 * m) n + min 7 (n - 7 * m) by omega, sum_range_add]
    --> ⊢ ∑ x ∈ range (min (7 * m) n), f x + ∑ x ∈ range (min 7 (n - 7 * m)), f (min (7 * m) n + x) = ∑ k ∈ range (min (7 * m) n), f k + ∑ j ∈ range (min 7 (n - 7 * m)), f (7 * m + j)
    exact congrArg _ (sum_congr rfl fun j hj => congrArg f (by rw [mem_range] at hj; /-> j : ℕ;  hj : j < min 7 (n - 7 * m)  ⊢ min (7 * m) n + j = 7 * m + j -/ omega))

theorem mass_kind {t v} (h : v < nk) : mass t v = pm t v := by rw [mass, if_pos h]

theorem ms_eq {v} (h : v < v3) : ms v = inMass v := if_pos h

theorem zero_ok (h : rows 1 = 0 ∨ rows 1 = 1 ∧ lg 1 0 = 1 ∧ |ms 0 - cf 1 0 0| ≤ 0.999999 * rr 0 0) (n) (hn : n < rows 1) :
    n = 0 ∧ ∀ w, ‖ms 0 - ev (lg 1 0) (cf 1 0) w‖ ≤ 0.999999 * rr 0 0 := by
  obtain ⟨h1, h2, h3⟩ := h.resolve_left (by omega)
  --> h1 : rows 1 = 1;  h2 : lg 1 0 = 1;  h3 : |ms 0 - cf 1 0 0| ≤ 0.999999 * rr 0 0
  rw [← Real.norm_eq_abs, ← Complex.norm_real] at h3
  --> h3 : ‖↑(ms 0 - cf 1 0 0)‖ ≤ 0.999999 * rr 0 0
  exact ⟨by omega, by simpa [h2, ev] using h3⟩

theorem cert_ok (F : Facts) : cert.OK := by
  obtain ⟨⟨sizes, unit, w1, w2, w3, w4, w5, k1, k2, k3, k4⟩, ⟨m1, m2, m3, m4, m5⟩,
    ⟨hs, n1, n2, n3, sum, tubes, push, mark, read⟩, -⟩ := F.1
  --> sizes : 0 < nk ∧ nk + 40 ≤ v1 ∧ v1 ≤ v2 ∧ v3 + 40 = v1 + v2 ∧ v3 ≤ V;  unit : idx nk = 0
  --> w1 : ∀ v < v1, v < nk + 40 ∨ ∀ k < nt v, ta v k = nk ∧ tb v k < nk
  --> w2 : ∀ v < v2, v < v1 ∨ 0 < idx v ∧ idx v < 40
  --> w3 : ∀ v < v2, v < v1 ∨ ∀ k < nt v, (ta v k = nk ∨ v1 ≤ ta v k) ∧ ta v k < v ∧ idx (ta v k) + 1 = idx v ∧ nk + 40 ≤ tb v k ∧ tb v k < v1 ∧ idx (tb v k) = use (ta v k)
  --> w4 : ∀ v < v2 + nk, v < v2 ∨ ∀ k < nt v, v1 ≤ tb v k ∧ tb v k < v2 ∧ ta v k = nk + idx (tb v k)
  --> w5 : ∀ v < V, v < v3 ∨ ∀ k < nt v, v2 ≤ ta v k ∧ ta v k < v2 + nk ∧ v2 + nk ≤ tb v k ∧ tb v k < v3 ∧ idx (tb v k) = idx (bun (tb v k)) ∧ idx (tb v k) = use (ta v k)
  --> k1 : ∀ v < v1, v < nk + 40 ∨ ∀ k < nt v, slot 0 (idx v) (tb v k) = v * 1048576 + k ∧ k < 1048576
  --> k2 : ∀ v < v2, v < v1 ∨ ∀ k < nt v, slot 1 (ta v k) (tb v k) = v * 1048576 + k ∧ k < 1048576
  --> k3 : ∀ v < v2 + nk, v < v2 ∨ ∀ k < nt v, slot 2 (ta v k) (tb v k) = v * 1048576 + k ∧ k < 1048576
  --> k4 : ∀ v < V, v < v3 ∨ ∀ k < nt v, slot 3 (ta v k) (tb v k) = v * 1048576 + k ∧ k < 1048576
  --> m1 : ∀ t < Numerics.T + 1, ∀ v < nk, 0 ≤ mass t v;  m2 : ∀ t < Numerics.T + 1, 0 ≤ dead t
  --> m3 : ∀ v < v2 + nk, v < nk + 40 ∨ ∀ k < nt v, ta v k < v ∧ tb v k < v
  --> m4 : ∀ v < nk, v < 1 ∨ mass 0 v = 0
  --> m5 : ∀ t < Numerics.T + 1, ∀ v < nk, v < 1 ∨ mass (min (t + 1) Numerics.T) v ≤ mass t (v2 + v)
  --> hs : |sgn| = 1
  --> n1 : ∀ v < V, 0 < Numerics.rho v ∧ Numerics.rho v < 1 ∧ 0 ≤ dd v ∧ ∀ n < rows (5 * v + 1), 0 < rr v n
  --> n2 : (rows 1 = 0 ∨ rows 1 = 1 ∧ lg 1 0 = 1 ∧ |ms 0 - cf 1 0 0| ≤ 0.999999 * rr 0 0) ∧ lg 0 0 = 1
  --> n3 : ∀ v < nk + 40, v < nk ∨ lg (5 * v) 0 = 0 ∧ rows (5 * v + 1) = 1 ∧ lg (5 * v + 1) 0 ≤ 1 ∧ |ms v - cf0 (5 * v + 1) 0| ≤ rr v 0
  --> sum : ∀ i < 1000, ∀ j < V / 1000 + 1, sumAt (i + 1000 * j) = 1;  tubes : tubesOK = 1
  --> push : ∀ i < 1000, ∀ j < V / 1000 + 1, pushAt (i + 1000 * j) = 1
  --> mark : ∀ i < 1000, ∀ j < V / 1000 + 1, markAt (i + 1000 * j) = 1
  --> read : ∀ i < 1000, ∀ j < V / 1000 + 1, readAt (i + 1000 * j) = 1
  apply Tube.ok at tubes
  --> tubes : Tubes tubeAt
  have wf v (hv : v < V) : (node v).WF := by
    obtain ⟨h1, h2, h3, h4⟩ := n1 v hv
    --> h1 : 0 < Numerics.rho v;  h2 : Numerics.rho v < 1;  h3 : 0 ≤ dd v
    --> h4 : ∀ n < rows (5 * v + 1), 0 < rr v n
    exact ⟨h1, h2, h3, h4, fun n => by unfold node ev; fun_prop, fun n w h => by simp [lg_high h, ev],
      fun n h => if_neg h.not_gt, tubes.nonneg v⟩
  have last v (hv : v < v2 + nk) : ms v = mass Numerics.T v := (ms_eq (by omega)).trans (if_pos hv)
  refine ⟨⟨sizes, unit, on_Ico w1, on_Ico w2, on_Ico w3, on_Ico w4, on_Ico w5,
    distinct_slot k1, distinct_slot k2, distinct_slot k3, distinct_slot k4⟩,
    ⟨on_Iic m1, ?_, on_Iic m2, ?_, ?_, ?_, on_Ico m4, fun t ht => on_Ico (on_Iic m5 t ht), last, ?_⟩,
    wf, ⟨zero_ok n2.1, by simp [n2.2, ev]⟩, ?_, ?_, ?_, ?_, ?_⟩ <;> try dsimp only
  --> ⊢ ∀ t ≤ Numerics.T, dead t = 1 - ∑ κ ∈ range nk, mass t κ
  · exact fun t _ => congrArg _ (sum_congr rfl fun v hv => (mass_kind (mem_range.1 hv)).symm)
  --> ⊢ ∀ t ≤ Numerics.T, mass t nk = 1
  · intro t _
    --> t : ℕ;  a✝ : t ≤ Numerics.T
    rw [mass, if_neg (lt_irrefl _), if_pos rfl]
  --> ⊢ ∀ t ≤ Numerics.T, ∀ (n : ℕ), 0 < n → n < 40 → mass t (nk + n) = deadW (dead t) n
  · intro t _ n h1 h2
    --> t : ℕ;  a✝ : t ≤ Numerics.T;  n : ℕ;  h1 : 0 < n;  h2 : n < 40
    rw [mass, if_neg (by omega), if_neg (by omega), if_pos (by omega), Nat.add_sub_cancel_left]
    --> ⊢ deadWeight t n = deadW (dead t) n
    rfl
  --> ⊢ ∀ t ≤ Numerics.T, ∀ (v : ℕ), nk + 40 ≤ v → v < v2 + nk → mass t v = ∑ k ∈ range (nt v), mass t (ta v k) * mass t (tb v k)
  · intro t _ v h1 h2
    --> t : ℕ;  a✝ : t ≤ Numerics.T;  v : ℕ;  h1 : nk + 40 ≤ v;  h2 : v < v2 + nk
    rw [mass, if_neg (by omega), if_neg (by omega), if_neg (by omega)]
    refine .trans ?_ (sum_congr rfl fun k hk => if_pos (h := instDecidableAnd) (e := 0) (on_Ico m3 v h1 h2 k (mem_range.1 hk)))
    conv_rhs => rw [sum_sevens, sum_sevens, sum_sevens]
  --> ⊢ ∀ (v : ℕ), v3 ≤ v → v < V → ms v = ∑ k ∈ range (nt v), ms (ta v k) * ms (tb v k)
  · intro v h1 h2
    --> v : ℕ;  h1 : v3 ≤ v;  h2 : v < V
    refine (if_neg h1.not_gt).trans (sum_congr rfl fun k hk => ?_)
    --> k : ℕ;  hk : k ∈ range (nt v)  ⊢ inMass (ta v k) * inMass (tb v k) = ms (ta v k) * ms (tb v k)
    have := on_Ico w5 v h1 h2 k (mem_range.1 hk)
    --> this : v2 ≤ ta v k ∧ ta v k < v2 + nk ∧ v2 + nk ≤ tb v k ∧ tb v k < v3 ∧ idx (tb v k) = idx (bun (tb v k)) ∧ idx (tb v k) = use (ta v k)
    rw [ms_eq (by omega), ms_eq (by omega)]
  --> ⊢ ∀ n < 40, ScalarOK (node (nk + n))
  · intro n hn
    --> n : ℕ;  hn : n < 40
    obtain ⟨h1, h2, h3, h4⟩ := on_Ico n3 (nk + n) (by omega) (by omega)
    --> h1 : lg (5 * (nk + n)) 0 = 0;  h2 : rows (5 * (nk + n) + 1) = 1;  h3 : lg (5 * (nk + n) + 1) 0 ≤ 1
    --> h4 : |ms (nk + n) - cf0 (5 * (nk + n) + 1) 0| ≤ rr (nk + n) 0
    refine ⟨by simp [h1, ev], h2, fun w _ => le_of_eq_of_le ?_ h4⟩
    --> w : ℂ;  x✝ : ‖w‖ < (node (nk + n)).ρ
    --> ⊢ ‖↑(node (nk + n)).mass - (node (nk + n)).M 0 w‖ = |ms (nk + n) - cf0 (5 * (nk + n) + 1) 0|
    rw [← Real.norm_eq_abs, ← Complex.norm_real]
    --> ⊢ ‖↑(node (nk + n)).mass - (node (nk + n)).M 0 w‖ = ‖↑(ms (nk + n) - cf0 (5 * (nk + n) + 1) 0)‖
    obtain h | h := Nat.le_one_iff_eq_zero_or_eq_one.1 h3 <;> simp [cf0, h, ev]
  --> ⊢ ∀ (v : ℕ), nk + 40 ≤ v → v < V → v < v2 + nk ∨ v3 ≤ v → SumOK (node v) (nt v) (fun k => node (ta v k)) fun k => node (tb v k)
  · exact fun v _ _ _ => sum_ok tubes (by omega) (on_nodes (p := fun v => v < nk + 40 ∨ V ≤ v ∨ v2 + nk ≤ v ∧ v < v3) sum (by omega))
  --> ⊢ ∀ (κ : ℕ), 0 < κ → κ < nk → PushOK sgn (node (v2 + κ)) (node κ)
  · exact fun v _ _ => push_ok tubes (by omega)
      (on_nodes (p := fun v => v < 1 ∨ nk ≤ v) push (by omega)) (wf _ (by omega)) (wf _ (by omega))
  --> ⊢ ∀ (v : ℕ), v2 + nk ≤ v → v < v3 → idx v = idx (cert.bun v) → MarkOK sgn (node (cert.bun v)) (node v) (markVal v)
  · intro v h1 h2 (h3 : idx v = idx (bun v))
    --> v : ℕ;  h1 : v2 + nk ≤ v;  h2 : v < v3;  h3 : idx v = idx (bun v)
    have hb : bun v < v2 + nk := by unfold bun; /-> ⊢ v - (v2 - 40) < v2 + nk -/ omega
    refine mark_ok hs (tubes.mark v (by omega))
      (on_nodes (p := fun v => v < v2 + nk ∨ v3 ≤ v ∨ idx v ≠ idx (bun v)) mark (by omega)) ?_ (wf _ (by omega))
    --> ⊢ ms v = RR v * ms (bun v)
    rw [ms_eq h2, last _ hb]
    --> ⊢ inMass v = RR v * mass Numerics.T (bun v)
    exact if_neg h1.not_gt
  --> ⊢ ∀ (v : ℕ), v3 ≤ v → v < V → ReadOK sgn (node v) (readVal v)
  · exact fun v _ h => read_ok hs tubes (by omega) (on_nodes (p := fun v => v < v3 ∨ V ≤ v) read (by omega)) (wf v h)

theorem cert_total : cert.total = readTotal := by simp only [Cert.total, Cert.readSum, sum_Ico_eq_sum_range, readTotal]

theorem below (F : Facts) (hs : sgn = 1) : ∀ R, target ≤ meanDeficit 0 R := by
  obtain ⟨h1, h2, h3, h4⟩ := F.1.2.2.2.1.neg_resolve_left hs
  --> h1 : cf 0 0 0 ≤ 2 / 15;  h2 : mass 0 0 ≤ 0.84
  --> h3 : ∀ t < Numerics.T + 1, mass (min (t + 1) Numerics.T) 0 = 0;  h4 : target ≤ readTotal
  exact Sem.below (cert_ok F) ⟨hs, h1, h2, on_Iic h3, h4.trans cert_total.ge⟩

theorem above (F : Facts) (hs : sgn = -1) : ∃ R, meanDeficit 0 R ≤ target := by
  obtain ⟨h1, h2, h3, h4⟩ := F.1.2.2.2.2.neg_resolve_left hs
  --> h1 : 1 ≤ cf 0 0 0 * (1 - Numerics.rho 0);  h2 : mass 0 0 = 1
  --> h3 : ∀ t < Numerics.T + 1, dead (min (t + 1) Numerics.T) ≤ deadWeight t 0
  --> h4 : readTotal + (1 - dead Numerics.T) ^ 2 - readMass ≤ target
  refine Sem.above (cert_ok F) ⟨hs, h1, h2, on_Iic h3, ?_⟩
  --> ⊢ (cert.total + (1 - cert.dead cert.T) ^ 2 - cert.readSum fun b => (cert.node (cert.bun b)).mass) ≤ target
  rw [cert_total, Cert.readSum, sum_Ico_eq_sum_range]
  --> ⊢ readTotal + (1 - cert.dead cert.T) ^ 2 - ∑ k ∈ range (cert.V - cert.v3), ∑ k_1 ∈ range (cert.nt (cert.v3 + k)), (cert.node (cert.ta (cert.v3 + k) k_1)).mass * (cert.node (cert.bun (cert.tb (cert.v3 + k) k_1))).mass ≤ target
  exact h4

end MC.Enc

end
end

section -- Top.Lower



/-! tools/ship.py supplies Enc/Num.py for `sgn = -1`, and fills in the bound `2 - target - 1e-24`. -/

theorem main : Facts → Lower (1.839586799582734268011115) := fun F => by
  --> ⊢ Lower 1.839586799582734268011115
  obtain ⟨R, h⟩ := MC.Enc.above F rfl
  --> R : ℕ;  h : MC.meanDeficit 0 R ≤ Numerics.target
  rw [Numerics.target] at h
  --> h : MC.meanDeficit 0 R ≤ 0.160413200417265731988884
  exact le_trans (by linarith) (MC.Top.lower R)

end
```

## Numerical facts for the upper bound

These assertions were checked in ball arithmetic. The proof assumes them, as the proposition `Facts` about exact real numbers, with their definitions in the namespace `Numerics`. A body of `...` stands for an array in the certificate.

```python
from chance import *
bits = 128

# ===== Outlier.Num =====
# The numerical facts of OUTLIER.md. The data comes from gen/outlier_data.py. Labels are in units of 1/200.
def oC(om: Nat) -> Real: ...
def oSig(on: Nat) -> Real: ...

@table(171)
def oP(om: Nat) -> Real:
    return oC(om + 1) - oC(om)

@table(40, 2401)
def oQ(oN: Nat, on: Nat) -> Real:
    return (0 if on == 0 else 1) if oN == 0 else sum(oP(om) * oQ(oN - 1, on - om) for om in range(171))

def oPoi(oN: Nat) -> Real:
    return exp(-4) * real(4) ** oN / factorial(oN)

def oB(ok: Real) -> Real:
    return ((sqrt(0.3025 + 4 * ok) - 0.55) / 2) ** 2

def oRoot(oz: Real, ob: Real) -> Real:
    return oz ** 2 * (1 + ob * ((1 + oz) / (1 - oz))) * (1 + 2.696 * ((1 + oz) / (1 - oz)))

@table(2401)
def oW(on: Nat) -> Real:
    return sqrt(oSig(on) * sqrt(max(1, (1 + 2.83 * 2.22) / (1 + oB(on / 200) * 2.22))))

@table(2401)
def oL(on: Nat) -> Real:
    return 50 * (10 * (on / 200) + 3) / ((50 + 169 * (on / 200)) * (10 * (on / 200) + 3) + 500 * (on / 200))

@table(2401)
def oA(on: Nat) -> Real:
    return 10 * (10 * (on / 200) + 7) / ((109 + 101 * (on / 200)) * (10 * (on / 200) + 7) + 800 * (on / 200))

@table(39, 2401)
def oS(oN: Nat, on: Nat) -> Real:
    return max(2 / 3, max(log(3.6 / (on / 200 + 0.698)), log((oN + 1.001) / 2.696)))

def oCo(ok: Nat, o0: Real, o1: Real, o2: Real, oz: Real, ol: Real) -> Real:
    return o0 + o1 * oz + o2 * oz ** 2 if ok == 0 else ol * (o1 + 2 * o2 * oz) if ok == 1 else ol ** 2 * o2

def oT(oi: Nat, ok: Nat, ol: Real, oa: Real, os: Real) -> Real:
    oz = 0.105 * os + oa
    op = oCo(ok, 1, 0.62, 0.16, oz, ol)
    om = oCo(ok, 0.108, 1.02, 0.73, oz, ol)
    return ol * op + os * om if oi == 0 else (0.14 * ol * op + (0.035 * os + oa) * om) / 0.105 if oi == 1 else om if oi == 2 else (oz * op) ** 2

def oF(oi: Nat, ok: Nat, oN: Nat, on: Nat) -> Real:
    return oW(on) * oT(oi, ok, oL(on), oA(on), oS(oN, on))

@table(4, 3, 39, 2400)
def oD(oi: Nat, ok: Nat, oN: Nat, on: Nat) -> Real:
    return oF(oi, ok, oN, on) - oF(oi, ok, oN, on + 1)

def oE(oi: Nat, ok: Nat) -> Real:
    return show(4 * sum(oPoi(oN) * (oF(oi, ok, oN, 2400) + sum(oD(oi, ok, oN, on) * oQ(oN, on + 1) for on in range(2400))) for oN in range(39)))

assert (oC(0) == 0 and oC(171) == 1 and all(0 < oP(om) for om in range(171))
    and all(sum(oPoi(oN) * oQ(oN, 2800 * (om + 1) // (9 * (199 - om)) + 1) for oN in range(40)) <= oC(om + 1) for om in range(170))
    and all(0 < oSig(on) and oSig(on) < 1 and 1 <= oRoot(oSig(on), oB(on / 200)) for on in range(2401))
    and all(0 < oD(oi, ok, oN, on) for oi in range(4) for ok in range(3) for oN in range(39) for on in range(2400))
    and all(oE(oi, 0) <= 1 and oE(oi, 1) <= 0.62 and oE(oi, 2) <= 0.16 for oi in range(2))
    and oE(2, 0) <= 0.6 and oE(2, 1) <= 0.52 and oE(2, 2) <= 0.12 and oE(3, 0) <= 4 * 0.106 ** 2)

# ===== Enc.Num =====

def h_size(i: Nat) -> Nat: ...
nk = h_size(0)
v1 = h_size(1)
v2 = h_size(2)
v3 = h_size(3)
V = h_size(4)
T = h_size(5)
sgn = real(1)
target = 0.160413167564798878965658
def rho(i: Nat) -> Real: ...
def dd(i: Nat) -> Real: ...
def RR(i: Nat) -> Real: ...
def rows(i: Nat) -> Nat: ...
def idx(i: Nat) -> Nat: ...
def use(i: Nat) -> Nat: ...
def nt(i: Nat) -> Nat: ...
def h_slope(i: Nat) -> Nat: ...
def h_ln(i: Nat) -> Nat: ...
def h_nw(i: Nat) -> Nat: ...
def h_nf(i: Nat) -> Nat: ...
@table(107141)
def h_row(i: Nat) -> Nat:
    return 0 if i == 0 else h_row(i - 1) + rows(i - 1)
@table(270894)
def h_at(i: Nat) -> Nat:
    return 0 if i == 0 else h_at(i - 1) + h_ln(i - 1)
def ln(p: Nat, i: Nat) -> Nat:
    return h_ln(h_row(p) + i)
def h_expB(i: Nat, j: Nat) -> Nat: ...
@table(270893)
def h_exp(i: Nat) -> Nat:
    return (1 * h_expB(0, i) + 256 * h_expB(1, i))
def h_intB(i: Nat, j: Nat) -> Nat: ...
def h_int(i: Nat) -> Real:
    return (real((1 * h_intB(7, i) + 256 * h_intB(8, i) + 65536 * h_intB(9, i) + 16777216 * h_intB(10, i) + 4294967296 * h_intB(11, i) + 1099511627776 * h_intB(12, i) + 281474976710656 * h_intB(13, i))) * 36028797018963968 + (1 * h_intB(0, i) + 256 * h_intB(1, i) + 65536 * h_intB(2, i) + 16777216 * h_intB(3, i) + 4294967296 * h_intB(4, i) + 1099511627776 * h_intB(5, i) + 281474976710656 * h_intB(6, i)) // 2) if h_intB(0, i) % 2 == 0 else -(real((1 * h_intB(7, i) + 256 * h_intB(8, i) + 65536 * h_intB(9, i) + 16777216 * h_intB(10, i) + 4294967296 * h_intB(11, i) + 1099511627776 * h_intB(12, i) + 281474976710656 * h_intB(13, i))) * 36028797018963968 + (1 * h_intB(0, i) + 256 * h_intB(1, i) + 65536 * h_intB(2, i) + 16777216 * h_intB(3, i) + 4294967296 * h_intB(4, i) + 1099511627776 * h_intB(5, i) + 281474976710656 * h_intB(6, i)) // 2)
@table(2400)
def h_two(i: Nat) -> Real:
    return real(2) ** i * 0.5 ** 1200
def h_rowInv(k: Nat, x: Nat, i: Nat) -> Nat:
    return i if k == 0 else h_rowInv(k - 1, x, i + 2 ** (k - 1) if h_row(min(i + 2 ** (k - 1), 107140)) <= x else i)
def h_atInv(k: Nat, x: Nat, i: Nat) -> Nat:
    return i if k == 0 else h_atInv(k - 1, x, i + 2 ** (k - 1) if h_at(min(i + 2 ** (k - 1), 270893)) <= x else i)
def h_scale(x: Nat, i: Nat) -> Real:
    return h_two(h_exp(i) + (x - h_at(i)) * h_slope(h_rowInv(20, i, 0)) // 16)
@table(1541261)
def h_cf(x: Nat) -> Real:
    return h_int(x) * h_scale(x, h_atInv(22, x, 0))
def cf(p: Nat, i: Nat, j: Nat) -> Real:
    return h_cf(h_at(h_row(p) + i) + j)
@table(21429)
def h_mom(i: Nat) -> Nat:
    return 0 if i == 0 else h_mom(i - 1) + rows(5 * (i - 1) + 1)
def h_radM(i: Nat) -> Nat: ...
def h_radDB(i: Nat, j: Nat) -> Nat: ...
@table(185074)
def h_radD(i: Nat) -> Nat:
    return (1 * h_radDB(0, i) + 256 * h_radDB(1, i))
@table(185075)
def h_radE(i: Nat) -> Nat:
    return 0 if i == 0 else h_radE(i - 1) + h_radD(i - 1) // 2 if h_radD(i - 1) % 2 == 0 else h_radE(i - 1) - h_radD(i - 1) // 2
@table(185074)
def h_rad(i: Nat) -> Real:
    return (h_radM(i) + 256) * h_two(h_radE(i + 1))
def rad(v: Nat, n: Nat) -> Real:
    return h_rad(h_mom(v) + n)
def h_stepB(i: Nat, j: Nat) -> Nat: ...
def h_step(i: Nat) -> Real:
    return (real((1 * h_stepB(7, i))) * 36028797018963968 + (1 * h_stepB(0, i) + 256 * h_stepB(1, i) + 65536 * h_stepB(2, i) + 16777216 * h_stepB(3, i) + 4294967296 * h_stepB(4, i) + 1099511627776 * h_stepB(5, i) + 281474976710656 * h_stepB(6, i)) // 2) if h_stepB(0, i) % 2 == 0 else -(real((1 * h_stepB(7, i))) * 36028797018963968 + (1 * h_stepB(0, i) + 256 * h_stepB(1, i) + 65536 * h_stepB(2, i) + 16777216 * h_stepB(3, i) + 4294967296 * h_stepB(4, i) + 1099511627776 * h_stepB(5, i) + 281474976710656 * h_stepB(6, i)) // 2)
@table(47, 1865)
def pm(t: Nat, v: Nat) -> Real:
    return (0 if t == 0 else pm(t - 1, v)) + h_step(t * 1865 + v) * h_two(1145)
def h_trows(i: Nat) -> Nat: ...
def h_tdrop(i: Nat) -> Nat: ...
@table(21429)
def h_t(i: Nat) -> Nat:
    return 0 if i == 0 else h_t(i - 1) + nt(i - 1)
@table(483941)
def h_tat(i: Nat) -> Nat:
    return 0 if i == 0 else h_tat(i - 1) + h_trows(i - 1)
@table(1420741)
def h_tlen(i: Nat) -> Nat:
    return 0 if i == 0 else h_tlen(i - 1) + 255 * h_tdrop(i - 1)
def tlen(v: Nat, k: Nat, n: Nat) -> Nat:
    return h_tlen(h_tat(h_t(v) + k) + n + 1) % 256 if k < nt(v) and n < h_trows(h_t(v) + k) else 0
def h_wrows(i: Nat) -> Nat: ...
def h_wdrop(i: Nat) -> Nat: ...
@table(21429)
def h_w(i: Nat) -> Nat:
    return 0 if i == 0 else h_w(i - 1) + h_nw(i - 1)
@table(28122)
def h_wat(i: Nat) -> Nat:
    return 0 if i == 0 else h_wat(i - 1) + h_wrows(i - 1)
@table(162062)
def h_wlen(i: Nat) -> Nat:
    return 0 if i == 0 else h_wlen(i - 1) + 255 * h_wdrop(i - 1)
def wlen(v: Nat, k: Nat, n: Nat) -> Nat:
    return h_wlen(h_wat(h_w(v) + k) + n + 1) % 256 if k < h_nw(v) and n < h_wrows(h_w(v) + k) else 0
def h_frows(i: Nat) -> Nat: ...
def h_fdrop(i: Nat) -> Nat: ...
@table(21429)
def h_f(i: Nat) -> Nat:
    return 0 if i == 0 else h_f(i - 1) + h_nf(i - 1)
@table(12582)
def h_fat(i: Nat) -> Nat:
    return 0 if i == 0 else h_fat(i - 1) + h_frows(i - 1)
@table(157105)
def h_flen(i: Nat) -> Nat:
    return 0 if i == 0 else h_flen(i - 1) + 255 * h_fdrop(i - 1)
def flen(v: Nat, k: Nat, n: Nat) -> Nat:
    return h_flen(h_fat(h_f(v) + k) + n + 1) % 256 if k < h_nf(v) and n < h_frows(h_f(v) + k) else 0
def h_tasB(i: Nat, j: Nat) -> Nat: ...
@table(483940)
def h_tas(i: Nat) -> Nat:
    return (1 * h_tasB(0, i) + 256 * h_tasB(1, i))
def ta(v: Nat, k: Nat) -> Nat:
    return h_tas(h_t(v) + k)
def h_tbsB(i: Nat, j: Nat) -> Nat: ...
@table(483940)
def h_tbs(i: Nat) -> Nat:
    return (1 * h_tbsB(0, i) + 256 * h_tbsB(1, i))
def tb(v: Nat, k: Nat) -> Nat:
    return h_tbs(h_t(v) + k)
def h_sv(i: Nat) -> Nat: ...
def h_sk(i: Nat) -> Nat: ...
def h_key(v: Nat, k: Nat) -> Nat:
    return (idx(v) if v < v1 else (1 if v < v2 else 2 if v < v3 else 3) * V + ta(v, k)) * V + tb(v, k)
def h_find(k: Nat, x: Nat, i: Nat) -> Nat:
    return h_sv(i) * 1048576 + h_sk(i) if k == 0 else h_find(k - 1, x, i + 2 ** (k - 1) if i + 2 ** (k - 1) < 483940 and h_key(h_sv(i + 2 ** (k - 1)), h_sk(i + 2 ** (k - 1))) <= x else i)
def slot(r: Nat, a: Nat, b: Nat) -> Nat:
    return h_find(21, (r * V + a) * V + b, 0)

# ---- The rest is written by gen/enc.py. ----
def lg(p: Nat, i: Nat) -> Nat:
    return ln(p, i) if i < rows(p) else 0
def cf0(p: Nat, i: Nat) -> Real:
    return cf(p, i, 0) if 0 < lg(p, i) else 0
def rowNorm(v: Nat, p: Nat, i: Nat) -> Real:
    return sum(abs(cf(p, i, j)) * rho(v) ** j for j in range(lg(p, i)))
def polyNorm(v: Nat, p: Nat, R: Real) -> Real:
    return sum(rowNorm(v, p, i) * R ** i for i in range(rows(p)))
def bun(v: Nat) -> Nat:
    return v - (v2 - 40)

@table(T + 1)
def dead(t: Nat) -> Real:
    return 1 - sum(pm(t, v) for v in range(nk))
@table(40, 40)
def thin(m: Nat, n: Nat) -> Real:
    return exp(-4) * real(4) ** m / factorial(m) * choose(m, n)
def deadWeight(t: Nat, n: Nat) -> Real:
    return sum(thin(m, n) * dead(t) ** (m - n) for m in range(40))
# In a top-level table that uses itself, a loop of 8 steps or more would start the threads once for each entry.
def sevens(n: Nat) -> Nat:
    return (n + 6) // 7
@table(T + 1, v2 + nk)
def mass(t: Nat, v: Nat) -> Real:
    return (pm(t, v) if v < nk else 1 if v == nk else deadWeight(t, v - nk) if v < nk + 40 else
            sum(mass(t, ta(v, 7 * (7 * (7 * k3 + k2) + k1) + k0)) * mass(t, tb(v, 7 * (7 * (7 * k3 + k2) + k1) + k0)) if ta(v, 7 * (7 * (7 * k3 + k2) + k1) + k0) < v and tb(v, 7 * (7 * (7 * k3 + k2) + k1) + k0) < v else 0
                for k3 in range(sevens(sevens(sevens(nt(v))))) for k2 in range(min(7, sevens(sevens(nt(v))) - 7 * k3))
                for k1 in range(min(7, sevens(nt(v)) - 7 * (7 * k3 + k2))) for k0 in range(min(7, nt(v) - 7 * (7 * (7 * k3 + k2) + k1)))))
def inMass(v: Nat) -> Real:
    return mass(T, v) if v < v2 + nk else RR(v) * mass(T, bun(v))
@table(V)
def ms(v: Nat) -> Real:
    return inMass(v) if v < v3 else sum(inMass(ta(v, k)) * inMass(tb(v, k)) for k in range(nt(v)))
def rr(v: Nat, n: Nat) -> Real:
    return rad(v, n) if n < rows(5 * v + 1) else ms(v) * dd(v) ** n

# These only give the sizes of tables.
def widTo(p: Nat, m: Nat) -> Nat:
    return 0 if m == 0 else max(widTo(p, m - 1), ln(p, m - 1))
def hgtTo(p: Nat, m: Nat) -> Nat:
    return 0 if m == 0 else max(hgtTo(p, m - 1), m * min(ln(p, m - 1), 1))
@table(5 * V)
def wid(p: Nat) -> Nat:
    return widTo(p, rows(p))
def widA(v: Nat, m: Nat) -> Nat:
    return 0 if m == 0 else max(widA(v, m - 1), wid(5 * ta(v, m - 1) + 1))
def widB(v: Nat, m: Nat) -> Nat:
    return 0 if m == 0 else max(widB(v, m - 1), wid(5 * tb(v, m - 1) + 1))
@table(5 * V)
def hgt(p: Nat) -> Nat:
    return hgtTo(p, rows(p))
def hgtA(v: Nat, m: Nat) -> Nat:
    return 0 if m == 0 else max(hgtA(v, m - 1), hgt(5 * ta(v, m - 1) + 1))
def hgtB(v: Nat, m: Nat) -> Nat:
    return 0 if m == 0 else max(hgtB(v, m - 1), hgt(5 * tb(v, m - 1) + 1))
def tlenMax(v: Nat, n: Nat, m: Nat) -> Nat:
    return 0 if m == 0 else max(tlenMax(v, n, m - 1), tlen(v, m - 1, n))

def sumNode(v: Nat) -> Nat:
    N = rows(5 * v + 1)
    @table(N)
    def fi(n: Nat) -> Real:
        return 1 / factorial(n)
    @table(N)
    def SL(n: Nat) -> Nat:
        return tlenMax(v, n, nt(v))
    Sw = max(SL(0), 1) if 0 < N else 0
    Sh = min(max(sum(min(SL(n), 1) for n in range(N)), 1), N)
    Aw = widA(v, nt(v))
    Bw = widB(v, nt(v))
    @table(nt(v))
    def DL(k: Nat) -> Nat:
        return max(max(lg(5 * ta(v, k), 0), lg(5 * tb(v, k), 0)), lg(5 * v, 0))
    @table(nt(v))
    def Dm(k: Nat) -> Nat:
        return max(0 if k == 0 else Dm(k - 1), DL(k))
    Dw = Dm(nt(v) - 1) if 0 < nt(v) else 0
    wd = max(max(max(Aw, Bw), max(Dw, Sw)), wid(5 * v + 1))
    @table(wd)
    def pw(j: Nat) -> Real:
        return rho(v) ** j
    @table(nt(v), Dw)
    def Da(k: Nat, j: Nat) -> Real:
        return (((((cf(5 * ta(v, k), 0, j) if j < lg(5 * ta(v, k), 0) else 0) + (cf(5 * tb(v, k), 0, j) if j < lg(5 * tb(v, k), 0) else 0)) if j < max(lg(5 * ta(v, k), 0), lg(5 * tb(v, k), 0)) else 0) - (cf(5 * v, 0, j) if j < lg(5 * v, 0) else 0)) if j < DL(k) else 0)
    @table(nt(v), Dw)
    def DT(k: Nat, m: Nat) -> Real:
        return ((0 if m == 0 else DT(k, m - 1)) + abs(Da(k, DL(k) - (m + 1))) * pw(DL(k) - (m + 1)) if m < DL(k) else 0)
    def Dt(k: Nat, m: Nat) -> Real:
        return (0 if m == 0 else DT(k, m - 1))
    @table(nt(v))
    def Dn(k: Nat) -> Real:
        return Dt(k, DL(k)) + 0
    @table(nt(v), N)
    def tl(k: Nat, n: Nat) -> Nat:
        return tlen(v, k, n)
    Ah = min(hgtA(v, nt(v)), N)
    @table(nt(v), N)
    def AL(k: Nat, n: Nat) -> Nat:
        return lg(5 * ta(v, k) + 1, n)
    @table(nt(v), Ah, Aw)
    def Aa(k: Nat, n: Nat, j: Nat) -> Real:
        return ((fi(n) * cf(5 * ta(v, k) + 1, n, j)) if j < AL(k, n) else 0)
    @table(nt(v), N)
    def Ar(k: Nat, n: Nat) -> Real:
        return (abs(fi(n)) * rr(ta(v, k), n))
    @table(nt(v), Ah, Aw)
    def AT(k: Nat, n: Nat, m: Nat) -> Real:
        return ((0 if m == 0 else AT(k, n, m - 1)) + abs(Aa(k, n, AL(k, n) - (m + 1))) * pw(AL(k, n) - (m + 1)) if m < AL(k, n) else 0)
    def At(k: Nat, n: Nat, m: Nat) -> Real:
        return (0 if m == 0 else AT(k, n, m - 1))
    @table(nt(v), N)
    def An(k: Nat, n: Nat) -> Real:
        return At(k, n, AL(k, n)) + Ar(k, n)
    Bh = min(hgtB(v, nt(v)), N)
    @table(nt(v), N)
    def BL(k: Nat, n: Nat) -> Nat:
        return lg(5 * tb(v, k) + 1, n)
    @table(nt(v), Bh, Bw)
    def Ba(k: Nat, n: Nat, j: Nat) -> Real:
        return ((fi(n) * cf(5 * tb(v, k) + 1, n, j)) if j < BL(k, n) else 0)
    @table(nt(v), N)
    def Br(k: Nat, n: Nat) -> Real:
        return (abs(fi(n)) * rr(tb(v, k), n))
    @table(nt(v), Bh, Bw)
    def BT(k: Nat, n: Nat, m: Nat) -> Real:
        return ((0 if m == 0 else BT(k, n, m - 1)) + abs(Ba(k, n, BL(k, n) - (m + 1))) * pw(BL(k, n) - (m + 1)) if m < BL(k, n) else 0)
    def Bt(k: Nat, n: Nat, m: Nat) -> Real:
        return (0 if m == 0 else BT(k, n, m - 1))
    @table(nt(v), N)
    def Bn(k: Nat, n: Nat) -> Real:
        return Bt(k, n, BL(k, n)) + Br(k, n)
    @table(nt(v), N)
    def Bb(k: Nat, n: Nat) -> Real:
        return abs(fi(n)) * (ms(tb(v, k)) * dd(tb(v, k)) ** n)
    @table(nt(v), N)
    def CL(k: Nat, n: Nat) -> Nat:
        return tl(k, n)
    @table(nt(v), Sh, Sw)
    def Ca(k: Nat, n: Nat, j: Nat) -> Real:
        return (sum(sum(Aa(k, i, ((j + 1 - BL(k, n - i)) + t)) * Ba(k, n - i, (j - ((j + 1 - BL(k, n - i)) + t))) for t in range(min(j + 1, AL(k, i)) - (j + 1 - BL(k, n - i)))) for i in range(n + 1)) if j < CL(k, n) else 0)
    @table(nt(v), N)
    def Cr(k: Nat, n: Nat) -> Real:
        return sum((sum(abs(Aa(k, i, t)) * pw(t) * (Bt(k, n - i, BL(k, n - i) - (tl(k, n) - t)) + Br(k, n - i)) for t in range(min(AL(k, i), tl(k, n)))) + At(k, i, AL(k, i) - tl(k, n)) * Bn(k, n - i) + Ar(k, i) * Bb(k, n - i)) for i in range(n + 1))
    @table(nt(v), Sh, Sw)
    def CT(k: Nat, n: Nat, m: Nat) -> Real:
        return ((0 if m == 0 else CT(k, n, m - 1)) + abs(Ca(k, n, CL(k, n) - (m + 1))) * pw(CL(k, n) - (m + 1)) if m < CL(k, n) else 0)
    def Ct(k: Nat, n: Nat, m: Nat) -> Real:
        return (0 if m == 0 else CT(k, n, m - 1))
    @table(nt(v), N)
    def Cn(k: Nat, n: Nat) -> Real:
        return Ct(k, n, CL(k, n)) + Cr(k, n)
    @table(nt(v), N)
    def EL(k: Nat, n: Nat) -> Nat:
        return 1 if n == 0 else tl(k, n)
    @table(nt(v), Sh, Sw)
    def EA(k: Nat, n: Nat, j: Nat) -> Real:
        return 1 if n == 0 else (((1 / n) * sum(EA(k, n - 1, ((j + 1 - DL(k)) + t)) * Da(k, (j - ((j + 1 - DL(k)) + t))) for t in range(min(j + 1, EL(k, n - 1)) - (j + 1 - DL(k))))) if j < EL(k, n) else 0)
    def Ea(k: Nat, n: Nat, j: Nat) -> Real:
        return EA(k, n, j)
    @table(nt(v), Sh, Sw)
    def ET(k: Nat, n: Nat, m: Nat) -> Real:
        return ((0 if m == 0 else ET(k, n, m - 1)) + abs(Ea(k, n, EL(k, n) - (m + 1))) * pw(EL(k, n) - (m + 1)) if m < EL(k, n) else 0)
    def Et(k: Nat, n: Nat, m: Nat) -> Real:
        return (0 if m == 0 else ET(k, n, m - 1))
    @table(nt(v), N)
    def ER(k: Nat, n: Nat) -> Real:
        return 0 if n == 0 else (abs((1 / n)) * (sum(abs(Ea(k, n - 1, t)) * pw(t) * (Dt(k, DL(k) - (EL(k, n) - t)) + real(0)) for t in range(min(EL(k, n - 1), EL(k, n)))) + Et(k, n - 1, EL(k, n - 1) - EL(k, n)) * Dn(k) + ER(k, n - 1) * Dn(k)))
    def Er(k: Nat, n: Nat) -> Real:
        return ER(k, n)
    @table(nt(v), N)
    def En(k: Nat, n: Nat) -> Real:
        return Et(k, n, EL(k, n)) + Er(k, n)
    @table(N)
    def err(n: Nat) -> Real:
        return (sum(abs((((factorial(n) * sum(((sum(sum(Ca(k, i, ((j + 1 - EL(k, n - i)) + t)) * EA(k, n - i, (j - ((j + 1 - EL(k, n - i)) + t))) for t in range(min(j + 1, CL(k, i)) - (j + 1 - EL(k, n - i)))) for i in range(n + 1)) if j < tl(k, n) else 0) if j < tl(k, n) else 0) for k in range(nt(v)))) if j < SL(n) else 0) - (cf(5 * v + 1, n, j) if j < lg(5 * v + 1, n) else 0))) * pw(j) for j in range(max(SL(n), lg(5 * v + 1, n)))) + ((abs(factorial(n)) * sum(sum((sum(abs(Ca(k, i, t)) * pw(t) * (Et(k, n - i, EL(k, n - i) - (tl(k, n) - t)) + ER(k, n - i)) for t in range(min(CL(k, i), tl(k, n)))) + Ct(k, i, CL(k, i) - tl(k, n)) * En(k, n - i) + Cr(k, i) * En(k, n - i)) for i in range(n + 1)) for k in range(nt(v)))) + real(0)))
    return ((1 if all((err(n)) <= (rr(v, n)) for n in range(N)) else 0) if all((rho(v)) <= (rho(ta(v, k))) and (rho(v)) <= (rho(tb(v, k))) and (Dn(k) + dd(ta(v, k)) + dd(tb(v, k))) <= (dd(v)) and all(tl(k, n) <= SL(n) for n in range(N)) for k in range(nt(v))) else 0)

def gridWid(m: Nat) -> Nat:
    return 0 if m == 0 else max(gridWid(m - 1), wid(5 * (v2 + (m - 1)) + 3))
@table(513, gridWid(nk))
def cosGrid(k: Nat, j: Nat) -> Real:
    return cos(j * (pi * k / 512))
@table(513, gridWid(nk))
def sinGrid(k: Nat, j: Nat) -> Real:
    return sin(j * (pi * k / 512))

def gridNode(v: Nat) -> Nat:
    p = 5 * (v2 + v) + 3
    @table(rows(p), wid(p))
    def a(i: Nat, j: Nat) -> Real:
        return (cf(p, i, j) * rho(v) ** j if j < lg(p, i) else 0)
    @table(rows(p))
    def b(i: Nat) -> Real:
        return pi / 1024 * sum(j * (abs(cf(p, i, j)) * rho(v) ** j) for j in range(lg(p, i)))
    @table(rows(p))
    def c(i: Nat) -> Real:
        return RR(v2 + v) ** i
    return (1 if all((sum(c(i) * (sqrt(sum(a(i, j) * cosGrid(k, j) for j in range(lg(p, i))) ** 2 + sum(a(i, j) * sinGrid(k, j) for j in range(lg(p, i))) ** 2) + b(i)) for i in range(rows(p)))) < (rho(v2 + v)) for k in range(513)) else 0)

def pushNode(v: Nat) -> Nat:
    g = v2 + v
    N = rows(5 * g + 1)
    d = dd(g)
    R = RR(g)
    wd = max(max(max(wid(5 * v), wid(5 * v + 1)), max(wid(5 * g + 2), wid(5 * g + 3))), max(max(wid(5 * g + 4), wlen(g, 0, 0)), max(wlen(g, 1, 0), flen(g, 1, 0)))) + 2
    @table(wd)
    def pw(j: Nat) -> Real:
        return rho(v) ** j
    @table(N)
    def AL(n: Nat) -> Nat:
        return lg(5 * g + 2, n)
    @table(N, wd)
    def Aa(n: Nat, j: Nat) -> Real:
        return (cf(5 * g + 2, n, j) if j < AL(n) else 0)
    @table(N)
    def Ar(n: Nat) -> Real:
        return real(0)
    @table(N, wd)
    def AT(n: Nat, m: Nat) -> Real:
        return ((0 if m == 0 else AT(n, m - 1)) + abs(Aa(n, AL(n) - (m + 1))) * pw(AL(n) - (m + 1)) if m < AL(n) else 0)
    def At(n: Nat, m: Nat) -> Real:
        return (0 if m == 0 else AT(n, m - 1))
    @table(N)
    def An(n: Nat) -> Real:
        return At(n, AL(n)) + Ar(n)
    AB = polyNorm(v, 5 * g + 2, R)
    @table(N)
    def WL(n: Nat) -> Nat:
        return lg(5 * g + 3, n)
    @table(N, wd)
    def Wa(n: Nat, j: Nat) -> Real:
        return (cf(5 * g + 3, n, j) if j < WL(n) else 0)
    @table(N)
    def Wr(n: Nat) -> Real:
        return real(0)
    @table(N, wd)
    def WT(n: Nat, m: Nat) -> Real:
        return ((0 if m == 0 else WT(n, m - 1)) + abs(Wa(n, WL(n) - (m + 1))) * pw(WL(n) - (m + 1)) if m < WL(n) else 0)
    def Wt(n: Nat, m: Nat) -> Real:
        return (0 if m == 0 else WT(n, m - 1))
    @table(N)
    def Wn(n: Nat) -> Real:
        return Wt(n, WL(n)) + Wr(n)
    WB = polyNorm(v, 5 * g + 3, R)
    @table(N)
    def FL(n: Nat) -> Nat:
        return lg(5 * g + 4, n)
    @table(N, wd)
    def Fa(n: Nat, j: Nat) -> Real:
        return (cf(5 * g + 4, n, j) if j < FL(n) else 0)
    @table(N)
    def Fr(n: Nat) -> Real:
        return real(0)
    @table(N, wd)
    def FT(n: Nat, m: Nat) -> Real:
        return ((0 if m == 0 else FT(n, m - 1)) + abs(Fa(n, FL(n) - (m + 1))) * pw(FL(n) - (m + 1)) if m < FL(n) else 0)
    def Ft(n: Nat, m: Nat) -> Real:
        return (0 if m == 0 else FT(n, m - 1))
    @table(N)
    def Fn(n: Nat) -> Real:
        return Ft(n, FL(n)) + Fr(n)
    FB = polyNorm(v, 5 * g + 4, R)
    PWw = max(wlen(g, 1, 0), 1)
    PWh = max(sum(min(wlen(g, 1, n), 1) for n in range(N)), 1)
    @table(max(wid(5 * g), wid(5 * g + 1)), N)
    def PWL(u: Nat, n: Nat) -> Nat:
        return (1 if n == 0 else 0) if u == 0 else min(wlen(g, u, n), PWw)
    @table(max(wid(5 * g), wid(5 * g + 1)), PWh, PWw)
    def PWA(u: Nat, n: Nat, j: Nat) -> Real:
        return 1 if u == 0 else (sum(sum(PWA(u - 1, i, ((j + 1 - WL(n - i)) + t)) * Wa(n - i, (j - ((j + 1 - WL(n - i)) + t))) for t in range(min(j + 1, PWL(u - 1, i)) - (j + 1 - WL(n - i)))) for i in range(n + 1)) if j < PWL(u, n) else 0)
    def PWa(u: Nat, n: Nat, j: Nat) -> Real:
        return PWA(u, n, j)
    @table(max(wid(5 * g), wid(5 * g + 1)), PWh, PWw)
    def PWT(u: Nat, n: Nat, m: Nat) -> Real:
        return ((0 if m == 0 else PWT(u, n, m - 1)) + abs(PWa(u, n, PWL(u, n) - (m + 1))) * pw(PWL(u, n) - (m + 1)) if m < PWL(u, n) else 0)
    def PWt(u: Nat, n: Nat, m: Nat) -> Real:
        return (0 if m == 0 else PWT(u, n, m - 1))
    @table(max(wid(5 * g), wid(5 * g + 1)), N)
    def PWR(u: Nat, n: Nat) -> Real:
        return 0 if u == 0 else sum((sum(abs(PWa(u - 1, i, t)) * pw(t) * (Wt(n - i, WL(n - i) - (PWL(u, n) - t)) + Wr(n - i)) for t in range(min(PWL(u - 1, i), PWL(u, n)))) + PWt(u - 1, i, PWL(u - 1, i) - PWL(u, n)) * Wn(n - i) + PWR(u - 1, i) * Wn(n - i)) for i in range(n + 1))
    def PWr(u: Nat, n: Nat) -> Real:
        return PWR(u, n)
    PFw = max(flen(g, 1, 0), 1)
    PFh = max(sum(min(flen(g, 1, n), 1) for n in range(N)), 1)
    @table(rows(5 * v + 1), N)
    def PFL(u: Nat, n: Nat) -> Nat:
        return (1 if n == 0 else 0) if u == 0 else min(flen(g, u, n), PFw)
    @table(rows(5 * v + 1), PFh, PFw)
    def PFA(u: Nat, n: Nat, j: Nat) -> Real:
        return 1 if u == 0 else (sum(sum(PFA(u - 1, i, ((j + 1 - FL(n - i)) + t)) * Fa(n - i, (j - ((j + 1 - FL(n - i)) + t))) for t in range(min(j + 1, PFL(u - 1, i)) - (j + 1 - FL(n - i)))) for i in range(n + 1)) if j < PFL(u, n) else 0)
    def PFa(u: Nat, n: Nat, j: Nat) -> Real:
        return PFA(u, n, j)
    @table(rows(5 * v + 1), PFh, PFw)
    def PFT(u: Nat, n: Nat, m: Nat) -> Real:
        return ((0 if m == 0 else PFT(u, n, m - 1)) + abs(PFa(u, n, PFL(u, n) - (m + 1))) * pw(PFL(u, n) - (m + 1)) if m < PFL(u, n) else 0)
    def PFt(u: Nat, n: Nat, m: Nat) -> Real:
        return (0 if m == 0 else PFT(u, n, m - 1))
    @table(rows(5 * v + 1), N)
    def PFR(u: Nat, n: Nat) -> Real:
        return 0 if u == 0 else sum((sum(abs(PFa(u - 1, i, t)) * pw(t) * (Ft(n - i, FL(n - i) - (PFL(u, n) - t)) + Fr(n - i)) for t in range(min(PFL(u - 1, i), PFL(u, n)))) + PFt(u - 1, i, PFL(u - 1, i) - PFL(u, n)) * Fn(n - i) + PFR(u - 1, i) * Fn(n - i)) for i in range(n + 1))
    def PFr(u: Nat, n: Nat) -> Real:
        return PFR(u, n)
    @table(lg(5 * g, 0))
    def ca(j: Nat) -> Real:
        return cf(5 * g, 0, j)
    @table(N)
    def vl(n: Nat) -> Nat:
        return wlen(g, 0, n)
    @table(N)
    def XL(n: Nat) -> Nat:
        return max((lg(5 * v, 0) if n == 0 else 0), FL(n))
    @table(N, wd)
    def Xa(n: Nat, j: Nat) -> Real:
        return (((cf(5 * v, 0, j) if j < (lg(5 * v, 0) if n == 0 else 0) else 0) + (Fa(n, j) if j < FL(n) else 0)) if j < XL(n) else 0)
    @table(N)
    def Xr(n: Nat) -> Real:
        return (real(0) + Fr(n))
    @table(N, wd)
    def XT(n: Nat, m: Nat) -> Real:
        return ((0 if m == 0 else XT(n, m - 1)) + abs(Xa(n, XL(n) - (m + 1))) * pw(XL(n) - (m + 1)) if m < XL(n) else 0)
    def Xt(n: Nat, m: Nat) -> Real:
        return (0 if m == 0 else XT(n, m - 1))
    @table(N)
    def Xn(n: Nat) -> Real:
        return Xt(n, XL(n)) + Xr(n)
    XB = (rowNorm(v, 5 * v, 0) + FB)
    @table(N)
    def HL(n: Nat) -> Nat:
        return vl(n)
    @table(N, wd)
    def Ha(n: Nat, j: Nat) -> Real:
        return (sum(sum(Aa(i, ((j + 1 - AL(n - i)) + t)) * Aa(n - i, (j - ((j + 1 - AL(n - i)) + t))) for t in range(min(j + 1, AL(i)) - (j + 1 - AL(n - i)))) for i in range(n + 1)) if j < HL(n) else 0)
    @table(N)
    def Hr(n: Nat) -> Real:
        return sum((sum(abs(Aa(i, t)) * pw(t) * (At(n - i, AL(n - i) - (vl(n) - t)) + Ar(n - i)) for t in range(min(AL(i), vl(n)))) + At(i, AL(i) - vl(n)) * An(n - i) + Ar(i) * An(n - i)) for i in range(n + 1))
    @table(N, wd)
    def HT(n: Nat, m: Nat) -> Real:
        return ((0 if m == 0 else HT(n, m - 1)) + abs(Ha(n, HL(n) - (m + 1))) * pw(HL(n) - (m + 1)) if m < HL(n) else 0)
    def Ht(n: Nat, m: Nat) -> Real:
        return (0 if m == 0 else HT(n, m - 1))
    @table(N)
    def Hn(n: Nat) -> Real:
        return Ht(n, HL(n)) + Hr(n)
    HB = (AB * AB)
    @table(N)
    def UL(n: Nat) -> Nat:
        return max((1 if n == 0 else 0), WL(n))
    @table(N, wd)
    def Ua(n: Nat, j: Nat) -> Real:
        return (((real(1) if j < (1 if n == 0 else 0) else 0) - (Wa(n, j) if j < WL(n) else 0)) if j < UL(n) else 0)
    @table(N)
    def Ur(n: Nat) -> Real:
        return (real(0) + Wr(n))
    @table(N, wd)
    def UT(n: Nat, m: Nat) -> Real:
        return ((0 if m == 0 else UT(n, m - 1)) + abs(Ua(n, UL(n) - (m + 1))) * pw(UL(n) - (m + 1)) if m < UL(n) else 0)
    def Ut(n: Nat, m: Nat) -> Real:
        return (0 if m == 0 else UT(n, m - 1))
    @table(N)
    def Un(n: Nat) -> Real:
        return Ut(n, UL(n)) + Ur(n)
    UB = (abs(real(1)) + WB)
    @table(N)
    def Q1L(n: Nat) -> Nat:
        return max(max(AL(n), (AL(n) + 1)), max(HL(n), (HL(n) + 1)))
    @table(N, wd)
    def Q1a(n: Nat, j: Nat) -> Real:
        return (((((Aa(n, j) if j < AL(n) else 0) - ((0 if j == 0 else Aa(n, (j - 1))) if j < (AL(n) + 1) else 0)) if j < max(AL(n), (AL(n) + 1)) else 0) + (((Ha(n, j) if j < HL(n) else 0) + ((2 * (0 if j == 0 else Ha(n, (j - 1)))) if j < (HL(n) + 1) else 0)) if j < max(HL(n), (HL(n) + 1)) else 0)) if j < Q1L(n) else 0)
    @table(N)
    def Q1r(n: Nat) -> Real:
        return ((Ar(n) + (rho(v) * Ar(n))) + (Hr(n) + (abs(2) * (rho(v) * Hr(n)))))
    @table(N, wd)
    def Q1T(n: Nat, m: Nat) -> Real:
        return ((0 if m == 0 else Q1T(n, m - 1)) + abs(Q1a(n, Q1L(n) - (m + 1))) * pw(Q1L(n) - (m + 1)) if m < Q1L(n) else 0)
    def Q1t(n: Nat, m: Nat) -> Real:
        return (0 if m == 0 else Q1T(n, m - 1))
    @table(N)
    def Q1n(n: Nat) -> Real:
        return Q1t(n, Q1L(n)) + Q1r(n)
    Q1B = ((AB + (rho(v) * AB)) + (HB + (abs(2) * (rho(v) * HB))))
    @table(N)
    def P1L(n: Nat) -> Nat:
        return vl(n)
    @table(N, wd)
    def P1a(n: Nat, j: Nat) -> Real:
        return (sum(sum(Ua(i, ((j + 1 - Q1L(n - i)) + t)) * Q1a(n - i, (j - ((j + 1 - Q1L(n - i)) + t))) for t in range(min(j + 1, UL(i)) - (j + 1 - Q1L(n - i)))) for i in range(n + 1)) if j < P1L(n) else 0)
    @table(N)
    def P1r(n: Nat) -> Real:
        return sum((sum(abs(Ua(i, t)) * pw(t) * (Q1t(n - i, Q1L(n - i) - (vl(n) - t)) + Q1r(n - i)) for t in range(min(UL(i), vl(n)))) + Ut(i, UL(i) - vl(n)) * Q1n(n - i) + Ur(i) * Q1n(n - i)) for i in range(n + 1))
    P1B = (UB * Q1B)
    @table(N)
    def YL(n: Nat) -> Nat:
        return max(PWw, (1 if n == 1 else 0))
    @table(N, wd)
    def Ya(n: Nat, j: Nat) -> Real:
        return (((sum(((ca(u) * PWa(u, n, j)) if j < PWL(u, n) else 0) for u in range(lg(5 * g, 0))) if j < PWw else 0) + (real(1) if j < (1 if n == 1 else 0) else 0)) if j < YL(n) else 0)
    @table(N)
    def Yr(n: Nat) -> Real:
        return (sum((abs(ca(u)) * PWr(u, n)) for u in range(lg(5 * g, 0))) + real(0))
    @table(N, wd)
    def YT(n: Nat, m: Nat) -> Real:
        return ((0 if m == 0 else YT(n, m - 1)) + abs(Ya(n, YL(n) - (m + 1))) * pw(YL(n) - (m + 1)) if m < YL(n) else 0)
    def Yt(n: Nat, m: Nat) -> Real:
        return (0 if m == 0 else YT(n, m - 1))
    @table(N)
    def Yn(n: Nat) -> Real:
        return Yt(n, YL(n)) + Yr(n)
    YB = (sum(abs(ca(u)) * WB ** u for u in range(lg(5 * g, 0))) + R)
    @table(N)
    def Q2L(n: Nat) -> Nat:
        return vl(n)
    @table(N, wd)
    def Q2a(n: Nat, j: Nat) -> Real:
        return (sum(sum(Ua(i, ((j + 1 - YL(n - i)) + t)) * Ya(n - i, (j - ((j + 1 - YL(n - i)) + t))) for t in range(min(j + 1, UL(i)) - (j + 1 - YL(n - i)))) for i in range(n + 1)) if j < Q2L(n) else 0)
    @table(N)
    def Q2r(n: Nat) -> Real:
        return sum((sum(abs(Ua(i, t)) * pw(t) * (Yt(n - i, YL(n - i) - (vl(n) - t)) + Yr(n - i)) for t in range(min(UL(i), vl(n)))) + Ut(i, UL(i) - vl(n)) * Yn(n - i) + Ur(i) * Yn(n - i)) for i in range(n + 1))
    @table(N, wd)
    def Q2T(n: Nat, m: Nat) -> Real:
        return ((0 if m == 0 else Q2T(n, m - 1)) + abs(Q2a(n, Q2L(n) - (m + 1))) * pw(Q2L(n) - (m + 1)) if m < Q2L(n) else 0)
    def Q2t(n: Nat, m: Nat) -> Real:
        return (0 if m == 0 else Q2T(n, m - 1))
    @table(N)
    def Q2n(n: Nat) -> Real:
        return Q2t(n, Q2L(n)) + Q2r(n)
    Q2B = (UB * YB)
    @table(N)
    def P2L(n: Nat) -> Nat:
        return vl(n)
    @table(N, wd)
    def P2a(n: Nat, j: Nat) -> Real:
        return (sum(sum(Ha(i, ((j + 1 - Q2L(n - i)) + t)) * Q2a(n - i, (j - ((j + 1 - Q2L(n - i)) + t))) for t in range(min(j + 1, HL(i)) - (j + 1 - Q2L(n - i)))) for i in range(n + 1)) if j < P2L(n) else 0)
    @table(N)
    def P2r(n: Nat) -> Real:
        return sum((sum(abs(Ha(i, t)) * pw(t) * (Q2t(n - i, Q2L(n - i) - (vl(n) - t)) + Q2r(n - i)) for t in range(min(HL(i), vl(n)))) + Ht(i, HL(i) - vl(n)) * Q2n(n - i) + Hr(i) * Q2n(n - i)) for i in range(n + 1))
    P2B = (HB * Q2B)
    @table(N)
    def Q3L(n: Nat) -> Nat:
        return max(max((1 if n == 0 else 0), ((1 if n == 0 else 0) + 1)), max(AL(n), (AL(n) + 1)))
    @table(N, wd)
    def Q3a(n: Nat, j: Nat) -> Real:
        return (((((real(1) if j < (1 if n == 0 else 0) else 0) - ((0 if j == 0 else real(1)) if j < ((1 if n == 0 else 0) + 1) else 0)) if j < max((1 if n == 0 else 0), ((1 if n == 0 else 0) + 1)) else 0) + ((2 * ((Aa(n, j) if j < AL(n) else 0) + ((2 * (0 if j == 0 else Aa(n, (j - 1)))) if j < (AL(n) + 1) else 0))) if j < max(AL(n), (AL(n) + 1)) else 0)) if j < Q3L(n) else 0)
    @table(N)
    def Q3r(n: Nat) -> Real:
        return ((real(0) + (rho(v) * real(0))) + (abs(2) * (Ar(n) + (abs(2) * (rho(v) * Ar(n))))))
    @table(N, wd)
    def Q3T(n: Nat, m: Nat) -> Real:
        return ((0 if m == 0 else Q3T(n, m - 1)) + abs(Q3a(n, Q3L(n) - (m + 1))) * pw(Q3L(n) - (m + 1)) if m < Q3L(n) else 0)
    def Q3t(n: Nat, m: Nat) -> Real:
        return (0 if m == 0 else Q3T(n, m - 1))
    @table(N)
    def Q3n(n: Nat) -> Real:
        return Q3t(n, Q3L(n)) + Q3r(n)
    Q3B = ((abs(real(1)) + (rho(v) * abs(real(1)))) + (abs(2) * (AB + (abs(2) * (rho(v) * AB)))))
    @table(N)
    def P3L(n: Nat) -> Nat:
        return vl(n)
    @table(N, wd)
    def P3a(n: Nat, j: Nat) -> Real:
        return (sum(sum(Xa(i, ((j + 1 - Q3L(n - i)) + t)) * Q3a(n - i, (j - ((j + 1 - Q3L(n - i)) + t))) for t in range(min(j + 1, XL(i)) - (j + 1 - Q3L(n - i)))) for i in range(n + 1)) if j < P3L(n) else 0)
    @table(N)
    def P3r(n: Nat) -> Real:
        return sum((sum(abs(Xa(i, t)) * pw(t) * (Q3t(n - i, Q3L(n - i) - (vl(n) - t)) + Q3r(n - i)) for t in range(min(XL(i), vl(n)))) + Xt(i, XL(i) - vl(n)) * Q3n(n - i) + Xr(i) * Q3n(n - i)) for i in range(n + 1))
    P3B = (XB * Q3B)
    low0c = (Aa(0, 0) if 0 < AL(0) else 0)
    low0 = low0c - (sum((sum(abs(((Aa(n, j) if j < AL(n) else 0) - (low0c if j < (1 if n == 0 else 0) else 0))) * pw(j) for j in range(max(AL(n), (1 if n == 0 else 0)))) + (Ar(n) + real(0))) * d ** n for n in range(N)) + (AB + abs(low0c)) * (d / R) ** N)
    low1c = (((real(1) if 0 < (1 if 0 == 0 else 0) else 0) + ((2 * Wa(0, 0)) if 0 < WL(0) else 0)) if 0 < max((1 if 0 == 0 else 0), WL(0)) else 0)
    low1 = low1c - (sum((sum(abs(((((real(1) if j < (1 if n == 0 else 0) else 0) + ((2 * Wa(n, j)) if j < WL(n) else 0)) if j < max((1 if n == 0 else 0), WL(n)) else 0) - (low1c if j < (1 if n == 0 else 0) else 0))) * pw(j) for j in range(max(max((1 if n == 0 else 0), WL(n)), (1 if n == 0 else 0)))) + ((real(0) + (abs(2) * Wr(n))) + real(0))) * d ** n for n in range(N)) + ((abs(real(1)) + (abs(2) * WB)) + abs(low1c)) * (d / R) ** N)
    low2c = ((sgn * ((((((real(1) if 0 < (1 if 0 == 0 else 0) else 0) + ((2 * Wa(0, 0)) if 0 < WL(0) else 0)) if 0 < max((1 if 0 == 0 else 0), WL(0)) else 0) - ((0 if 0 == 0 else ((real(1) if (0 - 1) < (1 if 0 == 0 else 0) else 0) + ((2 * Wa(0, (0 - 1))) if (0 - 1) < WL(0) else 0))) if 0 < (max((1 if 0 == 0 else 0), WL(0)) + 1) else 0)) if 0 < max(max((1 if 0 == 0 else 0), WL(0)), (max((1 if 0 == 0 else 0), WL(0)) + 1)) else 0) - (P1a(0, 0) if 0 < P1L(0) else 0))) if 0 < max(max(max((1 if 0 == 0 else 0), WL(0)), (max((1 if 0 == 0 else 0), WL(0)) + 1)), P1L(0)) else 0)
    low2 = low2c - (sum((sum(abs((((sgn * ((((((real(1) if j < (1 if n == 0 else 0) else 0) + ((2 * Wa(n, j)) if j < WL(n) else 0)) if j < max((1 if n == 0 else 0), WL(n)) else 0) - ((0 if j == 0 else ((real(1) if (j - 1) < (1 if n == 0 else 0) else 0) + ((2 * Wa(n, (j - 1))) if (j - 1) < WL(n) else 0))) if j < (max((1 if n == 0 else 0), WL(n)) + 1) else 0)) if j < max(max((1 if n == 0 else 0), WL(n)), (max((1 if n == 0 else 0), WL(n)) + 1)) else 0) - (P1a(n, j) if j < P1L(n) else 0))) if j < max(max(max((1 if n == 0 else 0), WL(n)), (max((1 if n == 0 else 0), WL(n)) + 1)), P1L(n)) else 0) - (low2c if j < (1 if n == 0 else 0) else 0))) * pw(j) for j in range(max(max(max(max((1 if n == 0 else 0), WL(n)), (max((1 if n == 0 else 0), WL(n)) + 1)), P1L(n)), (1 if n == 0 else 0)))) + ((abs(sgn) * (((real(0) + (abs(2) * Wr(n))) + (rho(v) * (real(0) + (abs(2) * Wr(n))))) + P1r(n))) + real(0))) * d ** n for n in range(N)) + ((abs(sgn) * (((abs(real(1)) + (abs(2) * WB)) + (rho(v) * (abs(real(1)) + (abs(2) * WB)))) + P1B)) + abs(low2c)) * (d / R) ** N)
    low3c = ((sgn * ((P2a(0, 0) if 0 < P2L(0) else 0) - (((Xa(0, 0) if 0 < XL(0) else 0) - ((0 if 0 == 0 else Xa(0, (0 - 1))) if 0 < (XL(0) + 1) else 0)) if 0 < max(XL(0), (XL(0) + 1)) else 0))) if 0 < max(P2L(0), max(XL(0), (XL(0) + 1))) else 0)
    low3 = low3c - (sum((sum(abs((((sgn * ((P2a(n, j) if j < P2L(n) else 0) - (((Xa(n, j) if j < XL(n) else 0) - ((0 if j == 0 else Xa(n, (j - 1))) if j < (XL(n) + 1) else 0)) if j < max(XL(n), (XL(n) + 1)) else 0))) if j < max(P2L(n), max(XL(n), (XL(n) + 1))) else 0) - (low3c if j < (1 if n == 0 else 0) else 0))) * pw(j) for j in range(max(max(P2L(n), max(XL(n), (XL(n) + 1))), (1 if n == 0 else 0)))) + ((abs(sgn) * (P2r(n) + (Xr(n) + (rho(v) * Xr(n))))) + real(0))) * d ** n for n in range(N)) + ((abs(sgn) * (P2B + (XB + (rho(v) * XB)))) + abs(low3c)) * (d / R) ** N)
    low4c = ((sgn * ((((real(1) if 0 < (1 if 0 == 0 else 0) else 0) - (Ha(0, 0) if 0 < HL(0) else 0)) if 0 < max((1 if 0 == 0 else 0), HL(0)) else 0) - (P3a(0, 0) if 0 < P3L(0) else 0))) if 0 < max(max((1 if 0 == 0 else 0), HL(0)), P3L(0)) else 0)
    low4 = low4c - (sum((sum(abs((((sgn * ((((real(1) if j < (1 if n == 0 else 0) else 0) - (Ha(n, j) if j < HL(n) else 0)) if j < max((1 if n == 0 else 0), HL(n)) else 0) - (P3a(n, j) if j < P3L(n) else 0))) if j < max(max((1 if n == 0 else 0), HL(n)), P3L(n)) else 0) - (low4c if j < (1 if n == 0 else 0) else 0))) * pw(j) for j in range(max(max(max((1 if n == 0 else 0), HL(n)), P3L(n)), (1 if n == 0 else 0)))) + ((abs(sgn) * ((real(0) + Hr(n)) + P3r(n))) + real(0))) * d ** n for n in range(N)) + ((abs(sgn) * ((abs(real(1)) + HB) + P3B)) + abs(low4c)) * (d / R) ** N)
    @table(N, wid(5 * g + 1))
    def Ma(n: Nat, j: Nat) -> Real:
        return (cf(5 * g + 1, n, j) if j < lg(5 * g + 1, n) else 0)
    @table(N, N)
    def lw(n: Nat, i: Nat) -> Real:
        return n / (n + i)
    @table(N)
    def ZL(n: Nat) -> Nat:
        return (1 if n == 0 else PWw)
    @table(N, wd)
    def Za(n: Nat, j: Nat) -> Real:
        return ((ms(v) if n == 0 else sum((lw(n, i) * sum(((Ma(n + i, u) * PWa(u, i, j)) if j < PWL(u, i) else 0) for u in range(lg(5 * g + 1, n + i)))) for i in range(N - n))) if j < ZL(n) else 0)
    @table(N)
    def Zr(n: Nat) -> Real:
        return 0 if n == 0 else sum((abs(lw(n, i)) * sum((abs(Ma(n + i, u)) * PWr(u, i)) for u in range(lg(5 * g + 1, n + i)))) for i in range(N - n)) + (sum(lw(n, i) * ((rr(g, n + i) + (ms(g) - ms(v)) * d ** (n + i)) / R ** i) for i in range(N - n)) + ms(v) * (R ** n * (d / R) ** N / (1 - d / R)))
    @table(N, wd)
    def ZT(n: Nat, m: Nat) -> Real:
        return ((0 if m == 0 else ZT(n, m - 1)) + abs(Za(n, ZL(n) - (m + 1))) * pw(ZL(n) - (m + 1)) if m < ZL(n) else 0)
    def Zt(n: Nat, m: Nat) -> Real:
        return (0 if m == 0 else ZT(n, m - 1))
    @table(N)
    def Zn(n: Nat) -> Real:
        return Zt(n, ZL(n)) + Zr(n)
    @table(N)
    def Zb(n: Nat) -> Real:
        return ms(v) * d ** n
    @table(rows(5 * v + 1))
    def err(n: Nat) -> Real:
        return (sum(abs(((sum(sum(PFa(n, i, ((j + 1 - ZL(i)) + t)) * Za(i, (j - ((j + 1 - ZL(i)) + t))) for t in range(min(j + 1, PFL(n, i)) - (j + 1 - ZL(i)))) for i in range(N)) if j < lg(5 * v + 1, n) else 0) - (cf(5 * v + 1, n, j) if j < lg(5 * v + 1, n) else 0))) * pw(j) for j in range(max(lg(5 * v + 1, n), lg(5 * v + 1, n)))) + (sum((sum(abs(PFa(n, i, t)) * pw(t) * (Zt(i, ZL(i) - (lg(5 * v + 1, n) - t)) + Zr(i)) for t in range(min(PFL(n, i), lg(5 * v + 1, n)))) + PFt(n, i, PFL(n, i) - lg(5 * v + 1, n)) * Zn(i) + PFr(n, i) * Zb(i)) for i in range(N)) + real(0)))
    return ((((((((1 if all((err(n) + abs(ms(v) * FB ** n * (d / R) ** N)) <= (0.999999 * rr(v, n)) for n in range(rows(5 * v + 1))) else 0) if (0) <= (low4) else 0) if (0) <= (low3) else 0) if (0) <= (low2) else 0) if (0) <= (low1) else 0) if (0) <= (low0) else 0) if (polyNorm(v, 5 * g + 4, d)) <= (dd(v)) else 0) if (d) < (R) else 0)

def markNode(v: Nat) -> Nat:
    b = bun(v)
    P = rows(5 * v + 4)
    N = 2 * P + 3
    Nm = P + rows(5 * v + 1)
    d = dd(b)
    R = RR(b)
    wd = max(max(max(wid(5 * b), wid(5 * b + 1)), max(wid(5 * v + 1), wid(5 * v + 4))), wlen(v, 0, 0)) + 2
    @table(wd)
    def pw(j: Nat) -> Real:
        return rho(v) ** j
    @table(N)
    def FL(n: Nat) -> Nat:
        return lg(5 * v + 4, n)
    @table(N, wd)
    def Fa(n: Nat, j: Nat) -> Real:
        return (cf(5 * v + 4, n, j) if j < FL(n) else 0)
    @table(N)
    def Fr(n: Nat) -> Real:
        return real(0)
    FB = polyNorm(v, 5 * v + 4, R)
    @table(N)
    def vl(n: Nat) -> Nat:
        return wlen(v, 0, n)
    @table(N)
    def HL(n: Nat) -> Nat:
        return max((1 if n == 0 else 0), FL(n))
    @table(N, wd)
    def Ha(n: Nat, j: Nat) -> Real:
        return (((real(1) if j < (1 if n == 0 else 0) else 0) - (Fa(n, j) if j < FL(n) else 0)) if j < HL(n) else 0)
    @table(N)
    def Hr(n: Nat) -> Real:
        return (real(0) + Fr(n))
    @table(N, wd)
    def HT(n: Nat, m: Nat) -> Real:
        return ((0 if m == 0 else HT(n, m - 1)) + abs(Ha(n, HL(n) - (m + 1))) * pw(HL(n) - (m + 1)) if m < HL(n) else 0)
    def Ht(n: Nat, m: Nat) -> Real:
        return (0 if m == 0 else HT(n, m - 1))
    @table(N)
    def Hn(n: Nat) -> Real:
        return Ht(n, HL(n)) + Hr(n)
    HB = (abs(real(1)) + FB)
    @table(N)
    def UL(n: Nat) -> Nat:
        return max(max((lg(5 * b, 0) if n == 0 else 0), (1 if n == 1 else 0)), (max((lg(5 * b, 0) if n == 0 else 0), (1 if n == 1 else 0)) + 1))
    @table(N, wd)
    def Ua(n: Nat, j: Nat) -> Real:
        return (((((cf(5 * b, 0, j) if j < (lg(5 * b, 0) if n == 0 else 0) else 0) + (real(1) if j < (1 if n == 1 else 0) else 0)) if j < max((lg(5 * b, 0) if n == 0 else 0), (1 if n == 1 else 0)) else 0) + ((2 * (0 if j == 0 else ((cf(5 * b, 0, (j - 1)) if (j - 1) < (lg(5 * b, 0) if n == 0 else 0) else 0) + (real(1) if (j - 1) < (1 if n == 1 else 0) else 0)))) if j < (max((lg(5 * b, 0) if n == 0 else 0), (1 if n == 1 else 0)) + 1) else 0)) if j < UL(n) else 0)
    @table(N)
    def Ur(n: Nat) -> Real:
        return ((real(0) + real(0)) + (abs(2) * (rho(v) * (real(0) + real(0)))))
    @table(N, wd)
    def UT(n: Nat, m: Nat) -> Real:
        return ((0 if m == 0 else UT(n, m - 1)) + abs(Ua(n, UL(n) - (m + 1))) * pw(UL(n) - (m + 1)) if m < UL(n) else 0)
    def Ut(n: Nat, m: Nat) -> Real:
        return (0 if m == 0 else UT(n, m - 1))
    @table(N)
    def Un(n: Nat) -> Real:
        return Ut(n, UL(n)) + Ur(n)
    UB = ((rowNorm(v, 5 * b, 0) + R) + (abs(2) * (rho(v) * (rowNorm(v, 5 * b, 0) + R))))
    @table(N)
    def P1L(n: Nat) -> Nat:
        return vl(n)
    @table(N, wd)
    def P1a(n: Nat, j: Nat) -> Real:
        return (sum(sum(Ha(i, ((j + 1 - HL(n - i)) + t)) * Ha(n - i, (j - ((j + 1 - HL(n - i)) + t))) for t in range(min(j + 1, HL(i)) - (j + 1 - HL(n - i)))) for i in range(n + 1)) if j < P1L(n) else 0)
    @table(N)
    def P1r(n: Nat) -> Real:
        return sum((sum(abs(Ha(i, t)) * pw(t) * (Ht(n - i, HL(n - i) - (vl(n) - t)) + Hr(n - i)) for t in range(min(HL(i), vl(n)))) + Ht(i, HL(i) - vl(n)) * Hn(n - i) + Hr(i) * Hn(n - i)) for i in range(n + 1))
    P1B = (HB * HB)
    @table(N)
    def P2L(n: Nat) -> Nat:
        return vl(n)
    @table(N, wd)
    def P2a(n: Nat, j: Nat) -> Real:
        return (sum(sum(Ua(i, ((j + 1 - UL(n - i)) + t)) * Ua(n - i, (j - ((j + 1 - UL(n - i)) + t))) for t in range(min(j + 1, UL(i)) - (j + 1 - UL(n - i)))) for i in range(n + 1)) if j < P2L(n) else 0)
    @table(N)
    def P2r(n: Nat) -> Real:
        return sum((sum(abs(Ua(i, t)) * pw(t) * (Ut(n - i, UL(n - i) - (vl(n) - t)) + Ur(n - i)) for t in range(min(UL(i), vl(n)))) + Ut(i, UL(i) - vl(n)) * Un(n - i) + Ur(i) * Un(n - i)) for i in range(n + 1))
    P2B = (UB * UB)
    low0c = (Ha(0, 0) if 0 < HL(0) else 0)
    low0 = low0c - (sum((sum(abs(((Ha(n, j) if j < HL(n) else 0) - (low0c if j < (1 if n == 0 else 0) else 0))) * pw(j) for j in range(max(HL(n), (1 if n == 0 else 0)))) + (Hr(n) + real(0))) * d ** n for n in range(N)) + (HB + abs(low0c)) * (d / R) ** N)
    low1c = ((sgn * ((((((P1a(0, 0) if 0 < P1L(0) else 0) - (real(1) if 0 < (1 if 0 == 0 else 0) else 0)) if 0 < max(P1L(0), (1 if 0 == 0 else 0)) else 0) + (((((cf(5 * b, 0, 0) if 0 < (lg(5 * b, 0) if 0 == 0 else 0) else 0) + (real(1) if 0 < (1 if 0 == 1 else 0) else 0)) if 0 < max((lg(5 * b, 0) if 0 == 0 else 0), (1 if 0 == 1 else 0)) else 0) - ((0 if 0 == 0 else ((cf(5 * b, 0, (0 - 1)) if (0 - 1) < (lg(5 * b, 0) if 0 == 0 else 0) else 0) + (real(1) if (0 - 1) < (1 if 0 == 1 else 0) else 0))) if 0 < (max((lg(5 * b, 0) if 0 == 0 else 0), (1 if 0 == 1 else 0)) + 1) else 0)) if 0 < max(max((lg(5 * b, 0) if 0 == 0 else 0), (1 if 0 == 1 else 0)), (max((lg(5 * b, 0) if 0 == 0 else 0), (1 if 0 == 1 else 0)) + 1)) else 0)) if 0 < max(max(P1L(0), (1 if 0 == 0 else 0)), max(max((lg(5 * b, 0) if 0 == 0 else 0), (1 if 0 == 1 else 0)), (max((lg(5 * b, 0) if 0 == 0 else 0), (1 if 0 == 1 else 0)) + 1))) else 0) - (P2a(0, 0) if 0 < P2L(0) else 0))) if 0 < max(max(max(P1L(0), (1 if 0 == 0 else 0)), max(max((lg(5 * b, 0) if 0 == 0 else 0), (1 if 0 == 1 else 0)), (max((lg(5 * b, 0) if 0 == 0 else 0), (1 if 0 == 1 else 0)) + 1))), P2L(0)) else 0)
    low1 = low1c - (sum((sum(abs((((sgn * ((((((P1a(n, j) if j < P1L(n) else 0) - (real(1) if j < (1 if n == 0 else 0) else 0)) if j < max(P1L(n), (1 if n == 0 else 0)) else 0) + (((((cf(5 * b, 0, j) if j < (lg(5 * b, 0) if n == 0 else 0) else 0) + (real(1) if j < (1 if n == 1 else 0) else 0)) if j < max((lg(5 * b, 0) if n == 0 else 0), (1 if n == 1 else 0)) else 0) - ((0 if j == 0 else ((cf(5 * b, 0, (j - 1)) if (j - 1) < (lg(5 * b, 0) if n == 0 else 0) else 0) + (real(1) if (j - 1) < (1 if n == 1 else 0) else 0))) if j < (max((lg(5 * b, 0) if n == 0 else 0), (1 if n == 1 else 0)) + 1) else 0)) if j < max(max((lg(5 * b, 0) if n == 0 else 0), (1 if n == 1 else 0)), (max((lg(5 * b, 0) if n == 0 else 0), (1 if n == 1 else 0)) + 1)) else 0)) if j < max(max(P1L(n), (1 if n == 0 else 0)), max(max((lg(5 * b, 0) if n == 0 else 0), (1 if n == 1 else 0)), (max((lg(5 * b, 0) if n == 0 else 0), (1 if n == 1 else 0)) + 1))) else 0) - (P2a(n, j) if j < P2L(n) else 0))) if j < max(max(max(P1L(n), (1 if n == 0 else 0)), max(max((lg(5 * b, 0) if n == 0 else 0), (1 if n == 1 else 0)), (max((lg(5 * b, 0) if n == 0 else 0), (1 if n == 1 else 0)) + 1))), P2L(n)) else 0) - (low1c if j < (1 if n == 0 else 0) else 0))) * pw(j) for j in range(max(max(max(max(P1L(n), (1 if n == 0 else 0)), max(max((lg(5 * b, 0) if n == 0 else 0), (1 if n == 1 else 0)), (max((lg(5 * b, 0) if n == 0 else 0), (1 if n == 1 else 0)) + 1))), P2L(n)), (1 if n == 0 else 0)))) + ((abs(sgn) * (((P1r(n) + real(0)) + ((real(0) + real(0)) + (rho(v) * (real(0) + real(0))))) + P2r(n))) + real(0))) * d ** n for n in range(N)) + ((abs(sgn) * (((P1B + abs(real(1))) + ((rowNorm(v, 5 * b, 0) + R) + (rho(v) * (rowNorm(v, 5 * b, 0) + R)))) + P2B)) + abs(low1c)) * (d / R) ** N)
    @table(Nm)
    def ML(n: Nat) -> Nat:
        return lg(5 * b + 1, n)
    @table(Nm, wd)
    def Ma(n: Nat, j: Nat) -> Real:
        return (cf(5 * b + 1, n, j) if j < ML(n) else 0)
    @table(Nm)
    def Mr(n: Nat) -> Real:
        return rr(b, n)
    @table(Nm, wd)
    def MT(n: Nat, m: Nat) -> Real:
        return ((0 if m == 0 else MT(n, m - 1)) + abs(Ma(n, ML(n) - (m + 1))) * pw(ML(n) - (m + 1)) if m < ML(n) else 0)
    def Mt(n: Nat, m: Nat) -> Real:
        return (0 if m == 0 else MT(n, m - 1))
    @table(Nm)
    def Mn(n: Nat) -> Real:
        return Mt(n, ML(n)) + Mr(n)
    @table(Nm)
    def DL(n: Nat) -> Nat:
        return (lg(5 * b + 1, n) - 1)
    @table(Nm, wd)
    def Da(n: Nat, j: Nat) -> Real:
        return ((cf(5 * b + 1, n, (j + 1)) * (j + 1)) if j < DL(n) else 0)
    @table(Nm)
    def Dr(n: Nat) -> Real:
        return rr(b, n) / (rho(b) - rho(v))
    @table(Nm, wd)
    def DT(n: Nat, m: Nat) -> Real:
        return ((0 if m == 0 else DT(n, m - 1)) + abs(Da(n, DL(n) - (m + 1))) * pw(DL(n) - (m + 1)) if m < DL(n) else 0)
    def Dt(n: Nat, m: Nat) -> Real:
        return (0 if m == 0 else DT(n, m - 1))
    @table(Nm)
    def Dn(n: Nat) -> Real:
        return Dt(n, DL(n)) + Dr(n)
    @table(N)
    def AL(n: Nat) -> Nat:
        return (lg(5 * v + 4, n) - 1)
    @table(N, wd)
    def Aa(n: Nat, j: Nat) -> Real:
        return ((cf(5 * v + 4, n, (j + 1)) * (j + 1)) if j < AL(n) else 0)
    @table(N)
    def Ar(n: Nat) -> Real:
        return real(0)
    @table(rows(5 * v + 1))
    def err(n: Nat) -> Real:
        return (sum(abs(((((sum(sum(Aa(i, ((j + 1 - ML(i + n)) + t)) * Ma(i + n, (j - ((j + 1 - ML(i + n)) + t))) for t in range(min(j + 1, AL(i)) - (j + 1 - ML(i + n)))) for i in range(P)) if j < lg(5 * v + 1, n) else 0) + (sum(((i / max(i + n, 1)) * sum(Fa(i, ((j + 1 - DL(i + n)) + t)) * Da(i + n, (j - ((j + 1 - DL(i + n)) + t))) for t in range(min(j + 1, FL(i)) - (j + 1 - DL(i + n))))) for i in range(P)) if j < lg(5 * v + 1, n) else 0)) if j < max(lg(5 * v + 1, n), lg(5 * v + 1, n)) else 0) - (cf(5 * v + 1, n, j) if j < lg(5 * v + 1, n) else 0))) * pw(j) for j in range(max(max(lg(5 * v + 1, n), lg(5 * v + 1, n)), lg(5 * v + 1, n)))) + ((sum(sum(abs(Aa(i, t)) * pw(t) * (Mt(i + n, ML(i + n) - (lg(5 * v + 1, n) - t)) + Mr(i + n)) for t in range(AL(i))) for i in range(P)) + sum((abs((i / max(i + n, 1))) * sum(abs(Fa(i, t)) * pw(t) * (Dt(i + n, DL(i + n) - (lg(5 * v + 1, n) - t)) + Dr(i + n)) for t in range(FL(i)))) for i in range(P))) + real(0)))
    slope = sum(d ** i * ((sum(abs(Aa(i, j)) * pw(j) for j in range(AL(i))) + Ar(i)) + i * (sum(abs(Fa(i, j)) * pw(j) for j in range(FL(i))) + Fr(i)) / (rho(b) - rho(v))) for i in range(P))
    return (((((((((1 if all((err(n)) <= (rr(v, n)) for n in range(rows(5 * v + 1))) else 0) if (0) <= (low1) else 0) if (0) <= (low0) else 0) if (slope) <= (RR(v)) else 0) if (d) < (R) else 0) if (rho(v)) < (rho(b)) else 0) if (d) <= (dd(v)) else 0) if all(cf(5 * v, 0, j) == cf(5 * b, 0, j) for j in range(lg(5 * b, 0))) else 0) if lg(5 * v, 0) == lg(5 * b, 0) else 0)

@table(v3)
def markVal(v: Nat) -> Real:
    return (sum(cf0(5 * v + 4, i) * cf0(5 * bun(v) + 1, i) for i in range(rows(5 * v + 4)))
            - sgn * sum(abs(cf0(5 * v + 4, i)) * rr(bun(v), i) for i in range(rows(5 * v + 4))))

def readNode(v: Nat) -> Nat:
    N = rows(5 * v + 1)
    d = dd(v)
    R = RR(v)
    @table(N)
    def W0(n: Nat) -> Real:
        return cf0(5 * v + 3, n)
    @table(lg(5 * v, 0), N)
    def PA(u: Nat, n: Nat) -> Real:
        return real(1 if n == 0 else real(0)) if u == 0 else sum(PA(u - 1, i) * W0(n - i) for i in range(n + 1))
    def Pa(u: Nat, n: Nat) -> Real:
        return PA(u, n)
    wd = max(wid(5 * v + 3), 1)
    @table(wd)
    def pw(j: Nat) -> Real:
        return rho(v) ** j
    @table(N)
    def WL(n: Nat) -> Nat:
        return lg(5 * v + 3, n)
    @table(N, wd)
    def Wa(n: Nat, j: Nat) -> Real:
        return (cf(5 * v + 3, n, j) if j < WL(n) else 0)
    @table(N)
    def Wr(n: Nat) -> Real:
        return real(0)
    WB = polyNorm(v, 5 * v + 3, R)
    @table(N)
    def UL(n: Nat) -> Nat:
        return max((1 if n == 0 else 0), WL(n))
    @table(N, wd)
    def Ua(n: Nat, j: Nat) -> Real:
        return (((real(1) if j < (1 if n == 0 else 0) else 0) + ((2 * Wa(n, j)) if j < WL(n) else 0)) if j < UL(n) else 0)
    @table(N)
    def Ur(n: Nat) -> Real:
        return (real(0) + (abs(2) * Wr(n)))
    @table(N, wd)
    def UT(n: Nat, m: Nat) -> Real:
        return ((0 if m == 0 else UT(n, m - 1)) + abs(Ua(n, UL(n) - (m + 1))) * pw(UL(n) - (m + 1)) if m < UL(n) else 0)
    def Ut(n: Nat, m: Nat) -> Real:
        return (0 if m == 0 else UT(n, m - 1))
    @table(N)
    def Un(n: Nat) -> Real:
        return Ut(n, UL(n)) + Ur(n)
    UB = (abs(real(1)) + (abs(2) * WB))
    @table(N)
    def YL(n: Nat) -> Nat:
        return max(1, (1 if n == 1 else 0))
    @table(N, wd)
    def Ya(n: Nat, j: Nat) -> Real:
        return (((sum(((cf(5 * v, 0, u) * Pa(u, n)) if j < 1 else 0) for u in range(lg(5 * v, 0))) if j < 1 else 0) + (real(1) if j < (1 if n == 1 else 0) else 0)) if j < YL(n) else 0)
    @table(N)
    def Yr(n: Nat) -> Real:
        return (sum((abs(cf(5 * v, 0, u)) * real(0)) for u in range(lg(5 * v, 0))) + real(0))
    @table(N, wd)
    def YT(n: Nat, m: Nat) -> Real:
        return ((0 if m == 0 else YT(n, m - 1)) + abs(Ya(n, YL(n) - (m + 1))) * pw(YL(n) - (m + 1)) if m < YL(n) else 0)
    def Yt(n: Nat, m: Nat) -> Real:
        return (0 if m == 0 else YT(n, m - 1))
    @table(N)
    def Yn(n: Nat) -> Real:
        return Yt(n, YL(n)) + Yr(n)
    YB = (sum(abs(cf(5 * v, 0, u)) * WB ** u for u in range(lg(5 * v, 0))) + R)
    @table(N)
    def HL(n: Nat) -> Nat:
        return 1
    @table(N, wd)
    def Ha(n: Nat, j: Nat) -> Real:
        return (sum(sum(Ua(i, ((j + 1 - UL(n - i)) + t)) * Ua(n - i, (j - ((j + 1 - UL(n - i)) + t))) for t in range(min(j + 1, UL(i)) - (j + 1 - UL(n - i)))) for i in range(n + 1)) if j < HL(n) else 0)
    @table(N)
    def Hr(n: Nat) -> Real:
        return sum((sum(abs(Ua(i, t)) * pw(t) * (Ut(n - i, UL(n - i) - (1 - t)) + Ur(n - i)) for t in range(min(UL(i), 1))) + Ut(i, UL(i) - 1) * Un(n - i) + Ur(i) * Un(n - i)) for i in range(n + 1))
    @table(N, wd)
    def HT(n: Nat, m: Nat) -> Real:
        return ((0 if m == 0 else HT(n, m - 1)) + abs(Ha(n, HL(n) - (m + 1))) * pw(HL(n) - (m + 1)) if m < HL(n) else 0)
    def Ht(n: Nat, m: Nat) -> Real:
        return (0 if m == 0 else HT(n, m - 1))
    @table(N)
    def Hn(n: Nat) -> Real:
        return Ht(n, HL(n)) + Hr(n)
    HB = (UB * UB)
    @table(N)
    def P1L(n: Nat) -> Nat:
        return 1
    @table(N, wd)
    def P1a(n: Nat, j: Nat) -> Real:
        return (sum(sum(Ha(i, ((j + 1 - YL(n - i)) + t)) * Ya(n - i, (j - ((j + 1 - YL(n - i)) + t))) for t in range(min(j + 1, HL(i)) - (j + 1 - YL(n - i)))) for i in range(n + 1)) if j < P1L(n) else 0)
    @table(N)
    def P1r(n: Nat) -> Real:
        return sum((sum(abs(Ha(i, t)) * pw(t) * (Yt(n - i, YL(n - i) - (1 - t)) + Yr(n - i)) for t in range(min(HL(i), 1))) + Ht(i, HL(i) - 1) * Yn(n - i) + Hr(i) * Yn(n - i)) for i in range(n + 1))
    P1B = (HB * YB)
    low0c = (Ua(0, 0) if 0 < UL(0) else 0)
    low0 = low0c - (sum((sum(abs(((Ua(n, j) if j < UL(n) else 0) - (low0c if j < (1 if n == 0 else 0) else 0))) * pw(j) for j in range(max(UL(n), (1 if n == 0 else 0)))) + (Ur(n) + real(0))) * d ** n for n in range(N)) + (UB + abs(low0c)) * (d / R) ** N)
    low1c = ((sgn * ((P1a(0, 0) if 0 < P1L(0) else 0) - (((real(1) if 0 < (1 if 0 == 0 else 0) else 0) - (Wa(0, 0) if 0 < WL(0) else 0)) if 0 < max((1 if 0 == 0 else 0), WL(0)) else 0))) if 0 < max(P1L(0), max((1 if 0 == 0 else 0), WL(0))) else 0)
    low1 = low1c - (sum((sum(abs((((sgn * ((P1a(n, j) if j < P1L(n) else 0) - (((real(1) if j < (1 if n == 0 else 0) else 0) - (Wa(n, j) if j < WL(n) else 0)) if j < max((1 if n == 0 else 0), WL(n)) else 0))) if j < max(P1L(n), max((1 if n == 0 else 0), WL(n))) else 0) - (low1c if j < (1 if n == 0 else 0) else 0))) * pw(j) for j in range(max(max(P1L(n), max((1 if n == 0 else 0), WL(n))), (1 if n == 0 else 0)))) + ((abs(sgn) * (P1r(n) + (real(0) + Wr(n)))) + real(0))) * d ** n for n in range(N)) + ((abs(sgn) * (P1B + (abs(real(1)) + WB))) + abs(low1c)) * (d / R) ** N)
    return ((((1 if (0) <= (low1) else 0) if (0) < (low0) else 0) if (WB) < (rho(v)) else 0) if (d) < (R) else 0)

def readVal(v: Nat) -> Real:
    N = rows(5 * v + 1)
    d = dd(v)
    R = RR(v)
    @table(N)
    def W0(n: Nat) -> Real:
        return cf0(5 * v + 3, n)
    @table(wid(5 * v + 1) + 1, N)
    def PA(u: Nat, n: Nat) -> Real:
        return real(1 if n == 0 else real(0)) if u == 0 else sum(PA(u - 1, i) * W0(n - i) for i in range(n + 1))
    def Pa(u: Nat, n: Nat) -> Real:
        return PA(u, n)
    return (sum(cf(5 * v + 1, n, j) / (real(j) + 1) * Pa(j + 1, n) for n in range(N) for j in range(lg(5 * v + 1, n)))
            - sgn * (rho(v) * (sum(rr(v, n) / R ** n for n in range(N)) + ms(v) * (d / R) ** N / (1 - d / R))))

readTotal = (sum(readVal(v3 + i) for i in range(V - v3))
             + sum(ms(ta(v3 + i, k)) * markVal(tb(v3 + i, k)) for i in range(V - v3) for k in range(nt(v3 + i))))
readMass = sum(ms(ta(v3 + i, k)) * ms(bun(tb(v3 + i, k))) for i in range(V - v3) for k in range(nt(v3 + i)))

def sumAt(v: Nat) -> Nat:
    return 1 if v < nk + 40 or V <= v or v2 + nk <= v and v < v3 else sumNode(v)
def gridAt(v: Nat) -> Nat:
    return 1 if v < 1 or nk <= v else gridNode(v)
def pushAt(v: Nat) -> Nat:
    return 1 if v < 1 or nk <= v else pushNode(v)
def markAt(v: Nat) -> Nat:
    return 1 if v < v2 + nk or v3 <= v or idx(v) != idx(bun(v)) else markNode(v)
def readAt(v: Nat) -> Nat:
    return 1 if v < v3 or V <= v else readNode(v)

assert ((
    (0 < nk and nk + 40 <= v1 and v1 <= v2 and v3 + 40 == v1 + v2 and v3 <= V) and
    (idx(nk) == 0) and
    (all(v < nk + 40 or (all(ta(v, k) == nk and tb(v, k) < nk for k in range(nt(v)))) for v in range(v1))) and
    (all(v < v1 or (0 < idx(v) and idx(v) < 40) for v in range(v2))) and
    (all(v < v1 or (all((ta(v, k) == nk or v1 <= ta(v, k)) and ta(v, k) < v and idx(ta(v, k)) + 1 == idx(v) and nk + 40 <= tb(v, k) and tb(v, k) < v1 and idx(tb(v, k)) == use(ta(v, k)) for k in range(nt(v)))) for v in range(v2))) and
    (all(v < v2 or (all(v1 <= tb(v, k) and tb(v, k) < v2 and ta(v, k) == nk + idx(tb(v, k)) for k in range(nt(v)))) for v in range(v2 + nk))) and
    (all(v < v3 or (all(v2 <= ta(v, k) and ta(v, k) < v2 + nk and v2 + nk <= tb(v, k) and tb(v, k) < v3 and idx(tb(v, k)) == idx(bun(tb(v, k))) and idx(tb(v, k)) == use(ta(v, k)) for k in range(nt(v)))) for v in range(V))) and
    (all(v < nk + 40 or (all(slot(0, idx(v), tb(v, k)) == v * 1048576 + k and k < 1048576 for k in range(nt(v)))) for v in range(v1))) and
    (all(v < v1 or (all(slot(1, ta(v, k), tb(v, k)) == v * 1048576 + k and k < 1048576 for k in range(nt(v)))) for v in range(v2))) and
    (all(v < v2 or (all(slot(2, ta(v, k), tb(v, k)) == v * 1048576 + k and k < 1048576 for k in range(nt(v)))) for v in range(v2 + nk))) and
    (all(v < v3 or (all(slot(3, ta(v, k), tb(v, k)) == v * 1048576 + k and k < 1048576 for k in range(nt(v)))) for v in range(V)))
) and (
    (all(all(0 <= mass(t, v) for v in range(nk)) for t in range(T + 1))) and
    (all(0 <= dead(t) for t in range(T + 1))) and
    (all(v < nk + 40 or (all(ta(v, k) < v and tb(v, k) < v for k in range(nt(v)))) for v in range(v2 + nk))) and
    (all(v < 1 or (mass(0, v) == 0) for v in range(nk))) and
    (all(all(v < 1 or (mass(min(t + 1, T), v) <= mass(t, v2 + v)) for v in range(nk)) for t in range(T + 1)))
) and (
    (abs(sgn) == 1) and
    (all(0 < rho(v) and rho(v) < 1 and 0 <= dd(v) and all(0 < rr(v, n) for n in range(rows(5 * v + 1))) for v in range(V))) and
    (rows(1) == 0 and lg(0, 0) == 1) and
    (all(v < nk or (lg(5 * v, 0) == 0 and rows(5 * v + 1) == 1 and lg(5 * v + 1, 0) <= 1 and (abs(ms(v) - cf0(5 * v + 1, 0))) <= (rr(v, 0))) for v in range(nk + 40))) and
    (all(all(sumAt(i + 1000 * j) == 1 for j in range(V // 1000 + 1)) for i in range(1000))) and
    (all(all(gridAt(i + 1000 * j) == 1 for j in range(V // 1000 + 1)) for i in range(1000))) and
    (all(all(pushAt(i + 1000 * j) == 1 for j in range(V // 1000 + 1)) for i in range(1000))) and
    (all(all(markAt(i + 1000 * j) == 1 for j in range(V // 1000 + 1)) for i in range(1000))) and
    (all(all(readAt(i + 1000 * j) == 1 for j in range(V // 1000 + 1)) for i in range(1000)))
) and (
    (sgn != 1 or cf(0, 0, 0) <= 2 / 15 and mass(0, 0) <= 0.84 and all(mass(min(t + 1, T), 0) == 0 for t in range(T + 1)) and target <= show(readTotal)) and
    (sgn != -1 or 1 <= cf(0, 0, 0) * (1 - rho(0)) and mass(0, 0) == 1 and all(dead(min(t + 1, T)) <= deadWeight(t, 0) for t in range(T + 1)) and show(readTotal + (1 - dead(T)) ** 2 - readMass) <= target)))
```

The certificate's arrays, by value or by size: oC: 172; oSig: 2401; h_size = [1865, 5708, 15170, 20838, 21428, 46]; rho: 21428; dd: 21428; RR: 21428; rows: 107140; idx: 21428; use: 21428; nt: 21428; h_slope: 107140; h_ln: 270893; h_nw: 21428; h_nf: 21428; h_expB: 2 × 270893; h_intB: 14 × 1541261; h_radM: 185074; h_radDB: 2 × 185074; h_stepB: 8 × 87655; h_trows: 483940; h_tdrop: 1420740; h_wrows: 28121; h_wdrop: 162061; h_frows: 12581; h_fdrop: 157104; h_tasB: 2 × 483940; h_tbsB: 2 × 483940; h_sv: 483940; h_sk: 483940.

The calls to `show` printed:

```text
[0.9521914629525434867075217 +/- 3.43e-26]
[0.6098430801280075330282879 +/- 3.90e-26]
[0.1493340972260032770020649 +/- 1.67e-27]
[0.9538277401022192891882724 +/- 3.06e-26]
[0.5307109996297308199028608 +/- 3.80e-26]
[0.1326050762678021370934079 +/- 3.54e-26]
[0.5739066251520069886892667 +/- 2.49e-26]
[0.5049123638400235123658100 +/- 3.02e-26]
[0.1012705626642502596892747 +/- 4.15e-26]
[0.04484019921309512081211701 +/- 4.82e-27]
[0.1604131675950159374935291 +/- 1.93e-26]
```

## Proof for the upper bound

What is the same as in the lower bound's proof, or nearly so, is left out.

```lean
def Facts_Outlier_Num : Prop :=
  (((Numerics.«oC» (0 : ℕ)) = (0 : ℝ)) ∧ (((Numerics.«oC» (171 : ℕ)) = (1 : ℝ)) ∧ ((∀ «om» : ℕ, «om» < (171 : ℕ) → ((0 : ℝ) < (Numerics.«oP» «om»))) ∧ ((∀ «om» : ℕ, «om» < (170 : ℕ) → ((∑ «oN» ∈ Finset.range (40 : ℕ), ((Numerics.«oPoi» «oN») * (Numerics.«oQ» «oN» … (the rest restates the numerics in Lean)

theorem Facts.Outlier_Num (F : Facts) : Facts_Outlier_Num :=
  And.intro F.1 <| trivial

def Facts_Enc_Num : Prop :=
  (((((0 : ℕ) < Numerics.«nk») ∧ (((Numerics.«nk» + (40 : ℕ)) ≤ Numerics.«v1») ∧ ((Numerics.«v1» ≤ Numerics.«v2») ∧ (((Numerics.«v3» + (40 : ℕ)) = (Numerics.«v1» + Numerics.«v2»)) ∧ (Numerics.«v3» ≤ Numerics.«V»))))) ∧ (((Numerics.«idx» Numerics.«nk») = (0 : ℕ)) ∧ ((∀ … (the rest restates the numerics in Lean)

theorem Facts.Enc_Num (F : Facts) : Facts_Enc_Num :=
  And.intro F.2.1 <| trivial

-- Left out here: 236 repetitive declarations (Law, instFunLikeForallReal, ext_iff, …, localStmt).
section
noncomputable section
namespace MC.Local
open Finset Problem Filter Topology
open scoped BigOperators

/-- A path of forms from a definite one to an indefinite one meets a singular semidefinite one. -/
theorem exists_null {n} (q : unitInterval → (Fin n → ℝ) → ℝ) (hq : Continuous q.uncurry)
    (hs : ∀ t x (c : ℝ), q t (c • x) = c ^ 2 * q t x) (h0 : ∀ x, 0 ≤ q 0 x) (h1 : ¬∀ x, 0 ≤ q 1 x) :
    ∃ t x, x ≠ 0 ∧ q t x ≤ 0 ∧ ∀ y, 0 ≤ q t y := by
  let S := Prod.fst '' {p : unitInterval × Metric.sphere (0 : Fin n → ℝ) 1 | q p.1 p.2 ≤ 0}
  have cS : IsClosed S := isClosedMap_fst_of_compactSpace _ (isClosed_le (by fun_prop) (by fun_prop))
  have cP : IsClosed {t | ∀ y, 0 ≤ q t y} := by
    rw [Set.ofPred_forall]
    --> ⊢ IsClosed (⋂ i, {x | 0 ≤ q x i})
    exact isClosed_iInter fun y => isClosed_le (by fun_prop) (by fun_prop)
  have key (t) (h : ¬∀ x, 0 ≤ q t x) : t ∈ S := by
    obtain ⟨x, h⟩ := not_forall.1 h
    --> x : Fin n → ℝ;  h : ¬0 ≤ q t x
    have hx : x ≠ 0 := by rintro rfl; /-> h : ¬0 ≤ q t 0  ⊢ False -/ exact h (by simpa using (hs t 0 0).ge)
    exact ⟨(t, ⟨‖x‖⁻¹ • x, by simp [norm_smul, hx]⟩),
      (hs ..).trans_le (mul_nonpos_of_nonneg_of_nonpos (sq_nonneg _) (le_of_not_ge h)), rfl⟩
  obtain ⟨-, -, h, ⟨t, x⟩, hx, rfl⟩ := isPreconnected_closed_iff.1 isPreconnected_univ _ _ cP cS
    (fun t _ => or_iff_not_imp_left.2 (key t)) ⟨0, trivial, h0⟩ ⟨1, trivial, key 1 h1⟩
  --> t : ↑unitInterval;  x : ↑(Metric.sphere 0 1);  hx : (t, x) ∈ {p | q p.1 ↑p.2 ≤ 0}
  --> h : (t, x).1 ∈ {t | ∀ (y : Fin n → ℝ), 0 ≤ q t y}
  exact ⟨t, x, ne_zero_of_mem_unit_sphere x, hx, h⟩

/-- The field that arrives at the end with mean `a` of an edge whose other end has mean `b`. -/
def fld (ρ a b : ℝ) : ℝ := -(ρ ^ 2 * a + ρ * b) / (1 - ρ ^ 2)

theorem fld_swap {ρ : ℝ} (h : 1 - ρ ^ 2 ≠ 0) (a b) : fld ρ b a = -ρ * (a - fld ρ a b) := by
  unfold fld
  --> ⊢ -(ρ ^ 2 * b + ρ * a) / (1 - ρ ^ 2) = -ρ * (a - -(ρ ^ 2 * a + ρ * b) / (1 - ρ ^ 2))
  field_simp
  --> ⊢ -(ρ * (ρ * b + a)) = -(ρ * (a * (1 - ρ ^ 2) - -(ρ * (ρ * a + b))))
  ring

theorem bethe_add {n} (ρ) (x y : Fin n → ℝ) (m k : HE n → ℝ) (s : ℝ) : bethe ρ (x + s • y) (m + s • k) =
    bethe ρ y k * (s * s) + (∑ i, x i * y i - ∑ h, fld (ρ h.1) (m h) (m (rev h)) * k h) * 2 * s + bethe ρ x m := by
  have e (a b c d e f : ℝ) : (a + b) * (s * s) + (c - d) * 2 * s + (e + f) =
    a * (s * s) + c * (2 * s) + e + (b * (s * s) - d * (2 * s) + f) := by ring
  simp only [bethe, e, sum_HE]
  simp only [sum_mul, ← sum_add_distrib, ← sum_sub_distrib]
  refine congrArg₂ _ (sum_congr rfl fun _ _ => ?_) (sum_congr rfl fun _ _ => ?_) <;> simp [fld] <;> ring

variable {Q : Type} (A : Rule Q) {n : ℕ} (G : Edges n)

open Classical in
def meanOf (x : Fin n → ℝ) (c : Q × Q) : ℝ := 𝔼 h ∈ {h | A.cls G h = c}, x (vtx G h)

theorem clsMean_eq (x h) : A.clsMean G x h = meanOf A G x (A.cls G h) := rfl

theorem cls_rev (h) : A.cls G (rev h) = (A.cls G h).swap := by simp [Rule.cls]

theorem clsMean_add (x y) (s : ℝ) : A.clsMean G (x + s • y) = A.clsMean G x + s • A.clsMean G y := by
  ext h
  --> h : HE n  ⊢ A.clsMean G (x + s • y) h = (A.clsMean G x + s • A.clsMean G y) h
  simp [Rule.clsMean, expect_add_distrib, mul_expect]

theorem sum_clsMean (ψ : Q × Q → ℝ) (x) :
    ∑ h, ψ (A.cls G h) * A.clsMean G x h = ∑ h, ψ (A.cls G h) * x (vtx G h) := by
  classical
  have m (h) (_ : h ∈ univ) := mem_image_of_mem (A.cls G) (mem_univ h)
  --> m : ∀ h ∈ univ, A.cls G h ∈ image (A.cls G) univ
  refine (sum_fiberwise_of_maps_to m _).symm.trans (.trans (sum_congr rfl fun c _ => ?_) (sum_fiberwise_of_maps_to m _))
  --> c : Q × Q;  x✝ : c ∈ image (A.cls G) univ
  --> ⊢ ∑ i with A.cls G i = c, ψ (A.cls G i) * A.clsMean G x i = ∑ i with A.cls G i = c, ψ (A.cls G i) * x (vtx G i)
  trans ∑ h with A.cls G h = c, ψ c * meanOf A G x c
  --> ⊢ ∑ i with A.cls G i = c, ψ (A.cls G i) * A.clsMean G x i = ∑ h with A.cls G h = c, ψ c * meanOf A G x c
  · exact sum_congr rfl (by simp +contextual [clsMean_eq])
  --> ⊢ ∑ h with A.cls G h = c, ψ c * meanOf A G x c = ∑ i with A.cls G i = c, ψ (A.cls G i) * x (vtx G i)
  · rw [← mul_sum, sum_const, meanOf, card_smul_expect, mul_sum]
    --> ⊢ ∑ i with A.cls G i = c, ψ c * x (vtx G i) = ∑ i with A.cls G i = c, ψ (A.cls G i) * x (vtx G i)
    exact sum_congr rfl (by simp +contextual)

variable {A}

theorem wt_eq (hA : A.Good) (h : HE n) : A.wt G h.1 = A.ρ (A.cls G h).1 (A.cls G h).2 := by
  rcases h with ⟨e, _ | _⟩
  --> e : Fin (2 * n)  ⊢ A.wt G (e, false).1 = A.ρ (A.cls G (e, false)).1 (A.cls G (e, false)).2
  exacts [rfl, hA.symm ..]

theorem exists_field (hA : A.Good) (H : ¬A.MeanOK G) : ∃ t ∈ Set.Icc (0 : ℝ) 1, ∃ η : Q × Q → ℝ,
    (∃ h, η (A.cls G h) ≠ 0) ∧ ∀ ψ : Q × Q → ℝ, ∑ h, ψ (A.cls G h) * η (A.cls G h) =
      -t * ∑ h, ψ (A.cls G (rev h)) * A.wt G h.1 * ∑ h' ∈ sib G h, η (A.cls G h') := by
  have nz (t : unitInterval) (e) : 1 - (t * A.wt G e) ^ 2 ≠ 0 := by
    obtain ⟨θ, K, hθ, s⟩ := hA.subcrit
    --> θ K : ℝ;  hθ : θ < 1;  s : ∀ (n : ℕ) (G : Edges n), Subcrit G (A.wt G) A.Δ θ K
    obtain ⟨a, b, -, -⟩ := s n G
    --> a : ∀ (e : Fin (2 * n)), 0 ≤ A.wt G e;  b : ∀ (e : Fin (2 * n)), A.wt G e ≤ θ
    exact sub_ne_zero.2 (pow_lt_one₀ (mul_nonneg t.2.1 (a e))
      (((mul_le_of_le_one_left (a e) t.2.2).trans (b e)).trans_lt hθ) two_ne_zero).ne'
  obtain ⟨t, x, hx, neg, pos⟩ := exists_null (fun t x => bethe (t * A.wt G ·) x (A.clsMean G x))
    (by
      --> ⊢ Continuous (Function.uncurry fun t x => bethe (fun x => ↑t * A.wt G x) x (A.clsMean G x))
      simp only [Function.uncurry_def, bethe, Rule.clsMean, expect_eq_sum_div_card]
      --> ⊢ Continuous fun p => ∑ i, p.2 i ^ 2 + ∑ x, ((↑p.1 * A.wt G x.1) ^ 2 * ((∑ h' with A.cls G h' = A.cls G x, p.2 (vtx G h')) / ↑(#{h' | A.cls G h' = A.cls G x})) ^ 2 + ↑p.1 * A.wt G x.1 * ((∑ h' with A.cls G h' = A.cls G x, p.2 (vtx G h')) / ↑(#{h' | A.cls G h' = A.cls G x})) * ((∑ h' with A.cls G h' = A.cls G (rev x), p.2 (vtx G h')) / ↑(#{h' | A.cls G h' = A.cls G (rev x)}))) / (1 - (↑p.1 * A.wt G x.1) ^ 2)
      exact .add (by fun_prop) (continuous_finsetSum _ fun h _ => .div (by fun_prop) (by fun_prop) fun _ => nz _ _))
    (fun t x c => by
      --> t : ↑unitInterval;  x : Fin n → ℝ;  c : ℝ
      --> ⊢ bethe (fun x => ↑t * A.wt G x) (c • x) (A.clsMean G (c • x)) = c ^ 2 * bethe (fun x => ↑t * A.wt G x) x (A.clsMean G x)
      simp only [bethe, Rule.clsMean, Pi.smul_apply, smul_eq_mul, ← mul_expect, mul_add, mul_sum]
      refine congrArg₂ _ (sum_congr rfl fun _ _ => ?_) (sum_congr rfl fun _ _ => ?_) <;> ring)
    (fun x => by simp [bethe]; positivity) (by simpa [Rule.MeanOK] using H)
  --> t : ↑unitInterval;  x : Fin n → ℝ;  hx : x ≠ 0
  --> neg : bethe (fun x => ↑t * A.wt G x) x (A.clsMean G x) ≤ 0
  --> pos : ∀ (y : Fin n → ℝ), 0 ≤ bethe (fun x => ↑t * A.wt G x) y (A.clsMean G y)
  obtain ⟨η, hη⟩ : ∃ η : Q × Q → ℝ, ∀ h, fld (t * A.wt G h.1) (A.clsMean G x h) (A.clsMean G x (rev h)) = η (A.cls G h) :=
    ⟨fun c => fld (t * A.ρ c.1 c.2) (meanOf A G x c) (meanOf A G x c.swap), by simp [wt_eq G hA, clsMean_eq, cls_rev]⟩
  have star (i) : x i = ∑ h ∈ inc G i, η (A.cls G h) := by
    have d (s : ℝ) := pos (x + s • Pi.single i 1)
    --> d : ∀ (s : ℝ), 0 ≤ bethe (fun x => ↑t * A.wt G x) (x + s • Pi.single i 1) (A.clsMean G (x + s • Pi.single i 1))
    simp only [clsMean_add, bethe_add, neg.antisymm (pos x), hη, sum_clsMean] at d
    --> d : ∀ (s : ℝ), 0 ≤ bethe (fun x => ↑t * A.wt G x) (Pi.single i 1) (A.clsMean G (Pi.single i 1)) * (s * s) + (∑ i_1, x i_1 * Pi.single i 1 i_1 - ∑ h, η (A.cls G h) * Pi.single i 1 (vtx G h)) * 2 * s + 0
    simpa [discrim, Pi.single_apply, sub_eq_zero, inc, sum_filter] using discrim_le_zero d
  refine ⟨t, t.2, η, ?_, fun ψ => ?_⟩
  --> ⊢ ∃ h, η (A.cls G h) ≠ 0
  · contrapose! hx
    --> hx : ∀ (h : HE n), η (A.cls G h) = 0  ⊢ x = 0
    exact funext (by simp [star, hx])
  --> ψ : Q × Q → ℝ  ⊢ ∑ h, ψ (A.cls G h) * η (A.cls G h) = -↑t * …
  have e := sum_clsMean A G (fun c => t * ψ c.swap * A.ρ c.1 c.2) x
  --> e : ∑ h, ↑t * ψ (A.cls G h).swap * A.ρ (A.cls G h).1 (A.cls G h).2 * A.clsMean G x h = ∑ h, ↑t * ψ (A.cls G h).swap * A.ρ (A.cls G h).1 (A.cls G h).2 * x (vtx G h)
  simp only [← cls_rev, ← wt_eq G hA, star, sum_inc_vtx] at e
  --> e : ∑ x_1, ↑t * ψ (A.cls G (rev x_1)) * A.wt G x_1.1 * A.clsMean G x x_1 = ∑ x, ↑t * ψ (A.cls G (rev x)) * A.wt G x.1 * (η (A.cls G x) + ∑ h ∈ sib G x, η (A.cls G h))
  rw [← sum_rev, ← add_right_inj (∑ h, t * ψ (A.cls G (rev h)) * A.wt G h.1 * A.clsMean G x h), mul_sum]
  --> ⊢ ∑ h, ↑t * ψ (A.cls G (rev h)) * A.wt G h.1 * A.clsMean G x h + ∑ h, ψ (A.cls G (rev h)) * η (A.cls G (rev h)) = ∑ h, ↑t * ψ (A.cls G (rev h)) * A.wt G h.1 * A.clsMean G x h + ∑ i, -↑t * (ψ (A.cls G (rev i)) * A.wt G i.1 * ∑ h' ∈ sib G i, η (A.cls G h'))
  nth_rw 2 [e]
  --> ⊢ … = ∑ x, ↑t * ψ (A.cls G (rev x)) * A.wt G x.1 * (η (A.cls G x) + ∑ h ∈ sib G x, η (A.cls G h)) + …
  simp only [← sum_add_distrib]
  --> ⊢ ∑ x_1, (↑t * ψ (A.cls G (rev x_1)) * A.wt G x_1.1 * A.clsMean G x x_1 + ψ (A.cls G (rev x_1)) * η (A.cls G (rev x_1))) = ∑ x, (… + -↑t * (ψ (A.cls G (rev x)) * A.wt G x.1 * ∑ h ∈ sib G x, η (A.cls G h)))
  refine sum_congr rfl fun h _ => ?_
  --> h : HE n;  x✝ : h ∈ univ
  --> ⊢ ↑t * ψ (A.cls G (rev h)) * A.wt G h.1 * A.clsMean G x h + ψ (A.cls G (rev h)) * η (A.cls G (rev h)) = ↑t * ψ (A.cls G (rev h)) * A.wt G h.1 * (η (A.cls G h) + ∑ h ∈ sib G h, η (A.cls G h)) + -↑t * (ψ (A.cls G (rev h)) * A.wt G h.1 * ∑ h ∈ sib G h, η (A.cls G h))
  rw [← hη, rev_rev, rev_fst, fld_swap (nz _ _), hη]
  --> ⊢ … + ψ (A.cls G (rev h)) * (-(↑t * A.wt G h.1) * (A.clsMean G x h - η (A.cls G h))) = …
  ring

end MC.Local

end
end

section -- Local.Main



/-! `MeanStmt`, by compactness. `treeStmt` is in `Local.Tree`, and `localStmt` in `Local.Star`. -/

noncomputable section
namespace MC.Local
open Finset Problem Filter Topology
open scoped BigOperators

variable {Q : Type} (A : Rule Q)

def classes : Finset (Q × Q) := (A.law A.R).supp ×ˢ (A.law A.R).supp

theorem cls_mem {n} (G : Edges n) (h) : A.cls G h ∈ classes A :=
  mem_product.2 ⟨A.out_mem_supp .., A.out_mem_supp ..⟩

/-- Linear functionals of finitely many classes converge uniformly. -/
theorem tendsto_linear {l : Filter Gr} [l.NeBot] (hl : l ≤ whp) {η : Gr → Q × Q → ℝ} {η₀ : Q × Q → ℝ}
    (hη : ∀ c ∈ classes A, Tendsto (η · c) l (𝓝 (η₀ c))) {w : ∀ g : Gr, HE g.1 → ℝ}
    (S : ∀ g : Gr, HE g.1 → Finset (HE g.1)) {L : (Q × Q → ℝ) → ℝ}
    (hL : ∀ η, Tendsto (fun g => 𝔼 h, w g h * ∑ h' ∈ S g h, η (A.cls g.2 h')) whp (𝓝 (L η))) :
    Tendsto (fun g => 𝔼 h, w g h * ∑ h' ∈ S g h, η g (A.cls g.2 h')) l (𝓝 (L η₀)) := by
  classical
  convert ((hL η₀).mono_left hl).add <| tendsto_finsetSum _ fun c hc =>
    ((hL fun b => if b = c then 1 else 0).mono_left hl).mul ((hη c hc).sub_const (η₀ c)) using 2 with g
  --> g : Gr
  --> ⊢ … = 𝔼 h, w g h * ∑ h' ∈ S g h, η₀ (A.cls g.snd h') + ∑ c ∈ classes A, (𝔼 h, w g h * ∑ h' ∈ S g h, if A.cls g.snd h' = c then 1 else 0) * (η g c - η₀ c)
  · simp only [expect_mul, ← expect_sum_comm, mul_assoc, ← mul_sum, sum_mul, sum_comm (s := classes A)]
    --> ⊢ … = … + 𝔼 i, w g i * ∑ y ∈ S g i, ∑ x ∈ classes A, (if A.cls g.snd y = x then 1 else 0) * (η g x - η₀ x)
    simp [cls_mem, mul_sub, expect_sub_distrib]
  --> ⊢ L η₀ = L η₀ + ∑ c ∈ classes A, (L fun b => if b = c then 1 else 0) * (η₀ c - η₀ c)
  · simp

variable {A}

theorem tendsto_nonback (hA : A.Good) (ψ η : Q × Q → ℝ) :
    Tendsto (fun g : Gr => 𝔼 h, ψ (A.cls g.2 (rev h)) * A.wt g.2 h.1 * ∑ h' ∈ sib g.2 h, η (A.cls g.2 h')) whp
      (𝓝 (A.law A.R fun x => 4 * (A.law A.R).poi (A.Δ - 1) fun ξ => A.law A.R fun l =>
        ψ (x, A.step (l ::ₘ ξ)) * A.ρ x (A.step (l ::ₘ ξ)) * η (A.step (x ::ₘ ξ), l))) := by
  classical
  have H := msgLim A.toAuto A.R
  --> H : MsgLim A.toAuto A.R
  let F (x l ξ) := ψ (x, A.step (l ::ₘ ξ)) * A.ρ x (A.step (l ::ₘ ξ)) * η (A.step (x ::ₘ ξ), l)
  have T := H.edge (Δ := A.Δ - 1 + 1) H (fun x M => (M.map fun l => F x l (M.erase l)).sum) 0 fun x M d =>
    Multiset.sum_eq_zero <| Multiset.forall_mem_map_iff.2 fun l hl => by
      --> x : Q;  M : Multiset Q;  d : A.Δ - 1 + 1 ≤ M.card;  l : Q;  hl : l ∈ M  ⊢ F x l (M.erase l) = 0
      simp [F, hl, A.step_big M (by omega), hA.symm x, hA.ρ_top]
  --> T : Tendsto (fun g => 𝔼 h, (Multiset.map (fun l => F (A.out g.snd A.R (rev h)) l ((ins A.toAuto g.snd A.R (sib g.snd h)).erase l)) (ins A.toAuto g.snd A.R (sib g.snd h))).sum) whp (𝓝 ((A.law A.R) fun a => (((A.law A.R).poi (A.Δ - 1 + 1)) fun M => (Multiset.map (fun l => F a l (M.erase l)) M).sum) + poiTail (A.Δ - 1 + 1) * 0 a))
  simp only [Law.poi_mecke, Pi.zero_apply, mul_zero, add_zero, fun x => Law.E_comm (A.law A.R) ((A.law A.R).poi (A.Δ - 1)) (F x)] at T
  --> T : Tendsto … whp (𝓝 ((A.law A.R) fun a => 4 * ((A.law A.R).poi (A.Δ - 1)) fun b => (A.law A.R) fun a_1 => F a a_1 b))
  refine T.congr fun ⟨n, G⟩ => expect_congr rfl fun h _ => ?_
  --> x✝¹ : Gr;  n : ℕ;  G : Edges n;  h : HE ⟨n, G⟩.fst;  x✝ : h ∈ univ
  --> ⊢ (Multiset.map (fun l => F (A.out ⟨n, G⟩.snd A.R (rev h)) l ((ins A.toAuto ⟨n, G⟩.snd A.R (sib ⟨n, G⟩.snd h)).erase l)) (ins A.toAuto ⟨n, G⟩.snd A.R (sib ⟨n, G⟩.snd h))).sum = ψ (A.cls ⟨n, G⟩.snd (rev h)) * A.wt ⟨n, G⟩.snd h.1 * ∑ h' ∈ sib ⟨n, G⟩.snd h, η (A.cls ⟨n, G⟩.snd h')
  have e (h) : A.step (ins A.toAuto G A.R (sib G h)) = A.out G A.R h := hA.out_succ n G h
  rw [mul_sum]
  --> ⊢ … = ∑ i ∈ sib ⟨n, G⟩.snd h, … * η (A.cls ⟨n, G⟩.snd i)
  refine congrArg Multiset.sum ((Multiset.map_map ..).trans (Multiset.map_congr rfl fun h' (hs : h' ∈ sib G h) => ?_))
  --> h' : HE ⟨n, G⟩.fst;  hs : h' ∈ sib G h
  --> ⊢ (… ∘ fun h => A.out ⟨n, G⟩.snd A.R (rev h)) h' = … * η (A.cls ⟨n, G⟩.snd h')
  obtain ⟨a, b⟩ := mem_sib.1 hs
  --> a : h' ≠ h;  b : vtx G h' = vtx G h
  have c : (ins A.toAuto G A.R (sib G h)).erase (A.out G A.R (rev h')) = ins A.toAuto G A.R ((sib G h).erase h') := by
    rw [← ins_erase _ G _ hs, Multiset.erase_cons_head]
  simp only [Function.comp, F, c, ins_erase _ G _ hs, e]
  --> ⊢ ψ (A.out G A.R (rev h), A.out G A.R h) * A.ρ (A.out G A.R (rev h)) (A.out G A.R h) * η (A.step (A.out G A.R (rev h) ::ₘ ins A.toAuto G A.R ((sib G h).erase h')), A.out G A.R (rev h')) = ψ (A.cls G (rev h)) * A.wt G h.1 * η (A.cls G h')
  rw [sib, erase_right_comm, ← b, ← sib, ins_erase _ G _ (mem_sib.2 ⟨a.symm, b.symm⟩), e, wt_eq G hA, cls_rev, hA.symm]
  --> ⊢ … * A.ρ (A.out G A.R h) (A.out G A.R (rev h)) * η (A.out G A.R h', A.out G A.R (rev h')) = ψ (A.cls G h).swap * A.ρ (A.cls G h).1 (A.cls G h).2 * η (A.cls G h')
  rfl

theorem exists_unit_field (hA : A.Good) (g : Gr) (H : ¬A.MeanOK g.2) : ∃ t ∈ Set.Icc (0 : ℝ) 1, ∃ η : Q × Q → ℝ,
    ∑ c ∈ classes A, |η c| = 1 ∧ ∀ ψ : Q × Q → ℝ, 𝔼 h, ψ (A.cls g.2 h) * ∑ h' ∈ {h}, η (A.cls g.2 h') =
      -t * 𝔼 h, ψ (A.cls g.2 (rev h)) * A.wt g.2 h.1 * ∑ h' ∈ sib g.2 h, η (A.cls g.2 h') := by
  obtain ⟨t, ht, η, ⟨h, nz⟩, e⟩ := exists_field g.2 hA H
  --> t : ℝ;  ht : t ∈ Set.Icc 0 1;  η : Q × Q → ℝ
  --> e : ∀ (ψ : Q × Q → ℝ), ∑ h, ψ (A.cls g.snd h) * η (A.cls g.snd h) = -t * ∑ h, ψ (A.cls g.snd (rev h)) * A.wt g.snd h.1 * ∑ h' ∈ sib g.snd h, η (A.cls g.snd h')
  --> h : HE g.fst;  nz : η (A.cls g.snd h) ≠ 0
  have pos : 0 < ∑ c ∈ classes A, |η c| := sum_pos' (fun _ _ => abs_nonneg _) ⟨_, cls_mem .., abs_pos.2 nz⟩
  refine ⟨t, ht, fun c => η c / ∑ c ∈ classes A, |η c|, ?_, fun ψ => ?_⟩
  --> ⊢ ∑ c ∈ classes A, |(fun c => η c / ∑ c ∈ classes A, |η c|) c| = 1
  · simp only [abs_div, ← sum_div, abs_of_pos pos, div_self pos.ne']
  --> ψ : Q × Q → ℝ
  --> ⊢ 𝔼 h, ψ (A.cls g.snd h) * ∑ h' ∈ {h}, (fun c => η c / ∑ c ∈ classes A, |η c|) (A.cls g.snd h') = -t * 𝔼 h, … * ∑ h' ∈ sib g.snd h, (fun c => η c / ∑ c ∈ classes A, |η c|) (A.cls g.snd h')
  · simp only [expect_eq_sum_div_card, sum_singleton, ← sum_div, ← mul_div_assoc, e]

theorem meanStmt : MeanStmt := by
  classical
  intro Q A hA out
  --> Q : Type;  A : Rule Q;  hA : A.Good;  out : A.NoOutlier  ⊢ Whp fun x G => A.MeanOK G
  refine whp_iff.2 (mem_iff_ultrafilter.2 fun U hU => (U.em _).resolve_right fun H => ?_)
  --> U : Ultrafilter Gr;  hU : ↑U ≤ whp;  H : ∀ᶠ (x : Gr) in ↑U, ¬A.MeanOK x.snd  ⊢ False
  choose! t ht η one eq using exists_unit_field hA
  --> t : Gr → ℝ;  ht : ∀ (g : Gr), ¬A.MeanOK g.snd → t g ∈ Set.Icc 0 1;  η : Gr → Q × Q → ℝ
  --> one : ∀ (g : Gr), ¬A.MeanOK g.snd → ∑ c ∈ classes A, |η g c| = 1
  --> eq : ∀ (g : Gr), ¬A.MeanOK g.snd → ∀ (ψ : Q × Q → ℝ), 𝔼 h, ψ (A.cls g.snd h) * ∑ h' ∈ {h}, η g (A.cls g.snd h') = -t g * 𝔼 h, ψ (A.cls g.snd (rev h)) * A.wt g.snd h.1 * ∑ h' ∈ sib g.snd h, η g (A.cls g.snd h')
  obtain ⟨t₀, ht₀, lt⟩ := exists_limit isCompact_Icc U t (H.mono ht)
  --> t₀ : ℝ;  ht₀ : t₀ ∈ Set.Icc 0 1;  lt : Tendsto t (↑U) (𝓝 t₀)
  choose! η₀ _ lη using fun c (hc : c ∈ classes A) => exists_limit isCompact_Icc U (η · c) <|
    H.mono fun g hg => abs_le.1 ((single_le_sum (fun c _ => abs_nonneg (η g c)) hc).trans_eq (one g hg))
  --> η₀ : Q × Q → ℝ;  h✝ : ∀ c ∈ classes A, η₀ c ∈ Set.Icc (-1) 1
  --> lη : ∀ c ∈ classes A, Tendsto (fun x => η x c) (↑U) (𝓝 (η₀ c))
  have zero := out t₀ (fun x x' => η₀ (x, x')) ht₀.1 ht₀.2 fun x hx φ => by
    --> x : Q;  hx : x ∈ (A.law A.R).supp;  φ : Q → ℝ
    --> ⊢ ((A.law A.R) fun x' => φ x' * η₀ (x, x')) = -(4 * t₀) * ((A.law A.R).poi (A.Δ - 1)) fun ξ => (A.law A.R) fun l => φ (A.step (l ::ₘ ξ)) * A.ρ x (A.step (l ::ₘ ξ)) * η₀ (A.step (x ::ₘ ξ), l)
    obtain ⟨δ, d⟩ : ∃ δ : Q → ℝ, ∀ f : Q → ℝ, A.law A.R (fun y => δ y * f y) = (A.law A.R).wt x * f x :=
      ⟨fun y => if y = x then 1 else 0, by simp [Law.E_eq_sum, hx]⟩
    let ψ (c : Q × Q) := δ c.1 * φ c.2
    have a := tendsto_linear A hU lη (w := fun g h => ψ (A.cls g.2 h)) (fun _ h => {h}) fun η =>
      (tendsto_out A.toAuto A.R fun x x' => ψ (x, x') * η (x, x')).congr (by simp [Rule.cls])
    --> a : Tendsto (fun g => 𝔼 h, ψ (A.cls g.snd h) * ∑ h' ∈ {h}, η g (A.cls g.snd h')) (↑U) (𝓝 ((A.law A.R) fun x => (A.law A.R) fun x' => ψ (x, x') * η₀ (x, x')))
    have b := lt.neg.mul (tendsto_linear A hU lη _ (tendsto_nonback hA ψ))
    --> b : Tendsto (fun x => -t x * 𝔼 h, ψ (A.cls x.snd (rev h)) * A.wt x.snd h.1 * ∑ h' ∈ sib x.snd h, η x (A.cls x.snd h')) (↑U) (𝓝 (-t₀ * (A.law A.R) fun x => 4 * ((A.law A.R).poi (A.Δ - 1)) fun ξ => (A.law A.R) fun l => ψ (x, A.step (l ::ₘ ξ)) * A.ρ x (A.step (l ::ₘ ξ)) * η₀ (A.step (x ::ₘ ξ), l)))
    have e := tendsto_nhds_unique_of_eventuallyEq a b (H.mono fun g hg => eq g hg ψ)
    --> e : ((A.law A.R) fun x => (A.law A.R) fun x' => ψ (x, x') * η₀ (x, x')) = -t₀ * (A.law A.R) fun x => 4 * ((A.law A.R).poi (A.Δ - 1)) fun ξ => (A.law A.R) fun l => ψ (x, A.step (l ::ₘ ξ)) * A.ρ x (A.step (l ::ₘ ξ)) * η₀ (A.step (x ::ₘ ξ), l)
    simp only [ψ, mul_assoc, Law.E_const_mul, d] at e ⊢
    --> e : ((A.law A.R).wt x * (A.law A.R) fun a => φ a * η₀ (x, a)) = -t₀ * (4 * ((A.law A.R).wt x * ((A.law A.R).poi (A.Δ - 1)) fun a => (A.law A.R) fun a_1 => φ (A.step (a_1 ::ₘ a)) * (A.ρ x (A.step (a_1 ::ₘ a)) * η₀ (A.step (x ::ₘ a), a_1))))
    --> ⊢ … = -(4 * t₀) * ((A.law A.R).poi (A.Δ - 1)) fun ξ => (A.law A.R) fun l => φ (A.step (l ::ₘ ξ)) * (A.ρ x (A.step (l ::ₘ ξ)) * η₀ (A.step (x ::ₘ ξ), l))
    exact mul_left_cancel₀ ((Law.mem_supp _).1 hx).ne' (by linear_combination e)
  --> zero : ∀ x ∈ (A.law A.R).supp, ∀ x' ∈ (A.law A.R).supp, η₀ (x, x') = 0
  refine zero_ne_one ((sum_eq_zero fun c hc => ?_).symm.trans (tendsto_nhds_unique_of_eventuallyEq
    (tendsto_finsetSum _ fun c hc => (lη c hc).abs) tendsto_const_nhds (H.mono one)))
  --> c : Q × Q;  hc : c ∈ classes A  ⊢ |η₀ c| = 0
  exact abs_eq_zero.2 (zero _ (mem_product.1 hc).1 _ (mem_product.1 hc).2)

end MC.Local

end
end

section -- Cov.Eig


/-! Counting eigenvalues of real symmetric matrices, and a regularised inverse. -/

noncomputable section
namespace MC.Cov
open Finset Matrix

abbrev Mat (n : ℕ) := Matrix (Fin n) (Fin n) ℝ

variable {n : ℕ} {H H' : Mat n} {κ B : ℝ}

def nsq (x : Fin n → ℝ) : ℝ := ∑ i, x i ^ 2

theorem nsq_nonneg (x : Fin n → ℝ) : 0 ≤ nsq x := by unfold nsq; positivity

@[simp] theorem nsq_single (i : Fin n) : nsq (Pi.single i 1) = 1 := by simp [nsq, Pi.single_apply]

/-- An orthonormal eigenbasis: `u a` has eigenvalue `l a`. -/
structure Eig (H : Mat n) where
  l : Fin n → ℝ
  u : Mat n
  orth : uᵀ * u = 1
  eig : ∀ a x, u a ⬝ᵥ H *ᵥ x = l a * (u a ⬝ᵥ x)

def Eig.of (hH : H.IsHermitian) : Eig H where
  l := hH.eigenvalues
  u := (hH.eigenvectorUnitary : Mat n)ᵀ
  orth := hH.eigenvectorUnitary.2.2
  eig a x := by
    --> ⊢ (↑hH.eigenvectorUnitary)ᵀ a ⬝ᵥ H *ᵥ x = hH.eigenvalues a * (↑hH.eigenvectorUnitary)ᵀ a ⬝ᵥ x
    rw [hH.eigenvectorUnitary_transpose_apply, dotProduct_mulVec, ← mulVec_transpose, show Hᵀ = H from hH,
      hH.mulVec_eigenvectorBasis, smul_dotProduct, smul_eq_mul]

/-- The Gaussian free energy, which `C = H⁻¹` maximises. -/
def lag (C H : Mat n) : ℝ := Real.log C.det - (C * H).trace + n

theorem abs_mul_le_amgm (hκ : 0 < κ) (p q : ℝ) : |p * q| ≤ p ^ 2 / κ + κ * q ^ 2 := by
  rw [div_add' _ _ _ hκ.ne', le_div_iff₀ hκ, abs_mul, ← sq_abs p, ← sq_abs q]
  --> ⊢ |p| * |q| * κ ≤ |p| ^ 2 + κ * |q| ^ 2 * κ
  linarith [sq_nonneg (|p| - κ * |q|), sq_nonneg |p|, sq_nonneg (κ * |q|)]

theorem inv_max_pos (hκ : 0 < κ) (x : ℝ) : 0 < (max x κ)⁻¹ := by positivity

theorem inv_max_le (hκ : 0 < κ) (x : ℝ) : (max x κ)⁻¹ ≤ κ⁻¹ := inv_anti₀ hκ (le_max_right _ _)

theorem log_sub_mul_le (hκ : 0 < κ) {c : ℝ} (h0 : 0 < c) (h1 : c ≤ κ⁻¹) (y : ℝ) :
    Real.log c - c * y ≤ Real.log (max y κ)⁻¹ - (max y κ)⁻¹ * y := by
  have hm : 0 < max y κ := by positivity
  have h := Real.log_le_sub_one_of_pos (mul_pos h0 hm)
  --> h : Real.log (c * max y κ) ≤ c * max y κ - 1
  have e := inv_mul_cancel₀ hm.ne'
  --> e : (max y κ)⁻¹ * max y κ = 1
  rw [Real.log_mul h0.ne' hm.ne'] at h
  --> h : Real.log c + Real.log (max y κ) ≤ c * max y κ - 1
  rw [Real.log_inv]
  --> ⊢ Real.log c - c * y ≤ -Real.log (max y κ) - (max y κ)⁻¹ * y
  rcases le_total y κ with hy | hy
  --> hy : y ≤ κ
  · rw [max_eq_right hy] at *
    --> hm : 0 < κ;  h : Real.log c + Real.log κ ≤ c * κ - 1;  e : κ⁻¹ * κ = 1
    --> ⊢ Real.log c - c * y ≤ -Real.log κ - κ⁻¹ * y
    linarith [mul_nonneg (sub_nonneg.2 h1) (sub_nonneg.2 hy)]
  --> hy : κ ≤ y
  · rw [max_eq_left hy] at *
    --> hm : 0 < y;  h : Real.log c + Real.log y ≤ c * y - 1;  e : y⁻¹ * y = 1
    --> ⊢ Real.log c - c * y ≤ -Real.log y - y⁻¹ * y
    linarith

namespace Eig
variable (E : Eig H) (F : Eig H')

theorem parseval (x y : Fin n → ℝ) : ∑ a, (E.u a ⬝ᵥ x) * (E.u a ⬝ᵥ y) = x ⬝ᵥ y := by
  change E.u *ᵥ x ⬝ᵥ E.u *ᵥ y = _
  --> ⊢ E.u *ᵥ x ⬝ᵥ E.u *ᵥ y = x ⬝ᵥ y
  rw [← vecMul_transpose, ← dotProduct_mulVec, mulVec_mulVec, E.orth, one_mulVec]

theorem sum_sq (x : Fin n → ℝ) : ∑ a, (E.u a ⬝ᵥ x) ^ 2 = nsq x := by
  simp only [sq, nsq]
  --> ⊢ ∑ x_1, E.u x_1 ⬝ᵥ x * E.u x_1 ⬝ᵥ x = ∑ x_1, x x_1 * x x_1
  exact E.parseval x x

theorem sum_col (i) : ∑ a, E.u a i ^ 2 = 1 := by simpa using E.sum_sq (Pi.single i 1)

theorem orth' : E.u * E.uᵀ = 1 := mul_eq_one_comm.1 E.orth

theorem sum_row (a) : ∑ i, E.u a i ^ 2 = 1 := by simpa [mul_apply, sq] using congrFun₂ E.orth' a a

theorem quad (x : Fin n → ℝ) : x ⬝ᵥ H *ᵥ x = ∑ a, E.l a * (E.u a ⬝ᵥ x) ^ 2 := by
  rw [← E.parseval]
  --> ⊢ ∑ a, E.u a ⬝ᵥ x * E.u a ⬝ᵥ H *ᵥ x = ∑ a, E.l a * (E.u a ⬝ᵥ x) ^ 2
  exact sum_congr rfl fun a _ => by rw [E.eig]; /-> a : Fin n;  x✝ : a ∈ univ  ⊢ E.u a ⬝ᵥ x * (E.l a * E.u a ⬝ᵥ x) = E.l a * (E.u a ⬝ᵥ x) ^ 2 -/ ring

theorem l_eq (a) : E.u a ⬝ᵥ H *ᵥ E.u a = E.l a := by
  rw [E.eig]
  --> ⊢ E.l a * E.u a ⬝ᵥ E.u a = E.l a
  simp [dotProduct, ← sq, E.sum_row]

/-- The number of negative eigenvalues. -/
def neg : ℕ := #{a | E.l a < 0}

/-- The number of eigenvalues near 0. -/
def small (γ : ℝ) : ℕ := #{a | |E.l a| ≤ γ}

/-- A matrix with a bounded approximate inverse has few small eigenvalues. -/
theorem small_le (γ : ℝ) (X : Fin n → Fin n → ℝ) :
    (E.small γ : ℝ) ≤ ∑ j, 2 * (γ ^ 2 * nsq (X j) + nsq (H *ᵥ X j - Pi.single j 1)) := by
  simp only [← E.sum_sq, mul_sum, ← sum_add_distrib, dotProduct_sub, E.eig, dotProduct_single_one]
  --> ⊢ ↑(E.small γ) ≤ ∑ x, ∑ i, 2 * (γ ^ 2 * (E.u i ⬝ᵥ X x) ^ 2 + (E.l i * E.u i ⬝ᵥ X x - E.u i x) ^ 2)
  rw [sum_comm, small, ← sum_boole]
  --> ⊢ (∑ x, if |E.l x| ≤ γ then 1 else 0) ≤ ∑ y, ∑ x, 2 * (γ ^ 2 * (E.u y ⬝ᵥ X x) ^ 2 + (E.l y * E.u y ⬝ᵥ X x - E.u y x) ^ 2)
  refine sum_le_sum fun a _ => ?_
  --> a : Fin n;  x✝ : a ∈ univ
  --> ⊢ (if |E.l a| ≤ γ then 1 else 0) ≤ ∑ x, 2 * (γ ^ 2 * (E.u a ⬝ᵥ X x) ^ 2 + (E.l a * E.u a ⬝ᵥ X x - E.u a x) ^ 2)
  split_ifs with h
  --> h : |E.l a| ≤ γ  ⊢ 1 ≤ ∑ x, 2 * (γ ^ 2 * (E.u a ⬝ᵥ X x) ^ 2 + (E.l a * E.u a ⬝ᵥ X x - E.u a x) ^ 2)
  · refine (E.sum_row a).ge.trans (sum_le_sum fun j _ => ?_)
    --> j : Fin n;  x✝ : j ∈ univ
    --> ⊢ E.u a j ^ 2 ≤ 2 * (γ ^ 2 * (E.u a ⬝ᵥ X j) ^ 2 + (E.l a * E.u a ⬝ᵥ X j - E.u a j) ^ 2)
    have : E.l a ^ 2 ≤ γ ^ 2 := sq_le_sq.2 (h.trans (le_abs_self _))
    linarith [mul_le_mul_of_nonneg_right this (sq_nonneg (E.u a ⬝ᵥ X j)),
      sq_nonneg (2 * E.l a * (E.u a ⬝ᵥ X j) - E.u a j)]
  --> h : ¬|E.l a| ≤ γ  ⊢ 0 ≤ ∑ x, 2 * (γ ^ 2 * (E.u a ⬝ᵥ X x) ^ 2 + (E.l a * E.u a ⬝ᵥ X x - E.u a x) ^ 2)
  · positivity

/-- Weyl's inequality. -/
theorem neg_le {σ : ℝ} (h : ∀ x, x ⬝ᵥ H *ᵥ x ≤ x ⬝ᵥ H' *ᵥ x + σ * nsq x) : F.neg ≤ E.neg + F.small σ := by
  let A : Matrix ({a // E.l a < 0} ⊕ {b // ¬F.l b < -σ}) (Fin n) ℝ := .of (Sum.elim (E.u ·) (F.u ·))
  have inj : Function.Injective A.mulVecLin := by
    refine (injective_iff_map_eq_zero _).2 fun x hx => ?_
    --> x : Fin n → ℝ;  hx : A.mulVecLin x = 0  ⊢ x = 0
    have h1 (a) (ha : E.l a < 0) : E.u a ⬝ᵥ x = 0 := congrFun hx (.inl ⟨a, ha⟩)
    have h2 (b) (hb : ¬F.l b < -σ) : F.u b ⬝ᵥ x = 0 := congrFun hx (.inr ⟨b, hb⟩)
    have h3 : 0 ≤ x ⬝ᵥ H *ᵥ x := by
      rw [E.quad]
      --> ⊢ 0 ≤ ∑ a, E.l a * (E.u a ⬝ᵥ x) ^ 2
      exact sum_nonneg fun a _ => (lt_or_ge (E.l a) 0).elim (fun ha => by simp [h1 a ha]) fun _ => by positivity
    have h4 (b) (hb : F.u b ⬝ᵥ x ≠ 0) : (F.l b + σ) * (F.u b ⬝ᵥ x) ^ 2 < 0 :=
      mul_neg_of_neg_of_pos (by linarith [not_not.1 (mt (h2 b) hb)]) (by positivity)
    have h5 (b) : F.u b ⬝ᵥ x = 0 := by
      by_contra hb
      --> hb : ¬F.u b ⬝ᵥ x = 0  ⊢ False
      refine (h3.trans (h x)).not_gt ?_
      --> ⊢ x ⬝ᵥ H' *ᵥ x + σ * nsq x < 0
      simp only [F.quad, ← F.sum_sq, mul_sum, ← sum_add_distrib, ← add_mul]
      --> ⊢ ∑ x_1, (F.l x_1 + σ) * (F.u x_1 ⬝ᵥ x) ^ 2 < 0
      exact sum_neg' (fun b _ => (eq_or_ne (F.u b ⬝ᵥ x) 0).elim (fun e => by simp [e]) fun e => (h4 b e).le)
        ⟨b, mem_univ _, h4 b hb⟩
    simpa [h5] using (F.parseval x x).symm
  have h1 := LinearMap.finrank_le_finrank_of_injective inj
  --> h1 : Module.finrank ℝ (Fin n → ℝ) ≤ Module.finrank ℝ ({ a // E.l a < 0 } ⊕ { b // ¬F.l b < -σ } → ℝ)
  simp only [Module.finrank_fintype_fun_eq_card, Fintype.card_sum, Fintype.card_subtype] at h1
  --> h1 : Fintype.card (Fin n) ≤ #{x | E.l x < 0} + #{x | ¬F.l x < -σ}
  have h2 := card_filter_add_card_filter_not (s := univ) fun b => F.l b < -σ
  --> h2 : #{b | F.l b < -σ} + #{a | ¬F.l a < -σ} = #univ
  have h3 : F.neg ≤ #{b | F.l b < -σ} + F.small σ := by
    refine (card_le_card fun b => ?_).trans (card_union_le _ _)
    --> b : Fin n  ⊢ b ∈ {a | F.l a < 0} → b ∈ {b | F.l b < -σ} ∪ {a | |F.l a| ≤ σ}
    simp only [mem_filter, mem_univ, true_and, mem_union]
    --> ⊢ F.l b < 0 → F.l b < -σ ∨ |F.l b| ≤ σ
    exact fun hb => (lt_or_ge _ _).imp_right fun h => by linarith [abs_of_neg hb]
  rw [card_univ] at h2
  --> h2 : #{b | F.l b < -σ} + #{a | ¬F.l a < -σ} = Fintype.card (Fin n)
  rw [neg.eq_1 E]
  --> ⊢ F.neg ≤ #{a | E.l a < 0} + F.small σ
  omega

/-- The inverse, after raising all eigenvalues to at least `κ`. -/
def inv (κ : ℝ) : Mat n := E.uᵀ * diagonal (fun a => (max (E.l a) κ)⁻¹) * E.u

theorem inv_apply (i j) : E.inv κ i j = ∑ a, E.u a i * (max (E.l a) κ)⁻¹ * E.u a j := by
  rw [inv, mul_apply]
  --> ⊢ ∑ j_1, (E.uᵀ * diagonal fun a => (max (E.l a) κ)⁻¹) i j_1 * E.u j_1 j = …
  simp

theorem inv_posDef (hκ : 0 < κ) : (E.inv κ).PosDef :=
  (Matrix.IsUnit.posDef_star_left_conjugate_iff (U := E.u) ⟨⟨_, _, E.orth', E.orth⟩, rfl⟩).2
    (PosDef.diagonal fun _ => inv_max_pos hκ _)

theorem lag_inv (hκ : 0 < κ) (H' : Mat n) :
    lag (E.inv κ) H' = ∑ a, (Real.log (max (E.l a) κ)⁻¹ - (max (E.l a) κ)⁻¹ * (E.u a ⬝ᵥ H' *ᵥ E.u a)) + n := by
  rw [lag, sum_sub_distrib]
  --> ⊢ Real.log (det (E.inv κ)) - (E.inv κ * H').trace + ↑n = ∑ x, Real.log (max (E.l x) κ)⁻¹ - ∑ x, (max (E.l x) κ)⁻¹ * E.u x ⬝ᵥ H' *ᵥ E.u x + ↑n
  congr 2
  --> ⊢ Real.log (det (E.inv κ)) = ∑ x, Real.log (max (E.l x) κ)⁻¹
  · rw [inv, det_mul_comm, ← mul_assoc, E.orth', one_mul, det_diagonal,
      Real.log_prod fun a _ => (inv_max_pos hκ _).ne']
  --> ⊢ (E.inv κ * H').trace = ∑ x, (max (E.l x) κ)⁻¹ * E.u x ⬝ᵥ H' *ᵥ E.u x
  · rw [inv, mul_assoc, mul_assoc, trace_mul_comm, mul_assoc, mul_assoc]
    --> ⊢ ((diagonal fun a => (max (E.l a) κ)⁻¹) * (E.u * (H' * E.uᵀ))).trace = …
    exact sum_congr rfl fun a _ => diagonal_mul ..

/-- Klein's inequality. -/
theorem lag_le (hκ : 0 < κ) : lag (E.inv κ) H' ≤ lag (F.inv κ) H' := by
  simp only [lag_inv _ hκ, F.l_eq, add_le_add_iff_right]
  --> ⊢ ∑ a, (Real.log (max (E.l a) κ)⁻¹ - (max (E.l a) κ)⁻¹ * E.u a ⬝ᵥ H' *ᵥ E.u a) ≤ ∑ x, (Real.log (max (F.l x) κ)⁻¹ - (max (F.l x) κ)⁻¹ * F.l x)
  calc _ = ∑ a, ∑ b, (Real.log (max (E.l a) κ)⁻¹ - (max (E.l a) κ)⁻¹ * F.l b) * (F.u b ⬝ᵥ E.u a) ^ 2 := by
        simp only [sub_mul, sum_sub_distrib, mul_assoc, ← mul_sum, F.sum_sq, nsq, E.sum_row, mul_one, F.quad]
    _ ≤ ∑ a, ∑ b, (Real.log (max (F.l b) κ)⁻¹ - (max (F.l b) κ)⁻¹ * F.l b) * (F.u b ⬝ᵥ E.u a) ^ 2 := by
        gcongr ∑ a, ∑ b, ?_ * _
        --> a : Fin n;  a✝¹ : a ∈ univ;  b : Fin n;  a✝ : b ∈ univ
        --> ⊢ Real.log (max (E.l a) κ)⁻¹ - (max (E.l a) κ)⁻¹ * F.l b ≤ Real.log (max (F.l b) κ)⁻¹ - (max (F.l b) κ)⁻¹ * F.l b
        exact log_sub_mul_le hκ (inv_max_pos hκ _) (inv_max_le hκ _) _
    _ = _ := by
        rw [sum_comm]
        --> ⊢ ∑ y, ∑ x, (Real.log (max (F.l y) κ)⁻¹ - (max (F.l y) κ)⁻¹ * F.l y) * (F.u y ⬝ᵥ E.u x) ^ 2 = …
        simp only [← mul_sum, dotProduct_comm (F.u _), E.sum_sq, nsq, F.sum_row, mul_one]

/-- The squared norm of row `i` of `E.inv κ * H - 1`. -/
def defect (κ : ℝ) (i : Fin n) : ℝ := ∑ a, (((max (E.l a) κ)⁻¹ * E.l a - 1) * E.u a i) ^ 2

theorem defect_nonneg (κ i) : 0 ≤ E.defect κ i := by unfold defect; /-> ⊢ 0 ≤ ∑ a, (((max (E.l a) κ)⁻¹ * E.l a - 1) * E.u a i) ^ 2 -/ positivity

theorem defect_eq_zero (hκ : κ ≤ 1) {i} (h : H *ᵥ Pi.single i 1 = Pi.single i 1) : E.defect κ i = 0 := by
  refine sum_eq_zero fun a _ => ?_
  --> a : Fin n;  x✝ : a ∈ univ  ⊢ (((max (E.l a) κ)⁻¹ * E.l a - 1) * E.u a i) ^ 2 = 0
  have := (E.eig a (Pi.single i 1)).symm
  --> this : E.l a * E.u a ⬝ᵥ Pi.single i 1 = E.u a ⬝ᵥ H *ᵥ Pi.single i 1
  rw [h, dotProduct_single_one, mul_left_eq_self₀] at this
  --> this : E.l a = 1 ∨ E.u a i = 0
  rcases this with e | e <;> simp [e, hκ]

theorem sum_defect (hκ : 0 < κ) (hB : ∀ a, κ - E.l a ≤ B) :
    ∑ i, E.defect κ i ≤ E.small κ + (B / κ) ^ 2 * E.neg := by
  unfold defect
  --> ⊢ ∑ i, ∑ a, (((max (E.l a) κ)⁻¹ * E.l a - 1) * E.u a i) ^ 2 ≤ ↑(E.small κ) + (B / κ) ^ 2 * ↑E.neg
  rw [sum_comm, small, neg, ← sum_boole, ← sum_boole, mul_sum, ← sum_add_distrib]
  --> ⊢ ∑ y, ∑ x, (((max (E.l y) κ)⁻¹ * E.l y - 1) * E.u y x) ^ 2 ≤ ∑ x, ((if |E.l x| ≤ κ then 1 else 0) + (B / κ) ^ 2 * if E.l x < 0 then 1 else 0)
  refine sum_le_sum fun a _ => ?_
  --> a : Fin n;  x✝ : a ∈ univ
  --> ⊢ ∑ x, (((max (E.l a) κ)⁻¹ * E.l a - 1) * E.u a x) ^ 2 ≤ (if |E.l a| ≤ κ then 1 else 0) + (B / κ) ^ 2 * if E.l a < 0 then 1 else 0
  simp only [mul_pow, ← mul_sum, E.sum_row, mul_one]
  --> ⊢ ((max (E.l a) κ)⁻¹ * E.l a - 1) ^ 2 ≤ …
  rcases le_total κ (E.l a) with h | h
  --> h : κ ≤ E.l a
  · rw [max_eq_left h, inv_mul_cancel₀ (hκ.trans_le h).ne', sub_self, zero_pow two_ne_zero]
    --> ⊢ 0 ≤ (if |E.l a| ≤ κ then 1 else 0) + (B / κ) ^ 2 * if E.l a < 0 then 1 else 0
    positivity
  --> h : E.l a ≤ κ
  rw [max_eq_right h, show (κ⁻¹ * E.l a - 1) ^ 2 = ((κ - E.l a) / κ) ^ 2 by field_simp; /-> ⊢ (E.l a - κ) ^ 2 = (κ - E.l a) ^ 2 -/ ring]
  --> ⊢ ((κ - E.l a) / κ) ^ 2 ≤ (if |E.l a| ≤ κ then 1 else 0) + (B / κ) ^ 2 * if E.l a < 0 then 1 else 0
  have := sub_nonneg.2 h
  --> this : 0 ≤ κ - E.l a
  rcases lt_or_ge (E.l a) 0 with h0 | h0
  --> h0 : E.l a < 0
  · rw [if_pos h0, mul_one]
    --> ⊢ ((κ - E.l a) / κ) ^ 2 ≤ (if |E.l a| ≤ κ then 1 else 0) + (B / κ) ^ 2
    exact le_add_of_nonneg_of_le (by positivity) (by gcongr; /-> ⊢ κ - E.l a ≤ B -/ exact hB a)
  --> h0 : 0 ≤ E.l a
  · rw [abs_of_nonneg h0, if_pos h]
    --> ⊢ ((κ - E.l a) / κ) ^ 2 ≤ 1 + (B / κ) ^ 2 * if E.l a < 0 then 1 else 0
    exact le_add_of_le_of_nonneg (pow_le_one₀ (by positivity) ((div_le_one hκ).2 (by linarith))) (by positivity)

theorem abs_inv_sub_le (hκ : 0 < κ) (x : Fin n → ℝ) (i j) :
    |E.inv κ j i - x i| ≤ E.defect κ i / κ + κ * nsq x + (κ⁻¹ ^ 2 * nsq (H *ᵥ x - Pi.single j 1) / κ + κ) := by
  have h := E.parseval (Pi.single i 1) x
  --> h : ∑ a, E.u a ⬝ᵥ Pi.single i 1 * E.u a ⬝ᵥ x = Pi.single i 1 ⬝ᵥ x
  rw [single_one_dotProduct] at h
  --> h : ∑ a, E.u a ⬝ᵥ Pi.single i 1 * E.u a ⬝ᵥ x = x i
  rw [inv_apply, ← h, ← sum_sub_distrib]
  --> ⊢ |∑ x_1, (E.u x_1 j * (max (E.l x_1) κ)⁻¹ * E.u x_1 i - E.u x_1 ⬝ᵥ Pi.single i 1 * E.u x_1 ⬝ᵥ x)| ≤ …
  conv_rhs => enter [2, 2]; rw [← mul_one κ, ← E.sum_col i]
  --> ⊢ … ≤ E.defect κ i / κ + κ * nsq x + (… + κ * ∑ a, E.u a i ^ 2)
  simp only [defect, ← E.sum_sq, mul_sum, sum_div, ← sum_add_distrib, dotProduct_sub, E.eig, dotProduct_single_one]
  --> ⊢ |∑ x_1, (… - E.u x_1 i * E.u x_1 ⬝ᵥ x)| ≤ ∑ x_1, ((((max (E.l x_1) κ)⁻¹ * E.l x_1 - 1) * E.u x_1 i) ^ 2 / κ + κ * (E.u x_1 ⬝ᵥ x) ^ 2 + (κ⁻¹ ^ 2 * (E.l x_1 * E.u x_1 ⬝ᵥ x - E.u x_1 j) ^ 2 / κ + κ * E.u x_1 i ^ 2))
  refine (abs_sum_le_sum_abs _ _).trans (sum_le_sum fun a _ => ?_)
  --> a : Fin n;  x✝ : a ∈ univ
  --> ⊢ |E.u a j * (max (E.l a) κ)⁻¹ * E.u a i - E.u a i * E.u a ⬝ᵥ x| ≤ (((max (E.l a) κ)⁻¹ * E.l a - 1) * E.u a i) ^ 2 / κ + κ * (E.u a ⬝ᵥ x) ^ 2 + (κ⁻¹ ^ 2 * (E.l a * E.u a ⬝ᵥ x - E.u a j) ^ 2 / κ + κ * E.u a i ^ 2)
  grw [← inv_max_le hκ (E.l a), ← mul_pow, ← abs_mul_le_amgm hκ, ← abs_mul_le_amgm hκ, ← abs_sub]
  --> ⊢ … ≤ |((max (E.l a) κ)⁻¹ * E.l a - 1) * E.u a i * E.u a ⬝ᵥ x - (max (E.l a) κ)⁻¹ * (E.l a * E.u a ⬝ᵥ x - E.u a j) * E.u a i|
  exact (congrArg _ (by ring)).le

theorem sum_inv_sq (hκ : 0 < κ) (i) : ∑ j, E.inv κ i j ^ 2 ≤ κ⁻¹ ^ 2 := by
  have h (a) : E.u a ⬝ᵥ E.inv κ i = E.u a i * (max (E.l a) κ)⁻¹ := by
    rw [dotProduct_comm]
    --> ⊢ E.inv κ i ⬝ᵥ E.u a = E.u a i * (max (E.l a) κ)⁻¹
    change (E.inv κ * E.uᵀ) i a = _
    --> ⊢ (E.inv κ * E.uᵀ) i a = E.u a i * (max (E.l a) κ)⁻¹
    rw [inv, mul_assoc, E.orth']
    --> ⊢ ((E.uᵀ * diagonal fun a => (max (E.l a) κ)⁻¹) * 1) i a = E.u a i * (max (E.l a) κ)⁻¹
    simp
  rw [← nsq, ← E.sum_sq, ← one_mul (κ⁻¹ ^ 2), ← E.sum_col i, sum_mul]
  --> ⊢ ∑ a, (E.u a ⬝ᵥ E.inv κ i) ^ 2 ≤ ∑ i_1, E.u i_1 i ^ 2 * κ⁻¹ ^ 2
  refine sum_le_sum fun a _ => ?_
  --> a : Fin n;  x✝ : a ∈ univ  ⊢ (E.u a ⬝ᵥ E.inv κ i) ^ 2 ≤ E.u a i ^ 2 * κ⁻¹ ^ 2
  grw [h, mul_pow, inv_max_le hκ]

theorem abs_inv_le (hκ : 0 < κ) (i j) : |E.inv κ i j| ≤ κ⁻¹ :=
  abs_le_of_sq_le_sq ((single_le_sum (fun j _ => sq_nonneg (E.inv κ i j)) (mem_univ j)).trans
    (E.sum_inv_sq hκ i)) (by positivity)

theorem le_inv_diag (hκ : 0 < κ) (hB : ∀ a, max (E.l a) κ ≤ B) (i) : B⁻¹ ≤ E.inv κ i i := by
  rw [inv_apply, ← one_mul B⁻¹, ← E.sum_col i, sum_mul]
  --> ⊢ ∑ i_1, E.u i_1 i ^ 2 * B⁻¹ ≤ ∑ a, E.u a i * (max (E.l a) κ)⁻¹ * E.u a i
  refine sum_le_sum fun a _ => ?_
  --> a : Fin n;  x✝ : a ∈ univ  ⊢ E.u a i ^ 2 * B⁻¹ ≤ E.u a i * (max (E.l a) κ)⁻¹ * E.u a i
  rw [mul_right_comm, ← sq]
  --> ⊢ E.u a i ^ 2 * B⁻¹ ≤ E.u a i ^ 2 * (max (E.l a) κ)⁻¹
  gcongr
  --> ⊢ max (E.l a) κ ≤ B
  exact hB a

end Eig

/-- Rescaling to unit diagonal. -/
theorem exists_corr {C : Mat n} (hC : C.PosDef) : ∃ D : Mat n, D.PosDef ∧ (∀ i, D i i = 1) ∧
    (∀ i j, |D i j - C i j| ≤ |C i i - 1| + |C j j - 1|) ∧ (∀ i j, D i j ^ 2 = C i j ^ 2 / (C i i * C j j)) ∧
    lag C 1 ≤ Real.log D.det := by
  obtain ⟨d, hd, e⟩ : ∃ d : Fin n → ℝ, (∀ i, 0 < d i) ∧ ∀ i, C i i = d i ^ 2 :=
    ⟨fun i => √(C i i), fun i => Real.sqrt_pos.2 hC.diag_pos, fun i => (Real.sq_sqrt hC.diag_pos.le).symm⟩
  obtain ⟨D, hD⟩ : ∃ D, D = diagonal d⁻¹ * C * diagonal d⁻¹ := ⟨_, rfl⟩
  have ap (i j) : C i j = D i j * (d i * d j) := by
    have := hd i; have := hd j
    --> this✝ : 0 < d i;  this : 0 < d j
    simp only [hD, mul_diagonal, diagonal_mul, Pi.inv_apply]
    --> ⊢ C i j = (d i)⁻¹ * C i j * (d j)⁻¹ * (d i * d j)
    field_simp
  have one (i) : D i i = 1 := by simpa [e, sq, (hd i).ne'] using ap i i
  have pos : D.PosDef := by
    have : IsUnit (diagonal d⁻¹) := by simp [isUnit_diagonal, Pi.isUnit_iff, (hd _).ne']
    simpa [hD, star_eq_conjTranspose] using (Matrix.IsUnit.posDef_star_left_conjugate_iff this).2 hC
  refine ⟨D, pos, one, fun i j => ?_, fun i j => ?_, ?_⟩
  --> i j : Fin n  ⊢ |D i j - C i j| ≤ |C i i - 1| + |C j j - 1|
  · have h := (pos.posSemidef.submatrix ![i, j]).det_nonneg
    --> h : 0 ≤ (D.submatrix ![i, j] ![i, j]).det
    have s : D j i = D i j := pos.1.apply i j
    rw [det_fin_two] at h
    --> h : 0 ≤ D.submatrix ![i, j] ![i, j] 0 0 * D.submatrix ![i, j] ![i, j] 1 1 - D.submatrix ![i, j] ![i, j] 0 1 * D.submatrix ![i, j] ![i, j] 1 0
    have h1 : |D i j| ≤ 1 := abs_le_one_iff_mul_self_le_one.2 (by simpa [one, s] using h)
    grw [e, e, ap, ← mul_one_sub, abs_mul, h1, one_mul, abs_le]
    --> ⊢ -(|d i ^ 2 - 1| + |d j ^ 2 - 1|) ≤ 1 - d i * d j ∧ 1 - d i * d j ≤ |d i ^ 2 - 1| + |d j ^ 2 - 1|
    have a := abs_le.1 (le_refl |d i ^ 2 - 1|)
    --> a : -|d i ^ 2 - 1| ≤ d i ^ 2 - 1 ∧ d i ^ 2 - 1 ≤ |d i ^ 2 - 1|
    have b := abs_le.1 (le_refl |d j ^ 2 - 1|)
    --> b : -|d j ^ 2 - 1| ≤ d j ^ 2 - 1 ∧ d j ^ 2 - 1 ≤ |d j ^ 2 - 1|
    rcases le_total (d i) (d j) with h | h <;> constructor <;>
      linarith [a.1, a.2, b.1, b.2, mul_le_mul_of_nonneg_left h (hd i).le, mul_le_mul_of_nonneg_left h (hd j).le]
  --> i j : Fin n  ⊢ D i j ^ 2 = C i j ^ 2 / (C i i * C j j)
  · have := hd i; have := hd j
    --> this✝ : 0 < d i;  this : 0 < d j
    rw [e, e, ap]
    --> ⊢ D i j ^ 2 = (D i j * (d i * d j)) ^ 2 / (d i ^ 2 * d j ^ 2)
    field_simp
  --> ⊢ lag C 1 ≤ Real.log D.det
  · have h : C.det = D.det * ∏ i, C i i := by
      have := prod_pos fun i (_ : i ∈ univ) => hd i
      --> this : 0 < ∏ i, d i
      simp only [hD, det_mul, det_diagonal, Pi.inv_apply, prod_inv_distrib, e, prod_pow]
      --> ⊢ det C = (∏ x, d x)⁻¹ * det C * (∏ x, d x)⁻¹ * (∏ x, d x) ^ 2
      field_simp
    rw [lag, h, Real.log_mul pos.det_pos.ne' (prod_pos fun _ _ => hC.diag_pos).ne',
      Real.log_prod fun _ _ => hC.diag_pos.ne']
    --> ⊢ Real.log D.det + ∑ i, Real.log (C i i) - (C * 1).trace + ↑n ≤ Real.log D.det
    grw [sum_le_sum fun i _ => Real.log_le_sub_one_of_pos (hC.diag_pos (i := i))]
    --> ⊢ Real.log D.det + ∑ i, (C i i - 1) - (C * 1).trace + ↑n ≤ Real.log D.det
    simp [trace]
    --> ⊢ Real.log D.det + (∑ x, C x x - ↑n) - ∑ x, C x x + ↑n ≤ Real.log D.det
    linarith

end MC.Cov

end
end

section -- Cov.Walk


/-! The Bethe Hessian. At tree-like places, the sum over non-backtracking walks nearly inverts it. -/

noncomputable section
namespace MC.Cov
open Finset Matrix Problem Filter Topology

variable {n : ℕ}

section hess
variable (G : Edges n) (ρ : Fin (2 * n) → ℝ)

def hess : Mat n := 1 + ∑ h, single (vtx G h) (vtx G h) (ρ h.1 ^ 2 / (1 - ρ h.1 ^ 2)) +
  ∑ h, single (vtx G (rev h)) (vtx G h) (ρ h.1 / (1 - ρ h.1 ^ 2))

theorem hess_herm : (hess G ρ).IsHermitian := by
  change (hess G ρ)ᵀ = _
  --> ⊢ (hess G ρ)ᵀ = hess G ρ
  simp only [hess, transpose_add, transpose_one, transpose_sum, transpose_single, add_right_inj]
  --> ⊢ ∑ x, single (vtx G x) (vtx G (rev x)) (ρ x.1 / (1 - ρ x.1 ^ 2)) = ∑ h, single (vtx G (rev h)) (vtx G h) (ρ h.1 / (1 - ρ h.1 ^ 2))
  rw [← sum_rev]
  --> ⊢ ∑ h, single (vtx G (rev h)) (vtx G (rev (rev h))) (ρ (rev h).1 / (1 - ρ (rev h).1 ^ 2)) = …
  simp

@[simp] theorem hess_zero : hess G 0 = 1 := by simp [hess]

/-- The contribution of a half-edge to `hess`. -/
def term (r p q : ℝ) : ℝ := r / (1 - r ^ 2) * (r * p + q)

theorem lag_hess (C : Mat n) : lag C (hess G ρ) =
    lag C 1 - ∑ h, term (ρ h.1) (C (vtx G h) (vtx G h)) (C (vtx G h) (vtx G (rev h))) := by
  rw [hess, add_assoc, ← sum_add_distrib, lag, lag, add_sub_right_comm, sub_sub, mul_add, trace_add, mul_sum,
    trace_sum]
  --> ⊢ Real.log (det C) - (trace (C * 1) + ∑ i, trace (C * (single (vtx G i) (vtx G i) (ρ i.1 ^ 2 / (1 - ρ i.1 ^ 2)) + single (vtx G (rev i)) (vtx G i) (ρ i.1 / (1 - ρ i.1 ^ 2))))) + ↑n = Real.log (det C) - ((C * 1).trace + …) + ↑n
  congr! 4 with h
  --> h : HE n;  a✝ : h ∈ univ
  --> ⊢ trace (C * (single (vtx G h) (vtx G h) (ρ h.1 ^ 2 / (1 - ρ h.1 ^ 2)) + single (vtx G (rev h)) (vtx G h) (ρ h.1 / (1 - ρ h.1 ^ 2)))) = …
  simp only [mul_add, trace_add, trace_mul_single, op_smul_eq_mul, term]
  --> ⊢ C (vtx G h) (vtx G h) * (ρ h.1 ^ 2 / (1 - ρ h.1 ^ 2)) + C (vtx G h) (vtx G (rev h)) * (ρ h.1 / (1 - ρ h.1 ^ 2)) = ρ h.1 / (1 - ρ h.1 ^ 2) * (ρ h.1 * C (vtx G h) (vtx G h)) + ρ h.1 / (1 - ρ h.1 ^ 2) * C (vtx G h) (vtx G (rev h))
  ring

theorem hess_quad (x : Fin n → ℝ) : x ⬝ᵥ hess G ρ *ᵥ x =
    nsq x + ∑ h, term (ρ h.1) (x (vtx G h) ^ 2) (x (vtx G h) * x (vtx G (rev h))) := by
  rw [hess, add_assoc, ← sum_add_distrib, add_mulVec, dotProduct_add, sum_mulVec, dotProduct_sum]
  --> ⊢ x ⬝ᵥ 1 *ᵥ x + ∑ i, x ⬝ᵥ (single (vtx G i) (vtx G i) (ρ i.1 ^ 2 / (1 - ρ i.1 ^ 2)) + single (vtx G (rev i)) (vtx G i) (ρ i.1 / (1 - ρ i.1 ^ 2))) *ᵥ x = …
  refine congrArg₂ _ (by simp [nsq, sq, dotProduct]) (sum_congr rfl fun h _ => ?_)
  --> h : HE n;  x✝ : h ∈ univ
  --> ⊢ x ⬝ᵥ (single (vtx G h) (vtx G h) (ρ h.1 ^ 2 / (1 - ρ h.1 ^ 2)) + single (vtx G (rev h)) (vtx G h) (ρ h.1 / (1 - ρ h.1 ^ 2))) *ᵥ x = …
  simp only [add_mulVec, single_mulVec_eq, dotProduct_add, dotProduct_smul, dotProduct_single_one, smul_eq_mul, term]
  --> ⊢ ρ h.1 ^ 2 / (1 - ρ h.1 ^ 2) * x (vtx G h) * x (vtx G h) + ρ h.1 / (1 - ρ h.1 ^ 2) * x (vtx G h) * x (vtx G (rev h)) = ρ h.1 / (1 - ρ h.1 ^ 2) * (ρ h.1 * x (vtx G h) ^ 2 + x (vtx G h) * x (vtx G (rev h)))
  ring

/-- The image under `hess` of the sum over all walks that do not start along `h`. -/
def src (h : HE n) : Fin n → ℝ :=
  (1 - ρ h.1 ^ 2)⁻¹ • (Pi.single (vtx G h) 1 + ρ h.1 • Pi.single (vtx G (rev h)) 1)

theorem hess_single (i) :
    hess G ρ *ᵥ Pi.single i 1 = Pi.single i 1 + ∑ h ∈ inc G i, ρ h.1 • src G ρ (rev h) := by
  rw [hess, add_assoc, ← sum_add_distrib, add_mulVec, sum_mulVec, one_mulVec, inc, sum_filter]
  --> ⊢ Pi.single i 1 + ∑ i_1, (single (vtx G i_1) (vtx G i_1) (ρ i_1.1 ^ 2 / (1 - ρ i_1.1 ^ 2)) + single (vtx G (rev i_1)) (vtx G i_1) (ρ i_1.1 / (1 - ρ i_1.1 ^ 2))) *ᵥ Pi.single i 1 = Pi.single i 1 + ∑ a, if vtx G a = i then ρ a.1 • src G ρ (rev a) else 0
  congr! 2 with h
  --> h : HE n;  a✝ : h ∈ univ
  --> ⊢ (single (vtx G h) (vtx G h) (ρ h.1 ^ 2 / (1 - ρ h.1 ^ 2)) + single (vtx G (rev h)) (vtx G h) (ρ h.1 / (1 - ρ h.1 ^ 2))) *ᵥ Pi.single i 1 = if vtx G h = i then ρ h.1 • src G ρ (rev h) else 0
  simp only [add_mulVec, single_mulVec_eq, src, rev_rev, rev_fst, Pi.single_apply]
  --> ⊢ (ρ h.1 ^ 2 / (1 - ρ h.1 ^ 2) * if vtx G h = i then 1 else 0) • Pi.single (vtx G h) 1 + (ρ h.1 / (1 - ρ h.1 ^ 2) * if vtx G h = i then 1 else 0) • Pi.single (vtx G (rev h)) 1 = if vtx G h = i then ρ h.1 • (1 - ρ h.1 ^ 2)⁻¹ • (Pi.single (vtx G (rev h)) 1 + ρ h.1 • Pi.single (vtx G h) 1) else 0
  split_ifs <;> module

def walk : ℕ → HE n → Fin n → ℝ
  | 0, _ => 0
  | r + 1, h => Pi.single (vtx G h) 1 + ∑ h' ∈ sib G h, (-ρ h'.1) • walk r (rev h')

def res (r : ℕ) (h : HE n) : Fin n → ℝ := hess G ρ *ᵥ walk G ρ r h - src G ρ h

variable {G ρ} (hρ : ∀ e, 0 < 1 - ρ e ^ 2)
include hρ

theorem src_eq (h) : src G ρ h = Pi.single (vtx G h) 1 + ρ h.1 • src G ρ (rev h) := by
  have := hρ h.1
  --> this : 0 < 1 - ρ h.1 ^ 2
  simp only [src, rev_rev, rev_fst]
  --> ⊢ (1 - ρ h.1 ^ 2)⁻¹ • (Pi.single (vtx G h) 1 + ρ h.1 • Pi.single (vtx G (rev h)) 1) = Pi.single (vtx G h) 1 + ρ h.1 • (1 - ρ h.1 ^ 2)⁻¹ • (Pi.single (vtx G (rev h)) 1 + ρ h.1 • Pi.single (vtx G h) 1)
  match_scalars <;> field_simp
  --> ⊢ 1 = 1 - ρ h.1 ^ 2 + ρ h.1 ^ 2
  ring

theorem res_succ (r h) : res G ρ (r + 1) h = ∑ h' ∈ sib G h, (-ρ h'.1) • res G ρ r (rev h') := by
  rw [res, walk, mulVec_add, hess_single, sum_inc_vtx, src_eq hρ h, mulVec_sum]
  --> ⊢ Pi.single (vtx G h) 1 + (ρ h.1 • src G ρ (rev h) + ∑ h' ∈ sib G h, ρ h'.1 • src G ρ (rev h')) + ∑ i ∈ sib G h, hess G ρ *ᵥ -ρ i.1 • walk G ρ r (rev i) - (Pi.single (vtx G h) 1 + ρ h.1 • src G ρ (rev h)) = …
  simp only [res, mulVec_smul, smul_sub, sum_sub_distrib]
  --> ⊢ … + ∑ x ∈ sib G h, -ρ x.1 • hess G ρ *ᵥ walk G ρ r (rev x) - … = ∑ x ∈ sib G h, -ρ x.1 • hess G ρ *ᵥ walk G ρ r (rev x) - ∑ x ∈ sib G h, -ρ x.1 • src G ρ (rev x)
  simp only [neg_smul, sum_neg_distrib]
  --> ⊢ … + -∑ x ∈ sib G h, ρ x.1 • hess G ρ *ᵥ walk G ρ r (rev x) - … = -∑ x ∈ sib G h, ρ x.1 • hess G ρ *ᵥ walk G ρ r (rev x) - -∑ x ∈ sib G h, ρ x.1 • src G ρ (rev x)
  abel

end hess

/-- Unless `S` has a repetition, `x` is supported in `S` and has squared norm at most `c`. -/
def Bd (x : Fin n → ℝ) (S : Multiset (Fin n)) (c : ℝ) : Prop := S.Nodup → (∀ i ∉ S, x i = 0) ∧ nsq x ≤ c

namespace Bd
variable {x y : Fin n → ℝ} {S S' : Multiset (Fin n)} {c d : ℝ}

protected theorem zero (S : Multiset (Fin n)) : Bd 0 S 0 := by simp [Bd, nsq]

protected theorem single (i : Fin n) : Bd (Pi.single i 1) {i} 1 := by simp +contextual [Bd]

protected theorem mono (h : Bd x S c) (hc : c ≤ d) : Bd x S d := fun hS => ⟨(h hS).1, (h hS).2.trans hc⟩

protected theorem smul (h : Bd x S c) (a : ℝ) : Bd (a • x) S (a ^ 2 * c) := fun hS =>
  ⟨fun i hi => by simp [(h hS).1 i hi], by grw [← (h hS).2]; /-> ⊢ nsq (a • x) ≤ a ^ 2 * nsq x -/ simp [nsq, mul_pow, mul_sum]⟩

protected theorem add (hx : Bd x S c) (hy : Bd y S' d) : Bd (x + y) (S + S') (c + d) := fun h => by
  --> ⊢ (∀ i ∉ S + S', (x + y) i = 0) ∧ nsq (x + y) ≤ c + d
  obtain ⟨h1, h2, h3⟩ := Multiset.nodup_add.1 h
  --> h1 : S.Nodup;  h2 : S'.Nodup;  h3 : Disjoint S S'
  refine ⟨by simp +contextual [(hx h1).1, (hy h2).1], ?_⟩
  --> ⊢ nsq (x + y) ≤ c + d
  grw [← (hx h1).2, ← (hy h2).2, nsq, nsq, nsq, ← sum_add_distrib]
  --> ⊢ ∑ i, (x + y) i ^ 2 ≤ ∑ x_1, (x x_1 ^ 2 + y x_1 ^ 2)
  refine sum_le_sum fun i _ => ?_
  --> i : Fin n;  x✝ : i ∈ univ  ⊢ (x + y) i ^ 2 ≤ x i ^ 2 + y i ^ 2
  by_cases hi : i ∈ S
  --> hi : i ∈ S
  · simp [(hy h2).1 i (Multiset.disjoint_left.1 h3 hi)]
  --> hi : i ∉ S
  · simp [(hx h1).1 i hi]

protected theorem sum {ι : Type} (s : Finset ι) {x : ι → Fin n → ℝ} {S : ι → Multiset (Fin n)} {c : ι → ℝ}
    (h : ∀ k, Bd (x k) (S k) (c k)) : Bd (∑ k ∈ s, x k) (∑ k ∈ s, S k) (∑ k ∈ s, c k) := by
  induction s using Finset.cons_induction with
  --> ⊢ Bd (∑ k ∈ ∅, x k) (∑ k ∈ ∅, S k) (∑ k ∈ ∅, c k)
  | empty => exact .zero _
  --> k : ι;  h✝ : k ∉ s;  ih : Bd (∑ k ∈ s, x k) (∑ k ∈ s, S k) (∑ k ∈ s, c k)
  --> ⊢ Bd (∑ k ∈ cons k s h✝, x k) (∑ k ∈ cons k s h✝, S k) (∑ k ∈ cons k s h✝, c k)
  | cons k s _ ih => simpa only [sum_cons] using (h k).add ih

end Bd

structure Par where
  Δ : ℕ
  (θ K c : NNReal)
  c_eq : (1 : ℝ) + c * θ = c

variable (P : Par)

theorem Par.θ_lt : (P.θ : ℝ) < 1 := by nlinarith [P.c_eq, P.c.coe_nonneg]

abbrev Par.M : ℝ := 2 * P.c * P.K

structure Wt (G : Edges n) (ρ : Fin (2 * n) → ℝ) : Prop extends Subcrit G ρ P.Δ P.θ P.K

/-- All the Bethe Hessians of `G` have approximate inverses with the right diagonal and edge entries. -/
def Approx (G : Edges n) (δ : ℝ) : Prop :=
  ∃ bad : Finset (HE n), #bad ≤ δ * n ∧ ∀ ρ, Wt P G ρ → ∀ h ∉ bad, ∃ x, nsq x ≤ P.M ∧
    nsq (hess G ρ *ᵥ x - Pi.single (vtx G h) 1) ≤ δ ∧ x (vtx G h) = 1 ∧ x (vtx G (rev h)) = -ρ h.1

namespace Wt
variable {P} {G : Edges n} {ρ : Fin (2 * n) → ℝ} (w : Wt P G ρ)
include w

theorem le_one (e) : ρ e ≤ 1 := (w.le e).trans P.θ_lt.le

theorem sq_le_θ (e) : ρ e ^ 2 ≤ P.θ := (sq_le (w.nonneg e) (w.le_one e)).trans (w.le e)

theorem pos (e) : 0 < 1 - ρ e ^ 2 := sub_pos.2 ((w.sq_le_θ e).trans_lt P.θ_lt)

theorem inv_le_c (e) : (1 - ρ e ^ 2 : ℝ)⁻¹ ≤ P.c := by
  grw [inv_le_iff_one_le_mul₀ (w.pos e), w.sq_le_θ]
  --> ⊢ 1 ≤ ↑P.c * (1 - ↑P.θ)
  linarith [P.c_eq]

def U : HE n → ℝ := w.lyap.choose

theorem one_le_U (h) : 1 ≤ w.U h := (w.lyap.choose_spec.1 h).1

theorem U_le (h) : w.U h ≤ P.K := (w.lyap.choose_spec.1 h).2

theorem sum_U (h) : ∑ h' ∈ sib G h, ρ h'.1 ^ 2 * w.U (rev h') ≤ P.θ * w.U h := w.lyap.choose_spec.2 h

theorem sum_sib (h) : ∑ h' ∈ sib G h, ρ h'.1 ^ 2 ≤ P.K := by
  grw [← one_mul (P.K : ℝ), ← P.θ_lt, ← w.U_le h, ← w.sum_U]
  --> ⊢ ∑ h' ∈ sib G h, ρ h'.1 ^ 2 ≤ ∑ h' ∈ sib G h, ρ h'.1 ^ 2 * w.U (rev h')
  exact sum_le_sum fun _ _ => le_mul_of_one_le_right (sq_nonneg _) (w.one_le_U _)

section
variable {x : HE n → Fin n → ℝ} {r : ℕ} {c : ℝ} (hx : ∀ h, Bd (x h) (cav G r h) (c * w.U h)) (hc : 0 ≤ c) (h : HE n)
include hx hc

theorem bd_sib :
    Bd (∑ h' ∈ sib G h, (-ρ h'.1) • x (rev h')) (∑ h' ∈ sib G h, cav G r (rev h')) (c * (P.θ * w.U h)) := by
  refine (Bd.sum _ fun h' => (hx _).smul _).mono ?_
  --> ⊢ ∑ k ∈ sib G h, (-ρ k.1) ^ 2 * (c * w.U (rev k)) ≤ c * (↑P.θ * w.U h)
  grw [← w.sum_U, mul_sum]
  --> ⊢ ∑ k ∈ sib G h, (-ρ k.1) ^ 2 * (c * w.U (rev k)) ≤ ∑ i ∈ sib G h, c * (ρ i.1 ^ 2 * w.U (rev i))
  exact sum_le_sum fun _ _ => le_of_eq (by ring)

theorem bd_edge : Bd (x h + (-ρ h.1) • x (rev h)) (cav G r h + cav G r (rev h)) (2 * c * P.K) := by
  refine ((hx h).add ((hx _).smul _)).mono ?_
  --> ⊢ c * w.U h + (-ρ h.1) ^ 2 * (c * w.U (rev h)) ≤ 2 * c * ↑P.K
  grw [w.U_le, w.U_le, neg_sq, w.sq_le_θ, P.θ_lt]
  --> ⊢ c * ↑P.K + 1 * (c * ↑P.K) ≤ 2 * c * ↑P.K
  linarith

end

theorem bd_walk (r h) : Bd (walk G ρ r h) (cav G (r + 1) h) (P.c * w.U h) := by
  induction r generalizing h with
  --> ⊢ Bd (walk G ρ 0 h) (cav G (0 + 1) h) (↑P.c * w.U h)
  | zero => exact (Bd.zero _).mono (by have := w.one_le_U h; /-> this : 1 ≤ w.U h  ⊢ 0 ≤ ↑P.c * w.U h -/ positivity)
  | succ r ih =>
    --> ih : ∀ (h : HE n), Bd (walk G ρ r h) (cav G (r + 1) h) (↑P.c * w.U h)
    --> ⊢ Bd (walk G ρ (r + 1) h) (cav G (r + 1 + 1) h) (↑P.c * w.U h)
    rw [cav, ← Multiset.singleton_add]
    --> ⊢ Bd (walk G ρ (r + 1) h) ({vtx G h} + ∑ h' ∈ sib G h, cav G (r + 1) (rev h')) (↑P.c * w.U h)
    refine ((Bd.single _).add (w.bd_sib ih P.c.2 h)).mono ?_
    --> ⊢ 1 + ↑P.c * (↑P.θ * w.U h) ≤ ↑P.c * w.U h
    linear_combination w.one_le_U h + w.U h * P.c_eq

theorem walk_self {r h} (hS : (cav G (r + 2) h).Nodup) : walk G ρ (r + 1) h (vtx G h) = 1 := by
  rw [cav, Multiset.nodup_cons] at hS
  --> hS : vtx G h ∉ ∑ h' ∈ sib G h, cav G (r + 1) (rev h') ∧ (∑ h' ∈ sib G h, cav G (r + 1) (rev h')).Nodup
  rw [walk, Pi.add_apply, (w.bd_sib (w.bd_walk r) P.c.2 h hS.2).1 _ hS.1]
  --> ⊢ Pi.single (vtx G h) 1 (vtx G h) + 0 = 1
  simp

theorem bd_res_one (h) : Bd (res G ρ 1 h) (cav G 2 h) ((P.K * P.c) ^ 2 + P.K * P.c ^ 2) := by
  have e : res G ρ 1 h = (∑ h' ∈ sib G h, ρ h'.1 ^ 2 * (1 - ρ h'.1 ^ 2)⁻¹) • Pi.single (vtx G h) 1 +
      ∑ h' ∈ sib G h, (ρ h'.1 * (1 - ρ h'.1 ^ 2)⁻¹) • Pi.single (vtx G (rev h')) 1 := by
    rw [res_succ w.pos, sum_smul, ← sum_add_distrib]
    --> ⊢ ∑ h' ∈ sib G h, -ρ h'.1 • res G ρ 0 (rev h') = ∑ x ∈ sib G h, ((ρ x.1 ^ 2 * (1 - ρ x.1 ^ 2)⁻¹) • Pi.single (vtx G h) 1 + (ρ x.1 * (1 - ρ x.1 ^ 2)⁻¹) • Pi.single (vtx G (rev x)) 1)
    refine sum_congr rfl fun h' hh => ?_
    --> h' : HE n;  hh : h' ∈ sib G h
    --> ⊢ -ρ h'.1 • res G ρ 0 (rev h') = (ρ h'.1 ^ 2 * (1 - ρ h'.1 ^ 2)⁻¹) • Pi.single (vtx G h) 1 + (ρ h'.1 * (1 - ρ h'.1 ^ 2)⁻¹) • Pi.single (vtx G (rev h')) 1
    simp only [res, walk, src, mulVec_zero, rev_rev, rev_fst, (mem_sib.1 hh).2]
    --> ⊢ -ρ h'.1 • (0 - (1 - ρ h'.1 ^ 2)⁻¹ • (Pi.single (vtx G (rev h')) 1 + ρ h'.1 • Pi.single (vtx G h) 1)) = …
    module
  rw [e, show cav G 2 h = {vtx G h} + ∑ h' ∈ sib G h, {vtx G (rev h')} by simp [cav]]
  --> ⊢ Bd ((∑ h' ∈ sib G h, ρ h'.1 ^ 2 * (1 - ρ h'.1 ^ 2)⁻¹) • Pi.single (vtx G h) 1 + ∑ h' ∈ sib G h, (ρ h'.1 * (1 - ρ h'.1 ^ 2)⁻¹) • Pi.single (vtx G (rev h')) 1) ({vtx G h} + ∑ h' ∈ sib G h, {vtx G (rev h')}) …
  refine (((Bd.single _).smul _).add (Bd.sum _ fun h' => (Bd.single _).smul _)).mono ?_
  --> ⊢ … ^ 2 * 1 + ∑ k ∈ sib G h, (ρ k.1 * (1 - ρ k.1 ^ 2)⁻¹) ^ 2 * 1 ≤ (↑P.K * ↑P.c) ^ 2 + ↑P.K * ↑P.c ^ 2
  have := fun e => (inv_pos.2 (w.pos e)).le
  --> this : ∀ (e : Fin (2 * n)), 0 ≤ (1 - ρ e ^ 2)⁻¹
  grw [← w.sum_sib h, sum_mul, sum_mul]
  --> ⊢ … ≤ (∑ i ∈ sib G h, ρ i.1 ^ 2 * ↑P.c) ^ 2 + ∑ i ∈ sib G h, ρ i.1 ^ 2 * ↑P.c ^ 2
  simp only [mul_one, mul_pow]
  --> ⊢ … + ∑ x ∈ sib G h, ρ x.1 ^ 2 * (1 - ρ x.1 ^ 2)⁻¹ ^ 2 ≤ …
  gcongr
  --> ⊢ 0 ≤ ∑ h' ∈ sib G h, ρ h'.1 ^ 2 * (1 - ρ h'.1 ^ 2)⁻¹
  exacts [sum_nonneg fun _ _ => mul_nonneg (sq_nonneg _) (this _), w.inv_le_c _, this _, w.inv_le_c _]

theorem bd_res (r h) :
    Bd (res G ρ (r + 1) h) (cav G (r + 2) h) (((P.K * P.c) ^ 2 + P.K * P.c ^ 2) * P.θ ^ r * w.U h) := by
  induction r generalizing h with
  --> ⊢ Bd (res G ρ (0 + 1) h) (cav G (0 + 2) h) (((↑P.K * ↑P.c) ^ 2 + ↑P.K * ↑P.c ^ 2) * ↑P.θ ^ 0 * w.U h)
  | zero => exact (w.bd_res_one h).mono (by grw [← w.one_le_U]; /-> ⊢ (↑P.K * ↑P.c) ^ 2 + ↑P.K * ↑P.c ^ 2 ≤ ((↑P.K * ↑P.c) ^ 2 + ↑P.K * ↑P.c ^ 2) * ↑P.θ ^ 0 * 1 -/ simp)
  | succ r ih =>
    --> ih : ∀ (h : HE n), Bd (res G ρ (r + 1) h) (cav G (r + 2) h) (((↑P.K * ↑P.c) ^ 2 + ↑P.K * ↑P.c ^ 2) * ↑P.θ ^ r * w.U h)
    --> ⊢ Bd (res G ρ (r + 1 + 1) h) (cav G (r + 1 + 2) h) (… * ↑P.θ ^ (r + 1) * w.U h)
    rw [cav, ← Multiset.singleton_add, ← zero_add (res _ _ _ _), res_succ w.pos]
    --> ⊢ Bd (0 + ∑ h' ∈ sib G h, -ρ h'.1 • res G ρ (r + 1) (rev h')) ({vtx G h} + ∑ h' ∈ sib G h, cav G (r + 2) (rev h')) …
    exact ((Bd.zero _).add (w.bd_sib ih (by positivity) h)).mono (le_of_eq (by ring))

end Wt

theorem exists_approx {δ : ℝ} (hδ : 0 < δ) :
    ∃ L, ∀ n (G : Edges n), (#(nonTree G L) : ℝ) ≤ δ * n → Approx P G δ := by
  obtain ⟨r, hr⟩ := (((((tendsto_pow_atTop_nhds_zero_of_lt_one P.θ.coe_nonneg P.θ_lt).const_mul
    ((P.K * P.c) ^ 2 + P.K * P.c ^ 2 : ℝ)).const_mul 2).mul_const (P.K : ℝ)).eventually_le_const
    (u := δ) (by simpa)).exists
  --> r : ℕ;  hr : 2 * (((↑P.K * ↑P.c) ^ 2 + ↑P.K * ↑P.c ^ 2) * ↑P.θ ^ r) * ↑P.K ≤ δ
  refine ⟨r + 2, fun n G hG => ⟨_, hG, fun ρ w h hh => ?_⟩⟩
  --> n : ℕ;  G : Edges n;  hG : ↑(#(nonTree G (r + 2))) ≤ δ * ↑n;  ρ : Fin (2 * n) → ℝ;  w : Wt P G ρ
  --> h : HE n;  hh : h ∉ nonTree G (r + 2)
  --> ⊢ ∃ x, nsq x ≤ P.M ∧ nsq (hess G ρ *ᵥ x - Pi.single (vtx G h) 1) ≤ δ ∧ x (vtx G h) = 1 ∧ x (vtx G (rev h)) = -ρ h.1
  simp only [nonTree, mem_filter, mem_univ, true_and, not_not] at hh
  --> hh : (cav G (r + 2) h + cav G (r + 2) (rev h)).Nodup
  obtain ⟨h1, h2, h3⟩ := Multiset.nodup_add.1 hh
  --> h1 : (cav G (r + 2) h).Nodup;  h2 : (cav G (r + 2) (rev h)).Nodup
  --> h3 : Disjoint (cav G (r + 2) h) (cav G (r + 2) (rev h))
  refine ⟨_, (w.bd_edge (w.bd_walk (r + 1)) P.c.2 h hh).2, ?_, ?_, ?_⟩
  --> ⊢ nsq (hess G ρ *ᵥ (walk G ρ (r + 1) h + -ρ h.1 • walk G ρ (r + 1) (rev h)) - Pi.single (vtx G h) 1) ≤ δ
  · refine le_trans (congrArg nsq ?_).le ((w.bd_edge (w.bd_res r) (by positivity) h hh).2.trans hr)
    --> ⊢ … - Pi.single (vtx G h) 1 = res G ρ (r + 1) h + -ρ h.1 • res G ρ (r + 1) (rev h)
    rw [res, res, src_eq w.pos h, mulVec_add, mulVec_smul]
    --> ⊢ hess G ρ *ᵥ walk G ρ (r + 1) h + -ρ h.1 • hess G ρ *ᵥ walk G ρ (r + 1) (rev h) - Pi.single (vtx G h) 1 = hess G ρ *ᵥ walk G ρ (r + 1) h - (Pi.single (vtx G h) 1 + ρ h.1 • src G ρ (rev h)) + -ρ h.1 • (hess G ρ *ᵥ walk G ρ (r + 1) (rev h) - src G ρ (rev h))
    module
  --> ⊢ (walk G ρ (r + 1) h + -ρ h.1 • walk G ρ (r + 1) (rev h)) (vtx G h) = 1
  · simp [w.walk_self h1, (w.bd_walk _ _ h2).1 _ (Multiset.disjoint_left.1 h3 (Multiset.mem_cons_self _ _))]
  --> ⊢ (walk G ρ (r + 1) h + -ρ h.1 • walk G ρ (r + 1) (rev h)) (vtx G (rev h)) = -ρ h.1
  · simp [w.walk_self h2, (w.bd_walk _ _ h1).1 _ (Multiset.disjoint_right.1 h3 (Multiset.mem_cons_self _ _))]

end MC.Cov

end
end

section -- Cov.Main


/-! `CovStmt`. Turning the weights on in small steps shows first that the Bethe Hessian has few negative
eigenvalues, so that its regularised inverse has the right entries, and then that it has the right determinant. -/

noncomputable section
namespace MC.Cov
open Finset Matrix Problem

namespace Par
variable (P : Par)

abbrev lip : ℝ := 2 * P.c ^ 2
abbrev opNorm : ℝ := 3 * P.lip * P.Δ
abbrev negC : ℝ := 2 * P.opNorm ^ 2 * P.M + 4
abbrev defectC : ℝ := 2 * P.M + 4 + P.opNorm ^ 2 * P.negC
abbrev errC : ℝ := 2 * P.Δ * P.defectC + 8 * (P.M + 2) + 4

end Par

variable {n N : ℕ} {P : Par} {G : Edges n} {ρ σ σ' : Fin (2 * n) → ℝ} {δ κ s : ℝ}

section
variable (G ρ)

def eig : Eig (hess G ρ) := .of (hess_herm G ρ)

def err (C : Mat n) : ℝ := ∑ h, (|C (vtx G h) (vtx G h) - 1| + |C (vtx G h) (vtx G (rev h)) + ρ h.1|)

def pot (C : Mat n) : ℝ := ∑ h : HE n, Real.log (1 - ρ h.1 ^ 2) / 2 - lag C (hess G ρ)

end

@[simp] theorem eig_zero (a) : (eig G 0).l a = 1 := by
  rw [← Eig.l_eq, hess_quad, nsq, Eig.sum_row]
  --> ⊢ 1 + ∑ h, term (0 h.1) ((eig G 0).u a (vtx G h) ^ 2) ((eig G 0).u a (vtx G h) * (eig G 0).u a (vtx G (rev h))) = 1
  simp [term]

theorem unit_fraction (hN : N * s = 1) : 0 < s ∧ s ≤ 1 :=
  ⟨pos_of_mul_pos_right (hN ▸ one_pos) N.cast_nonneg, eq_inv_of_mul_eq_one_right hN ▸ Nat.cast_inv_le_one N⟩

theorem sum_HE_const (c : ℝ) : ∑ _h : HE n, c = 4 * n * c := by
  simp only [sum_const, card_univ, Fintype.card_prod, Fintype.card_fin, Fintype.card_bool]
  --> ⊢ (2 * n * 2) • c = 4 * ↑n * c
  ring

namespace Wt
variable (w : Wt P G ρ)
include w

theorem scale {t : ℝ} (h0 : 0 ≤ t) (h1 : t ≤ 1) : Wt P G (t • ρ) := by
  have a (e) : 0 ≤ (t • ρ) e := mul_nonneg h0 (w.nonneg e)
  have b (e) : (t • ρ) e ≤ ρ e := mul_le_of_le_one_left (w.nonneg e) h1
  refine ⟨a, fun e => (b e).trans (w.le e), fun h hh => w.deg h (right_ne_zero_of_mul hh), w.U,
    fun h => ⟨w.one_le_U h, w.U_le h⟩, fun h => le_trans ?_ (w.sum_U h)⟩
  --> h : HE n
  --> ⊢ ∑ h' ∈ sib G h, (t • ρ) h'.1 ^ 2 * w.U (rev h') ≤ ∑ h' ∈ sib G h, ρ h'.1 ^ 2 * w.U (rev h')
  gcongr
  --> h' : HE n;  a✝ : h' ∈ sib G h  ⊢ 0 ≤ w.U (rev h')
  exacts [zero_le_one.trans (w.one_le_U _), a _, b _]

theorem homotopy (hN : N * s = 1) (f : (Fin (2 * n) → ℝ) → ℝ) {d : ℝ} (h0 : f 0 ≤ 0)
    (step : ∀ σ σ', Wt P G σ → Wt P G σ' → (∀ e, |σ' e - σ e| = s * ρ e) → f σ' ≤ f σ + s * d) : f ρ ≤ d := by
  have hs := (unit_fraction hN).1
  --> hs : 0 < s
  have wk {k : ℕ} (hk : k ≤ N) : Wt P G ((k * s) • ρ) := w.scale (by positivity) (by grw [hk, hN])
  suffices ∀ k ≤ N, f ((k * s) • ρ) ≤ k * s * d by simpa [hN] using this N le_rfl
  intro k hk
  --> k : ℕ;  hk : k ≤ N
  induction k with
  --> hk : 0 ≤ N  ⊢ f ((↑0 * s) • ρ) ≤ ↑0 * s * d
  | zero => simpa
  | succ k ih =>
    --> ih : k ≤ N → f ((↑k * s) • ρ) ≤ ↑k * s * d;  hk : k + 1 ≤ N
    --> ⊢ f ((↑(k + 1) * s) • ρ) ≤ ↑(k + 1) * s * d
    have hk' : k ≤ N := by omega
    refine (step _ _ (wk hk') (wk hk) fun e => ?_).trans (by push_cast; /-> ⊢ f ((↑k * s) • ρ) + s * d ≤ (↑k + 1) * s * d -/ linarith [ih hk'])
    --> e : Fin (2 * n)  ⊢ |((↑(k + 1) * s) • ρ) e - ((↑k * s) • ρ) e| = s * ρ e
    simp [add_mul, mul_nonneg hs.le (w.nonneg e), abs_of_nonneg]

theorem term_lip (w' : Wt P G σ) (e) (p q : ℝ) :
    |term (σ e) p q - term (ρ e) p q| ≤ P.lip * |σ e - ρ e| * (|p| + |q|) := by
  have h := w.pos e
  --> h : 0 < 1 - ρ e ^ 2
  have h' := w'.pos e
  --> h' : 0 < 1 - σ e ^ 2
  have a (r : ℝ) (h0 : 0 ≤ r) (h1 : r ≤ 1) : |r| ≤ 1 := by rwa [abs_of_nonneg h0]
  rw [show term (σ e) p q - term (ρ e) p q =
    (σ e - ρ e) * ((ρ e + σ e) * p + (1 + ρ e * σ e) * q) * (1 - ρ e ^ 2)⁻¹ * (1 - σ e ^ 2)⁻¹ by
      unfold term; field_simp; /-> ⊢ σ e * (σ e * p + q) * (1 - ρ e ^ 2) - (1 - σ e ^ 2) * ρ e * (p * ρ e + q) = (σ e - ρ e) * (p * (ρ e + σ e) + q * (1 + σ e * ρ e)) -/ ring]
  --> ⊢ |(σ e - ρ e) * ((ρ e + σ e) * p + (1 + ρ e * σ e) * q) * (1 - ρ e ^ 2)⁻¹ * (1 - σ e ^ 2)⁻¹| ≤ P.lip * |σ e - ρ e| * (|p| + |q|)
  simp only [abs_mul, abs_inv, abs_of_pos h, abs_of_pos h']
  --> ⊢ |σ e - ρ e| * |(ρ e + σ e) * p + (1 + ρ e * σ e) * q| * (1 - ρ e ^ 2)⁻¹ * (1 - σ e ^ 2)⁻¹ ≤ P.lip * |σ e - ρ e| * (|p| + |q|)
  grw [w.inv_le_c, w'.inv_le_c, abs_add_le, abs_mul, abs_mul, abs_add_le, abs_add_le, abs_mul, abs_one,
    a _ (w.nonneg e) (w.le_one e), a _ (w'.nonneg e) (w'.le_one e)]
  --> ⊢ |σ e - ρ e| * ((1 + 1) * |p| + (1 + 1 * 1) * |q|) * ↑P.c * ↑P.c ≤ P.lip * |σ e - ρ e| * (|p| + |q|)
  exact le_of_eq (by ring)

/-- Only vertices of degree at most `Δ` carry weight. -/
theorem sum_le_deg {g : HE n → ℝ} (f : Fin n → ℝ) (hf : ∀ i, 0 ≤ f i) (hg : ∀ h, g h ≤ f (vtx G h))
    (h0 : ∀ h, (∀ h' ∈ inc G (vtx G h), ρ h'.1 = 0) → g h = 0) : ∑ h, g h ≤ P.Δ * ∑ i, f i := by
  rw [← sum_sum_inc G, mul_sum]
  --> ⊢ ∑ i, ∑ h ∈ inc G i, g h ≤ ∑ i, ↑P.Δ * f i
  refine sum_le_sum fun i _ => ?_
  --> i : Fin n;  x✝ : i ∈ univ  ⊢ ∑ h ∈ inc G i, g h ≤ ↑P.Δ * f i
  have := hf i
  --> this : 0 ≤ f i
  by_cases! hi : ∀ h ∈ inc G i, ρ h.1 = 0
  --> hi : ∀ h ∈ inc G i, ρ h.1 = 0
  · rw [sum_eq_zero fun h hh => h0 h (by rwa [mem_inc.1 hh])]
    --> ⊢ 0 ≤ ↑P.Δ * f i
    positivity
  --> hi : ∃ h ∈ inc G i, ρ h.1 ≠ 0
  · obtain ⟨h, hh, hρ⟩ := hi
    --> h : HE n;  hh : h ∈ inc G i;  hρ : ρ h.1 ≠ 0
    grw [← w.deg h hρ, mem_inc.1 hh, ← nsmul_eq_mul]
    --> ⊢ ∑ h ∈ inc G i, g h ≤ #(inc G i) • f i
    exact sum_le_card_nsmul _ _ _ fun h hh => mem_inc.1 hh ▸ hg h

theorem quad_lip (v : Wt P G σ) (v' : Wt P G σ') (hs : 0 ≤ s) (h : ∀ e, |σ' e - σ e| = s * ρ e) (x) :
    |x ⬝ᵥ hess G σ' *ᵥ x - x ⬝ᵥ hess G σ *ᵥ x| ≤ s * P.opNorm * nsq x := by
  have key : ∑ h, ρ h.1 * x (vtx G h) ^ 2 ≤ P.Δ * nsq x := w.sum_le_deg (x · ^ 2) (fun _ => sq_nonneg _)
    (fun _ => mul_le_of_le_one_left (sq_nonneg _) (w.le_one _)) fun h hh => by simp [hh h]
  rw [hess_quad, hess_quad, add_sub_add_left_eq_sub, ← sum_sub_distrib]
  --> ⊢ |∑ x_1, (term (σ' x_1.1) (x (vtx G x_1) ^ 2) (x (vtx G x_1) * x (vtx G (rev x_1))) - term (σ x_1.1) (x (vtx G x_1) ^ 2) (x (vtx G x_1) * x (vtx G (rev x_1))))| ≤ s * P.opNorm * nsq x
  calc _ ≤ ∑ h, P.lip * s * (2 * (ρ h.1 * x (vtx G h) ^ 2) + ρ (rev h).1 * x (vtx G (rev h)) ^ 2) := by
        refine (abs_sum_le_sum_abs _ _).trans (sum_le_sum fun k _ => ?_)
        --> k : HE n;  x✝ : k ∈ univ
        --> ⊢ |term (σ' k.1) (x (vtx G k) ^ 2) (x (vtx G k) * x (vtx G (rev k))) - term (σ k.1) (x (vtx G k) ^ 2) (x (vtx G k) * x (vtx G (rev k)))| ≤ P.lip * s * (2 * (ρ k.1 * x (vtx G k) ^ 2) + ρ (rev k).1 * x (vtx G (rev k)) ^ 2)
        grw [v.term_lip v', abs_mul_le_amgm one_pos, h, abs_sq, rev_fst]
        --> ⊢ P.lip * (s * ρ k.1) * (x (vtx G k) ^ 2 + (x (vtx G k) ^ 2 / 1 + 1 * x (vtx G (rev k)) ^ 2)) ≤ P.lip * s * (2 * (ρ k.1 * x (vtx G k) ^ 2) + ρ k.1 * x (vtx G (rev k)) ^ 2)
        exact le_of_eq (by ring)
    _ ≤ _ := by
        rw [← mul_sum, sum_add_distrib, ← mul_sum, sum_rev fun h => ρ h.1 * x (vtx G h) ^ 2]
        --> ⊢ P.lip * s * (2 * ∑ i, ρ i.1 * x (vtx G i) ^ 2 + ∑ h, ρ h.1 * x (vtx G h) ^ 2) ≤ s * P.opNorm * nsq x
        grw [key]
        --> ⊢ P.lip * s * (2 * (↑P.Δ * nsq x) + ↑P.Δ * nsq x) ≤ s * P.opNorm * nsq x
        exact le_of_eq (by ring)

theorem abs_l_le (a) : |(eig G ρ).l a - 1| ≤ P.opNorm := by
  have := w.quad_lip (w.scale le_rfl zero_le_one) w zero_le_one (by simpa using w.nonneg) ((eig G ρ).u a)
  --> this : |(eig G ρ).u a ⬝ᵥ hess G ρ *ᵥ (eig G ρ).u a - (eig G ρ).u a ⬝ᵥ hess G (0 • ρ) *ᵥ (eig G ρ).u a| ≤ 1 * P.opNorm * nsq ((eig G ρ).u a)
  rw [Eig.l_eq, hess_quad, nsq, Eig.sum_row] at this
  --> this : |(eig G ρ).l a - (1 + ∑ h, term ((0 • ρ) h.1) ((eig G ρ).u a (vtx G h) ^ 2) ((eig G ρ).u a (vtx G h) * (eig G ρ).u a (vtx G (rev h))))| ≤ 1 * P.opNorm * 1
  simpa [term] using this

theorem small_le (hG : Approx P G δ) (hδ : 0 ≤ δ) (γ : ℝ) : ((eig G ρ).small γ : ℝ) ≤ (2 * γ ^ 2 * P.M + 4 * δ) * n := by
  obtain ⟨bad, hb, hx⟩ := hG
  --> bad : Finset (HE n);  hb : ↑(#bad) ≤ δ * ↑n
  --> hx : ∀ (ρ : Fin (2 * n) → ℝ), Wt P G ρ → ∀ h ∉ bad, ∃ x, nsq x ≤ P.M ∧ nsq (hess G ρ *ᵥ x - Pi.single (vtx G h) 1) ≤ δ ∧ x (vtx G h) = 1 ∧ x (vtx G (rev h)) = -ρ h.1
  have col (j : Fin n) : ∃ x, 2 * (γ ^ 2 * nsq x + nsq (hess G ρ *ᵥ x - Pi.single j 1)) ≤
      2 * (γ ^ 2 * P.M + δ + #{h ∈ bad | vtx G h = j}) := by
    by_cases! hj : ∀ h, vtx G h ≠ j
    --> hj : ∀ (h : HE n), vtx G h ≠ j
    · have h : HE n := (⟨j, by omega⟩, true)
      have hM : 1 ≤ P.M := by
        grw [Par.M, ← w.U_le h, ← w.one_le_U h, ← P.c_eq, ← P.θ.coe_nonneg]
        --> ⊢ 1 ≤ 2 * (1 + ↑P.c * 0) * 1
        simp
      refine ⟨Pi.single j 1, ?_⟩
      --> ⊢ 2 * (γ ^ 2 * nsq (Pi.single j 1) + nsq (hess G ρ *ᵥ Pi.single j 1 - Pi.single j 1)) ≤ …
      grw [← hM, ← hδ, hess_single, nsq_single]
      --> ⊢ 2 * (γ ^ 2 * 1 + nsq (Pi.single j 1 + ∑ h ∈ inc G j, ρ h.1 • src G ρ (rev h) - Pi.single j 1)) ≤ 2 * (γ ^ 2 * 1 + 0 + ↑(#({h ∈ bad | vtx G h = j})))
      simp [inc, hj, nsq]
    --> hj : ∃ h, vtx G h = j
    obtain ⟨h, rfl⟩ := hj
    --> h : HE n
    --> ⊢ ∃ x, 2 * (γ ^ 2 * nsq x + nsq (hess G ρ *ᵥ x - Pi.single (vtx G h) 1)) ≤ 2 * (γ ^ 2 * P.M + δ + ↑(#({h_1 ∈ bad | vtx G h_1 = vtx G h})))
    by_cases hh : h ∈ bad
    --> hh : h ∈ bad
    · refine ⟨0, ?_⟩
      --> ⊢ 2 * (γ ^ 2 * nsq 0 + nsq (hess G ρ *ᵥ 0 - Pi.single (vtx G h) 1)) ≤ …
      grw [← show 1 ≤ #{h' ∈ bad | vtx G h' = vtx G h} from card_pos.2 ⟨h, by simpa⟩,
        ← show 0 ≤ γ ^ 2 * P.M + δ by positivity]
      --> ⊢ 2 * (γ ^ 2 * nsq 0 + nsq (hess G ρ *ᵥ 0 - Pi.single (vtx G h) 1)) ≤ 2 * (0 + ↑1)
      simp [nsq, Pi.single_apply]
    --> hh : h ∉ bad
    · obtain ⟨x, h1, h2, -⟩ := hx ρ w h hh
      --> x : Fin n → ℝ;  h1 : nsq x ≤ P.M;  h2 : nsq (hess G ρ *ᵥ x - Pi.single (vtx G h) 1) ≤ δ
      exact ⟨x, by grw [h1, h2]; /-> ⊢ 2 * (γ ^ 2 * P.M + δ) ≤ 2 * (γ ^ 2 * P.M + δ + ↑(#({h_1 ∈ bad | vtx G h_1 = vtx G h}))) -/ simp⟩
  choose X hX using col
  --> X : Fin n → Fin n → ℝ
  --> hX : ∀ (j : Fin n), 2 * (γ ^ 2 * nsq (X j) + nsq (hess G ρ *ᵥ X j - Pi.single j 1)) ≤ 2 * (γ ^ 2 * P.M + δ + ↑(#({h ∈ bad | vtx G h = j})))
  grw [(eig G ρ).small_le γ X, sum_le_sum fun j _ => hX j]
  --> ⊢ ∑ i, 2 * (γ ^ 2 * P.M + δ + ↑(#({h ∈ bad | vtx G h = i}))) ≤ (2 * γ ^ 2 * P.M + 4 * δ) * ↑n
  rw [← mul_sum, sum_add_distrib, ← Nat.cast_sum, ← card_eq_sum_card_fiberwise (by simp), sum_const, card_fin,
    nsmul_eq_mul]
  --> ⊢ 2 * (↑n * (γ ^ 2 * P.M + δ) + ↑(#bad)) ≤ (2 * γ ^ 2 * P.M + 4 * δ) * ↑n
  linarith

theorem neg_le (hN : N * s = 1) (hG : Approx P G (s ^ 2)) : (eig G ρ).neg ≤ s * P.negC * n := by
  refine w.homotopy hN (fun ρ => (eig G ρ).neg) (by simp [Eig.neg]) fun σ σ' v v' h => ?_
  --> σ σ' : Fin (2 * n) → ℝ;  v : Wt P G σ;  v' : Wt P G σ'
  --> h : ∀ (e : Fin (2 * n)), |σ' e - σ e| = s * ρ e
  --> ⊢ ↑(eig G σ').neg ≤ ↑(eig G σ).neg + s * (s * P.negC * ↑n)
  have hs := (unit_fraction hN).1.le
  --> hs : 0 ≤ s
  grw [(eig G σ).neg_le (eig G σ') (σ := s * P.opNorm) fun x => by linarith [(abs_le.1 (w.quad_lip v v' hs h x)).1],
    Nat.cast_add, v'.small_le hG (sq_nonneg _)]
  --> ⊢ ↑(eig G σ).neg + (2 * (s * P.opNorm) ^ 2 * P.M + 4 * s ^ 2) * ↑n ≤ ↑(eig G σ).neg + s * (s * P.negC * ↑n)
  exact le_of_eq (by ring)

theorem pot_lip (w' : Wt P G σ) (hs : ∀ e, |σ e - ρ e| ≤ s) (C : Mat n) :
    pot G σ C ≤ pot G ρ C + P.lip * s * (err G ρ C + 4 * n * s) := by
  have key (e) (p q : ℝ) : Real.log (1 - σ e ^ 2) / 2 + term (σ e) p q ≤
      Real.log (1 - ρ e ^ 2) / 2 + term (ρ e) p q + P.lip * s * (|p - 1| + |q + ρ e| + s) := by
    have a := w.pos e
    --> a : 0 < 1 - ρ e ^ 2
    have b := w'.pos e
    --> b : 0 < 1 - σ e ^ 2
    have := (abs_nonneg _).trans (hs e)
    --> this : 0 ≤ s
    have h1 := le_of_abs_le (w.term_lip w' e (p - 1) (q + ρ e + (σ e - ρ e)))
    --> h1 : term (σ e) (p - 1) (q + ρ e + (σ e - ρ e)) - term (ρ e) (p - 1) (q + ρ e + (σ e - ρ e)) ≤ P.lip * |σ e - ρ e| * (|p - 1| + |q + ρ e + (σ e - ρ e)|)
    grw [abs_add_le, hs, hs] at h1
    --> h1 : … ≤ P.lip * s * (|p - 1| + (|q + ρ e| + s))
    have h2 := Real.log_le_sub_one_of_pos (div_pos b a)
    --> h2 : Real.log ((1 - σ e ^ 2) / (1 - ρ e ^ 2)) ≤ (1 - σ e ^ 2) / (1 - ρ e ^ 2) - 1
    rw [Real.log_div b.ne' a.ne', div_sub_one a.ne'] at h2
    --> h2 : Real.log (1 - σ e ^ 2) - Real.log (1 - ρ e ^ 2) ≤ (1 - σ e ^ 2 - (1 - ρ e ^ 2)) / (1 - ρ e ^ 2)
    have h3 : 0 ≤ (σ e - ρ e) ^ 2 / (1 - ρ e ^ 2) := by positivity
    unfold term at h1 ⊢
    --> h1 : σ e / (1 - σ e ^ 2) * (σ e * (p - 1) + (q + ρ e + (σ e - ρ e))) - ρ e / (1 - ρ e ^ 2) * (ρ e * (p - 1) + (q + ρ e + (σ e - ρ e))) ≤ …
    --> ⊢ Real.log (1 - σ e ^ 2) / 2 + σ e / (1 - σ e ^ 2) * (σ e * p + q) ≤ Real.log (1 - ρ e ^ 2) / 2 + ρ e / (1 - ρ e ^ 2) * (ρ e * p + q) + …
    linear_combination h1 + h2 / 2 + h3 / 2
  have := sum_le_sum fun h (_ : h ∈ univ) => key h.1 (C (vtx G h) (vtx G h)) (C (vtx G h) (vtx G (rev h)))
  --> this : ∑ i, (Real.log (1 - σ i.1 ^ 2) / 2 + term (σ i.1) (C (vtx G i) (vtx G i)) (C (vtx G i) (vtx G (rev i)))) ≤ ∑ i, (Real.log (1 - ρ i.1 ^ 2) / 2 + term (ρ i.1) (C (vtx G i) (vtx G i)) (C (vtx G i) (vtx G (rev i))) + P.lip * s * (|C (vtx G i) (vtx G i) - 1| + |C (vtx G i) (vtx G (rev i)) + ρ i.1| + s))
  simp only [pot, lag_hess, err, sum_add_distrib, ← mul_sum, sum_HE_const] at this ⊢
  --> this : ∑ x, Real.log (1 - σ x.1 ^ 2) / 2 + ∑ x, term (σ x.1) (C (vtx G x) (vtx G x)) (C (vtx G x) (vtx G (rev x))) ≤ ∑ x, Real.log (1 - ρ x.1 ^ 2) / 2 + ∑ x, term (ρ x.1) (C (vtx G x) (vtx G x)) (C (vtx G x) (vtx G (rev x))) + P.lip * s * (∑ x, |C (vtx G x) (vtx G x) - 1| + ∑ x, |C (vtx G x) (vtx G (rev x)) + ρ x.1| + 4 * ↑n * s)
  --> ⊢ ∑ h, Real.log (1 - σ h.1 ^ 2) / 2 - (lag C 1 - ∑ h, term (σ h.1) (C (vtx G h) (vtx G h)) (C (vtx G h) (vtx G (rev h)))) ≤ ∑ h, Real.log (1 - ρ h.1 ^ 2) / 2 - (lag C 1 - ∑ h, term (ρ h.1) (C (vtx G h) (vtx G h)) (C (vtx G h) (vtx G (rev h)))) + P.lip * s * (∑ x, |C (vtx G x) (vtx G x) - 1| + ∑ x, |C (vtx G x) (vtx G (rev x)) + ρ x.1| + 4 * ↑n * s)
  linarith

theorem le_lag_one (C : Mat n) : ∑ e, Real.log (1 - ρ e ^ 2) ≤ lag C 1 + pot G ρ C + P.lip * err G ρ C := by
  have key (e) (p q : ℝ) : 0 ≤ term (ρ e) p q + P.lip * (|p - 1| + |q + ρ e|) := by
    have h := (w.scale le_rfl zero_le_one).term_lip w e (p - 1) (q + ρ e)
    --> h : |term (ρ e) (p - 1) (q + ρ e) - term ((0 • ρ) e) (p - 1) (q + ρ e)| ≤ P.lip * |ρ e - (0 • ρ) e| * (|p - 1| + |q + ρ e|)
    rw [zero_smul, Pi.zero_apply, sub_zero] at h
    --> h : |term (ρ e) (p - 1) (q + ρ e) - term 0 (p - 1) (q + ρ e)| ≤ P.lip * |ρ e| * (|p - 1| + |q + ρ e|)
    grw [(abs_of_nonneg (w.nonneg e)).trans_le (w.le_one e)] at h
    --> h : |term (ρ e) (p - 1) (q + ρ e) - term 0 (p - 1) (q + ρ e)| ≤ P.lip * 1 * (|p - 1| + |q + ρ e|)
    unfold term at h ⊢
    --> h : |ρ e / (1 - ρ e ^ 2) * (ρ e * (p - 1) + (q + ρ e)) - 0 / (1 - 0 ^ 2) * (0 * (p - 1) + (q + ρ e))| ≤ P.lip * 1 * (|p - 1| + |q + ρ e|)
    --> ⊢ 0 ≤ ρ e / (1 - ρ e ^ 2) * (ρ e * p + q) + P.lip * (|p - 1| + |q + ρ e|)
    linear_combination (abs_le.1 h).1
  have := sum_nonneg fun h (_ : h ∈ univ) => key h.1 (C (vtx G h) (vtx G h)) (C (vtx G h) (vtx G (rev h)))
  --> this : 0 ≤ ∑ i, (term (ρ i.1) (C (vtx G i) (vtx G i)) (C (vtx G i) (vtx G (rev i))) + P.lip * (|C (vtx G i) (vtx G i) - 1| + |C (vtx G i) (vtx G (rev i)) + ρ i.1|))
  rw [sum_add_distrib, ← mul_sum, ← err] at this
  --> this : 0 ≤ ∑ x, term (ρ x.1) (C (vtx G x) (vtx G x)) (C (vtx G x) (vtx G (rev x))) + P.lip * err G ρ C
  rw [pot, lag_hess, sum_HE]
  --> ⊢ ∑ e, Real.log (1 - ρ e ^ 2) ≤ lag C 1 + (∑ e, (Real.log (1 - ρ (e, false).1 ^ 2) / 2 + Real.log (1 - ρ (e, true).1 ^ 2) / 2) - (lag C 1 - ∑ h, term (ρ h.1) (C (vtx G h) (vtx G h)) (C (vtx G h) (vtx G (rev h))))) + P.lip * err G ρ C
  simp only [add_halves]
  --> ⊢ ∑ e, Real.log (1 - ρ e ^ 2) ≤ lag C 1 + (∑ e, Real.log (1 - ρ e ^ 2) - …) + P.lip * err G ρ C
  linarith

variable (hN : N * κ = 1) (hG : Approx P G ((κ ^ 4) ^ 2))
include hN hG

theorem sum_defect_le : ∑ h, (eig G ρ).defect κ (vtx G h) ≤ P.Δ * (κ ^ 2 * P.defectC * n) := by
  obtain ⟨h0, h1⟩ := unit_fraction hN
  --> h0 : 0 < κ;  h1 : κ ≤ 1
  have hδ : (κ ^ 4) ^ 2 ≤ κ ^ 2 := by gcongr; /-> ⊢ κ ^ 4 ≤ κ -/ exact pow_le_of_le_one h0.le h1 (by simp)
  grw [w.sum_le_deg _ ((eig G ρ).defect_nonneg κ) (fun _ => le_rfl) fun h hh => Eig.defect_eq_zero _ h1 <| by
      --> h : HE n;  hh : ∀ h' ∈ inc G (vtx G h), ρ h'.1 = 0
      --> ⊢ hess G ρ *ᵥ Pi.single (vtx G h) 1 = Pi.single (vtx G h) 1
      rw [hess_single, sum_eq_zero fun h' e => by rw [hh h' e, zero_smul], add_zero],
    (eig G ρ).sum_defect (B := P.opNorm) h0 fun a => by linarith [(abs_le.1 (w.abs_l_le a)).1],
    w.small_le hG (sq_nonneg _), w.neg_le (N := N ^ 4) (by simp [← mul_pow, hN]) hG, hδ]
  --> ⊢ ↑P.Δ * ((2 * κ ^ 2 * P.M + 4 * κ ^ 2) * ↑n + (P.opNorm / κ) ^ 2 * (κ ^ 4 * P.negC * ↑n)) ≤ ↑P.Δ * (κ ^ 2 * P.defectC * ↑n)
  exact le_of_eq (by unfold Par.defectC; /-> ⊢ … = ↑P.Δ * (κ ^ 2 * (2 * P.M + 4 + P.opNorm ^ 2 * P.negC) * ↑n) -/ field_simp)

theorem err_le : err G ρ ((eig G ρ).inv κ) ≤ κ * P.errC * n := by
  obtain ⟨h0, h1⟩ := unit_fraction hN
  --> h0 : 0 < κ;  h1 : κ ≤ 1
  have hd := w.sum_defect_le hN hG
  --> hd : ∑ h, (eig G ρ).defect κ (vtx G h) ≤ ↑P.Δ * (κ ^ 2 * P.defectC * ↑n)
  obtain ⟨bad, hb, hx⟩ := hG
  --> bad : Finset (HE n);  hb : ↑(#bad) ≤ (κ ^ 4) ^ 2 * ↑n
  --> hx : ∀ (ρ : Fin (2 * n) → ℝ), Wt P G ρ → ∀ h ∉ bad, ∃ x, nsq x ≤ P.M ∧ nsq (hess G ρ *ᵥ x - Pi.single (vtx G h) 1) ≤ (κ ^ 4) ^ 2 ∧ x (vtx G h) = 1 ∧ x (vtx G (rev h)) = -ρ h.1
  have hδ (k) (hk : k ≤ 8) : (κ ^ 4) ^ 2 ≤ κ ^ k := pow_mul κ 4 2 ▸ pow_le_pow_of_le_one h0.le h1 hk
  generalize eig G ρ = E at hd ⊢
  --> E : Eig (hess G ρ);  hd : ∑ h, E.defect κ (vtx G h) ≤ ↑P.Δ * (κ ^ 2 * P.defectC * ↑n)
  --> ⊢ err G ρ (E.inv κ) ≤ κ * P.errC * ↑n
  calc _ ≤ ∑ h, ((E.defect κ (vtx G h) + E.defect κ (vtx G (rev h))) / κ + 2 * κ * (P.M + 2) +
          if h ∈ bad then 4 * κ⁻¹ else 0) := by
        refine sum_le_sum fun h _ => ?_
        --> h : HE n;  x✝ : h ∈ univ
        --> ⊢ |E.inv κ (vtx G h) (vtx G h) - 1| + |E.inv κ (vtx G h) (vtx G (rev h)) + ρ h.1| ≤ … + if h ∈ bad then 4 * κ⁻¹ else 0
        split_ifs with hh
        --> hh : h ∈ bad  ⊢ … ≤ … + 4 * κ⁻¹
        · refine le_add_of_nonneg_of_le (by unfold Eig.defect; positivity) ?_
          --> ⊢ |E.inv κ (vtx G h) (vtx G h) - 1| + |E.inv κ (vtx G h) (vtx G (rev h)) + ρ h.1| ≤ 4 * κ⁻¹
          grw [abs_sub, abs_add_le, E.abs_inv_le h0, E.abs_inv_le h0, abs_one, abs_of_nonneg (w.nonneg _), w.le_one]
          --> ⊢ κ⁻¹ + 1 + (κ⁻¹ + 1) ≤ 4 * κ⁻¹
          linarith [(one_le_inv₀ h0).2 h1]
        --> hh : h ∉ bad
        --> ⊢ |E.inv κ (vtx G h) (vtx G h) - 1| + |E.inv κ (vtx G h) (vtx G (rev h)) + ρ h.1| ≤ (E.defect κ (vtx G h) + E.defect κ (vtx G (rev h))) / κ + 2 * κ * (P.M + 2) + 0
        · obtain ⟨x, a, b, c, d⟩ := hx ρ w h hh
          --> x : Fin n → ℝ;  a : nsq x ≤ P.M;  b : nsq (hess G ρ *ᵥ x - Pi.single (vtx G h) 1) ≤ (κ ^ 4) ^ 2
          --> c : x (vtx G h) = 1;  d : x (vtx G (rev h)) = -ρ h.1
          grw [← sub_neg_eq_add _ (ρ _), ← c, ← d, E.abs_inv_sub_le h0, E.abs_inv_sub_le h0, a, b, hδ 4 (by simp)]
          --> ⊢ E.defect κ (vtx G h) / κ + κ * P.M + (κ⁻¹ ^ 2 * κ ^ 4 / κ + κ) + (E.defect κ (vtx G (rev h)) / κ + κ * P.M + (κ⁻¹ ^ 2 * κ ^ 4 / κ + κ)) ≤ …
          exact le_of_eq (by field_simp; /-> ⊢ E.defect κ (vtx G h) + κ ^ 2 * 2 * ↑P.c * ↑P.K + κ ^ 2 * (1 + 1) + (E.defect κ (vtx G (rev h)) + κ ^ 2 * 2 * ↑P.c * ↑P.K + κ ^ 2 * (1 + 1)) = E.defect κ (vtx G h) + E.defect κ (vtx G (rev h)) + κ ^ 2 * 2 ^ 2 * (↑P.c * ↑P.K + 1) + κ * 0 -/ ring)
    _ ≤ _ := by
        simp only [sum_add_distrib, ← sum_div, sum_HE_const, sum_rev fun h => E.defect κ (vtx G h)]
        --> ⊢ ((∑ x, E.defect κ (vtx G x) + ∑ x, E.defect κ (vtx G x)) / κ + 4 * ↑n * (2 * κ * (P.M + 2)) + ∑ x, if x ∈ bad then 4 * κ⁻¹ else 0) ≤ κ * P.errC * ↑n
        grw [Fintype.sum_ite_mem, sum_const, nsmul_eq_mul, hd, hb, hδ 2 (by simp)]
        --> ⊢ (↑P.Δ * (κ ^ 2 * P.defectC * ↑n) + ↑P.Δ * (κ ^ 2 * P.defectC * ↑n)) / κ + 4 * ↑n * (2 * κ * (P.M + 2)) + κ ^ 2 * ↑n * (4 * κ⁻¹) ≤ κ * P.errC * ↑n
        exact le_of_eq (by field_simp; /-> ⊢ ↑n * (↑P.Δ * (2 ^ 2 * ↑P.c * ↑P.K + 4 + ↑P.Δ ^ 2 * 2 ^ 2 * ↑P.c ^ 4 * 3 ^ 2 * (↑P.Δ ^ 2 * 2 ^ 4 * ↑P.c ^ 5 * ↑P.K * 3 ^ 2 + 4)) * (1 + 1) + 2 ^ 2 * 4 * (↑P.c * ↑P.K + 1) + 4) = ↑n * (2 * (↑P.Δ * (2 ^ 2 * ↑P.c * ↑P.K + 4 + ↑P.Δ ^ 2 * 2 ^ 2 * ↑P.c ^ 4 * 3 ^ 2 * (↑P.Δ ^ 2 * 2 ^ 4 * ↑P.c ^ 5 * ↑P.K * 3 ^ 2 + 4)) + (↑P.c * ↑P.K + 1) * 8) + 4) -/ ring)

theorem pot_le : pot G ρ ((eig G ρ).inv κ) ≤ κ * P.lip * (P.errC + 4) * n := by
  obtain ⟨h0, h1⟩ := unit_fraction hN
  --> h0 : 0 < κ;  h1 : κ ≤ 1
  refine w.homotopy hN (fun ρ => pot G ρ ((eig G ρ).inv κ)) ?_ fun σ σ' v v' h => ?_
  --> ⊢ pot G 0 ((eig G 0).inv κ) ≤ 0
  · simp only [pot, Eig.lag_inv _ h0, Eig.l_eq]
    --> ⊢ ∑ h, Real.log (1 - 0 h.1 ^ 2) / 2 - (∑ x, (Real.log (max ((eig G 0).l x) κ)⁻¹ - (max ((eig G 0).l x) κ)⁻¹ * (eig G 0).l x) + ↑n) ≤ 0
    simp [h1]
  --> σ σ' : Fin (2 * n) → ℝ;  v : Wt P G σ;  v' : Wt P G σ'
  --> h : ∀ (e : Fin (2 * n)), |σ' e - σ e| = κ * ρ e
  --> ⊢ pot G σ' ((eig G σ').inv κ) ≤ pot G σ ((eig G σ).inv κ) + κ * (κ * P.lip * (P.errC + 4) * ↑n)
  · refine (sub_le_sub_left ((eig G σ).lag_le _ h0) _).trans
      ((v.pot_lip v' (fun e => (h e).trans_le (mul_le_of_le_one_right h0.le (w.le_one e))) _).trans ?_)
    --> ⊢ pot G σ ((eig G σ).inv κ) + P.lip * κ * (err G σ ((eig G σ).inv κ) + 4 * ↑n * κ) ≤ …
    grw [v.err_le hN hG]
    --> ⊢ pot G σ ((eig G σ).inv κ) + P.lip * κ * (κ * P.errC * ↑n + 4 * ↑n * κ) ≤ …
    exact le_of_eq (by ring)

theorem exists_cov : ∃ C : Mat n, C.PosDef ∧ (∀ i, C i i = 1) ∧ ∑ e, |C (G e).1 (G e).2 + ρ e| ≤ κ * P.errC * n ∧
    ∑ i, ∑ j, C i j ^ 2 ≤ κ⁻¹ ^ 2 * (P.opNorm + 1) ^ 2 * n ∧
    ∑ e, Real.log (1 - ρ e ^ 2) - κ * (P.lip * (2 * P.errC + 4)) * n ≤ Real.log C.det := by
  obtain ⟨h0, h1⟩ := unit_fraction hN
  --> h0 : 0 < κ;  h1 : κ ≤ 1
  obtain ⟨D, pos, one, near, hsq, hdet⟩ := exists_corr ((eig G ρ).inv_posDef h0)
  --> D : Mat n;  pos : PosDef D;  one : ∀ (i : Fin n), D i i = 1
  --> near : ∀ (i j : Fin n), |D i j - (eig G ρ).inv κ i j| ≤ |(eig G ρ).inv κ i i - 1| + |(eig G ρ).inv κ j j - 1|
  --> hsq : ∀ (i j : Fin n), D i j ^ 2 = (eig G ρ).inv κ i j ^ 2 / ((eig G ρ).inv κ i i * (eig G ρ).inv κ j j)
  --> hdet : lag ((eig G ρ).inv κ) 1 ≤ Real.log (det D)
  refine ⟨D, pos, one, ?_, ?_, ?_⟩
  --> ⊢ ∑ e, |D (G e).1 (G e).2 + ρ e| ≤ κ * P.errC * ↑n
  · grw [← w.err_le hN hG, err, sum_HE]
    --> ⊢ ∑ e, |D (G e).1 (G e).2 + ρ e| ≤ ∑ e, (|(eig G ρ).inv κ (vtx G (e, false)) (vtx G (e, false)) - 1| + |(eig G ρ).inv κ (vtx G (e, false)) (vtx G (rev (e, false))) + ρ (e, false).1| + (|(eig G ρ).inv κ (vtx G (e, true)) (vtx G (e, true)) - 1| + |(eig G ρ).inv κ (vtx G (e, true)) (vtx G (rev (e, true))) + ρ (e, true).1|))
    refine sum_le_sum fun e _ => ?_
    --> e : Fin (2 * n);  x✝ : e ∈ univ  ⊢ |D (G e).1 (G e).2 + ρ e| ≤ … + …
    generalize (eig G ρ).inv κ = C at near ⊢
    --> C : Mat n;  near : ∀ (i j : Fin n), |D i j - C i j| ≤ |C i i - 1| + |C j j - 1|
    --> ⊢ |D (G e).1 (G e).2 + ρ e| ≤ |C (vtx G (e, false)) (vtx G (e, false)) - 1| + |C (vtx G (e, false)) (vtx G (rev (e, false))) + ρ (e, false).1| + (|C (vtx G (e, true)) (vtx G (e, true)) - 1| + |C (vtx G (e, true)) (vtx G (rev (e, true))) + ρ (e, true).1|)
    grw [← sub_add_add_cancel (D _ _) _ (C (G e).1 (G e).2), abs_add_le (_ - _), near, add_comm (ρ e)]
    --> ⊢ |C (G e).1 (G e).1 - 1| + |C (G e).2 (G e).2 - 1| + |C (G e).1 (G e).2 + ρ e| ≤ …
    simp only [rev_mk, Bool.not_false, Bool.not_true, vtx_false, vtx_true]
    --> ⊢ … ≤ |C (G e).1 (G e).1 - 1| + |C (G e).1 (G e).2 + ρ e| + (|C (G e).2 (G e).2 - 1| + |C (G e).2 (G e).1 + ρ e|)
    linarith [abs_nonneg (C (G e).2 (G e).1 + ρ e)]
  --> ⊢ ∑ i, ∑ j, D i j ^ 2 ≤ κ⁻¹ ^ 2 * (P.opNorm + 1) ^ 2 * ↑n
  · have hd := (eig G ρ).le_inv_diag (B := P.opNorm + 1) h0 fun a =>
      max_le (by linarith [le_of_abs_le (w.abs_l_le a)]) (le_add_of_nonneg_of_le (by positivity) h1)
    --> hd : ∀ (i : Fin n), (P.opNorm + 1)⁻¹ ≤ (eig G ρ).inv κ i i
    refine (sum_le_card_nsmul _ _ (κ⁻¹ ^ 2 * (P.opNorm + 1) ^ 2) fun i _ => ?_).trans (by simp [mul_comm])
    --> i : Fin n;  x✝ : i ∈ univ  ⊢ ∑ j, D i j ^ 2 ≤ κ⁻¹ ^ 2 * (P.opNorm + 1) ^ 2
    grw [← (eig G ρ).sum_inv_sq h0 i, sum_mul]
    --> ⊢ ∑ j, D i j ^ 2 ≤ ∑ i_1, (eig G ρ).inv κ i i_1 ^ 2 * (P.opNorm + 1) ^ 2
    refine sum_le_sum fun j _ => ?_
    --> j : Fin n;  x✝ : j ∈ univ  ⊢ D i j ^ 2 ≤ (eig G ρ).inv κ i j ^ 2 * (P.opNorm + 1) ^ 2
    have := ((eig G ρ).inv_posDef h0).diag_pos (i := j)
    --> this : 0 < (eig G ρ).inv κ j j
    grw [hsq, ← hd i, ← hd j]
    --> ⊢ (eig G ρ).inv κ i j ^ 2 / ((P.opNorm + 1)⁻¹ * (P.opNorm + 1)⁻¹) ≤ (eig G ρ).inv κ i j ^ 2 * (P.opNorm + 1) ^ 2
    exact le_of_eq (by field_simp)
  --> ⊢ ∑ e, Real.log (1 - ρ e ^ 2) - κ * (P.lip * (2 * P.errC + 4)) * ↑n ≤ Real.log (det D)
  · grw [← hdet, w.le_lag_one ((eig G ρ).inv κ), w.pot_le hN hG, w.err_le hN hG]
    --> ⊢ lag ((eig G ρ).inv κ) 1 + κ * P.lip * (P.errC + 4) * ↑n + P.lip * (κ * P.errC * ↑n) - κ * (P.lip * (2 * P.errC + 4)) * ↑n ≤ lag ((eig G ρ).inv κ) 1
    exact le_of_eq (by ring)

end Wt

theorem covStmt : CovStmt := by
  intro Δ θ K ε hθ hε
  --> Δ : ℕ;  θ K ε : ℝ;  hθ : θ < 1;  hε : 0 < ε
  --> ⊢ ∃ L η M, 0 < η ∧ ∀ (n : ℕ) (G : Edges n) (ρ : Fin (2 * n) → ℝ), Subcrit G ρ Δ θ K → ↑(#(nonTree G L)) ≤ η * ↑n → ∃ C, C.PosDef ∧ (∀ (i : Fin n), C i i = 1) ∧ ∑ e, |C (G e).1 (G e).2 + ρ e| ≤ ε * ↑n ∧ ∑ i, ∑ j, C i j ^ 2 ≤ M * ↑n ∧ ∑ e, Real.log (1 - ρ e ^ 2) - ε * ↑n ≤ Real.log C.det
  have h1 : 0 < 1 - (θ.toNNReal : ℝ) := by simpa
  obtain ⟨P, rfl, hθ, hK⟩ : ∃ P : Par, P.Δ = Δ ∧ θ ≤ P.θ ∧ K ≤ P.K :=
    ⟨⟨Δ, θ.toNNReal, K.toNNReal, (1 - θ.toNNReal : ℝ)⁻¹.toNNReal, by
      --> ⊢ 1 + ↑(1 - ↑θ.toNNReal)⁻¹.toNNReal * ↑θ.toNNReal = ↑(1 - ↑θ.toNNReal)⁻¹.toNNReal
      rw [Real.coe_toNNReal _ (inv_pos.2 h1).le]; field_simp; ring⟩, rfl, θ.le_coe_toNNReal, K.le_coe_toNNReal⟩
  --> ⊢ ∃ L η M, 0 < η ∧ ∀ (n : ℕ) (G : Edges n) (ρ : Fin (2 * n) → ℝ), Subcrit G ρ P.Δ θ K → …
  have small (c : ℝ) : ∀ᶠ N : ℕ in Filter.atTop, (N : ℝ)⁻¹ * c ≤ ε :=
    (tendsto_inv_atTop_nhds_zero_nat.mul_const c).eventually_le_const (by simpa)
  obtain ⟨N, hN, a, b⟩ := ((Filter.eventually_gt_atTop 0).and
    ((small P.errC).and (small (P.lip * (2 * P.errC + 4))))).exists
  --> N : ℕ;  hN : 0 < N;  a : (↑N)⁻¹ * P.errC ≤ ε;  b : (↑N)⁻¹ * (P.lip * (2 * P.errC + 4)) ≤ ε
  have hδ : 0 < ((N : ℝ)⁻¹ ^ 4) ^ 2 := by positivity
  obtain ⟨L, hL⟩ := exists_approx P hδ
  --> L : ℕ
  --> hL : ∀ (n : ℕ) (G : Edges n), ↑(#(nonTree G L)) ≤ ((↑N)⁻¹ ^ 4) ^ 2 * ↑n → Approx P G (((↑N)⁻¹ ^ 4) ^ 2)
  refine ⟨L, _, (N : ℝ)⁻¹⁻¹ ^ 2 * (P.opNorm + 1) ^ 2, hδ, fun n G ρ ⟨nonneg, le, deg, U, hU, lyap⟩ hG => ?_⟩
  --> n : ℕ;  G : Edges n;  ρ : Fin (2 * n) → ℝ;  x✝ : Subcrit G ρ P.Δ θ K
  --> hG : ↑(#(nonTree G L)) ≤ ((↑N)⁻¹ ^ 4) ^ 2 * ↑n;  nonneg : ∀ (e : Fin (2 * n)), 0 ≤ ρ e
  --> le : ∀ (e : Fin (2 * n)), ρ e ≤ θ;  deg : ∀ (h : HE n), ρ h.1 ≠ 0 → #(inc G (vtx G h)) ≤ P.Δ
  --> U : HE n → ℝ;  hU : ∀ (h : HE n), 1 ≤ U h ∧ U h ≤ K
  --> lyap : ∀ (h : HE n), ∑ h' ∈ sib G h, ρ h'.1 ^ 2 * U (rev h') ≤ θ * U h
  --> ⊢ ∃ C, C.PosDef ∧ (∀ (i : Fin n), C i i = 1) ∧ … ∧ ∑ i, ∑ j, C i j ^ 2 ≤ (↑N)⁻¹⁻¹ ^ 2 * (P.opNorm + 1) ^ 2 * ↑n ∧ …
  have w : Wt P G ρ := ⟨nonneg, fun e => (le e).trans hθ, deg, U, fun h => ⟨(hU h).1, (hU h).2.trans hK⟩,
    fun h => (lyap h).trans (mul_le_mul_of_nonneg_right hθ (zero_le_one.trans (hU h).1))⟩
  obtain ⟨C, pos, one, edge, frob, hdet⟩ := w.exists_cov (N := N) (by field_simp) (hL n G hG)
  --> C : Mat n;  pos : PosDef C;  one : ∀ (i : Fin n), C i i = 1
  --> edge : ∑ e, |C (G e).1 (G e).2 + ρ e| ≤ (↑N)⁻¹ * P.errC * ↑n
  --> frob : ∑ i, ∑ j, C i j ^ 2 ≤ (↑N)⁻¹⁻¹ ^ 2 * (P.opNorm + 1) ^ 2 * ↑n
  --> hdet : ∑ e, Real.log (1 - ρ e ^ 2) - (↑N)⁻¹ * (P.lip * (2 * P.errC + 4)) * ↑n ≤ Real.log (det C)
  exact ⟨C, pos, one, by grw [edge, a], frob, by grw [← hdet, b]⟩

end MC.Cov

end
end

section -- Entropy.Types


/-! The method of types: a class-preserving permutation behaves like independent resampling within classes. -/

noncomputable section
namespace MC.Entropy
open Finset
open scoped BigOperators

variable {H S T : Type*} [Fintype H] [DecidableEq S] (c : H → S)

/-- The class of `h`. -/
def fib (h : H) : Finset H := {h' | c h' = c h}

/-- The mean over the class of `h`. -/
def cmean (f : H → ℝ) (h : H) : ℝ := 𝔼 h' ∈ fib c h, f h'

@[simp] theorem mem_fib {c : H → S} {h h' : H} : h' ∈ fib c h ↔ c h' = c h := by simp [fib]

theorem fib_nonempty (h : H) : (fib c h).Nonempty := ⟨h, by simp⟩

theorem card_fib_pos (h : H) : (0 : ℝ) < #(fib c h) := by exact_mod_cast (fib_nonempty c h).card_pos

theorem fib_congr {c : H → S} {h h' : H} (e : c h = c h') : fib c h = fib c h' := by simp [fib, e]

theorem cmean_congr {c : H → S} (f : H → ℝ) {h h' : H} (e : c h = c h') : cmean c f h = cmean c f h' := by
  rw [cmean, fib_congr e, cmean]

theorem cmean_cmean (f : H → ℝ) (h : H) : cmean c (cmean c f) h = cmean c f h :=
  (expect_congr rfl fun _ e => cmean_congr f (mem_fib.1 e)).trans (expect_const (fib_nonempty c h) _)

theorem abs_expect_le_const {ι : Type*} {s : Finset ι} {f : ι → ℝ} {b : ℝ} (hb : 0 ≤ b) (hf : ∀ h, |f h| ≤ b) :
    |𝔼 h ∈ s, f h| ≤ b := by
  rcases s.eq_empty_or_nonempty with rfl | hs
  --> ⊢ |𝔼 h ∈ ∅, f h| ≤ b
  · simpa
  --> hs : s.Nonempty
  · exact (abs_expect_le _ _).trans (expect_le hs fun h _ => hf h)

theorem sum_mul_cmean {φ : H → ℝ} (hφ : ∀ h h', c h = c h' → φ h = φ h') (f : H → ℝ) :
    ∑ h, φ h * cmean c f h = ∑ h, φ h * f h := by
  simp only [cmean, expect_eq_sum_div_card, sum_div, mul_sum]
  --> ⊢ ∑ x, ∑ i ∈ fib c x, φ x * (f i / ↑(#(fib c x))) = ∑ h, φ h * f h
  rw [sum_comm' (t' := univ) (s' := fib c) (by simp [eq_comm])]
  --> ⊢ ∑ y, ∑ x ∈ fib c y, φ x * (f y / ↑(#(fib c x))) = ∑ h, φ h * f h
  refine sum_congr rfl fun h _ => ?_
  --> h : H;  x✝ : h ∈ univ  ⊢ ∑ x ∈ fib c h, φ x * (f h / ↑(#(fib c x))) = φ h * f h
  rw [sum_congr rfl fun h' e => by rw [fib_congr (mem_fib.1 e), hφ _ _ (mem_fib.1 e)], sum_const, nsmul_eq_mul]
  --> ⊢ ↑(#(fib c h)) * (φ h * (f h / ↑(#(fib c h)))) = φ h * f h
  have := card_fib_pos c h
  --> this : 0 < ↑(#(fib c h))
  field_simp

theorem sum_inv_card_fib [Fintype S] : ∑ h, (#(fib c h) : ℝ)⁻¹ ≤ Fintype.card S := by
  refine (sum_fiberwise' univ c fun s => (#{h | c h = s} : ℝ)⁻¹).ge.trans ?_
  --> ⊢ ∑ j, ∑ i with c i = j, (↑(#{h | c h = j}))⁻¹ ≤ ↑(Fintype.card S)
  simp only [sum_const, nsmul_eq_mul]
  --> ⊢ ∑ x, ↑(#{i | c i = x}) * (↑(#{i | c i = x}))⁻¹ ≤ ↑(Fintype.card S)
  exact (sum_le_sum fun _ _ => mul_inv_le_one).trans (by simp)

variable [DecidableEq H]

/-- The class-preserving permutations. -/
def stab : Finset (Equiv.Perm H) := {τ | ∀ h, c (τ h) = c h}

/-- The class-preserving maps. -/
def maps : Finset (H → H) := Fintype.piFinset (fib c)

theorem mem_stab {c : H → S} {τ : Equiv.Perm H} : τ ∈ stab c ↔ ∀ h, c (τ h) = c h := by simp [stab]

theorem mem_maps {c : H → S} {σ : H → H} : σ ∈ maps c ↔ ∀ h, c (σ h) = c h := by simp [maps]

theorem stab_nonempty : (stab c).Nonempty := ⟨1, mem_stab.2 fun _ => rfl⟩

theorem inv_mem_stab {c : H → S} {τ : Equiv.Perm H} (hτ : τ ∈ stab c) : τ⁻¹ ∈ stab c :=
  mem_stab.2 fun h => by simpa using (mem_stab.1 hτ (τ⁻¹ h)).symm

theorem expect_perm {c : H → S} {τ : Equiv.Perm H} (hτ : τ ∈ stab c) (f : H → ℝ) (h : H) :
    𝔼 h' ∈ fib c h, f (τ h') = 𝔼 h' ∈ fib c h, f h' :=
  expect_equiv τ (by simp [mem_stab.1 hτ]) fun _ _ => rfl

theorem card_stab_eq : Real.exp (Fintype.card H) * #(stab c) =
    ∏ s ∈ univ.image c, (Real.exp #{h | c h = s} * (#{h | c h = s}).factorial) := by
  have h := DomMulAct.stabilizer_card' c
  --> h : Fintype.card { g // c ∘ ⇑g = c } = ∏ i ∈ image c univ, (Fintype.card { a // c a = i }).factorial
  simp only [Fintype.card_subtype, funext_iff, Function.comp_apply] at h
  --> h : #{x | ∀ (x_1 : H), c (x x_1) = c x_1} = ∏ x ∈ image c univ, (#{x_1 | c x_1 = x}).factorial
  rw [prod_mul_distrib, ← Real.exp_sum, ← Nat.cast_sum, ← card_eq_sum_card_image, stab, h]
  --> ⊢ Real.exp ↑(Fintype.card H) * ↑(∏ x ∈ image c univ, (#{x_1 | c x_1 = x}).factorial) = Real.exp ↑(#univ) * ∏ x ∈ image c univ, ↑(#{h | c h = x}).factorial
  simp

theorem card_maps_eq : (#(maps c) : ℝ) = ∏ s ∈ univ.image c, (#{h | c h = s} : ℝ) ^ #{h | c h = s} := by
  rw [maps, Fintype.card_piFinset, Nat.cast_prod]
  --> ⊢ ∏ i, ↑(#(fib c i)) = ∏ s ∈ image c univ, ↑(#{h | c h = s}) ^ #{h | c h = s}
  exact prod_comp (fun s => (#{h | c h = s} : ℝ)) c

theorem card_maps_pos : (0 : ℝ) < #(maps c) := Nat.cast_pos.2 (card_pos.2 ⟨id, mem_maps.2 fun _ => rfl⟩)

theorem card_maps_le : #(maps c) ≤ Real.exp (Fintype.card H) * #(stab c) := by
  rw [card_stab_eq, card_maps_eq]
  --> ⊢ ∏ s ∈ image c univ, ↑(#{h | c h = s}) ^ #{h | c h = s} ≤ ∏ s ∈ image c univ, Real.exp ↑(#{h | c h = s}) * ↑(#{h | c h = s}).factorial
  gcongr with s
  --> s : S;  a✝ : s ∈ image c univ
  --> ⊢ ↑(#{h | c h = s}) ^ #{h | c h = s} ≤ Real.exp ↑(#{h | c h = s}) * ↑(#{h | c h = s}).factorial
  exact (div_le_iff₀ (by positivity)).1 (Real.pow_div_factorial_le_exp _ (by positivity) _)

theorem exp_mul_factorial_le {N : ℕ} (h : 1 ≤ N) : Real.exp N * N.factorial ≤ 3 * N * (N : ℝ) ^ N := by
  induction N, h using Nat.le_induction with
  --> ⊢ Real.exp ↑1 * ↑(Nat.factorial 1) ≤ 3 * ↑1 * ↑1 ^ 1
  | base => simpa using Real.exp_one_lt_three.le
  | succ N _ ih =>
    --> ih : Real.exp ↑N * ↑N.factorial ≤ 3 * ↑N * ↑N ^ N
    --> ⊢ Real.exp ↑(N + 1) * ↑(N + 1).factorial ≤ 3 * ↑(N + 1) * ↑(N + 1) ^ (N + 1)
    have h := Real.one_sub_div_pow_le_exp_neg (n := N + 1) (t := 1) (by simp)
    --> h : (1 - 1 / ↑(N + 1)) ^ (N + 1) ≤ Real.exp (-1)
    push_cast [Nat.factorial_succ] at h ⊢
    --> h : (1 - 1 / (↑N + 1)) ^ (N + 1) ≤ Real.exp (-1)
    --> ⊢ Real.exp (↑N + 1) * ((↑N + 1) * ↑N.factorial) ≤ 3 * (↑N + 1) * (↑N + 1) ^ (N + 1)
    rw [one_sub_div (by positivity), add_sub_cancel_right, div_pow, Real.exp_neg, ← one_div,
      div_le_div_iff₀ (by positivity) (by positivity), one_mul] at h
    --> h : ↑N ^ (N + 1) * Real.exp 1 ≤ (↑N + 1) ^ (N + 1)
    calc _ = (N + 1) * Real.exp 1 * (Real.exp N * N.factorial) := by rw [Real.exp_add]; /-> ⊢ Real.exp ↑N * Real.exp 1 * ((↑N + 1) * ↑N.factorial) = (↑N + 1) * Real.exp 1 * (Real.exp ↑N * ↑N.factorial) -/ ring
      _ ≤ (N + 1) * Real.exp 1 * (3 * N * (N : ℝ) ^ N) := by gcongr _ * ?_
      _ = 3 * (N + 1) * ((N : ℝ) ^ (N + 1) * Real.exp 1) := by ring
      _ ≤ _ := by gcongr

theorem card_stab_le :
    Real.exp (Fintype.card H) * #(stab c) ≤ (3 * Fintype.card H) ^ #(univ.image c) * #(maps c) := by
  rw [card_stab_eq, card_maps_eq, ← prod_const, ← prod_mul_distrib]
  --> ⊢ ∏ s ∈ image c univ, Real.exp ↑(#{h | c h = s}) * ↑(#{h | c h = s}).factorial ≤ ∏ x ∈ image c univ, 3 * ↑(Fintype.card H) * ↑(#{h | c h = x}) ^ #{h | c h = x}
  gcongr ∏ _ ∈ _, ?_ with s hs
  --> s : S;  hs : s ∈ image c univ  ⊢ … ≤ 3 * ↑(Fintype.card H) * ↑(#{h | c h = s}) ^ #{h | c h = s}
  obtain ⟨h, -, rfl⟩ := mem_image.1 hs
  --> h : H;  hs : c h ∈ image c univ
  --> ⊢ Real.exp ↑(#{h_1 | c h_1 = c h}) * ↑(#{h_1 | c h_1 = c h}).factorial ≤ 3 * ↑(Fintype.card H) * ↑(#{h_1 | c h_1 = c h}) ^ #{h_1 | c h_1 = c h}
  refine (exp_mul_factorial_le (card_pos.2 ⟨h, by simp⟩)).trans ?_
  --> ⊢ 3 * ↑(#{h_1 | c h_1 = c h}) * … ≤ 3 * ↑(Fintype.card H) * ↑(#{h_1 | c h_1 = c h}) ^ #{h_1 | c h_1 = c h}
  gcongr
  --> ⊢ #{h_1 | c h_1 = c h} ≤ Fintype.card H
  exact card_le_univ _

variable [DecidableEq T] (a : H → T) {F : (H → T) → ℝ}

theorem double_count (hF : ∀ b, 0 ≤ F b) : #(maps fun h => (c h, a h)) * ∑ τ ∈ stab c, F (a ∘ τ) ≤
    #(stab fun h => (c h, a h)) * ∑ σ ∈ maps c, F (a ∘ σ) := by
  rw [mul_sum, mul_sum]
  --> ⊢ ∑ i ∈ stab c, ↑(#(maps fun h => (c h, a h))) * F (a ∘ ⇑i) ≤ ∑ i ∈ maps c, ↑(#(stab fun h => (c h, a h))) * F (a ∘ i)
  trans ∑ τ ∈ stab c, ∑ σ ∈ maps c, if a ∘ τ = a ∘ σ then F (a ∘ τ) else 0
  --> ⊢ … ≤ ∑ τ ∈ stab c, ∑ σ ∈ maps c, if a ∘ ⇑τ = a ∘ σ then F (a ∘ ⇑τ) else 0
  · refine sum_le_sum fun τ hτ => ?_
    --> τ : Equiv.Perm H;  hτ : τ ∈ stab c
    --> ⊢ ↑(#(maps fun h => (c h, a h))) * F (a ∘ ⇑τ) ≤ ∑ σ ∈ maps c, if a ∘ ⇑τ = a ∘ σ then F (a ∘ ⇑τ) else 0
    rw [← sum_filter, sum_const, nsmul_eq_mul]
    --> ⊢ ↑(#(maps fun h => (c h, a h))) * F (a ∘ ⇑τ) ≤ ↑(#({a_1 ∈ maps c | a ∘ ⇑τ = a ∘ a_1})) * F (a ∘ ⇑τ)
    refine mul_le_mul_of_nonneg_right (Nat.cast_le.2 ?_) (hF _)
    --> ⊢ #(maps fun h => (c h, a h)) ≤ #({a_1 ∈ maps c | a ∘ ⇑τ = a ∘ a_1})
    refine card_le_card_of_injOn (· ∘ τ) (fun σ hσ => ?_) τ.surjective.injective_comp_right.injOn
    --> σ : H → H;  hσ : σ ∈ ↑(maps fun h => (c h, a h))
    --> ⊢ (fun x => x ∘ ⇑τ) σ ∈ ↑({a_1 ∈ maps c | a ∘ ⇑τ = a ∘ a_1})
    simp_all [mem_maps, mem_stab, funext_iff]
  --> ⊢ (∑ τ ∈ stab c, ∑ σ ∈ maps c, if a ∘ ⇑τ = a ∘ σ then F (a ∘ ⇑τ) else 0) ≤ …
  · rw [sum_comm]
    --> ⊢ (∑ y ∈ maps c, ∑ x ∈ stab c, if a ∘ ⇑x = a ∘ y then F (a ∘ ⇑x) else 0) ≤ …
    refine sum_le_sum fun σ _ => ?_
    --> σ : H → H;  x✝ : σ ∈ maps c
    --> ⊢ (∑ x ∈ stab c, if a ∘ ⇑x = a ∘ σ then F (a ∘ ⇑x) else 0) ≤ ↑(#(stab fun h => (c h, a h))) * F (a ∘ σ)
    rw [← sum_filter, sum_congr rfl fun τ hτ => by rw [(mem_filter.1 hτ).2], sum_const, nsmul_eq_mul]
    --> ⊢ ↑(#({a_1 ∈ stab c | a ∘ ⇑a_1 = a ∘ σ})) * F (a ∘ σ) ≤ ↑(#(stab fun h => (c h, a h))) * F (a ∘ σ)
    refine mul_le_mul_of_nonneg_right (Nat.cast_le.2 ?_) (hF _)
    --> ⊢ #({a_1 ∈ stab c | a ∘ ⇑a_1 = a ∘ σ}) ≤ #(stab fun h => (c h, a h))
    obtain e | ⟨π, hπ⟩ := ((stab c).filter fun τ : Equiv.Perm H => a ∘ τ = a ∘ σ).eq_empty_or_nonempty
    --> e : {τ ∈ stab c | a ∘ ⇑τ = a ∘ σ} = ∅
    · simp [e]
    --> π : Equiv.Perm H;  hπ : π ∈ {τ ∈ stab c | a ∘ ⇑τ = a ∘ σ}
    refine card_le_card_of_injOn (· * π⁻¹) (fun τ hτ => mem_stab.2 fun h => ?_) (mul_left_injective _).injOn
    --> τ : Equiv.Perm H;  hτ : τ ∈ ↑({a_1 ∈ stab c | a ∘ ⇑a_1 = a ∘ σ});  h : H
    --> ⊢ (c (((fun x => x * π⁻¹) τ) h), a (((fun x => x * π⁻¹) τ) h)) = (c h, a h)
    obtain ⟨h, rfl⟩ := π.surjective h
    --> ⊢ (c (((fun x => x * π⁻¹) τ) (π h)), a (((fun x => x * π⁻¹) τ) (π h))) = (c (π h), a (π h))
    simp_all [mem_stab, funext_iff]

theorem types_le (hF : ∀ b, 0 ≤ F b) : 𝔼 τ ∈ stab c, F (a ∘ τ) ≤
    (3 * Fintype.card H) ^ #(univ.image fun h => (c h, a h)) * 𝔼 σ ∈ maps c, F (a ∘ σ) := by
  have h1 := double_count c a hF
  --> h1 : ↑(#(maps fun h => (c h, a h))) * ∑ τ ∈ stab c, F (a ∘ ⇑τ) ≤ ↑(#(stab fun h => (c h, a h))) * ∑ σ ∈ maps c, F (a ∘ σ)
  have h2 := card_stab_le fun h => (c h, a h)
  --> h2 : Real.exp ↑(Fintype.card H) * ↑(#(stab fun h => (c h, a h))) ≤ (3 * ↑(Fintype.card H)) ^ #(image (fun h => (c h, a h)) univ) * ↑(#(maps fun h => (c h, a h)))
  have h3 : 0 ≤ ∑ σ ∈ maps c, F (a ∘ σ) := sum_nonneg fun _ _ => hF _
  have h4 : 0 ≤ ∑ τ ∈ stab c, F (a ∘ τ) := sum_nonneg fun _ _ => hF _
  have h5 := Real.exp_pos (Fintype.card H)
  --> h5 : 0 < Real.exp ↑(Fintype.card H)
  rw [expect_eq_sum_div_card, expect_eq_sum_div_card, ← mul_div_mul_left _ _ h5.ne', ← mul_div_assoc]
  --> ⊢ (Real.exp ↑(Fintype.card H) * ∑ i ∈ stab c, F (a ∘ ⇑i)) / (Real.exp ↑(Fintype.card H) * ↑(#(stab c))) ≤ (… * ∑ i ∈ maps c, F (a ∘ i)) / ↑(#(maps c))
  refine div_le_div₀ (by positivity) ?_ (card_maps_pos c) (card_maps_le c)
  --> ⊢ Real.exp ↑(Fintype.card H) * ∑ i ∈ stab c, F (a ∘ ⇑i) ≤ … * ∑ i ∈ maps c, F (a ∘ i)
  refine le_of_mul_le_mul_left ?_ (card_maps_pos fun h => (c h, a h))
  --> ⊢ ↑(#(maps fun h => (c h, a h))) * (Real.exp ↑(Fintype.card H) * ∑ i ∈ stab c, F (a ∘ ⇑i)) ≤ ↑(#(maps fun h => (c h, a h))) * (… * ∑ i ∈ maps c, F (a ∘ i))
  linarith [mul_le_mul_of_nonneg_left h1 h5.le, mul_le_mul_of_nonneg_left h2 h3]

theorem expect_pi_prod {E X : Type*} [Fintype E] [DecidableEq E] (t : E × Bool → Finset X) (f : E → X → X → ℝ) :
    𝔼 σ ∈ Fintype.piFinset t, ∏ e, f e (σ (e, false)) (σ (e, true)) =
      ∏ e, 𝔼 x ∈ t (e, false), 𝔼 y ∈ t (e, true), f e x y := by
  simp only [← expect_product']
  --> ⊢ … = ∏ x, 𝔼 i ∈ t (x, false) ×ˢ t (x, true), f x i.1 i.2
  simp only [expect_eq_sum_div_card, prod_div_distrib, prod_univ_sum]
  --> ⊢ (∑ σ ∈ Fintype.piFinset t, …) / ↑(#(Fintype.piFinset t)) = (∑ x ∈ Fintype.piFinset fun i => t (i, false) ×ˢ t (i, true), ∏ i, f i (x i).1 (x i).2) / ∏ x, ↑(#(t (x, false) ×ˢ t (x, true)))
  congr 1
  --> ⊢ ∑ σ ∈ Fintype.piFinset t, … = ∑ x ∈ …, ∏ i, f i (x i).1 (x i).2
  · refine sum_nbij' (fun σ e => (σ (e, false), σ (e, true))) (fun p h => cond h.2 (p h.1).2 (p h.1).1)
      ?_ ?_ ?_ ?_ ?_ <;> simp [funext_iff]
  --> ⊢ ↑(#(Fintype.piFinset t)) = ∏ x, ↑(#(t (x, false) ×ˢ t (x, true)))
  · simp [Fintype.prod_prod_type, mul_comm]

/-- Averaging over the orbits of a groupoid action preserves the uniform law. -/
theorem expect_orbit {X : Type*} [Fintype X] (c : X → H → S) (act : X → Equiv.Perm H → X)
    (hinv : ∀ x τ, act (act x τ) τ⁻¹ = x) (hc : ∀ x, ∀ τ ∈ stab (c x), c (act x τ) = c x) (f : X → ℝ) :
    𝔼 x, 𝔼 τ ∈ stab (c x), f (act x τ) = 𝔼 x, f x := by
  rw [expect_eq_sum_div_card, expect_eq_sum_div_card univ,
    ← sum_congr rfl fun x _ => expect_const (stab_nonempty (c x)) (f x)]
  --> ⊢ (∑ i, 𝔼 τ ∈ stab (c i), f (act i τ)) / ↑(#univ) = (∑ x, 𝔼 _i ∈ stab (c x), f x) / ↑(#univ)
  congr 1
  --> ⊢ ∑ i, 𝔼 τ ∈ stab (c i), f (act i τ) = ∑ x, 𝔼 _i ∈ stab (c x), f x
  simp only [expect_eq_sum_div_card, sum_div, sum_sigma']
  --> ⊢ ∑ x ∈ univ.sigma fun a => stab (c a), f (act x.fst x.snd) / ↑(#(stab (c x.fst))) = ∑ x ∈ univ.sigma fun a => stab (c a), f x.fst / ↑(#(stab (c x.fst)))
  refine sum_nbij' (fun p => ⟨act p.1 p.2, p.2⁻¹⟩) (fun p => ⟨act p.1 p.2, p.2⁻¹⟩) ?_ ?_ ?_ ?_ ?_ <;>
    simp +contextual [hc, hinv, inv_mem_stab]

end MC.Entropy

end
end

section -- Entropy.Gauss


/-! Gaussian integrals, and Gibbs' variational inequality for a Gaussian trial measure. -/

noncomputable section
namespace MC.Entropy
open MeasureTheory ProbabilityTheory Finset
open scoped BigOperators Matrix NNReal

abbrev gauss (n : ℕ) : Measure (Fin n → ℝ) := Measure.pi fun _ => gaussianReal 0 1

variable {n : ℕ} {f f' : (Fin n → ℝ) → ℝ} {r r' : ℝ}

structure HasMean (f : (Fin n → ℝ) → ℝ) (r : ℝ) : Prop where
  int : Integrable f (gauss n)
  eq : ∫ g, f g ∂gauss n = r

/-- The lower Gaussian integral of `f` is at least `r`. -/
def MeanGe (f : (Fin n → ℝ) → ℝ) (r : ℝ) : Prop := ∃ Ψ, HasMean Ψ r ∧ ∀ g, Ψ g ≤ f g

theorem hasMean_const (r : ℝ) : HasMean (fun _ : Fin n → ℝ => r) r := ⟨by simp, by simp⟩

theorem HasMean.add (h : HasMean f r) (h' : HasMean f' r') : HasMean (fun g => f g + f' g) (r + r') :=
  ⟨h.int.add h'.int, by rw [integral_add h.int h'.int, h.eq, h'.eq]⟩

theorem HasMean.const_mul (h : HasMean f r) (a : ℝ) : HasMean (fun g => a * f g) (a * r) :=
  ⟨h.int.const_mul a, by rw [integral_const_mul, h.eq]⟩

theorem HasMean.sum {ι : Type*} (s : Finset ι) {f : ι → (Fin n → ℝ) → ℝ} {r : ι → ℝ}
    (h : ∀ i, HasMean (f i) (r i)) : HasMean (fun g => ∑ i ∈ s, f i g) (∑ i ∈ s, r i) :=
  ⟨integrable_finsetSum _ fun i _ => (h i).int,
    (integral_finsetSum _ fun i _ => (h i).int).trans (sum_congr rfl fun i _ => (h i).eq)⟩

theorem HasMean.meanGe (h : HasMean f r) (hf : ∀ g, f g - r ≤ f' g - r') : MeanGe f' r' :=
  ⟨fun g => f g + (r' - r), by simpa using h.add (hasMean_const (r' - r)), fun g => by linarith [hf g]⟩

theorem MeanGe.add (h : MeanGe f r) (h' : MeanGe f' r') : MeanGe (fun g => f g + f' g) (r + r') := by
  obtain ⟨Ψ, h1, h2⟩ := h
  --> Ψ : (Fin n → ℝ) → ℝ;  h1 : HasMean Ψ r;  h2 : ∀ (g : Fin n → ℝ), Ψ g ≤ f g
  obtain ⟨Ψ', h3, h4⟩ := h'
  --> Ψ' : (Fin n → ℝ) → ℝ;  h3 : HasMean Ψ' r';  h4 : ∀ (g : Fin n → ℝ), Ψ' g ≤ f' g
  exact ⟨_, h1.add h3, fun g => add_le_add (h2 g) (h4 g)⟩

theorem MeanGe.sum {ι : Type*} (s : Finset ι) {f : ι → (Fin n → ℝ) → ℝ} {r : ι → ℝ}
    (h : ∀ i, MeanGe (f i) (r i)) : MeanGe (fun g => ∑ i ∈ s, f i g) (∑ i ∈ s, r i) := by
  choose Ψ h1 h2 using h
  --> Ψ : ι → (Fin n → ℝ) → ℝ;  h1 : ∀ (i : ι), HasMean (Ψ i) (r i)
  --> h2 : ∀ (i : ι) (g : Fin n → ℝ), Ψ i g ≤ f i g
  exact ⟨_, .sum s h1, fun g => sum_le_sum fun i _ => h2 i g⟩

theorem MeanGe.expect {ι : Type*} (s : Finset ι) {f : ι → (Fin n → ℝ) → ℝ} {r : ι → ℝ}
    (h : ∀ i, MeanGe (f i) (r i)) : MeanGe (fun g => 𝔼 i ∈ s, f i g) (𝔼 i ∈ s, r i) := by
  obtain ⟨Ψ, h1, h2⟩ := MeanGe.sum s h
  --> Ψ : (Fin n → ℝ) → ℝ;  h1 : HasMean Ψ (∑ i ∈ s, r i)
  --> h2 : ∀ (g : Fin n → ℝ), Ψ g ≤ (fun g => ∑ i ∈ s, f i g) g
  simp only [expect_eq_sum_div_card, div_eq_inv_mul]
  --> ⊢ MeanGe (fun g => (↑(#s))⁻¹ * ∑ i ∈ s, f i g) ((↑(#s))⁻¹ * ∑ i ∈ s, r i)
  exact ⟨_, h1.const_mul _, fun g => mul_le_mul_of_nonneg_left (h2 g) (by positivity)⟩

variable (u u' : Fin n → ℝ) (μ μ' : ℝ)

theorem hasLaw_toLp : HasLaw (WithLp.toLp 2) (stdGaussian (EuclideanSpace ℝ (Fin n))) (gauss n) :=
  ⟨by fun_prop, map_pi_eq_stdGaussian⟩

theorem inner_toLp : inner ℝ (WithLp.toLp 2 u) (WithLp.toLp 2 u') = u ⬝ᵥ u' := dotProduct_comm _ _

theorem gaussian_dot : HasGaussianLaw (fun g => (u ⬝ᵥ g, u' ⬝ᵥ g)) (gauss n) := by
  simpa [inner_toLp] using hasLaw_toLp.hasGaussianLaw.map_fun
    ((innerSL ℝ (WithLp.toLp 2 u)).prod (innerSL ℝ (WithLp.toLp 2 u')))

theorem hasMean_dot : HasMean (u ⬝ᵥ ·) 0 := by
  refine ⟨(gaussian_dot u u).fst.integrable, ?_⟩
  --> ⊢ ∫ (g : Fin n → ℝ), u ⬝ᵥ g ∂gauss n = 0
  rw [← integral_strongDual_stdGaussian (innerSL ℝ (WithLp.toLp 2 u)), ← hasLaw_toLp.integral_comp (by fun_prop)]
  --> ⊢ ∫ (g : Fin n → ℝ), u ⬝ᵥ g ∂gauss n = ∫ (x : (i : Fin n) → (fun x => ℝ) i), (⇑((innerSL ℝ) (WithLp.toLp 2 u)) ∘ WithLp.toLp 2) x ∂gauss n
  simp [inner_toLp]

theorem cov_dot : cov[(u ⬝ᵥ ·), (u' ⬝ᵥ ·); gauss n] = u ⬝ᵥ u' := by
  have h := covarianceBilin_apply_eq_cov (μ := stdGaussian _) IsGaussian.memLp_two_id (WithLp.toLp 2 u) (.toLp 2 u')
  --> h : ((covarianceBilin (stdGaussian (WithLp 2 (Fin n → ℝ)))) (WithLp.toLp 2 u)) (WithLp.toLp 2 u') = cov[fun u_1 => inner ℝ (WithLp.toLp 2 u) u_1, fun u => inner ℝ (WithLp.toLp 2 u') u; stdGaussian (WithLp 2 (Fin n → ℝ))]
  rw [covarianceBilin_stdGaussian, ← hasLaw_toLp.covariance_fun_comp (by fun_prop) (by fun_prop)] at h
  --> h : ((innerSL ℝ) (WithLp.toLp 2 u)) (WithLp.toLp 2 u') = cov[fun ω => inner ℝ (WithLp.toLp 2 u) (WithLp.toLp 2 ω), fun ω => inner ℝ (WithLp.toLp 2 u') (WithLp.toLp 2 ω); gauss n]
  simp only [← inner_toLp]
  --> ⊢ cov[fun x => inner ℝ (WithLp.toLp 2 u) (WithLp.toLp 2 x), fun x => inner ℝ (WithLp.toLp 2 u') (WithLp.toLp 2 x); gauss n] = inner ℝ (WithLp.toLp 2 u) (WithLp.toLp 2 u')
  exact h.symm

theorem hasMean_mul : HasMean (fun g => (μ + u ⬝ᵥ g) * (μ' + u' ⬝ᵥ g)) (μ * μ' + u ⬝ᵥ u') := by
  have h1 := (gaussian_dot u u').fst.memLp_two
  --> h1 : MemLp (dotProduct u) 2 (gauss n)
  have h2 := (gaussian_dot u u').snd.memLp_two
  --> h2 : MemLp (dotProduct u') 2 (gauss n)
  have h : HasMean (fun g => u ⬝ᵥ g * u' ⬝ᵥ g) (u ⬝ᵥ u') :=
    ⟨h1.integrable_mul h2, by simpa [cov_dot, (hasMean_dot u).eq] using (covariance_eq_sub h1 h2).symm⟩
  convert ((h.add ((hasMean_dot u).const_mul μ')).add ((hasMean_dot u').const_mul μ)).add
    (hasMean_const (μ * μ')) using 1
  --> ⊢ (fun g => (μ + u ⬝ᵥ g) * (μ' + u' ⬝ᵥ g)) = fun g => u ⬝ᵥ g * u' ⬝ᵥ g + μ' * u ⬝ᵥ g + μ * u' ⬝ᵥ g + μ * μ'
  · ext g; /-> g : Fin n → ℝ  ⊢ (μ + u ⬝ᵥ g) * (μ' + u' ⬝ᵥ g) = u ⬝ᵥ g * u' ⬝ᵥ g + μ' * u ⬝ᵥ g + μ * u' ⬝ᵥ g + μ * μ' -/ ring
  --> ⊢ μ * μ' + u ⬝ᵥ u' = u ⬝ᵥ u' + μ' * 0 + μ * 0 + μ * μ'
  · ring

theorem hasLaw_dot : HasLaw (u ⬝ᵥ ·) (gaussianReal 0 (u ⬝ᵥ u).toNNReal) (gauss n) := by
  have h := (gaussian_dot u u).fst
  --> h : HasGaussianLaw (dotProduct u) (gauss n)
  exact ⟨h.aemeasurable, by rw [h.map_eq_gaussianReal, (hasMean_dot u).eq, ← covariance_self h.aemeasurable, cov_dot]⟩

theorem exists_fourth : ∃ m, 0 ≤ m ∧ ∀ n (u : Fin n → ℝ), u ⬝ᵥ u = 1 → HasMean (fun g => (u ⬝ᵥ g) ^ 4) m := by
  refine ⟨∫ x, x ^ 4 ∂gaussianReal 0 1, by positivity, fun n u hu => ?_⟩
  --> n : ℕ;  u : Fin n → ℝ;  hu : u ⬝ᵥ u = 1
  --> ⊢ HasMean (fun g => (u ⬝ᵥ g) ^ 4) (∫ (x : ℝ), x ^ 4 ∂gaussianReal 0 1)
  have h := hasLaw_dot u
  --> h : HasLaw (fun x => u ⬝ᵥ x) (gaussianReal 0 (u ⬝ᵥ u).toNNReal) (gauss n)
  rw [hu, Real.toNNReal_one] at h
  --> h : HasLaw (fun x => u ⬝ᵥ x) (gaussianReal 0 1) (gauss n)
  refine ⟨Integrable.comp_aemeasurable (g := (· ^ 4)) ?_ h.aemeasurable, h.integral_comp (f := (· ^ 4)) (by fun_prop)⟩
  --> ⊢ Integrable (fun x => x ^ 4) (Measure.map (dotProduct u) (gauss n))
  rw [h.map_eq]
  --> ⊢ Integrable (fun x => x ^ 4) (gaussianReal 0 1)
  exact integrable_pow_of_mem_interior_integrableExpSet (by simp) 4

theorem integral_exp_sq_real (v : ℝ≥0) {l y : ℝ} (e : 1 + l * v = y) (hy : 0 < y) :
    ∫ x, Real.exp (-l * x ^ 2 / 2) ∂gaussianReal μ v = Real.exp (-(Real.log y + l * μ ^ 2 / y) / 2) := by
  rcases eq_or_ne v 0 with rfl | hv
  --> e : 1 + l * ↑0 = y
  --> ⊢ ∫ (x : ℝ), Real.exp (-l * x ^ 2 / 2) ∂gaussianReal μ 0 = Real.exp (-(Real.log y + l * μ ^ 2 / y) / 2)
  · simp [← e]
  --> hv : v ≠ 0
  lift y to ℝ≥0 using hy.le
  --> y : ℝ≥0;  e : 1 + l * ↑v = ↑y;  hy : 0 < ↑y
  --> ⊢ ∫ (x : ℝ), Real.exp (-l * x ^ 2 / 2) ∂gaussianReal μ v = Real.exp (-(Real.log ↑y + l * μ ^ 2 / ↑y) / 2)
  rw [integral_gaussianReal_eq_integral_smul hv, ← mul_one (Real.exp _),
    ← integral_gaussianPDFReal_eq_one (μ / y) (div_ne_zero hv (NNReal.coe_pos.1 hy).ne'), ← integral_const_mul]
  --> ⊢ ∫ (x : ℝ), gaussianPDFReal μ v x • Real.exp (-l * x ^ 2 / 2) = ∫ (a : ℝ), … * gaussianPDFReal (μ / ↑y) (v / y) a
  congr with x
  --> x : ℝ  ⊢ … = … * gaussianPDFReal (μ / ↑y) (v / y) x
  have h : √(y : ℝ) = Real.exp (Real.log y / 2) := by rw [Real.exp_half, Real.exp_log hy]
  simp only [gaussianPDFReal, smul_eq_mul, NNReal.coe_div]
  --> ⊢ (√(2 * Real.pi * ↑v))⁻¹ * Real.exp (-(x - μ) ^ 2 / (2 * ↑v)) * Real.exp (-l * x ^ 2 / 2) = … * ((√(2 * Real.pi * (↑v / ↑y)))⁻¹ * Real.exp (-(x - μ / ↑y) ^ 2 / (2 * (↑v / ↑y))))
  rw [← mul_div_assoc (2 * Real.pi), Real.sqrt_div' _ hy.le, inv_div, div_eq_inv_mul √(y : ℝ), h,
    mul_comm (Real.exp _)]
  --> ⊢ … = (√(2 * Real.pi * ↑v))⁻¹ * Real.exp (Real.log ↑y / 2) * … * Real.exp (-(Real.log ↑y + l * μ ^ 2 / ↑y) / 2)
  simp only [mul_assoc, ← Real.exp_add]
  --> ⊢ (√(2 * (Real.pi * ↑v)))⁻¹ * Real.exp (-(x - μ) ^ 2 / (2 * ↑v) + -l * x ^ 2 / 2) = (√(2 * (Real.pi * ↑v)))⁻¹ * Real.exp (Real.log ↑y / 2 + -(x - μ / ↑y) ^ 2 / (2 * (↑v / ↑y)) + -(Real.log ↑y + l * μ ^ 2 / ↑y) / 2)
  congr 2
  --> ⊢ -(x - μ) ^ 2 / (2 * ↑v) + -l * x ^ 2 / 2 = … + -(Real.log ↑y + l * μ ^ 2 / ↑y) / 2
  field_simp
  --> ⊢ (-(x - μ) ^ 2 + -(x ^ 2 * ↑v * l)) * ↑y = ↑v * Real.log ↑y * ↑y + -(x * ↑y - μ) ^ 2 + -(↑v * (Real.log ↑y * ↑y + μ ^ 2 * l))
  rw [← e]
  --> ⊢ (-(x - μ) ^ 2 + -(x ^ 2 * ↑v * l)) * (1 + l * ↑v) = ↑v * Real.log (1 + l * ↑v) * (1 + l * ↑v) + -(x * (1 + l * ↑v) - μ) ^ 2 + -(↑v * (Real.log (1 + l * ↑v) * (1 + l * ↑v) + μ ^ 2 * l))
  ring

theorem integral_exp_sq {l y : ℝ} (e : 1 + l * u ⬝ᵥ u = y) (hy : 0 < y) :
    ∫ g, Real.exp (-l * (μ + u ⬝ᵥ g) ^ 2 / 2) ∂gauss n = Real.exp (-(Real.log y + l * μ ^ 2 / y) / 2) := by
  refine ((gaussianReal_const_add (hasLaw_dot u) μ).integral_comp
    (f := fun x => Real.exp (-l * x ^ 2 / 2)) (by fun_prop)).trans ?_
  --> ⊢ ∫ (x : ℝ), Real.exp (-l * x ^ 2 / 2) ∂gaussianReal (0 + μ) (u ⬝ᵥ u).toNNReal = …
  rw [zero_add, integral_exp_sq_real _ _ _ hy]
  --> ⊢ 1 + l * ↑(u ⬝ᵥ u).toNNReal = y
  rwa [Real.coe_toNNReal (u ⬝ᵥ u) (sum_nonneg fun _ _ => mul_self_nonneg _)]

theorem integral_mul_of_orth (h : u ⬝ᵥ u' = 0) (φ ψ : ℝ → ℝ) (hφ : Continuous φ) (hψ : Continuous ψ) :
    ∫ g, φ (u ⬝ᵥ g) * ψ (u' ⬝ᵥ g) ∂gauss n = (∫ g, φ (u ⬝ᵥ g) ∂gauss n) * ∫ g, ψ (u' ⬝ᵥ g) ∂gauss n :=
  ((gaussian_dot u u').indepFun_of_covariance_eq_zero ((cov_dot u u').trans h)).integral_fun_comp_mul_comp
    (hasLaw_dot u).aemeasurable (hasLaw_dot u').aemeasurable hφ.aestronglyMeasurable hψ.aestronglyMeasurable

theorem gauss_eq : gauss n = volume.withDensity fun z => .ofReal (∏ i, gaussianPDFReal 0 1 (z i)) := by
  refine Measure.pi_eq fun s hs => ?_
  --> s : Fin n → Set ℝ;  hs : ∀ (i : Fin n), MeasurableSet (s i)
  --> ⊢ (ℙ.withDensity …) (Set.univ.pi s) = ∏ i, (gaussianReal 0 1) (s i)
  have h := gaussianPDFReal_nonneg 0 1
  --> h : ∀ (x : ℝ), 0 ≤ gaussianPDFReal 0 1 x
  rw [withDensity_apply _ (.univ_pi hs), volume_pi, Measure.restrict_pi_pi, ← ofReal_integral_eq_lintegral_ofReal
    (.fintype_prod fun _ => (integrable_gaussianPDFReal 0 1).restrict) (.of_forall fun _ => prod_nonneg fun _ _ => h _),
    integral_fintype_prod_eq_prod, ENNReal.ofReal_prod_of_nonneg fun _ _ => integral_nonneg h]
  --> ⊢ ∏ i, ENNReal.ofReal (∫ (x : ℝ) in s i, gaussianPDFReal 0 1 x ∂ℙ) = ∏ i, (gaussianReal 0 1) (s i)
  simp only [gaussianReal_apply_eq_integral _ one_ne_zero]

theorem integral_gauss (f : (Fin n → ℝ) → ℝ) :
    ∫ z, Real.exp (f z) ∂gauss n = (√(2 * Real.pi))⁻¹ ^ n * ∫ z, Real.exp (-(∑ i, z i ^ 2) / 2 + f z) := by
  rw [gauss_eq, integral_withDensity_eq_integral_toReal_smul (by fun_prop) (by simp), ← integral_const_mul]
  --> ⊢ ∫ (x : Fin n → ℝ), (ENNReal.ofReal (∏ i, gaussianPDFReal 0 1 (x i))).toReal • Real.exp (f x) ∂ℙ = ∫ (a : Fin n → ℝ), (√(2 * Real.pi))⁻¹ ^ n * Real.exp ((-∑ i, a i ^ 2) / 2 + f a)
  congr with z
  --> z : Fin n → ℝ
  --> ⊢ (ENNReal.ofReal (∏ i, gaussianPDFReal 0 1 (z i))).toReal • Real.exp (f z) = (√(2 * Real.pi))⁻¹ ^ n * Real.exp ((-∑ i, z i ^ 2) / 2 + f z)
  rw [ENNReal.toReal_ofReal (prod_nonneg fun _ _ => gaussianPDFReal_nonneg ..)]
  --> ⊢ (∏ i, gaussianPDFReal 0 1 (z i)) • Real.exp (f z) = …
  simp only [gaussianPDFReal, prod_mul_distrib, Real.exp_add, ← Real.exp_sum, ← sum_div, prod_const]
  --> ⊢ ((√(2 * Real.pi * ↑1))⁻¹ ^ #univ * Real.exp ((∑ i, -(z i - 0) ^ 2) / (2 * ↑1))) • Real.exp (f z) = (√(2 * Real.pi))⁻¹ ^ n * (Real.exp ((-∑ i, z i ^ 2) / 2) * Real.exp (f z))
  simp [mul_assoc]

theorem integral_affine {B : Matrix (Fin n) (Fin n) ℝ} (hB : B.det ≠ 0) (y : Fin n → ℝ) (hf : Measurable f) :
    ∫ z, f z = |B.det| * ∫ g, f (y + B *ᵥ g) := by
  have h := integral_map (μ := volume) B.toLin'.continuous_of_finiteDimensional.aemeasurable
    (f := fun z => f (y + z)) (Measurable.aestronglyMeasurable (by fun_prop))
  --> h : ∫ (y_1 : Fin n → ℝ), f (y + y_1) ∂Measure.map ⇑(Matrix.toLin' B) ℙ = ∫ (x : Fin n → ℝ), f (y + (Matrix.toLin' B) x)
  simp only [Matrix.toLin'_apply] at h
  --> h : ∫ (y_1 : Fin n → ℝ), f (y + y_1) ∂Measure.map ⇑(Matrix.toLin' B) ℙ = ∫ (x : Fin n → ℝ), f (y + B *ᵥ x)
  rw [← h, Real.map_matrix_volume_pi_eq_smul_volume_pi hB]
  --> ⊢ ∫ (z : Fin n → ℝ), f z = |B.det| * ∫ (y_1 : Fin n → ℝ), f (y + y_1) ∂ENNReal.ofReal |B.det⁻¹| • ℙ
  simp [integral_add_left_eq_self, hB]

theorem gibbs {B : Matrix (Fin n) (Fin n) ℝ} (hB : B.det ≠ 0) (h1 : ∀ i, B i ⬝ᵥ B i = 1) (y : Fin n → ℝ)
    (hf : Measurable f) (hi : Integrable (fun z => Real.exp (f z)) (gauss n))
    (h : MeanGe (fun g => f (y + B *ᵥ g)) r) :
    Real.exp (Real.log B.det + (r - (∑ i, y i ^ 2) / 2)) ≤ ∫ z, Real.exp (f z) ∂gauss n := by
  obtain ⟨Ψ, hΨ, hle⟩ := h
  --> Ψ : (Fin n → ℝ) → ℝ;  hΨ : HasMean Ψ r;  hle : ∀ (g : Fin n → ℝ), Ψ g ≤ (fun g => f (y + B *ᵥ g)) g
  let J (g : Fin n → ℝ) := (∑ i, g i ^ 2 - ∑ i, (y + B *ᵥ g) i ^ 2) / 2
  have hJ : HasMean J (-((∑ i, y i ^ 2) / 2)) := by
    convert HasMean.sum univ fun i => ((hasMean_mul (Pi.single i 1) (Pi.single i 1) 0 0).const_mul (1 / 2)).add
      ((hasMean_mul (B i) (B i) (y i) (y i)).const_mul (-1 / 2)) using 1
    --> ⊢ J = fun g => ∑ i, (1 / 2 * ((0 + Pi.single i 1 ⬝ᵥ g) * (0 + Pi.single i 1 ⬝ᵥ g)) + -1 / 2 * ((y i + B i ⬝ᵥ g) * (y i + B i ⬝ᵥ g)))
    · simp only [J, ← sum_sub_distrib, sum_div, Pi.add_apply, Matrix.mulVec, single_dotProduct]
      --> ⊢ (fun g => ∑ i, (g i ^ 2 - (y i + (fun j => B i j) ⬝ᵥ g) ^ 2) / 2) = fun g => ∑ x, (1 / 2 * ((0 + 1 * g x) * (0 + 1 * g x)) + -1 / 2 * ((y x + B x ⬝ᵥ g) * (y x + B x ⬝ᵥ g)))
      exact funext fun g => sum_congr rfl fun i _ => by ring
    --> ⊢ -((∑ i, y i ^ 2) / 2) = ∑ i, (1 / 2 * (0 * 0 + Pi.single i 1 ⬝ᵥ Pi.single i 1) + -1 / 2 * (y i * y i + B i ⬝ᵥ B i))
    · simp only [sum_div, ← sum_neg_distrib, h1, single_dotProduct, Pi.single_eq_same]
      --> ⊢ ∑ x, -(y x ^ 2 / 2) = ∑ x, (1 / 2 * (0 * 0 + 1 * 1) + -1 / 2 * (y x * y x + 1))
      exact sum_congr rfl fun i _ => by ring
  have e : ∫ z, Real.exp (f z) ∂gauss n = |B.det| * ∫ g, Real.exp (f (y + B *ᵥ g) + J g) ∂gauss n := by
    rw [integral_gauss, integral_gauss, integral_affine hB y (by fun_prop), mul_left_comm]
    --> ⊢ |B.det| * ((√(2 * Real.pi))⁻¹ ^ n * ∫ (g : Fin n → ℝ), Real.exp ((-∑ i, (y + B *ᵥ g) i ^ 2) / 2 + f (y + B *ᵥ g))) = |B.det| * ((√(2 * Real.pi))⁻¹ ^ n * ∫ (z : Fin n → ℝ), Real.exp ((-∑ i, z i ^ 2) / 2 + (f (y + B *ᵥ z) + J z)))
    congr with g
    --> g : Fin n → ℝ  ⊢ … = Real.exp ((-∑ i, g i ^ 2) / 2 + (f (y + B *ᵥ g) + J g))
    congr 1
    --> ⊢ (-∑ i, (y + B *ᵥ g) i ^ 2) / 2 + f (y + B *ᵥ g) = (-∑ i, g i ^ 2) / 2 + (f (y + B *ᵥ g) + J g)
    ring
  have hi' : Integrable (fun g => Real.exp (f (y + B *ᵥ g) + J g)) (gauss n) :=
    .of_integral_ne_zero (right_ne_zero_of_mul (e ▸ integral_exp_pos hi).ne')
  have hle' g : Real.exp (Ψ g + J g) ≤ Real.exp (f (y + B *ᵥ g) + J g) := by simpa using hle g
  have h2 := hΨ.add hJ
  --> h2 : HasMean (fun g => Ψ g + J g) (r + -((∑ i, y i ^ 2) / 2))
  have h3 : Integrable (fun g => Real.exp (Ψ g + J g)) (gauss n) :=
    hi'.mono' (Real.continuous_exp.comp_aestronglyMeasurable h2.int.1) (.of_forall fun g => by simpa using hle g)
  rw [e, Real.exp_add, Real.exp_log_eq_abs hB, sub_eq_add_neg, ← h2.eq]
  --> ⊢ |B.det| * Real.exp (∫ (g : Fin n → ℝ), Ψ g + J g ∂gauss n) ≤ |B.det| * ∫ (g : Fin n → ℝ), Real.exp (f (y + B *ᵥ g) + J g) ∂gauss n
  gcongr
  --> ⊢ Real.exp (∫ (g : Fin n → ℝ), Ψ g + J g ∂gauss n) ≤ ∫ (g : Fin n → ℝ), Real.exp (f (y + B *ᵥ g) + J g) ∂gauss n
  exact (convexOn_exp.map_integral_le Real.continuousOn_exp isClosed_univ (by simp) h2.int h3).trans
    (integral_mono h3 hi' hle')

open scoped MatrixOrder in
theorem exists_gram {C : Matrix (Fin n) (Fin n) ℝ} (hC : C.PosDef) : ∃ B : Matrix (Fin n) (Fin n) ℝ,
    B.det ≠ 0 ∧ Real.log C.det = 2 * Real.log B.det ∧ ∀ i j, C i j = B i ⬝ᵥ B j := by
  obtain ⟨B, rfl⟩ := CStarAlgebra.nonneg_iff_eq_mul_star_self.1 hC.posSemidef.nonneg
  --> B : Matrix (Fin n) (Fin n) ℝ;  hC : (B * star B).PosDef
  --> ⊢ ∃ B_1, B_1.det ≠ 0 ∧ Real.log (B * star B).det = 2 * Real.log B_1.det ∧ ∀ (i j : Fin n), (B * star B) i j = B_1 i ⬝ᵥ B_1 j
  have e : (B * star B).det = B.det ^ 2 := by simp [Matrix.star_eq_conjTranspose, sq]
  exact ⟨B, fun h => hC.det_pos.ne' (by simp [e, h]), by simp [e], fun i j => rfl⟩

end MC.Entropy

end
end

section -- Entropy.Kernel


/-! The Mehler kernel, its Gaussian means, and its discretisation. -/

noncomputable section
namespace MC.Entropy
open MeasureTheory Finset

def quad (ρ a b : ℝ) : ℝ := ρ / (1 - ρ ^ 2) * (ρ * (a ^ 2 + b ^ 2) + 2 * (a * b))

/-- The logarithm of the Mehler kernel with correlation `-ρ`. -/
def ell (ρ a b : ℝ) : ℝ := -(Real.log (1 - ρ ^ 2) + quad ρ a b) / 2

/-- An admissible weight. -/
structure Wt (κ ρ : ℝ) : Prop where
  nonneg : 0 ≤ ρ
  sub_pos : 0 < 1 - ρ
  le : 1 ≤ κ * (1 - ρ)

variable {κ ρ : ℝ}

theorem Wt.one_le (h : Wt κ ρ) : 1 ≤ κ := le_of_mul_le_mul_right (by linarith [h.1, h.3]) h.2

theorem Wt.pos (h : Wt κ ρ) : 0 < 1 - ρ ^ 2 := by nlinarith [h.1, h.2]

theorem Wt.coef_nonneg (h : Wt κ ρ) : 0 ≤ ρ / (1 - ρ ^ 2) := div_nonneg h.1 h.pos.le

theorem Wt.abs_mul_le (h : Wt κ ρ) {x b : ℝ} (hx : |x| ≤ (1 + ρ) * b) : |ρ / (1 - ρ ^ 2) * x| ≤ κ * b := by
  have h0 := (abs_nonneg x).trans hx
  --> h0 : 0 ≤ (1 + ρ) * b
  rw [abs_mul, abs_of_nonneg h.coef_nonneg, div_mul_eq_mul_div, div_le_iff₀ h.pos]
  --> ⊢ ρ * |x| ≤ κ * b * (1 - ρ ^ 2)
  linarith [mul_le_mul_of_nonneg_right h.3 h0, mul_nonneg h.2.le (abs_nonneg x)]

theorem Wt.abs_log_le (h : Wt κ ρ) : |Real.log (1 - ρ ^ 2)| ≤ κ := by
  have h0 := h.pos
  --> h0 : 0 < 1 - ρ ^ 2
  have h1 := le_of_abs_le (h.abs_mul_le (x := ρ) (b := 1) (by simp [abs_of_nonneg h.1]))
  --> h1 : ρ / (1 - ρ ^ 2) * ρ ≤ κ * 1
  have h2 : ρ / (1 - ρ ^ 2) * ρ = (1 - ρ ^ 2)⁻¹ - 1 := by field_simp; /-> ⊢ ρ ^ 2 = 1 - (1 - ρ ^ 2) -/ ring
  rw [abs_of_nonpos (Real.log_nonpos h0.le (by linarith [sq_nonneg ρ]))]
  --> ⊢ -Real.log (1 - ρ ^ 2) ≤ κ
  linarith [Real.one_sub_inv_le_log_of_pos h0]

theorem Wt.abs_ell_le (h : Wt κ ρ) (a b : ℝ) : |ell ρ a b| ≤ κ * (1 + a ^ 2 + b ^ 2) / 2 := by
  have h1 : |quad ρ a b| ≤ κ * (a ^ 2 + b ^ 2) := by
    have := mul_nonneg h.1 (add_nonneg (sq_nonneg a) (sq_nonneg b))
    --> this : 0 ≤ ρ * (a ^ 2 + b ^ 2)
    exact h.abs_mul_le (abs_le.2 ⟨by linarith [sq_nonneg (a + b)], by linarith [sq_nonneg (a - b)]⟩)
  have h2 := abs_le.1 ((abs_add_le _ _).trans (add_le_add h.abs_log_le h1))
  --> h2 : -(κ + κ * (a ^ 2 + b ^ 2)) ≤ Real.log (1 - ρ ^ 2) + quad ρ a b ∧ Real.log (1 - ρ ^ 2) + quad ρ a b ≤ κ + κ * (a ^ 2 + b ^ 2)
  rw [ell, abs_le]
  --> ⊢ -(κ * (1 + a ^ 2 + b ^ 2) / 2) ≤ -(Real.log (1 - ρ ^ 2) + quad ρ a b) / 2 ∧ -(Real.log (1 - ρ ^ 2) + quad ρ a b) / 2 ≤ κ * (1 + a ^ 2 + b ^ 2) / 2
  constructor <;> linarith

theorem Wt.ell_le (h : Wt κ ρ) {a b : ℝ} (e : a * b = 0) : ell ρ a b ≤ κ / 2 := by
  have h0 := h.1
  --> h0 : 0 ≤ ρ
  have h1 : 0 ≤ quad ρ a b := mul_nonneg h.coef_nonneg (by rw [e]; /-> ⊢ 0 ≤ ρ * (a ^ 2 + b ^ 2) + 2 * 0 -/ positivity)
  rw [ell]
  --> ⊢ -(Real.log (1 - ρ ^ 2) + quad ρ a b) / 2 ≤ κ / 2
  linarith [abs_le.1 h.abs_log_le]

theorem isCompact_wt (hκ : 0 < κ) : IsCompact {ρ | Wt κ ρ} := by
  convert isCompact_Icc (a := 0) (b := 1 - 1 / κ)
  --> ⊢ {ρ | Wt κ ρ} = Set.Icc 0 (1 - 1 / κ)
  ext ρ
  --> ρ : ℝ  ⊢ ρ ∈ {ρ | Wt κ ρ} ↔ ρ ∈ Set.Icc 0 (1 - 1 / κ)
  rw [Set.mem_Icc, le_sub_comm, div_le_iff₀' hκ]
  --> ⊢ ρ ∈ {ρ | Wt κ ρ} ↔ 0 ≤ ρ ∧ 1 ≤ κ * (1 - ρ)
  exact ⟨fun h => ⟨h.1, h.3⟩, fun h => ⟨h.1, pos_of_mul_pos_right (one_pos.trans_le h.2) hκ.le, h.2⟩⟩

theorem exists_round (B : ℝ) {η : ℝ} (hη : 0 < η) : ∃ D : ℝ → ℝ, Measurable D ∧ (∃ T : Finset ℝ, ∀ a, D a ∈ T) ∧
    ∀ a, |a| ≤ B ∧ |D a - a| ≤ η ∨ B < |a| ∧ D a = 0 := by
  refine ⟨fun a => if |a| ≤ B then ⌊a / η⌋ * η else 0, ?_,
    ⟨insert 0 ((Icc ⌊-B / η⌋ ⌊B / η⌋).image fun k : ℤ => k * η), fun a => ?_⟩, fun a => ?_⟩
  --> ⊢ Measurable fun a => if |a| ≤ B then ↑⌊a / η⌋ * η else 0
  · exact .ite (measurableSet_le (by fun_prop) (by fun_prop)) (by fun_prop) (by fun_prop)
  --> a : ℝ
  --> ⊢ (fun a => if |a| ≤ B then ↑⌊a / η⌋ * η else 0) a ∈ insert 0 (image (fun k => ↑k * η) (Icc ⌊-B / η⌋ ⌊B / η⌋))
  all_goals dsimp only; split_ifs with h
  --> h : |a| ≤ B  ⊢ ↑⌊a / η⌋ * η ∈ insert 0 (image (fun k => ↑k * η) (Icc ⌊-B / η⌋ ⌊B / η⌋))
  · have ⟨h1, h2⟩ := abs_le.1 h
    --> h1 : -B ≤ a;  h2 : a ≤ B
    exact mem_insert_of_mem (mem_image_of_mem _ (mem_Icc.2 ⟨by gcongr, by gcongr⟩))
  --> h : ¬|a| ≤ B  ⊢ 0 ∈ insert 0 (image (fun k => ↑k * η) (Icc ⌊-B / η⌋ ⌊B / η⌋))
  · simp
  --> h : |a| ≤ B  ⊢ |a| ≤ B ∧ |↑⌊a / η⌋ * η - a| ≤ η ∨ B < |a| ∧ ↑⌊a / η⌋ * η = 0
  · rw [abs_sub_comm, abs_of_nonneg (Int.sub_floor_div_mul_nonneg a hη)]
    --> ⊢ |a| ≤ B ∧ a - ↑⌊a / η⌋ * η ≤ η ∨ B < |a| ∧ ↑⌊a / η⌋ * η = 0
    exact .inl ⟨h, (Int.sub_floor_div_mul_lt a hη).le⟩
  --> h : ¬|a| ≤ B  ⊢ |a| ≤ B ∧ |0 - a| ≤ η ∨ B < |a| ∧ 0 = 0
  · exact .inr ⟨not_le.1 h, rfl⟩

theorem exists_disc_pointwise (hκ : 0 < κ) {δ : ℝ} (hδ : 0 < δ) : ∃ D : ℝ → ℝ, Measurable D ∧
    (∃ T : Finset ℝ, ∀ a, D a ∈ T) ∧ ∀ ρ, Wt κ ρ → ∀ a b W, 1 + a ^ 2 + b ^ 2 ≤ W →
      ell ρ a b ≤ ell ρ (D a) (D b) + δ * W ^ 2 ∧
      Real.exp (ell ρ (D a) (D b)) ≤ Real.exp (ell ρ a b) + δ * W ^ 2 := by
  obtain ⟨B, hB⟩ : ∃ B, δ * B = 3 * κ + Real.exp (κ / 2) := ⟨_, mul_div_cancel₀ _ hδ.ne'⟩
  have hc : ContinuousOn (fun p : ℝ × ℝ × ℝ => ell p.1 p.2.1 p.2.2) ({ρ | Wt κ ρ} ×ˢ Metric.closedBall 0 (B + 1)) := by
    refine continuousOn_of_forall_continuousAt fun p hp => ?_
    --> p : ℝ × ℝ × ℝ;  hp : p ∈ {ρ | Wt κ ρ} ×ˢ Metric.closedBall 0 (B + 1)
    --> ⊢ ContinuousAt (fun p => ell p.1 p.2.1 p.2.2) p
    have := (Wt.pos hp.1).ne'
    --> this : 1 - p.1 ^ 2 ≠ 0
    unfold ell quad
    --> ⊢ ContinuousAt (fun p => -(Real.log (1 - p.1 ^ 2) + p.1 / (1 - p.1 ^ 2) * (p.1 * (p.2.1 ^ 2 + p.2.2 ^ 2) + 2 * (p.2.1 * p.2.2))) / 2) p
    fun_prop (disch := assumption)
  obtain ⟨η, hη, hu⟩ := Metric.uniformContinuousOn_iff_le.1
    (((isCompact_wt hκ).prod (isCompact_closedBall _ _)).uniformContinuousOn_of_continuous (hc.prodMk hc.rexp)) δ hδ
  --> η : ℝ;  hη : η > 0
  --> hu : ∀ x ∈ {ρ | Wt κ ρ} ×ˢ Metric.closedBall 0 (B + 1), ∀ y ∈ {ρ | Wt κ ρ} ×ˢ Metric.closedBall 0 (B + 1), dist x y ≤ η → dist (ell x.1 x.2.1 x.2.2, Real.exp (ell x.1 x.2.1 x.2.2)) (ell y.1 y.2.1 y.2.2, Real.exp (ell y.1 y.2.1 y.2.2)) ≤ δ
  obtain ⟨D, hm, hT, hD⟩ := exists_round B (lt_min hη one_pos)
  --> D : ℝ → ℝ;  hm : Measurable D;  hT : ∃ T, ∀ (a : ℝ), D a ∈ T
  --> hD : ∀ (a : ℝ), |a| ≤ B ∧ |D a - a| ≤ min η 1 ∨ B < |a| ∧ D a = 0
  simp only [le_min_iff] at hD
  --> hD : ∀ (a : ℝ), |a| ≤ B ∧ |D a - a| ≤ η ∧ |D a - a| ≤ 1 ∨ B < |a| ∧ D a = 0
  refine ⟨D, hm, hT, fun ρ hρ a b W hW => ?_⟩
  --> ρ : ℝ;  hρ : Wt κ ρ;  a b W : ℝ;  hW : 1 + a ^ 2 + b ^ 2 ≤ W
  have hW1 : 1 ≤ W := by linarith [sq_nonneg a, sq_nonneg b]
  by_cases h : B < W ∧ D a * D b = 0
  --> h : B < W ∧ D a * D b = 0
  · have hsq a : D a ^ 2 ≤ 2 + 2 * a ^ 2 := by
      rcases hD a with h | h
      --> h : |a| ≤ B ∧ |D a - a| ≤ η ∧ |D a - a| ≤ 1
      · linarith [(sq_le_one_iff_abs_le_one _).2 h.2.2, sq_nonneg (D a - 2 * a)]
      --> h : B < |a| ∧ D a = 0
      · rw [h.2]; /-> ⊢ 0 ^ 2 ≤ 2 + 2 * a ^ 2 -/ linarith [sq_nonneg a]
    have h1 : (3 * κ + Real.exp (κ / 2)) * W ≤ δ * W ^ 2 := by rw [← hB, sq, ← mul_assoc]; gcongr; /-> ⊢ B ≤ W -/ exact h.1.le
    have h2 : κ * (1 + D a ^ 2 + D b ^ 2) ≤ κ * (5 * W) := by gcongr; /-> ⊢ 1 + D a ^ 2 + D b ^ 2 ≤ 5 * W -/ linarith [hsq a, hsq b]
    have h3 := Real.exp_pos (κ / 2)
    --> h3 : 0 < Real.exp (κ / 2)
    have h4 := mul_le_mul_of_nonneg_left hW1 h3.le
    --> h4 : Real.exp (κ / 2) * 1 ≤ Real.exp (κ / 2) * W
    constructor
    --> ⊢ ell ρ a b ≤ ell ρ (D a) (D b) + δ * W ^ 2
    · linarith [abs_le.1 (hρ.abs_ell_le a b), abs_le.1 (hρ.abs_ell_le (D a) (D b)), mul_le_mul_of_nonneg_left hW hκ.le]
    --> ⊢ Real.exp (ell ρ (D a) (D b)) ≤ Real.exp (ell ρ a b) + δ * W ^ 2
    · linarith [Real.exp_le_exp.2 (hρ.ell_le h.2), Real.exp_pos (ell ρ a b), mul_le_mul_of_nonneg_left hW1 hκ.le]
  --> h : ¬(B < W ∧ D a * D b = 0)
  have small x (h1 : 1 + x ^ 2 ≤ W) (h2 : D x = 0 → D a * D b = 0) : |x| ≤ B + 1 ∧ |D x| ≤ B + 1 ∧ |D x - x| ≤ η := by
    rcases hD x with hx | hx
    --> hx : |x| ≤ B ∧ |D x - x| ≤ η ∧ |D x - x| ≤ 1
    · exact ⟨by linarith, by linarith [abs_sub_abs_le_abs_sub (D x) x], hx.2.1⟩
    --> hx : B < |x| ∧ D x = 0
    · exact (h ⟨by linarith [sq_nonneg (|x| - 1), sq_abs x, abs_nonneg x], h2 hx.2⟩).elim
  have ha := small a (by linarith [sq_nonneg b]) (by simp +contextual)
  --> ha : |a| ≤ B + 1 ∧ |D a| ≤ B + 1 ∧ |D a - a| ≤ η
  have hb := small b (by linarith [sq_nonneg a]) (by simp +contextual)
  --> hb : |b| ≤ B + 1 ∧ |D b| ≤ B + 1 ∧ |D b - b| ≤ η
  have h1 := hu (ρ, D a, D b) ⟨hρ, by simp [ha, hb]⟩ (ρ, a, b) ⟨hρ, by simp [ha, hb]⟩
    (by simp [Prod.dist_eq, Real.dist_eq, ha, hb])
  --> h1 : dist (ell (ρ, D a, D b).1 (ρ, D a, D b).2.1 (ρ, D a, D b).2.2, Real.exp (ell (ρ, D a, D b).1 (ρ, D a, D b).2.1 (ρ, D a, D b).2.2)) (ell (ρ, a, b).1 (ρ, a, b).2.1 (ρ, a, b).2.2, Real.exp (ell (ρ, a, b).1 (ρ, a, b).2.1 (ρ, a, b).2.2)) ≤ δ
  simp only [Prod.dist_eq, Real.dist_eq, max_le_iff, abs_le] at h1
  --> h1 : (-δ ≤ ell ρ (D a) (D b) - ell ρ a b ∧ ell ρ (D a) (D b) - ell ρ a b ≤ δ) ∧ -δ ≤ Real.exp (ell ρ (D a) (D b)) - Real.exp (ell ρ a b) ∧ Real.exp (ell ρ (D a) (D b)) - Real.exp (ell ρ a b) ≤ δ
  have h2 : δ ≤ δ * W ^ 2 := le_mul_of_one_le_right hδ.le (one_le_pow₀ hW1)
  constructor <;> linarith only [h1, h2]

variable {n : ℕ} {u u' : Fin n → ℝ} (μ μ' : ℝ)

theorem hasMean_ell (hu : u ⬝ᵥ u = 1) (hu' : u' ⬝ᵥ u' = 1) :
    HasMean (fun g => ell ρ (μ + u ⬝ᵥ g) (μ' + u' ⬝ᵥ g)) (ell ρ μ μ' - ρ / (1 - ρ ^ 2) * (u ⬝ᵥ u' + ρ)) := by
  convert ((hasMean_const (Real.log (1 - ρ ^ 2))).add (((((hasMean_mul u u μ μ).add (hasMean_mul u' u' μ' μ')).const_mul
    ρ).add ((hasMean_mul u u' μ μ').const_mul 2)).const_mul (ρ / (1 - ρ ^ 2)))).const_mul (-1 / 2) using 1
  --> ⊢ … = fun g => -1 / 2 * (Real.log (1 - ρ ^ 2) + ρ / (1 - ρ ^ 2) * (ρ * ((μ + u ⬝ᵥ g) * (μ + u ⬝ᵥ g) + (μ' + u' ⬝ᵥ g) * (μ' + u' ⬝ᵥ g)) + 2 * ((μ + u ⬝ᵥ g) * (μ' + u' ⬝ᵥ g))))
  · ext g; rw [ell, quad]; /-> g : Fin n → ℝ  ⊢ -(Real.log (1 - ρ ^ 2) + ρ / (1 - ρ ^ 2) * (ρ * ((μ + u ⬝ᵥ g) ^ 2 + (μ' + u' ⬝ᵥ g) ^ 2) + 2 * ((μ + u ⬝ᵥ g) * (μ' + u' ⬝ᵥ g)))) / 2 = … -/ ring
  --> ⊢ ell ρ μ μ' - ρ / (1 - ρ ^ 2) * (u ⬝ᵥ u' + ρ) = -1 / 2 * (Real.log (1 - ρ ^ 2) + ρ / (1 - ρ ^ 2) * (ρ * (μ * μ + u ⬝ᵥ u + (μ' * μ' + u' ⬝ᵥ u')) + 2 * (μ * μ' + u ⬝ᵥ u')))
  · rw [ell, quad, hu, hu']; /-> ⊢ -(Real.log (1 - ρ ^ 2) + ρ / (1 - ρ ^ 2) * (ρ * (μ ^ 2 + μ' ^ 2) + 2 * (μ * μ'))) / 2 - ρ / (1 - ρ ^ 2) * (u ⬝ᵥ u' + ρ) = -1 / 2 * (Real.log (1 - ρ ^ 2) + ρ / (1 - ρ ^ 2) * (ρ * (μ * μ + 1 + (μ' * μ' + 1)) + 2 * (μ * μ' + u ⬝ᵥ u'))) -/ ring

theorem hasMean_exp_ell (hu : u ⬝ᵥ u = 1) (hu' : u' ⬝ᵥ u' = 1) (h : Wt κ ρ) {y : ℝ} (e : y = 1 + ρ * u ⬝ᵥ u')
    (hy : 0 < y) : HasMean (fun g => Real.exp (ell ρ (μ + u ⬝ᵥ g) (μ' + u' ⬝ᵥ g)))
      (Real.exp (-(ρ * μ * μ' * y⁻¹)) * y⁻¹) := by
  suffices H : _ = _ from ⟨.of_integral_ne_zero (H.trans_ne (by positivity)), H⟩
  --> ⊢ ∫ (a : Fin n → ℝ), Real.exp (ell ρ (μ + u ⬝ᵥ a) (μ' + u' ⬝ᵥ a)) ∂gauss n = Real.exp (-(ρ * μ * μ' * y⁻¹)) * y⁻¹
  have h1 := h.2
  --> h1 : 0 < 1 - ρ
  have h2 : 0 < 1 + ρ := by linarith [h.1]
  have e1 : 1 - ρ ^ 2 = (1 - ρ) * (1 + ρ) := by ring
  have e2 := dotProduct_comm u' u
  --> e2 : u' ⬝ᵥ u = u ⬝ᵥ u'
  have H := integral_mul_of_orth (u + u') (u - u') (by simp [hu, hu', e2]; /-> ⊢ 1 + u ⬝ᵥ u' - (u ⬝ᵥ u' + 1) = 0 -/ ring)
    (fun x => Real.exp (-(ρ / 2 / (1 - ρ)) * (μ + μ' + x) ^ 2 / 2))
    (fun x => Real.exp (-(-ρ / 2 / (1 + ρ)) * (μ - μ' + x) ^ 2 / 2)) (by fun_prop) (by fun_prop)
  --> H : ∫ (g : Fin n → ℝ), Real.exp (-(ρ / 2 / (1 - ρ)) * (μ + μ' + (u + u') ⬝ᵥ g) ^ 2 / 2) * Real.exp (-(-ρ / 2 / (1 + ρ)) * (μ - μ' + (u - u') ⬝ᵥ g) ^ 2 / 2) ∂gauss n = (∫ (g : Fin n → ℝ), Real.exp (-(ρ / 2 / (1 - ρ)) * (μ + μ' + (u + u') ⬝ᵥ g) ^ 2 / 2) ∂gauss n) * ∫ (g : Fin n → ℝ), Real.exp (-(-ρ / 2 / (1 + ρ)) * (μ - μ' + (u - u') ⬝ᵥ g) ^ 2 / 2) ∂gauss n
  rw [integral_exp_sq _ _ (by simp [hu, hu', e2, e]; field_simp; ring) (div_pos hy h1),
    integral_exp_sq _ _ (by simp [hu, hu', e2, e]; field_simp; ring) (div_pos hy h2)] at H
  --> H : … = Real.exp (-(Real.log (y / (1 - ρ)) + ρ / 2 / (1 - ρ) * (μ + μ') ^ 2 / (y / (1 - ρ))) / 2) * Real.exp (-(Real.log (y / (1 + ρ)) + -ρ / 2 / (1 + ρ) * (μ - μ') ^ 2 / (y / (1 + ρ))) / 2)
  convert congr(Real.exp (-Real.log (1 - ρ ^ 2) / 2) * $H) using 1
  --> ⊢ … = Real.exp (-Real.log (1 - ρ ^ 2) / 2) * ∫ (g : Fin n → ℝ), Real.exp (-(ρ / 2 / (1 - ρ)) * (μ + μ' + (u + u') ⬝ᵥ g) ^ 2 / 2) * Real.exp (-(-ρ / 2 / (1 + ρ)) * (μ - μ' + (u - u') ⬝ᵥ g) ^ 2 / 2) ∂gauss n
  · rw [← integral_const_mul]
    --> ⊢ … = ∫ (a : Fin n → ℝ), … * (Real.exp (-(ρ / 2 / (1 - ρ)) * (μ + μ' + (u + u') ⬝ᵥ a) ^ 2 / 2) * Real.exp (-(-ρ / 2 / (1 + ρ)) * (μ - μ' + (u - u') ⬝ᵥ a) ^ 2 / 2)) ∂gauss n
    congr with g
    --> g : Fin n → ℝ
    --> ⊢ Real.exp (ell ρ (μ + u ⬝ᵥ g) (μ' + u' ⬝ᵥ g)) = … * (Real.exp (-(ρ / 2 / (1 - ρ)) * (μ + μ' + (u + u') ⬝ᵥ g) ^ 2 / 2) * Real.exp (-(-ρ / 2 / (1 + ρ)) * (μ - μ' + (u - u') ⬝ᵥ g) ^ 2 / 2))
    simp only [← Real.exp_add, ell, quad, e1, add_dotProduct, sub_dotProduct, Real.exp_eq_exp]
    --> ⊢ -(Real.log ((1 - ρ) * (1 + ρ)) + ρ / ((1 - ρ) * (1 + ρ)) * (ρ * ((μ + u ⬝ᵥ g) ^ 2 + (μ' + u' ⬝ᵥ g) ^ 2) + 2 * ((μ + u ⬝ᵥ g) * (μ' + u' ⬝ᵥ g)))) / 2 = -Real.log ((1 - ρ) * (1 + ρ)) / 2 + (-(ρ / 2 / (1 - ρ)) * (μ + μ' + (u ⬝ᵥ g + u' ⬝ᵥ g)) ^ 2 / 2 + -(-ρ / 2 / (1 + ρ)) * (μ - μ' + (u ⬝ᵥ g - u' ⬝ᵥ g)) ^ 2 / 2)
    field_simp
    --> ⊢ -(2 * ((1 - ρ) * (1 + ρ) * Real.log ((1 - ρ) * (1 + ρ)) + ρ * (… + (μ + u ⬝ᵥ g) * (μ' + u' ⬝ᵥ g) * 2))) = -((1 - ρ) * (1 + ρ) * Real.log ((1 - ρ) * (1 + ρ)) * 2) + ρ * (-((1 + ρ) * (μ + μ' + (u ⬝ᵥ g + u' ⬝ᵥ g)) ^ 2) + (1 - ρ) * (μ - μ' + (u ⬝ᵥ g - u' ⬝ᵥ g)) ^ 2)
    ring
  --> ⊢ … = Real.exp (-Real.log (1 - ρ ^ 2) / 2) * (Real.exp (-(Real.log (y / (1 - ρ)) + ρ / 2 / (1 - ρ) * (μ + μ') ^ 2 / (y / (1 - ρ))) / 2) * Real.exp (-(Real.log (y / (1 + ρ)) + -ρ / 2 / (1 + ρ) * (μ - μ') ^ 2 / (y / (1 + ρ))) / 2))
  · rw [← Real.exp_log (mul_pos (Real.exp_pos _) (inv_pos.2 hy))]
    --> ⊢ Real.exp (Real.log (Real.exp (-(ρ * μ * μ' * y⁻¹)) * y⁻¹)) = …
    simp (disch := positivity) only [← Real.exp_add, e1, Real.exp_eq_exp, Real.log_mul, Real.log_div, Real.log_exp,
      Real.log_inv]
    --> ⊢ -(ρ * μ * μ' * y⁻¹) + -Real.log y = -(Real.log (1 - ρ) + Real.log (1 + ρ)) / 2 + (-(Real.log y - Real.log (1 - ρ) + …) / 2 + -(Real.log y - Real.log (1 + ρ) + …) / 2)
    field_simp
    --> ⊢ (-(ρ * μ * μ') + -(y * Real.log y)) * 2 ^ 2 = -(y * … * 2) + (-(y * 2 * (Real.log y - Real.log (1 - ρ)) + ρ * (μ + μ') ^ 2) + -(y * 2 * (Real.log y - Real.log (1 + ρ)) + -(ρ * (μ - μ') ^ 2)))
    ring

theorem mehler_le {x y t b : ℝ} (hκ : 1 ≤ κ) (hy : 0 ≤ y) (hyκ : y ≤ κ) (e : y * (1 + x) = 1) (ht : |t| ≤ b)
    (hb : b * κ ≤ 1) : Real.exp (-(t * y)) * y ≤ 1 - t + 3 * κ * |x| + (b * κ) ^ 2 * κ := by
  have hb0 := (abs_nonneg t).trans ht
  --> hb0 : 0 ≤ b
  have h1 : |t * y| ≤ b * κ := by rw [abs_mul, abs_of_nonneg hy]; /-> ⊢ |t| * y ≤ b * κ -/ gcongr
  have h2 := le_of_abs_le (Real.abs_exp_sub_one_sub_id_le (x := -(t * y)) (by rw [abs_neg]; /-> ⊢ |t * y| ≤ 1 -/ linarith))
  --> h2 : Real.exp (-(t * y)) - 1 - -(t * y) ≤ (-(t * y)) ^ 2
  have h3 : (t * y) ^ 2 * y ≤ (b * κ) ^ 2 * κ := by rw [← sq_abs]; /-> ⊢ |t * y| ^ 2 * y ≤ (b * κ) ^ 2 * κ -/ gcongr
  have h4 : |t * y + t - 1| ≤ 3 := by
    have := le_mul_of_one_le_right hb0 hκ
    --> this : b ≤ b * κ
    rw [abs_le] at *
    --> ht : -b ≤ t ∧ t ≤ b;  h1 : -(b * κ) ≤ t * y ∧ t * y ≤ b * κ  ⊢ -3 ≤ t * y + t - 1 ∧ t * y + t - 1 ≤ 3
    constructor <;> linarith
  have h5 : |(t * y + t - 1) * y * x| ≤ 3 * κ * |x| := by rw [abs_mul, abs_mul, abs_of_nonneg hy]; /-> ⊢ |t * y + t - 1| * y * |x| ≤ 3 * κ * |x| -/ gcongr
  linear_combination y * h2 + h3 + le_of_abs_le h5 - (t * y + t - 1) * e

/-- A discretisation that changes the means of the kernel and its logarithm by at most `δ`, for shifts up to `σ`. -/
structure Disc (κ σ δ : ℝ) (T : Finset ℝ) (D : ℝ → ℝ) : Prop where
  meas : Measurable D
  mem : ∀ a, D a ∈ T
  mean : ∀ {n} {u u' : Fin n → ℝ} {ρ μ μ'}, u ⬝ᵥ u = 1 → u' ⬝ᵥ u' = 1 → Wt κ ρ → |μ| ≤ σ → |μ'| ≤ σ →
    MeanGe (fun g => ell ρ (D (μ + u ⬝ᵥ g)) (D (μ' + u' ⬝ᵥ g))) (ell ρ μ μ' - κ * |u ⬝ᵥ u' + ρ| - δ) ∧
    MeanGe (fun g => 1 - Real.exp (ell ρ (D (μ + u ⬝ᵥ g)) (D (μ' + u' ⬝ᵥ g))))
      (ρ * μ * μ' - 3 * κ * (ρ * |u ⬝ᵥ u'|) - 2 * δ)

theorem exists_disc {σ δ : ℝ} (hκ : 1 ≤ κ) (hδ : 0 < δ) (hσ : σ ^ 2 * κ ≤ 1) (hσδ : (σ ^ 2 * κ) ^ 2 * κ ≤ δ) :
    ∃ T D, Disc κ σ δ T D := by
  obtain ⟨m, hm0, hm⟩ := exists_fourth
  --> m : ℝ;  hm0 : 0 ≤ m;  hm : ∀ (n : ℕ) (u : Fin n → ℝ), u ⬝ᵥ u = 1 → HasMean (fun g => (u ⬝ᵥ g) ^ 4) m
  obtain ⟨η, hη, hηδ⟩ := exists_pos_mul_lt hδ (33 * (1 + m + m))
  --> η : ℝ;  hη : 0 < η;  hηδ : 33 * (1 + m + m) * η < δ
  obtain ⟨D, hD, ⟨T, hT⟩, H⟩ := exists_disc_pointwise (one_pos.trans_le hκ) hη
  --> D : ℝ → ℝ;  hD : Measurable D
  --> H : ∀ (ρ : ℝ), Wt κ ρ → ∀ (a b W : ℝ), 1 + a ^ 2 + b ^ 2 ≤ W → ell ρ a b ≤ ell ρ (D a) (D b) + η * W ^ 2 ∧ Real.exp (ell ρ (D a) (D b)) ≤ Real.exp (ell ρ a b) + η * W ^ 2
  --> T : Finset ℝ;  hT : ∀ (a : ℝ), D a ∈ T
  refine ⟨T, D, hD, hT, fun {n u u' ρ μ μ'} hu hu' hρ hμ hμ' => ?_⟩
  --> n : ℕ;  u u' : Fin n → ℝ;  ρ μ μ' : ℝ;  hu : u ⬝ᵥ u = 1;  hu' : u' ⬝ᵥ u' = 1;  hρ : Wt κ ρ
  --> hμ : |μ| ≤ σ;  hμ' : |μ'| ≤ σ
  --> ⊢ MeanGe (fun g => ell ρ (D (μ + u ⬝ᵥ g)) (D (μ' + u' ⬝ᵥ g))) (ell ρ μ μ' - κ * |u ⬝ᵥ u' + ρ| - δ) ∧ MeanGe (fun g => 1 - Real.exp (ell ρ (D (μ + u ⬝ᵥ g)) (D (μ' + u' ⬝ᵥ g)))) (ρ * μ * μ' - 3 * κ * (ρ * |u ⬝ᵥ u'|) - 2 * δ)
  have hW := (((hasMean_const 1).add (hm n u hu)).add (hm n u' hu')).const_mul (-33 * η)
  --> hW : HasMean (fun g => -33 * η * (1 + (u ⬝ᵥ g) ^ 4 + (u' ⬝ᵥ g) ^ 4)) (-33 * η * (1 + m + m))
  have hσ0 := (abs_nonneg μ).trans hμ
  --> hσ0 : 0 ≤ σ
  have h1 {μ} (hμ : |μ| ≤ σ) a : (μ + a) ^ 2 ≤ 2 + 2 * a ^ 2 := by
    have : μ ^ 2 * 1 ≤ σ ^ 2 * κ := by rw [← sq_abs]; /-> ⊢ |μ| ^ 2 * 1 ≤ σ ^ 2 * κ -/ gcongr
    linarith [sq_nonneg (μ - a)]
  have h2 (a b : ℝ) : η * (5 + 2 * a ^ 2 + 2 * b ^ 2) ^ 2 ≤ η * (33 * (1 + a ^ 4 + b ^ 4)) := by
    gcongr
    --> ⊢ (5 + 2 * a ^ 2 + 2 * b ^ 2) ^ 2 ≤ 33 * (1 + a ^ 4 + b ^ 4)
    linarith only [sq_nonneg (5 * a ^ 2 - 2), sq_nonneg (5 * b ^ 2 - 2), sq_nonneg (a ^ 2 - b ^ 2)]
  replace H a b := H ρ hρ (μ + a) (μ' + b) (5 + 2 * a ^ 2 + 2 * b ^ 2) (by linarith only [h1 hμ a, h1 hμ' b])
  --> H : ∀ (a b : ℝ), ell ρ (μ + a) (μ' + b) ≤ ell ρ (D (μ + a)) (D (μ' + b)) + η * (5 + 2 * a ^ 2 + 2 * b ^ 2) ^ 2 ∧ Real.exp (ell ρ (D (μ + a)) (D (μ' + b))) ≤ Real.exp (ell ρ (μ + a) (μ' + b)) + η * (5 + 2 * a ^ 2 + 2 * b ^ 2) ^ 2
  constructor
  --> ⊢ MeanGe (fun g => ell ρ (D (μ + u ⬝ᵥ g)) (D (μ' + u' ⬝ᵥ g))) (ell ρ μ μ' - κ * |u ⬝ᵥ u' + ρ| - δ)
  · refine ((hasMean_ell (ρ := ρ) μ μ' hu hu').add hW).meanGe fun g => ?_
    --> g : Fin n → ℝ
    --> ⊢ ell ρ (μ + u ⬝ᵥ g) (μ' + u' ⬝ᵥ g) + -33 * η * (1 + (u ⬝ᵥ g) ^ 4 + (u' ⬝ᵥ g) ^ 4) - (ell ρ μ μ' - ρ / (1 - ρ ^ 2) * (u ⬝ᵥ u' + ρ) + -33 * η * (1 + m + m)) ≤ … - …
    have h3 := hρ.abs_mul_le (le_mul_of_one_le_left (abs_nonneg (u ⬝ᵥ u' + ρ)) (by linarith only [hρ.1]))
    --> h3 : |ρ / (1 - ρ ^ 2) * (u ⬝ᵥ u' + ρ)| ≤ κ * |u ⬝ᵥ u' + ρ|
    linarith only [(H (u ⬝ᵥ g) (u' ⬝ᵥ g)).1, h2 (u ⬝ᵥ g) (u' ⬝ᵥ g), le_of_abs_le h3, hηδ]
  --> ⊢ MeanGe (fun g => 1 - Real.exp (ell ρ (D (μ + u ⬝ᵥ g)) (D (μ' + u' ⬝ᵥ g)))) (ρ * μ * μ' - 3 * κ * (ρ * |u ⬝ᵥ u'|) - 2 * δ)
  have h3 : 1 - ρ ≤ 1 + ρ * u ⬝ᵥ u' := by
    have : 0 ≤ (u + u') ⬝ᵥ (u + u') := sum_nonneg fun _ _ => mul_self_nonneg _
    simp only [add_dotProduct, dotProduct_add, hu, hu', dotProduct_comm u' u] at this
    --> this : 0 ≤ 1 + u ⬝ᵥ u' + (u ⬝ᵥ u' + 1)
    linarith only [mul_nonneg hρ.1 this]
  have hy := hρ.2.trans_le h3
  --> hy : 0 < 1 + ρ * u ⬝ᵥ u'
  have h4 : |ρ * μ * μ'| ≤ 1 * σ * σ := by rw [abs_mul, abs_mul, abs_of_nonneg hρ.1]; gcongr; /-> ⊢ ρ ≤ 1 -/ linarith only [hρ.2]
  have h5 := mehler_le hκ (inv_pos.2 hy).le ((inv_le_iff_one_le_mul₀ hy).2 (hρ.3.trans (by gcongr)))
    (inv_mul_cancel₀ hy.ne') (h4.trans_eq (by ring)) hσ
  --> h5 : Real.exp (-(ρ * μ * μ' * (1 + ρ * u ⬝ᵥ u')⁻¹)) * (1 + ρ * u ⬝ᵥ u')⁻¹ ≤ 1 - ρ * μ * μ' + 3 * κ * |ρ * u ⬝ᵥ u'| + (σ ^ 2 * κ) ^ 2 * κ
  rw [abs_mul, abs_of_nonneg hρ.1] at h5
  --> h5 : … ≤ 1 - ρ * μ * μ' + 3 * κ * (ρ * |u ⬝ᵥ u'|) + (σ ^ 2 * κ) ^ 2 * κ
  refine (((hasMean_exp_ell μ μ' hu hu' hρ rfl hy).const_mul (-1)).add hW).meanGe fun g => ?_
  --> g : Fin n → ℝ
  --> ⊢ -1 * Real.exp (ell ρ (μ + u ⬝ᵥ g) (μ' + u' ⬝ᵥ g)) + -33 * η * (1 + (u ⬝ᵥ g) ^ 4 + (u' ⬝ᵥ g) ^ 4) - (-1 * (Real.exp (-(ρ * μ * μ' * (1 + ρ * u ⬝ᵥ u')⁻¹)) * (1 + ρ * u ⬝ᵥ u')⁻¹) + -33 * η * (1 + m + m)) ≤ … - …
  linarith only [(H (u ⬝ᵥ g) (u' ⬝ᵥ g)).2, h2 (u ⬝ᵥ g) (u' ⬝ᵥ g), h5, hηδ, hσδ]

end MC.Entropy

end
end

section -- Entropy.Score




/-! A partition function whose mean over the class-preserving rewirings is polynomial, and which is
exponentially large if the Bethe form has a bounded negative direction. -/

noncomputable section
namespace MC.Entropy
open MeasureTheory Finset Filter Topology
open scoped BigOperators Matrix

variable {n : ℕ} {S : Type} [DecidableEq S] (c : HE n → S) (ρ : Fin (2 * n) → ℝ) (v : HE n → Fin n)
  {κ σ δ : ℝ} {T : Finset ℝ} {D : ℝ → ℝ}

def score (a : HE n → ℝ) : ℝ := ∑ e, (ell (ρ e) (a (e, false)) (a (e, true)) +
  𝔼 h ∈ fib c (e, false), 𝔼 h' ∈ fib c (e, true), (1 - Real.exp (ell (ρ e) (a h) (a h'))))

def partFn (D : ℝ → ℝ) (b : HE n → ℝ) : ℝ := ∫ z, Real.exp (score c ρ fun h => D (z (v h) + b h)) ∂gauss n

theorem expect_exp_score [Fintype S] (hn : (1 : ℝ) ≤ n) {a : HE n → ℝ} (ha : ∀ h, a h ∈ T) :
    𝔼 τ ∈ stab c, Real.exp (score c ρ (a ∘ τ)) ≤ (12 * n) ^ (Fintype.card S * #T) := by
  let K e := 𝔼 h ∈ fib c (e, false), 𝔼 h' ∈ fib c (e, true), Real.exp (ell (ρ e) (a h) (a h'))
  let f e (x y : ℝ) := Real.exp (ell (ρ e) x y) * Real.exp (1 - K e)
  refine le_trans (expect_congr rfl fun τ hτ => ?_).le ((types_le c a
    (F := fun b => ∏ e, f e (b (e, false)) (b (e, true))) fun _ => by positivity).trans ?_)
  --> τ : Equiv.Perm (HE n);  hτ : τ ∈ stab c
  --> ⊢ Real.exp (score c ρ (a ∘ ⇑τ)) = ∏ e, f e ((a ∘ ⇑τ) (e, false)) ((a ∘ ⇑τ) (e, true))
  · simp only [score, Real.exp_sum, Real.exp_add, expect_sub_distrib, expect_const (fib_nonempty _ _)]
    --> ⊢ ∏ x, Real.exp (ell (ρ x) ((a ∘ ⇑τ) (x, false)) ((a ∘ ⇑τ) (x, true))) * Real.exp (1 - 𝔼 i ∈ fib c (x, false), 𝔼 i_1 ∈ fib c (x, true), Real.exp (ell (ρ x) ((a ∘ ⇑τ) i) ((a ∘ ⇑τ) i_1))) = …
    refine prod_congr rfl fun e _ => congr(_ * Real.exp (1 - $(?_)))
    --> e : Fin (2 * n);  x✝ : e ∈ univ
    --> ⊢ 𝔼 i ∈ fib c (e, false), 𝔼 i_1 ∈ fib c (e, true), Real.exp (ell (ρ e) ((a ∘ ⇑τ) i) ((a ∘ ⇑τ) i_1)) = 𝔼 h ∈ fib c (e, false), 𝔼 h' ∈ fib c (e, true), Real.exp (ell (ρ e) (a h) (a h'))
    exact (expect_congr rfl fun h _ => expect_perm hτ (fun h' => Real.exp (ell (ρ e) (a (τ h)) (a h'))) _).trans
      (expect_perm hτ (fun h => 𝔼 h' ∈ fib c (e, true), Real.exp (ell (ρ e) (a h) (a h'))) _)
  --> ⊢ (3 * ↑(Fintype.card (HE n))) ^ #(image (fun h => (c h, a h)) univ) * 𝔼 σ ∈ maps c, ∏ e, f e ((a ∘ σ) (e, false)) ((a ∘ σ) (e, true)) ≤ (12 * ↑n) ^ (Fintype.card S * #T)
  refine (mul_le_of_le_one_right (by positivity) ?_).trans ?_
  --> ⊢ 𝔼 σ ∈ maps c, ∏ e, f e ((a ∘ σ) (e, false)) ((a ∘ σ) (e, true)) ≤ 1
  · refine (expect_pi_prod (fib c) fun e h h' => f e (a h) (a h')).trans_le
      (prod_le_one (fun _ _ => by positivity) fun e _ => ?_)
    --> e : Fin (2 * n);  x✝ : e ∈ univ  ⊢ 𝔼 x ∈ fib c (e, false), 𝔼 y ∈ fib c (e, true), f e (a x) (a y) ≤ 1
    simp only [f, ← expect_mul]
    --> ⊢ (𝔼 i ∈ fib c (e, false), 𝔼 i_1 ∈ fib c (e, true), Real.exp (ell (ρ e) (a i) (a i_1))) * Real.exp (1 - K e) ≤ 1
    calc K e * _ ≤ Real.exp (K e - 1) * Real.exp (1 - K e) := by gcongr; /-> ⊢ K e ≤ Real.exp (K e - 1) -/ linarith [Real.add_one_le_exp (K e - 1)]
      _ = 1 := by simp [← Real.exp_add]
  --> ⊢ (3 * ↑(Fintype.card (HE n))) ^ #(image (fun h => (c h, a h)) univ) ≤ (12 * ↑n) ^ (Fintype.card S * #T)
  · rw [show (3 * Fintype.card (HE n) : ℝ) = 12 * n by simp; /-> ⊢ 3 * (2 * ↑n * 2) = 12 * ↑n -/ ring]
    --> ⊢ (12 * ↑n) ^ #(image (fun h => (c h, a h)) univ) ≤ (12 * ↑n) ^ (Fintype.card S * #T)
    exact pow_le_pow_right₀ (by linarith) ((card_le_card (image_subset_iff.2 (by simp [ha]))).trans_eq
      (card_product univ T))

theorem Disc.measurable_score (hD : Disc κ σ δ T D) (b : HE n → ℝ) :
    Measurable fun z : Fin n → ℝ => score c ρ fun h => D (z (v h) + b h) := by
  have := hD.meas
  --> this : Measurable D
  simp only [score, expect_eq_sum_div_card, ell, quad]
  fun_prop

theorem Disc.integrable_score (hD : Disc κ σ δ T D) (b : HE n → ℝ) :
    Integrable (fun z => Real.exp (score c ρ fun h => D (z (v h) + b h))) (gauss n) :=
  .of_bound (hD.measurable_score c ρ v b).exp.aestronglyMeasurable _ (.of_forall fun _ =>
    single_le_sum (f := fun a => ‖Real.exp (score c ρ a)‖) (s := Fintype.piFinset fun _ => T)
      (fun _ _ => norm_nonneg _) (Fintype.mem_piFinset.2 fun _ => hD.mem _))

theorem Disc.expect_partFn [Fintype S] (hD : Disc κ σ δ T D) (hn : (1 : ℝ) ≤ n) (b : HE n → ℝ) :
    𝔼 τ ∈ stab c, partFn c ρ (v ∘ τ) D (b ∘ τ) ≤ (12 * n) ^ (Fintype.card S * #T) := by
  simp only [expect_eq_sum_div_card, partFn]
  --> ⊢ (∑ τ ∈ stab c, ∫ (z : Fin n → ℝ), Real.exp (score c ρ fun h => D (z ((v ∘ ⇑τ) h) + (b ∘ ⇑τ) h)) ∂gauss n) / ↑(#(stab c)) ≤ (12 * ↑n) ^ (Fintype.card S * #T)
  rw [← integral_finsetSum _ fun (τ : Equiv.Perm (HE n)) _ => hD.integrable_score c ρ (v ∘ τ) (b ∘ τ), ← integral_div]
  --> ⊢ ∫ (a : Fin n → ℝ), (∑ i ∈ stab c, Real.exp (score c ρ fun h => D (a ((v ∘ ⇑i) h) + (b ∘ ⇑i) h))) / ↑(#(stab c)) ∂gauss n ≤ (12 * ↑n) ^ (Fintype.card S * #T)
  simp only [← expect_eq_sum_div_card]
  --> ⊢ ∫ (a : Fin n → ℝ), 𝔼 i ∈ stab c, … ∂gauss n ≤ (12 * ↑n) ^ (Fintype.card S * #T)
  have H (z : Fin n → ℝ) := expect_exp_score c ρ hn fun h => hD.mem (z (v h) + b h)
  --> H : ∀ (z : Fin n → ℝ), 𝔼 τ ∈ stab c, Real.exp (score c ρ ((fun h => D (z (v h) + b h)) ∘ ⇑τ)) ≤ (12 * ↑n) ^ (Fintype.card S * #T)
  simp only [Function.comp_def] at H ⊢
  --> H : ∀ (z : Fin n → ℝ), 𝔼 i ∈ stab c, Real.exp (score c ρ fun x => D (z (v (i x)) + b (i x))) ≤ (12 * ↑n) ^ (Fintype.card S * #T)
  --> ⊢ ∫ (a : Fin n → ℝ), 𝔼 i ∈ stab c, Real.exp (score c ρ fun h => D (a (v (i h)) + b (i h))) ∂gauss n ≤ (12 * ↑n) ^ (Fintype.card S * #T)
  exact (integral_mono_of_nonneg (.of_forall fun _ => expect_nonneg fun _ _ => Real.exp_nonneg _) (integrable_const _)
    (.of_forall H)).trans_eq (hasMean_const _).eq

def HasCov (δ : ℝ) : Prop := ∃ C : Matrix (Fin n) (Fin n) ℝ, C.PosDef ∧ (∀ i, C i i = 1) ∧
  ∑ e, |C (v (e, false)) (v (e, true)) + ρ e| ≤ δ * n ∧ ∑ e, Real.log (1 - ρ e ^ 2) - δ * n ≤ Real.log C.det ∧
  ∑ e, ρ e * 𝔼 h ∈ fib c (e, false), 𝔼 h' ∈ fib c (e, true), |C (v h) (v h')| ≤ δ * n

theorem bethe_eq (x : Fin n → ℝ) (m : HE n → ℝ) :
    bethe ρ x m = ∑ i, x i ^ 2 + ∑ e, quad (ρ e) (m (e, false)) (m (e, true)) := by
  rw [bethe, sum_HE, add_right_inj]
  --> ⊢ ∑ e, ((ρ (e, false).1 ^ 2 * m (e, false) ^ 2 + ρ (e, false).1 * m (e, false) * m (rev (e, false))) / (1 - ρ (e, false).1 ^ 2) + (ρ (e, true).1 ^ 2 * m (e, true) ^ 2 + ρ (e, true).1 * m (e, true) * m (rev (e, true))) / (1 - ρ (e, true).1 ^ 2)) = …
  exact sum_congr rfl fun e _ => by simp [quad]; /-> e : Fin (2 * n);  x✝ : e ∈ univ  ⊢ (ρ e ^ 2 * m (e, false) ^ 2 + ρ e * m (e, false) * m (e, true)) / (1 - ρ e ^ 2) + (ρ e ^ 2 * m (e, true) ^ 2 + ρ e * m (e, true) * m (e, false)) / (1 - ρ e ^ 2) = ρ e / (1 - ρ e ^ 2) * (ρ e * (m (e, false) ^ 2 + m (e, true) ^ 2) + 2 * (m (e, false) * m (e, true))) -/ ring

theorem bethe_smul (s : ℝ) (x : Fin n → ℝ) : bethe ρ (s • x) ((s • x) ∘ v) = s ^ 2 * bethe ρ x (x ∘ v) := by
  simp only [bethe, mul_add, mul_sum]
  --> ⊢ ∑ i, (s • x) i ^ 2 + ∑ h, (ρ h.1 ^ 2 * ((s • x) ∘ v) h ^ 2 + ρ h.1 * ((s • x) ∘ v) h * ((s • x) ∘ v) (rev h)) / (1 - ρ h.1 ^ 2) = ∑ i, s ^ 2 * x i ^ 2 + ∑ i, s ^ 2 * ((ρ i.1 ^ 2 * (x ∘ v) i ^ 2 + ρ i.1 * (x ∘ v) i * (x ∘ v) (rev i)) / (1 - ρ i.1 ^ 2))
  congr 1 <;> exact sum_congr rfl fun _ _ => by dsimp; ring

theorem bethe_split (x w : Fin n → ℝ) (a m : HE n → ℝ) : bethe ρ x a = bethe ρ w m + bethe ρ (x - w) (a - m) +
    2 * (w ⬝ᵥ (x - w) + ∑ h, ρ h.1 / (1 - ρ h.1 ^ 2) * (ρ h.1 * m h + m (rev h)) * (a - m) h) := by
  rw [bethe_eq, bethe_eq, bethe_eq, sum_HE, mul_add, add_add_add_comm (∑ _, _), add_add_add_comm (_ + _)]
  congr 1 <;> simp only [dotProduct, mul_sum, ← sum_add_distrib] <;>
    exact sum_congr rfl fun _ _ => by simp [quad]; ring

variable {c ρ v}

theorem Disc.le_partFn (hD : Disc κ σ δ T D) (hκ : 0 ≤ κ) (hρ : ∀ e, Wt κ (ρ e)) (hC : HasCov c ρ v δ) (hδ : δ ≤ 1)
    (y : Fin n → ℝ) {b d : HE n → ℝ} (hb : ∀ h, y (v h) + b h = d h) (hd : ∀ h, |d h| ≤ σ)
    (hm : ∀ h, |cmean c d h| ≤ δ) : Real.exp (-(bethe ρ y d + (8 * κ + 17) * δ * n) / 2) ≤ partFn c ρ v D b := by
  obtain ⟨C, hC, h1, h2, h3, h4⟩ := hC
  --> C : Matrix (Fin n) (Fin n) ℝ;  hC : C.PosDef;  h1 : ∀ (i : Fin n), C i i = 1
  --> h2 : ∑ e, |C (v (e, false)) (v (e, true)) + ρ e| ≤ δ * ↑n
  --> h3 : ∑ e, Real.log (1 - ρ e ^ 2) - δ * ↑n ≤ Real.log C.det
  --> h4 : ∑ e, ρ e * 𝔼 h ∈ fib c (e, false), 𝔼 h' ∈ fib c (e, true), |C (v h) (v h')| ≤ δ * ↑n
  obtain ⟨B, hB, e1, e2⟩ := exists_gram hC
  --> B : Matrix (Fin n) (Fin n) ℝ;  hB : B.det ≠ 0;  e1 : Real.log C.det = 2 * Real.log B.det
  --> e2 : ∀ (i j : Fin n), C i j = B i ⬝ᵥ B j
  simp only [e1, e2] at h1 h2 h3 h4
  --> h1 : ∀ (i : Fin n), B i ⬝ᵥ B i = 1;  h2 : ∑ x, |B (v (x, false)) ⬝ᵥ B (v (x, true)) + ρ x| ≤ δ * ↑n
  --> h3 : ∑ e, Real.log (1 - ρ e ^ 2) - δ * ↑n ≤ 2 * Real.log B.det
  --> h4 : ∑ x, ρ x * 𝔼 i ∈ fib c (x, false), 𝔼 i_1 ∈ fib c (x, true), |B (v i) ⬝ᵥ B (v i_1)| ≤ δ * ↑n
  have H e h h' := hD.mean (h1 (v h)) (h1 (v h')) (hρ e) (hd h) (hd h')
  --> H : ∀ (e : Fin (2 * n)) (h h' : HE n), MeanGe (fun g => ell (ρ e) (D (d h + B (v h) ⬝ᵥ g)) (D (d h' + B (v h') ⬝ᵥ g))) (ell (ρ e) (d h) (d h') - κ * |B (v h) ⬝ᵥ B (v h') + ρ e| - δ) ∧ MeanGe (fun g => 1 - Real.exp (ell (ρ e) (D (d h + B (v h) ⬝ᵥ g)) (D (d h' + B (v h') ⬝ᵥ g)))) (ρ e * d h * d h' - 3 * κ * (ρ e * |B (v h) ⬝ᵥ B (v h')|) - 2 * δ)
  have H' := MeanGe.sum univ fun e => (H e (e, false) (e, true)).1.add
    (.expect (fib c (e, false)) fun h => .expect (fib c (e, true)) fun h' => (H e h h').2)
  have e3 g h : (y + B *ᵥ g) (v h) + b h = d h + B (v h) ⬝ᵥ g := hb h ▸ add_right_comm _ _ _
  simp only [← e3] at H'
  refine le_trans (Real.exp_le_exp.2 ?_) (gibbs hB h1 y (hD.measurable_score c ρ v b) (hD.integrable_score ..) H')
  --> ⊢ … / 2 ≤ Real.log B.det + (∑ i, (ell (ρ i) (d (i, false)) (d (i, true)) - κ * |B (v (i, false)) ⬝ᵥ B (v (i, true)) + ρ i| - δ + 𝔼 i_1 ∈ fib c (i, false), 𝔼 i_2 ∈ fib c (i, true), (ρ i * d i_1 * d i_2 - 3 * κ * (ρ i * |B (v i_1) ⬝ᵥ B (v i_2)|) - 2 * δ)) - (∑ i, y i ^ 2) / 2)
  have h5 : ∑ _ : Fin (2 * n), -(1 * 1 * δ) ≤ ∑ e, ρ e * cmean c d (e, false) * cmean c d (e, true) := by
    refine sum_le_sum fun e _ => neg_le_of_abs_le ?_
    --> e : Fin (2 * n);  x✝ : e ∈ univ  ⊢ |ρ e * cmean c d (e, false) * cmean c d (e, true)| ≤ 1 * 1 * δ
    rw [abs_mul, abs_mul, abs_of_nonneg (hρ e).1]
    --> ⊢ ρ e * |cmean c d (e, false)| * |cmean c d (e, true)| ≤ 1 * 1 * δ
    gcongr
    --> ⊢ ρ e ≤ 1
    exacts [(sub_pos.1 (hρ e).2).le, (hm _).trans hδ, hm _]
  --> h5 : ∑ x, -(1 * 1 * δ) ≤ ∑ e, ρ e * cmean c d (e, false) * cmean c d (e, true)
  simp only [bethe_eq, expect_sub_distrib, expect_const (fib_nonempty _ _), ← mul_expect, ← expect_mul, ell, cmean,
    sum_add_distrib, sum_sub_distrib, ← sum_div, sum_neg_distrib, ← mul_sum, Fin.sum_const, nsmul_eq_mul] at h5 ⊢
  --> h5 : -(1 * 1 * (↑(2 * n) * δ)) ≤ ∑ e, (ρ e * 𝔼 h' ∈ fib c (e, false), d h') * 𝔼 h' ∈ fib c (e, true), d h'
  --> ⊢ (long)
  push_cast at h5 ⊢
  --> h5 : -(1 * 1 * (2 * ↑n * δ)) ≤ ∑ e, (ρ e * 𝔼 h' ∈ fib c (e, false), d h') * 𝔼 h' ∈ fib c (e, true), d h'
  --> ⊢ (long)
  linear_combination κ * h2 + h3 / 2 + 3 * κ * h4 + h5

theorem exists_proj {K : Set (Fin n → ℝ)} (hK : IsClosed K) (hc : Convex ℝ K) :
    ∃ w, ∀ x ∈ K, w ∈ K ∧ 0 ≤ w ⬝ᵥ (x - w) := by
  obtain rfl | ⟨x, hx⟩ := K.eq_empty_or_nonempty
  --> hK : IsClosed ∅;  hc : Convex ℝ ∅  ⊢ ∃ w, ∀ x ∈ ∅, w ∈ ∅ ∧ 0 ≤ w ⬝ᵥ (x - w)
  · simp
  --> x : Fin n → ℝ;  hx : x ∈ K
  let e := EuclideanSpace.equiv (Fin n) ℝ
  have hc' : Convex ℝ (e ⁻¹' K) := hc.linear_preimage e.toLinearMap
  obtain ⟨⟨w⟩, hw, h⟩ := exists_norm_eq_iInf_of_complete_convex ⟨.toLp 2 x, by exact hx⟩
    (hK.preimage e.continuous).isComplete hc' 0
  --> w : (i : Fin n) → (fun x => ℝ) i;  hw : WithLp.toLp 2 w ∈ ⇑e ⁻¹' K
  --> h : ‖0 - WithLp.toLp 2 w‖ = ⨅ w, ‖0 - ↑w‖
  refine ⟨w, fun x hx => ⟨hw, ?_⟩⟩
  --> hx✝ : x✝ ∈ K  ⊢ 0 ≤ w ⬝ᵥ (x - w)
  have := (norm_eq_iInf_iff_real_inner_le_zero hc' hw).1 h (.toLp 2 x) hx
  --> this : inner ℝ (0 - WithLp.toLp 2 w) (WithLp.toLp 2 x - WithLp.toLp 2 w) ≤ 0
  rwa [zero_sub, inner_neg_left, neg_nonpos, ← WithLp.toLp_sub, inner_toLp] at this

variable (S) [Fintype S] in
def codes (δ : ℝ) : Finset (S → ℤ) := Fintype.piFinset fun _ => Icc ⌊-1 / δ⌋ ⌊1 / δ⌋

variable (c ρ v)

theorem exists_net [Fintype S] (hδ : 0 < δ) : ∃ w : (S → ℤ) → Fin n → ℝ, ∀ x : Fin n → ℝ, (∀ i, |x i| ≤ 1) →
    ∃ k ∈ codes S δ, 0 ≤ w k ⬝ᵥ (x - w k) ∧ ∀ h, |cmean c (x ∘ v) h - cmean c (w k ∘ v) h| ≤ δ := by
  let L : (Fin n → ℝ) →ₗ[ℝ] S → ℝ := ⟨⟨fun x t => 𝔼 h ∈ {h | c h = t}, x (v h),
    fun _ _ => funext fun _ => expect_add_distrib ..⟩, fun _ _ => funext fun _ => (mul_expect ..).symm⟩
  choose w hw using fun k : S → ℤ => exists_proj (isClosed_Icc.preimage L.continuous_of_finiteDimensional)
    ((convex_Icc (fun t => k t * δ) fun t => k t * δ + δ).linear_preimage L)
  --> w : (S → ℤ) → Fin n → ℝ
  --> hw : ∀ (k : S → ℤ), ∀ x ∈ ⇑L ⁻¹' Set.Icc (fun t => ↑(k t) * δ) fun t => ↑(k t) * δ + δ, (w k ∈ ⇑L ⁻¹' Set.Icc (fun t => ↑(k t) * δ) fun t => ↑(k t) * δ + δ) ∧ 0 ≤ w k ⬝ᵥ (x - w k)
  refine ⟨w, fun x hx => ⟨fun t => ⌊L x t / δ⌋, Fintype.mem_piFinset.2 fun t => ?_, ?_⟩⟩
  --> x : Fin n → ℝ;  hx : ∀ (i : Fin n), |x i| ≤ 1;  t : S  ⊢ ⌊L x t / δ⌋ ∈ Icc ⌊-1 / δ⌋ ⌊1 / δ⌋
  · obtain ⟨h1, h2⟩ : -1 ≤ L x t ∧ L x t ≤ 1 := abs_le.1 (abs_expect_le_const zero_le_one fun _ => hx _)
    exact mem_Icc.2 ⟨by gcongr, by gcongr⟩
  --> x : Fin n → ℝ;  hx : ∀ (i : Fin n), |x i| ≤ 1
  --> ⊢ 0 ≤ (w fun t => ⌊L x t / δ⌋) ⬝ᵥ (x - w fun t => ⌊L x t / δ⌋) ∧ ∀ (h : HE n), |cmean c (x ∘ v) h - cmean c ((w fun t => ⌊L x t / δ⌋) ∘ v) h| ≤ δ
  have h1 t := sub_nonneg.1 (Int.sub_floor_div_mul_nonneg (L x t) hδ)
  --> h1 : ∀ (t : S), ↑⌊L x t / δ⌋ * δ ≤ L x t
  have h2 t := sub_le_iff_le_add'.1 (Int.sub_floor_div_mul_lt (L x t) hδ).le
  --> h2 : ∀ (t : S), L x t ≤ ↑⌊L x t / δ⌋ * δ + δ
  obtain ⟨⟨h3, h4⟩, h5⟩ := hw (fun t => ⌊L x t / δ⌋) x ⟨h1, h2⟩
  --> h5 : 0 ≤ (w fun t => ⌊L x t / δ⌋) ⬝ᵥ (x - w fun t => ⌊L x t / δ⌋)
  --> h3 : (fun t => ↑⌊L x t / δ⌋ * δ) ≤ L (w fun t => ⌊L x t / δ⌋)
  --> h4 : L (w fun t => ⌊L x t / δ⌋) ≤ fun t => ↑⌊L x t / δ⌋ * δ + δ
  exact ⟨h5, fun h => (abs_sub_le_of_le_of_le (h1 _) (h2 _) (h3 (c h)) (h4 _)).trans_eq (add_sub_cancel_left _ _)⟩

/-- The class of a half-edge determines its weight and the class of its other half. -/
def Compat : Prop := ∀ h h', c h = c h' → c (rev h) = c (rev h') ∧ ρ h.1 = ρ h'.1

def Bad (δ ε : ℝ) : Prop := HasCov c ρ v δ ∧ (∀ x, 0 ≤ bethe ρ x (cmean c (x ∘ v))) ∧
  ∃ x : Fin n → ℝ, (∀ i, |x i| ≤ 1) ∧ bethe ρ x (x ∘ v) < -(ε * n)

variable {c ρ v}

theorem Disc.le_partFn' {s : ℝ} (hD : Disc κ (s + (s + s)) δ T D) (hκ : 1 ≤ κ) (hρ : ∀ e, Wt κ (ρ e))
    (hc : Compat c ρ) (hC : HasCov c ρ v δ) (hs : 0 ≤ s) (hδ : δ ≤ s) (hκs : κ * (s + s) ≤ 1) {x w : Fin n → ℝ}
    {a : HE n → ℝ} (hx : ∀ i, |x i| ≤ s) (hw : 0 ≤ w ⬝ᵥ (x - w)) (hm : ∀ h, |cmean c (x ∘ v) h - cmean c a h| ≤ δ)
    (h0 : 0 ≤ bethe ρ w (cmean c a)) :
    Real.exp (-(bethe ρ x (x ∘ v) + (8 * κ + 25) * δ * n) / 2) ≤ partFn c ρ v D (w ∘ v - cmean c a) := by
  have h1 h : |cmean c a h| ≤ s + s := by
    have : |cmean c (x ∘ v) h| ≤ s := abs_expect_le_const hs fun _ => hx _
    linarith [hm h, (abs_sub_abs_le_abs_sub (cmean c a h) (cmean c (x ∘ v) h)).trans_eq (abs_sub_comm _ _)]
  have h2 h : |cmean c (x ∘ v - cmean c a) h| ≤ δ := by
    convert hm h using 2
    --> ⊢ cmean c (x ∘ v - cmean c a) h = cmean c (x ∘ v) h - cmean c a h
    rw [← cmean_cmean c a h]
    --> ⊢ cmean c (x ∘ v - cmean c a) h = cmean c (x ∘ v) h - cmean c (cmean c a) h
    exact expect_sub_distrib ..
  refine le_trans (Real.exp_le_exp.2 ?_) (hD.le_partFn (by linarith) hρ hC (by nlinarith) (x - w)
    (d := x ∘ v - cmean c a) (by simp) (fun h => (abs_sub _ _).trans (add_le_add (hx _) (h1 h))) h2)
  --> ⊢ … / 2 ≤ -(bethe ρ (x - w) (x ∘ v - cmean c a) + (8 * κ + 17) * δ * ↑n) / 2
  have h3 := bethe_split ρ x w (x ∘ v) (cmean c a)
  --> h3 : bethe ρ x (x ∘ v) = bethe ρ w (cmean c a) + bethe ρ (x - w) (x ∘ v - cmean c a) + 2 * (w ⬝ᵥ (x - w) + ∑ h, ρ h.1 / (1 - ρ h.1 ^ 2) * (ρ h.1 * cmean c a h + cmean c a (rev h)) * (x ∘ v - cmean c a) h)
  rw [← sum_mul_cmean c fun h h' e => by rw [(hc h h' e).2, cmean_congr a e, cmean_congr a (hc h h' e).1]] at h3
  --> h3 : bethe ρ x (x ∘ v) = … + 2 * (w ⬝ᵥ (x - w) + ∑ h, … * cmean c (x ∘ v - cmean c a) h)
  have h4 h : |ρ h.1 * cmean c a h + cmean c a (rev h)| ≤ (1 + ρ h.1) * (s + s) := by
    have := (hρ h.1).1
    --> this : 0 ≤ ρ h.1
    grw [abs_add_le, abs_mul, abs_of_nonneg this, h1, h1]
    --> ⊢ ρ h.1 * (s + s) + (s + s) ≤ (1 + ρ h.1) * (s + s)
    linarith
  have h5 := sum_le_sum (s := univ) fun h _ => neg_le_of_abs_le ((abs_mul _ _).trans_le
    (mul_le_mul (((hρ h.1).abs_mul_le (h4 h)).trans hκs) (h2 h) (abs_nonneg _) zero_le_one))
  --> h5 : ∑ i, -(1 * δ) ≤ ∑ i, ρ i.1 / (1 - ρ i.1 ^ 2) * (ρ i.1 * cmean c a i + cmean c a (rev i)) * cmean c (x ∘ v - cmean c a) i
  rw [sum_HE, Fin.sum_const, nsmul_eq_mul] at h5
  --> h5 : ↑(2 * n) * (-(1 * δ) + -(1 * δ)) ≤ …
  push_cast at h5
  --> h5 : 2 * ↑n * (-(1 * δ) + -(1 * δ)) ≤ …
  linarith only [h3, h5, h0, hw]

theorem exists_params (κ : ℝ) {ε : ℝ} (hε : 0 < ε) : ∃ s δ : ℝ, 0 < s ∧ 0 < δ ∧ s ≤ 1 ∧ κ * (s + s) ≤ 1 ∧
    (s + (s + s)) ^ 2 * κ ≤ 1 ∧ δ ≤ s ∧ ((s + (s + s)) ^ 2 * κ) ^ 2 * κ ≤ δ ∧ (8 * κ + 27) * δ ≤ s ^ 2 * ε := by
  obtain ⟨η, hη, h⟩ := exists_pos_mul_lt hε (8 * κ + 27)
  --> η : ℝ;  hη : 0 < η;  h : (8 * κ + 27) * η < ε
  have H : ∀ᶠ s in 𝓝 0, s < 1 ∧ κ * (s + s) < 1 ∧ (s + (s + s)) ^ 2 * κ < 1 ∧ s * η < 1 ∧ 81 * s ^ 2 * κ ^ 3 < η := by
    simp only [eventually_and]
    --> ⊢ (∀ᶠ (x : ℝ) in 𝓝 0, x < 1) ∧ (∀ᶠ (x : ℝ) in 𝓝 0, κ * (x + x) < 1) ∧ (∀ᶠ (x : ℝ) in 𝓝 0, (x + (x + x)) ^ 2 * κ < 1) ∧ (∀ᶠ (x : ℝ) in 𝓝 0, x * η < 1) ∧ ∀ᶠ (x : ℝ) in 𝓝 0, 81 * x ^ 2 * κ ^ 3 < η
    and_intros <;> exact ContinuousAt.eventually_lt (by fun_prop) (by fun_prop) (by simp [hη])
  obtain ⟨s, hs, h1, h2, h3, h4, h5⟩ := H.exists_gt
  --> s : ℝ;  hs : 0 < s;  h1 : s < 1;  h2 : κ * (s + s) < 1;  h3 : (s + (s + s)) ^ 2 * κ < 1
  --> h4 : s * η < 1;  h5 : 81 * s ^ 2 * κ ^ 3 < η
  exact ⟨s, s ^ 2 * η, hs, by positivity, h1.le, h2.le, h3.le, by linear_combination s * h4,
    by linear_combination s ^ 2 * h5, by linear_combination s ^ 2 * h⟩

open Classical in
/-- A random class-preserving rewiring is bad with exponentially small probability. -/
theorem quenched (S : Type) [DecidableEq S] [Fintype S] (hκ : 1 ≤ κ) {ε : ℝ} (hε : 0 < ε) :
    ∃ (δ : ℝ) (f : ℕ → ℝ), 0 < δ ∧ Tendsto f atTop (𝓝 0) ∧ ∀ n ≥ 1, ∀ (c : HE n → S) ρ (v : HE n → Fin n),
      (∀ e, Wt κ (ρ e)) → Compat c ρ → 𝔼 τ ∈ stab c, (if Bad c ρ (v ∘ τ) δ ε then 1 else 0) ≤ f n := by
  obtain ⟨s, δ, hs, hδ, hs1, hκs, hσ, hδs, hσδ, hδε⟩ := exists_params κ hε
  --> s δ : ℝ;  hs : 0 < s;  hδ : 0 < δ;  hs1 : s ≤ 1;  hκs : κ * (s + s) ≤ 1
  --> hσ : (s + (s + s)) ^ 2 * κ ≤ 1;  hδs : δ ≤ s;  hσδ : ((s + (s + s)) ^ 2 * κ) ^ 2 * κ ≤ δ
  --> hδε : (8 * κ + 27) * δ ≤ s ^ 2 * ε
  obtain ⟨T, D, hD⟩ := exists_disc hκ hδ hσ hσδ
  --> T : Finset ℝ;  D : ℝ → ℝ;  hD : Disc κ (s + (s + s)) δ T D
  refine ⟨δ, fun n => (∑ _ ∈ codes S δ, (12 * n : ℝ) ^ (Fintype.card S * #T)) / Real.exp (δ * n), hδ, ?_,
    fun n hn c ρ v hρ hc => ?_⟩
  --> ⊢ Tendsto (fun n => (∑ x ∈ codes S δ, (12 * ↑n) ^ (Fintype.card S * #T)) / Real.exp (δ * ↑n)) atTop (𝓝 0)
  · simp only [mul_pow, sum_const, nsmul_eq_mul]
    --> ⊢ Tendsto (fun n => ↑(#(codes S δ)) * (12 ^ (Fintype.card S * #T) * ↑n ^ (Fintype.card S * #T)) / Real.exp (δ * ↑n)) atTop (𝓝 0)
    exact (((isLittleO_pow_exp_pos_mul_atTop _ hδ).const_mul_left _).const_mul_left
      _).tendsto_div_nhds_zero.comp tendsto_natCast_atTop_atTop
  --> n : ℕ;  hn : n ≥ 1;  c : HE n → S;  ρ : Fin (2 * n) → ℝ;  v : HE n → Fin n
  --> hρ : ∀ (e : Fin (2 * n)), Wt κ (ρ e);  hc : Compat c ρ
  --> ⊢ … ≤ (fun n => (∑ x ∈ codes S δ, (12 * ↑n) ^ (Fintype.card S * #T)) / Real.exp (δ * ↑n)) n
  obtain ⟨w, hw⟩ := exists_net c v hδ
  --> w : (S → ℤ) → Fin n → ℝ
  --> hw : ∀ (x : Fin n → ℝ), (∀ (i : Fin n), |x i| ≤ 1) → ∃ k ∈ codes S δ, 0 ≤ w k ⬝ᵥ (x - w k) ∧ ∀ (h : HE n), |cmean c (x ∘ v) h - cmean c (w k ∘ v) h| ≤ δ
  refine le_trans ?_ (div_le_div_of_nonneg_right (sum_le_sum fun k _ =>
    hD.expect_partFn c ρ v (mod_cast hn) (w k ∘ v - cmean c (w k ∘ v))) (Real.exp_nonneg _))
  --> ⊢ … ≤ (∑ i ∈ codes S δ, 𝔼 τ ∈ stab c, partFn c ρ (v ∘ ⇑τ) D ((w i ∘ v - cmean c (w i ∘ v)) ∘ ⇑τ)) / Real.exp (δ * ↑n)
  rw [← expect_sum_comm, expect_div]
  --> ⊢ … ≤ 𝔼 i ∈ stab c, (∑ j ∈ codes S δ, partFn c ρ (v ∘ ⇑i) D ((w j ∘ v - cmean c (w j ∘ v)) ∘ ⇑i)) / Real.exp (δ * ↑n)
  refine expect_le_expect fun τ hτ => ?_
  --> τ : Equiv.Perm (HE n);  hτ : τ ∈ stab c
  --> ⊢ (if Bad c ρ (v ∘ ⇑τ) δ ε then 1 else 0) ≤ (∑ j ∈ codes S δ, partFn c ρ (v ∘ ⇑τ) D ((w j ∘ v - cmean c (w j ∘ v)) ∘ ⇑τ)) / Real.exp (δ * ↑n)
  have h0 v b : 0 ≤ partFn c ρ v D b := integral_nonneg fun _ => Real.exp_nonneg _
  split_ifs with h
  swap
  --> h : ¬Bad c ρ (v ∘ ⇑τ) δ ε
  --> ⊢ 0 ≤ (∑ j ∈ codes S δ, partFn c ρ (v ∘ ⇑τ) D ((w j ∘ v - cmean c (w j ∘ v)) ∘ ⇑τ)) / Real.exp (δ * ↑n)
  · exact div_nonneg (sum_nonneg fun _ _ => h0 ..) (Real.exp_nonneg _)
  --> h : Bad c ρ (v ∘ ⇑τ) δ ε
  --> ⊢ 1 ≤ (∑ j ∈ codes S δ, partFn c ρ (v ∘ ⇑τ) D ((w j ∘ v - cmean c (w j ∘ v)) ∘ ⇑τ)) / Real.exp (δ * ↑n)
  obtain ⟨hC, hM, x, hx, hb⟩ := h
  --> hC : HasCov c ρ (v ∘ ⇑τ) δ;  hM : ∀ (x : Fin n → ℝ), 0 ≤ bethe ρ x (cmean c (x ∘ v ∘ ⇑τ))
  --> x : Fin n → ℝ;  hx : ∀ (i : Fin n), |x i| ≤ 1;  hb : bethe ρ x (x ∘ v ∘ ⇑τ) < -(ε * ↑n)
  have hx' i : |(s • x) i| ≤ s := by simpa [abs_of_pos hs, hs] using hx i
  obtain ⟨k, hk, h1, h2⟩ := hw _ fun i => (hx' i).trans hs1
  --> k : S → ℤ;  hk : k ∈ codes S δ;  h1 : 0 ≤ w k ⬝ᵥ (s • x - w k)
  --> h2 : ∀ (h : HE n), |cmean c ((s • x) ∘ v) h - cmean c (w k ∘ v) h| ≤ δ
  have e (x : Fin n → ℝ) : cmean c (x ∘ v ∘ τ) = cmean c (x ∘ v) := funext (expect_perm hτ (x ∘ v))
  have H := hD.le_partFn' hκ hρ hc hC hs.le hδs hκs hx' h1 (by rwa [e, e]) (hM _)
  --> H : Real.exp (-(bethe ρ (s • x) ((s • x) ∘ v ∘ ⇑τ) + (8 * κ + 25) * δ * ↑n) / 2) ≤ partFn c ρ (v ∘ ⇑τ) D (w k ∘ v ∘ ⇑τ - cmean c (w k ∘ v ∘ ⇑τ))
  rw [one_le_div (Real.exp_pos _)]
  --> ⊢ Real.exp (δ * ↑n) ≤ ∑ j ∈ codes S δ, partFn c ρ (v ∘ ⇑τ) D ((w j ∘ v - cmean c (w j ∘ v)) ∘ ⇑τ)
  refine (Real.exp_le_exp.2 ?_).trans ((H.trans_eq (congrArg _ ?_)).trans (single_le_sum (fun _ _ => h0 ..) hk))
  --> ⊢ δ * ↑n ≤ -(bethe ρ (s • x) ((s • x) ∘ v ∘ ⇑τ) + (8 * κ + 25) * δ * ↑n) / 2
  · rw [bethe_smul]
    --> ⊢ δ * ↑n ≤ -(s ^ 2 * bethe ρ x (x ∘ v ∘ ⇑τ) + (8 * κ + 25) * δ * ↑n) / 2
    linear_combination (s ^ 2 * hb + (n : ℝ) * hδε) / 2
  --> ⊢ w k ∘ v ∘ ⇑τ - cmean c (w k ∘ v ∘ ⇑τ) = (w k ∘ v - cmean c (w k ∘ v)) ∘ ⇑τ
  · ext h
    --> h : HE n  ⊢ (w k ∘ v ∘ ⇑τ - cmean c (w k ∘ v ∘ ⇑τ)) h = ((w k ∘ v - cmean c (w k ∘ v)) ∘ ⇑τ) h
    simp [e, cmean_congr _ (mem_stab.1 hτ h)]

end MC.Entropy

end
end

section -- Entropy.Main



/-! A weak Friedman theorem: `ScalarStmt` from `TreeStmt` and `CovStmt`. -/

noncomputable section
namespace MC.Entropy
open Finset Problem Filter Topology
open scoped BigOperators

variable {n : ℕ} (G : Edges n) (τ : Equiv.Perm (HE n))

def rewire : Edges n := fun e => (vtx G (τ (e, false)), vtx G (τ (e, true)))

theorem vtx_rewire : vtx (rewire G τ) = vtx G ∘ τ := by ext ⟨e, _ | _⟩ <;> rfl

theorem rewire_inv : rewire (rewire G τ) τ⁻¹ = G := by
  funext e
  --> e : Fin (2 * n)  ⊢ rewire (rewire G τ) τ⁻¹ e = G e
  rw [rewire, vtx_rewire]
  --> ⊢ ((vtx G ∘ ⇑τ) (τ⁻¹ (e, false)), (vtx G ∘ ⇑τ) (τ⁻¹ (e, true))) = G e
  simp

theorem sib_rewire (h : HE n) : sib G (τ h) = (sib (rewire G τ) h).map τ.toEmbedding := by
  ext h'
  --> h' : HE n  ⊢ h' ∈ sib G (τ h) ↔ h' ∈ Finset.map (Equiv.toEmbedding τ) (sib (rewire G τ) h)
  simp [vtx_rewire, Equiv.symm_apply_eq]

theorem sum_vtx_le {s : Finset (HE n)} {Δ : ℕ} (hs : ∀ h ∈ s, #(inc G (vtx G h)) ≤ Δ) (f : Fin n → ℝ)
    (hf : ∀ i, 0 ≤ f i) : ∑ h ∈ s, f (vtx G h) ≤ Δ * ∑ i, f i := by
  rw [sum_comp, mul_sum]
  --> ⊢ ∑ b ∈ image (vtx G) s, #({a ∈ s | vtx G a = b}) • f b ≤ ∑ i, ↑Δ * f i
  refine le_trans (sum_le_sum (forall_mem_image.2 fun h hh => ?_))
    (sum_le_univ_sum_of_nonneg fun i => mul_nonneg Δ.cast_nonneg (hf i))
  --> h : HE n;  hh : h ∈ s  ⊢ #({a ∈ s | vtx G a = vtx G h}) • f (vtx G h) ≤ ↑Δ * f (vtx G h)
  rw [← nsmul_eq_mul]
  --> ⊢ #({a ∈ s | vtx G a = vtx G h}) • f (vtx G h) ≤ Δ • f (vtx G h)
  exact nsmul_le_nsmul_left (hf _) ((card_le_card fun _ => by simp).trans (hs h hh))

theorem expect_abs_le {s t : Finset (HE n)} {Δ : ℕ} (hs : ∀ h ∈ s, #(inc G (vtx G h)) ≤ Δ)
    (ht : ∀ h ∈ t, #(inc G (vtx G h)) ≤ Δ) {C : Matrix (Fin n) (Fin n) ℝ} {b : ℝ} (hb : 0 ≤ b)
    (hC : Δ * (Δ * ∑ i, ∑ j, C i j ^ 2) ≤ b ^ 2) :
    𝔼 h ∈ s, 𝔼 h' ∈ t, |C (vtx G h) (vtx G h')| ≤ ((#s : ℝ)⁻¹ + (#t : ℝ)⁻¹) * b := by
  rw [← expect_product', expect_eq_sum_div_card]
  --> ⊢ (∑ i ∈ s ×ˢ t, |C (vtx G i.1) (vtx G i.2)|) / ↑(#(s ×ˢ t)) ≤ ((↑(#s))⁻¹ + (↑(#t))⁻¹) * b
  refine le_of_sq_le_sq (sum_div_card_sq_le_sum_sq_div_card.trans ?_) (by positivity)
  --> ⊢ (∑ i ∈ s ×ˢ t, |C (vtx G i.1) (vtx G i.2)| ^ 2) / ↑(#(s ×ˢ t)) ≤ (((↑(#s))⁻¹ + (↑(#t))⁻¹) * b) ^ 2
  simp only [sum_product, sq_abs, card_product, Nat.cast_mul, div_eq_inv_mul, mul_inv, mul_pow]
  --> ⊢ (↑(#s))⁻¹ * (↑(#t))⁻¹ * ∑ x ∈ s, ∑ x_1 ∈ t, C (vtx G x) (vtx G x_1) ^ 2 ≤ ((↑(#s))⁻¹ + (↑(#t))⁻¹) ^ 2 * b ^ 2
  gcongr ?_ * ?_
  --> ⊢ (↑(#s))⁻¹ * (↑(#t))⁻¹ ≤ ((↑(#s))⁻¹ + (↑(#t))⁻¹) ^ 2
  · rw [sq]
    --> ⊢ (↑(#s))⁻¹ * (↑(#t))⁻¹ ≤ ((↑(#s))⁻¹ + (↑(#t))⁻¹) * ((↑(#s))⁻¹ + (↑(#t))⁻¹)
    gcongr <;> simp
  --> ⊢ ∑ x ∈ s, ∑ x_1 ∈ t, C (vtx G x) (vtx G x_1) ^ 2 ≤ b ^ 2
  · refine (sum_vtx_le G hs (fun i => ∑ h ∈ t, C i (vtx G h) ^ 2) fun _ => by positivity).trans (le_trans ?_ hC)
    --> ⊢ ↑Δ * ∑ i, ∑ h ∈ t, C i (vtx G h) ^ 2 ≤ ↑Δ * (↑Δ * ∑ i, ∑ j, C i j ^ 2)
    gcongr
    --> ⊢ ∑ i, ∑ h ∈ t, C i (vtx G h) ^ 2 ≤ ↑Δ * ∑ i, ∑ j, C i j ^ 2
    rw [mul_sum]
    --> ⊢ ∑ i, ∑ h ∈ t, C i (vtx G h) ^ 2 ≤ ∑ i, ↑Δ * ∑ j, C i j ^ 2
    exact sum_le_sum fun i _ => sum_vtx_le G ht (C i · ^ 2) fun _ => sq_nonneg _

theorem whp_hasCov (hT : TreeStmt) (hC : CovStmt) (S : Type) [DecidableEq S] [Fintype S] (Δ : ℕ) {θ δ : ℝ} (K : ℝ)
    (hθ : θ < 1) (hδ : 0 < δ) :
    Whp fun n G => ∀ (c : HE n → S) ρ, Subcrit G ρ Δ θ K → Compat c ρ → HasCov c ρ (vtx G) δ := by
  obtain ⟨L, η, M, hη, H⟩ := hC Δ θ K δ hθ hδ
  --> L : ℕ;  η M : ℝ;  hη : 0 < η
  --> H : ∀ (n : ℕ) (G : Edges n) (ρ : Fin (2 * n) → ℝ), Subcrit G ρ Δ θ K → ↑(#(nonTree G L)) ≤ η * ↑n → ∃ C, C.PosDef ∧ (∀ (i : Fin n), C i i = 1) ∧ ∑ e, |C (G e).1 (G e).2 + ρ e| ≤ δ * ↑n ∧ ∑ i, ∑ j, C i j ^ 2 ≤ M * ↑n ∧ ∑ e, Real.log (1 - ρ e ^ 2) - δ * ↑n ≤ Real.log C.det
  obtain ⟨b, hb, hbδ⟩ := exists_pos_mul_lt hδ (Fintype.card S)
  --> b : ℝ;  hb : 0 < b;  hbδ : ↑(Fintype.card S) * b < δ
  refine ((hT L η hη).and (.of_eventually (P := fun n _ => Δ * (Δ * M) ≤ b ^ 2 * n) ?_)).mono ?_
  --> ⊢ ∀ᶠ (n : ℕ) in atTop, ∀ (G : Edges n), ↑Δ * (↑Δ * M) ≤ b ^ 2 * ↑n
  · exact ((tendsto_natCast_atTop_atTop.const_mul_atTop (pow_pos hb 2)).eventually_ge_atTop _).mono fun _ h _ => h
  --> ⊢ ∀ (n : ℕ) (G : Edges n), ↑(#(nonTree G L)) ≤ η * ↑n ∧ ↑Δ * (↑Δ * M) ≤ b ^ 2 * ↑n → …
  rintro n G ⟨hG, hn⟩ c ρ hρ hc
  --> n : ℕ;  G : Edges n;  hG : ↑(#(nonTree G L)) ≤ η * ↑n;  hn : ↑Δ * (↑Δ * M) ≤ b ^ 2 * ↑n;  c : HE n → S
  --> ρ : Fin (2 * n) → ℝ;  hρ : Subcrit G ρ Δ θ K;  hc : Compat c ρ
  obtain ⟨C, h1, h2, h3, h4, h5⟩ := H n G ρ hρ hG
  --> C : Matrix (Fin n) (Fin n) ℝ;  h1 : C.PosDef;  h2 : ∀ (i : Fin n), C i i = 1
  --> h3 : ∑ e, |C (G e).1 (G e).2 + ρ e| ≤ δ * ↑n;  h4 : ∑ i, ∑ j, C i j ^ 2 ≤ M * ↑n
  --> h5 : ∑ e, Real.log (1 - ρ e ^ 2) - δ * ↑n ≤ Real.log C.det
  refine ⟨C, h1, h2, h3, h5, le_trans (b := (∑ h, (#(fib c h) : ℝ)⁻¹) * (b * n)) ?_ ?_⟩
  swap
  --> ⊢ (∑ h, (↑(#(fib c h)))⁻¹) * (b * ↑n) ≤ δ * ↑n
  · grw [sum_inv_card_fib, ← mul_assoc, hbδ]
  --> ⊢ ∑ e, ρ e * 𝔼 h ∈ fib c (e, false), 𝔼 h' ∈ fib c (e, true), |C (vtx G h) (vtx G h')| ≤ (∑ h, (↑(#(fib c h)))⁻¹) * (b * ↑n)
  rw [sum_HE, sum_mul]
  --> ⊢ … ≤ ∑ i, ((↑(#(fib c (i, false))))⁻¹ + (↑(#(fib c (i, true))))⁻¹) * (b * ↑n)
  refine sum_le_sum fun e _ => ?_
  --> e : Fin (2 * n);  x✝ : e ∈ univ
  --> ⊢ … ≤ ((↑(#(fib c (e, false))))⁻¹ + (↑(#(fib c (e, true))))⁻¹) * (b * ↑n)
  by_cases h0 : ρ e = 0
  --> h0 : ρ e = 0
  · rw [h0, zero_mul]
    --> ⊢ 0 ≤ ((↑(#(fib c (e, false))))⁻¹ + (↑(#(fib c (e, true))))⁻¹) * (b * ↑n)
    positivity
  --> h0 : ¬ρ e = 0
  have hd i h (hh : h ∈ fib c (e, i)) := hρ.deg h ((hc _ _ (mem_fib.1 hh)).2.trans_ne h0)
  --> hd : ∀ (i : Bool), ∀ h ∈ fib c (e, i), #(inc G (vtx G h)) ≤ Δ
  refine (mul_le_of_le_one_left (by positivity) ((hρ.le e).trans hθ.le)).trans
    (expect_abs_le G (hd _) (hd _) (by positivity) ?_)
  --> ⊢ ↑Δ * (↑Δ * ∑ i, ∑ j, C i j ^ 2) ≤ (b * ↑n) ^ 2
  linear_combination (Δ * Δ : ℝ) * h4 + (n : ℝ) * hn

open scoped Classical

variable {Q : Type} (A : Rule Q)

/-- The class of a half-edge, in a finite type that does not depend on the graph. -/
def finCls (h : HE n) : (A.law A.R).supp × (A.law A.R).supp :=
  (⟨_, A.out_mem_supp G A.R h⟩, ⟨_, A.out_mem_supp G A.R (rev h)⟩)

variable {A}

theorem finCls_rewire (hA : A.Good) (hτ : τ ∈ stab (finCls G A)) : finCls (rewire G τ) A = finCls G A := by
  suffices A.out G A.R = A.out (rewire G τ) A.R from funext fun h => by simp only [finCls, this]
  simp only [mem_stab, finCls, Prod.mk.injEq, Subtype.mk.injEq] at hτ
  --> hτ : ∀ (h : HE n), A.out G A.R (τ h) = A.out G A.R h ∧ A.out G A.R (rev (τ h)) = A.out G A.R (rev h)
  refine hA.out_unique n _ _ fun h => ?_
  --> h : HE n
  --> ⊢ A.out G A.R h = A.step (Multiset.map (fun h' => A.out G A.R (rev h')) (sib (rewire G τ) h).val)
  rw [← (hτ h).1, ← hA.out_succ, Auto.out, sib_rewire]
  --> ⊢ A.step (Multiset.map (fun h' => A.out G A.R (rev h')) (Finset.map (Equiv.toEmbedding τ) (sib (rewire G τ) h)).val) = …
  simp [hτ]

theorem compat_finCls (hA : A.Good) : Compat (finCls G A) (A.wt G) := by
  have e : ∀ h : HE n, A.wt G h.1 = A.ρ (A.out G A.R h) (A.out G A.R (rev h))
    | (_, false) => rfl
    | (_, true) => hA.symm _ _
  --> e : ∀ (h : HE n), A.wt G h.1 = A.ρ (A.out G A.R h) (A.out G A.R (rev h))
  intro h h'
  --> h h' : HE n
  --> ⊢ finCls G A h = finCls G A h' → finCls G A (rev h) = finCls G A (rev h') ∧ A.wt G h.1 = A.wt G h'.1
  simp +contextual [finCls, e]

theorem cmean_finCls (x : Fin n → ℝ) : cmean (finCls G A) (x ∘ vtx G) = A.clsMean G x :=
  funext fun h => expect_congr (by ext; simp [finCls, Rule.cls]) fun _ _ => rfl

theorem scalarStmt (hT : TreeStmt) (hC : CovStmt) : ScalarStmt := by
  intro Q A hA ε hε
  --> Q : Type;  A : Rule Q;  hA : A.Good;  ε : ℝ;  hε : 0 < ε
  --> ⊢ Whp fun n G => A.MeanOK G → ∀ (x : Fin n → ℝ), (∀ (i : Fin n), |x i| ≤ 1) → -(ε * ↑n) ≤ bethe (A.wt G) x fun h => x (vtx G h)
  obtain ⟨θ, K, hθ, hS⟩ := hA.subcrit
  --> θ K : ℝ;  hθ : θ < 1;  hS : ∀ (n : ℕ) (G : Edges n), Subcrit G (A.wt G) A.Δ θ K
  obtain ⟨δ, f, hδ, hf, H⟩ := quenched ((A.law A.R).supp × (A.law A.R).supp) (le_max_left 1 (1 - θ)⁻¹) hε
  --> δ : ℝ;  f : ℕ → ℝ;  hδ : 0 < δ;  hf : Tendsto f atTop (𝓝 0)
  --> H : ∀ n ≥ 1, ∀ (c : HE n → ↥(A.law A.R).supp × ↥(A.law A.R).supp) (ρ : Fin (2 * n) → ℝ) (v : HE n → Fin n), (∀ (e : Fin (2 * n)), Wt (max 1 (1 - θ)⁻¹) (ρ e)) → Compat c ρ → (𝔼 τ ∈ stab c, if Bad c ρ (v ∘ ⇑τ) δ ε then 1 else 0) ≤ f n
  have hρ n (G : Edges n) e : Wt (max 1 (1 - θ)⁻¹) (A.wt G e) := by
    have h := (hS n G).le e
    --> h : A.wt G e ≤ θ
    refine ⟨(hS n G).nonneg e, by linarith, ?_⟩
    --> ⊢ 1 ≤ max 1 (1 - θ)⁻¹ * (1 - A.wt G e)
    grw [h, ← inv_le_iff_one_le_mul₀ (sub_pos.2 hθ), ← le_max_right]
  have h1 : Whp fun n G => ¬Bad (finCls G A) (A.wt G) (vtx G) δ ε := by
    refine squeeze_zero' (.of_forall fun _ => Pr_nonneg _) ((eventually_ge_atTop 1).mono fun n hn => ?_) hf
    --> n : ℕ;  hn : 1 ≤ n  ⊢ (Pr fun G => ¬(fun n G => ¬Bad (finCls G A) (A.wt G) (vtx G) δ ε) n G) ≤ f n
    rw [Pr, ← expect_orbit (finCls · A) rewire rewire_inv fun G τ => finCls_rewire G τ hA]
    --> ⊢ (𝔼 x, 𝔼 τ ∈ stab (finCls x A), if ¬… n (rewire x τ) then 1 else 0) ≤ f n
    refine expect_le univ_nonempty fun G _ => (expect_congr rfl fun τ hτ => ?_).trans_le
      (H n hn _ _ (vtx G) (hρ n G) (compat_finCls G hA))
    --> G : Edges n;  x✝ : G ∈ univ;  τ : Equiv.Perm (HE n);  hτ : τ ∈ stab (finCls G A)
    --> ⊢ (if ¬… n (rewire G τ) then 1 else 0) = if Bad (finCls G A) (A.wt G) (vtx G ∘ ⇑τ) δ ε then 1 else 0
    have e := finCls_rewire G τ hA hτ
    --> e : finCls (rewire G τ) A = finCls G A
    have e' : A.wt (rewire G τ) = A.wt G := congr(fun i => A.ρ ($e (i, false)).1 ($e (i, true)).1)
    simp only [e, e', vtx_rewire, not_not]
  refine (h1.and (whp_hasCov hT hC ((A.law A.R).supp × (A.law A.R).supp) A.Δ K hθ hδ)).mono ?_
  --> ⊢ ∀ (n : ℕ) (G : Edges n), (¬Bad (finCls G A) (A.wt G) (vtx G) δ ε ∧ ∀ (c : HE n → ↥(A.law A.R).supp × ↥(A.law A.R).supp) (ρ : Fin (2 * n) → ℝ), Subcrit G ρ A.Δ θ K → Compat c ρ → HasCov c ρ (vtx G) δ) → …
  rintro n G ⟨hB, hG⟩ hM x hx
  --> n : ℕ;  G : Edges n;  hB : ¬Bad (finCls G A) (A.wt G) (vtx G) δ ε
  --> hG : ∀ (c : HE n → ↥(A.law A.R).supp × ↥(A.law A.R).supp) (ρ : Fin (2 * n) → ℝ), Subcrit G ρ A.Δ θ K → Compat c ρ → HasCov c ρ (vtx G) δ
  --> hM : A.MeanOK G;  x : Fin n → ℝ;  hx : ∀ (i : Fin n), |x i| ≤ 1
  exact not_lt.1 fun h => hB ⟨hG _ _ (hS n G) (compat_finCls G hA), fun x => cmean_finCls G x ▸ hM x, x, hx, h⟩

end MC.Entropy

end
end

section -- Primal.Round


/-! From bounded scalars to vectors: truncation, and random signs chosen one at a time. -/

noncomputable section
namespace MC.Primal
open Finset Problem

/-- A quartic lower bound on a quadratic form passes to sums with random signs. -/
theorem signs {ι κ : Type} [Fintype ι] (Q : (ι → ℝ) → ℝ)
    (hQ : ∀ x y, Q (x + y) + Q (x - y) = 2 * Q x + 2 * Q y) {A c : ℝ} (hc : 0 ≤ c)
    (h : ∀ x, -A ≤ Q x + c * ∑ i, x i ^ 4) (z : ι → κ → ℝ) (s : Finset κ) (x : ι → ℝ) :
    -A ≤ Q x + ∑ k ∈ s, Q (z · k) +
      c * ∑ i, (x i ^ 4 + 6 * x i ^ 2 * ∑ k ∈ s, z i k ^ 2 + 3 * (∑ k ∈ s, z i k ^ 2) ^ 2) := by
  classical
  induction s using Finset.induction generalizing x with
  --> ⊢ -A ≤ (Q x + ∑ k ∈ ∅, Q fun x => z x k) + c * ∑ i, (x i ^ 4 + 6 * x i ^ 2 * ∑ k ∈ ∅, z i k ^ 2 + 3 * (∑ k ∈ ∅, z i k ^ 2) ^ 2)
  | empty => simpa using h x
  | insert k s hk ih =>
    --> k : κ;  hk : k ∉ s
    --> ih : ∀ (x : ι → ℝ), -A ≤ (Q x + ∑ k ∈ s, Q fun x => z x k) + c * ∑ i, (x i ^ 4 + 6 * x i ^ 2 * ∑ k ∈ s, z i k ^ 2 + 3 * (∑ k ∈ s, z i k ^ 2) ^ 2)
    --> ⊢ -A ≤ (Q x + ∑ k ∈ insert k s, Q fun x => z x k) + c * ∑ i, (x i ^ 4 + 6 * x i ^ 2 * ∑ k ∈ insert k s, z i k ^ 2 + 3 * (∑ k ∈ insert k s, z i k ^ 2) ^ 2)
    have h1 := ih (x + (z · k))
    --> h1 : -A ≤ (Q (x + fun x => z x k) + ∑ k ∈ s, Q fun x => z x k) + c * ∑ i, ((x + fun x => z x k) i ^ 4 + 6 * (x + fun x => z x k) i ^ 2 * ∑ k ∈ s, z i k ^ 2 + 3 * (∑ k ∈ s, z i k ^ 2) ^ 2)
    have h2 := ih (x - (z · k))
    --> h2 : -A ≤ (Q (x - fun x => z x k) + ∑ k ∈ s, Q fun x => z x k) + c * ∑ i, ((x - fun x => z x k) i ^ 4 + 6 * (x - fun x => z x k) i ^ 2 * ∑ k ∈ s, z i k ^ 2 + 3 * (∑ k ∈ s, z i k ^ 2) ^ 2)
    simp only [sum_insert hk]
    --> ⊢ -A ≤ Q x + ((Q fun x => z x k) + ∑ k ∈ s, Q fun x => z x k) + c * ∑ x_1, (x x_1 ^ 4 + 6 * x x_1 ^ 2 * (z x_1 k ^ 2 + ∑ k ∈ s, z x_1 k ^ 2) + 3 * (z x_1 k ^ 2 + ∑ k ∈ s, z x_1 k ^ 2) ^ 2)
    have key (a b V : ℝ) : ((a + b) ^ 4 + 6 * (a + b) ^ 2 * V + 3 * V ^ 2) +
        ((a - b) ^ 4 + 6 * (a - b) ^ 2 * V + 3 * V ^ 2) ≤
          2 * (a ^ 4 + 6 * a ^ 2 * (b ^ 2 + V) + 3 * (b ^ 2 + V) ^ 2) := by
      linarith [sq_nonneg (b ^ 2)]
    have h3 := mul_le_mul_of_nonneg_left
      (sum_le_sum fun i (_ : i ∈ univ) => key (x i) (z i k) (∑ k ∈ s, z i k ^ 2)) hc
    --> h3 : c * ∑ i, ((x i + z i k) ^ 4 + 6 * (x i + z i k) ^ 2 * ∑ k ∈ s, z i k ^ 2 + 3 * (∑ k ∈ s, z i k ^ 2) ^ 2 + ((x i - z i k) ^ 4 + 6 * (x i - z i k) ^ 2 * ∑ k ∈ s, z i k ^ 2 + 3 * (∑ k ∈ s, z i k ^ 2) ^ 2)) ≤ c * ∑ i, 2 * (x i ^ 4 + 6 * x i ^ 2 * (z i k ^ 2 + ∑ k ∈ s, z i k ^ 2) + 3 * (z i k ^ 2 + ∑ k ∈ s, z i k ^ 2) ^ 2)
    rw [sum_add_distrib, ← mul_sum] at h3
    --> h3 : c * (∑ x_1, ((x x_1 + z x_1 k) ^ 4 + 6 * (x x_1 + z x_1 k) ^ 2 * ∑ k ∈ s, z x_1 k ^ 2 + 3 * (∑ k ∈ s, z x_1 k ^ 2) ^ 2) + ∑ x_1, ((x x_1 - z x_1 k) ^ 4 + 6 * (x x_1 - z x_1 k) ^ 2 * ∑ k ∈ s, z x_1 k ^ 2 + 3 * (∑ k ∈ s, z x_1 k ^ 2) ^ 2)) ≤ c * (2 * ∑ i, …)
    simp only [Pi.add_apply, Pi.sub_apply] at h1 h2
    --> h1 : -A ≤ … + c * ∑ x_1, ((x x_1 + z x_1 k) ^ 4 + 6 * (x x_1 + z x_1 k) ^ 2 * ∑ k ∈ s, z x_1 k ^ 2 + 3 * (∑ k ∈ s, z x_1 k ^ 2) ^ 2)
    --> h2 : -A ≤ … + c * ∑ x_1, ((x x_1 - z x_1 k) ^ 4 + 6 * (x x_1 - z x_1 k) ^ 2 * ∑ k ∈ s, z x_1 k ^ 2 + 3 * (∑ k ∈ s, z x_1 k ^ 2) ^ 2)
    linarith [hQ x (z · k)]

/-- Rescaled truncation at the level `M`. -/
def clip (M a : ℝ) : ℝ := if |a| ≤ M then a / M else 0

theorem abs_clip_le {M : ℝ} (hM : 0 < M) (a : ℝ) : |clip M a| ≤ 1 := by
  unfold clip
  --> ⊢ |if |a| ≤ M then a / M else 0| ≤ 1
  split_ifs with h
  --> h : |a| ≤ M  ⊢ |a / M| ≤ 1
  · rwa [abs_div, abs_of_pos hM, div_le_one hM]
  --> h : ¬|a| ≤ M  ⊢ |0| ≤ 1
  · simp

theorem clip_mul_le {M : ℝ} (hM : 0 < M) (a b : ℝ) :
    M ^ 4 * (clip M a * clip M b) - M ^ 2 * (a * b) ≤ a ^ 4 + b ^ 4 := by
  have key (a b : ℝ) (h : ¬|a| ≤ M) : -(M ^ 2 * (a * b)) ≤ a ^ 4 + b ^ 4 := by
    have : M ^ 4 ≤ |a| ^ 4 := by gcongr; /-> ⊢ M ≤ |a| -/ linarith
    rw [Even.pow_abs (by decide)] at this
    --> this : M ^ 4 ≤ a ^ 4
    linarith [sq_nonneg (M ^ 2 + a * b), sq_nonneg (a ^ 2 - b ^ 2), sq_nonneg (a ^ 2), sq_nonneg (b ^ 2)]
  unfold clip
  --> ⊢ M ^ 4 * ((if |a| ≤ M then a / M else 0) * if |b| ≤ M then b / M else 0) - M ^ 2 * (a * b) ≤ a ^ 4 + b ^ 4
  split_ifs with ha hb
  --> ha : |a| ≤ M;  hb : |b| ≤ M  ⊢ M ^ 4 * (a / M * (b / M)) - M ^ 2 * (a * b) ≤ a ^ 4 + b ^ 4
  · rw [show M ^ 4 * (a / M * (b / M)) = M ^ 2 * (a * b) by field_simp, sub_self]
    --> ⊢ 0 ≤ a ^ 4 + b ^ 4
    positivity
  --> ha : |a| ≤ M;  hb : ¬|b| ≤ M  ⊢ M ^ 4 * (a / M * 0) - M ^ 2 * (a * b) ≤ a ^ 4 + b ^ 4
  · linarith [key b a hb]
  --> ha : ¬|a| ≤ M;  h✝ : |b| ≤ M  ⊢ M ^ 4 * (0 * (b / M)) - M ^ 2 * (a * b) ≤ a ^ 4 + b ^ 4
  · linarith [key a b ha]
  --> ha : ¬|a| ≤ M;  h✝ : ¬|b| ≤ M  ⊢ M ^ 4 * (0 * 0) - M ^ 2 * (a * b) ≤ a ^ 4 + b ^ 4
  · linarith [key a b ha]

variable {n : ℕ} {G : Edges n} {ρ : Fin (2 * n) → ℝ} {Δ : ℕ} {θ K : ℝ}

theorem sum_weight_le (S : Subcrit G ρ Δ θ K) (hθ : θ < 1) {f : Fin n → ℝ} (hf : ∀ i, 0 ≤ f i) :
    ∑ h : HE n, ρ h.1 * f (vtx G h) ≤ Δ * ∑ i, f i := by
  rw [← sum_sum_inc G, mul_sum]
  --> ⊢ ∑ i, ∑ h ∈ inc G i, ρ h.1 * f (vtx G h) ≤ ∑ i, ↑Δ * f i
  refine sum_le_sum fun i _ => ?_
  --> i : Fin n;  x✝ : i ∈ univ  ⊢ ∑ h ∈ inc G i, ρ h.1 * f (vtx G h) ≤ ↑Δ * f i
  rw [sum_congr rfl fun h hh => by rw [mem_inc.1 hh], ← sum_mul]
  --> ⊢ (∑ i ∈ inc G i, ρ i.1) * f i ≤ ↑Δ * f i
  refine mul_le_mul_of_nonneg_right ?_ (hf i)
  --> ⊢ ∑ i ∈ inc G i, ρ i.1 ≤ ↑Δ
  by_cases h0 : ∑ h ∈ inc G i, ρ h.1 = 0
  --> h0 : ∑ h ∈ inc G i, ρ h.1 = 0
  · simp [h0]
  --> h0 : ¬∑ h ∈ inc G i, ρ h.1 = 0
  obtain ⟨h, hi, hh⟩ := exists_ne_zero_of_sum_ne_zero h0
  --> h : HE n;  hi : h ∈ inc G i;  hh : ρ h.1 ≠ 0
  refine (sum_le_card_nsmul _ _ 1 fun h _ => (S.le _).trans hθ.le).trans ?_
  --> ⊢ #(inc G i) • 1 ≤ ↑Δ
  simpa [mem_inc.1 hi] using S.deg h hh

theorem bethe_clip (S : Subcrit G ρ Δ θ K) (hθ : θ < 1) {M : ℝ} (hM : 0 < M) (x : Fin n → ℝ) :
    M ^ 4 * bethe ρ (fun i => clip M (x i)) (fun h => clip M (x (vtx G h))) -
      M ^ 2 * bethe ρ x (fun h => x (vtx G h)) ≤ (2 + 4 * Δ * (1 - θ)⁻¹) * ∑ i, x i ^ 4 := by
  have h1 : M ^ 4 * ∑ i, clip M (x i) ^ 2 - M ^ 2 * ∑ i, x i ^ 2 ≤ 2 * ∑ i, x i ^ 4 := by
    simp only [mul_sum, ← sum_sub_distrib]
    --> ⊢ ∑ x_1, (M ^ 4 * clip M (x x_1) ^ 2 - M ^ 2 * x x_1 ^ 2) ≤ ∑ i, 2 * x i ^ 4
    exact sum_le_sum fun i _ => by linarith [clip_mul_le hM (x i) (x i)]
  have h0 : 0 < 1 - θ := by linarith
  have key (r a b : ℝ) (h1 : 0 ≤ r) (h2 : r ≤ θ) :
      M ^ 4 * ((r ^ 2 * clip M a ^ 2 + r * clip M a * clip M b) / (1 - r ^ 2)) -
        M ^ 2 * ((r ^ 2 * a ^ 2 + r * a * b) / (1 - r ^ 2)) ≤ (3 * (r * a ^ 4) + r * b ^ 4) / (1 - θ) := by
    have h3 : r ^ 2 ≤ r := by nlinarith
    rw [← mul_div_assoc, ← mul_div_assoc, ← sub_div]
    --> ⊢ (M ^ 4 * … - M ^ 2 * (r ^ 2 * a ^ 2 + r * a * b)) / (1 - r ^ 2) ≤ …
    refine div_le_div₀ (by positivity) ?_ h0 (by linarith)
    --> ⊢ … - M ^ 2 * (r ^ 2 * a ^ 2 + r * a * b) ≤ 3 * (r * a ^ 4) + r * b ^ 4
    linarith [mul_le_mul_of_nonneg_left (clip_mul_le hM a b) h1,
      mul_le_mul h3 (le_refl (a ^ 4)) (by positivity) h1,
      mul_le_mul_of_nonneg_left (clip_mul_le hM a a) (sq_nonneg r)]
  have h2 := sum_le_sum fun (h : HE n) (_ : h ∈ univ) =>
    key (ρ h.1) (x (vtx G h)) (x (vtx G (rev h))) (S.nonneg _) (S.le _)
  --> h2 : ∑ i, (M ^ 4 * ((ρ i.1 ^ 2 * clip M (x (vtx G i)) ^ 2 + ρ i.1 * clip M (x (vtx G i)) * clip M (x (vtx G (rev i)))) / (1 - ρ i.1 ^ 2)) - M ^ 2 * ((ρ i.1 ^ 2 * x (vtx G i) ^ 2 + ρ i.1 * x (vtx G i) * x (vtx G (rev i))) / (1 - ρ i.1 ^ 2))) ≤ ∑ i, (3 * (ρ i.1 * x (vtx G i) ^ 4) + ρ i.1 * x (vtx G (rev i)) ^ 4) / (1 - θ)
  have h3 := sum_rev fun h : HE n => ρ h.1 * x (vtx G h) ^ 4
  --> h3 : ∑ h, ρ (rev h).1 * x (vtx G (rev h)) ^ 4 = ∑ h, ρ h.1 * x (vtx G h) ^ 4
  simp only [rev_fst] at h3
  --> h3 : ∑ h, ρ h.1 * x (vtx G (rev h)) ^ 4 = ∑ h, ρ h.1 * x (vtx G h) ^ 4
  rw [sum_sub_distrib, ← mul_sum, ← mul_sum, ← sum_div, sum_add_distrib, ← mul_sum, h3, div_eq_mul_inv] at h2
  --> h2 : M ^ 4 * ∑ i, … / (1 - ρ i.1 ^ 2) - M ^ 2 * ∑ i, … / (1 - ρ i.1 ^ 2) ≤ (3 * ∑ i, ρ i.1 * x (vtx G i) ^ 4 + ∑ h, ρ h.1 * x (vtx G h) ^ 4) * (1 - θ)⁻¹
  have h4 := sum_weight_le S hθ (f := fun i => x i ^ 4) fun _ => by positivity
  --> h4 : ∑ h, ρ h.1 * x (vtx G h) ^ 4 ≤ ↑Δ * ∑ i, x i ^ 4
  unfold bethe
  --> ⊢ M ^ 4 * (∑ i, (fun i => clip M (x i)) i ^ 2 + ∑ h, (ρ h.1 ^ 2 * (fun h => clip M (x (vtx G h))) h ^ 2 + ρ h.1 * (fun h => clip M (x (vtx G h))) h * (fun h => clip M (x (vtx G h))) (rev h)) / (1 - ρ h.1 ^ 2)) - M ^ 2 * (∑ i, x i ^ 2 + ∑ h, (ρ h.1 ^ 2 * (fun h => x (vtx G h)) h ^ 2 + ρ h.1 * (fun h => x (vtx G h)) h * (fun h => x (vtx G h)) (rev h)) / (1 - ρ h.1 ^ 2)) ≤ …
  linarith [mul_le_mul_of_nonneg_left h4 (inv_pos.2 h0).le]

theorem roundStmt : RoundStmt := by
  intro Δ θ K ε hθ hε
  --> Δ : ℕ;  θ K ε : ℝ;  hθ : θ < 1;  hε : 0 < ε
  --> ⊢ ∃ δ, 0 < δ ∧ ∀ (n : ℕ) (G : Edges n) (ρ : Fin (2 * n) → ℝ), Subcrit G ρ Δ θ K → (∀ (x : Fin n → ℝ), (∀ (i : Fin n), |x i| ≤ 1) → -(δ * ↑n) ≤ bethe ρ x fun h => x (vtx G h)) → ∀ (z : Fin n → Fin n → ℝ), (∀ (i : Fin n), ∑ k, z i k ^ 2 ≤ 1) → -(ε * ↑n) ≤ ∑ k, bethe ρ (fun i => z i k) fun h => z (vtx G h) k
  have h0 : 0 < 1 - θ := by linarith
  obtain ⟨M, hM, hC⟩ : ∃ M : ℝ, 0 < M ∧ 2 + 4 * Δ * (1 - θ)⁻¹ = M ^ 2 * (ε / 4) :=
    ⟨√((2 + 4 * Δ * (1 - θ)⁻¹) / (ε / 4)), by positivity, by rw [Real.sq_sqrt (by positivity)]; /-> ⊢ 2 + 4 * ↑Δ * (1 - θ)⁻¹ = (2 + 4 * ↑Δ * (1 - θ)⁻¹) / (ε / 4) * (ε / 4) -/ field_simp⟩
  refine ⟨ε / 4 / M ^ 2, by positivity, fun n G ρ S H z hz => ?_⟩
  --> n : ℕ;  G : Edges n;  ρ : Fin (2 * n) → ℝ;  S : Subcrit G ρ Δ θ K
  --> H : ∀ (x : Fin n → ℝ), (∀ (i : Fin n), |x i| ≤ 1) → -(ε / 4 / M ^ 2 * ↑n) ≤ bethe ρ x fun h => x (vtx G h)
  --> z : Fin n → Fin n → ℝ;  hz : ∀ (i : Fin n), ∑ k, z i k ^ 2 ≤ 1
  have key := signs (fun x => bethe ρ x fun h => x (vtx G h)) (A := ε / 4 * n) (c := ε / 4) ?_
    (by positivity) ?_ z univ 0
  --> key : -(ε / 4 * ↑n) ≤ ((bethe ρ 0 fun h => 0 (vtx G h)) + ∑ k, bethe ρ (fun x => z x k) fun h => (fun x => z x k) (vtx G h)) + ε / 4 * ∑ i, (0 i ^ 4 + 6 * 0 i ^ 2 * ∑ k, z i k ^ 2 + 3 * (∑ k, z i k ^ 2) ^ 2)
  · have h1 : ∑ i, (∑ k, z i k ^ 2) ^ 2 ≤ n := by
      simpa using sum_le_card_nsmul univ _ 1 fun i _ => pow_le_one₀ (n := 2) (by positivity) (hz i)
    have h2 : bethe ρ 0 (fun _ => 0) = 0 := by simp [bethe]
    --> h2 : (bethe ρ 0 fun x => 0) = 0
    simp [h2, ← mul_sum] at key
    --> key : -(ε / 4 * ↑n) ≤ (∑ x, bethe ρ (fun x_1 => z x_1 x) fun h => z (vtx G h) x) + ε / 4 * (3 * ∑ i, (∑ k, z i k ^ 2) ^ 2)
    linarith [mul_le_mul_of_nonneg_left h1 hε.le]
  --> ⊢ ∀ (x y : Fin n → ℝ), ((bethe ρ (x + y) fun h => (x + y) (vtx G h)) + bethe ρ (x - y) fun h => (x - y) (vtx G h)) = (2 * bethe ρ x fun h => x (vtx G h)) + 2 * bethe ρ y fun h => y (vtx G h)
  · intro x y
    --> x y : Fin n → ℝ
    simp only [bethe, mul_add, mul_sum]
    rw [add_add_add_comm, eq_comm, add_add_add_comm]
    simp only [← sum_add_distrib, Pi.add_apply, Pi.sub_apply]
    congr 1 <;> exact sum_congr rfl fun _ _ => by ring
  --> ⊢ ∀ (x : Fin n → ℝ), -(ε / 4 * ↑n) ≤ (bethe ρ x fun h => x (vtx G h)) + ε / 4 * ∑ i, x i ^ 4
  · intro x
    --> x : Fin n → ℝ
    have h1 := bethe_clip S hθ hM x
    --> h1 : ((M ^ 4 * bethe ρ (fun i => clip M (x i)) fun h => clip M (x (vtx G h))) - M ^ 2 * bethe ρ x fun h => x (vtx G h)) ≤ (2 + 4 * ↑Δ * (1 - θ)⁻¹) * ∑ i, x i ^ 4
    have h2 := mul_le_mul_of_nonneg_left (H _ fun i => abs_clip_le hM (x i)) (pow_pos hM 4).le
    --> h2 : M ^ 4 * -(ε / 4 / M ^ 2 * ↑n) ≤ M ^ 4 * bethe ρ (fun i => clip M (x i)) fun h => clip M (x (vtx G h))
    rw [show M ^ 4 * -(ε / 4 / M ^ 2 * n) = M ^ 2 * -(ε / 4 * n) by field_simp] at h2
    --> h2 : M ^ 2 * -(ε / 4 * ↑n) ≤ M ^ 4 * bethe ρ (fun i => clip M (x i)) fun h => clip M (x (vtx G h))
    rw [hC] at h1
    --> h1 : … ≤ M ^ 2 * (ε / 4) * ∑ i, x i ^ 4
    exact le_of_mul_le_mul_left (by linarith) (pow_pos hM 2)

-- Left out here: 169 repetitive declarations (const, zero, top, …, poiTail_le).
end MC.Primal
namespace MC.Model
open Finset Problem
variable (ε : ℝ) (R : ℕ) {n : ℕ} (G : Edges n)

@[simp] theorem depth_Δ : (depthRule ε R).Δ = 40 := rfl

@[simp] theorem depth_top (j) : (depthRule ε R).top j = Ktop := rfl

theorem depth_step (M j) :
    (depthRule ε R).step M j = if j < R then (model ε).step (M.map fun x => x (j + 1)) else Ktop := rfl

open Classical in
theorem depth_ρ (x x') : (depthRule ε R).ρ x x' = if x 0 = Ktop ∨ x' 0 = Ktop then 0 else rho (x 0) (x' 0) := rfl

theorem depth_ρ_comm (x x') : (depthRule ε R).ρ x x' = (depthRule ε R).ρ x' x := by
  classical
  exact if_congr or_comm rfl (rho_comm _ _)

theorem depth_out (r h j) : (depthRule ε R).out G r h j = (model ε).out G (min r (R - j)) h := by
  induction r generalizing h j with
  --> ⊢ (depthRule ε R).out G 0 h j = (model ε).out G (min 0 (R - j)) h
  | zero => simp [Auto.out]
  | succ r ih =>
    --> ih : ∀ (h : HE n) (j : ℕ), (depthRule ε R).out G r h j = (model ε).out G (min r (R - j)) h
    --> ⊢ (depthRule ε R).out G (r + 1) h j = (model ε).out G (min (r + 1) (R - j)) h
    rw [Auto.out, depth_step]
    --> ⊢ (if j < R then (model ε).step (Multiset.map (fun x => x (j + 1)) (Multiset.map (fun h' => (depthRule ε R).out G r (rev h')) (sib G h).val)) else Ktop) = …
    split_ifs with c
    --> c : j < R
    --> ⊢ (model ε).step (Multiset.map (fun x => x (j + 1)) (Multiset.map (fun h' => (depthRule ε R).out G r (rev h')) (sib G h).val)) = (model ε).out G (min (r + 1) (R - j)) h
    · rw [show min (r + 1) (R - j) = min r (R - (j + 1)) + 1 by omega, Auto.out]
      --> ⊢ … = (model ε).step (Multiset.map (fun h' => (model ε).out G (min r (R - (j + 1))) (rev h')) (sib G h).val)
      simp [ih]
    --> c : ¬j < R  ⊢ Ktop = (model ε).out G (min (r + 1) (R - j)) h
    · rw [show min (r + 1) (R - j) = 0 by omega, Auto.out, model_top]

theorem depth_out_zero (h) : (depthRule ε R).out G R h 0 = (model ε).out G R h := by simp [depth_out]

theorem depth_out_succ (h) : (depthRule ε R).out G (R + 1) h = (depthRule ε R).out G R h := by
  funext j
  --> j : ℕ  ⊢ (depthRule ε R).out G (R + 1) h j = (depthRule ε R).out G R h j
  rw [depth_out, depth_out]
  --> ⊢ (model ε).out G (min (R + 1) (R - j)) h = (model ε).out G (min R (R - j)) h
  congr 1
  --> ⊢ min (R + 1) (R - j) = min R (R - j)
  omega

theorem depth_out_unique (q : HE n → ℕ → ℝ → ℝ)
    (e : ∀ h, q h = (depthRule ε R).step ((sib G h).val.map fun h' => q (rev h'))) : q = (depthRule ε R).out G R := by
  suffices ∀ r j, R ≤ r + j → ∀ h, q h j = (depthRule ε R).out G r h j from
    funext₂ fun h j => this R j (by omega) h
  intro r
  --> r : ℕ  ⊢ ∀ (j : ℕ), R ≤ r + j → ∀ (h : HE n), q h j = (depthRule ε R).out G r h j
  induction r with
  --> ⊢ ∀ (j : ℕ), R ≤ 0 + j → ∀ (h : HE n), q h j = (depthRule ε R).out G 0 h j
  | zero => exact fun j c h => by rw [e, depth_step, if_neg (by omega), Auto.out, depth_top]
  | succ r ih =>
    --> ih : ∀ (j : ℕ), R ≤ r + j → ∀ (h : HE n), q h j = (depthRule ε R).out G r h j
    --> ⊢ ∀ (j : ℕ), R ≤ r + 1 + j → ∀ (h : HE n), q h j = (depthRule ε R).out G (r + 1) h j
    intro j c h
    --> j : ℕ;  c : R ≤ r + 1 + j;  h : HE n
    rw [e, Auto.out]
    --> ⊢ (depthRule ε R).step (Multiset.map (fun h' => q (rev h')) (sib G h).val) j = (depthRule ε R).step (Multiset.map (fun h' => (depthRule ε R).out G r (rev h')) (sib G h).val) j
    simp [depth_step, ih (j + 1) (by omega)]

theorem depth_law (r j) : ((depthRule ε R).law r).map (· j) = (model ε).law (min r (R - j)) := by
  induction r generalizing j with
  --> ⊢ Law.map (fun x => x j) ((depthRule ε R).law 0) = (model ε).law (min 0 (R - j))
  | zero => ext; /-> f✝ : (ℝ → ℝ) → ℝ  ⊢ (Law.map (fun x => x j) ((depthRule ε R).law 0)) f✝ = ((model ε).law (min 0 (R - j))) f✝ -/ simp
  | succ r ih =>
    --> ih : ∀ (j : ℕ), Law.map (fun x => x j) ((depthRule ε R).law r) = (model ε).law (min r (R - j))
    --> ⊢ Law.map (fun x => x j) ((depthRule ε R).law (r + 1)) = (model ε).law (min (r + 1) (R - j))
    ext f
    --> f : (ℝ → ℝ) → ℝ
    --> ⊢ (Law.map (fun x => x j) ((depthRule ε R).law (r + 1))) f = ((model ε).law (min (r + 1) (R - j))) f
    rw [Law.map_apply, Auto.law_succ_apply]
    --> ⊢ ((((depthRule ε R).law r).poi (depthRule ε R).Δ) fun M => f ((depthRule ε R).step M j)) + poiTail (depthRule ε R).Δ * f ((depthRule ε R).top j) = …
    by_cases c : j < R
    --> c : j < R
    · rw [show min (r + 1) (R - j) = min r (R - (j + 1)) + 1 by omega, Auto.law_succ_apply, ← ih, Law.poi_map]
      --> ⊢ … = ((((depthRule ε R).law r).poi (model ε).Δ) fun M => f ((model ε).step (Multiset.map (fun x => x (j + 1)) M))) + poiTail (model ε).Δ * f (model ε).top
      simp [depth_step, c]
    --> c : ¬j < R
    · rw [show min (r + 1) (R - j) = 0 by omega]
      --> ⊢ … = ((model ε).law 0) f
      simp [depth_step, c, Law.E_const, Law.mass_poi]
      --> ⊢ f Ktop * (1 - poiTail 40) + poiTail 40 * f Ktop = f Ktop
      ring

theorem depth_law_apply (j) (f : (ℝ → ℝ) → ℝ) : (depthRule ε R).law R (fun x => f (x j)) = (model ε).law (R - j) f := by
  simpa using DFunLike.congr_fun (depth_law ε R R j) f

theorem depth_mem_supp {ε R r x} (h : x ∈ ((depthRule ε R).law r).supp) (j) :
    x j ∈ ((model ε).law (min r (R - j))).supp :=
  depth_law ε R r j ▸ Law.mem_supp_map.2 ⟨x, h, rfl⟩

theorem depth_dom : ∀ r, Dom (fun x y => ∀ j, R ≤ r + j → x j = y j) ((depthRule ε R).law (r + 1)) ((depthRule ε R).law r)
  | 0 => .of_forall (by simp) (by simp) fun x hx y hy j c => by
    --> ⊢ x j = y j
    obtain ⟨M, -, rfl⟩ := (Auto.mem_supp_law_succ _).1 hx
    --> M : Multiset (ℕ → ℝ → ℝ);  hx : (depthRule ε R).step M ∈ ((depthRule ε R).law (0 + 1)).supp
    --> ⊢ (depthRule ε R).step M j = y j
    rw [(Auto.mem_supp_law_zero _).1 hy]
    --> ⊢ (depthRule ε R).step M j = (depthRule ε R).top j
    exact if_neg (by omega)
  | r + 1 => (depth_dom r).next rfl (fun _ _ => rfl) fun M M' _ _ e j c => by
    --> ⊢ (depthRule ε R).step M j = (depthRule ε R).step M' j
    have : M.map (· (j + 1)) = M'.map (· (j + 1)) :=
      Multiset.rel_eq.1 (Multiset.rel_map.2 (e.mono fun x _ y _ e => e _ (by omega)))
    rw [depth_step, depth_step, this]

theorem depth_law_succ : (depthRule ε R).law (R + 1) = (depthRule ε R).law R :=
  Law.ext fun f => (depth_dom ε R R).eq fun x _ y _ e => congrArg f (funext fun j => e j (by omega))

-- Left out here: 23 repetitive declarations (lam, total, out_succ_of_lt, …, share_out_le).
open Finset Problem

open Classical in
/-- The weight of an edge, switched off at vertices of large degree. -/
def cutRho (K K' : ℝ → ℝ) : ℝ := if K = Ktop ∨ K' = Ktop then 0 else rho K K'

theorem cutRho_mem (K K' : ℝ → ℝ) : cutRho K K' ∈ Set.Icc 0 (rho K K') := by
  unfold cutRho
  --> ⊢ (if K = Ktop ∨ K' = Ktop then 0 else rho K K') ∈ Set.Icc 0 (rho K K')
  split_ifs <;> simp [rho_nonneg]

variable {ε : ℝ} {n : ℕ} (G : Edges n) (R : ℕ)

theorem depth_wt (h : HE n) : (depthRule ε R).wt G h.1 = cutRho ((model ε).out G R h) ((model ε).out G R (rev h)) := by
  rw [← depth_out_zero, ← depth_out_zero]
  --> ⊢ (depthRule ε R).wt G h.1 = cutRho ((depthRule ε R).out G R h 0) ((depthRule ε R).out G R (rev h) 0)
  obtain ⟨e, _ | _⟩ := h
  --> e : Fin (2 * n)
  --> ⊢ (depthRule ε R).wt G (e, false).1 = cutRho ((depthRule ε R).out G R (e, false) 0) ((depthRule ε R).out G R (rev (e, false)) 0)
  · rfl
  --> e : Fin (2 * n)
  --> ⊢ (depthRule ε R).wt G (e, true).1 = cutRho ((depthRule ε R).out G R (e, true) 0) ((depthRule ε R).out G R (rev (e, true)) 0)
  · exact depth_ρ_comm ε R _ _

variable (hε : ε ∈ Set.Ioo 0 1)
include hε

theorem eqm_out_mem (h : HE n) : eqm ((model ε).out G R h) ((model ε).out G R (rev h)) ∈ Set.Icc (1 / 7) ε⁻¹ := by
  have l := live_out G R hε h
  --> l : Live ((model ε).out G R h) ((model ε).out G R (rev h))
  have a : (0 : ℝ) ≤ 1 / 7 := by norm_num
  have b := inv_nonneg.2 hε.1.le
  --> b : 0 ≤ ε⁻¹
  rw [Set.mem_Icc, l.le_eqm_iff a, l.eqm_le_iff b, inv_pow, one_le_inv_mul₀ (pow_pos hε.1 2)]
  --> ⊢ (1 / 7) ^ 2 * ((model ε).out G R h (1 / 7) + T ((model ε).out G R (rev h)) (1 / 7)) ≤ 1 ∧ ε ^ 2 ≤ (model ε).out G R h ε⁻¹ + T ((model ε).out G R (rev h)) ε⁻¹
  constructor
  --> ⊢ (1 / 7) ^ 2 * ((model ε).out G R h (1 / 7) + T ((model ε).out G R (rev h)) (1 / 7)) ≤ 1
  · linarith [(out_mem_Icc G R hε h a).2, l.2.T_lt_one a]
  --> ⊢ ε ^ 2 ≤ (model ε).out G R h ε⁻¹ + T ((model ε).out G R (rev h)) ε⁻¹
  · linarith [(out_mem_Icc G R hε h b).1, l.2.T_nonneg b, mul_le_of_le_one_left hε.1.le hε.2.le]

theorem flow_le {h : HE n} (c : #(sib G h) < 40) {K K'} (e : K = (model ε).out G (R + 1) h)
    (e' : K' = (model ε).out G (R + 1) (rev h)) : cutRho K K' ^ 2 * (eqm K' K * K' (eqm K' K)) ≤
      root (total ε G R (vtx G h)) * T ((model ε).out G R (rev h)) (root (total ε G R (vtx G h))) := by
  have l := live_out G (R + 1) hε h
  --> l : Live ((model ε).out G (R + 1) h) ((model ε).out G (R + 1) (rev h))
  have a := share_out_le G R hε c
  --> a : share ((model ε).out G (R + 1) h) ((model ε).out G (R + 1) (rev h)) ≤ root (total ε G R (vtx G h)) ^ 2 * T ((model ε).out G R (rev h)) (root (total ε G R (vtx G h)))
  have b := root_total_le_eqm G R hε c
  --> b : root (total ε G R (vtx G h)) ≤ eqm ((model ε).out G (R + 1) h) ((model ε).out G (R + 1) (rev h))
  rw [← e, ← e'] at l a b
  --> l : Live K K'
  --> a : share K K' ≤ root (total ε G R (vtx G h)) ^ 2 * T ((model ε).out G R (rev h)) (root (total ε G R (vtx G h)))
  --> b : root (total ε G R (vtx G h)) ≤ eqm K K'
  refine (mul_le_mul_of_nonneg_right (pow_le_pow_left₀ (cutRho_mem K K').1 (cutRho_mem K K').2 2)
    (mul_nonneg (eqm_nonneg _ _) (l.2.1 _ (eqm_nonneg _ _)))).trans ?_
  --> ⊢ rho K K' ^ 2 * (eqm K' K * K' (eqm K' K)) ≤ …
  rw [← l.mul_T_eqm, ← mul_le_mul_iff_of_pos_left (root_total_pos G R hε (vtx G h))]
  --> ⊢ root (total ε G R (vtx G h)) * (eqm K K' * T K' (eqm K K')) ≤ root (total ε G R (vtx G h)) * (root (total ε G R (vtx G h)) * …)
  rw [share] at a
  --> a : eqm K K' ^ 2 * T K' (eqm K K') ≤ …
  linarith [mul_le_mul_of_nonneg_right b (mul_nonneg l.eqm_pos.le (l.2.T_nonneg l.eqm_pos.le))]

theorem depth_subcrit : Subcrit G ((depthRule ε (R + 1)).wt G) 40 (max (rhoOf (ε⁻¹ * ε⁻¹)) (1 - ε / 40))
    (ε⁻¹ * 40 / (1 / 7 * ε)) where
  nonneg e := (cutRho_mem _ _).1
  le e := (depth_wt G _ (e, false)).trans_le <| (cutRho_mem _ _).2.trans <| le_max_of_le_left <|
    rhoOf_mono (mul_nonneg (eqm_nonneg _ _) (eqm_nonneg _ _))
      (mul_le_mul (eqm_out_mem G _ hε _).2 (eqm_out_mem G _ hε (e, true)).2 (eqm_nonneg _ _) (inv_nonneg.2 hε.1.le))
  deg h e := card_sib G h ▸ (out_ne_top_iff G R hε).1 fun c => e ((depth_wt G _ h).trans (if_pos (.inl c)))
  lyap := by
    --> ⊢ ∃ U, (∀ (h : HE n), 1 ≤ U h ∧ U h ≤ ε⁻¹ * 40 / (1 / 7 * ε)) ∧ ∀ (h : HE n), ∑ h' ∈ sib G h, (depthRule ε (R + 1)).wt G h'.1 ^ 2 * U (rev h') ≤ max (rhoOf (ε⁻¹ * ε⁻¹)) (1 - ε / 40) * U h
    have h0 := hε.1
    --> h0 : 0 < ε
    let m := (model ε).out G (R + 1)
    let U (h : HE n) := eqm (m h) (m (rev h)) * m h (eqm (m h) (m (rev h)))
    have bound (h : HE n) : 1 / 7 * ε ≤ U h ∧ U h ≤ ε⁻¹ * 40 := by
      have a := eqm_out_mem G (R + 1) hε h
      --> a : eqm ((model ε).out G (R + 1) h) ((model ε).out G (R + 1) (rev h)) ∈ Set.Icc (1 / 7) ε⁻¹
      have b := out_mem_Icc G (R + 1) hε h (eqm_nonneg (m h) (m (rev h)))
      --> b : (model ε).out G (R + 1) h (eqm (m h) (m (rev h))) ∈ Set.Icc ε 40
      exact ⟨mul_le_mul a.1 b.1 h0.le (eqm_nonneg _ _), mul_le_mul a.2 b.2 (h0.le.trans b.1) (by positivity)⟩
    refine ⟨fun h => U h / (1 / 7 * ε), fun h => ⟨(one_le_div (by positivity)).2 (bound h).1,
      div_le_div_of_nonneg_right (bound h).2 (by positivity)⟩, fun h => ?_⟩
    --> h : HE n
    --> ⊢ ∑ h' ∈ sib G h, (depthRule ε (R + 1)).wt G h'.1 ^ 2 * (fun h => U h / (1 / 7 * ε)) (rev h') ≤ … * (fun h => U h / (1 / 7 * ε)) h
    have hU : 0 ≤ U h := le_trans (by positivity) (bound h).1
    simp only [← mul_div_assoc, ← sum_div, depth_wt]
    --> ⊢ (∑ i ∈ sib G h, cutRho ((model ε).out G (R + 1) i) ((model ε).out G (R + 1) (rev i)) ^ 2 * U (rev i)) / (1 / 7 * ε) ≤ … * U h / (1 / 7 * ε)
    refine div_le_div_of_nonneg_right (le_trans ?_ (mul_le_mul_of_nonneg_right (le_max_right _ _) hU)) (by positivity)
    --> ⊢ ∑ i ∈ sib G h, … ≤ (1 - ε / 40) * U h
    have h1 : 0 ≤ 1 - ε / 40 := by linarith [hε.2]
    have card (h') (e : h' ∈ sib G h) : #(sib G h') = #(sib G h) :=
      Nat.succ_injective <| by simp only [Nat.succ_eq_add_one, card_sib, (mem_sib.1 e).2]
    rcases lt_or_ge #(sib G h) 40 with c | c
    --> c : #(sib G h) < 40
    · have r := root_nonneg (total ε G R (vtx G h))
      --> r : 0 ≤ root (total ε G R (vtx G h))
      have a := sum_le_sum fun h' e => (mem_sib.1 e).2 ▸ flow_le G R hε (card h' e ▸ c) rfl rfl
      --> a : ∑ i ∈ sib G h, cutRho ((model ε).out G (R + 1) i) ((model ε).out G (R + 1) (rev i)) ^ 2 * (eqm ((model ε).out G (R + 1) (rev i)) ((model ε).out G (R + 1) i) * (model ε).out G (R + 1) (rev i) (eqm ((model ε).out G (R + 1) (rev i)) ((model ε).out G (R + 1) i))) ≤ ∑ i ∈ sib G h, root (total ε G R (vtx G h)) * T ((model ε).out G R (rev i)) (root (total ε G R (vtx G h)))
      have b := (out_mem_Icc G (R + 1) hε h r).2
      --> b : (model ε).out G (R + 1) h (root (total ε G R (vtx G h))) ≤ 40
      refine le_trans ?_ (mul_le_mul_of_nonneg_left ((nice_out G (R + 1) hε h).3 _ _ r (root_total_le_eqm G R hε c)) h1)
      --> ⊢ … ≤ (1 - ε / 40) * (root (total ε G R (vtx G h)) * (model ε).out G (R + 1) h (root (total ε G R (vtx G h))))
      rw [out_succ_of_lt G R c] at b ⊢
      --> b : ε + ∑ h' ∈ sib G h, T ((model ε).out G R (rev h')) (root (total ε G R (vtx G h))) ≤ 40
      --> ⊢ … ≤ (1 - ε / 40) * (root (total ε G R (vtx G h)) * (ε + ∑ h' ∈ sib G h, T ((model ε).out G R (rev h')) (root (total ε G R (vtx G h)))))
      rw [← mul_sum] at a
      --> a : … ≤ root (total ε G R (vtx G h)) * ∑ i ∈ sib G h, …
      simp only [U, m, rev_rev]
      --> ⊢ ∑ x ∈ sib G h, cutRho ((model ε).out G (R + 1) x) ((model ε).out G (R + 1) (rev x)) ^ 2 * (eqm ((model ε).out G (R + 1) (rev x)) ((model ε).out G (R + 1) x) * (model ε).out G (R + 1) (rev x) (eqm ((model ε).out G (R + 1) (rev x)) ((model ε).out G (R + 1) x))) ≤ …
      linarith [mul_le_mul_of_nonneg_left b (mul_nonneg r h0.le)]
    --> c : 40 ≤ #(sib G h)
    · refine (sum_eq_zero fun h' e => ?_).trans_le (mul_nonneg h1 hU)
      --> h' : HE n;  e : h' ∈ sib G h
      --> ⊢ cutRho ((model ε).out G (R + 1) h') ((model ε).out G (R + 1) (rev h')) ^ 2 * U (rev h') = 0
      simp [cutRho, out_succ_of_le G R (card h' e ▸ c)]

omit G in
theorem depth_good : (depthRule ε (R + 1)).Good where
  out_succ _ := depth_out_succ ε _
  out_unique _ := depth_out_unique ε _
  law_succ := depth_law_succ ε _
  symm := depth_ρ_comm ε _
  ρ_top _ := if_pos (.inl rfl)
  subcrit := ⟨_, _, max_lt (rhoOf_lt_one (mul_self_nonneg ε⁻¹)) (sub_lt_self 1 (div_pos hε.1 (by norm_num))),
    fun _ G => depth_subcrit G R hε⟩

-- Left out here: 9 repetitive declarations (abs_dot_le, best_le_of_forall, best_le, …, value_le_of_whp).
open Finset Problem Filter Topology
variable {K K' : ℝ → ℝ} {ε c y y' D : ℝ} {n : ℕ} (G : Edges n) (R : ℕ)

theorem Live.edge_le (l : Live K K') (hc : 1 ≤ c) (hD : |D| ≤ 1) (h : K ≠ Ktop → eqm K K' * y ∈ Set.Icc 1 c)
    (h' : K' ≠ Ktop → eqm K' K * y' ∈ Set.Icc 1 c) :
    c * (eqm K K' * T K' (eqm K K')) + (cutRho K K' ^ 2 * y + cutRho K K' * (√(y * y') * D)) / (1 - cutRho K K' ^ 2) ≤
      D + (2 * c - 1 - deficit K K' + isTop K + isTop K') := by
  have f := congrArg (c * ·) l.one_sub_deficit
  --> f : c * (1 - deficit K K') = c * (gain K' (eqm K K') + eqm K K' * T K' (eqm K K'))
  have d := le_mul_of_one_le_left (deficit_nonneg l.1 l.2) hc
  --> d : deficit K K' ≤ c * deficit K K'
  rw [abs_le] at hD
  --> hD : -1 ≤ D ∧ D ≤ 1
  unfold cutRho
  --> ⊢ c * (eqm K K' * T K' (eqm K K')) + ((if K = Ktop ∨ K' = Ktop then 0 else rho K K') ^ 2 * y + (if K = Ktop ∨ K' = Ktop then 0 else rho K K') * (√(y * y') * D)) / (1 - (if K = Ktop ∨ K' = Ktop then 0 else rho K K') ^ 2) ≤ …
  split_ifs with t
  --> t : K = Ktop ∨ K' = Ktop
  --> ⊢ c * (eqm K K' * T K' (eqm K K')) + (0 ^ 2 * y + 0 * (√(y * y') * D)) / (1 - 0 ^ 2) ≤ …
  · have : 1 ≤ isTop K + isTop K' := t.elim (fun e => le_add_of_le_of_nonneg (if_pos e).ge (isTop_nonneg _))
      fun e => le_add_of_nonneg_of_le (isTop_nonneg _) (if_pos e).ge
    linarith [mul_nonneg (zero_le_one.trans hc) l.gain_pos.le]
  --> t : ¬(K = Ktop ∨ K' = Ktop)
  --> ⊢ c * (eqm K K' * T K' (eqm K K')) + (rho K K' ^ 2 * y + rho K K' * (√(y * y') * D)) / (1 - rho K K' ^ 2) ≤ …
  · obtain ⟨a, b⟩ := h (t ∘ .inl)
    --> a : 1 ≤ eqm K K' * y;  b : eqm K K' * y ≤ c
    obtain ⟨a', b'⟩ := h' (t ∘ .inr)
    --> a' : 1 ≤ eqm K' K * y';  b' : eqm K' K * y' ≤ c
    rw [add_div, mul_div_right_comm, l.rho_sq_div, mul_div_right_comm, l.rho_div, ← mul_assoc (√_),
      ← Real.sqrt_mul (mul_pos l.eqm_pos l.symm.eqm_pos).le, mul_mul_mul_comm]
    --> ⊢ c * (eqm K K' * T K' (eqm K K')) + (gain K' (eqm K K') * eqm K K' * y + √(eqm K K' * y * (eqm K' K * y')) * D) ≤ …
    have lo := Real.one_le_sqrt.2 (one_le_mul_of_one_le_of_one_le a a')
    --> lo : 1 ≤ √(eqm K K' * y * (eqm K' K * y'))
    have hi := Real.sqrt_le_sqrt (mul_le_mul b b' (by positivity) (by positivity))
    --> hi : √(eqm K K' * y * (eqm K' K * y')) ≤ √(c * c)
    rw [Real.sqrt_mul_self (by positivity)] at hi
    --> hi : √(eqm K K' * y * (eqm K' K * y')) ≤ c
    linarith [isTop_nonneg K, isTop_nonneg K', mul_le_mul_of_nonneg_left b l.gain_pos.le,
      mul_le_mul_of_nonneg_left hD.2 (sub_nonneg.2 lo)]

theorem exists_price (hε : ε ∈ Set.Ioo 0 1) {m} (hm : m = (model ε).out G (R + 1)) (i : Fin n) :
    ∃ y ∈ Set.Icc 0 7, y ≤ √ε + ∑ h ∈ inc G i, lam ε R * (eqm (m h) (m (rev h)) * T (m (rev h)) (eqm (m h) (m (rev h)))) ∧
      ∀ h, vtx G h = i → m h ≠ Ktop → eqm (m h) (m (rev h)) * y ∈ Set.Icc 1 (lam ε R) := by
  subst hm
  --> ⊢ ∃ y ∈ Set.Icc 0 7, y ≤ √ε + ∑ h ∈ inc G i, lam ε R * (eqm ((model ε).out G (R + 1) h) ((model ε).out G (R + 1) (rev h)) * T ((model ε).out G (R + 1) (rev h)) (eqm ((model ε).out G (R + 1) h) ((model ε).out G (R + 1) (rev h)))) ∧ ∀ (h : HE n), vtx G h = i → (model ε).out G (R + 1) h ≠ Ktop → eqm ((model ε).out G (R + 1) h) ((model ε).out G (R + 1) (rev h)) * y ∈ Set.Icc 1 (lam ε R)
  have hl := one_le_lam R hε
  --> hl : 1 ≤ lam ε R
  have l := live_out G (R + 1) hε
  --> l : ∀ (h : HE n), Live ((model ε).out G (R + 1) h) ((model ε).out G (R + 1) (rev h))
  have r := root_total_pos G R hε i
  --> r : 0 < root (total ε G R i)
  rcases le_or_gt #(inc G i) 40 with c | c
  --> c : #(inc G i) ≤ 40
  · refine ⟨(root (total ε G R i))⁻¹, ⟨by positivity, inv_le_of_inv_le₀ (by norm_num)
      (by simpa using le_root_total G R hε c)⟩, ?_, ?_⟩
    --> ⊢ (root (total ε G R i))⁻¹ ≤ …
    · rw [(nice_total G R hε i).inv_root (total_pos G R hε i), total, mul_add, mul_sum, mul_comm _ ε]
      --> ⊢ ε * root (total ε G R i) + ∑ i_1 ∈ inc G i, root (total ε G R i) * T ((model ε).out G R (rev i_1)) (root (total ε G R i)) ≤ …
      refine add_le_add (mul_root_total_le G R hε i) (sum_le_sum fun h e => ?_)
      --> h : HE n;  e : h ∈ inc G i
      --> ⊢ root (total ε G R i) * T ((model ε).out G R (rev h)) (root (total ε G R i)) ≤ …
      obtain rfl := mem_inc.1 e
      --> r : 0 < root (total ε G R (vtx G h));  c : #(inc G (vtx G h)) ≤ 40;  e : h ∈ inc G (vtx G h)
      --> ⊢ root (total ε G R (vtx G h)) * T ((model ε).out G R (rev h)) (root (total ε G R (vtx G h))) ≤ …
      rw [← card_sib] at c
      --> c : #(sib G h) + 1 ≤ 40
      linarith [mul_le_mul_of_nonneg_left ((nice_out G R hε _).T_le_mul (l h).2 r.le hl (out_le_mul G R hε _)) r.le,
        mul_le_mul_of_nonneg_left ((l h).2.T.3 _ _ r.le (root_total_le_eqm G R hε c)) (zero_le_one.trans hl)]
    --> ⊢ ∀ (h : HE n), vtx G h = i → (model ε).out G (R + 1) h ≠ Ktop → … * (root (total ε G R i))⁻¹ ∈ Set.Icc 1 (lam ε R)
    · rintro h rfl c
      --> h : HE n;  r : 0 < root (total ε G R (vtx G h));  c✝ : #(inc G (vtx G h)) ≤ 40
      --> c : (model ε).out G (R + 1) h ≠ Ktop  ⊢ … * (root (total ε G R (vtx G h)))⁻¹ ∈ Set.Icc 1 (lam ε R)
      rw [out_ne_top_iff G R hε] at c
      --> c : #(sib G h) < 40
      exact ⟨(one_le_div r).2 (root_total_le_eqm G R hε c), (div_le_iff₀ r).2 (eqm_le_root_total G R hε c)⟩
  --> c : 40 < #(inc G i)
  · refine ⟨0, by simp, add_nonneg (by positivity) (sum_nonneg fun h _ => mul_nonneg (by positivity)
      (mul_nonneg (eqm_nonneg _ _) ((l h).2.T_nonneg (eqm_nonneg _ _)))), ?_⟩
    --> ⊢ ∀ (h : HE n), vtx G h = i → (model ε).out G (R + 1) h ≠ Ktop → … * 0 ∈ Set.Icc 1 (lam ε R)
    rintro h rfl e
    --> h : HE n;  r : 0 < root (total ε G R (vtx G h));  c : 40 < #(inc G (vtx G h))
    --> e : (model ε).out G (R + 1) h ≠ Ktop
    exact absurd (card_sib G h ▸ (out_ne_top_iff G R hε).1 e) c.not_ge

theorem sum_bethe (ρ : Fin (2 * n) → ℝ) (z : Fin n → Fin n → ℝ) (c : ℝ) :
    c * ∑ k, bethe ρ (fun i => z i k) (fun h => z (vtx G h) k) = ∑ i, c * ∑ k, z i k ^ 2 +
      ∑ h, (ρ h.1 ^ 2 * (c * ∑ k, z (vtx G h) k ^ 2) + ρ h.1 * (c * ∑ k, z (vtx G h) k * z (vtx G (rev h)) k)) /
        (1 - ρ h.1 ^ 2) := by
  rw [show ∑ k, bethe ρ (fun i => z i k) (fun h => z (vtx G h) k) = _ from sum_add_distrib, sum_comm,
    sum_comm (α := HE n), mul_add, mul_sum, mul_sum]
  --> ⊢ ∑ i, c * ∑ x, (fun i => z i x) i ^ 2 + ∑ i, c * ∑ x, (ρ i.1 ^ 2 * (fun h => z (vtx G h) x) i ^ 2 + ρ i.1 * (fun h => z (vtx G h) x) i * (fun h => z (vtx G h) x) (rev i)) / (1 - ρ i.1 ^ 2) = …
  congr 2 with h
  --> h : HE n
  --> ⊢ c * ∑ x, (ρ h.1 ^ 2 * (fun h => z (vtx G h) x) h ^ 2 + ρ h.1 * (fun h => z (vtx G h) x) h * (fun h => z (vtx G h) x) (rev h)) / (1 - ρ h.1 ^ 2) = …
  simp only [mul_sum, ← sum_add_distrib, sum_div]
  --> ⊢ ∑ i, c * ((ρ h.1 ^ 2 * z (vtx G h) i ^ 2 + ρ h.1 * z (vtx G h) i * z (vtx G (rev h)) i) / (1 - ρ h.1 ^ 2)) = ∑ i, (ρ h.1 ^ 2 * (c * z (vtx G h) i ^ 2) + ρ h.1 * (c * (z (vtx G h) i * z (vtx G (rev h)) i))) / (1 - ρ h.1 ^ 2)
  exact sum_congr rfl fun k _ => by ring

theorem cut_eq (v : Fin n → Fin n → ℝ) : 4 * cut G v + ∑ h, ∑ k, v (vtx G h) k * v (vtx G (rev h)) k = 4 * n := by
  simp [cut, sum_HE, sum_add_distrib, ← sum_div, mul_comm (v (G _).2 _)]
  --> ⊢ 4 * ((2 * ↑n - ∑ x, ∑ k, v (G x).1 k * v (G x).2 k) / 2) + (∑ x, ∑ k, v (G x).1 k * v (G x).2 k + ∑ x, ∑ k, v (G x).1 k * v (G x).2 k) = 4 * ↑n
  ring

theorem cut_le_bethe (hε : ε ∈ Set.Ioo 0 1) {m} (hm : m = (model ε).out G (R + 1))
    {v : Fin n → Fin n → ℝ} (hv : ∀ i, ∑ k, v i k ^ 2 = 1) : ∃ z : Fin n → Fin n → ℝ, (∀ i, ∑ k, z i k ^ 2 ≤ 1) ∧
      4 * cut G v + 7 * ∑ k, bethe ((depthRule ε (R + 1)).wt G) (fun i => z i k) (fun h => z (vtx G h) k) ≤
        (4 + √ε) * n + ∑ h, (2 * lam ε R - 1 - deficit (m h) (m (rev h)) + isTop (m h) + isTop (m (rev h))) := by
  choose y hy a b using exists_price G R hε hm
  --> y : Fin n → ℝ;  hy : ∀ (i : Fin n), y i ∈ Set.Icc 0 7
  --> a : ∀ (i : Fin n), y i ≤ √ε + ∑ h ∈ inc G i, lam ε R * (eqm (m h) (m (rev h)) * T (m (rev h)) (eqm (m h) (m (rev h))))
  --> b : ∀ (i : Fin n) (h : HE n), vtx G h = i → m h ≠ Ktop → eqm (m h) (m (rev h)) * y i ∈ Set.Icc 1 (lam ε R)
  obtain ⟨z, hz⟩ : ∃ z : Fin n → Fin n → ℝ, ∀ i j, 7 * ∑ k, z i k * z j k = √(y i * y j) * ∑ k, v i k * v j k := by
    refine ⟨fun i k => √(y i) / √7 * v i k, fun i j => ?_⟩
    --> i j : Fin n
    --> ⊢ 7 * ∑ k, (fun i k => √(y i) / √7 * v i k) i k * (fun i k => √(y i) / √7 * v i k) j k = √(y i * y j) * ∑ k, v i k * v j k
    rw [mul_sum, mul_sum, Real.sqrt_mul (hy i).1]
    --> ⊢ ∑ i_1, 7 * ((fun i k => √(y i) / √7 * v i k) i i_1 * (fun i k => √(y i) / √7 * v i k) j i_1) = ∑ i_1, √(y i) * √(y j) * (v i i_1 * v j i_1)
    refine sum_congr rfl fun k _ => ?_
    --> k : Fin n;  x✝ : k ∈ univ
    --> ⊢ 7 * ((fun i k => √(y i) / √7 * v i k) i k * (fun i k => √(y i) / √7 * v i k) j k) = √(y i) * √(y j) * (v i k * v j k)
    field_simp
    --> ⊢ 7 * √(y i) * v i k * √(y j) * v j k = √(y i) * √7 ^ 2 * v i k * √(y j) * v j k
    rw [Real.sq_sqrt (by norm_num)]
    --> ⊢ 7 * √(y i) * v i k * √(y j) * v j k = √(y i) * 7 * v i k * √(y j) * v j k
    ring
  have hz' (i) : 7 * ∑ k, z i k ^ 2 = y i := by simpa [← sq, hv, (hy i).1] using hz i i
  refine ⟨z, fun i => by linarith [hz' i, (hy i).2], ?_⟩
  --> ⊢ (4 * cut G v + 7 * ∑ k, bethe ((depthRule ε (R + 1)).wt G) (fun i => z i k) fun h => z (vtx G h) k) ≤ (4 + √ε) * ↑n + ∑ h, (2 * lam ε R - 1 - deficit (m h) (m (rev h)) + isTop (m h) + isTop (m (rev h)))
  have a := sum_le_sum (s := univ) fun i _ => a i
  --> a : ∑ i, y i ≤ ∑ i, (√ε + …)
  have b := sum_le_sum (s := univ) fun h _ => (hm ▸ live_out G (R + 1) hε h).edge_le (one_le_lam R hε)
    (abs_dot_le hv (vtx G h) (vtx G (rev h))) (b _ h rfl) (rev_rev h ▸ b _ (rev h) rfl : _ → eqm _ (m h) * y (vtx G (rev h)) ∈ _)
  --> b : ∑ i, (lam ε R * (eqm (m i) (m (rev i)) * T (m (rev i)) (eqm (m i) (m (rev i)))) + (cutRho (m i) (m (rev i)) ^ 2 * y (vtx G i) + cutRho (m i) (m (rev i)) * (√(y (vtx G i) * y (vtx G (rev i))) * ∑ k, v (vtx G i) k * v (vtx G (rev i)) k)) / (1 - cutRho (m i) (m (rev i)) ^ 2)) ≤ ∑ i, (∑ k, v (vtx G i) k * v (vtx G (rev i)) k + (2 * lam ε R - 1 - deficit (m i) (m (rev i)) + isTop (m i) + isTop (m (rev i))))
  rw [sum_add_distrib, sum_sum_inc, sum_const, card_univ, Fintype.card_fin, nsmul_eq_mul] at a
  --> a : ∑ i, y i ≤ ↑n * √ε + ∑ h, lam ε R * (eqm (m h) (m (rev h)) * T (m (rev h)) (eqm (m h) (m (rev h))))
  rw [sum_add_distrib, sum_add_distrib] at b
  --> b : ∑ x, lam ε R * (eqm (m x) (m (rev x)) * T (m (rev x)) (eqm (m x) (m (rev x)))) + ∑ x, (cutRho (m x) (m (rev x)) ^ 2 * y (vtx G x) + cutRho (m x) (m (rev x)) * (√(y (vtx G x) * y (vtx G (rev x))) * ∑ k, v (vtx G x) k * v (vtx G (rev x)) k)) / (1 - cutRho (m x) (m (rev x)) ^ 2) ≤ ∑ x, ∑ k, v (vtx G x) k * v (vtx G (rev x)) k + ∑ x, (2 * lam ε R - 1 - deficit (m x) (m (rev x)) + isTop (m x) + isTop (m (rev x)))
  simp only [sum_bethe, hz, hz', depth_wt, ← hm]
  --> ⊢ 4 * cut G v + (∑ x, y x + ∑ x, (cutRho (m x) (m (rev x)) ^ 2 * y (vtx G x) + cutRho (m x) (m (rev x)) * (√(y (vtx G x) * y (vtx G (rev x))) * ∑ k, v (vtx G x) k * v (vtx G (rev x)) k)) / (1 - cutRho (m x) (m (rev x)) ^ 2)) ≤ …
  linarith [cut_eq G v]

theorem upperStmt (loc : LocalStmt) (mean : MeanStmt) (scalar : ScalarStmt) (round : RoundStmt)
    (outlier : OutlierStmt) : UpperStmt := by
  intro d hd
  --> d : ℝ;  hd : ∀ᶠ (R : ℕ) in atTop, d ≤ meanDeficit 0 R  ⊢ value ≤ 2 - d + 1e-24
  obtain ⟨ε, fr, h0, h1⟩ := (outlier.and_eventually (Ioo_mem_nhdsGT (show (0 : ℝ) < 1e-26 ^ 2 by norm_num))).exists
  --> ε : ℝ;  fr : ∃ᶠ (R : ℕ) in atTop, (depthRule ε R).NoOutlier;  h0 : 0 < ε;  h1 : ε < 1e-26 ^ 2
  have hε : ε ∈ Set.Ioo 0 1 := ⟨h0, by linarith⟩
  rw [← map_add_atTop_eq_nat 1] at fr hd
  --> hd : ∀ᶠ (R : ℕ) in Filter.map (fun a => a + 1) atTop, d ≤ meanDeficit 0 R
  --> fr : ∃ᶠ (R : ℕ) in Filter.map (fun a => a + 1) atTop, (depthRule ε R).NoOutlier
  obtain ⟨R, ⟨no, hd⟩, hl⟩ := ((frequently_map.1 (fr.and_eventually hd)).and_eventually
    ((tendsto_lam hε).eventually (gt_mem_nhds (a := 1 + 1e-26) (by norm_num)))).exists
  --> R : ℕ;  hl : lam ε R < 1 + 1e-26;  no : (depthRule ε (R + 1)).NoOutlier
  --> hd : d ≤ meanDeficit 0 (R + 1)
  have good := depth_good R hε
  --> good : (depthRule ε (R + 1)).Good
  obtain ⟨θ, K, hθ, sub⟩ := good.subcrit
  --> θ K : ℝ;  hθ : θ < 1
  --> sub : ∀ (n : ℕ) (G : Edges n), Subcrit G ((depthRule ε (R + 1)).wt G) (depthRule ε (R + 1)).Δ θ K
  obtain ⟨δ, hδ, round⟩ := round 40 θ K 1e-26 hθ (by norm_num)
  --> δ : ℝ;  hδ : 0 < δ
  --> round : ∀ (n : ℕ) (G : Edges n) (ρ : Fin (2 * n) → ℝ), Subcrit G ρ 40 θ K → (∀ (x : Fin n → ℝ), (∀ (i : Fin n), |x i| ≤ 1) → -(δ * ↑n) ≤ bethe ρ x fun h => x (vtx G h)) → ∀ (z : Fin n → Fin n → ℝ), (∀ (i : Fin n), ∑ k, z i k ^ 2 ≤ 1) → -(1e-26 * ↑n) ≤ ∑ k, bethe ρ (fun i => z i k) fun h => z (vtx G h) k
  refine value_le_of_whp <| ((mean _ _ good no).and ((scalar _ _ good δ hδ).and (loc _ (model ε) (R + 1)
    (fun K K' => 2 * lam ε R - 1 - deficit K K' + isTop K + isTop K') 1e-26 (by norm_num)))).mono
      fun n G ⟨a, b, c⟩ => best_le_of_forall fun v hv => ?_
  --> n : ℕ;  G : Edges n;  a : (depthRule ε (R + 1)).MeanOK G
  --> b : (depthRule ε (R + 1)).MeanOK G → ∀ (x : Fin n → ℝ), (∀ (i : Fin n), |x i| ≤ 1) → -(δ * ↑n) ≤ bethe ((depthRule ε (R + 1)).wt G) x fun h => x (vtx G h)
  --> c : |∑ h, (2 * lam ε R - 1 - deficit ((model ε).out G (R + 1) h) ((model ε).out G (R + 1) (rev h)) + isTop ((model ε).out G (R + 1) h) + isTop ((model ε).out G (R + 1) (rev h))) - 4 * ↑n * ((model ε).law (R + 1)) fun x => ((model ε).law (R + 1)) fun x' => 2 * lam ε R - 1 - deficit x x' + isTop x + isTop x'| ≤ 1e-26 * ↑n
  --> v : Fin n → Fin n → ℝ;  hv : ∀ (i : Fin n), ∑ k, v i k ^ 2 = 1  ⊢ cut G v ≤ (2 - d + 1e-24) * ↑n
  obtain ⟨z, hz, e⟩ := cut_le_bethe G R hε rfl hv
  --> z : Fin n → Fin n → ℝ;  hz : ∀ (i : Fin n), ∑ k, z i k ^ 2 ≤ 1
  --> e : (4 * cut G v + 7 * ∑ k, bethe ((depthRule ε (R + 1)).wt G) (fun i => z i k) fun h => z (vtx G h) k) ≤ (4 + √ε) * ↑n + ∑ h, (2 * lam ε R - 1 - deficit ((model ε).out G (R + 1) h) ((model ε).out G (R + 1) (rev h)) + isTop ((model ε).out G (R + 1) h) + isTop ((model ε).out G (R + 1) (rev h)))
  simp only [Law.E_add, Law.E_sub, Law.E_const, Auto.mass_law, mul_one, law_isTop hε.1.le hε.2] at c
  --> c : |… - 4 * ↑n * ((2 * lam ε R - 1 - ((model ε).law (R + 1)) fun a => ((model ε).law (R + 1)) (deficit a)) + poiTail 40 + poiTail 40)| ≤ 1e-26 * ↑n
  have mul {a b : ℝ} (h : a ≤ b) := mul_le_mul_of_nonneg_right h n.cast_nonneg
  --> mul : ∀ {a b : ℝ}, a ≤ b → a * ↑n ≤ b * ↑n
  have hd := mul (hd.trans (meanDeficit_mono le_rfl h0.le _))
  --> hd : d * ↑n ≤ meanDeficit ε (R + 1) * ↑n
  rw [meanDeficit] at hd
  --> hd : d * ↑n ≤ (((model ε).law (R + 1)) fun K => ((model ε).law (R + 1)) fun K' => deficit K K') * ↑n
  linarith [round n G _ (sub n G) (b a) z hz, le_of_abs_le c, mul poiTail_le, mul hl.le, mul zero_le_one,
    mul ((Real.sqrt_le_left (by norm_num)).2 h1.le)]

end MC.Model

end
end

section -- Top.TheoryUpper






namespace MC.Top

theorem upper : OutlierStmt → UpperStmt :=
  Model.upperStmt Local.localStmt Local.meanStmt (Entropy.scalarStmt Local.treeStmt Cov.covStmt) Primal.roundStmt

end MC.Top

end

section -- Outlier.Bern


/-! `bern` proves that an integer polynomial in four variables is nonnegative on a box, by checking the signs of its
Bernstein coefficients. They are the digits of one huge integer (Kronecker substitution). -/

namespace MC.Outlier.Bern
open Finset

inductive PE
  | one
  | c (n : ℕ)
  | v (i : Fin 4)
  | add (a b : PE)
  | sub (a b : PE)
  | mul (a b : PE)
  | neg (a : PE)
  | pow (a : PE) (n : ℕ)

inductive Split
  | leaf
  | node (i : Fin 4) (l r : Split)

/-- The interval from `a / c` to `b / d`. -/
structure Iv where (a b c d : ℕ)

def Iv.Mem (I : Iv) (x : ℝ) : Prop := ∃ s t : ℝ, 0 ≤ s ∧ 0 ≤ t ∧ x = I.a * s + I.b * t ∧ 1 = I.c * s + I.d * t

theorem unit {x : ℝ} (h : x ∈ Set.Icc 0 1) : Iv.Mem ⟨0, 1, 1, 1⟩ x := ⟨1 - x, x, by simp [h.1, h.2]⟩
theorem half {x : ℝ} (h : x ∈ Set.Icc 0 (1 / 2)) : Iv.Mem ⟨0, 1, 1, 2⟩ x :=
  ⟨1 - 2 * x, x, by linarith [h.2], by simp [h.1]⟩
theorem ray {x : ℝ} (h : 0 ≤ x) : Iv.Mem ⟨0, 1, 1, 0⟩ x := ⟨1, x, by simp [h]⟩

noncomputable def PE.eval (x : Fin 4 → ℝ) (e : PE) : ℝ :=
  e.rec 1 (fun n => n) x (fun _ _ a b => a + b) (fun _ _ a b => a - b) (fun _ _ a b => a * b) (fun _ a => -a)
    fun _ n a => a ^ n

noncomputable def PE.deg (e : PE) (i : Fin 4) : ℕ :=
  e.rec 0 (fun _ => 0) (fun k => if i = k then 1 else 0) (fun _ _ a b => (b.sub a).add a)
    (fun _ _ a b => (b.sub a).add a) (fun _ _ a b => a.add b) (fun _ a => a) fun _ n a => a.mul n

def up (O : Fin 4 → ℕ) (a b : Fin 4 → ℕ) : ℤ :=
  .ofNat (((((O 0).pow ((b 0).sub (a 0))).mul ((O 1).pow ((b 1).sub (a 1)))).mul
    ((O 2).pow ((b 2).sub (a 2)))).mul ((O 3).pow ((b 3).sub (a 3))))

/-- The homogenised value at `V / O` if `s = -1`, and a bound on the coefficients if `s = 1`. -/
noncomputable def PE.hom (V O : Fin 4 → ℕ) (s : ℤ) (e : PE) : ℤ :=
  e.rec 1 .ofNat (fun i => .ofNat (V i))
    (fun p q a b => ((up O p.deg q.deg).mul a).add ((up O q.deg p.deg).mul b))
    (fun p q a b => ((up O p.deg q.deg).mul a).add ((up O q.deg p.deg).mul (s.mul b)))
    (fun _ _ a b => a.mul b) (fun _ a => s.mul a) fun _ n a => a.pow n

inductive Rep (s t : Fin 4 → ℝ) (B d : Fin 4 → ℕ) : ℝ → ℤ → ℤ → Prop
  | mono {f N M} (e e' : Fin 4 → ℕ) (c : ℤ) : d = e + e' → f = c * ((∏ i, t i ^ e i) * ∏ i, s i ^ e' i) →
    N = c * ∏ i, (B i : ℤ) ^ e i → M = |c| → Rep s t B d f N M
  | add {f N M f' N' M'} : Rep s t B d f N M → Rep s t B d f' N' M' → Rep s t B d (f + f') (N + N') (M + M')

namespace Rep
variable {s t : Fin 4 → ℝ} {B d d' O O' : Fin 4 → ℕ} {f f' : ℝ} {N M N' M' : ℤ}

theorem const (n : ℕ) : Rep s t B 0 n n n := .mono 0 0 n rfl (by simp) (by simp) (by simp)

theorem one : Rep s t B 0 1 1 1 := by simpa using const (s := s) (t := t) (B := B) 1

theorem mul (h : Rep s t B d f N M) (h' : Rep s t B d' f' N' M') : Rep s t B (d + d') (f * f') (N * N') (M * M') := by
  induction h with
  --> a✝¹ : Rep s t B d f✝ N✝ M✝;  a✝ : Rep s t B d f'✝ N'✝ M'✝
  --> a : Rep s t B (d + d') (f✝ * f') (N✝ * N') (M✝ * M')
  --> b : Rep s t B (d + d') (f'✝ * f') (N'✝ * N') (M'✝ * M')
  --> ⊢ Rep s t B (d + d') ((f✝ + f'✝) * f') ((N✝ + N'✝) * N') ((M✝ + M'✝) * M')
  | add _ _ a b => simpa only [add_mul] using a.add b
  | mono e e' c =>
    --> e e' : Fin 4 → ℕ;  c : ℤ;  a✝³ : d = e + e';  a✝² : f✝ = ↑c * ((∏ i, t i ^ e i) * ∏ i, s i ^ e' i)
    --> a✝¹ : N✝ = c * ∏ i, ↑(B i) ^ e i;  a✝ : M✝ = |c|  ⊢ Rep s t B (d + d') (f✝ * f') (N✝ * N') (M✝ * M')
    induction h' with
    --> a✝⁴ : f✝¹ = ↑c * ((∏ i, t i ^ e i) * ∏ i, s i ^ e' i);  a✝³ : N✝¹ = c * ∏ i, ↑(B i) ^ e i
    --> a✝² : M✝¹ = |c|;  a✝¹ : Rep s t B d' f✝ N✝ M✝;  a✝ : Rep s t B d' f'✝ N'✝ M'✝
    --> a : Rep s t B (d + d') (f✝¹ * f✝) (N✝¹ * N✝) (M✝¹ * M✝)
    --> b : Rep s t B (d + d') (f✝¹ * f'✝) (N✝¹ * N'✝) (M✝¹ * M'✝)
    --> ⊢ Rep s t B (d + d') (f✝¹ * (f✝ + f'✝)) (N✝¹ * (N✝ + N'✝)) (M✝¹ * (M✝ + M'✝))
    | add _ _ a b => simpa only [mul_add] using a.add b
    | mono k k' c' =>
      --> a✝⁶ : f✝¹ = ↑c * ((∏ i, t i ^ e i) * ∏ i, s i ^ e' i);  a✝⁵ : N✝¹ = c * ∏ i, ↑(B i) ^ e i
      --> a✝⁴ : M✝¹ = |c|;  k k' : Fin 4 → ℕ;  c' : ℤ;  a✝³ : d' = k + k'
      --> a✝² : f✝ = ↑c' * ((∏ i, t i ^ k i) * ∏ i, s i ^ k' i);  a✝¹ : N✝ = c' * ∏ i, ↑(B i) ^ k i
      --> a✝ : M✝ = |c'|  ⊢ Rep s t B (d + d') (f✝¹ * f✝) (N✝¹ * N✝) (M✝¹ * M✝)
      subst_vars
      --> ⊢ Rep s t B (e + e' + (k + k')) (↑c * ((∏ i, t i ^ e i) * ∏ i, s i ^ e' i) * (↑c' * ((∏ i, t i ^ k i) * ∏ i, s i ^ k' i))) ((c * ∏ i, ↑(B i) ^ e i) * (c' * ∏ i, ↑(B i) ^ k i)) (|c| * |c'|)
      refine .mono (e + k) (e' + k') (c * c') (by ring) ?_ ?_ (abs_mul _ _).symm <;>
        simp only [Pi.add_apply, pow_add, prod_mul_distrib, Int.cast_mul] <;> ring

theorem neg (h : Rep s t B d f N M) : Rep s t B d (-f) (-1 * N) (1 * M) := by
  simpa using mul (.mono 0 0 (-1) rfl rfl rfl rfl) h

theorem pow (h : Rep s t B d f N M) (n : ℕ) : Rep s t B (fun i => d i * n) (f ^ n) (N ^ n) (M ^ n) := by
  induction n with
  --> ⊢ Rep s t B (fun i => d i * 0) (f ^ 0) (N ^ 0) (M ^ 0)
  | zero => simp only [pow_zero]; /-> ⊢ Rep s t B (fun i => d i * 0) 1 1 1 -/ exact one
  --> ih : Rep s t B (fun i => d i * n) (f ^ n) (N ^ n) (M ^ n)
  --> ⊢ Rep s t B (fun i => d i * (n + 1)) (f ^ (n + 1)) (N ^ (n + 1)) (M ^ (n + 1))
  | succ n ih => simp only [pow_succ]; /-> ⊢ Rep s t B (fun i => d i * (n + 1)) (f ^ n * f) (N ^ n * N) (M ^ n * M) -/ exact ih.mul h

theorem lin (i : Fin 4) (a b : ℕ) (h : f = a * s i + b * t i) :
    Rep s t B (fun k => if k = i then 1 else 0) f (a + b * B i : ℕ) (a + b : ℕ) := by
  push_cast [h]
  --> ⊢ Rep s t B (fun k => if k = i then 1 else 0) (↑a * s i + ↑b * t i) (↑a + ↑b * ↑(B i)) (↑a + ↑b)
  exact .add (.mono 0 _ a (zero_add _).symm (by simp) (by simp) (by simp))
    (.mono _ 0 b (add_zero _).symm (by simp) (by simp) (by simp))

variable (hO : ∀ i, Rep s t B (fun k => if k = i then 1 else 0) 1 (O i) (O' i))

include hO in
theorem lift (h : Rep s t B d f N M) (d') : Rep s t B (d' - d + d) f (up O d d' * N) (up O' d d' * M) := by
  have p (i) := (hO i).pow (d' i - d i)
  --> p : ∀ (i : Fin 4), Rep s t B (fun i_1 => (if i_1 = i then 1 else 0) * (d' i - d i)) (1 ^ (d' i - d i)) (↑(O i) ^ (d' i - d i)) (↑(O' i) ^ (d' i - d i))
  convert ((((p 0).mul (p 1)).mul (p 2)).mul (p 3)).mul h using 2
  --> ⊢ d' - d = (((fun i => (if i = 0 then 1 else 0) * (d' 0 - d 0)) + fun i => (if i = 1 then 1 else 0) * (d' 1 - d 1)) + fun i => (if i = 2 then 1 else 0) * (d' 2 - d 2)) + fun i => (if i = 3 then 1 else 0) * (d' 3 - d 3)
  · ext i
    --> i : Fin 4  ⊢ (d' - d) i = (… + …) i
    fin_cases i <;> simp
  --> ⊢ f = 1 ^ (d' 0 - d 0) * 1 ^ (d' 1 - d 1) * 1 ^ (d' 2 - d 2) * 1 ^ (d' 3 - d 3) * f
  all_goals simp [up]

include hO in
theorem add' (h : Rep s t B d f N M) (h' : Rep s t B d' f' N' M') :
    Rep s t B (d' - d + d) (f + f') (up O d d' * N + up O d' d * N') (up O' d d' * M + up O' d' d * M') :=
  (lift hO h d').add ((show d - d' + d' = d' - d + d by ext; simp; omega) ▸ lift hO h' d)

include hO in
theorem hom {x V V'} (hV : ∀ i, Rep s t B (fun k => if k = i then 1 else 0) (x i) (V i : ℕ) (V' i : ℕ)) (e : PE) :
    Rep s t B e.deg (e.eval x) (e.hom V O (-1)) (e.hom V' O' 1) := by
  induction e with
  --> ⊢ Rep s t B PE.one.deg (PE.eval x PE.one) (PE.hom V O (-1) PE.one) (PE.hom V' O' 1 PE.one)
  | one => exact one
  --> n : ℕ
  --> ⊢ Rep s t B (PE.c n).deg (PE.eval x (PE.c n)) (PE.hom V O (-1) (PE.c n)) (PE.hom V' O' 1 (PE.c n))
  | c n => exact const n
  --> i : Fin 4
  --> ⊢ Rep s t B (PE.v i).deg (PE.eval x (PE.v i)) (PE.hom V O (-1) (PE.v i)) (PE.hom V' O' 1 (PE.v i))
  | v i => exact hV i
  --> a : Rep s t B a✝.deg (PE.eval x a✝) (PE.hom V O (-1) a✝) (PE.hom V' O' 1 a✝)
  --> b : Rep s t B b✝.deg (PE.eval x b✝) (PE.hom V O (-1) b✝) (PE.hom V' O' 1 b✝)
  --> ⊢ Rep s t B (a✝.add b✝).deg (PE.eval x (a✝.add b✝)) (PE.hom V O (-1) (a✝.add b✝)) (PE.hom V' O' 1 (a✝.add b✝))
  | add _ _ a b => exact add' hO a b
  --> a : Rep s t B a✝.deg (PE.eval x a✝) (PE.hom V O (-1) a✝) (PE.hom V' O' 1 a✝)
  --> b : Rep s t B b✝.deg (PE.eval x b✝) (PE.hom V O (-1) b✝) (PE.hom V' O' 1 b✝)
  --> ⊢ Rep s t B (a✝.sub b✝).deg (PE.eval x (a✝.sub b✝)) (PE.hom V O (-1) (a✝.sub b✝)) (PE.hom V' O' 1 (a✝.sub b✝))
  | sub _ _ a b => exact add' hO a b.neg
  --> a : Rep s t B a✝.deg (PE.eval x a✝) (PE.hom V O (-1) a✝) (PE.hom V' O' 1 a✝)
  --> b : Rep s t B b✝.deg (PE.eval x b✝) (PE.hom V O (-1) b✝) (PE.hom V' O' 1 b✝)
  --> ⊢ Rep s t B (a✝.mul b✝).deg (PE.eval x (a✝.mul b✝)) (PE.hom V O (-1) (a✝.mul b✝)) (PE.hom V' O' 1 (a✝.mul b✝))
  | mul _ _ a b => exact a.mul b
  --> a : Rep s t B a✝.deg (PE.eval x a✝) (PE.hom V O (-1) a✝) (PE.hom V' O' 1 a✝)
  --> ⊢ Rep s t B a✝.neg.deg (PE.eval x a✝.neg) (PE.hom V O (-1) a✝.neg) (PE.hom V' O' 1 a✝.neg)
  | neg _ a => exact a.neg
  --> n : ℕ;  a : Rep s t B a✝.deg (PE.eval x a✝) (PE.hom V O (-1) a✝) (PE.hom V' O' 1 a✝)
  --> ⊢ Rep s t B (a✝.pow n).deg (PE.eval x (a✝.pow n)) (PE.hom V O (-1) (a✝.pow n)) (PE.hom V' O' 1 (a✝.pow n))
  | pow _ n a => exact a.pow n

end Rep

def stride (d : Fin 4 → ℕ) (i : Fin 4) : ℕ := ∏ j, (d (Fin.castLE i.2.le j) + 1)

theorem Rep.coeff {s t d f N M} {b : ℕ} (hs : ∀ i, 0 ≤ s i) (ht : ∀ i, 0 ≤ t i)
    (h : Rep s t (fun i => b ^ stride d i) d f N M) : ∃ C : Fin (∏ i, (d i + 1)) → ℤ,
      N = ∑ k, C k * b ^ k.1 ∧ (∀ k, |C k| ≤ M) ∧ ((∀ k, 0 ≤ C k) → 0 ≤ f) := by
  let E := finPiFinEquiv (n := fun i => d i + 1)
  suffices ∃ C : Fin (∏ i, (d i + 1)) → ℤ, N = ∑ k, C k * b ^ k.1 ∧ (∀ k, |C k| ≤ M) ∧
      f = ∑ k, C k * ((∏ i, t i ^ (E.symm k i).1) * ∏ i, s i ^ (d i - E.symm k i)) by
    --> this : ∃ C, N = ∑ k, C k * ↑b ^ ↑k ∧ (∀ (k : Fin (∏ i, (d i + 1))), |C k| ≤ M) ∧ f = ∑ k, ↑(C k) * ((∏ i, t i ^ ↑(E.symm k i)) * ∏ i, s i ^ (d i - ↑(E.symm k i)))
    obtain ⟨C, h⟩ := this
    --> C : Fin (∏ i, (d i + 1)) → ℤ
    --> h : N = ∑ k, C k * ↑b ^ ↑k ∧ (∀ (k : Fin (∏ i, (d i + 1))), |C k| ≤ M) ∧ f = ∑ k, ↑(C k) * ((∏ i, t i ^ ↑(E.symm k i)) * ∏ i, s i ^ (d i - ↑(E.symm k i)))
    exact ⟨C, h.1, h.2.1, fun p => h.2.2 ▸ sum_nonneg fun k _ => mul_nonneg (mod_cast p k)
      (mul_nonneg (prod_nonneg fun i _ => pow_nonneg (ht i) _) (prod_nonneg fun i _ => pow_nonneg (hs i) _))⟩
  induction h with
  | add _ _ a b =>
    --> a✝¹ : Rep s t (fun i => b✝ ^ stride d i) d f✝ N✝ M✝
    --> a✝ : Rep s t (fun i => b✝ ^ stride d i) d f'✝ N'✝ M'✝
    --> a : ∃ C, N✝ = ∑ k, C k * ↑b✝ ^ ↑k ∧ (∀ (k : Fin (∏ i, (d i + 1))), |C k| ≤ M✝) ∧ f✝ = ∑ k, ↑(C k) * ((∏ i, t i ^ ↑(E.symm k i)) * ∏ i, s i ^ (d i - ↑(E.symm k i)))
    --> b : ∃ C, N'✝ = ∑ k, C k * ↑b✝ ^ ↑k ∧ (∀ (k : Fin (∏ i, (d i + 1))), |C k| ≤ M'✝) ∧ f'✝ = ∑ k, ↑(C k) * ((∏ i, t i ^ ↑(E.symm k i)) * ∏ i, s i ^ (d i - ↑(E.symm k i)))
    --> ⊢ ∃ C, N✝ + N'✝ = ∑ k, C k * ↑b✝ ^ ↑k ∧ (∀ (k : Fin (∏ i, (d i + 1))), |C k| ≤ M✝ + M'✝) ∧ f✝ + f'✝ = …
    obtain ⟨C, rfl, h, rfl⟩ := a
    --> C : Fin (∏ i, (d i + 1)) → ℤ;  h : ∀ (k : Fin (∏ i, (d i + 1))), |C k| ≤ M✝
    --> a✝ : Rep s t (fun i => b✝ ^ stride d i) d (∑ k, ↑(C k) * ((∏ i, t i ^ ↑(E.symm k i)) * ∏ i, s i ^ (d i - ↑(E.symm k i)))) (∑ k, C k * ↑b✝ ^ ↑k) M✝
    --> ⊢ ∃ C_1, ∑ k, C k * ↑b✝ ^ ↑k + N'✝ = ∑ k, C_1 k * ↑b✝ ^ ↑k ∧ (∀ (k : Fin (∏ i, (d i + 1))), |C_1 k| ≤ M✝ + M'✝) ∧ … + f'✝ = ∑ k, ↑(C_1 k) * ((∏ i, t i ^ ↑(E.symm k i)) * ∏ i, s i ^ (d i - ↑(E.symm k i)))
    obtain ⟨C', rfl, h', rfl⟩ := b
    --> b : ℕ
    --> a✝¹ : Rep s t (fun i => b ^ stride d i) d (∑ k, ↑(C k) * ((∏ i, t i ^ ↑(E.symm k i)) * ∏ i, s i ^ (d i - ↑(E.symm k i)))) (∑ k, C k * ↑b ^ ↑k) M✝
    --> C' : Fin (∏ i, (d i + 1)) → ℤ;  h' : ∀ (k : Fin (∏ i, (d i + 1))), |C' k| ≤ M'✝
    --> a✝ : Rep s t (fun i => b ^ stride d i) d (∑ k, ↑(C' k) * …) (∑ k, C' k * ↑b ^ ↑k) M'✝
    --> ⊢ ∃ C_1, ∑ k, C k * ↑b ^ ↑k + ∑ k, C' k * ↑b ^ ↑k = ∑ k, C_1 k * ↑b ^ ↑k ∧ … ∧ … + ∑ k, ↑(C' k) * … = ∑ k, ↑(C_1 k) * ((∏ i, t i ^ ↑(E.symm k i)) * ∏ i, s i ^ (d i - ↑(E.symm k i)))
    refine ⟨C + C', ?_, fun k => (abs_add_le _ _).trans (add_le_add (h k) (h' k)), ?_⟩ <;>
      simp [add_mul, sum_add_distrib]
  | mono e e' c hd hf hN hM =>
    --> e e' : Fin 4 → ℕ;  c : ℤ;  hd : d = e + e';  hf : f✝ = ↑c * ((∏ i, t i ^ e i) * ∏ i, s i ^ e' i)
    --> hN : N✝ = c * ∏ i, ↑(b ^ stride d i) ^ e i;  hM : M✝ = |c|
    --> ⊢ ∃ C, N✝ = ∑ k, C k * ↑b ^ ↑k ∧ (∀ (k : Fin (∏ i, (d i + 1))), |C k| ≤ M✝) ∧ f✝ = …
    refine ⟨fun k => if k = E fun i => ⟨e i, by simp [hd]⟩ then c else 0, ?_, fun k => ?_, ?_⟩
    --> ⊢ N✝ = ∑ k, (fun k => if k = E fun i => ⟨e i, ⋯⟩ then c else 0) k * ↑b ^ ↑k
    · simp [hN, E, finPiFinEquiv_apply, ← pow_mul', prod_pow_eq_pow_sum, stride]
    --> k : Fin (∏ i, (d i + 1))  ⊢ |(fun k => if k = E fun i => ⟨e i, ⋯⟩ then c else 0) k| ≤ M✝
    · dsimp only
      --> ⊢ |if k = E fun i => ⟨e i, ⋯⟩ then c else 0| ≤ M✝
      split_ifs <;> simp [hM]
    --> ⊢ f✝ = ∑ k, ↑((fun k => if k = E fun i => ⟨e i, ⋯⟩ then c else 0) k) * …
    · simp [hf, hd]

theorem digits {w n N : ℕ} (C : Fin n → ℤ) (e : N = ∑ k, C k * (2 ^ (w + 1) : ℕ) ^ k.1) (hC : ∀ k, |C k| < (2 ^ w : ℕ))
    (h : N &&& (∑ k ∈ range n, (2 ^ (w + 1)) ^ k) * 2 ^ w = 0) : ∀ k, 0 ≤ C k := by
  induction n generalizing N with
  --> C : Fin 0 → ℤ;  hC : ∀ (k : Fin 0), |C k| < ↑(2 ^ w)
  --> h : N &&& (∑ k ∈ range 0, (2 ^ (w + 1)) ^ k) * 2 ^ w = 0  ⊢ ∀ (k : Fin 0), 0 ≤ C k
  | zero => exact finZeroElim
  | succ n ih =>
    --> ih : ∀ {N : ℕ} (C : Fin n → ℤ), ↑N = ∑ k, C k * ↑(2 ^ (w + 1)) ^ ↑k → (∀ (k : Fin n), |C k| < ↑(2 ^ w)) → N &&& (∑ k ∈ range n, (2 ^ (w + 1)) ^ k) * 2 ^ w = 0 → ∀ (k : Fin n), 0 ≤ C k
    --> C : Fin (n + 1) → ℤ;  hC : ∀ (k : Fin (n + 1)), |C k| < ↑(2 ^ w)
    --> h : N &&& (∑ k ∈ range (n + 1), (2 ^ (w + 1)) ^ k) * 2 ^ w = 0  ⊢ ∀ (k : Fin (n + 1)), 0 ≤ C k
    have l : 2 ^ w < 2 ^ (w + 1) := Nat.pow_lt_pow_succ one_lt_two
    rw [geom_sum_succ, add_mul, mul_assoc, one_mul] at h
    --> h : N &&& 2 ^ (w + 1) * ((∑ i ∈ range n, (2 ^ (w + 1)) ^ i) * 2 ^ w) + 2 ^ w = 0
    simp only [Fin.sum_univ_succ, Fin.val_zero, Fin.val_succ, pow_zero, mul_one, pow_succ (M := ℤ), ← mul_assoc,
      ← sum_mul] at e
    --> e : ↑N = C 0 + (∑ i, C i.succ * ↑(2 ^ (w + 1)) ^ ↑i) * ↑(2 ^ (w + 1))
    have h1 : N % 2 ^ (w + 1) < 2 ^ w := by
      have : N.testBit w = false := by simpa [Nat.testBit_two_pow_mul_add _ l] using congrArg (·.testBit w) h
      simpa [Nat.mod_pow_succ, ← Nat.toNat_testBit, this] using Nat.mod_lt N (Nat.two_pow_pos w)
    have h2 : (N % 2 ^ (w + 1) : ℕ) - C 0 = 0 := by
      refine Int.eq_zero_of_abs_lt_dvd (m := (2 ^ (w + 1) : ℕ)) ?_ ?_
      --> ⊢ ↑(2 ^ (w + 1)) ∣ ↑(N % 2 ^ (w + 1)) - C 0
      · rw [Int.natCast_mod, e, Int.add_mul_emod_self_right]
        --> ⊢ ↑(2 ^ (w + 1)) ∣ C 0 % ↑(2 ^ (w + 1)) - C 0
        exact (Int.mod_modEq _ _).symm.dvd
      --> ⊢ |↑(N % 2 ^ (w + 1)) - C 0| < ↑(2 ^ (w + 1))
      · have := abs_lt.1 (hC 0)
        --> this : -↑(2 ^ w) < C 0 ∧ C 0 < ↑(2 ^ w)
        rw [abs_lt]
        --> ⊢ -↑(2 ^ (w + 1)) < ↑(N % 2 ^ (w + 1)) - C 0 ∧ ↑(N % 2 ^ (w + 1)) - C 0 < ↑(2 ^ (w + 1))
        generalize N % _ = a at h1
        --> a : ℕ;  h1 : a < 2 ^ w  ⊢ -↑(2 ^ (w + 1)) < ↑a - C 0 ∧ ↑a - C 0 < ↑(2 ^ (w + 1))
        omega
    refine Fin.cases (sub_eq_zero.1 h2 ▸ Int.natCast_nonneg _) (ih (N := N / 2 ^ (w + 1)) _ ?_ (fun _ => hC _) ?_)
    --> ⊢ ↑(N / 2 ^ (w + 1)) = ∑ k, C k.succ * ↑(2 ^ (w + 1)) ^ ↑k
    · refine mul_right_cancel₀ (b := ((2 ^ (w + 1) : ℕ) : ℤ)) (by positivity) ?_
      --> ⊢ ↑(N / 2 ^ (w + 1)) * ↑(2 ^ (w + 1)) = (∑ k, C k.succ * ↑(2 ^ (w + 1)) ^ ↑k) * ↑(2 ^ (w + 1))
      have := congrArg (Nat.cast (R := ℤ)) (Nat.div_add_mod N (2 ^ (w + 1)))
      --> this : ↑(2 ^ (w + 1) * (N / 2 ^ (w + 1)) + N % 2 ^ (w + 1)) = ↑N
      rw [Nat.cast_add, Nat.cast_mul] at this
      --> this : ↑(2 ^ (w + 1)) * ↑(N / 2 ^ (w + 1)) + ↑(N % 2 ^ (w + 1)) = ↑N
      linarith
    --> ⊢ N / 2 ^ (w + 1) &&& (∑ k ∈ range n, (2 ^ (w + 1)) ^ k) * 2 ^ w = 0
    · simpa [Nat.mul_add_div, Nat.div_eq_of_lt l] using Nat.and_div_two_pow.symm.trans (congrArg (· / 2 ^ (w + 1)) h)

noncomputable def leafOK (e : PE) (w : ℕ) (I : Fin 4 → Iv) : Bool :=
  let B i := 1 <<< ((w + 1) * stride e.deg i)
  let N := e.hom (fun i => (I i).a + (I i).b * B i) (fun i => (I i).c + (I i).d * B i) (-1)
  e.hom (fun i => (I i).a + (I i).b) (fun i => (I i).c + (I i).d) 1 < (2 ^ w : ℕ) ∧ N.toNat = N ∧
    N.toNat &&& (1 <<< ((w + 1) * ∏ i, (e.deg i + 1)) - 1) / (2 ^ (w + 1) - 1) * 2 ^ w = 0

noncomputable def check (e : PE) (w : ℕ) (S : Split) : (Fin 4 → Iv) → Bool :=
  S.rec (leafOK e w) fun i _ _ l r I =>
    l (fun k => if k = i then ⟨(I i).a, (I i).a + (I i).b, (I i).c, (I i).c + (I i).d⟩ else I k) &&
    r fun k => if k = i then ⟨(I i).a + (I i).b, (I i).b, (I i).c + (I i).d, (I i).d⟩ else I k

theorem check_sound {e w S I x} (h : check e w S I = true) (hx : ∀ i, (I i).Mem (x i)) : 0 ≤ e.eval x := by
  induction S generalizing I with
  | leaf =>
    --> h : check e w Split.leaf I = true
    choose s t hs ht hV hO using hx
    --> s t : Fin 4 → ℝ;  hs : ∀ (i : Fin 4), 0 ≤ s i;  ht : ∀ (i : Fin 4), 0 ≤ t i
    --> hV : ∀ (i : Fin 4), x i = ↑(I i).a * s i + ↑(I i).b * t i
    --> hO : ∀ (i : Fin 4), 1 = ↑(I i).c * s i + ↑(I i).d * t i
    replace h := of_decide_eq_true h
    simp only [Nat.one_shiftLeft, pow_mul, ← Nat.geomSum_eq (Nat.le_self_pow w.succ_ne_zero 2)] at h
    obtain ⟨C, hN, hM, p⟩ := (Rep.hom (fun i => .lin i _ _ (hO i)) (fun i => .lin i _ _ (hV i)) e).coeff
      (b := 2 ^ (w + 1)) hs ht
    --> C : Fin (∏ i, (e.deg i + 1)) → ℤ
    --> hN : PE.hom (fun i => (I i).a + (I i).b * (2 ^ (w + 1)) ^ stride e.deg i) (fun i => (I i).c + (I i).d * (2 ^ (w + 1)) ^ stride e.deg i) (-1) e = ∑ k, C k * ↑(2 ^ (w + 1)) ^ ↑k
    --> hM : ∀ (k : Fin (∏ i, (e.deg i + 1))), |C k| ≤ PE.hom (fun i => (I i).a + (I i).b) (fun i => (I i).c + (I i).d) 1 e
    --> p : (∀ (k : Fin (∏ i, (e.deg i + 1))), 0 ≤ C k) → 0 ≤ PE.eval x e
    exact p (digits C (h.2.1.trans hN) (fun k => (hM k).trans_lt h.1) h.2.2)
  | node i _ _ l r =>
    --> i : Fin 4
    --> l : ∀ {I : Fin 4 → Iv}, check e w l✝ I = true → (∀ (i : Fin 4), (I i).Mem (x i)) → 0 ≤ PE.eval x e
    --> r : ∀ {I : Fin 4 → Iv}, check e w r✝ I = true → (∀ (i : Fin 4), (I i).Mem (x i)) → 0 ≤ PE.eval x e
    --> h : check e w (Split.node i l✝ r✝) I = true
    obtain ⟨s, t, hs, ht, hV, hO⟩ := hx i
    --> s t : ℝ;  hs : 0 ≤ s;  ht : 0 ≤ t;  hV : x i = ↑(I i).a * s + ↑(I i).b * t
    --> hO : 1 = ↑(I i).c * s + ↑(I i).d * t
    replace h := Bool.and_eq_true_iff.1 h
    refine (le_total t s).elim (fun c => l h.1 fun k => ?_) fun c => r h.2 fun k => ?_
    --> c : t ≤ s;  k : Fin 4
    --> ⊢ (if k = i then { a := (I i).a, b := (I i).a + (I i).b, c := (I i).c, d := (I i).c + (I i).d } else I k).Mem (x k)
    · split_ifs with e
      --> l : ∀ {I : Fin 4 → Iv}, check e✝ w l✝ I = true → (∀ (i : Fin 4), (I i).Mem (x i)) → 0 ≤ PE.eval x e✝
      --> r : ∀ {I : Fin 4 → Iv}, check e✝ w r✝ I = true → (∀ (i : Fin 4), (I i).Mem (x i)) → 0 ≤ PE.eval x e✝
      --> e : k = i  ⊢ { a := (I i).a, b := (I i).a + (I i).b, c := (I i).c, d := (I i).c + (I i).d }.Mem (x k)
      exacts [⟨s - t, t, by simpa, ht, by push_cast [e]; linarith, by push_cast; linarith⟩, hx k]
    --> c : s ≤ t;  k : Fin 4
    --> ⊢ (if k = i then { a := (I i).a + (I i).b, b := (I i).b, c := (I i).c + (I i).d, d := (I i).d } else I k).Mem (x k)
    · split_ifs with e
      --> l : ∀ {I : Fin 4 → Iv}, check e✝ w l✝ I = true → (∀ (i : Fin 4), (I i).Mem (x i)) → 0 ≤ PE.eval x e✝
      --> r : ∀ {I : Fin 4 → Iv}, check e✝ w r✝ I = true → (∀ (i : Fin 4), (I i).Mem (x i)) → 0 ≤ PE.eval x e✝
      --> e : k = i  ⊢ { a := (I i).a + (I i).b, b := (I i).b, c := (I i).c + (I i).d, d := (I i).d }.Mem (x k)
      exacts [⟨s, t - s, hs, by simpa, by push_cast [e]; linarith, by push_cast; linarith⟩, hx k]

theorem sound (e w S) {I0 I1 I2 I3 : Iv} {x0 x1 x2 x3} (h0 : I0.Mem x0) (h1 : I1.Mem x1) (h2 : I2.Mem x2)
    (h3 : I3.Mem x3) (h : check e w S ![I0, I1, I2, I3] = true) : 0 ≤ e.eval ![x0, x1, x2, x3] :=
  check_sound h fun i => by fin_cases i; /-> ⊢ (![I0, I1, I2, I3] ((fun i => i) ⟨0, ⋯⟩)).Mem (![x0, x1, x2, x3] ((fun i => i) ⟨0, ⋯⟩)) -/ exacts [h0, h1, h2, h3]

open Lean Meta Elab Tactic

partial def reify (xs : Array Expr) (e : Expr) : MetaM Expr := do
  if let some i := xs.idxOf? e then return mkApp (mkConst ``PE.v) (toExpr (Fin.ofNat 4 i))
  let bin n a b := return mkApp2 (mkConst n) (← reify xs a) (← reify xs b)
  match_expr e with
  | HAdd.hAdd _ _ _ _ a b => bin ``PE.add a b
  | HSub.hSub _ _ _ _ a b => bin ``PE.sub a b
  | HMul.hMul _ _ _ _ a b => bin ``PE.mul a b
  | HPow.hPow _ _ _ _ a n => return mkApp2 (mkConst ``PE.pow) (← reify xs a) n
  | Neg.neg _ _ a => return mkApp (mkConst ``PE.neg) (← reify xs a)
  | OfNat.ofNat _ n _ => return if n == mkRawNatLit 1 then mkConst ``PE.one else mkApp (mkConst ``PE.c) n
  | _ => reify xs (← unfoldDefinition e)

/-- `outlier_bern [h0, h1, h2, h3] bits tree` proves `0 ≤ p`, unfolding definitions in `p`. -/
elab "outlier_bern " "[" hs:term,* "]" w:term:max s:term:max : tactic => withMainContext do
  let hs ← hs.getElems.mapM (elabTerm ·.raw none)
  let xs ← hs.mapM fun h => return (← instantiateMVars (← inferType h)).appArg!
  let e ← reify xs (← getMainTarget).cleanupAnnotations.appArg!
  let p ← mkAppM ``sound (#[e, ← elabTerm w (mkConst ``Nat), ← elabTerm s (mkConst ``Split)] ++ hs)
  let g ← mkFreshExprSyntheticOpaqueMVar (← inferType p).bindingDomain!
  (← getMainGoal).assign (mkApp p g)
  replaceMainGoal [g.mvarId!]
  evalTactic (← `(tactic| decide +kernel))

end MC.Outlier.Bern

end

section -- Outlier.Poly


/-! The polynomials of the calculus of an edge, with gains `g`, `h` and `s = g * h`. -/

noncomputable section
namespace MC.Outlier
open Set Bern

section
variable (g h s i j m k sg : ℝ)

def pD := 2 - j * (1 - g ^ 2)
def pB := 2 - j * (1 + s)
/-- `T` multiplies relative perturbations by `pC / pE`. -/
def pC := 2 * (g ^ 2 + s)
def pE := (1 + s) ^ 2 * pD g j - s * pC g s
/-- The elasticity of `T K` is `pJ / pE`. -/
def pJ := s * (2 * (1 - g ^ 2) * pB s j + pC g s * j)

/-! `pE` times the derivatives in `log G` of `g ^ 2`, `s`, `pC`, `pE` and `pJ`, with `j` frozen. -/
def dG := -(2 * g ^ 2 * s * (1 - g ^ 2) * pB s j)
def dS := s * (1 - s ^ 2) * pD g j
def dC := 2 * (dG g s j + dS g s j)
def dE := (2 * (1 + s) * pD g j - pC g s) * dS g s j + (1 + s) ^ 2 * j * dG g s j - s * dC g s j
def dJ := (2 * (1 - g ^ 2) * (pB s j - s * j) + pC g s * j) * dS g s j + s * (j * dC g s j - 2 * pB s j * dG g s j)

def pCx := 4 * (dC g s j * pE g s j - pC g s * dE g s j) + s * pC g s ^ 2 * (1 + s) ^ 2 * (1 - g ^ 2) * m
def pJx := 4 * (dJ g s j * pE g s j - pJ g s j * dE g s j) + s ^ 2 * pC g s ^ 3 * m

def pH := (1 - g ^ 2) * (20 * (1 - g * h) + 11 * h)
def pK := 20 * (1 + g * h) * k
def ellD := (50 + 169 * k) * (10 * k + 3) + 500 * k
def firD := (109 + 101 * k) * (10 * k + 7) + 800 * k

def pSlope := 3 * (50 * (10 * k + 3)) * pE g s j ^ 3 * (pH g h + pK g h k) ^ 2 - ellD k * pH g h *
  ((pH g h + pK g h k) * (m + 3 * s * pC g s ^ 2 * pE g s j) + 2 * pK g h k * pC g s * pE g s j * sg)

/-! In equilibrium, `log s` responds to the parent by `-pN / pQ`. -/
def pQ := (1 + s) ^ 2 * pD g j * pD h i - s * (pC g s * pD h i + pC h s * pD g j)
def pN := (1 - s ^ 2) * (1 - h ^ 2) * pD g j

def pSide (g1 s1 : ℝ) := (pE h s i * j - 2 * s * pD h i) * g1 + ((1 + s) * pD g j - pC g s - 2 * s) * pD h i * s1

def pM0' (g1 h1 s1 : ℝ) := (1 - g ^ 2) * (pN g h s j * (pSide g h s i j g1 s1 + pSide h g s j i h1 s1) -
  ((1 - s ^ 2) * ((1 - h ^ 2) * j * g1 - h1 * pD g j) - 2 * s * s1 * (1 - h ^ 2) * pD g j) * pQ g h s i j)

def pM0 := pM0' g h s i j (-(2 * g ^ 2 * ((1 - s ^ 2) * pD h i + s * (1 - h ^ 2) * pB s i))) (-dG h s i) (-dS h s i)
def pM1 := (1 - s ^ 2) * (1 - g ^ 2) * (1 - h ^ 2) * s * pC g s * pD h i

def pMixed := 7 * pQ g h s i j ^ 3 - 25 * (4 * m + pM1 g h s i * (3 * pQ g h s i j + (1 - g ^ 2) * pE h s i) +
  pM1 h g s j * (3 * pQ g h s i j + (1 - h ^ 2) * pE g s j))

end

variable {g h i j k : ℝ} (hg : g ∈ Icc 0 1) (hh : h ∈ Icc 0 1) (hj : j ∈ Icc 0 (1 / 2))
include hg hh

theorem bern_env : 0 ≤ pH g h * (9 * ((1 - g ^ 2) * (20 * (1 - g * h) + 11 * g)) + 280 * g ^ 2 * (1 + g * h)) -
    180 * (1 + g * h) * ((1 - g ^ 2) * (20 * (1 - g * h) + 11 * g)) := by
  outlier_bern [unit hg, unit hh, unit hh, unit hh] 40
    (.node 0 (.node 1 .leaf (.node 1 .leaf .leaf)) (.node 1 (.node 1 .leaf .leaf) .leaf))

include hj

theorem bern_j : 0 ≤ pE g (g * h) j - 2 * pJ g (g * h) j := by
  outlier_bern [unit hg, unit hh, half hj, half hj] 16 .leaf

theorem bern_j0 : 0 ≤ pJ g (g * h) j := by outlier_bern [unit hg, unit hh, half hj, half hj] 16 .leaf

theorem bern_E : 0 ≤ pE g (g * h) j - 1 := by outlier_bern [unit hg, unit hh, half hj, half hj] 16 .leaf

theorem bern_hi : 0 ≤ pE g (g * h) j ^ 3 - pJx g (g * h) j 1 := by
  outlier_bern [unit hg, unit hh, half hj, half hj] 32 .leaf

theorem bern_lo :
    0 ≤ pJx g (g * h) j (4 * j ^ 2 - 1) + pE g (g * h) j ^ 3 - 4 * pJ g (g * h) j ^ 2 * pE g (g * h) j := by
  outlier_bern [unit hg, unit hh, half hj, half hj] 32 .leaf

theorem bern_c0 (hk : 0 ≤ k) :
    0 ≤ 50 * (10 * k + 3) * pE g (g * h) j * (pH g h + pK g h k) - ellD k * pC g (g * h) * pH g h := by
  outlier_bern [unit hg, unit hh, half hj, ray hk] 48 (.node 0 (.node 0 .leaf .leaf) (.node 0 (.node 3 .leaf .leaf)
    (.node 0 (.node 3 (.node 3 .leaf .leaf) .leaf) (.node 3 (.node 3 (.node 3 .leaf .leaf) .leaf) .leaf))))

theorem bern_first (hk : 0 ≤ k) : 0 ≤ 10 * (10 * k + 7) * pE g (g * h) j * (pH g h + pK g h k) *
      (60 * ((pH g h + pK g h k) * (1 - g * h)) + 99 * ((1 + g * h) * (20 * (1 - g * h) + 11 * h))) -
    firD k * pC g (g * h) * pH g h *
      (20 * ((pH g h + pK g h k) * (1 - g * h)) + 8 * ((1 + g * h) * (20 * (1 - g * h) + 11 * h))) := by
  outlier_bern [unit hg, unit hh, half hj, ray hk] 80 (.node 0 (.node 0 .leaf .leaf)
    (.node 0 .leaf (.node 0 (.node 3 .leaf .leaf) (.node 0 (.node 3 .leaf .leaf) (.node 0 .leaf .leaf)))))

theorem bern_up (hk : 0 ≤ k) : 0 ≤ pSlope g h (g * h) j (pCx g (g * h) j 1) k (pE g (g * h) j - 2 * pJ g (g * h) j) := by
  outlier_bern [unit hg, unit hh, half hj, ray hk] 63 .leaf

theorem bern_down (hk : 0 ≤ k) : 0 ≤ pSlope g h (g * h) j (-pCx g (g * h) j (-1)) k (pE g (g * h) j) := by
  outlier_bern [unit hg, unit hh, half hj, ray hk] 77 (.node 0 .leaf (.node 3 .leaf .leaf))

variable (hi : i ∈ Icc 0 (1 / 2))
include hi

theorem bern_Q : 0 ≤ pQ g h (g * h) i j - (1 - g * h) := by outlier_bern [unit hg, unit hh, half hi, half hj] 24 .leaf

theorem bern_alpha : 0 ≤ 2 * pQ g h (g * h) i j * (20 * ((1 - h ^ 2) * (1 - g * h)) + 8 * (h ^ 2 * (1 + g * h))) -
    (60 * ((1 - h ^ 2) * (1 - g * h)) + 99 * (h ^ 2 * (1 + g * h))) * pN g h (g * h) j := by
  outlier_bern [unit hg, unit hh, half hi, half hj] 40 (.node 1 .leaf (.node 1 .leaf .leaf))

theorem bern_mixed : 0 ≤ pMixed g h (g * h) i j |pM0 g h (g * h) i j| := by
  rcases abs_choice (pM0 g h (g * h) i j) with e | e <;> rw [e]
  --> e : |pM0 g h (g * h) i j| = pM0 g h (g * h) i j  ⊢ 0 ≤ pMixed g h (g * h) i j (pM0 g h (g * h) i j)
  · outlier_bern [unit hg, unit hh, half hi, half hj] 75 (.node 0 .leaf (.node 1 .leaf (.node 0 .leaf .leaf)))
  --> e : |pM0 g h (g * h) i j| = -pM0 g h (g * h) i j  ⊢ 0 ≤ pMixed g h (g * h) i j (-pM0 g h (g * h) i j)
  · outlier_bern [unit hg, unit hh, half hi, half hj] 50 .leaf

end MC.Outlier

end
end

section -- Outlier.Ineq


/-! The pointwise inequalities, in the form in which the calculus uses them. -/

noncomputable section
namespace MC.Outlier
open Set Bern

/-- The admissible values of the elasticity `j` and of its derivative `m`. -/
structure Shape (j m : ℝ) : Prop where
  mem : j ∈ Icc 0 (1 / 2)
  lo : j ^ 2 - 1 / 4 ≤ m
  hi : m ≤ 1 / 4

structure Phys (g h : ℝ) : Prop where
  g0 : 0 < g
  g1 : g < 1
  h0 : 0 < h
  h1 : h ≤ 1

def kOf (g s : ℝ) : ℝ := (1 - g ^ 2) * (1 - s) / (1 + s)
def ell (k : ℝ) : ℝ := 50 * (10 * k + 3) / ellD k
def fir (k : ℝ) : ℝ := 10 * (10 * k + 7) / firD k
def alpha (b : ℝ) : ℝ := (20 * b + 8) / (60 * b + 99)

variable {g h i j m m' k κ K : ℝ}

theorem ellD_pos (h : 0 ≤ k) : 0 < ellD k := by unfold ellD; /-> ⊢ 0 < (50 + 169 * k) * (10 * k + 3) + 500 * k -/ positivity
theorem firD_pos (h : 0 ≤ k) : 0 < firD k := by unfold firD; /-> ⊢ 0 < (109 + 101 * k) * (10 * k + 7) + 800 * k -/ positivity
theorem ell_pos (h : 0 ≤ k) : 0 < ell k := div_pos (by positivity) (ellD_pos h)
theorem fir_pos (h : 0 ≤ k) : 0 < fir k := div_pos (by positivity) (firD_pos h)

theorem ell_anti (h : 0 ≤ κ) (l : κ ≤ k) : ell k ≤ ell κ := by
  rw [ell, ell, div_le_div_iff₀ (ellD_pos (h.trans l)) (ellD_pos h), ← sub_nonneg, ellD, ellD]
  --> ⊢ 0 ≤ 50 * (10 * κ + 3) * ((50 + 169 * k) * (10 * k + 3) + 500 * k) - 50 * (10 * k + 3) * ((50 + 169 * κ) * (10 * κ + 3) + 500 * κ)
  obtain ⟨d, hd, rfl⟩ := exists_nonneg_add_of_le l
  --> d : ℝ;  hd : 0 ≤ d;  l : κ ≤ κ + d
  --> ⊢ 0 ≤ 50 * (10 * κ + 3) * ((50 + 169 * (κ + d)) * (10 * (κ + d) + 3) + 500 * (κ + d)) - 50 * (10 * (κ + d) + 3) * …
  ring_nf
  --> ⊢ 0 ≤ κ * d * 507000 + κ * d ^ 2 * 845000 + κ ^ 2 * d * 845000 + d * 151050 + d ^ 2 * 253500
  positivity

theorem fir_anti (h : 0 ≤ κ) (l : κ ≤ k) : fir k ≤ fir κ := by
  rw [fir, fir, div_le_div_iff₀ (firD_pos (h.trans l)) (firD_pos h), ← sub_nonneg, firD, firD]
  --> ⊢ 0 ≤ 10 * (10 * κ + 7) * ((109 + 101 * k) * (10 * k + 7) + 800 * k) - 10 * (10 * k + 7) * ((109 + 101 * κ) * (10 * κ + 7) + 800 * κ)
  obtain ⟨d, hd, rfl⟩ := exists_nonneg_add_of_le l
  --> d : ℝ;  hd : 0 ≤ d;  l : κ ≤ κ + d
  --> ⊢ 0 ≤ 10 * (10 * κ + 7) * ((109 + 101 * (κ + d)) * (10 * (κ + d) + 7) + 800 * (κ + d)) - 10 * (10 * (κ + d) + 7) * …
  ring_nf
  --> ⊢ 0 ≤ κ * d * 141400 + κ * d ^ 2 * 101000 + κ ^ 2 * d * 101000 + d * 105490 + d ^ 2 * 70700
  positivity

theorem Shape.abs_le (S : Shape j m) : |m| ≤ 1 / 4 := _root_.abs_le.2 ⟨by linarith [S.lo, sq_nonneg j], S.hi⟩

/-- Sums (`c = 1`) and geometric means (`c = 0`). -/
theorem Shape.mix {p c : ℝ} (S : Shape i m) (S' : Shape j m') (hp : p ∈ Icc 0 1) (hc : c ∈ Icc 0 1) :
    Shape ((1 - p) * i + p * j) ((1 - p) * m + p * m' - c * (p * (1 - p) * (i - j) ^ 2)) := by
  have p0 := hp.1
  --> p0 : 0 ≤ p
  have p1 := sub_nonneg.2 hp.2
  --> p1 : 0 ≤ 1 - p
  refine ⟨⟨?_, ?_⟩, ?_, ?_⟩
  --> ⊢ 0 ≤ (1 - p) * i + p * j
  · linear_combination (1 - p) * S.1.1 + p * S'.1.1
  --> ⊢ (1 - p) * i + p * j ≤ 1 / 2
  · linear_combination (1 - p) * S.1.2 + p * S'.1.2
  --> ⊢ ((1 - p) * i + p * j) ^ 2 - 1 / 4 ≤ (1 - p) * m + p * m' - c * (p * (1 - p) * (i - j) ^ 2)
  · linear_combination (1 - p) * S.2 + p * S'.2 + p * (1 - p) * (i - j) ^ 2 * hc.2
  --> ⊢ (1 - p) * m + p * m' - c * (p * (1 - p) * (i - j) ^ 2) ≤ 1 / 4
  · linear_combination (1 - p) * S.3 + p * S'.3 + p * (1 - p) * (i - j) ^ 2 * hc.1

namespace Phys
variable (P : Phys g h)
include P

theorem gI : g ∈ Icc 0 1 := ⟨P.1.le, P.2.le⟩
theorem hI : h ∈ Icc 0 1 := ⟨P.3.le, P.4⟩

theorem pos : 0 < g ∧ 0 < h ∧ 0 < 1 - g ^ 2 ∧ 0 ≤ 1 - h ^ 2 ∧ 0 < 1 - g * h ∧ 0 < pC g (g * h) := by
  obtain ⟨_, _, _, _⟩ := P
  --> g0✝ : 0 < g;  g1✝ : g < 1;  h0✝ : 0 < h;  h1✝ : h ≤ 1
  exact ⟨‹_›, ‹_›, by nlinarith, by nlinarith, by nlinarith, by unfold pC; /-> ⊢ 0 < 2 * (g ^ 2 + g * h) -/ positivity⟩

theorem E_pos (hj : j ∈ Icc 0 (1 / 2)) : 0 < pE g (g * h) j := by linarith [bern_E P.gI P.hI hj]

theorem Q_pos (hi : i ∈ Icc 0 (1 / 2)) (hj : j ∈ Icc 0 (1 / 2)) : 0 < pQ g h (g * h) i j := by
  linarith [bern_Q P.gI P.hI hj hi, P.pos.2.2.2.2.1]

theorem shape (S : Shape j m) :
    Shape (pJ g (g * h) j / pE g (g * h) j) (pJx g (g * h) j (4 * m) / (4 * pE g (g * h) j ^ 3)) := by
  obtain ⟨_, _, _, _, _, _⟩ := P.pos
  --> left✝⁴ : 0 < g;  left✝³ : 0 < h;  left✝² : 0 < 1 - g ^ 2;  left✝¹ : 0 ≤ 1 - h ^ 2
  --> left✝ : 0 < 1 - g * h;  right✝ : 0 < pC g (g * h)
  have E := P.E_pos S.1
  --> E : 0 < pE g (g * h) j
  refine ⟨⟨div_nonneg (bern_j0 P.gI P.hI S.1) E.le, ?_⟩, ?_, ?_⟩
  --> ⊢ pJ g (g * h) j / pE g (g * h) j ≤ 1 / 2
  · field_simp
    --> ⊢ pJ g (g * h) j * 2 ≤ pE g (g * h) j
    linarith [bern_j P.gI P.hI S.1]
  --> ⊢ (pJ g (g * h) j / pE g (g * h) j) ^ 2 - 1 / 4 ≤ pJx g (g * h) j (4 * m) / (4 * pE g (g * h) j ^ 3)
  · have : pJx g (g * h) j (4 * j ^ 2 - 1) ≤ pJx g (g * h) j (4 * m) := by unfold pJx; gcongr; /-> ⊢ 4 * j ^ 2 - 1 ≤ 4 * m -/ linarith [S.2]
    field_simp
    --> ⊢ pE g (g * h) j * (pJ g (g * h) j ^ 2 * 4 - pE g (g * h) j ^ 2) ≤ pJx g (g * h) j (4 * m)
    linarith [bern_lo P.gI P.hI S.1]
  --> ⊢ pJx g (g * h) j (4 * m) / (4 * pE g (g * h) j ^ 3) ≤ 1 / 4
  · have : pJx g (g * h) j (4 * m) ≤ pJx g (g * h) j 1 := by unfold pJx; gcongr; /-> ⊢ 4 * m ≤ 1 -/ linarith [S.3]
    field_simp
    --> ⊢ pJx g (g * h) j (4 * m) ≤ pE g (g * h) j ^ 3
    linarith [bern_hi P.gI P.hI S.1]

theorem bounds (S : Shape j m) (hκ : 0 ≤ κ) (l : κ ≤ (1 + 11 / 20 * (h / (1 - g * h))) * K)
    (hi : i ∈ Icc 0 (1 / 2)) {p c : ℝ} (hp : p = kOf g (g * h) / (K + kOf g (g * h)))
    (hc : c = pC g (g * h) / pE g (g * h) j) :
    0 ≤ c ∧ p * c ≤ ell κ ∧ alpha (K + kOf g (g * h)) * (p * c) ≤ fir κ ∧
    p * (|pCx g (g * h) j (4 * m) / (4 * pE g (g * h) j ^ 3) + (1 - p) * (i - pJ g (g * h) j / pE g (g * h) j) * c| +
      3 / 4 * (g * h * c ^ 2)) ≤ 3 / 4 * ell κ := by
  obtain ⟨_, _, _, _, _, _⟩ := P.pos
  --> left✝⁴ : 0 < g;  left✝³ : 0 < h;  left✝² : 0 < 1 - g ^ 2;  left✝¹ : 0 ≤ 1 - h ^ 2
  --> left✝ : 0 < 1 - g * h;  right✝ : 0 < pC g (g * h)
  have E := P.E_pos S.1
  --> E : 0 < pE g (g * h) j
  have H : 0 < pH g h := by unfold pH; /-> ⊢ 0 < (1 - g ^ 2) * (20 * (1 - g * h) + 11 * h) -/ positivity
  generalize ek : _ * K = k at l
  --> k : ℝ;  ek : (1 + 11 / 20 * (h / (1 - g * h))) * K = k;  l : κ ≤ k
  have e : K + kOf g (g * h) = (pH g h + pK g h k) * (1 - g * h) / ((1 + g * h) * (20 * (1 - g * h) + 11 * h)) := by
    rw [← ek, kOf, pH, pK]
    --> ⊢ K + (1 - g ^ 2) * (1 - g * h) / (1 + g * h) = ((1 - g ^ 2) * (20 * (1 - g * h) + 11 * h) + 20 * (1 + g * h) * ((1 + 11 / 20 * (h / (1 - g * h))) * K)) * (1 - g * h) / …
    field_simp
    --> ⊢ K * (1 + g * h) + (1 - g ^ 2) * (1 - g * h) = (1 - g ^ 2) * (1 - g * h) + K * (1 + g * h)
    ring
  have hk := hκ.trans l
  --> hk : 0 ≤ k
  have _ : 0 ≤ pK g h k := by unfold pK; /-> ⊢ 0 ≤ 20 * (1 + g * h) * k -/ positivity
  replace hp : p = pH g h / (pH g h + pK g h k) := by
    rw [hp, e, kOf]
    --> ⊢ (1 - g ^ 2) * (1 - g * h) / (1 + g * h) / ((pH g h + pK g h k) * (1 - g * h) / ((1 + g * h) * (20 * (1 - g * h) + 11 * h))) = pH g h / (pH g h + pK g h k)
    field_simp
    --> ⊢ (1 - g ^ 2) * ((1 - g * h) * 20 + h * 11) = pH g h
    rw [pH]
    --> ⊢ (1 - g ^ 2) * ((1 - g * h) * 20 + h * 11) = (1 - g ^ 2) * (20 * (1 - g * h) + 11 * h)
    ring
  have _ := ellD_pos hk
  --> x✝ : 0 < ellD k
  have _ := firD_pos hk
  --> x✝ : 0 < firD k
  subst hp hc
  --> ⊢ 0 ≤ pC g (g * h) / pE g (g * h) j ∧ pH g h / (pH g h + pK g h k) * (pC g (g * h) / pE g (g * h) j) ≤ ell κ ∧ alpha (K + kOf g (g * h)) * (pH g h / (pH g h + pK g h k) * (pC g (g * h) / pE g (g * h) j)) ≤ fir κ ∧ pH g h / (pH g h + pK g h k) * (|… + (1 - pH g h / (pH g h + pK g h k)) * … * (pC g (g * h) / pE g (g * h) j)| + 3 / 4 * (g * h * (pC g (g * h) / pE g (g * h) j) ^ 2)) ≤ 3 / 4 * ell κ
  grw [← ell_anti hκ l, ← fir_anti hκ l, e, ell, fir, alpha]
  --> ⊢ 0 ≤ pC g (g * h) / pE g (g * h) j ∧ … ≤ 50 * (10 * k + 3) / ellD k ∧ (20 * ((pH g h + pK g h k) * (1 - g * h) / ((1 + g * h) * (20 * (1 - g * h) + 11 * h))) + 8) / (60 * ((pH g h + pK g h k) * (1 - g * h) / ((1 + g * h) * (20 * (1 - g * h) + 11 * h))) + 99) * … ≤ 10 * (10 * k + 7) / firD k ∧ … ≤ 3 / 4 * (50 * (10 * k + 3) / ellD k)
  clear e ek
  refine ⟨by positivity, ?_, ?_, ?_⟩
  --> ⊢ pH g h / (pH g h + pK g h k) * (pC g (g * h) / pE g (g * h) j) ≤ 50 * (10 * k + 3) / ellD k
  · field_simp
    --> ⊢ pH g h * pC g (g * h) * ellD k ≤ (pH g h + pK g h k) * pE g (g * h) j * 50 * (10 * k + 3)
    linear_combination bern_c0 P.gI P.hI S.1 hk
  --> ⊢ (20 * ((pH g h + pK g h k) * (1 - g * h) / ((1 + g * h) * (20 * (1 - g * h) + 11 * h))) + 8) / (60 * ((pH g h + pK g h k) * (1 - g * h) / ((1 + g * h) * (20 * (1 - g * h) + 11 * h))) + 99) * (pH g h / (pH g h + pK g h k) * (pC g (g * h) / pE g (g * h) j)) ≤ 10 * (10 * k + 7) / firD k
  · field_simp
    --> ⊢ pH g h * (20 * (pH g h + pK g h k) * (1 - g * h) + (1 + g * h) * (20 * (1 - g * h) + h * 11) * 8) * pC g (g * h) * firD k ≤ (pH g h + pK g h k) * ((pH g h + pK g h k) * (1 - g * h) * 60 + (1 + g * h) * (20 * (1 - g * h) + h * 11) * 99) * pE g (g * h) j * 10 * (10 * k + 7)
    linear_combination bern_first P.gI P.hI S.1 hk
  --> ⊢ pH g h / (pH g h + pK g h k) * (|pCx g (g * h) j (4 * m) / (4 * pE g (g * h) j ^ 3) + (1 - pH g h / (pH g h + pK g h k)) * (i - pJ g (g * h) j / pE g (g * h) j) * (pC g (g * h) / pE g (g * h) j)| + 3 / 4 * (g * h * (pC g (g * h) / pE g (g * h) j) ^ 2)) ≤ 3 / 4 * (50 * (10 * k + 3) / ellD k)
  rw [one_sub_div (by positivity), add_sub_cancel_left]
  --> ⊢ pH g h / (pH g h + pK g h k) * (|… + pK g h k / (pH g h + pK g h k) * … * (pC g (g * h) / pE g (g * h) j)| + …) ≤ …
  generalize ex : pCx _ _ _ _ / _ + _ = x
  --> x : ℝ
  --> ex : pCx g (g * h) j (4 * m) / (4 * pE g (g * h) j ^ 3) + pK g h k / (pH g h + pK g h k) * (i - pJ g (g * h) j / pE g (g * h) j) * (pC g (g * h) / pE g (g * h) j) = x
  --> ⊢ pH g h / (pH g h + pK g h k) * (|x| + …) ≤ …
  rcases abs_choice x with e | e <;> rw [e, ← ex]
  --> e : |x| = x
  --> ⊢ pH g h / (pH g h + pK g h k) * (pCx g (g * h) j (4 * m) / (4 * pE g (g * h) j ^ 3) + pK g h k / (pH g h + pK g h k) * (i - pJ g (g * h) j / pE g (g * h) j) * (pC g (g * h) / pE g (g * h) j) + …) ≤ …
  · grw [hi.2, show pCx g (g * h) j (4 * m) ≤ pCx g (g * h) j 1 by unfold pCx; gcongr; linarith [S.3]]
    --> ⊢ pH g h / (pH g h + pK g h k) * (pCx g (g * h) j 1 / (4 * pE g (g * h) j ^ 3) + pK g h k / (pH g h + pK g h k) * (1 / 2 - pJ g (g * h) j / pE g (g * h) j) * (pC g (g * h) / pE g (g * h) j) + …) ≤ …
    have := bern_up P.gI P.hI S.1 hk
    --> this : 0 ≤ pSlope g h (g * h) j (pCx g (g * h) j 1) k (pE g (g * h) j - 2 * pJ g (g * h) j)
    rw [pSlope] at this
    --> this : 0 ≤ 3 * (50 * (10 * k + 3)) * pE g (g * h) j ^ 3 * (pH g h + pK g h k) ^ 2 - ellD k * pH g h * ((pH g h + pK g h k) * (pCx g (g * h) j 1 + 3 * (g * h) * pC g (g * h) ^ 2 * pE g (g * h) j) + 2 * pK g h k * pC g (g * h) * pE g (g * h) j * …)
    field_simp
    --> ⊢ pH g h * ((pH g h + pK g h k) * pCx g (g * h) j 1 * 2 + pK g h k * 4 * pE g (g * h) j * (pE g (g * h) j - 2 * pJ g (g * h) j) * pC g (g * h) + (pH g h + pK g h k) * g * h * pE g (g * h) j * 2 * pC g (g * h) ^ 2 * 3) * ellD k ≤ (pH g h + pK g h k) ^ 2 * pE g (g * h) j ^ 3 * 2 * 3 * 50 * (10 * k + 3)
    linear_combination 2 * this
  --> e : |x| = -x
  --> ⊢ pH g h / (pH g h + pK g h k) * (-(pCx g (g * h) j (4 * m) / (4 * pE g (g * h) j ^ 3) + pK g h k / (pH g h + pK g h k) * (i - pJ g (g * h) j / pE g (g * h) j) * (pC g (g * h) / pE g (g * h) j)) + …) ≤ …
  · grw [← hi.1, (P.shape S).1.2,
      ← show pCx g (g * h) j (-1) ≤ pCx g (g * h) j (4 * m) by unfold pCx; gcongr; /-> ⊢ -1 ≤ 4 * m -/ linarith [S.2, sq_nonneg j]]
    --> ⊢ pH g h / (pH g h + pK g h k) * (-(pCx g (g * h) j (-1) / (4 * pE g (g * h) j ^ 3) + pK g h k / (pH g h + pK g h k) * (0 - 1 / 2) * (pC g (g * h) / pE g (g * h) j)) + …) ≤ …
    have := bern_down P.gI P.hI S.1 hk
    --> this : 0 ≤ pSlope g h (g * h) j (-pCx g (g * h) j (-1)) k (pE g (g * h) j)
    rw [pSlope] at this
    --> this : 0 ≤ 3 * (50 * (10 * k + 3)) * pE g (g * h) j ^ 3 * (pH g h + pK g h k) ^ 2 - ellD k * pH g h * ((pH g h + pK g h k) * (-pCx g (g * h) j (-1) + 3 * (g * h) * pC g (g * h) ^ 2 * pE g (g * h) j) + 2 * pK g h k * pC g (g * h) * pE g (g * h) j * pE g (g * h) j)
    field_simp
    --> ⊢ pH g h * (-((pH g h + pK g h k) * pCx g (g * h) j (-1) * 2 + pK g h k * 4 * pE g (g * h) j ^ 2 * (0 * 2 - 1) * pC g (g * h)) + (pH g h + pK g h k) * g * h * pE g (g * h) j * 2 * pC g (g * h) ^ 2 * 3) * ellD k ≤ (pH g h + pK g h k) ^ 2 * pE g (g * h) j ^ 3 * 2 * 3 * 50 * (10 * k + 3)
    linear_combination 2 * this

theorem first (hi : i ∈ Icc 0 (1 / 2)) (hj : j ∈ Icc 0 (1 / 2)) :
    |pN g h (g * h) j / pQ g h (g * h) i j / 2| ≤ alpha (kOf h (g * h) / h ^ 2) := by
  obtain ⟨_, _, _, _, _, _⟩ := P.pos
  --> left✝⁴ : 0 < g;  left✝³ : 0 < h;  left✝² : 0 < 1 - g ^ 2;  left✝¹ : 0 ≤ 1 - h ^ 2
  --> left✝ : 0 < 1 - g * h;  right✝ : 0 < pC g (g * h)
  have Q := P.Q_pos hi hj
  --> Q : 0 < pQ g h (g * h) i j
  have : 0 ≤ pN g h (g * h) j := by outlier_bern [unit P.gI, unit P.hI, half hi, half hj] 16 .leaf
  rw [abs_of_nonneg (by positivity), alpha, kOf]
  --> ⊢ … ≤ (20 * ((1 - h ^ 2) * (1 - g * h) / (1 + g * h) / h ^ 2) + 8) / (60 * ((1 - h ^ 2) * (1 - g * h) / (1 + g * h) / h ^ 2) + 99)
  field_simp
  --> ⊢ pN g h (g * h) j * ((1 - h ^ 2) * (1 - g * h) * 60 + h ^ 2 * (1 + g * h) * 99) ≤ pQ g h (g * h) i j * 2 * (20 * (1 - h ^ 2) * (1 - g * h) + h ^ 2 * (1 + g * h) * 8)
  linear_combination bern_alpha P.gI P.hI hj hi

theorem mixed (S : Shape i m) (S' : Shape j m') {ν ν' ζ ζ' v v' : ℝ} (hν : |ν| ≤ v) (hν' : |ν'| ≤ v')
    (hζ : |ζ| ≤ 3 / 4 * v) (hζ' : |ζ'| ≤ 3 / 4 * v') :
    |(pM0 g h (g * h) i j * ν * ν' +
      pM1 g h (g * h) i * (pQ g h (g * h) i j * ζ' + (1 - g ^ 2) * pE h (g * h) i * m' * ν') * ν +
      pM1 h g (g * h) j * (pQ g h (g * h) i j * ζ + (1 - h ^ 2) * pE g (g * h) j * m * ν) * ν') /
        (2 * pQ g h (g * h) i j ^ 3)| ≤ 0.035 * v * v' := by
  obtain ⟨_, _, g2, h2, _, _⟩ := P.pos
  --> left✝² : 0 < g;  left✝¹ : 0 < h;  g2 : 0 < 1 - g ^ 2;  h2 : 0 ≤ 1 - h ^ 2;  left✝ : 0 < 1 - g * h
  --> right✝ : 0 < pC g (g * h)
  have Q := P.Q_pos S.1 S'.1
  --> Q : 0 < pQ g h (g * h) i j
  have E := P.E_pos S'.1
  --> E : 0 < pE g (g * h) j
  have E' : 0 < pE h (g * h) i := by linarith [mul_comm g h ▸ bern_E P.hI P.gI S.1]
  have _ : 0 < 1 - (g * h) ^ 2 := sub_pos.2 (pow_lt_one₀ (by positivity) (by linarith) two_ne_zero)
  have M : 0 ≤ pM1 g h (g * h) i := by outlier_bern [unit P.gI, unit P.hI, half S.1, half S'.1] 20 .leaf
  have M' : 0 ≤ pM1 h g (g * h) j := by outlier_bern [unit P.gI, unit P.hI, half S.1, half S'.1] 20 .leaf
  have _ := (abs_nonneg _).trans hν
  --> x✝ : 0 ≤ v
  have _ := (abs_nonneg _).trans hν'
  --> x✝ : 0 ≤ v'
  have b := bern_mixed P.gI P.hI S'.1 S.1
  --> b : 0 ≤ pMixed g h (g * h) i j |pM0 g h (g * h) i j|
  rw [pMixed] at b
  --> b : 0 ≤ 7 * pQ g h (g * h) i j ^ 3 - 25 * (4 * |pM0 g h (g * h) i j| + pM1 g h (g * h) i * (3 * pQ g h (g * h) i j + (1 - g ^ 2) * pE h (g * h) i) + pM1 h g (g * h) j * (3 * pQ g h (g * h) i j + (1 - h ^ 2) * pE g (g * h) j))
  grw [abs_div, abs_of_pos (a := 2 * _) (by positivity), div_le_iff₀ (by positivity), abs_add_three]
  --> ⊢ |pM0 g h (g * h) i j * ν * ν'| + |…| + |…| ≤ 35e-3 * v * v' * (2 * pQ g h (g * h) i j ^ 3)
  simp only [abs_mul]
  --> ⊢ |pM0 g h (g * h) i j| * |ν| * |ν'| + |pM1 g h (g * h) i| * |pQ g h (g * h) i j * ζ' + …| * |ν| + |pM1 h g (g * h) j| * |pQ g h (g * h) i j * ζ + …| * |ν'| ≤ …
  grw [abs_add_le, abs_add_le]
  --> ⊢ |pM0 g h (g * h) i j| * |ν| * |ν'| + |pM1 g h (g * h) i| * (|pQ g h (g * h) i j * ζ'| + |…|) * |ν| + |pM1 h g (g * h) j| * (|pQ g h (g * h) i j * ζ| + |…|) * |ν'| ≤ …
  simp only [abs_mul, abs_of_pos, abs_of_nonneg, Q, E, E', M, M', g2, h2]
  --> ⊢ |pM0 g h (g * h) i j| * |ν| * |ν'| + pM1 g h (g * h) i * (pQ g h (g * h) i j * |ζ'| + (1 - g ^ 2) * pE h (g * h) i * |m'| * |ν'|) * |ν| + pM1 h g (g * h) j * (pQ g h (g * h) i j * |ζ| + (1 - h ^ 2) * pE g (g * h) j * |m| * |ν|) * |ν'| ≤ …
  grw [hν, hν', hζ, hζ', S.abs_le, S'.abs_le]
  --> ⊢ |pM0 g h (g * h) i j| * v * v' + pM1 g h (g * h) i * (pQ g h (g * h) i j * (3 / 4 * v') + (1 - g ^ 2) * pE h (g * h) i * (1 / 4) * v') * v + pM1 h g (g * h) j * (pQ g h (g * h) i j * (3 / 4 * v) + (1 - h ^ 2) * pE g (g * h) j * (1 / 4) * v) * v' ≤ …
  linear_combination v * v' / 100 * b

end Phys
end MC.Outlier

end
end

section -- Outlier.Smooth


/-! Smooth families of demands, and their partial derivatives in logarithmic coordinates. -/

noncomputable section
namespace MC.Outlier
open Set Real Filter Topology
open scoped ContDiff

variable {E : Type} [NormedAddCommGroup E] [NormedSpace ℝ E]

theorem smooth_implicit [CompleteSpace E] (U : E → ℝ → ℝ) {φ : E → ℝ} (s : ContDiff ℝ ∞ fun q : E × ℝ => U q.1 (exp q.2))
    (m : ∀ p a b, 0 < a → a ≤ b → U p a ≤ U p b) (pos : ∀ p, 0 < φ p) (e : ∀ p, φ p * U p (φ p) = 1) :
    ContDiff ℝ ∞ φ := by
  refine contDiff_iff_contDiffAt.2 fun p => ?_
  --> p : E  ⊢ ContDiffAt ℝ ∞ φ p
  have c := (contDiff_snd.exp.mul s).contDiffAt (x := (p, log (φ p)))
  --> c : ContDiffAt ℝ ∞ (fun x => rexp x.2 * U x.1 (rexp x.2)) (p, log (φ p))
  have i := (hasDerivAt_const (log (φ p)) p).prodMk (hasDerivAt_id _)
  --> i : HasDerivAt (fun x => (p, id x)) (0, 1) (log (φ p))
  have d := (s.differentiable (by simp) _).hasFDerivAt.comp_hasDerivAt _ i
  --> d : HasDerivAt ((fun q => U q.1 (rexp q.2)) ∘ fun x => (p, id x)) ((fderiv ℝ (fun q => U q.1 (rexp q.2)) (p, id (log (φ p)))) (0, 1)) (log (φ p))
  have d0 := d.nonneg_of_monotone fun a b l => m p _ _ (exp_pos a) (exp_le_exp.2 l)
  --> d0 : 0 ≤ (fderiv ℝ (fun q => U q.1 (rexp q.2)) (p, id (log (φ p)))) (0, 1)
  have k := ((c.differentiableAt (by simp)).hasFDerivAt.comp_hasDerivAt _ i).unique ((hasDerivAt_exp _).mul d)
  --> k : (fderiv ℝ (fun x => rexp x.2 * U x.1 (rexp x.2)) (p, log (φ p))) (0, 1) = rexp (log (φ p)) * U (p, log (φ p)).1 (rexp (p, log (φ p)).2) + rexp (log (φ p)) * (fderiv ℝ (fun q => U q.1 (rexp q.2)) (p, id (log (φ p)))) (0, 1)
  simp only [id, exp_log (pos p), e] at k
  --> k : … = 1 + φ p * (fderiv ℝ (fun q => U q.1 (rexp q.2)) (p, log (φ p))) (0, 1)
  have p0 := pos p
  --> p0 : 0 < φ p
  have inv : (fderiv ℝ (fun q : E × ℝ => exp q.2 * U q.1 (exp q.2)) (p, log (φ p)) ∘L .inr ℝ E ℝ).IsInvertible :=
    ⟨.unitsEquivAut ℝ (.mk0 _ (k.trans_ne (by positivity))), by ext; /-> ⊢ ↑((ContinuousLinearEquiv.unitsEquivAut ℝ) (Units.mk0 ((fderiv ℝ (fun x => rexp x.2 * U x.1 (rexp x.2)) (p, log (φ p))) (0, 1)) ⋯)) 1 = (fderiv ℝ (fun q => rexp q.2 * U q.1 (rexp q.2)) (p, log (φ p)) ∘SL ContinuousLinearMap.inr ℝ E ℝ) 1 -/ simp⟩
  refine (c.contDiffAt_implicitFunction (by simp) inv).exp.congr_of_eventuallyEq ?_
  --> ⊢ φ =ᶠ[𝓝 (p, log (φ p)).1] fun x => rexp (c.implicitFunction ⋯ inv x)
  filter_upwards [c.eventually_apply_implicitFunction (by simp) inv] with q h
  --> q : E
  --> h : rexp (c.implicitFunction ⋯ inv q) * U q (rexp (c.implicitFunction ⋯ inv q)) = rexp (log (φ p)) * U p (rexp (log (φ p)))
  --> ⊢ φ q = rexp (c.implicitFunction ⋯ inv q)
  rw [exp_log (pos p), e] at h
  --> h : rexp (c.implicitFunction ⋯ inv q) * U q (rexp (c.implicitFunction ⋯ inv q)) = 1
  have u {a b} (ha : 0 < a) (hb : 0 < b) (h : a * U q a = 1) (h' : b * U q b = 1) : b ≤ a := by
    by_contra! l
    --> l : a < b  ⊢ False
    linarith [mul_lt_mul l (m q a b ha l.le) (pos_of_mul_pos_right (h ▸ one_pos) ha.le) hb.le]
  exact (u (exp_pos _) (pos q) h (e q)).antisymm (u (pos q) (exp_pos _) (e q) h)

structure Fam where
  K : ℝ → ℝ → ℝ
  nice : ∀ τ, Nice (K τ)
  pos : ∀ τ G, 0 < G → 0 < K τ G
  smooth : ContDiff ℝ ∞ fun p : ℝ × ℝ => K p.1 (exp p.2)

def pd (v : ℝ × ℝ) (f : ℝ × ℝ → ℝ) (p : ℝ × ℝ) : ℝ := fderiv ℝ f p v

section
variable {f : ℝ × ℝ → ℝ} (s : ContDiff ℝ ∞ f) {a b : ℝ → ℝ} {a' b' t : ℝ}
include s

theorem smooth_pd (v) : ContDiff ℝ ∞ (pd v f) := (s.fderiv_right le_rfl).clm_apply contDiff_const

theorem chain_pd (ha : HasDerivAt a a' t) (hb : HasDerivAt b b' t) :
    HasDerivAt (fun t => f (a t, b t)) (pd (1, 0) f (a t, b t) * a' + pd (0, 1) f (a t, b t) * b') t := by
  refine ((s.differentiable (by simp) _).hasFDerivAt.comp_hasDerivAt t (ha.prodMk hb)).congr_deriv ?_
  --> ⊢ (fderiv ℝ f (a t, b t)) (a', b') = pd (1, 0) f (a t, b t) * a' + pd (0, 1) f (a t, b t) * b'
  rw [show (a', b') = a' • ((1, 0) : ℝ × ℝ) + b' • (0, 1) by simp, map_add, map_smul, map_smul]
  --> ⊢ a' • (fderiv ℝ f (a t, b t)) (1, 0) + b' • (fderiv ℝ f (a t, b t)) (0, 1) = …
  simp [pd, mul_comm]

theorem pd_comm (u v p) : pd u (pd v f) p = pd v (pd u f) p := by
  have d := (s.fderiv_right (m := ∞) le_rfl).differentiable (by simp) p
  --> d : DifferentiableAt ℝ (fderiv ℝ f) p
  unfold pd
  --> ⊢ (fderiv ℝ (fun p => (fderiv ℝ f p) v) p) u = (fderiv ℝ (fun p => (fderiv ℝ f p) u) p) v
  simpa [fderiv_clm_apply d] using s.contDiffAt.isSymmSndFDerivAt (by simp; exact WithTop.coe_le_coe.2 le_top) u v

end

namespace Fam
variable (F : Fam) (τ x : ℝ)

def lg (p : ℝ × ℝ) : ℝ := log (F.K p.1 (exp p.2))
def j : ℝ := -pd (0, 1) F.lg (τ, x)
def m : ℝ := -pd (0, 1) (pd (0, 1) F.lg) (τ, x)
def ν : ℝ := pd (1, 0) F.lg (τ, x)
def ζ : ℝ := pd (0, 1) (pd (1, 0) F.lg) (τ, x)

theorem smooth_lg : ContDiff ℝ ∞ F.lg := F.smooth.log fun _ => (F.pos _ _ (exp_pos _)).ne'

@[fun_prop] theorem smooth_comp {a G : E → ℝ} (ha : ContDiff ℝ ∞ a) (hG : ContDiff ℝ ∞ G) (p : ∀ q, 0 < G q) :
    ContDiff ℝ ∞ fun q => F.K (a q) (G q) := by
  simpa [Function.comp_def, exp_log, p] using F.smooth.comp (ha.prodMk (hG.log fun q => (p q).ne'))

variable {a b : ℝ → ℝ} {a' b' t : ℝ}

theorem d_lg (ha : HasDerivAt a a' t) (hb : HasDerivAt b b' t) :
    HasDerivAt (fun t => log (F.K (a t) (exp (b t)))) (F.ν (a t) (b t) * a' - F.j (a t) (b t) * b') t :=
  (chain_pd F.smooth_lg ha hb).congr_deriv (by simp [ν, j])

theorem d_K (ha : HasDerivAt a a' t) (hb : HasDerivAt b b' t) : HasDerivAt (fun t => F.K (a t) (exp (b t)))
    (F.K (a t) (exp (b t)) * (F.ν (a t) (b t) * a' - F.j (a t) (b t) * b')) t := by
  simpa only [exp_log, F.pos, exp_pos] using (F.d_lg ha hb).exp

theorem d_j (ha : HasDerivAt a a' t) (hb : HasDerivAt b b' t) :
    HasDerivAt (fun t => F.j (a t) (b t)) (F.m (a t) (b t) * b' - F.ζ (a t) (b t) * a') t :=
  (chain_pd (smooth_pd F.smooth_lg _) ha hb).neg.congr_deriv (by rw [pd_comm F.smooth_lg, m, ζ]; /-> ⊢ -(pd (0, 1) (pd (1, 0) F.lg) (a t, b t) * a' + pd (0, 1) (pd (0, 1) F.lg) (a t, b t) * b') = -pd (0, 1) (pd (0, 1) F.lg) (a t, b t) * b' - pd (0, 1) (pd (1, 0) F.lg) (a t, b t) * a' -/ ring)

theorem d_ν (hb : HasDerivAt b b' t) : HasDerivAt (fun t => F.ν τ (b t)) (F.ζ τ (b t) * b') t :=
  (chain_pd (smooth_pd F.smooth_lg _) (hasDerivAt_const t τ) hb).congr_deriv (by simp [ζ])

variable {F τ x} {c d : ℝ}

theorem first_eq (h : ∀ (a b : ℝ → ℝ) (a' b' t : ℝ), HasDerivAt a a' t → HasDerivAt b b' t → a t = τ → b t = x →
    HasDerivAt (fun t => log (F.K (a t) (exp (b t)))) (c * a' - d * b') t) : F.ν τ x = c ∧ F.j τ x = d := by
  have k {a b a' b' t} ha hb e e' := (F.d_lg ha hb).unique (h a b a' b' t ha hb e e')
  --> k : ∀ {a b : ℝ → ℝ} {a' b' t : ℝ}, HasDerivAt a a' t → HasDerivAt b b' t → a t = τ → b t = x → F.ν (a t) (b t) * a' - F.j (a t) (b t) * b' = c * a' - d * b'
  exact ⟨by simpa using k (hasDerivAt_id τ) (hasDerivAt_const _ x) rfl rfl,
    by simpa using k (hasDerivAt_const _ τ) (hasDerivAt_id x) rfl rfl⟩

theorem m_eq (h : HasDerivAt (fun x => F.j τ x) c x) : F.m τ x = c := by
  simpa using (F.d_j (hasDerivAt_const x τ) (hasDerivAt_id x)).unique h

theorem ζ_eq (h : HasDerivAt (fun x => F.ν τ x) c x) : F.ζ τ x = c := by
  simpa using (F.d_ν τ (hasDerivAt_id x)).unique h

end Fam
end MC.Outlier

end
end

section -- Outlier.Edge



/-! The derivatives of `T K`. -/

noncomputable section
namespace MC.Outlier
open Set Real
open scoped ContDiff

syntax "outlier_ad" : tactic
macro_rules | `(tactic| outlier_ad) => `(tactic| with_reducible first
  | assumption | exact hasDerivAt_const _ _
  | (first | eapply HasDerivAt.fun_add | eapply HasDerivAt.fun_sub | eapply HasDerivAt.fun_mul | eapply HasDerivAt.fun_div
           | eapply HasDerivAt.fun_pow | eapply HasDerivAt.fun_neg | eapply HasDerivAt.log) <;> outlier_ad)

/-- Differentiates, using hypotheses, and leaves the equation between the two derivatives. -/
macro "outlier_diff" : tactic => `(tactic| (
  eapply HasDerivAt.congr_deriv
  outlier_ad
  try simp only [Nat.cast_ofNat, Nat.add_one_sub_one, pow_one, zero_mul, mul_zero, zero_add, add_zero, zero_sub, sub_zero]))

/-- One end of an edge, with demand `K` and inverse price `exp y`. -/
structure Side (K : ℝ → ℝ) (y g s : ℝ) : Prop where
  pos : 0 < g ∧ 0 < s ∧ 0 < 1 - g ^ 2 ∧ 0 < 1 - s
  exp_eq : exp y = g / (1 - s)
  K_eq : K (exp y) = kOf g s / g ^ 2

variable {a b y g s : ℝ → ℝ} {a' b' g' s' t G : ℝ}

theorem d_kOf (p : 0 < g t ∧ 0 < s t ∧ 0 < 1 - g t ^ 2 ∧ 0 < 1 - s t) (hg : HasDerivAt g g' t) (hs : HasDerivAt s s' t) :
    kOf (g t) (s t) ≠ 0 ∧ HasDerivAt (fun t => kOf (g t) (s t))
      (-kOf (g t) (s t) * (2 * g t * g' / (1 - g t ^ 2) + 2 * s' / ((1 - s t) * (1 + s t)))) t := by
  obtain ⟨_, _, _, _⟩ := p
  --> left✝² : 0 < g t;  left✝¹ : 0 < s t;  left✝ : 0 < 1 - g t ^ 2;  right✝ : 0 < 1 - s t
  have : 1 + s t ≠ 0 := by positivity
  unfold kOf
  --> ⊢ (1 - g t ^ 2) * (1 - s t) / (1 + s t) ≠ 0 ∧ HasDerivAt (fun t => (1 - g t ^ 2) * (1 - s t) / (1 + s t)) (-((1 - g t ^ 2) * (1 - s t) / (1 + s t)) * …) t
  refine ⟨by positivity, ?_⟩
  --> ⊢ HasDerivAt (fun t => (1 - g t ^ 2) * (1 - s t) / (1 + s t)) (-((1 - g t ^ 2) * (1 - s t) / (1 + s t)) * (2 * g t * g' / (1 - g t ^ 2) + 2 * s' / ((1 - s t) * (1 + s t)))) t
  outlier_diff
  --> ⊢ ((-(2 * g t * g') * (1 - s t) + (1 - g t ^ 2) * -s') * (1 + s t) - (1 - g t ^ 2) * (1 - s t) * s') / (1 + s t) ^ 2 = … * …
  field_simp
  --> ⊢ (-(2 * g t * g' * (1 - s t)) + -((1 - g t ^ 2) * s')) * (1 + s t) - (1 - s t) * (1 - g t ^ 2) * s' = -(2 * (g t * g' * (1 - s t) * (1 + s t) + (1 - g t ^ 2) * s'))
  ring

namespace Fam
variable (F : Fam) (τ x : ℝ)

theorem side (hG : 0 < G) :
    Side (F.K τ) (log (back (F.K τ) G)) (gain (F.K τ) G) (gain (F.K τ) G * G / (1 + gain (F.K τ) G * G)) := by
  have h := F.nice τ
  --> h : Nice (F.K τ)
  have g0 := h.gain_pos hG.le
  --> g0 : 0 < gain (F.K τ) G
  have e := h.T_eq hG.le
  --> e : T (F.K τ) G = (1 - gain (F.K τ) G ^ 2) / (1 + 2 * gain (F.K τ) G * G)
  refine ⟨⟨g0, by positivity, ?_, by field_simp; simp⟩, ?_, ?_⟩
  --> ⊢ 0 < 1 - gain (F.K τ) G ^ 2
  · linarith [h.gain_sq_add_T_le hG.le, (h.T_pos_iff hG.le).2 (F.pos τ 1 one_pos)]
  --> ⊢ rexp (log (back (F.K τ) G)) = gain (F.K τ) G / (1 - gain (F.K τ) G * G / (1 + gain (F.K τ) G * G))
  all_goals rw [exp_log (h.back_pos hG.le)]
  --> ⊢ back (F.K τ) G = gain (F.K τ) G / (1 - gain (F.K τ) G * G / (1 + gain (F.K τ) G * G))
  · rw [one_sub_div (by positivity), add_sub_cancel_right, back]
    --> ⊢ gain (F.K τ) G + gain (F.K τ) G ^ 2 * G = gain (F.K τ) G / (1 / (1 + gain (F.K τ) G * G))
    field_simp
  --> ⊢ F.K τ (back (F.K τ) G) = kOf (gain (F.K τ) G) (gain (F.K τ) G * G / (1 + gain (F.K τ) G * G)) / gain (F.K τ) G ^ 2
  · rw [eq_div_iff (by positivity), mul_comm, ← MC.T, e, kOf]
    --> ⊢ (1 - gain (F.K τ) G ^ 2) / (1 + 2 * gain (F.K τ) G * G) = (1 - gain (F.K τ) G ^ 2) * (1 - gain (F.K τ) G * G / (1 + gain (F.K τ) G * G)) / (1 + gain (F.K τ) G * G / (1 + gain (F.K τ) G * G))
    field_simp
    --> ⊢ (1 - gain (F.K τ) G ^ 2) * (1 + gain (F.K τ) G * G + gain (F.K τ) G * G) = (1 - gain (F.K τ) G ^ 2) * (1 + gain (F.K τ) G * 2 * G) * (1 + gain (F.K τ) G * G - gain (F.K τ) G * G)
    ring

theorem d_side (S : ∀ t, Side (F.K (a t)) (y t) (g t) (s t)) (ha : HasDerivAt a a' t) (hg : HasDerivAt g g' t)
    (hs : HasDerivAt s s' t) : HasDerivAt y (g' / g t + s' / (1 - s t)) t ∧
    (1 - s t ^ 2) * pD (g t) (F.j (a t) (y t)) * g' +
      g t * (1 - g t ^ 2) * ((1 - s t ^ 2) * F.ν (a t) (y t) * a' + pB (s t) (F.j (a t) (y t)) * s') = 0 := by
  obtain ⟨_, _⟩ := d_kOf (S t).1 hg hs
  --> left✝ : kOf (g t) (s t) ≠ 0
  --> right✝ : HasDerivAt (fun t => kOf (g t) (s t)) (-kOf (g t) (s t) * (2 * g t * g' / (1 - g t ^ 2) + 2 * s' / ((1 - s t) * (1 + s t)))) t
  obtain ⟨_, _, _, s1⟩ := (S t).1
  --> left✝² : 0 < g t;  left✝¹ : 0 < s t;  left✝ : 0 < 1 - g t ^ 2;  s1 : 0 < 1 - s t
  have := s1.ne'
  --> this : 1 - s t ≠ 0
  have : g t / (1 - s t) ≠ 0 := by positivity
  have : g t ^ 2 ≠ 0 := by positivity
  have : kOf (g t) (s t) / g t ^ 2 ≠ 0 := by positivity
  have hy : HasDerivAt y (g' / g t + s' / (1 - s t)) t := by
    rw [show y = fun t => log (g t / (1 - s t)) by simp [← (S _).2]]
    --> ⊢ HasDerivAt (fun t => log (g t / (1 - s t))) (g' / g t + s' / (1 - s t)) t
    outlier_diff
    --> ⊢ (g' * (1 - s t) - g t * -s') / (1 - s t) ^ 2 / (g t / (1 - s t)) = g' / g t + s' / (1 - s t)
    field_simp
    --> ⊢ g' * (1 - s t) - -(g t * s') = g' * (1 - s t) + g t * s'
    ring
  have e := (F.d_lg ha hy).unique (by simp only [(S _).3]; /-> ⊢ HasDerivAt (fun t => log (kOf (g t) (s t) / g t ^ 2)) ?m.354 t -/ outlier_ad)
  --> e : F.ν (a t) (y t) * a' - F.j (a t) (y t) * (g' / g t + s' / (1 - s t)) = (-kOf (g t) (s t) * (2 * g t * g' / (1 - g t ^ 2) + 2 * s' / ((1 - s t) * (1 + s t))) * g t ^ 2 - kOf (g t) (s t) * (↑2 * g t ^ (2 - 1) * g')) / (g t ^ 2) ^ 2 / (kOf (g t) (s t) / g t ^ 2)
  norm_num at e
  --> e : … = (-(kOf (g t) (s t) * … * g t ^ 2) - kOf (g t) (s t) * (2 * g t * g')) / (g t ^ 2) ^ 2 / (kOf (g t) (s t) / g t ^ 2)
  field_simp at e
  --> e : (F.ν (a t) (y t) * a' * g t * (1 - s t) - F.j (a t) (y t) * (g' * (1 - s t) + g t * s')) * (1 - g t ^ 2) * (1 + s t) = 2 * (-(g t * (g' * g t * (1 - s t) * (1 + s t) + s' * (1 - g t ^ 2))) - g' * (1 - s t) * (1 - g t ^ 2) * (1 + s t))
  exact ⟨hy, by rw [pD, pB]; /-> ⊢ (1 - s t ^ 2) * (2 - F.j (a t) (y t) * (1 - g t ^ 2)) * g' + g t * (1 - g t ^ 2) * (… + (2 - F.j (a t) (y t) * (1 + s t)) * s') = 0 -/ linear_combination e⟩

theorem j_le_one : F.j τ x ≤ 1 := by
  have := ((hasDerivAt_exp x).mul (F.d_K (hasDerivAt_const x τ) (hasDerivAt_id' x))).nonneg_of_monotone
    fun a b l => (F.nice τ).3 _ _ (exp_pos a).le (exp_le_exp.2 l)
  --> this : 0 ≤ rexp x * F.K τ (rexp x) + rexp x * (F.K τ (rexp x) * (F.ν τ x * 0 - F.j τ x * 1))
  exact le_of_mul_le_mul_left (by linarith) (mul_pos (exp_pos x) (F.pos τ _ (exp_pos x)))

def gn : ℝ := gain (F.K τ) (exp x)
def sn : ℝ := F.gn τ x * exp x / (1 + F.gn τ x * exp x)
def yn : ℝ := log (back (F.K τ) (exp x))

theorem side_n : Side (F.K τ) (F.yn τ x) (F.gn τ x) (F.sn τ x) := F.side τ (exp_pos x)

theorem exp_eq : exp x = F.sn τ x / F.gn τ x / (1 - F.sn τ x) := by
  have := (F.side_n τ x).1.1
  --> this : 0 < F.gn τ x
  rw [sn, one_sub_div (by positivity), add_sub_cancel_right]
  --> ⊢ rexp x = F.gn τ x * rexp x / (1 + F.gn τ x * rexp x) / F.gn τ x / (1 / (1 + F.gn τ x * rexp x))
  field_simp

theorem E_pos : 0 < pE (F.gn τ x) (F.sn τ x) (F.j τ (F.yn τ x)) := by
  obtain ⟨_, _, _, _⟩ := (F.side_n τ x).1
  --> left✝² : 0 < F.gn τ x;  left✝¹ : 0 < F.sn τ x;  left✝ : 0 < 1 - F.gn τ x ^ 2
  --> right✝ : 0 < 1 - F.sn τ x
  generalize F.gn τ x = g, F.sn τ x = s at *
  --> g s : ℝ;  left✝² : 0 < g;  left✝¹ : 0 < s;  left✝ : 0 < 1 - g ^ 2;  right✝ : 0 < 1 - s
  --> ⊢ 0 < pE g s (F.j τ (F.yn τ x))
  grw [pE, pD, pC, F.j_le_one]
  --> ⊢ 0 < (1 + s) ^ 2 * (2 - 1 * (1 - g ^ 2)) - s * (2 * (g ^ 2 + s))
  linarith [show 0 < 2 * (g ^ 2 + s) + (1 - g ^ 2) * (1 + s) * (1 - s) by positivity]

theorem smooth_gn : ContDiff ℝ ∞ fun p : ℝ × ℝ => F.gn p.1 p.2 := by
  refine smooth_implicit (fun p g => g * (1 + F.K p.1 (g + g ^ 2 * exp p.2) * (1 + 2 * g * exp p.2)))
    (by fun_prop (disch := intro; positivity)) (fun p a b ha l => ?_) (fun p => (F.side_n _ _).1.1)
    fun p => by rw [← mul_assoc, ← sq]; /-> p : ℝ × ℝ  ⊢ F.gn p.1 p.2 ^ 2 * (1 + F.K p.1 (F.gn p.1 p.2 + F.gn p.1 p.2 ^ 2 * rexp p.2) * (1 + 2 * F.gn p.1 p.2 * rexp p.2)) = 1 -/ exact ((F.nice _).isGain (exp_pos _).le).2
  --> p : ℝ × ℝ;  a b : ℝ;  ha : 0 < a;  l : a ≤ b
  --> ⊢ a * (1 + F.K p.1 (a + a ^ 2 * rexp p.2) * (1 + 2 * a * rexp p.2)) ≤ b * (1 + F.K p.1 (b + b ^ 2 * rexp p.2) * (1 + 2 * b * rexp p.2))
  have e {g} (K) (hg : 0 < g) :
      g * (1 + K * (1 + 2 * g * exp p.2)) = g + (g + g ^ 2 * exp p.2) * K * (1 + 1 / (1 + (g * exp p.2)⁻¹)) := by
    field_simp
    --> ⊢ (1 + K * (1 + g * 2 * rexp p.2)) * (g * rexp p.2 + 1) = g * rexp p.2 + 1 + K * (1 + g * rexp p.2) * (g * rexp p.2 + 1 + g * rexp p.2)
    ring
  have hb := ha.trans_le l
  --> hb : 0 < b
  have := F.pos p.1 (b + b ^ 2 * exp p.2) (by positivity)
  --> this : 0 < F.K p.1 (b + b ^ 2 * rexp p.2)
  grw [e _ ha, e _ hb, (F.nice _).3 _ (b + b ^ 2 * exp p.2) (by positivity) (show a + a ^ 2 * exp p.2 ≤ _ by gcongr), l]

protected def T : Fam where
  K τ := MC.T (F.K τ)
  nice τ := (F.nice τ).T
  pos τ G h := ((F.nice τ).T_pos_iff h.le).2 (F.pos τ 1 one_pos)
  smooth := (F.smooth_gn.pow 2).mul (F.smooth_comp contDiff_fst
    (F.smooth_gn.add ((F.smooth_gn.pow 2).mul contDiff_snd.exp)) fun _ => (F.nice _).back_pos (exp_pos _).le)

theorem T_K : F.T.K τ (exp x) = kOf (F.gn τ x) (F.sn τ x) := by
  have S := F.side_n τ x
  --> S : Side (F.K τ) (F.yn τ x) (F.gn τ x) (F.sn τ x)
  rw [← (eq_div_iff (pow_pos S.1.1 2).ne').1 S.3, yn, exp_log ((F.nice τ).back_pos (exp_pos x).le), mul_comm]
  --> ⊢ F.T.K τ (rexp x) = F.gn τ x ^ 2 * F.K τ (back (F.K τ) (rexp x))
  rfl

theorem d_n (ha : HasDerivAt a a' t) (hb : HasDerivAt b b' t) {g s j ν : ℝ} (eg : F.gn (a t) (b t) = g)
    (es : F.sn (a t) (b t) = s) (ej : F.j (a t) (F.yn (a t) (b t)) = j) (eν : F.ν (a t) (F.yn (a t) (b t)) = ν) :
    HasDerivAt (fun t => F.gn (a t) (b t)) (-(g * (1 - g ^ 2) * (s * pB s j * b' + (1 + s) * ν * a')) / pE g s j) t ∧
    HasDerivAt (fun t => F.sn (a t) (b t)) (s * (1 - s ^ 2) * (pD g j * b' - (1 - g ^ 2) * ν * a') / pE g s j) t ∧
    HasDerivAt (fun t => F.yn (a t) (b t)) ((s * pC g s * b' - (1 - g ^ 2) * (1 + s) ^ 2 * ν * a') / pE g s j) t := by
  obtain ⟨g', hg⟩ : ∃ g', HasDerivAt (fun t => F.gn (a t) (b t)) g' t := ⟨_, chain_pd F.smooth_gn ha hb⟩
  obtain ⟨g0, s0, -, s1⟩ := (F.side_n (a t) (b t)).1
  --> g0 : 0 < F.gn (a t) (b t);  s0 : 0 < F.sn (a t) (b t);  s1 : 0 < 1 - F.sn (a t) (b t)
  have E := F.E_pos (a t) (b t)
  --> E : 0 < pE (F.gn (a t) (b t)) (F.sn (a t) (b t)) (F.j (a t) (F.yn (a t) (b t)))
  obtain ⟨s', hs⟩ : ∃ s', HasDerivAt (fun t => F.sn (a t) (b t)) s' t :=
    ⟨_, (hg.fun_mul hb.exp).fun_div ((hg.fun_mul hb.exp).const_add 1) (by positivity)⟩
  obtain ⟨hy, e⟩ := F.d_side (fun t => F.side_n (a t) (b t)) ha hg hs
  --> hy : HasDerivAt (fun t => F.yn (a t) (b t)) (g' / F.gn (a t) (b t) + s' / (1 - F.sn (a t) (b t))) t
  --> e : (1 - F.sn (a t) (b t) ^ 2) * pD (F.gn (a t) (b t)) (F.j (a t) (F.yn (a t) (b t))) * g' + F.gn (a t) (b t) * (1 - F.gn (a t) (b t) ^ 2) * ((1 - F.sn (a t) (b t) ^ 2) * F.ν (a t) (F.yn (a t) (b t)) * a' + pB (F.sn (a t) (b t)) (F.j (a t) (F.yn (a t) (b t))) * s') = 0
  have k := (hs.fun_div hg g0.ne').fun_div (hs.const_sub 1) s1.ne'
  --> k : HasDerivAt (fun y => F.sn (a y) (b y) / F.gn (a y) (b y) / (1 - F.sn (a y) (b y))) (((s' * F.gn (a t) (b t) - F.sn (a t) (b t) * g') / F.gn (a t) (b t) ^ 2 * (1 - F.sn (a t) (b t)) - F.sn (a t) (b t) / F.gn (a t) (b t) * -s') / (1 - F.sn (a t) (b t)) ^ 2) t
  simp only [← exp_eq] at k
  --> k : HasDerivAt (fun y => rexp (b y)) … t
  replace k := k.unique hb.exp
  --> k : … / (1 - F.sn (a t) (b t)) ^ 2 = rexp (b t) * b'
  simp only [F.exp_eq (a t), eg, es, ej, eν] at k e hy g0 s0 s1 E
  --> k : ((s' * g - s * g') / g ^ 2 * (1 - s) - s / g * -s') / (1 - s) ^ 2 = s / g / (1 - s) * b'
  --> e : (1 - s ^ 2) * pD g j * g' + g * (1 - g ^ 2) * ((1 - s ^ 2) * ν * a' + pB s j * s') = 0
  --> hy : HasDerivAt (fun t => F.yn (a t) (b t)) (g' / g + s' / (1 - s)) t;  g0 : 0 < g;  s0 : 0 < s
  --> s1 : 0 < 1 - s;  E : 0 < pE g s j
  field_simp at k
  --> k : (s' * g - s * g') * (1 - s) - -(s' * g * s) = g * s * (1 - s) * b'
  have e1 : g' = -(g * (1 - g ^ 2) * (s * pB s j * b' + (1 + s) * ν * a')) / pE g s j := by
    refine mul_left_cancel₀ s1.ne' ?_
    --> ⊢ (1 - s) * g' = (1 - s) * (-(g * (1 - g ^ 2) * (s * pB s j * b' + (1 + s) * ν * a')) / pE g s j)
    rw [mul_div, eq_div_iff E.ne']
    --> ⊢ (1 - s) * g' * pE g s j = (1 - s) * -(g * (1 - g ^ 2) * (s * pB s j * b' + (1 + s) * ν * a'))
    simp only [pE, pD, pB, pC] at e ⊢
    --> e : (1 - s ^ 2) * (2 - j * (1 - g ^ 2)) * g' + g * (1 - g ^ 2) * ((1 - s ^ 2) * ν * a' + (2 - j * (1 + s)) * s') = 0
    --> ⊢ (1 - s) * g' * ((1 + s) ^ 2 * (2 - j * (1 - g ^ 2)) - s * (2 * (g ^ 2 + s))) = (1 - s) * -(g * (1 - g ^ 2) * (s * (2 - j * (1 + s)) * b' + (1 + s) * ν * a'))
    linear_combination e - (1 - g ^ 2) * (2 - j * (1 + s)) * k
  have e2 : s' = s * (1 - s) * (b' + g' / g) := by field_simp; /-> ⊢ s' * g = s * (1 - s) * (b' * g + g') -/ linarith
  refine ⟨e1 ▸ hg, hs.congr_deriv ?_, hy.congr_deriv ?_⟩ <;> rw [e2, e1] <;> field_simp <;>
    simp only [pE, pD, pB, pC] <;> ring

theorem T_first : F.T.ν τ x = pC (F.gn τ x) (F.sn τ x) / pE (F.gn τ x) (F.sn τ x) (F.j τ (F.yn τ x)) * F.ν τ (F.yn τ x) ∧
    F.T.j τ x = pJ (F.gn τ x) (F.sn τ x) (F.j τ (F.yn τ x)) / pE (F.gn τ x) (F.sn τ x) (F.j τ (F.yn τ x)) := by
  refine first_eq fun a b a' b' t ha hb e e' => ?_
  --> a b : ℝ → ℝ;  a' b' t : ℝ;  ha : HasDerivAt a a' t;  hb : HasDerivAt b b' t;  e : a t = τ
  --> e' : b t = x  ⊢ HasDerivAt (fun t => log (F.T.K (a t) (rexp (b t)))) (… * a' - … * b') t
  subst e e'
  --> ⊢ HasDerivAt … (pC (F.gn (a t) (b t)) (F.sn (a t) (b t)) / pE (F.gn (a t) (b t)) (F.sn (a t) (b t)) (F.j (a t) (F.yn (a t) (b t))) * F.ν (a t) (F.yn (a t) (b t)) * a' - pJ (F.gn (a t) (b t)) (F.sn (a t) (b t)) (F.j (a t) (F.yn (a t) (b t))) / pE (F.gn (a t) (b t)) (F.sn (a t) (b t)) (F.j (a t) (F.yn (a t) (b t))) * b') t
  obtain ⟨hg, hs, -⟩ := F.d_n ha hb rfl rfl rfl rfl
  --> hg : HasDerivAt (fun t => F.gn (a t) (b t)) (-(F.gn (a t) (b t) * (1 - F.gn (a t) (b t) ^ 2) * (F.sn (a t) (b t) * pB (F.sn (a t) (b t)) (F.j (a t) (F.yn (a t) (b t))) * b' + (1 + F.sn (a t) (b t)) * F.ν (a t) (F.yn (a t) (b t)) * a')) / pE (F.gn (a t) (b t)) (F.sn (a t) (b t)) (F.j (a t) (F.yn (a t) (b t)))) t
  --> hs : HasDerivAt (fun t => F.sn (a t) (b t)) (F.sn (a t) (b t) * (1 - F.sn (a t) (b t) ^ 2) * (pD (F.gn (a t) (b t)) (F.j (a t) (F.yn (a t) (b t))) * b' - (1 - F.gn (a t) (b t) ^ 2) * F.ν (a t) (F.yn (a t) (b t)) * a') / pE (F.gn (a t) (b t)) (F.sn (a t) (b t)) (F.j (a t) (F.yn (a t) (b t)))) t
  obtain ⟨k0, hk⟩ := d_kOf (by exact (F.side_n _ _).1) hg hs
  --> k0 : kOf (F.gn (a t) (b t)) (F.sn (a t) (b t)) ≠ 0
  obtain ⟨_, _, _, _⟩ := (F.side_n (a t) (b t)).1
  --> left✝² : 0 < F.gn (a t) (b t);  left✝¹ : 0 < F.sn (a t) (b t);  left✝ : 0 < 1 - F.gn (a t) (b t) ^ 2
  --> right✝ : 0 < 1 - F.sn (a t) (b t)
  simp only [T_K]
  --> ⊢ HasDerivAt (fun t => log (kOf (F.gn (a t) (b t)) (F.sn (a t) (b t)))) … t
  refine (hk.log k0).congr_deriv ?_
  field_simp
  simp only [pJ, pD, pB, pC]
  ring

theorem T_second {g s y : ℝ} (eg : F.gn τ x = g) (es : F.sn τ x = s) (ey : F.yn τ x = y) :
    F.T.ζ τ x = pCx g s (F.j τ y) (4 * F.m τ y) / (4 * pE g s (F.j τ y) ^ 3) * F.ν τ y +
      s * (pC g s / pE g s (F.j τ y)) ^ 2 * F.ζ τ y ∧
    F.T.m τ x = pJx g s (F.j τ y) (4 * F.m τ y) / (4 * pE g s (F.j τ y) ^ 3) := by
  obtain ⟨hg, hs, hy⟩ := F.d_n (hasDerivAt_const x τ) (hasDerivAt_id' x) eg es rfl rfl
  --> hg : HasDerivAt (fun t => F.gn τ t) (-(g * (1 - g ^ 2) * (s * pB s (F.j τ (F.yn τ x)) * 1 + (1 + s) * F.ν τ (F.yn τ x) * 0)) / pE g s (F.j τ (F.yn τ x))) x
  --> hs : HasDerivAt (fun t => F.sn τ t) (s * (1 - s ^ 2) * (pD g (F.j τ (F.yn τ x)) * 1 - (1 - g ^ 2) * F.ν τ (F.yn τ x) * 0) / pE g s (F.j τ (F.yn τ x))) x
  --> hy : HasDerivAt (fun t => F.yn τ t) ((s * pC g s * 1 - (1 - g ^ 2) * (1 + s) ^ 2 * F.ν τ (F.yn τ x) * 0) / pE g s (F.j τ (F.yn τ x))) x
  have hj := F.d_j (hasDerivAt_const x τ) hy
  --> hj : HasDerivAt (fun t => F.j τ (F.yn τ t)) (F.m τ (F.yn τ x) * ((s * pC g s * 1 - (1 - g ^ 2) * (1 + s) ^ 2 * F.ν τ (F.yn τ x) * 0) / pE g s (F.j τ (F.yn τ x))) - F.ζ τ (F.yn τ x) * 0) x
  have hν := F.d_ν τ hy
  --> hν : HasDerivAt (fun t => F.ν τ (F.yn τ t)) (F.ζ τ (F.yn τ x) * ((s * pC g s * 1 - (1 - g ^ 2) * (1 + s) ^ 2 * F.ν τ (F.yn τ x) * 0) / pE g s (F.j τ (F.yn τ x)))) x
  have E := (F.E_pos τ x).ne'
  --> E : pE (F.gn τ x) (F.sn τ x) (F.j τ (F.yn τ x)) ≠ 0
  have E' : pE g s (F.j τ y) ≠ 0 := by rwa [eg, es, ey] at E
  have hE : HasDerivAt (fun x => pE (F.gn τ x) (F.sn τ x) (F.j τ (F.yn τ x)))
      ((dE g s (F.j τ y) - s * pC g s * (1 + s) ^ 2 * (1 - g ^ 2) * F.m τ y) / pE g s (F.j τ y)) x := by
    conv => arg 1; unfold pE pD pC
    --> ⊢ HasDerivAt (fun x => (1 + F.sn τ x) ^ 2 * (2 - F.j τ (F.yn τ x) * (1 - F.gn τ x ^ 2)) - F.sn τ x * (2 * (F.gn τ x ^ 2 + F.sn τ x))) … x
    outlier_diff
    rw [eg, es, ey, dE, dC, dG, dS, pD, pC]
    ring
  refine ⟨ζ_eq ?_, m_eq ?_⟩
  --> ⊢ HasDerivAt (fun x => F.T.ν τ x) (… + …) x
  all_goals
    simp only [T_first, pJ, pC, pB]
    outlier_diff
    simp only [eg, es, ey, pCx, pJx, pJ, dJ, dC, dG, dS, pC, pB]
    field_simp
  · ring
  · rw [pE, pC, pD]
    ring

end Fam
end MC.Outlier

end
end

section -- Outlier.Add


/-! Admissible demands, lower envelopes, and the contraction of `K ↦ C + T K`. -/

noncomputable section
namespace MC.Outlier
open Set Real
open scoped ContDiff

/-- Every path has this speed profile. -/
def bump : ℝ → ℝ := deriv smoothTransition

theorem d_bump (τ) : HasDerivAt smoothTransition (bump τ) τ :=
  ((smoothTransition.contDiff (n := 1)).differentiable one_ne_zero τ).hasDerivAt

theorem bump_nonneg (τ) : 0 ≤ bump τ := smoothTransition.monotone.deriv_nonneg

theorem abs_sub_le_of_bump {f : ℝ → ℝ} {d : ℝ} (h : ∀ τ, ∃ f', HasDerivAt f f' τ ∧ |f'| ≤ d * bump τ) :
    |f 0 - f 1| ≤ d := by
  choose f' h l using h
  --> f' : ℝ → ℝ;  h : ∀ (τ : ℝ), HasDerivAt f (f' τ) τ;  l : ∀ (τ : ℝ), |f' τ| ≤ d * bump τ
  simpa using image_norm_le_of_norm_deriv_right_le_deriv_boundary (a := 0) (b := 1)
    (fun τ _ => ((h τ).const_sub (f 0)).continuousAt.continuousWithinAt)
    (fun τ _ => ((h τ).const_sub (f 0)).hasDerivWithinAt) (by simp) (fun τ => (d_bump τ).const_mul d)
    (by simp [l]) ⟨zero_le_one, le_rfl⟩

/-- The physical range. -/
def Ph (K : ℝ → ℝ) (x : ℝ) : Prop := exp x ^ 2 * K (exp x) ≤ 1

def Lo (K : ℝ → ℝ) (κ : ℝ) : Prop := ∀ x, Ph K x → κ ≤ (1 + 11 / 20 * exp x) * K (exp x)

variable {K K' : ℝ → ℝ} {κ κ' d τ x : ℝ}

theorem Ph.of_add (h : Ph (K + K') x) (n : Nice K) (n' : Nice K') : Ph K x ∧ Ph K' x := by
  constructor <;> refine le_trans ?_ h <;> gcongr <;> simp [n.1, n'.1, exp_nonneg]

theorem Lo.add (h : Lo K κ) (h' : Lo K' κ') (n : Nice K) (n' : Nice K') : Lo (K + K') (κ + κ') := fun x p =>
  (add_le_add (h x (p.of_add n n').1) (h' x (p.of_add n n').2)).trans_eq (mul_add _ _ _).symm

theorem Lo.mono (h : Lo K κ) (l : κ' ≤ κ) : Lo K κ' := fun x p => l.trans (h x p)

theorem lo_zero (n : Nice K) : Lo K 0 := fun x _ => mul_nonneg (by positivity) (n.1 _ (exp_nonneg x))

namespace Fam
variable (C F : Fam)

def Speed (d : ℝ) : Prop := ∀ τ x, Ph (F.K τ) x →
  Shape (F.j τ x) (F.m τ x) ∧ |F.ν τ x| ≤ d * bump τ ∧ |F.ζ τ x| ≤ 3 / 4 * (d * bump τ)

/-- A constant family of admissible shape. -/
def Still : Prop := (∀ τ, F.K τ = F.K 0) ∧ ∀ τ x, x ≤ 0 ∨ Ph (F.K τ) x → Shape (F.j τ x) (F.m τ x)

def add : Fam where
  K τ := C.K τ + F.K τ
  nice τ := (C.nice τ).add (F.nice τ)
  pos τ G h := add_pos (C.pos τ G h) (F.pos τ G h)
  smooth := C.smooth.add F.smooth

def frac (τ x : ℝ) : ℝ := F.K τ (exp x) / (C.K τ (exp x) + F.K τ (exp x))

theorem frac_mem (τ x) : C.frac F τ x ∈ Icc 0 1 := by
  have := C.pos τ _ (exp_pos x)
  --> this : 0 < C.K τ (rexp x)
  have := F.pos τ _ (exp_pos x)
  --> this : 0 < F.K τ (rexp x)
  exact unitInterval.div_mem (by positivity) (by positivity) (by linarith)

theorem add_first : (C.add F).ν τ x = (1 - C.frac F τ x) * C.ν τ x + C.frac F τ x * F.ν τ x ∧
    (C.add F).j τ x = (1 - C.frac F τ x) * C.j τ x + C.frac F τ x * F.j τ x := by
  refine first_eq fun a b a' b' t ha hb e e' => ?_
  --> a b : ℝ → ℝ;  a' b' t : ℝ;  ha : HasDerivAt a a' t;  hb : HasDerivAt b b' t;  e : a t = τ
  --> e' : b t = x
  --> ⊢ HasDerivAt (fun t => log ((C.add F).K (a t) (rexp (b t)))) (((1 - C.frac F τ x) * C.ν τ x + C.frac F τ x * F.ν τ x) * a' - ((1 - C.frac F τ x) * C.j τ x + C.frac F τ x * F.j τ x) * b') t
  have p := add_pos (C.pos τ _ (exp_pos x)) (F.pos τ _ (exp_pos x))
  --> p : 0 < C.K τ (rexp x) + F.K τ (rexp x)
  subst e e'
  --> p : 0 < C.K (a t) (rexp (b t)) + F.K (a t) (rexp (b t))
  --> ⊢ HasDerivAt … (((1 - C.frac F (a t) (b t)) * C.ν (a t) (b t) + C.frac F (a t) (b t) * F.ν (a t) (b t)) * a' - ((1 - C.frac F (a t) (b t)) * C.j (a t) (b t) + C.frac F (a t) (b t) * F.j (a t) (b t)) * b') t
  refine (((C.d_K ha hb).fun_add (F.d_K ha hb)).log p.ne').congr_deriv ?_
  --> ⊢ (C.K (a t) (rexp (b t)) * (C.ν (a t) (b t) * a' - C.j (a t) (b t) * b') + F.K (a t) (rexp (b t)) * (F.ν (a t) (b t) * a' - F.j (a t) (b t) * b')) / (C.K (a t) (rexp (b t)) + F.K (a t) (rexp (b t))) = … - …
  rw [frac]
  --> ⊢ … = ((1 - F.K (a t) (rexp (b t)) / (C.K (a t) (rexp (b t)) + F.K (a t) (rexp (b t)))) * C.ν (a t) (b t) + F.K (a t) (rexp (b t)) / (C.K (a t) (rexp (b t)) + F.K (a t) (rexp (b t))) * F.ν (a t) (b t)) * a' - ((1 - F.K (a t) (rexp (b t)) / (C.K (a t) (rexp (b t)) + F.K (a t) (rexp (b t)))) * C.j (a t) (b t) + F.K (a t) (rexp (b t)) / (C.K (a t) (rexp (b t)) + F.K (a t) (rexp (b t))) * F.j (a t) (b t)) * b'
  field_simp
  --> ⊢ … + F.K (a t) (rexp (b t)) * (a' * F.ν (a t) (b t) - b' * F.j (a t) (b t)) = a' * (C.ν (a t) (b t) * (C.K (a t) (rexp (b t)) + F.K (a t) (rexp (b t)) - F.K (a t) (rexp (b t))) + F.K (a t) (rexp (b t)) * F.ν (a t) (b t)) - b' * (C.j (a t) (b t) * (C.K (a t) (rexp (b t)) + F.K (a t) (rexp (b t)) - F.K (a t) (rexp (b t))) + F.K (a t) (rexp (b t)) * F.j (a t) (b t))
  ring

theorem add_second {p} (e : C.frac F τ x = p) : (C.add F).ζ τ x =
      (1 - p) * C.ζ τ x + p * F.ζ τ x + p * (1 - p) * (C.j τ x - F.j τ x) * (F.ν τ x - C.ν τ x) ∧
    (C.add F).m τ x = (1 - p) * C.m τ x + p * F.m τ x - 1 * (p * (1 - p) * (C.j τ x - F.j τ x) ^ 2) := by
  have a := hasDerivAt_const x τ
  --> a : HasDerivAt (fun x => τ) 0 x
  have b := hasDerivAt_id' x
  --> b : HasDerivAt (fun x => x) 1 x
  have : HasDerivAt (fun x => C.frac F τ x) (p * (1 - p) * (C.j τ x - F.j τ x)) x := by
    have p := add_pos (C.pos τ _ (exp_pos x)) (F.pos τ _ (exp_pos x))
    --> e : C.frac F τ x = p✝;  p : 0 < C.K τ (rexp x) + F.K τ (rexp x)
    --> ⊢ HasDerivAt (fun x => C.frac F τ x) (p✝ * (1 - p✝) * (C.j τ x - F.j τ x)) x
    refine ((F.d_K a b).fun_div ((C.d_K a b).fun_add (F.d_K a b)) p.ne').congr_deriv ?_
    --> ⊢ (F.K τ (rexp x) * (F.ν τ x * 0 - F.j τ x * 1) * (C.K τ (rexp x) + F.K τ (rexp x)) - F.K τ (rexp x) * (C.K τ (rexp x) * (C.ν τ x * 0 - C.j τ x * 1) + F.K τ (rexp x) * (F.ν τ x * 0 - F.j τ x * 1))) / (C.K τ (rexp x) + F.K τ (rexp x)) ^ 2 = p✝ * (1 - p✝) * (C.j τ x - F.j τ x)
    rw [← e, frac]
    --> ⊢ … = F.K τ (rexp x) / (C.K τ (rexp x) + F.K τ (rexp x)) * (1 - F.K τ (rexp x) / (C.K τ (rexp x) + F.K τ (rexp x))) * (C.j τ x - F.j τ x)
    field_simp
    --> ⊢ F.K τ (rexp x) * ((F.ν τ x * 0 - F.j τ x) * (C.K τ (rexp x) + F.K τ (rexp x)) - (C.K τ (rexp x) * (0 * C.ν τ x - C.j τ x) + F.K τ (rexp x) * (F.ν τ x * 0 - F.j τ x))) = F.K τ (rexp x) * (C.K τ (rexp x) + F.K τ (rexp x) - F.K τ (rexp x)) * (C.j τ x - F.j τ x)
    ring
  obtain ⟨⟨_, _⟩, _, _⟩ := And.intro (And.intro (C.d_j a b) (F.d_j a b)) (And.intro (C.d_ν τ b) (F.d_ν τ b))
  --> left✝¹ : HasDerivAt (fun t => C.j τ t) (C.m τ x * 1 - C.ζ τ x * 0) x
  --> right✝¹ : HasDerivAt (fun t => F.j τ t) (F.m τ x * 1 - F.ζ τ x * 0) x
  --> left✝ : HasDerivAt (fun t => C.ν τ t) (C.ζ τ x * 1) x
  --> right✝ : HasDerivAt (fun t => F.ν τ t) (F.ζ τ x * 1) x
  refine ⟨ζ_eq ?_, m_eq ?_⟩ <;> simp only [add_first] <;> outlier_diff <;> rw [e] <;> ring

variable {C F}

theorem add_shape (h : Shape (C.j τ x) (C.m τ x)) (h' : Shape (F.j τ x) (F.m τ x)) :
    Shape ((C.add F).j τ x) ((C.add F).m τ x) := by
  rw [(C.add_first F).2, (C.add_second F rfl).2]
  --> ⊢ Shape ((1 - C.frac F τ x) * C.j τ x + C.frac F τ x * F.j τ x) ((1 - C.frac F τ x) * C.m τ x + C.frac F τ x * F.m τ x - 1 * (C.frac F τ x * (1 - C.frac F τ x) * (C.j τ x - F.j τ x) ^ 2))
  exact h.mix h' (C.frac_mem F τ x) (by simp)

theorem T_phys (p : Ph (F.T.K τ) x) : ∃ g h, Phys g h ∧ F.gn τ x = g ∧ F.sn τ x = g * h ∧
    exp x = h / (1 - g * h) ∧ F.T.K τ (exp x) = kOf g (g * h) ∧ Ph (F.K τ) (F.yn τ x) := by
  obtain ⟨⟨g0, s0, g1, s1⟩, e, e'⟩ := F.side_n τ x
  --> e : rexp (F.yn τ x) = F.gn τ x / (1 - F.sn τ x)
  --> e' : F.K τ (rexp (F.yn τ x)) = kOf (F.gn τ x) (F.sn τ x) / F.gn τ x ^ 2;  g0 : 0 < F.gn τ x
  --> s0 : 0 < F.sn τ x;  g1 : 0 < 1 - F.gn τ x ^ 2;  s1 : 0 < 1 - F.sn τ x
  rw [Ph, T_K, F.exp_eq τ x, kOf] at p
  --> p : (F.sn τ x / F.gn τ x / (1 - F.sn τ x)) ^ 2 * ((1 - F.gn τ x ^ 2) * (1 - F.sn τ x) / (1 + F.sn τ x)) ≤ 1
  rw [Ph, e', e, T_K, F.exp_eq τ x]
  --> ⊢ ∃ g h, Phys g h ∧ F.gn τ x = g ∧ F.sn τ x = g * h ∧ F.sn τ x / F.gn τ x / (1 - F.sn τ x) = h / (1 - g * h) ∧ kOf (F.gn τ x) (F.sn τ x) = kOf g (g * h) ∧ (F.gn τ x / (1 - F.sn τ x)) ^ 2 * (kOf (F.gn τ x) (F.sn τ x) / F.gn τ x ^ 2) ≤ 1
  generalize F.gn τ x = g, F.sn τ x = s at *
  --> g s : ℝ;  p : (s / g / (1 - s)) ^ 2 * ((1 - g ^ 2) * (1 - s) / (1 + s)) ≤ 1
  --> e : rexp (F.yn τ x) = g / (1 - s);  e' : F.K τ (rexp (F.yn τ x)) = kOf g s / g ^ 2;  g0 : 0 < g
  --> s0 : 0 < s;  g1 : 0 < 1 - g ^ 2;  s1 : 0 < 1 - s
  --> ⊢ ∃ g_1 h, Phys g_1 h ∧ g = g_1 ∧ s = g_1 * h ∧ s / g / (1 - s) = h / (1 - g_1 * h) ∧ kOf g s = kOf g_1 (g_1 * h) ∧ (g / (1 - s)) ^ 2 * (kOf g s / g ^ 2) ≤ 1
  field_simp at p
  --> p : s ^ 2 * (1 - g ^ 2) ≤ g ^ 2 * (1 - s) * (1 + s)
  have l : s ≤ g := le_of_sq_le_sq (by linarith) g0.le
  refine ⟨g, s / g, ⟨g0, by nlinarith only [g1], by positivity, (div_le_one g0).2 l⟩, ?_⟩
  --> ⊢ g = g ∧ s = g * (s / g) ∧ s / g / (1 - s) = s / g / (1 - g * (s / g)) ∧ kOf g s = kOf g (g * (s / g)) ∧ …
  simp only [mul_div_cancel₀ _ g0.ne', true_and, kOf]
  --> ⊢ (g / (1 - s)) ^ 2 * ((1 - g ^ 2) * (1 - s) / (1 + s) / g ^ 2) ≤ 1
  field_simp
  --> ⊢ 1 - g ^ 2 ≤ (1 - s) * (1 + s)
  linarith

theorem T_shape (h : ∀ y, Ph (F.K τ) y → Shape (F.j τ y) (F.m τ y)) (p : Ph (F.T.K τ) x) :
    Shape (F.T.j τ x) (F.T.m τ x) := by
  obtain ⟨g, _, P, eg, es, -, -, p⟩ := T_phys p
  --> g : ℝ;  P : Phys g w✝;  eg : F.gn τ x = g;  es : F.sn τ x = g * w✝;  p : Ph (F.K τ) (F.yn τ x)
  rw [(F.T_first τ x).2, (F.T_second τ x eg es rfl).2, eg, es]
  --> ⊢ Shape (pJ g (g * w✝) (F.j τ (F.yn τ x)) / pE g (g * w✝) (F.j τ (F.yn τ x))) (pJx g (g * w✝) (F.j τ (F.yn τ x)) (4 * F.m τ (F.yn τ x)) / (4 * pE g (g * w✝) (F.j τ (F.yn τ x)) ^ 3))
  exact P.shape (h _ p)

theorem T_lo (H : Lo (F.K τ) κ) (hκ : 0 ≤ κ) (l : κ' * (9 * κ + 14) ≤ 9 * κ) : Lo (F.T.K τ) κ' := fun x p => by
  --> ⊢ κ' ≤ (1 + 11 / 20 * rexp x) * F.T.K τ (rexp x)
  obtain ⟨g, h, P, eg, es, ex, ek, p⟩ := T_phys p
  --> g h : ℝ;  P : Phys g h;  eg : F.gn τ x = g;  es : F.sn τ x = g * h;  ex : rexp x = h / (1 - g * h)
  --> ek : F.T.K τ (rexp x) = kOf g (g * h);  p : Ph (F.K τ) (F.yn τ x)
  obtain ⟨_, _, _, _, _, _⟩ := P.pos
  --> left✝⁴ : 0 < g;  left✝³ : 0 < h;  left✝² : 0 < 1 - g ^ 2;  left✝¹ : 0 ≤ 1 - h ^ 2
  --> left✝ : 0 < 1 - g * h;  right✝ : 0 < pC g (g * h)
  have k := H _ p
  --> k : κ ≤ (1 + 11 / 20 * rexp (F.yn τ x)) * F.K τ (rexp (F.yn τ x))
  rw [(F.side_n τ x).3, (F.side_n τ x).2, eg, es] at k
  --> k : κ ≤ (1 + 11 / 20 * (g / (1 - g * h))) * (kOf g (g * h) / g ^ 2)
  have : κ' ≤ 1 - 14 / (9 * κ + 14) := by field_simp; /-> ⊢ κ' * (9 * κ + 14) ≤ 9 * κ + 14 - 14 -/ linarith
  grw [this, k, ek, ex, kOf]
  --> ⊢ 1 - 14 / (9 * ((1 + 11 / 20 * (g / (1 - g * h))) * ((1 - g ^ 2) * (1 - g * h) / (1 + g * h) / g ^ 2)) + 14) ≤ (1 + 11 / 20 * (h / (1 - g * h))) * ((1 - g ^ 2) * (1 - g * h) / (1 + g * h))
  have b := bern_env P.gI P.hI
  --> b : 0 ≤ pH g h * (9 * ((1 - g ^ 2) * (20 * (1 - g * h) + 11 * g)) + 280 * g ^ 2 * (1 + g * h)) - 180 * (1 + g * h) * ((1 - g ^ 2) * (20 * (1 - g * h) + 11 * g))
  rw [pH] at b
  --> b : 0 ≤ (1 - g ^ 2) * (20 * (1 - g * h) + 11 * h) * … - …
  field_simp
  --> ⊢ 20 * (1 + g * h) * (9 * (20 * (1 - g * h) + 11 * g) * (1 - g ^ 2) + 14 * 20 * g ^ 2 * (1 + g * h) - 14 * 20 * g ^ 2 * (1 + g * h)) ≤ (1 - g ^ 2) * (9 * (20 * (1 - g * h) + 11 * g) * (1 - g ^ 2) + 14 * 20 * g ^ 2 * (1 + g * h)) * (20 * (1 - g * h) + 11 * h)
  linear_combination b

theorem Still.ν (h : C.Still) : C.ν τ x = 0 := by
  simpa using (C.d_lg (hasDerivAt_id τ) (hasDerivAt_const τ x)).unique (by simp only [h.1]; /-> ⊢ HasDerivAt (fun t => log (C.K 0 (rexp x))) 0 τ -/ exact hasDerivAt_const _ _)

theorem Still.ζ (h : C.Still) : C.ζ τ x = 0 := ζ_eq (by simp only [h.ν]; /-> ⊢ HasDerivAt (fun x => 0) 0 x -/ exact hasDerivAt_const _ _)

theorem Still.speed (h : C.Still) (hd : 0 ≤ d) : C.Speed d := fun τ x p =>
  ⟨h.2 τ x (.inr p), by simpa [h.ν, h.ζ] using mul_nonneg hd (bump_nonneg τ)⟩

theorem Still.add (h : C.Still) (h' : F.Still) : (C.add F).Still :=
  ⟨fun τ => congrArg₂ (· + ·) (h.1 τ) (h'.1 τ), fun τ x p => add_shape
    (h.2 τ x (p.imp_right fun p => (p.of_add (C.nice τ) (F.nice τ)).1))
    (h'.2 τ x (p.imp_right fun p => (p.of_add (C.nice τ) (F.nice τ)).2))⟩

protected theorem Still.T (h : F.Still) : F.T.Still :=
  ⟨fun τ => congrArg MC.T (h.1 τ), fun τ x p => T_shape (fun y p => h.2 τ y (.inr p)) (p.elim (fun l =>
    mul_le_one₀ (by simpa) (F.T.pos τ _ (exp_pos x)).le ((F.nice τ).T_lt_one (exp_nonneg x)).le) id)⟩

theorem Speed.step (H : F.Speed d) (hC : C.Still) (lo : Lo (C.K 0) κ) (hκ : 0 ≤ κ) : (C.add F.T).Speed (ell κ * d) ∧
    ∀ τ x, Ph ((C.add F.T).K τ) x → alpha ((C.add F.T).K τ (exp x)) * |(C.add F.T).ν τ x| ≤ fir κ * d * bump τ := by
  simp only [Speed, ← forall_and]
  --> ⊢ ∀ (x x_1 : ℝ), Ph ((C.add F.T).K x) x_1 → (Shape ((C.add F.T).j x x_1) ((C.add F.T).m x x_1) ∧ |(C.add F.T).ν x x_1| ≤ ell κ * d * bump x ∧ |(C.add F.T).ζ x x_1| ≤ 3 / 4 * (ell κ * d * bump x)) ∧ alpha ((C.add F.T).K x (rexp x_1)) * |(C.add F.T).ν x x_1| ≤ fir κ * d * bump x
  intro τ x p
  --> τ x : ℝ;  p : Ph ((C.add F.T).K τ) x
  --> ⊢ (Shape ((C.add F.T).j τ x) ((C.add F.T).m τ x) ∧ |(C.add F.T).ν τ x| ≤ ell κ * d * bump τ ∧ |(C.add F.T).ζ τ x| ≤ 3 / 4 * (ell κ * d * bump τ)) ∧ alpha ((C.add F.T).K τ (rexp x)) * |(C.add F.T).ν τ x| ≤ fir κ * d * bump τ
  obtain ⟨pC, pT⟩ := p.of_add (C.nice τ) (F.T.nice τ)
  --> pC : Ph (C.K τ) x;  pT : Ph (F.T.K τ) x
  obtain ⟨g, h, P, eg, es, ex, ek, p⟩ := T_phys pT
  --> g h : ℝ;  P : Phys g h;  eg : F.gn τ x = g;  es : F.sn τ x = g * h;  ex : rexp x = h / (1 - g * h)
  --> ek : F.T.K τ (rexp x) = kOf g (g * h);  p : Ph (F.K τ) (F.yn τ x)
  obtain ⟨S, hν, hζ⟩ := H τ _ p
  --> S : Shape (F.j τ (F.yn τ x)) (F.m τ (F.yn τ x));  hν : |F.ν τ (F.yn τ x)| ≤ d * bump τ
  --> hζ : |F.ζ τ (F.yn τ x)| ≤ 3 / 4 * (d * bump τ)
  have SC := hC.2 τ x (.inr pC)
  --> SC : Shape (C.j τ x) (C.m τ x)
  obtain ⟨c0, b0, b1, b2⟩ := P.bounds (K := C.K τ (exp x)) (p := C.frac F.T τ x) S hκ
    (by rw [← ex]; exact (hC.1 τ ▸ lo) x pC) SC.1 (by rw [frac, ek]) rfl
  --> c0 : 0 ≤ Outlier.pC g (g * h) / pE g (g * h) (F.j τ (F.yn τ x))
  --> b0 : C.frac F.T τ x * (Outlier.pC g (g * h) / pE g (g * h) (F.j τ (F.yn τ x))) ≤ ell κ
  --> b1 : alpha (C.K τ (rexp x) + kOf g (g * h)) * (C.frac F.T τ x * (Outlier.pC g (g * h) / pE g (g * h) (F.j τ (F.yn τ x)))) ≤ fir κ
  --> b2 : C.frac F.T τ x * (|pCx g (g * h) (F.j τ (F.yn τ x)) (4 * F.m τ (F.yn τ x)) / (4 * pE g (g * h) (F.j τ (F.yn τ x)) ^ 3) + (1 - C.frac F.T τ x) * (C.j τ x - pJ g (g * h) (F.j τ (F.yn τ x)) / pE g (g * h) (F.j τ (F.yn τ x))) * (Outlier.pC g (g * h) / pE g (g * h) (F.j τ (F.yn τ x)))| + 3 / 4 * (g * h * (Outlier.pC g (g * h) / pE g (g * h) (F.j τ (F.yn τ x))) ^ 2)) ≤ 3 / 4 * ell κ
  have v0 := (abs_nonneg _).trans hν
  --> v0 : 0 ≤ d * bump τ
  have p0 := (C.frac_mem F.T τ x).1
  --> p0 : 0 ≤ C.frac F.T τ x
  have s0 := (mul_pos P.g0 P.h0).le
  --> s0 : 0 ≤ g * h
  have a0 : 0 ≤ alpha ((C.add F.T).K τ (exp x)) := by have := (C.add F.T).pos τ _ (exp_pos x); unfold alpha; /-> this : 0 < (C.add F.T).K τ (rexp x)  ⊢ 0 ≤ (20 * (C.add F.T).K τ (rexp x) + 8) / (60 * (C.add F.T).K τ (rexp x) + 99) -/ positivity
  rw [← ek, show C.K τ (exp x) + F.T.K τ (exp x) = (C.add F.T).K τ (exp x) from rfl] at b1
  --> b1 : alpha ((C.add F.T).K τ (rexp x)) * … ≤ fir κ
  simp only [add_shape SC (T_shape (fun y p => (H τ y p).1) pT), true_and]
  --> ⊢ (|(C.add F.T).ν τ x| ≤ ell κ * d * bump τ ∧ |(C.add F.T).ζ τ x| ≤ 3 / 4 * (ell κ * d * bump τ)) ∧ alpha ((C.add F.T).K τ (rexp x)) * |(C.add F.T).ν τ x| ≤ fir κ * d * bump τ
  simp only [add_first, C.add_second _ rfl, T_first, F.T_second τ x eg es rfl, hC.ν, hC.ζ, eg, es, mul_zero, zero_add]
  generalize Outlier.pC g _ / _ = c, C.frac F.T τ x = p, pCx _ _ _ _ / _ = c', C.j τ x - _ = i at c0 p0 b0 b1 b2 ⊢
  --> c p c' i : ℝ;  c0 : 0 ≤ c;  p0 : 0 ≤ p;  b0 : p * c ≤ ell κ
  --> b1 : alpha ((C.add F.T).K τ (rexp x)) * (p * c) ≤ fir κ
  --> b2 : p * (|c' + (1 - p) * i * c| + 3 / 4 * (g * h * c ^ 2)) ≤ 3 / 4 * ell κ
  --> ⊢ (|p * (c * F.ν τ (F.yn τ x))| ≤ ell κ * d * bump τ ∧ |p * (c' * F.ν τ (F.yn τ x) + g * h * c ^ 2 * F.ζ τ (F.yn τ x)) + p * (1 - p) * i * (c * F.ν τ (F.yn τ x) - 0)| ≤ 3 / 4 * (ell κ * d * bump τ)) ∧ alpha ((C.add F.T).K τ (rexp x)) * |p * (c * F.ν τ (F.yn τ x))| ≤ fir κ * d * bump τ
  have e : |p * (c * F.ν τ (F.yn τ x))| ≤ p * (c * (d * bump τ)) := by
    grw [abs_mul, abs_mul, hν, abs_of_nonneg p0, abs_of_nonneg c0]
  refine ⟨⟨by linear_combination e + d * bump τ * b0, ?_⟩, by grw [e]; /-> ⊢ alpha ((C.add F.T).K τ (rexp x)) * (p * (c * (d * bump τ))) ≤ fir κ * d * bump τ -/ linear_combination d * bump τ * b1⟩
  --> ⊢ |p * (c' * F.ν τ (F.yn τ x) + g * h * c ^ 2 * F.ζ τ (F.yn τ x)) + p * (1 - p) * i * (c * F.ν τ (F.yn τ x) - 0)| ≤ 3 / 4 * (ell κ * d * bump τ)
  trans |p * ((c' + (1 - p) * i * c) * F.ν τ (F.yn τ x) + g * h * c ^ 2 * F.ζ τ (F.yn τ x))|
  --> ⊢ … ≤ |p * ((c' + (1 - p) * i * c) * F.ν τ (F.yn τ x) + g * h * c ^ 2 * F.ζ τ (F.yn τ x))|
  · exact (congrArg abs (by ring)).le
  --> ⊢ |p * ((c' + (1 - p) * i * c) * F.ν τ (F.yn τ x) + g * h * c ^ 2 * F.ζ τ (F.yn τ x))| ≤ 3 / 4 * (ell κ * d * bump τ)
  grw [abs_mul, abs_add_le, abs_mul, abs_mul _ (F.ζ _ _), hν, hζ, abs_of_nonneg p0, abs_of_nonneg (mul_nonneg s0 (sq_nonneg c))]
  --> ⊢ p * (|c' + (1 - p) * i * c| * (d * bump τ) + g * h * c ^ 2 * (3 / 4 * (d * bump τ))) ≤ 3 / 4 * (ell κ * d * bump τ)
  linear_combination d * bump τ * b2

end Fam
end MC.Outlier

end
end

section -- Outlier.Pair


/-! The first and the mixed derivatives of `log (rho K K')`. -/

noncomputable section
namespace MC.Outlier
open Set Real Model
open scoped ContDiff

namespace Fam
variable (F F' : Fam) (τ t : ℝ)

theorem live : Live (F.K τ) (F'.K t) := ⟨F.nice τ, F'.nice t, .inl (F.pos τ 1 one_pos)⟩

def xe : ℝ := log (eqm (F.K τ) (F'.K t))
def ge : ℝ := F'.gn t (F.xe F' τ t)
def se : ℝ := rho (F.K τ) (F'.K t) ^ 2

theorem exp_xe : exp (F.xe F' τ t) = eqm (F.K τ) (F'.K t) := exp_log (F.live F' τ t).eqm_pos
theorem se_comm : F'.se F t τ = F.se F' τ t := by rw [se, se, rho_comm]

theorem se_eq : F.se F' τ t = F.ge F' τ t * F'.ge F t τ := by
  simp only [ge, gn, exp_xe]
  --> ⊢ F.se F' τ t = gain (F'.K t) (eqm (F.K τ) (F'.K t)) * gain (F.K τ) (eqm (F'.K t) (F.K τ))
  exact (F.live F' τ t).rho_sq_eq_mul

theorem side_e : Side (F'.K t) (F'.xe F t τ) (F.ge F' τ t) (F.se F' τ t) := by
  have h := F.live F' τ t
  --> h : Live (F.K τ) (F'.K t)
  rw [ge, gn, exp_xe, se, h.rho_sq, xe, ← h.back_eqm]
  --> ⊢ Side (F'.K t) (log (back (F'.K t) (eqm (F.K τ) (F'.K t)))) (gain (F'.K t) (eqm (F.K τ) (F'.K t))) (gain (F'.K t) (eqm (F.K τ) (F'.K t)) * eqm (F.K τ) (F'.K t) / (1 + gain (F'.K t) (eqm (F.K τ) (F'.K t)) * eqm (F.K τ) (F'.K t)))
  exact F'.side t h.eqm_pos

theorem side_e' : Side (F.K τ) (F.xe F' τ t) (F'.ge F t τ) (F.se F' τ t) := F.se_comm F' τ t ▸ F'.side_e F t τ

theorem ph_e : Ph (F.K τ) (F.xe F' τ t) := by
  rw [Ph, exp_xe]
  --> ⊢ eqm (F.K τ) (F'.K t) ^ 2 * F.K τ (eqm (F.K τ) (F'.K t)) ≤ 1
  linarith [(F.live F' τ t).one_sub_share, (F.live F' τ t).share_nonneg]

theorem phys_e : Phys (F.ge F' τ t) (F'.ge F t τ) := by
  obtain ⟨a, -, b, -⟩ := (F.side_e F' τ t).1
  --> a : 0 < F.ge F' τ t;  b : 0 < 1 - F.ge F' τ t ^ 2
  obtain ⟨c, -, d, -⟩ := (F.side_e' F' τ t).1
  --> c : 0 < F'.ge F t τ;  d : 0 < 1 - F'.ge F t τ ^ 2
  exact ⟨a, by nlinarith only [b], c, by nlinarith only [d]⟩

theorem diff_ge : Differentiable ℝ (fun p : ℝ × ℝ => F.ge F' p.1 p.2) := by
  have : ContDiff ℝ ∞ fun p : ℝ × ℝ => eqm (F.K p.1) (F'.K p.2) :=
    smooth_implicit (fun p G => G * (F.K p.1 G + F'.T.K p.2 G))
      (by generalize F'.T = C; /-> C : Fam  ⊢ ContDiff ℝ ∞ fun q => rexp q.2 * (F.K q.1.1 (rexp q.2) + C.K q.1.2 (rexp q.2)) -/ fun_prop (disch := intro; positivity))
      (fun p a b ha => (F.live F' _ _).nice.3 a b ha.le) (fun p => (F.live F' _ _).eqm_pos)
      fun p => by rw [← mul_assoc, ← sq]; /-> p : ℝ × ℝ  ⊢ eqm (F.K p.1) (F'.K p.2) ^ 2 * (F.K p.1 (eqm (F.K p.1) (F'.K p.2)) + F'.T.K p.2 (eqm (F.K p.1) (F'.K p.2))) = 1 -/ exact (F.live F' _ _).eqm_spec
  exact (F'.smooth_gn.comp (contDiff_snd.prodMk (this.log fun p => (F.live F' _ _).eqm_pos.ne'))).differentiable (by simp)

variable {F F' τ t}

theorem d_e {g h s i j ν : ℝ} (eg : F.ge F' τ t = g) (eh : F'.ge F t τ = h) (es : F.se F' τ t = s)
    (ei : F.j τ (F.xe F' τ t) = i) (ej : F'.j t (F'.xe F t τ) = j) (hi : i ∈ Icc 0 (1 / 2)) (hj : j ∈ Icc 0 (1 / 2))
    (eν : (1 - g ^ 2) * F'.ν t (F'.xe F t τ) / pQ g h s i j = ν) :
    HasDerivAt (fun t => F.se F' τ t) (-dS h s i * ν) t ∧
    HasDerivAt (fun t => F.ge F' τ t) (-g * ((1 - s ^ 2) * pD h i + s * (1 - h ^ 2) * pB s i) * ν) t ∧
    HasDerivAt (fun t => F'.ge F t τ) (h * s * (1 - h ^ 2) * pB s i * ν) t ∧
    HasDerivAt (fun t => F.xe F' τ t) (-s * pC h s * ν) t ∧ HasDerivAt (fun t => F'.xe F t τ) (-pE h s i * ν) t := by
  obtain ⟨g', hg⟩ : ∃ g', HasDerivAt (fun t => F.ge F' τ t) g' t :=
    ⟨_, ((F.diff_ge F').comp (f := fun t => (τ, t)) (by fun_prop) t).hasDerivAt⟩
  obtain ⟨h', hh⟩ : ∃ h', HasDerivAt (fun t => F'.ge F t τ) h' t :=
    ⟨_, ((F'.diff_ge F).comp (f := fun t => (t, τ)) (by fun_prop) t).hasDerivAt⟩
  have hs := hg.fun_mul hh
  --> hs : HasDerivAt (fun i => F.ge F' τ i * F'.ge F i τ) (g' * F'.ge F t τ + F.ge F' τ t * h') t
  simp only [← se_eq] at hs
  --> hs : HasDerivAt (fun i => F.se F' τ i) (g' * F'.ge F t τ + F.ge F' τ t * h') t
  obtain ⟨hy, e⟩ := F'.d_side (F.side_e F' τ) (hasDerivAt_id' t) hg hs
  --> hy : HasDerivAt (fun t => F'.xe F t τ) (g' / F.ge F' τ t + (g' * F'.ge F t τ + F.ge F' τ t * h') / (1 - F.se F' τ t)) t
  --> e : (1 - F.se F' τ t ^ 2) * pD (F.ge F' τ t) (F'.j t (F'.xe F t τ)) * g' + F.ge F' τ t * (1 - F.ge F' τ t ^ 2) * ((1 - F.se F' τ t ^ 2) * F'.ν t (F'.xe F t τ) * 1 + pB (F.se F' τ t) (F'.j t (F'.xe F t τ)) * (g' * F'.ge F t τ + F.ge F' τ t * h')) = 0
  obtain ⟨hx, e'⟩ := F.d_side (F.side_e' F' τ) (hasDerivAt_const t τ) hh hs
  --> hx : HasDerivAt (F.xe F' τ) (h' / F'.ge F t τ + (g' * F'.ge F t τ + F.ge F' τ t * h') / (1 - F.se F' τ t)) t
  --> e' : (1 - F.se F' τ t ^ 2) * pD (F'.ge F t τ) (F.j τ (F.xe F' τ t)) * h' + F'.ge F t τ * (1 - F'.ge F t τ ^ 2) * ((1 - F.se F' τ t ^ 2) * F.ν τ (F.xe F' τ t) * 0 + pB (F.se F' τ t) (F.j τ (F.xe F' τ t)) * (g' * F'.ge F t τ + F.ge F' τ t * h')) = 0
  have P := F.phys_e F' τ t
  --> P : Phys (F.ge F' τ t) (F'.ge F t τ)
  have e0 := F.se_eq F' τ t
  --> e0 : F.se F' τ t = F.ge F' τ t * F'.ge F t τ
  simp only [eg, eh, es, ei, ej] at hs hy hx e e' P e0
  --> hs : HasDerivAt (fun i => F.se F' τ i) (g' * h + g * h') t
  --> hy : HasDerivAt (fun t => F'.xe F t τ) (g' / g + (g' * h + g * h') / (1 - s)) t
  --> hx : HasDerivAt (F.xe F' τ) (h' / h + (g' * h + g * h') / (1 - s)) t
  --> e : (1 - s ^ 2) * pD g j * g' + g * (1 - g ^ 2) * ((1 - s ^ 2) * F'.ν t (F'.xe F t τ) * 1 + pB s j * (g' * h + g * h')) = 0
  --> e' : (1 - s ^ 2) * pD h i * h' + h * (1 - h ^ 2) * ((1 - s ^ 2) * F.ν τ (F.xe F' τ t) * 0 + pB s i * (g' * h + g * h')) = 0
  --> P : Phys g h;  e0 : s = g * h
  have Q := P.Q_pos hi hj
  --> Q : 0 < pQ g h (g * h) i j
  obtain ⟨g0, h0, -, h1, s1, -⟩ := P.pos
  --> g0 : 0 < g;  h0 : 0 < h;  h1 : 0 ≤ 1 - h ^ 2;  s1 : 0 < 1 - g * h
  have D : 0 < (1 - g * h) * (1 + g * h) * pD h i := mul_pos (by positivity) (by grw [pD, hi.2]; /-> ⊢ 0 < 2 - 1 / 2 * (1 - h ^ 2) -/ linarith [sq_nonneg h])
  rw [← e0] at Q s1 D
  --> Q : 0 < pQ g h s i j;  s1 : 0 < 1 - s;  D : 0 < (1 - s) * (1 + s) * pD h i
  rw [div_eq_iff Q.ne'] at eν
  --> eν : (1 - g ^ 2) * F'.ν t (F'.xe F t τ) = ν * pQ g h s i j
  have e1 : g' * h + g * h' = -dS h s i * ν := by
    refine mul_left_cancel₀ Q.ne' ?_
    --> ⊢ pQ g h s i j * (g' * h + g * h') = pQ g h s i j * (-dS h s i * ν)
    linear_combination (norm := (simp only [e0, pQ, dS, pD, pB, pC]; ring1)) h * pD h i * e + g * pD g j * e' - dS h s i * eν
  have e2 : h' = h * s * (1 - h ^ 2) * pB s i * ν := by
    rw [e1, dS] at e'
    --> e' : (1 - s ^ 2) * pD h i * h' + h * (1 - h ^ 2) * (… + pB s i * (-(s * (1 - s ^ 2) * pD h i) * ν)) = 0
    exact mul_left_cancel₀ D.ne' (by linear_combination e')
  have e3 : g' = -g * ((1 - s ^ 2) * pD h i + s * (1 - h ^ 2) * pB s i) * ν := by
    rw [dS] at e1
    --> e1 : g' * h + g * h' = -(s * (1 - s ^ 2) * pD h i) * ν
    exact mul_left_cancel₀ h0.ne' (by linear_combination e1 - g * e2 - (1 - s ^ 2) * pD h i * ν * e0)
  rw [e1] at hs hx hy
  --> hs : HasDerivAt (fun i => F.se F' τ i) (-dS h s i * ν) t
  --> hy : HasDerivAt (fun t => F'.xe F t τ) (g' / g + -dS h s i * ν / (1 - s)) t
  --> hx : HasDerivAt (F.xe F' τ) (h' / h + -dS h s i * ν / (1 - s)) t
  refine ⟨hs, e3 ▸ hg, e2 ▸ hh, hx.congr_deriv ?_, hy.congr_deriv ?_⟩ <;>
    simp only [e2, e3, dS, pE, pD, pB, pC] <;> field_simp <;> ring

variable (F F' τ t) in
def resp : ℝ := pN (F.ge F' τ t) (F'.ge F t τ) (F.se F' τ t) (F'.j t (F'.xe F t τ)) /
  pQ (F.ge F' τ t) (F'.ge F t τ) (F.se F' τ t) (F.j τ (F.xe F' τ t)) (F'.j t (F'.xe F t τ)) / 2

variable {d d' : ℝ} (H : F.Speed d) (H' : F'.Speed d')
include H H'

theorem d_log_rho (τ t) :
    HasDerivAt (fun τ => log (rho (F.K τ) (F'.K t))) (-(F.resp F' τ t * F.ν τ (F.xe F' τ t))) τ := by
  have s0 := (F'.side_e F t τ).1.2.1
  --> s0 : 0 < F'.se F t τ
  have e (g h s i j) : pQ g h s i j = pQ h g s j i := by unfold pQ; /-> ⊢ (1 + s) ^ 2 * pD g j * pD h i - s * (pC g s * pD h i + pC h s * pD g j) = (1 + s) ^ 2 * pD h i * pD g j - s * (pC h s * pD g j + pC g s * pD h i) -/ ring
  refine ((((d_e rfl rfl rfl rfl rfl (H' _ _ (F'.ph_e F t τ)).1.1 (H _ _ (F.ph_e F' τ t)).1.1 rfl).1.log
    s0.ne').div_const 2).congr_deriv ?_).congr_of_eventuallyEq (by simp [se, rho_comm])
  --> ⊢ -dS (F.ge F' τ t) (F'.se F t τ) (F'.j t (F'.xe F t τ)) * ((1 - F'.ge F t τ ^ 2) * F.ν τ (F.xe F' τ t) / pQ (F'.ge F t τ) (F.ge F' τ t) (F'.se F t τ) (F'.j t (F'.xe F t τ)) (F.j τ (F.xe F' τ t))) / F'.se F t τ / 2 = -…
  rw [resp, F'.se_comm F, e, pN, dS]
  --> ⊢ -(F'.se F t τ * (1 - F'.se F t τ ^ 2) * pD (F.ge F' τ t) (F'.j t (F'.xe F t τ))) * (… / pQ (F.ge F' τ t) (F'.ge F t τ) (F'.se F t τ) (F.j τ (F.xe F' τ t)) (F'.j t (F'.xe F t τ))) / F'.se F t τ / 2 = -((1 - F'.se F t τ ^ 2) * (1 - F'.ge F t τ ^ 2) * pD (F.ge F' τ t) (F'.j t (F'.xe F t τ)) / pQ (F.ge F' τ t) (F'.ge F t τ) (F'.se F t τ) (F.j τ (F.xe F' τ t)) (F'.j t (F'.xe F t τ)) / 2 * F.ν τ (F.xe F' τ t))
  field_simp

theorem first {c : ℝ} (l : ∀ τ x, Ph (F.K τ) x → alpha (F.K τ (exp x)) * |F.ν τ x| ≤ c * bump τ) :
    |log (rho (F.K 0) (F'.K 0)) - log (rho (F.K 1) (F'.K 0))| ≤ c :=
  abs_sub_le_of_bump fun τ => ⟨_, d_log_rho H H' τ 0, by
    --> ⊢ |(-(F.resp F' τ 0 * F.ν τ (F.xe F' τ 0)))| ≤ c * bump τ
    grw [← l _ _ (F.ph_e F' τ 0), abs_neg, abs_mul, (F.side_e' F' τ 0).3, resp, se_eq,
      (F.phys_e F' τ 0).first (H _ _ (F.ph_e F' _ _)).1.1 (H' _ _ (F'.ph_e F _ _)).1.1]⟩

omit H H' in
theorem d_pQ {g h s i j : ℝ → ℝ} {g' h' s' i' j' : ℝ} (_ : HasDerivAt g g' t) (_ : HasDerivAt h h' t)
    (_ : HasDerivAt s s' t) (_ : HasDerivAt i i' t) (_ : HasDerivAt j j' t) :
    HasDerivAt (fun t => pQ (g t) (h t) (s t) (i t) (j t)) (pSide (g t) (h t) (s t) (i t) (j t) (2 * g t * g') s' +
      pSide (h t) (g t) (s t) (j t) (i t) (2 * h t * h') s' - (1 - h t ^ 2) * pE (g t) (s t) (j t) * i' -
      (1 - g t ^ 2) * pE (h t) (s t) (i t) * j') t := by
  simp only [pQ, pSide, pE, pD, pC]
  outlier_diff
  ring

theorem mixed : |log (rho (F.K 0) (F'.K 0)) - log (rho (F.K 1) (F'.K 0)) -
    (log (rho (F.K 0) (F'.K 1)) - log (rho (F.K 1) (F'.K 1)))| ≤ 0.035 * d * d' := by
  rw [sub_sub_sub_comm]
  --> ⊢ |log (rho (F.K 0) (F'.K 0)) - log (rho (F.K 0) (F'.K 1)) - (log (rho (F.K 1) (F'.K 0)) - log (rho (F.K 1) (F'.K 1)))| ≤ 35e-3 * d * d'
  refine abs_sub_le_of_bump fun τ => ⟨_, (d_log_rho H H' τ 0).fun_sub (d_log_rho H H' τ 1),
    abs_sub_le_of_bump (f := fun t => -(F.resp F' τ t * F.ν τ (F.xe F' τ t))) fun t => ?_⟩
  --> τ t : ℝ
  --> ⊢ ∃ f', HasDerivAt (fun t => -(F.resp F' τ t * F.ν τ (F.xe F' τ t))) f' t ∧ |f'| ≤ 35e-3 * d * d' * bump τ * bump t
  obtain ⟨S, hν, hζ⟩ := H _ _ (F.ph_e F' τ t)
  --> S : Shape (F.j τ (F.xe F' τ t)) (F.m τ (F.xe F' τ t));  hν : |F.ν τ (F.xe F' τ t)| ≤ d * bump τ
  --> hζ : |F.ζ τ (F.xe F' τ t)| ≤ 3 / 4 * (d * bump τ)
  obtain ⟨S', hν', hζ'⟩ := H' _ _ (F'.ph_e F t τ)
  --> S' : Shape (F'.j t (F'.xe F t τ)) (F'.m t (F'.xe F t τ));  hν' : |F'.ν t (F'.xe F t τ)| ≤ d' * bump t
  --> hζ' : |F'.ζ t (F'.xe F t τ)| ≤ 3 / 4 * (d' * bump t)
  have P := F.phys_e F' τ t
  --> P : Phys (F.ge F' τ t) (F'.ge F t τ)
  refine ⟨_, ?_, (P.mixed S S' hν hν' hζ hζ').trans_eq (by ring)⟩
  have Q := (P.Q_pos S.1 S'.1).ne'
  --> Q : pQ (F.ge F' τ t) (F'.ge F t τ) (F.ge F' τ t * F'.ge F t τ) (F.j τ (F.xe F' τ t)) (F'.j t (F'.xe F t τ)) ≠ 0
  --> ⊢ (long)
  rw [← se_eq] at Q ⊢
  --> Q : pQ (F.ge F' τ t) (F'.ge F t τ) (F.se F' τ t) (F.j τ (F.xe F' τ t)) (F'.j t (F'.xe F t τ)) ≠ 0
  --> ⊢ (long)
  obtain ⟨hs, hg, hh, hx, hy⟩ := d_e rfl rfl rfl rfl rfl S.1 S'.1 rfl
  --> hs : HasDerivAt (fun t => F.se F' τ t) (-dS (F'.ge F t τ) (F.se F' τ t) (F.j τ (F.xe F' τ t)) * ((1 - F.ge F' τ t ^ 2) * F'.ν t (F'.xe F t τ) / pQ (F.ge F' τ t) (F'.ge F t τ) (F.se F' τ t) (F.j τ (F.xe F' τ t)) (F'.j t (F'.xe F t τ)))) t
  --> hg : HasDerivAt (fun t => F.ge F' τ t) (-F.ge F' τ t * ((1 - F.se F' τ t ^ 2) * pD (F'.ge F t τ) (F.j τ (F.xe F' τ t)) + F.se F' τ t * (1 - F'.ge F t τ ^ 2) * pB (F.se F' τ t) (F.j τ (F.xe F' τ t))) * ((1 - F.ge F' τ t ^ 2) * F'.ν t (F'.xe F t τ) / pQ (F.ge F' τ t) (F'.ge F t τ) (F.se F' τ t) (F.j τ (F.xe F' τ t)) (F'.j t (F'.xe F t τ)))) t
  --> hh : HasDerivAt (fun t => F'.ge F t τ) (F'.ge F t τ * F.se F' τ t * (1 - F'.ge F t τ ^ 2) * pB (F.se F' τ t) (F.j τ (F.xe F' τ t)) * ((1 - F.ge F' τ t ^ 2) * F'.ν t (F'.xe F t τ) / pQ (F.ge F' τ t) (F'.ge F t τ) (F.se F' τ t) (F.j τ (F.xe F' τ t)) (F'.j t (F'.xe F t τ)))) t
  --> hx : HasDerivAt (fun t => F.xe F' τ t) (-F.se F' τ t * pC (F'.ge F t τ) (F.se F' τ t) * ((1 - F.ge F' τ t ^ 2) * F'.ν t (F'.xe F t τ) / pQ (F.ge F' τ t) (F'.ge F t τ) (F.se F' τ t) (F.j τ (F.xe F' τ t)) (F'.j t (F'.xe F t τ)))) t
  --> hy : HasDerivAt (fun t => F'.xe F t τ) (-pE (F'.ge F t τ) (F.se F' τ t) (F.j τ (F.xe F' τ t)) * ((1 - F.ge F' τ t ^ 2) * F'.ν t (F'.xe F t τ) / pQ (F.ge F' τ t) (F'.ge F t τ) (F.se F' τ t) (F.j τ (F.xe F' τ t)) (F'.j t (F'.xe F t τ)))) t
  --> ⊢ (long)
  have hi := F.d_j (hasDerivAt_const t τ) hx
  --> hi : HasDerivAt (fun t => F.j τ (F.xe F' τ t)) (F.m τ (F.xe F' τ t) * (-F.se F' τ t * pC (F'.ge F t τ) (F.se F' τ t) * ((1 - F.ge F' τ t ^ 2) * F'.ν t (F'.xe F t τ) / pQ (F.ge F' τ t) (F'.ge F t τ) (F.se F' τ t) (F.j τ (F.xe F' τ t)) (F'.j t (F'.xe F t τ)))) - F.ζ τ (F.xe F' τ t) * 0) t
  --> ⊢ (long)
  have hj := F'.d_j (hasDerivAt_id' t) hy
  --> hj : HasDerivAt (fun t => F'.j t (F'.xe F t τ)) (F'.m t (F'.xe F t τ) * (-pE (F'.ge F t τ) (F.se F' τ t) (F.j τ (F.xe F' τ t)) * ((1 - F.ge F' τ t ^ 2) * F'.ν t (F'.xe F t τ) / pQ (F.ge F' τ t) (F'.ge F t τ) (F.se F' τ t) (F.j τ (F.xe F' τ t)) (F'.j t (F'.xe F t τ)))) - F'.ζ t (F'.xe F t τ) * 1) t
  --> ⊢ (long)
  have := F.d_ν τ hx
  --> this : HasDerivAt (fun t => F.ν τ (F.xe F' τ t)) (F.ζ τ (F.xe F' τ t) * (-F.se F' τ t * pC (F'.ge F t τ) (F.se F' τ t) * ((1 - F.ge F' τ t ^ 2) * F'.ν t (F'.xe F t τ) / pQ (F.ge F' τ t) (F'.ge F t τ) (F.se F' τ t) (F.j τ (F.xe F' τ t)) (F'.j t (F'.xe F t τ))))) t
  --> ⊢ (long)
  have := d_pQ hg hh hs hi hj
  have := two_ne_zero' ℝ
  --> this : 2 ≠ 0  ⊢ (long)
  conv => arg 1; unfold resp pN pD
  outlier_diff
  clear * - Q
  generalize F.ge F' τ t = g, F'.ge F t τ = h, F.se F' τ t = s, F.j τ _ = i, F'.j t _ = j, F.ν τ _ = ν, F'.ν t _ = ν',
    F'.ζ t _ = ζ', F'.m t _ = m' at *
  --> g h s i j ν ν' ζ' m' : ℝ;  Q : pQ g h s i j ≠ 0  ⊢ (long)
  have e : pQ g h s i j = pD g j * pE h s i - s * pC g s * pD h i := by rw [pQ, pE]; /-> ⊢ (1 + s) ^ 2 * pD g j * pD h i - s * (pC g s * pD h i + pC h s * pD g j) = pD g j * ((1 + s) ^ 2 * pD h i - s * pC h s) - s * pC g s * pD h i -/ ring
  simp only [pM0, pM0', pM1, pN, pSide, dG, dS, ← pD.eq_1]
  generalize pE h s i * j - _ = a1, pE g s j * i - _ = a2, (1 + s) * pD g j - _ - _ = a3, (1 + s) * pD h i - _ - _ = a4,
    1 - g ^ 2 = a5, 1 - h ^ 2 = a6, 1 - s ^ 2 = a7, pQ g h s i j = q at *
  --> a1 a2 a3 a4 a5 a6 a7 q : ℝ;  Q : q ≠ 0;  e : q = pD g j * pE h s i - s * pC g s * pD h i  ⊢ (long)
  linear_combination (norm := (field_simp; ring1)) -a5 * a6 * a7 * (q * ζ' + a5 * pE h s i * m' * ν') * ν / (2 * q ^ 3) * e

end Fam
end MC.Outlier

end
end

section -- Outlier.Ref


/-! The reference demand, the path to it, and the bounds on the weights. -/

noncomputable section
namespace MC.Outlier
open Set Real Model
open scoped ContDiff

variable {K K' : ℝ → ℝ} {κ τ x y c a : ℝ}

theorem Lo.sq_le (h : Lo K κ) (p : Ph K x) (hy : 0 ≤ y) (l : y ^ 2 + 0.55 * y ≤ κ) : y ^ 2 ≤ K (exp x) := by
  have k := l.trans (h x p)
  --> k : y ^ 2 + 0.55 * y ≤ (1 + 11 / 20 * rexp x) * K (rexp x)
  rw [Ph] at p
  --> p : rexp x ^ 2 * K (rexp x) ≤ 1
  have : y * exp x ≤ 1 := le_of_mul_le_mul_left (a := 1 + y * exp x + 0.55 * exp x)
    (by linear_combination exp x ^ 2 * k + (1 + 0.55 * exp x) * p) (by positivity)
  exact le_of_mul_le_mul_left (a := 1 + 0.55 * exp x) (by linear_combination k + 0.55 * y * this) (by positivity)

theorem Side.eq {g s} (S : Side K y g s) : g ^ 2 = 1 / (1 + K (exp y) * ((1 + s) / (1 - s))) := by
  obtain ⟨_, _, _, _⟩ := S.1
  --> left✝² : 0 < g;  left✝¹ : 0 < s;  left✝ : 0 < 1 - g ^ 2;  right✝ : 0 < 1 - s
  rw [S.3, kOf]
  --> ⊢ g ^ 2 = 1 / (1 + (1 - g ^ 2) * (1 - s) / (1 + s) / g ^ 2 * ((1 + s) / (1 - s)))
  field_simp
  --> ⊢ g ^ 2 + (1 - g ^ 2) = 1
  ring

theorem nice_geo (h : Nice K) (h' : Nice K') (h0 : 0 ≤ a) (h1 : 0 ≤ 1 - a) : Nice fun G => K G ^ (1 - a) * K' G ^ a := by
  refine ⟨fun G p => mul_nonneg (rpow_nonneg (h.1 G p) _) (rpow_nonneg (h'.1 G p) _), ?_, ?_⟩ <;> intro G G' p l
  --> G G' : ℝ;  p : 0 ≤ G;  l : G ≤ G'  ⊢ K G' ^ (1 - a) * K' G' ^ a ≤ K G ^ (1 - a) * K' G ^ a
  all_goals obtain ⟨⟨_, _⟩, _, _⟩ := (and_self_iff.2 fun G p => And.intro (h.1 G p) (h'.1 G p)).imp (· G p) (· G' (p.trans l))
  --> left✝¹ : 0 ≤ K G;  right✝¹ : 0 ≤ K' G;  left✝ : 0 ≤ K G';  right✝ : 0 ≤ K' G'
  · gcongr
    --> ⊢ K G' ≤ K G
    exacts [h.2 G G' p l, h'.2 G G' p l]
  --> left✝¹ : 0 ≤ K G;  right✝¹ : 0 ≤ K' G;  left✝ : 0 ≤ K G';  right✝ : 0 ≤ K' G'
  --> ⊢ G * (K G ^ (1 - a) * K' G ^ a) ≤ G' * (K G' ^ (1 - a) * K' G' ^ a)
  have e (G) (p : 0 ≤ G) : G * (K G ^ (1 - a) * K' G ^ a) = (G * K G) ^ (1 - a) * (G * K' G) ^ a := by
    rw [mul_rpow p (h.1 G p), mul_rpow p (h'.1 G p), mul_mul_mul_comm, ← rpow_add' p] <;> simp
  have p' := p.trans l
  --> p' : 0 ≤ G'
  grw [e G p, e G' p', h.3 G G' p l, h'.3 G G' p l]

namespace Fam

def mob (hc : 0 < c) (ha : 0 ≤ a) : Fam where
  K _ G := c / (1 + a * G)
  nice _ := ⟨fun G _ => by positivity, fun G G' _ _ => by gcongr, fun G G' p l => by
    --> ⊢ G * (c / (1 + a * G)) ≤ G' * (c / (1 + a * G'))
    have := p.trans l
    --> this : 0 ≤ G'
    field_simp
    --> ⊢ G * (1 + a * G') ≤ (1 + G * a) * G'
    linarith⟩
  pos _ G _ := by positivity
  smooth := by fun_prop (disch := intro; /-> x✝ : ℝ × ℝ  ⊢ 1 + a * rexp x✝.2 ≠ 0 -/ positivity)

theorem mob_shape (hc : 0 < c) (ha : 0 ≤ a) (l : a * exp x ≤ 1) : Shape ((mob hc ha).j τ x) ((mob hc ha).m τ x) := by
  have e (x) : (mob hc ha).ν τ x = 0 ∧ (mob hc ha).j τ x = a * exp x / (1 + a * exp x) := by
    refine first_eq fun _ b _ b' t _ hb _ e => ((hasDerivAt_const t c).fun_div ((hb.exp.const_mul a).const_add 1)
      (by positivity) |>.log (by positivity)).congr_deriv ?_
    --> l : a * rexp x✝⁴ ≤ 1;  x✝³ b : ℝ → ℝ;  b' t : ℝ;  x✝¹ : HasDerivAt x✝³ x✝² t;  hb : HasDerivAt b b' t
    --> x✝ : x✝³ t = τ;  e : b t = x
    --> ⊢ (0 * (1 + a * rexp (b t)) - c * (a * (rexp (b t) * b'))) / (1 + a * rexp (b t)) ^ 2 / (c / (1 + a * rexp (b t))) = 0 * x✝² - a * rexp x / (1 + a * rexp x) * b'
    rw [e]
    --> ⊢ (0 * (1 + a * rexp x) - c * (a * (rexp x * b'))) / (1 + a * rexp x) ^ 2 / (c / (1 + a * rexp x)) = …
    field_simp
    --> ⊢ 0 * (1 + a * rexp x) - a * rexp x * c * b' = c * (0 * (1 + a * rexp x) * x✝² - a * rexp x * b')
    ring
  have d := (hasDerivAt_exp x).const_mul a
  --> d : HasDerivAt (fun y => a * rexp y) (a * rexp x) x
  have m : (mob hc ha).m τ x = (mob hc ha).j τ x * (1 - (mob hc ha).j τ x) := by
    refine m_eq ?_
    --> ⊢ HasDerivAt (fun x => (mob hc ha).j τ x) ((mob hc ha).j τ x * (1 - (mob hc ha).j τ x)) x
    simp only [e]
    --> ⊢ HasDerivAt (fun x => a * rexp x / (1 + a * rexp x)) (a * rexp x / (1 + a * rexp x) * (1 - a * rexp x / (1 + a * rexp x))) x
    exact (d.fun_div (d.const_add 1) (by positivity)).congr_deriv (by field_simp)
  have j : (mob hc ha).j τ x ∈ Icc 0 (1 / 2) := (e x).2 ▸ ⟨by positivity, by field_simp; /-> ⊢ a * rexp x * 2 ≤ 1 + a * rexp x -/ linarith⟩
  exact ⟨j, by nlinarith only [m, j.1, j.2], by nlinarith only [m, j.2]⟩

theorem still_const (hc : 0 < c) : (mob hc le_rfl).Still := ⟨fun _ => rfl, fun _ _ _ => mob_shape _ _ (by simp)⟩

def ref : Fam := mob (c := 3.6) (a := 11 / 20) (by norm_num) (by norm_num)

theorem ref_K (G) : ref.K τ G = 3.6 / (1 + 11 / 20 * G) := rfl

theorem ref_lo : Lo (ref.K τ) 3.6 := fun _ _ => (mul_div_cancel₀ _ (by positivity)).ge

theorem ref_ph (p : Ph (ref.K τ) x) : 2.696 ≤ ref.K τ (exp x) ∧ exp x ≤ 0.61 := by
  have h := ref_lo.sq_le (y := 1.642) p (by norm_num) (by norm_num)
  --> h : 1.642 ^ 2 ≤ ref.K τ (rexp x)
  grw [Ph, ← h] at p
  --> p : rexp x ^ 2 * 1.642 ^ 2 ≤ 1
  exact ⟨by linarith, le_of_sq_le_sq (by linarith) (by norm_num)⟩

theorem still_ref : ref.Still := ⟨fun _ => rfl, fun _ _ p => mob_shape _ _ <|
  p.elim (fun l => by linarith [exp_le_one_iff.2 l]) fun p => by linarith [(ref_ph p).2]⟩

variable (C F : Fam)

def geo : Fam where
  K τ G := C.K τ G ^ (1 - smoothTransition τ) * F.K τ G ^ smoothTransition τ
  nice τ := nice_geo (C.nice τ) (F.nice τ) (smoothTransition.nonneg τ) (sub_nonneg.2 (smoothTransition.le_one τ))
  pos τ G p := mul_pos (rpow_pos_of_pos (C.pos τ G p) _) (rpow_pos_of_pos (F.pos τ G p) _)
  smooth := (C.smooth.rpow (contDiff_const.sub smoothTransition.contDiff.fst') fun _ => (C.pos _ _ (exp_pos _)).ne').mul
    (F.smooth.rpow smoothTransition.contDiff.fst' fun _ => (F.pos _ _ (exp_pos _)).ne')

theorem log_geo (τ x) : log ((C.geo F).K τ (exp x)) =
    (1 - smoothTransition τ) * log (C.K τ (exp x)) + smoothTransition τ * log (F.K τ (exp x)) := by
  have p := C.pos τ _ (exp_pos x)
  --> p : 0 < C.K τ (rexp x)
  have q := F.pos τ _ (exp_pos x)
  --> q : 0 < F.K τ (rexp x)
  rw [← log_rpow p, ← log_rpow q]
  --> ⊢ log ((C.geo F).K τ (rexp x)) = log (C.K τ (rexp x) ^ (1 - τ.smoothTransition)) + log (F.K τ (rexp x) ^ τ.smoothTransition)
  exact log_mul (by positivity) (by positivity)

variable {C F}

theorem geo_jet (h : C.Still) (h' : F.Still) (S : Shape (C.j τ x) (C.m τ x)) (S' : Shape (F.j τ x) (F.m τ x)) {s : ℝ}
    (hs : 2 / 3 ≤ s) (l : |log (F.K τ (exp x)) - log (C.K τ (exp x))| ≤ s) :
    Shape ((C.geo F).j τ x) ((C.geo F).m τ x) ∧ |(C.geo F).ν τ x| ≤ s * bump τ ∧
      |(C.geo F).ζ τ x| ≤ 3 / 4 * (s * bump τ) := by
  have e (x) : (C.geo F).ν τ x = (log (F.K τ (exp x)) - log (C.K τ (exp x))) * bump τ ∧
      (C.geo F).j τ x = (1 - smoothTransition τ) * C.j τ x + smoothTransition τ * F.j τ x := by
    refine first_eq fun a b a' b' t ha hb e e' => ?_
    --> a b : ℝ → ℝ;  a' b' t : ℝ;  ha : HasDerivAt a a' t;  hb : HasDerivAt b b' t;  e : a t = τ
    --> e' : b t = x
    --> ⊢ HasDerivAt (fun t => log ((C.geo F).K (a t) (rexp (b t)))) (… * a' - ((1 - τ.smoothTransition) * C.j τ x + τ.smoothTransition * F.j τ x) * b') t
    have : HasDerivAt (fun t => smoothTransition (a t)) _ t := (d_bump _).comp t ha
    --> this : HasDerivAt (fun t => (a t).smoothTransition) (bump (a t) * a') t
    have := C.d_lg ha hb
    --> this : HasDerivAt (fun t => log (C.K (a t) (rexp (b t)))) (C.ν (a t) (b t) * a' - C.j (a t) (b t) * b') t
    have := F.d_lg ha hb
    --> this : HasDerivAt (fun t => log (F.K (a t) (rexp (b t)))) (F.ν (a t) (b t) * a' - F.j (a t) (b t) * b') t
    simp only [log_geo]
    --> ⊢ HasDerivAt (fun t => (1 - (a t).smoothTransition) * log (C.K (a t) (rexp (b t))) + (a t).smoothTransition * log (F.K (a t) (rexp (b t)))) … t
    outlier_diff
    --> ⊢ -(bump (a t) * a') * log (C.K (a t) (rexp (b t))) + (1 - (a t).smoothTransition) * (C.ν (a t) (b t) * a' - C.j (a t) (b t) * b') + (bump (a t) * a' * log (F.K (a t) (rexp (b t))) + (a t).smoothTransition * (F.ν (a t) (b t) * a' - F.j (a t) (b t) * b')) = … - …
    rw [e, e', h.ν, h'.ν]
    --> ⊢ -(bump τ * a') * log (C.K τ (rexp x)) + (1 - τ.smoothTransition) * (0 * a' - C.j τ x * b') + (bump τ * a' * log (F.K τ (rexp x)) + τ.smoothTransition * (0 * a' - F.j τ x * b')) = …
    ring
  have a := hasDerivAt_const x τ
  --> a : HasDerivAt (fun x => τ) 0 x
  have b := hasDerivAt_id' x
  --> b : HasDerivAt (fun x => x) 1 x
  rw [m_eq (F := C.geo F) (τ := τ) (by simp only [e]; /-> ⊢ HasDerivAt (fun x => (1 - τ.smoothTransition) * C.j τ x + τ.smoothTransition * F.j τ x) ?m.229 x -/ exact ((C.d_j a b).const_mul _).fun_add ((F.d_j a b).const_mul _)),
    ζ_eq (F := C.geo F) (τ := τ) (by simp only [e]; /-> ⊢ HasDerivAt (fun x => (log (F.K τ (rexp x)) - log (C.K τ (rexp x))) * bump τ) ?m.272 x -/ exact ((F.d_lg a b).fun_sub (C.d_lg a b)).mul_const _)]
  --> ⊢ Shape ((C.geo F).j τ x) ((1 - τ.smoothTransition) * (C.m τ x * 1 - C.ζ τ x * 0) + τ.smoothTransition * (F.m τ x * 1 - F.ζ τ x * 0)) ∧ |(C.geo F).ν τ x| ≤ s * bump τ ∧ |(F.ν τ x * 0 - F.j τ x * 1 - (C.ν τ x * 0 - C.j τ x * 1)) * bump τ| ≤ 3 / 4 * (s * bump τ)
  have b0 := bump_nonneg τ
  --> b0 : 0 ≤ bump τ
  simp only [e, abs_mul, abs_of_nonneg b0, ← mul_assoc]
  --> ⊢ Shape ((1 - τ.smoothTransition) * C.j τ x + τ.smoothTransition * F.j τ x) … ∧ |log (F.K τ (rexp x)) - log (C.K τ (rexp x))| * bump τ ≤ s * bump τ ∧ |F.ν τ x * 0 - F.j τ x * 1 - (C.ν τ x * 0 - C.j τ x * 1)| * bump τ ≤ 3 / 4 * s * bump τ
  refine ⟨by simpa using S.mix (c := 0) S' ⟨smoothTransition.nonneg τ, smoothTransition.le_one τ⟩ (by simp), by gcongr, ?_⟩
  --> ⊢ |F.ν τ x * 0 - F.j τ x * 1 - (C.ν τ x * 0 - C.j τ x * 1)| * bump τ ≤ 3 / 4 * s * bump τ
  gcongr
  --> ⊢ |F.ν τ x * 0 - F.j τ x * 1 - (C.ν τ x * 0 - C.j τ x * 1)| ≤ 3 / 4 * s
  refine abs_le.2 ⟨?_, ?_⟩ <;> linarith [S.1.1, S.1.2, S'.1.1, S'.1.2]

theorem Still.spread (h : C.Still) (lo : Lo (C.K 0) κ) (hκ : 0.698 ≤ κ) {M s : ℝ} (hi : ∀ x, C.K 0 (exp x) ≤ M)
    (hs : 2 / 3 ≤ s ∧ log (3.6 / κ) ≤ s ∧ log (M / 2.696) ≤ s) : (C.geo ref).Speed s := fun τ x p => by
  --> ⊢ Shape ((C.geo ref).j τ x) ((C.geo ref).m τ x) ∧ |(C.geo ref).ν τ x| ≤ s * bump τ ∧ |(C.geo ref).ζ τ x| ≤ 3 / 4 * (s * bump τ)
  rw [← h.1 τ] at lo hi
  --> hi : ∀ (x : ℝ), C.K τ (rexp x) ≤ M;  lo : Lo (C.K τ) κ
  have c0 := C.pos τ _ (exp_pos x)
  --> c0 : 0 < C.K τ (rexp x)
  have r0 := ref.pos τ _ (exp_pos x)
  --> r0 : 0 < ref.K τ (rexp x)
  have u0 := smoothTransition.nonneg τ
  --> u0 : 0 ≤ τ.smoothTransition
  have u1 := sub_nonneg.2 (smoothTransition.le_one τ)
  --> u1 : 0 ≤ 1 - τ.smoothTransition
  have ph (F : Fam) (l : log (F.K τ (exp x)) ≤ log ((C.geo ref).K τ (exp x))) : Ph (F.K τ) x := by
    grw [Ph, (log_le_log_iff (F.pos _ _ (exp_pos x)) (Fam.pos _ _ _ (exp_pos x))).1 l]
    --> ⊢ rexp x ^ 2 * (C.geo ref).K τ (rexp x) ≤ 1
    exact p
  rw [log_geo] at ph
  --> ph : ∀ (F : Fam), log (F.K τ (rexp x)) ≤ (1 - τ.smoothTransition) * log (C.K τ (rexp x)) + τ.smoothTransition * log (ref.K τ (rexp x)) → Ph (F.K τ) x
  rcases le_total (log (C.K τ (exp x))) (log (ref.K τ (exp x))) with l | l
  --> l : log (C.K τ (rexp x)) ≤ log (ref.K τ (rexp x))
  · have p := ph C (by linear_combination smoothTransition τ * l)
    --> p : Ph (C.K τ) x
    refine geo_jet h still_ref (h.2 τ x (.inr p)) (mob_shape _ _ ?_) hs.1 ?_
    --> ⊢ 11 / 20 * rexp x ≤ 1
    · grw [Ph, ← lo.sq_le (y := 0.55) p (by norm_num) (by linarith)] at p
      --> p : rexp x ^ 2 * 0.55 ^ 2 ≤ 1
      exact le_of_sq_le_sq (by linarith) zero_le_one
    --> ⊢ |log (ref.K τ (rexp x)) - log (C.K τ (rexp x))| ≤ s
    · grw [abs_of_nonneg (sub_nonneg.2 l), ← log_div r0.ne' c0.ne', ref_K, div_div, ← lo x p, hs.2.1]
  --> l : log (ref.K τ (rexp x)) ≤ log (C.K τ (rexp x))
  · obtain ⟨p, q⟩ := ref_ph (ph ref (by linear_combination (1 - smoothTransition τ) * l))
    --> p : 2.696 ≤ ref.K τ (rexp x);  q : rexp x ≤ 0.61
    refine geo_jet h still_ref (h.2 τ x (.inl (exp_le_one_iff.1 (by linarith)))) (mob_shape _ _ (by linarith)) hs.1 ?_
    --> ⊢ |log (ref.K τ (rexp x)) - log (C.K τ (rexp x))| ≤ s
    grw [abs_sub_comm, abs_of_nonneg (sub_nonneg.2 l), ← log_div c0.ne' r0.ne', ← p, hi, hs.2.2]

variable {b : ℝ} (b0 : 0 ≤ b) (hb : ∀ x, Ph (C.K 0) x → b ≤ C.K 0 (exp x))
include b0 hb

theorem se_ref_le {z : ℝ} (z0 : 0 < z) (z1 : z < 1)
    (l : 1 ≤ z ^ 2 * (1 + b * ((1 + z) / (1 - z))) * (1 + 2.696 * ((1 + z) / (1 - z)))) : C.se ref 0 0 ≤ z := by
  obtain ⟨-, _, -, _⟩ := (C.side_e ref 0 0).1
  --> left✝ : 0 < C.se ref 0 0;  right✝ : 0 < 1 - C.se ref 0 0
  have := sub_pos.2 z1
  --> this : 0 < 1 - z
  have := C.pos 0 _ (exp_pos (C.xe ref 0 0))
  --> this : 0 < C.K 0 (rexp (C.xe ref 0 0))
  refine (le_total _ _).elim id fun k => le_of_sq_le_sq ?_ z0.le
  --> k : z ≤ C.se ref 0 0  ⊢ C.se ref 0 0 ^ 2 ≤ z ^ 2
  replace k : (1 + z) / (1 - z) ≤ (1 + C.se ref 0 0) / (1 - C.se ref 0 0) := by gcongr
  grw [se_eq, mul_pow, (C.side_e ref 0 0).eq, (C.side_e' ref 0 0).eq, ← (ref_ph (ph_e ..)).1, ← hb _ (ph_e ..), ← k, ← k,
    one_div_mul_one_div, div_le_iff₀ (by positivity)]
  --> ⊢ 1 ≤ z ^ 2 * ((1 + 2.696 * ((1 + z) / (1 - z))) * (1 + b * ((1 + z) / (1 - z))))
  linear_combination l

theorem se_le_mul (F : Fam) : F.se C 0 0 ^ 2 ≤ F.se ref 0 0 ^ 2 * max 1 ((1 + 2.83 * 2.22) / (1 + b * 2.22)) := by
  obtain ⟨_, _, -, _⟩ := (F.side_e' C 0 0).1
  --> left✝¹ : 0 < C.ge F 0 0;  left✝ : 0 < F.se C 0 0;  right✝ : 0 < 1 - F.se C 0 0
  obtain ⟨_, _, -, _⟩ := (F.side_e' ref 0 0).1
  --> left✝¹ : 0 < ref.ge F 0 0;  left✝ : 0 < F.se ref 0 0;  right✝ : 0 < 1 - F.se ref 0 0
  rcases le_or_gt (F.se C 0 0) (F.se ref 0 0) with l | l
  --> l : F.se C 0 0 ≤ F.se ref 0 0
  · grw [l, ← le_max_left, mul_one]
  --> l : F.se ref 0 0 < F.se C 0 0
  have e (C) : (1 + F.se C 0 0) / (1 - F.se C 0 0) = 1 + 2 * (C.ge F 0 0 * exp (C.xe F 0 0)) := by
    obtain ⟨⟨-, -, -, _⟩, e, -⟩ := F.side_e C 0 0
    --> e : rexp (C.xe F 0 0) = F.ge C 0 0 / (1 - F.se C 0 0)
    rw [e]
    --> ⊢ (1 + F.se C 0 0) / (1 - F.se C 0 0) = 1 + 2 * (C.ge F 0 0 * (F.ge C 0 0 / (1 - F.se C 0 0)))
    field_simp
    --> ⊢ 1 + F.se C 0 0 = 1 - F.se C 0 0 + 2 * C.ge F 0 0 * F.ge C 0 0
    linarith [F.se_eq C 0 0]
  have le : (1 + F.se ref 0 0) / (1 - F.se ref 0 0) < (1 + F.se C 0 0) / (1 - F.se C 0 0) := by gcongr
  have lh : C.ge F 0 0 ≤ ref.ge F 0 0 := (F.nice 0).gain_anti (exp_nonneg _) <| le_of_not_ge fun k => le.not_ge <| by
    --> k : rexp (C.xe F 0 0) ≤ rexp (ref.xe F 0 0)
    --> ⊢ (1 + F.se C 0 0) / (1 - F.se C 0 0) ≤ (1 + F.se ref 0 0) / (1 - F.se ref 0 0)
    rw [e, e]
    --> ⊢ 1 + 2 * (C.ge F 0 0 * rexp (C.xe F 0 0)) ≤ 1 + 2 * (ref.ge F 0 0 * rexp (ref.xe F 0 0))
    gcongr 2
    --> ⊢ C.ge F 0 0 * rexp (C.xe F 0 0) ≤ ref.ge F 0 0 * rexp (ref.xe F 0 0)
    exact (F.nice 0).gain_mul_mono (exp_nonneg _) k
  have e1 : (1 + F.se ref 0 0) / (1 - F.se ref 0 0) ≤ 2.22 := by
    grw [e, (F.phys_e ref 0 0).h1, (ref_ph (ph_e ..)).2]
    --> ⊢ 1 + 2 * (1 * 0.61) ≤ 2.22
    norm_num
  have r1 : ref.K 0 (exp (ref.xe F 0 0)) ≤ 2.83 := by
    have h := (F.nice 0).T_lt_one one_half_pos.le
    --> h : T (F.K 0) (1 / 2) < 1
    grw [exp_xe, ref_K, ← ((ref.live F 0 0).le_eqm_iff one_half_pos.le).2 (by rw [ref_K]; /-> ⊢ (1 / 2) ^ 2 * (3.6 / (1 + 11 / 20 * (1 / 2)) + T (F.K 0) (1 / 2)) ≤ 1 -/ linarith)]
    --> ⊢ 3.6 / (1 + 11 / 20 * (1 / 2)) ≤ 2.83
    norm_num
  have := ref.pos 0 _ (exp_pos (ref.xe F 0 0))
  --> this : 0 < ref.K 0 (rexp (ref.xe F 0 0))
  grw [se_eq, se_eq, mul_pow, mul_pow, (F.side_e C 0 0).eq, (F.side_e ref 0 0).eq, ← hb _ (ph_e ..), ← le, lh, r1,
    mul_right_comm]
  --> ⊢ 1 / (1 + b * ((1 + F.se ref 0 0) / (1 - F.se ref 0 0))) * ref.ge F 0 0 ^ 2 ≤ 1 / (1 + 2.83 * ((1 + F.se ref 0 0) / (1 - F.se ref 0 0))) * … * ref.ge F 0 0 ^ 2
  gcongr ?_ * _
  --> ⊢ 1 / (1 + b * ((1 + F.se ref 0 0) / (1 - F.se ref 0 0))) ≤ 1 / (1 + 2.83 * ((1 + F.se ref 0 0) / (1 - F.se ref 0 0))) * max 1 ((1 + 2.83 * 2.22) / (1 + b * 2.22))
  have e0 : 0 < (1 + F.se ref 0 0) / (1 - F.se ref 0 0) := by positivity
  generalize (1 + F.se ref 0 0) / _ = E at e0 e1
  --> E : ℝ;  e0 : 0 < E;  e1 : E ≤ 2.22
  --> ⊢ 1 / (1 + b * E) ≤ 1 / (1 + 2.83 * E) * max 1 ((1 + 2.83 * 2.22) / (1 + b * 2.22))
  rcases le_total 2.83 b with k | k
  --> k : 2.83 ≤ b
  · grw [← le_max_left, ← k, mul_one]
  --> k : b ≤ 2.83
  · grw [← le_max_right]
    --> ⊢ 1 / (1 + b * E) ≤ 1 / (1 + 2.83 * E) * ((1 + 2.83 * 2.22) / (1 + b * 2.22))
    field_simp
    --> ⊢ (1 + E * 2.83) * (1 + b * 2.22) ≤ (1 + b * E) * (1 + 2.83 * 2.22)
    linarith [mul_nonneg (sub_nonneg.2 k) (sub_nonneg.2 e1)]

end Fam
end MC.Outlier

end
end

section -- Outlier.Near



/-! The path distance, and the labels of the states of `depthRule`. -/

noncomputable section
namespace MC.Outlier
open Real Model

def Adm (K : ℝ → ℝ) : Prop := ∃ F : Fam, F.K 0 = K ∧ F.Still

inductive Near : (ℝ → ℝ) → (ℝ → ℝ) → ℝ → Prop
  | path {F : Fam} {d} : F.Speed d → Near (F.K 0) (F.K 1) d
  | trans {K K' K'' d d'} : Near K K' d → Near K' K'' d' → Near K K'' (d + d')

variable {C K K' L L' : ℝ → ℝ} {d d' κ ε : ℝ} {R : ℕ}

theorem Adm.const (h : 0 < d) : Adm fun _ => d := ⟨_, by simp [Fam.mob], Fam.still_const h⟩
theorem Adm.top : Adm Ktop := .const (d := 40) (by norm_num)
theorem Adm.ref : Adm (Fam.ref.K 0) := ⟨_, rfl, Fam.still_ref⟩
theorem Adm.nice : Adm K → Nice K | ⟨F, e, _⟩ => e ▸ F.nice 0

theorem Adm.step : Adm C → Adm K → Adm (C + T K) := by
  rintro ⟨_, rfl, h⟩ ⟨_, rfl, h'⟩
  --> w✝¹ : Fam;  h : w✝¹.Still;  w✝ : Fam;  h' : w✝.Still  ⊢ Adm (w✝¹.K 0 + T (w✝.K 0))
  exact ⟨_, by rfl, h.add h'.T⟩

theorem Adm.near (h : Adm K) (hd : 0 ≤ d) : Near K K d := by
  obtain ⟨F, rfl, h⟩ := h
  --> F : Fam;  h : F.Still  ⊢ Near (F.K 0) (F.K 0) d
  simpa only [h.1 1] using Near.path (h.speed hd)

theorem Near.step (h : Near K K' d) (hC : Adm C) (lo : Lo C κ) (hκ : 0 ≤ κ) : Near (C + T K) (C + T K') (ell κ * d) := by
  obtain ⟨_, rfl, hC⟩ := hC
  --> w✝ : Fam;  hC : w✝.Still;  lo : Lo (w✝.K 0) κ  ⊢ Near (w✝.K 0 + T K) (w✝.K 0 + T K') (ell κ * d)
  induction h with
  --> h : F✝.Speed d✝  ⊢ Near (w✝.K 0 + T (F✝.K 0)) (w✝.K 0 + T (F✝.K 1)) (ell κ * d✝)
  | path h => simpa only [Fam.add, Fam.T, hC.1 1] using Near.path (h.step hC lo hκ).1
  --> a✝¹ : Near K✝ K'✝ d✝;  a✝ : Near K'✝ K''✝ d'✝;  a : Near (w✝.K 0 + T K✝) (w✝.K 0 + T K'✝) (ell κ * d✝)
  --> b : Near (w✝.K 0 + T K'✝) (w✝.K 0 + T K''✝) (ell κ * d'✝)
  --> ⊢ Near (w✝.K 0 + T K✝) (w✝.K 0 + T K''✝) (ell κ * (d✝ + d'✝))
  | trans _ _ a b => exact mul_add (ell κ) _ _ ▸ a.trans b

theorem Near.first (h : Near K K' d) (hC : Adm C) (lo : Lo C κ) (hκ : 0 ≤ κ) (hL : Adm L) :
    |log (rho (C + T K) L) - log (rho (C + T K') L)| ≤ fir κ * d := by
  obtain ⟨_, rfl, hC⟩ := hC
  --> w✝ : Fam;  hC : w✝.Still;  lo : Lo (w✝.K 0) κ
  --> ⊢ |log (rho (w✝.K 0 + T K) L) - log (rho (w✝.K 0 + T K') L)| ≤ fir κ * d
  obtain ⟨_, rfl, hL⟩ := hL
  --> hC : w✝¹.Still;  lo : Lo (w✝¹.K 0) κ;  hL : w✝.Still
  --> ⊢ |log (rho (w✝¹.K 0 + T K) (w✝.K 0)) - log (rho (w✝¹.K 0 + T K') (w✝.K 0))| ≤ fir κ * d
  induction h with
  --> h : F✝.Speed d✝
  --> ⊢ |log (rho (w✝¹.K 0 + T (F✝.K 0)) (w✝.K 0)) - log (rho (w✝¹.K 0 + T (F✝.K 1)) (w✝.K 0))| ≤ fir κ * d✝
  | path h => simpa only [Fam.add, Fam.T, hC.1 1] using Fam.first (h.step hC lo hκ).1 (hL.speed le_rfl) (h.step hC lo hκ).2
  --> a✝¹ : Near K✝ K'✝ d✝;  a✝ : Near K'✝ K''✝ d'✝
  --> a : |log (rho (w✝¹.K 0 + T K✝) (w✝.K 0)) - log (rho (w✝¹.K 0 + T K'✝) (w✝.K 0))| ≤ fir κ * d✝
  --> b : |log (rho (w✝¹.K 0 + T K'✝) (w✝.K 0)) - log (rho (w✝¹.K 0 + T K''✝) (w✝.K 0))| ≤ fir κ * d'✝
  --> ⊢ |log (rho (w✝¹.K 0 + T K✝) (w✝.K 0)) - log (rho (w✝¹.K 0 + T K''✝) (w✝.K 0))| ≤ fir κ * (d✝ + d'✝)
  | trans _ _ a b => exact (abs_sub_le _ _ _).trans ((add_le_add a b).trans_eq (by ring))

theorem Near.mixed (h : Near K K' d) (h' : Near L L' d') :
    |log (rho K L) - log (rho K' L) - (log (rho K L') - log (rho K' L'))| ≤ 0.035 * d * d' := by
  induction h with
  --> a✝¹ : Near K✝ K'✝ d✝;  a✝ : Near K'✝ K''✝ d'✝
  --> a : |log (rho K✝ L) - log (rho K'✝ L) - (log (rho K✝ L') - log (rho K'✝ L'))| ≤ 35e-3 * d✝ * d'
  --> b : |log (rho K'✝ L) - log (rho K''✝ L) - (log (rho K'✝ L') - log (rho K''✝ L'))| ≤ 35e-3 * d'✝ * d'
  --> ⊢ |log (rho K✝ L) - log (rho K''✝ L) - (log (rho K✝ L') - log (rho K''✝ L'))| ≤ 35e-3 * (d✝ + d'✝) * d'
  | trans _ _ a b => rw [abs_le] at *; /-> a : -(35e-3 * d✝ * d') ≤ … ∧ log (rho K✝ L) - log (rho K'✝ L) - (log (rho K✝ L') - log (rho K'✝ L')) ≤ 35e-3 * d✝ * d';  b : -(35e-3 * d'✝ * d') ≤ … ∧ log (rho K'✝ L) - log (rho K''✝ L) - (log (rho K'✝ L') - log (rho K''✝ L')) ≤ 35e-3 * d'✝ * d'  ⊢ -(35e-3 * (d✝ + d'✝) * d') ≤ … ∧ log (rho K✝ L) - log (rho K''✝ L) - (log (rho K✝ L') - log (rho K''✝ L')) ≤ 35e-3 * (d✝ + d'✝) * d' -/ constructor <;> linarith
  | path h =>
    --> F✝ : Fam;  h : F✝.Speed d✝
    --> ⊢ |log (rho (F✝.K 0) L) - log (rho (F✝.K 1) L) - (log (rho (F✝.K 0) L') - log (rho (F✝.K 1) L'))| ≤ 35e-3 * d✝ * d'
    induction h' with
    --> h : F✝.Speed d✝¹;  a✝¹ : Near K✝ K'✝ d✝;  a✝ : Near K'✝ K''✝ d'✝
    --> a : |log (rho (F✝.K 0) K✝) - log (rho (F✝.K 1) K✝) - (log (rho (F✝.K 0) K'✝) - log (rho (F✝.K 1) K'✝))| ≤ 35e-3 * d✝¹ * d✝
    --> b : |log (rho (F✝.K 0) K'✝) - log (rho (F✝.K 1) K'✝) - (log (rho (F✝.K 0) K''✝) - log (rho (F✝.K 1) K''✝))| ≤ 35e-3 * d✝¹ * d'✝
    --> ⊢ |log (rho (F✝.K 0) K✝) - log (rho (F✝.K 1) K✝) - (log (rho (F✝.K 0) K''✝) - log (rho (F✝.K 1) K''✝))| ≤ 35e-3 * d✝¹ * (d✝ + d'✝)
    | trans _ _ a b => rw [abs_le] at *; constructor <;> linarith
    --> h : F✝¹.Speed d✝¹;  h' : F✝.Speed d✝
    --> ⊢ |log (rho (F✝¹.K 0) (F✝.K 0)) - log (rho (F✝¹.K 1) (F✝.K 0)) - (log (rho (F✝¹.K 0) (F✝.K 1)) - log (rho (F✝¹.K 1) (F✝.K 1)))| ≤ 35e-3 * d✝¹ * d✝
    | path h' => exact Fam.mixed h h'

def lowB (κ : ℝ) : ℝ := ((√(0.3025 + 4 * κ) - 0.55) / 2) ^ 2
def wOf (z κ : ℝ) : ℝ := √(z * √(max 1 ((1 + 2.83 * 2.22) / (1 + lowB κ * 2.22))))

def SigOK (z κ : ℝ) : Prop :=
  0 < z ∧ z < 1 ∧ 1 ≤ z ^ 2 * (1 + lowB κ * ((1 + z) / (1 - z))) * (1 + 2.696 * ((1 + z) / (1 - z)))

theorem Lo.lowB_le (h : Lo K κ) (hκ : 0 ≤ κ) (x) (p : Ph K x) : lowB κ ≤ K (exp x) :=
  h.sq_le p (by linarith [le_sqrt_of_sq_le (show 0.55 ^ 2 ≤ 0.3025 + 4 * κ by linarith)])
    (by linarith [sq_sqrt (show 0 ≤ 0.3025 + 4 * κ by linarith)])

theorem weight_le {z} (hz : SigOK z κ) (hκ : 0 ≤ κ) : Adm K → Adm L ∧ Lo L κ → Adm C ∧ Lo C κ →
    log (rho K L) - log (rho K (Fam.ref.K 0)) + log (rho C (Fam.ref.K 0)) ≤ log (wOf z κ) := by
  rintro ⟨F, rfl, -⟩ ⟨⟨L, rfl, -⟩, hL⟩ ⟨⟨C, rfl, -⟩, hC⟩
  --> F L : Fam;  hL : Lo (L.K 0) κ;  C : Fam;  hC : Lo (C.K 0) κ
  --> ⊢ log (rho (F.K 0) (L.K 0)) - log (rho (F.K 0) (Fam.ref.K 0)) + log (rho (C.K 0) (Fam.ref.K 0)) ≤ log (wOf z κ)
  have p (F F' : Fam) := (F.side_e F' 0 0).1.2.1
  --> p : ∀ (F F' : Fam), 0 < F.se F' 0 0
  have b0 : 0 ≤ lowB κ := sq_nonneg _
  have z0 := hz.1
  --> z0 : 0 < z
  have a := log_le_log (p _ _) (Fam.se_ref_le b0 (hC.lowB_le hκ) z0 hz.2.1 hz.2.2)
  --> a : log (C.se Fam.ref 0 0) ≤ log z
  have b := log_le_log (pow_pos (p _ _) _) (Fam.se_le_mul b0 (hL.lowB_le hκ) F)
  --> b : log (F.se L 0 0 ^ 2) ≤ log (F.se Fam.ref 0 0 ^ 2 * max 1 ((1 + 2.83 * 2.22) / (1 + lowB κ * 2.22)))
  rw [log_mul (pow_pos (p _ _) _).ne' (by positivity)] at b
  --> b : log (F.se L 0 0 ^ 2) ≤ log (F.se Fam.ref 0 0 ^ 2) + log (max 1 ((1 + 2.83 * 2.22) / (1 + lowB κ * 2.22)))
  simp only [Fam.se, log_pow] at a b
  --> a : ↑2 * log (rho (C.K 0) (Fam.ref.K 0)) ≤ log z
  --> b : ↑2 * (↑2 * log (rho (F.K 0) (L.K 0))) ≤ ↑2 * (↑2 * log (rho (F.K 0) (Fam.ref.K 0))) + …
  rw [wOf, log_sqrt, log_mul, log_sqrt]
  --> ⊢ … ≤ (log z + log (max 1 ((1 + 2.83 * 2.22) / (1 + lowB κ * 2.22))) / 2) / 2
  · linear_combination a / 2 + b / 4
  --> ⊢ 0 ≤ max 1 ((1 + 2.83 * 2.22) / (1 + lowB κ * 2.22))
  all_goals positivity

abbrev State := ℕ → ℝ → ℝ

def Fine (x : State) : Prop := ∀ j, Adm (x j)
def dem (ε : ℝ) (ξ : Multiset State) (j : ℕ) (G : ℝ) : ℝ := ε + (ξ.map fun x => T (x (j + 1)) G).sum

open Classical in
def lab (x : State) : ℕ := Nat.findGreatest (fun m => ∀ j, Lo (T (x j)) (m / 200)) 170
def labs (ξ : Multiset State) : ℕ := min (ξ.map lab).sum 2400

variable {x : State} {ξ : Multiset State}

theorem lab_le (x) : lab x ≤ 170 := by classical exact Nat.findGreatest_le _

theorem Fine.lo (h : Fine x) : ∀ j, Lo (T (x j)) (lab x / 200) := by
  classical
  exact Nat.findGreatest_spec (P := fun m => ∀ j, Lo (T (x j)) (m / 200)) (Nat.zero_le _)
    fun j => by simpa using lo_zero (h j).nice.T

theorem dem_cons (j) : dem ε (x ::ₘ ξ) j = dem ε ξ j + T (x (j + 1)) := by
  ext G
  --> G : ℝ  ⊢ dem ε (x ::ₘ ξ) j G = (dem ε ξ j + T (x (j + 1))) G
  simp only [dem, Multiset.map_cons, Multiset.sum_cons, Pi.add_apply]
  --> ⊢ ε + (T (x (j + 1)) G + (Multiset.map (fun x => T (x (j + 1)) G) ξ).sum) = ε + (Multiset.map (fun x => T (x (j + 1)) G) ξ).sum + T (x (j + 1)) G
  ring

theorem step_eq (M j) : (depthRule ε R).step M j = if j < R ∧ M.card < 40 then dem ε M j else Ktop := by
  unfold dem
  --> ⊢ (depthRule ε R).step M j = if j < R ∧ M.card < 40 then fun G => ε + (Multiset.map (fun x => T (x (j + 1)) G) M).sum else Ktop
  simp [depth_step, model, ite_and]

variable (hε : 0 < ε)
include hε

theorem adm_dem (h : ∀ x ∈ ξ, Fine x) (j) : Adm (dem ε ξ j) ∧ Lo (dem ε ξ j) (labs ξ / 200) := by
  suffices Adm (dem ε ξ j) ∧ Lo (dem ε ξ j) ((ξ.map lab).sum / 200) from
    ⟨this.1, this.2.mono (by gcongr; /-> this : Adm (dem ε ξ j) ∧ Lo (dem ε ξ j) (↑(Multiset.map lab ξ).sum / 200)  ⊢ labs ξ ≤ (Multiset.map lab ξ).sum -/ exact min_le_left _ _)⟩
  --> ⊢ Adm (dem ε ξ j) ∧ Lo (dem ε ξ j) (↑(Multiset.map lab ξ).sum / 200)
  induction ξ using Multiset.induction with
  | empty =>
    --> h : ∀ x ∈ 0, Fine x  ⊢ Adm (dem ε 0 j) ∧ Lo (dem ε 0 j) (↑(Multiset.map lab 0).sum / 200)
    have : Adm (dem ε 0 j) := .const (d := ε + 0) (by simpa)
    exact ⟨this, by simpa using lo_zero this.nice⟩
  | cons x ξ ih =>
    --> x : State
    --> ih : (∀ x ∈ ξ, Fine x) → Adm (dem ε ξ j) ∧ Lo (dem ε ξ j) (↑(Multiset.map lab ξ).sum / 200)
    --> h : ∀ x_1 ∈ x ::ₘ ξ, Fine x_1
    --> ⊢ Adm (dem ε (x ::ₘ ξ) j) ∧ Lo (dem ε (x ::ₘ ξ) j) (↑(Multiset.map lab (x ::ₘ ξ)).sum / 200)
    rw [Multiset.forall_mem_cons] at h
    --> h : Fine x ∧ ∀ x ∈ ξ, Fine x
    obtain ⟨a, b⟩ := ih h.2
    --> a : Adm (dem ε ξ j);  b : Lo (dem ε ξ j) (↑(Multiset.map lab ξ).sum / 200)
    rw [dem_cons]
    --> ⊢ Adm (dem ε ξ j + T (x (j + 1))) ∧ Lo (dem ε ξ j + T (x (j + 1))) (↑(Multiset.map lab (x ::ₘ ξ)).sum / 200)
    exact ⟨a.step (h.1 _), (b.add (h.1.lo _) a.nice (h.1 _).nice.T).mono (by simp [add_div, add_comm])⟩

theorem fine_step (h : ∀ x ∈ ξ, Fine x) (j) :
    Adm ((depthRule ε R).step ξ j) ∧ Lo ((depthRule ε R).step ξ j) (labs ξ / 200) := by
  rw [step_eq]
  --> ⊢ Adm (if j < R ∧ ξ.card < 40 then dem ε ξ j else Ktop) ∧ Lo (if j < R ∧ ξ.card < 40 then dem ε ξ j else Ktop) (↑(labs ξ) / 200)
  split_ifs
  --> h✝ : j < R ∧ ξ.card < 40  ⊢ Adm (dem ε ξ j) ∧ Lo (dem ε ξ j) (↑(labs ξ) / 200)
  · exact adm_dem hε h j
  --> h✝ : ¬(j < R ∧ ξ.card < 40)  ⊢ Adm Ktop ∧ Lo Ktop (↑(labs ξ) / 200)
  · exact ⟨.top, fun x _ => by grw [labs, min_le_right, Ktop_apply]; /-> x : ℝ;  x✝ : Ph Ktop x  ⊢ ↑2400 / 200 ≤ (1 + 11 / 20 * rexp x) * 40 -/ linarith [exp_pos x]⟩

theorem fine_of_mem {r} (h : x ∈ ((depthRule ε R).law r).supp) : Fine x := by
  induction r generalizing x with
  --> h : x ∈ ((depthRule ε R).law 0).supp
  | zero => exact (Auto.mem_supp_law_zero _).1 h ▸ fun _ => .top
  | succ r ih =>
    --> ih : ∀ {x : State}, x ∈ ((depthRule ε R).law r).supp → Fine x
    --> h : x ∈ ((depthRule ε R).law (r + 1)).supp
    obtain ⟨M, m, rfl⟩ := (Auto.mem_supp_law_succ _).1 h
    --> M : Multiset State;  m : ∀ a ∈ M, a ∈ ((depthRule ε R).law r).supp
    --> h : (depthRule ε R).step M ∈ ((depthRule ε R).law (r + 1)).supp  ⊢ Fine ((depthRule ε R).step M)
    exact fun j => (fine_step hε (fun x e => ih (m x e)) j).1

theorem lt_lab (h : ∀ x ∈ ξ, Fine x) {m} (hm : m < 170) (l : 2800 * (m + 1) / (9 * (199 - m)) < (ξ.map lab).sum) :
    m < lab ((depthRule ε R).step ξ) := by
  classical
  refine Nat.le_findGreatest hm fun j => ?_
  --> j : ℕ  ⊢ Lo (T ((depthRule ε R).step ξ j)) (↑m.succ / 200)
  obtain ⟨⟨F, e, -⟩, lo⟩ := fine_step (R := R) hε h j
  --> lo : Lo ((depthRule ε R).step ξ j) (↑(labs ξ) / 200);  F : Fam;  e : F.K 0 = (depthRule ε R).step ξ j
  rw [← e] at lo ⊢
  --> lo : Lo (F.K 0) (↑(labs ξ) / 200)  ⊢ Lo (T (F.K 0)) (↑m.succ / 200)
  have k : _ < labs ξ := lt_min l (Nat.div_lt_of_lt_mul (by omega))
  --> k : 2800 * (m + 1) / (9 * (199 - m)) < labs ξ
  rw [Nat.div_lt_iff_lt_mul (by omega)] at k
  --> k : 2800 * (m + 1) < labs ξ * (9 * (199 - m))
  rify [show m ≤ 199 by omega] at k
  --> k : 2800 * (↑m + 1) < ↑(labs ξ) * (9 * (199 - ↑m))
  exact Fam.T_lo lo (by positivity) (by push_cast; /-> ⊢ (↑m + 1) / 200 * (9 * (↑(labs ξ) / 200) + 14) ≤ 9 * (↑(labs ξ) / 200) -/ linarith)

end MC.Outlier

end
end

section -- Outlier.Dist


/-! The labels are stochastically larger than a histogram. -/

noncomputable section
namespace MC.Outlier
open Finset Model

/-- `C m` bounds the probability that a label is below `m`, and `Q N n` that a sum of `N` labels is below `n`. -/
structure Hist (C : ℕ → ℝ) (Q : ℕ → ℕ → ℝ) : Prop where
  C0 : C 0 = 0
  C1 : C 171 = 1
  mono : ∀ m < 171, 0 < C (m + 1) - C m
  inv : ∀ m < 170, ∑ N ∈ range 40, poiW N * Q N (2800 * (m + 1) / (9 * (199 - m)) + 1) ≤ C (m + 1)
  Q0 : ∀ n, Q 0 n = if n = 0 then 0 else 1
  Qs : ∀ N n, Q (N + 1) n = ∑ m ∈ range 171, (C (m + 1) - C m) * Q N (n - m)

def Below (Q f : ℕ → ℕ → ℝ) (c : ℝ) : Prop := (∀ N < 39, ∀ n < 2400, 0 < f N n - f N (n + 1)) ∧
  4 * ∑ N ∈ range 39, poiW N * (f N 2400 + ∑ n ∈ range 2400, (f N n - f N (n + 1)) * Q N (n + 1)) ≤ c

variable {α : Type} {C : ℕ → ℝ} {Q : ℕ → ℕ → ℝ} {ε : ℝ}

def cdf (μ : Law α) (l : α → ℕ) (n : ℕ) : ℝ := μ fun a => if l a < n then 1 else 0

theorem le_of_cdf {μ : Law α} (h1 : μ.mass = 1) {l : α → ℕ} {B : ℕ} (hl : ∀ a, l a ≤ B) (f : ℕ → ℝ)
    (hf : ∀ n < B, 0 ≤ f n - f (n + 1)) (h : ∀ n < B, cdf μ l (n + 1) ≤ C (n + 1)) :
    μ (fun a => f (l a)) ≤ f B + ∑ n ∈ range B, (f n - f (n + 1)) * C (n + 1) := by
  have e (k) (hk : k ≤ B) : f k = f B + ∑ n ∈ range B, (f n - f (n + 1)) * if k < n + 1 then 1 else 0 := by
    clear * - hk
    induction B, hk using Nat.le_induction with
    --> ⊢ f k = f k + ∑ n ∈ range k, (f n - f (n + 1)) * if k < n + 1 then 1 else 0
    | base => rw [sum_eq_zero fun n hn => by simp [(mem_range.1 hn).not_ge], add_zero]
    --> ih : f k = f B + ∑ n ∈ range B, (f n - f (n + 1)) * if k < n + 1 then 1 else 0
    --> ⊢ f k = f (B + 1) + ∑ n ∈ range (B + 1), (f n - f (n + 1)) * if k < n + 1 then 1 else 0
    | succ B hk ih => rw [sum_range_succ, if_pos (by omega)]; /-> ⊢ f k = f (B + 1) + ((∑ x ∈ range B, (f x - f (x + 1)) * if k < x + 1 then 1 else 0) + (f B - f (B + 1)) * 1) -/ linarith
  rw [μ.E_congr fun a _ => e _ (hl a), Law.E_add, Law.E_const, h1, mul_one, Law.E_sum]
  --> ⊢ (f B + ∑ k ∈ range B, μ fun a => (f k - f (k + 1)) * if l a < k + 1 then 1 else 0) ≤ …
  gcongr with n hn
  --> n : ℕ;  hn : n ∈ range B
  --> ⊢ (μ fun a => (f n - f (n + 1)) * if l a < n + 1 then 1 else 0) ≤ (f n - f (n + 1)) * C (n + 1)
  rw [Law.E_const_mul]
  --> ⊢ ((f n - f (n + 1)) * μ fun a => if l a < n + 1 then 1 else 0) ≤ (f n - f (n + 1)) * C (n + 1)
  exact mul_le_mul_of_nonneg_left (h n (mem_range.1 hn)) (hf n (mem_range.1 hn))

namespace Hist
variable (H : Hist C Q)
include H

theorem iid {μ : Law State} (h1 : μ.mass = 1) (h : ∀ m < 170, cdf μ lab (m + 1) ≤ C (m + 1)) (N n) :
    cdf (μ.iid N) (fun ξ => (ξ.map lab).sum) n ≤ Q N n := by
  induction N generalizing n with
  --> ⊢ cdf (μ.iid 0) (fun ξ => (Multiset.map lab ξ).sum) n ≤ Q 0 n
  | zero => simp [cdf, H.Q0, Nat.pos_iff_ne_zero]
  | succ N ih =>
    --> ih : ∀ (n : ℕ), cdf (μ.iid N) (fun ξ => (Multiset.map lab ξ).sum) n ≤ Q N n
    --> ⊢ cdf (μ.iid (N + 1)) (fun ξ => (Multiset.map lab ξ).sum) n ≤ Q (N + 1) n
    have e (f : ℕ → ℝ) (B) : f B * C (B + 1) + ∑ n ∈ range B, (f n - f (n + 1)) * C (n + 1) =
        ∑ m ∈ range (B + 1), (C (m + 1) - C m) * f m := by
      induction B with
      --> ⊢ f 0 * C (0 + 1) + ∑ n ∈ range 0, (f n - f (n + 1)) * C (n + 1) = ∑ m ∈ range (0 + 1), (C (m + 1) - C m) * f m
      | zero => simp [H.C0, mul_comm]
      --> ih : f B * C (B + 1) + ∑ n ∈ range B, (f n - f (n + 1)) * C (n + 1) = ∑ m ∈ range (B + 1), (C (m + 1) - C m) * f m
      --> ⊢ f (B + 1) * C (B + 1 + 1) + ∑ n ∈ range (B + 1), (f n - f (n + 1)) * C (n + 1) = ∑ m ∈ range (B + 1 + 1), (C (m + 1) - C m) * f m
      | succ B ih => rw [sum_range_succ, sum_range_succ]; /-> ⊢ f (B + 1) * C (B + 1 + 1) + (∑ x ∈ range B, (f x - f (x + 1)) * C (x + 1) + (f B - f (B + 1)) * C (B + 1)) = ∑ x ∈ range (B + 1), (C (x + 1) - C x) * f x + (C (B + 1 + 1) - C (B + 1)) * f (B + 1) -/ linarith
    refine le_of_eq_of_le ?_ ((le_of_cdf h1 lab_le (fun m => cdf (μ.iid N) (fun ξ => (ξ.map lab).sum) (n - m))
      (fun m _ => sub_nonneg.2 <| Law.E_mono' _ fun ξ => by split_ifs <;> first | omega | simp) h).trans ?_)
    --> ⊢ … = μ fun a => cdf (μ.iid N) (fun ξ => (Multiset.map lab ξ).sum) (n - lab a)
    · simp only [cdf, Law.iid_succ_apply, Multiset.map_cons, Multiset.sum_cons, lt_tsub_iff_left]
    --> ⊢ cdf (μ.iid N) (fun ξ => (Multiset.map lab ξ).sum) (n - 170) + ∑ n_1 ∈ range 170, (cdf (μ.iid N) (fun ξ => (Multiset.map lab ξ).sum) (n - n_1) - cdf (μ.iid N) (fun ξ => (Multiset.map lab ξ).sum) (n - (n_1 + 1))) * C (n_1 + 1) ≤ Q (N + 1) n
    · replace e := e (fun m => cdf (μ.iid N) (fun ξ => (ξ.map lab).sum) (n - m)) 170
      --> e : cdf (μ.iid N) (fun ξ => (Multiset.map lab ξ).sum) (n - 170) * C (170 + 1) + ∑ n_1 ∈ range 170, (cdf (μ.iid N) (fun ξ => (Multiset.map lab ξ).sum) (n - n_1) - cdf (μ.iid N) (fun ξ => (Multiset.map lab ξ).sum) (n - (n_1 + 1))) * C (n_1 + 1) = ∑ m ∈ range (170 + 1), (C (m + 1) - C m) * cdf (μ.iid N) (fun ξ => (Multiset.map lab ξ).sum) (n - m)
      rw [H.C1, mul_one] at e
      --> e : cdf (μ.iid N) (fun ξ => (Multiset.map lab ξ).sum) (n - 170) + ∑ n_1 ∈ range 170, (cdf (μ.iid N) (fun ξ => (Multiset.map lab ξ).sum) (n - n_1) - cdf (μ.iid N) (fun ξ => (Multiset.map lab ξ).sum) (n - (n_1 + 1))) * C (n_1 + 1) = ∑ m ∈ range (170 + 1), (C (m + 1) - C m) * cdf (μ.iid N) (fun ξ => (Multiset.map lab ξ).sum) (n - m)
      rw [e, H.Qs]
      --> ⊢ ∑ m ∈ range (170 + 1), (C (m + 1) - C m) * cdf (μ.iid N) (fun ξ => (Multiset.map lab ξ).sum) (n - m) ≤ ∑ m ∈ range 171, (C (m + 1) - C m) * Q N (n - m)
      exact sum_le_sum fun m hm => mul_le_mul_of_nonneg_left (ih _) (H.mono m (mem_range.1 hm)).le

theorem law (hε : 0 < ε) (R r m) (hm : m < 170) : cdf ((depthRule ε R).law r) lab (m + 1) ≤ C (m + 1) := by
  have top {m} (hm : m < 170) : ¬lab (depthRule ε R).top < m + 1 := by
    classical
    refine not_lt.2 (Nat.le_findGreatest hm fun j => ?_)
    --> j : ℕ  ⊢ Lo (T ((depthRule ε R).top j)) (↑(m + 1) / 200)
    obtain ⟨F, e, -⟩ := Adm.top
    --> F : Fam;  e : F.K 0 = Ktop
    rw [depth_top, ← e]
    --> ⊢ Lo (T (F.K 0)) (↑(m + 1) / 200)
    exact Fam.T_lo (κ := 40) (fun x _ => by simp [e, Real.exp_nonneg]) (by norm_num) (by grw [hm]; /-> ⊢ ↑(170 + 1) / 200 * (9 * 40 + 14) ≤ 9 * 40 -/ norm_num)
  induction r generalizing m with
  | zero =>
    --> ⊢ cdf ((depthRule ε R).law 0) lab (m + 1) ≤ C (m + 1)
    rw [cdf, Auto.law_zero_apply, if_neg (top hm), ← sub_zero (C _), ← H.C0, ← sum_range_sub, H.C0]
    --> ⊢ 0 ≤ ∑ i ∈ range (m + 1), (C (i + 1) - C i)
    exact sum_nonneg fun k hk => (H.mono k (by grind)).le
  | succ r ih =>
    --> ih : ∀ m < 170, cdf ((depthRule ε R).law r) lab (m + 1) ≤ C (m + 1)
    --> ⊢ cdf ((depthRule ε R).law (r + 1)) lab (m + 1) ≤ C (m + 1)
    grw [cdf, Auto.law_succ_apply, if_neg (top hm), mul_zero, add_zero, Law.poi_apply, ← H.inv m hm]
    --> ⊢ (∑ N ∈ range (depthRule ε R).Δ, poiW N * (((depthRule ε R).law r).iid N) fun M => if lab ((depthRule ε R).step M) < m + 1 then 1 else 0) ≤ ∑ N ∈ range 40, poiW N * Q N (2800 * (m + 1) / (9 * (199 - m)) + 1)
    refine sum_le_sum fun N _ => mul_le_mul_of_nonneg_left
      (le_trans (Law.E_mono _ fun ξ hξ => ?_) (H.iid (Auto.mass_law _ _) ih _ _)) (poiW_pos N).le
    --> N : ℕ;  x✝ : N ∈ range (depthRule ε R).Δ;  ξ : Multiset (ℕ → ℝ → ℝ)
    --> hξ : ξ ∈ (((depthRule ε R).law r).iid N).supp
    --> ⊢ (if lab ((depthRule ε R).step ξ) < m + 1 then 1 else 0) ≤ if (fun ξ => (Multiset.map lab ξ).sum) ξ < 2800 * (m + 1) / (9 * (199 - m)) + 1 then 1 else 0
    have := lt_lab (R := R) hε (fun x e => fine_of_mem hε ((Law.mem_supp_iid.1 hξ).2 x e)) hm
    --> this : 2800 * (m + 1) / (9 * (199 - m)) < (Multiset.map lab ξ).sum → m < lab ((depthRule ε R).step ξ)
    dsimp only
    --> ⊢ … ≤ if (Multiset.map lab ξ).sum < … then 1 else 0
    split_ifs <;> first | omega | simp

theorem mean (hε : 0 < ε) (R) {f c} (h : Below Q f c) :
    4 * ((depthRule ε R).law R).poi 39 (fun ξ => f ξ.card (labs ξ)) ≤ c := by
  grw [← h.2, Law.poi_apply]
  --> ⊢ (4 * ∑ N ∈ range 39, poiW N * (((depthRule ε R).law R).iid N) fun ξ => f ξ.card (labs ξ)) ≤ 4 * ∑ N ∈ range 39, poiW N * (f N 2400 + ∑ n ∈ range 2400, (f N n - f N (n + 1)) * Q N (n + 1))
  gcongr 3 with N hN
  --> N : ℕ;  hN : N ∈ range 39  ⊢ 0 ≤ poiW N
  · exact (poiW_pos N).le
  --> N : ℕ;  hN : N ∈ range 39
  --> ⊢ ((((depthRule ε R).law R).iid N) fun ξ => f ξ.card (labs ξ)) ≤ f N 2400 + …
  rw [Law.E_congr _ (g := fun ξ => f N (labs ξ)) fun ξ hξ => by rw [(Law.mem_supp_iid.1 hξ).1]]
  --> ⊢ ((((depthRule ε R).law R).iid N) fun ξ => f N (labs ξ)) ≤ …
  refine le_of_cdf (by simp) (fun _ => min_le_right _ _) _ (fun n hn => (h.1 N (mem_range.1 hN) n hn).le)
    fun n hn => le_of_eq_of_le ?_ (H.iid (Auto.mass_law _ _) (H.law hε R R) _ _)
  --> n : ℕ;  hn : n < 2400
  --> ⊢ cdf (((depthRule ε R).law R).iid N) (fun x => min (Multiset.map lab x).sum 2400) (n + 1) = cdf (((depthRule ε R).law R).iid N) (fun ξ => (Multiset.map lab ξ).sum) (n + 1)
  simp [cdf, hn.not_ge]

end Hist
end MC.Outlier

end
end

section -- Outlier.Renewal


/-! The renewal argument: a transfer operator with a short memory has no eigenvalue `≤ -1`. -/

noncomputable section
namespace MC.Outlier
open Real Filter Topology

def lipP (D : ℝ) : ℝ := 1 + 0.62 * D + 0.16 * D ^ 2
def supP (D : ℝ) : ℝ := 0.108 + 1.02 * D + 0.73 * D ^ 2

/-- The numerical conditions on the constants of the letters. -/
structure Small {Ξ : Type} (ν : Law Ξ) (w ℓ a s : Ξ → ℝ) : Prop where
  inner : ∀ D, 0 ≤ D → 4 * ν (fun ξ => w ξ * (ℓ ξ * lipP (0.105 * s ξ + a ξ + ℓ ξ * D) +
    s ξ * supP (0.105 * s ξ + a ξ + ℓ ξ * D))) ≤ lipP D
  outer : ∀ D, 0 ≤ D → 4 * ν (fun ξ => w ξ * ((0.14 * ℓ ξ * lipP (0.105 * s ξ + a ξ + ℓ ξ * D) +
    (0.035 * s ξ + a ξ) * supP (0.105 * s ξ + a ξ + ℓ ξ * D)) / 0.105)) ≤ lipP D
  far : ∀ D, 0 ≤ D → 4 * ν (fun ξ => w ξ * supP (0.105 * s ξ + a ξ + ℓ ξ * D)) ≤ 0.6 + 0.52 * D + 0.12 * D ^ 2
  mean : 4 * ν (fun ξ => w ξ * ((0.105 * s ξ + a ξ) * lipP (0.105 * s ξ + a ξ)) ^ 2) ≤ 4 * 0.106 ^ 2

/-- States `X`, letters `Ξ` and log weights `L`. `Same n` relates the states that coalesce within `n` steps. -/
structure Chain (X Ξ : Type) where
  ν : Law Ξ
  Φ : Ξ → X → X
  r : X
  L : X → X → ℝ
  Near : X → X → ℝ → Prop
  Same : ℕ → X → X → Prop
  R : ℕ
  (w ℓ a s : Ξ → ℝ)
  small : Small ν w ℓ a s
  same_zero : ∀ {x y}, Same 0 x y → x = y
  same_succ : ∀ {n x y} ξ, Same (n + 1) x y → Same n (Φ ξ x) (Φ ξ y)
  same_all : ∀ x y, Same R x y
  symm : ∀ x y, L x y = L y x
  near_r : Near r r 0
  near : ∀ {x y d}, Near x y d → Near x x 0 ∧ Near y y 0 ∧ 0 ≤ d
  trans : ∀ {x y z d d'}, Near x y d → Near y z d' → Near x z (d + d')
  pos : ∀ ξ, 0 < w ξ ∧ 0 ≤ ℓ ξ ∧ 0 ≤ a ξ ∧ 0 ≤ s ξ
  contract : ∀ ξ ∈ ν.supp, ∀ {x y d}, Near x y d → Near (Φ ξ x) (Φ ξ y) (ℓ ξ * d)
  first : ∀ ξ ∈ ν.supp, ∀ {x y z d}, Near x y d → Near z z 0 → |L (Φ ξ x) z - L (Φ ξ y) z| ≤ a ξ * d
  mixed : ∀ {x y d x' y' d'}, Near x y d → Near x' y' d' → |L x x' - L y x' - (L x y' - L y y')| ≤ 0.035 * d * d'
  spread : ∀ ξ ∈ ν.supp, Near (Φ ξ r) r (s ξ)
  weight : ∀ ξ ∈ ν.supp, ∀ {x y l}, Near x x 0 → Near y y 0 → Near l l 0 →
    L x (Φ ξ l) - L x r + L (Φ ξ y) r ≤ log (w ξ)

theorem abs_exp_mul_sub_le {u u' f f' v A B : ℝ} (h : |f - f'| ≤ exp (v - min u u') * A)
    (h1 : |f| ≤ exp (v - u) * B) (h2 : |f'| ≤ exp (v - u') * B) :
    |exp u * f - exp u' * f'| ≤ exp v * (A + |u - u'| * B) := by
  wlog l : u ≤ u' generalizing u u' f f'
  --> this : ∀ {u u' f f' : ℝ}, |f - f'| ≤ rexp (v - min u u') * A → |f| ≤ rexp (v - u) * B → |f'| ≤ rexp (v - u') * B → u ≤ u' → |rexp u * f - rexp u' * f'| ≤ rexp v * (A + |u - u'| * B)
  --> l : ¬u ≤ u'
  · rw [abs_sub_comm, abs_sub_comm u]
    --> ⊢ |rexp u' * f' - rexp u * f| ≤ rexp v * (A + |u' - u| * B)
    exact this (by rwa [abs_sub_comm, min_comm]) h2 h1 (not_le.1 l).le
  --> l : u ≤ u'
  rw [min_eq_left l] at h
  --> h : |f - f'| ≤ rexp (v - u) * A
  have e : |exp u - exp u'| ≤ |u - u'| * exp u' := by
    rw [abs_of_nonpos (by simpa), abs_of_nonpos (by simpa)]
    --> ⊢ -(rexp u - rexp u') ≤ -(u - u') * rexp u'
    have := add_one_le_exp (u - u')
    --> this : u - u' + 1 ≤ rexp (u - u')
    rw [exp_sub, le_div_iff₀ (exp_pos _)] at this
    --> this : (u - u' + 1) * rexp u' ≤ rexp u
    linarith
  rw [show exp u * f - exp u' * f' = exp u * (f - f') + (exp u - exp u') * f' by ring]
  --> ⊢ |rexp u * (f - f') + (rexp u - rexp u') * f'| ≤ rexp v * (A + |u - u'| * B)
  grw [abs_add_le, abs_mul, abs_mul, h, e, h2, abs_exp, exp_sub, exp_sub]
  --> ⊢ rexp u * (rexp v / rexp u * A) + |u - u'| * rexp u' * (rexp v / rexp u' * B) ≤ rexp v * (A + |u - u'| * B)
  apply le_of_eq
  --> ⊢ rexp u * (rexp v / rexp u * A) + |u - u'| * rexp u' * (rexp v / rexp u' * B) = rexp v * (A + |u - u'| * B)
  field_simp

namespace Chain
variable {X Ξ : Type} (C : Chain X Ξ)

def step (ξ : Ξ) (e : X × (X → ℝ)) : X × (X → ℝ) := (C.Φ ξ e.1, fun l => C.L e.1 (C.Φ ξ l) + e.2 (C.Φ ξ l))
def norm (e : X × (X → ℝ)) : ℝ := e.2 C.r + C.L e.1 C.r
def logW (ξ : Ξ) (e : X × (X → ℝ)) : ℝ := C.norm (C.step ξ e) - C.norm e
def Lip (b : X → ℝ) (β : ℝ) : Prop := 0 ≤ β ∧ ∀ {x y d}, C.Near x y d → |b x - b y| ≤ β * d

def Size (e : X × (X → ℝ)) (v D : ℝ) : Prop :=
  (∀ l, C.Near l l 0 → e.2 l - e.2 C.r ≤ v) ∧ ∃ d β, C.Near e.1 C.r d ∧ C.Lip e.2 β ∧ 0.105 * d + β ≤ D

def Coal : ℕ → X × (X → ℝ) → X × (X → ℝ) → Prop
  | 0, e, e' => e.1 = e'.1 ∧ ∀ l, e.2 l - e'.2 l = e.2 C.r - e'.2 C.r
  | n + 1, e, e' => ∀ ξ, Coal n (C.step ξ e) (C.step ξ e')

theorem coal_all (e e') : C.Coal (C.R + C.R) e e' := by
  have h1 (n k : ℕ) (hk : n + k = C.R) (e e' : X × (X → ℝ)) (h : e.1 = e'.1)
      (hb : ∀ l l', C.Same k l l' → e.2 l - e'.2 l = e.2 l' - e'.2 l') : C.Coal n e e' := by
    induction n generalizing k e e' with
    --> hk : 0 + k = C.R  ⊢ C.Coal 0 e e'
    | zero => exact ⟨h, fun l => hb _ _ ((show C.R = k by omega) ▸ C.same_all _ _)⟩
    | succ n ih =>
      --> ih : ∀ (k : ℕ), n + k = C.R → ∀ (e e' : X × (X → ℝ)), e.1 = e'.1 → (∀ (l l' : X), C.Same k l l' → e.2 l - e'.2 l = e.2 l' - e'.2 l') → C.Coal n e e'
      --> hk : n + 1 + k = C.R  ⊢ C.Coal (n + 1) e e'
      exact fun ξ => ih (k + 1) (by omega) _ _ (congrArg (C.Φ ξ) h) fun l l' s => by
        --> ξ : Ξ;  l l' : X;  s : C.Same (k + 1) l l'
        --> ⊢ (C.step ξ e).2 l - (C.step ξ e').2 l = (C.step ξ e).2 l' - (C.step ξ e').2 l'
        simpa [step, h] using hb _ _ (C.same_succ ξ s)
  have h2 (n : ℕ) (h : C.Same n e.1 e'.1) : C.Coal (C.R + n) e e' := by
    induction n generalizing e e' with
    --> h : C.Same 0 e.1 e'.1  ⊢ C.Coal (C.R + 0) e e'
    | zero => exact h1 _ 0 rfl _ _ (C.same_zero h) fun l l' s => by rw [C.same_zero s]
    --> ih : ∀ (e e' : X × (X → ℝ)), C.Same n e.1 e'.1 → C.Coal (C.R + n) e e';  h : C.Same (n + 1) e.1 e'.1
    --> ⊢ C.Coal (C.R + (n + 1)) e e'
    | succ n ih => exact fun ξ => ih _ _ (C.same_succ ξ h)
  exact h2 _ (C.same_all _ _)

theorem size_base {v D} (hv : 0 ≤ v) (hD : 0 ≤ D) : C.Size (C.r, 0) v D :=
  ⟨by simp [hv], 0, 0, C.near_r, ⟨le_rfl, by simp⟩, by simpa⟩

variable {C} {e e' : X × (X → ℝ)} {v v' D c t : ℝ} {ξ : Ξ}

theorem Size.nonneg (h : C.Size e v D) : 0 ≤ D := by
  obtain ⟨-, d, β, hd, hβ, l⟩ := h
  --> d β : ℝ;  hd : C.Near e.1 C.r d;  hβ : C.Lip e.2 β;  l : 0.105 * d + β ≤ D
  linarith [hβ.1, (C.near hd).2.2]

theorem Size.mono (h : C.Size e v D) (l : v ≤ v') : C.Size e v' D := ⟨fun x hx => (h.1 x hx).trans l, h.2⟩

theorem Size.step (h : C.Size e v D) (hξ : ξ ∈ C.ν.supp) :
    C.Size (C.step ξ e) (v + log (C.w ξ) - C.logW ξ e) (0.105 * C.s ξ + C.a ξ + C.ℓ ξ * D) := by
  obtain ⟨hv, d, β, hd, ⟨β0, hβ⟩, l⟩ := h
  --> hv : ∀ (l : X), C.Near l l 0 → e.2 l - e.2 C.r ≤ v;  d β : ℝ;  hd : C.Near e.1 C.r d
  --> l : 0.105 * d + β ≤ D;  β0 : 0 ≤ β;  hβ : ∀ {x y : X} {d : ℝ}, C.Near x y d → |e.2 x - e.2 y| ≤ β * d
  obtain ⟨-, hl, ha, -⟩ := C.pos ξ
  --> hl : 0 ≤ C.ℓ ξ;  ha : 0 ≤ C.a ξ
  have g := (C.near hd).1
  --> g : C.Near e.1 e.1 0
  refine ⟨fun x hx => ?_, _, C.a ξ + C.ℓ ξ * β, C.trans (C.contract ξ hξ hd) (C.spread ξ hξ),
    ⟨by positivity, fun {x y d} n => ?_⟩, by nlinarith⟩
  --> x : X;  hx : C.Near x x 0  ⊢ (C.step ξ e).2 x - (C.step ξ e).2 C.r ≤ v + log (C.w ξ) - C.logW ξ e
  · simp only [logW, norm, Chain.step]
    --> ⊢ C.L e.1 (C.Φ ξ x) + e.2 (C.Φ ξ x) - (C.L e.1 (C.Φ ξ C.r) + e.2 (C.Φ ξ C.r)) ≤ v + log (C.w ξ) - (C.L e.1 (C.Φ ξ C.r) + e.2 (C.Φ ξ C.r) + C.L (C.Φ ξ e.1) C.r - (e.2 C.r + C.L e.1 C.r))
    linarith [C.weight ξ hξ g g hx, hv _ (C.near (C.contract ξ hξ hx)).1]
  --> hd : C.Near e.1 C.r d✝;  l : 0.105 * d✝ + β ≤ D;  x y : X;  n : C.Near x y d
  --> ⊢ |(C.step ξ e).2 x - (C.step ξ e).2 y| ≤ (C.a ξ + C.ℓ ξ * β) * d
  · simp only [Chain.step, add_sub_add_comm, C.symm e.1]
    --> ⊢ |C.L (C.Φ ξ x) e.1 - C.L (C.Φ ξ y) e.1 + (e.2 (C.Φ ξ x) - e.2 (C.Φ ξ y))| ≤ (C.a ξ + C.ℓ ξ * β) * d
    grw [abs_add_le, C.first ξ hξ n g, hβ (C.contract ξ hξ n)]
    --> ⊢ C.a ξ * d + β * (C.ℓ ξ * d) ≤ (C.a ξ + C.ℓ ξ * β) * d
    linarith

variable (C) in
structure Sol (t : ℝ) (F : X × (X → ℝ) → ℝ) : Prop where
  t0 : 0 ≤ t
  t1 : t ≤ 1
  eq : ∀ e, F e = -(4 * t) * C.ν fun ξ => exp (C.logW ξ e) * F (C.step ξ e)
  coal : ∀ e e', C.Coal 0 e e' → F e = F e'

variable (C) in
def Bound (F : X × (X → ℝ) → ℝ) (c : ℝ) : Prop := 0 ≤ c ∧ ∀ {e v D}, C.Size e v D → |F e| ≤ exp v * (c * supP D)

namespace Sol
variable {F : X × (X → ℝ) → ℝ} (H : C.Sol t F)
include H

theorem abs_le {f g : Ξ → ℝ} (h : ∀ ξ ∈ C.ν.supp, |f ξ| ≤ g ξ) : |-(4 * t) * C.ν f| ≤ 4 * C.ν g := by
  rw [abs_mul, abs_neg, abs_of_nonneg (by linarith [H.t0])]
  --> ⊢ 4 * t * |C.ν f| ≤ 4 * C.ν g
  grw [H.t1, C.ν.abs_E_le_of_le h, mul_one]

theorem abs_le_step {g : Ξ → ℝ}
    (h : ∀ ξ ∈ C.ν.supp, |F (C.step ξ e)| ≤ exp (v + log (C.w ξ) - C.logW ξ e) * g ξ) :
    |F e| ≤ exp v * (4 * C.ν fun ξ => C.w ξ * g ξ) := by
  rw [H.eq, mul_left_comm, ← C.ν.E_const_mul _ (exp v)]
  --> ⊢ |-(4 * t) * C.ν fun ξ => rexp (C.logW ξ e) * F (C.step ξ e)| ≤ 4 * C.ν fun a => rexp v * (C.w a * g a)
  refine H.abs_le fun ξ hξ => ?_
  --> ξ : Ξ;  hξ : ξ ∈ C.ν.supp  ⊢ |rexp (C.logW ξ e) * F (C.step ξ e)| ≤ rexp v * (C.w ξ * g ξ)
  grw [abs_mul, h ξ hξ, abs_exp, exp_sub, exp_add, exp_log (C.pos ξ).1]
  --> ⊢ rexp (C.logW ξ e) * (rexp v * C.w ξ / rexp (C.logW ξ e) * g ξ) ≤ rexp v * (C.w ξ * g ξ)
  apply le_of_eq
  --> ⊢ rexp (C.logW ξ e) * (rexp v * C.w ξ / rexp (C.logW ξ e) * g ξ) = rexp v * (C.w ξ * g ξ)
  field_simp

theorem exists_bound : ∃ c, C.Bound F c := by
  have key (n e') : ∃ c, ∀ e v D, C.Coal n e e' → C.Size e v D → |F e| ≤ exp v * c := by
    induction n generalizing e' with
    | zero =>
      --> ⊢ ∃ c, ∀ (e : X × (X → ℝ)) (v D : ℝ), C.Coal 0 e e' → C.Size e v D → |F e| ≤ rexp v * c
      exact ⟨|F e'|, fun e v D h s => H.coal e e' h ▸
        le_mul_of_one_le_left (abs_nonneg _) (by simpa using s.1 _ C.near_r)⟩
    | succ n ih =>
      --> ih : ∀ (e' : X × (X → ℝ)), ∃ c, ∀ (e : X × (X → ℝ)) (v D : ℝ), C.Coal n e e' → C.Size e v D → |F e| ≤ rexp v * c
      --> ⊢ ∃ c, ∀ (e : X × (X → ℝ)) (v D : ℝ), C.Coal (n + 1) e e' → C.Size e v D → |F e| ≤ rexp v * c
      choose c hc using ih
      --> c : X × (X → ℝ) → ℝ
      --> hc : ∀ (e' e : X × (X → ℝ)) (v D : ℝ), C.Coal n e e' → C.Size e v D → |F e| ≤ rexp v * c e'
      exact ⟨_, fun e v D h s => H.abs_le_step fun ξ hξ => hc (C.step ξ e') _ _ _ (h ξ) (s.step hξ)⟩
  obtain ⟨c, hc⟩ := key (C.R + C.R) (C.r, 0)
  --> c : ℝ
  --> hc : ∀ (e : X × (X → ℝ)) (v D : ℝ), C.Coal (C.R + C.R) e (C.r, 0) → C.Size e v D → |F e| ≤ rexp v * c
  refine ⟨10 * |c|, by positivity, fun {e v D} s => (hc e v D (C.coal_all _ _) s).trans ?_⟩
  --> e : X × (X → ℝ);  v D : ℝ;  s : C.Size e v D  ⊢ rexp v * c ≤ rexp v * (10 * |c| * supP D)
  gcongr
  --> ⊢ c ≤ 10 * |c| * supP D
  grw [supP, ← s.nonneg]
  --> ⊢ c ≤ 10 * |c| * (0.108 + 1.02 * 0 + 0.73 * 0 ^ 2)
  linarith [le_abs_self c, abs_nonneg c]

theorem lip (B : C.Bound F c) {n d β} (h : C.Coal n e e') (s : C.Size e v D) (s' : C.Size e' v D)
    (hd : C.Near e.1 e'.1 d) (hβ : C.Lip (e.2 - e'.2) β) :
    |F e - F e'| ≤ exp v * (c * lipP D * (0.105 * d + β)) := by
  have c0 := B.1
  --> c0 : 0 ≤ c
  induction n generalizing e e' v D d β
  --> h : C.Coal 0 e e'
  all_goals
    have D0 := s.nonneg
    have d0 := (C.near hd).2.2
    have β0 := hβ.1
  --> D0 : 0 ≤ D;  d0 : 0 ≤ d;  β0 : 0 ≤ β
  · rw [H.coal e e' h, sub_self, abs_zero, lipP]
    --> ⊢ 0 ≤ rexp v * (c * (1 + 0.62 * D + 0.16 * D ^ 2) * (0.105 * d + β))
    positivity
  --> a✝ : ∀ {e e' : X × (X → ℝ)} {v D d β : ℝ}, C.Coal n✝ e e' → C.Size e v D → C.Size e' v D → C.Near e.1 e'.1 d → C.Lip (e.2 - e'.2) β → |F e - F e'| ≤ rexp v * (c * lipP D * (0.105 * d + β))
  --> h : C.Coal (n✝ + 1) e e';  D0 : 0 ≤ D;  d0 : 0 ≤ d;  β0 : 0 ≤ β
  rename_i n ih
  --> ih : ∀ {e e' : X × (X → ℝ)} {v D d β : ℝ}, C.Coal n e e' → C.Size e v D → C.Size e' v D → C.Near e.1 e'.1 d → C.Lip (e.2 - e'.2) β → |F e - F e'| ≤ rexp v * (c * lipP D * (0.105 * d + β))
  --> h : C.Coal (n + 1) e e'
  have k := add_le_add (mul_le_mul_of_nonneg_left (C.small.inner D D0) (show 0 ≤ exp v * c * β by positivity))
    (mul_le_mul_of_nonneg_left (C.small.outer D D0) (show 0 ≤ exp v * c * (0.105 * d) by positivity))
  --> k : rexp v * c * β * (4 * C.ν fun ξ => C.w ξ * (C.ℓ ξ * lipP (0.105 * C.s ξ + C.a ξ + C.ℓ ξ * D) + C.s ξ * supP (0.105 * C.s ξ + C.a ξ + C.ℓ ξ * D))) + rexp v * c * (0.105 * d) * (4 * C.ν fun ξ => C.w ξ * ((0.14 * C.ℓ ξ * lipP (0.105 * C.s ξ + C.a ξ + C.ℓ ξ * D) + (35e-3 * C.s ξ + C.a ξ) * supP (0.105 * C.s ξ + C.a ξ + C.ℓ ξ * D)) / 0.105)) ≤ rexp v * c * β * lipP D + rexp v * c * (0.105 * d) * lipP D
  refine le_trans ?_ (k.trans_eq (by ring))
  --> ⊢ |F e - F e'| ≤ rexp v * c * β * (4 * C.ν fun ξ => C.w ξ * (C.ℓ ξ * lipP (0.105 * C.s ξ + C.a ξ + C.ℓ ξ * D) + C.s ξ * supP (0.105 * C.s ξ + C.a ξ + C.ℓ ξ * D))) + rexp v * c * (0.105 * d) * (4 * C.ν fun ξ => C.w ξ * ((0.14 * C.ℓ ξ * lipP (0.105 * C.s ξ + C.a ξ + C.ℓ ξ * D) + (35e-3 * C.s ξ + C.a ξ) * supP (0.105 * C.s ξ + C.a ξ + C.ℓ ξ * D)) / 0.105))
  rw [mul_left_comm _ 4, mul_left_comm _ 4, ← mul_add, ← Law.E_const_mul, ← Law.E_const_mul, ← Law.E_add,
    H.eq e, H.eq e', ← mul_sub, ← Law.E_sub]
  refine H.abs_le fun ξ hξ => ?_
  --> ξ : Ξ;  hξ : ξ ∈ C.ν.supp
  --> ⊢ |rexp (C.logW ξ e) * F (C.step ξ e) - rexp (C.logW ξ e') * F (C.step ξ e')| ≤ rexp v * c * β * (C.w ξ * …) + rexp v * c * (0.105 * d) * (C.w ξ * …)
  obtain ⟨hw, hl, ha, hs⟩ := C.pos ξ
  --> hw : 0 < C.w ξ;  hl : 0 ≤ C.ℓ ξ;  ha : 0 ≤ C.a ξ;  hs : 0 ≤ C.s ξ
  have mix {x y d'} (n : C.Near x y d') := (abs_add_le _ _).trans (add_le_add (C.mixed hd n) (hβ.2 n))
  --> mix : ∀ {x y : X} {d' : ℝ}, C.Near x y d' → |C.L e.1 x - C.L e'.1 x - (C.L e.1 y - C.L e'.1 y) + ((e.2 - e'.2) x - (e.2 - e'.2) y)| ≤ 35e-3 * d * d' + β * d'
  have hu : |C.logW ξ e - C.logW ξ e'| ≤ 0.035 * d * C.s ξ + β * C.s ξ + C.a ξ * d := by
    refine le_of_eq_of_le ?_ ((abs_add_le _ _).trans (add_le_add (mix (C.spread ξ hξ)) (C.first ξ hξ hd C.near_r)))
    --> ⊢ |C.logW ξ e - C.logW ξ e'| = |C.L e.1 (C.Φ ξ C.r) - C.L e'.1 (C.Φ ξ C.r) - (C.L e.1 C.r - C.L e'.1 C.r) + ((e.2 - e'.2) (C.Φ ξ C.r) - (e.2 - e'.2) C.r) + (C.L (C.Φ ξ e.1) C.r - C.L (C.Φ ξ e'.1) C.r)|
    simp only [logW, norm, step, Pi.sub_apply]
    --> ⊢ |C.L e.1 (C.Φ ξ C.r) + e.2 (C.Φ ξ C.r) + C.L (C.Φ ξ e.1) C.r - (e.2 C.r + C.L e.1 C.r) - (C.L e'.1 (C.Φ ξ C.r) + e'.2 (C.Φ ξ C.r) + C.L (C.Φ ξ e'.1) C.r - (e'.2 C.r + C.L e'.1 C.r))| = |… + (e.2 (C.Φ ξ C.r) - e'.2 (C.Φ ξ C.r) - (e.2 C.r - e'.2 C.r)) + …|
    congr 1
    --> ⊢ C.L e.1 (C.Φ ξ C.r) + e.2 (C.Φ ξ C.r) + C.L (C.Φ ξ e.1) C.r - (e.2 C.r + C.L e.1 C.r) - (C.L e'.1 (C.Φ ξ C.r) + e'.2 (C.Φ ξ C.r) + C.L (C.Φ ξ e'.1) C.r - (e'.2 C.r + C.L e'.1 C.r)) = C.L e.1 (C.Φ ξ C.r) - C.L e'.1 (C.Φ ξ C.r) - (C.L e.1 C.r - C.L e'.1 C.r) + (e.2 (C.Φ ξ C.r) - e'.2 (C.Φ ξ C.r) - (e.2 C.r - e'.2 C.r)) + (C.L (C.Φ ξ e.1) C.r - C.L (C.Φ ξ e'.1) C.r)
    ring
  have hb : C.Lip ((C.step ξ e).2 - (C.step ξ e').2) (C.ℓ ξ * (0.035 * d + β)) := by
    refine ⟨by positivity, fun n => le_of_eq_of_le ?_ ((mix (C.contract ξ hξ n)).trans_eq (by ring))⟩
    --> ih : ∀ {e e' : X × (X → ℝ)} {v D d β : ℝ}, C.Coal n✝ e e' → …;  h : C.Coal (n✝ + 1) e e';  x✝ y✝ : X
    --> n : C.Near x✝ y✝ d✝
    --> ⊢ |((C.step ξ e).2 - (C.step ξ e').2) x✝ - ((C.step ξ e).2 - (C.step ξ e').2) y✝| = |C.L e.1 (C.Φ ξ x✝) - C.L e'.1 (C.Φ ξ x✝) - (C.L e.1 (C.Φ ξ y✝) - C.L e'.1 (C.Φ ξ y✝)) + ((e.2 - e'.2) (C.Φ ξ x✝) - (e.2 - e'.2) (C.Φ ξ y✝))|
    simp only [step, Pi.sub_apply]
    --> ⊢ |C.L e.1 (C.Φ ξ x✝) + e.2 (C.Φ ξ x✝) - (C.L e'.1 (C.Φ ξ x✝) + e'.2 (C.Φ ξ x✝)) - (C.L e.1 (C.Φ ξ y✝) + e.2 (C.Φ ξ y✝) - (C.L e'.1 (C.Φ ξ y✝) + e'.2 (C.Φ ξ y✝)))| = |… + (e.2 (C.Φ ξ x✝) - e'.2 (C.Φ ξ x✝) - (e.2 (C.Φ ξ y✝) - e'.2 (C.Φ ξ y✝)))|
    congr 1
    --> ⊢ C.L e.1 (C.Φ ξ x✝) + e.2 (C.Φ ξ x✝) - (C.L e'.1 (C.Φ ξ x✝) + e'.2 (C.Φ ξ x✝)) - (C.L e.1 (C.Φ ξ y✝) + e.2 (C.Φ ξ y✝) - (C.L e'.1 (C.Φ ξ y✝) + e'.2 (C.Φ ξ y✝))) = C.L e.1 (C.Φ ξ x✝) - C.L e'.1 (C.Φ ξ x✝) - (C.L e.1 (C.Φ ξ y✝) - C.L e'.1 (C.Φ ξ y✝)) + (e.2 (C.Φ ξ x✝) - e'.2 (C.Φ ξ x✝) - (e.2 (C.Φ ξ y✝) - e'.2 (C.Φ ξ y✝)))
    ring
  refine (abs_exp_mul_sub_le (ih (h ξ) ((s.step hξ).mono (by gcongr; simp)) ((s'.step hξ).mono (by gcongr; /-> ⊢ min (C.logW ξ e) (C.logW ξ e') ≤ C.logW ξ e' -/ simp))
    (C.contract ξ hξ hd) hb) (B.2 (s.step hξ)) (B.2 (s'.step hξ))).trans ?_
  --> ⊢ rexp (v + log (C.w ξ)) * (c * … * (0.105 * (C.ℓ ξ * d) + C.ℓ ξ * (35e-3 * d + β)) + |C.logW ξ e - C.logW ξ e'| * (c * …)) ≤ rexp v * c * β * (C.w ξ * (C.ℓ ξ * … + C.s ξ * …)) + rexp v * c * (0.105 * d) * (C.w ξ * ((0.14 * C.ℓ ξ * lipP (0.105 * C.s ξ + C.a ξ + C.ℓ ξ * D) + (35e-3 * C.s ξ + C.a ξ) * supP (0.105 * C.s ξ + C.a ξ + C.ℓ ξ * D)) / 0.105))
  have : 0 ≤ supP (0.105 * C.s ξ + C.a ξ + C.ℓ ξ * D) := by unfold supP; /-> ⊢ 0 ≤ 0.108 + 1.02 * (0.105 * C.s ξ + C.a ξ + C.ℓ ξ * D) + 0.73 * (0.105 * C.s ξ + C.a ξ + C.ℓ ξ * D) ^ 2 -/ positivity
  grw [hu, exp_add, exp_log hw]
  --> ⊢ rexp v * C.w ξ * (… + (35e-3 * d * C.s ξ + β * C.s ξ + C.a ξ * d) * …) ≤ …
  apply le_of_eq
  ring

theorem lip_base (B : C.Bound F c) (s : C.Size e v D) : |F e - F (C.r, 0)| ≤ exp v * (c * lipP D * D) := by
  obtain ⟨d, β, hd, hβ, l⟩ := s.2
  --> d β : ℝ;  hd : C.Near e.1 C.r d;  hβ : C.Lip e.2 β;  l : 0.105 * d + β ≤ D
  have := B.1
  --> this : 0 ≤ c
  have := s.nonneg
  --> this : 0 ≤ D
  grw [H.lip B (C.coal_all _ _) s (C.size_base (by simpa using s.1 _ C.near_r) this) hd (β := β) (by simpa), lipP, l]

theorem base_le (B : C.Bound F c) : F (C.r, 0) ≤ 0.106 * c := by
  by_contra! l
  --> l : 0.106 * c < F (C.r, 0)  ⊢ False
  have c0 := B.1
  --> c0 : 0 ≤ c
  have k : C.ν (fun ξ => -(exp (C.logW ξ (C.r, 0)) * F (C.step ξ (C.r, 0)))) ≤
      C.ν fun ξ => c / 0.424 * (C.w ξ * ((0.105 * C.s ξ + C.a ξ) * lipP (0.105 * C.s ξ + C.a ξ)) ^ 2) := by
    refine C.ν.E_mono fun ξ hξ => ?_
    --> ξ : Ξ;  hξ : ξ ∈ C.ν.supp
    --> ⊢ -(rexp (C.logW ξ (C.r, 0)) * F (C.step ξ (C.r, 0))) ≤ c / 0.424 * (C.w ξ * ((0.105 * C.s ξ + C.a ξ) * lipP (0.105 * C.s ξ + C.a ξ)) ^ 2)
    have s : C.Size (C.step ξ (C.r, 0)) ((log (C.w ξ) - C.logW ξ (C.r, 0)) / 2) (0.105 * C.s ξ + C.a ξ) := by
      refine ⟨fun x hx => ?_, by simpa using ((C.size_base le_rfl le_rfl).step hξ).2⟩
      --> x : X;  hx : C.Near x x 0
      --> ⊢ (C.step ξ (C.r, 0)).2 x - (C.step ξ (C.r, 0)).2 C.r ≤ (log (C.w ξ) - C.logW ξ (C.r, 0)) / 2
      simp only [logW, norm, step, Pi.zero_apply]
      --> ⊢ C.L C.r (C.Φ ξ x) + 0 - (C.L C.r (C.Φ ξ C.r) + 0) ≤ (log (C.w ξ) - (C.L C.r (C.Φ ξ C.r) + 0 + C.L (C.Φ ξ C.r) C.r - (0 + C.L C.r C.r))) / 2
      linarith [C.weight ξ hξ C.near_r hx hx, C.symm C.r (C.Φ ξ x), C.symm C.r (C.Φ ξ C.r)]
    have h := (_root_.abs_le.1 (H.lip_base B s)).1
    --> h : -(rexp ((log (C.w ξ) - C.logW ξ (C.r, 0)) / 2) * (c * lipP (0.105 * C.s ξ + C.a ξ) * (0.105 * C.s ξ + C.a ξ))) ≤ F (C.step ξ (C.r, 0)) - F (C.r, 0)
    generalize 0.105 * C.s ξ + C.a ξ = S, C.logW ξ (C.r, 0) = u at h ⊢
    --> S u : ℝ;  h : -(rexp ((log (C.w ξ) - u) / 2) * (c * lipP S * S)) ≤ F (C.step ξ (C.r, 0)) - F (C.r, 0)
    --> ⊢ -(rexp u * F (C.step ξ (C.r, 0))) ≤ c / 0.424 * (C.w ξ * (S * lipP S) ^ 2)
    have w : C.w ξ = exp u * exp ((log (C.w ξ) - u) / 2) ^ 2 := by simp [sq, ← exp_add, exp_log (C.pos ξ).1]
    generalize exp ((log (C.w ξ) - u) / 2) = V at h w
    --> V : ℝ;  h : -(V * (c * lipP S * S)) ≤ F (C.step ξ (C.r, 0)) - F (C.r, 0);  w : C.w ξ = rexp u * V ^ 2
    rw [w]
    --> ⊢ -(rexp u * F (C.step ξ (C.r, 0))) ≤ c / 0.424 * (rexp u * V ^ 2 * (S * lipP S) ^ 2)
    linear_combination exp u * (h + l.le) + exp u * c / 0.424 * sq_nonneg (V * S * lipP S - 0.212)
  rw [Law.E_neg, Law.E_const_mul] at k
  --> k : (-C.ν fun ξ => rexp (C.logW ξ (C.r, 0)) * F (C.step ξ (C.r, 0))) ≤ c / 0.424 * C.ν fun ξ => C.w ξ * …
  have t0 := H.t0
  --> t0 : 0 ≤ t
  exact l.not_ge (by linear_combination H.eq (C.r, 0) + 4 * t * k + t * c / 0.424 * C.small.mean + 0.106 * c * H.t1)

theorem improve (B : C.Bound F c) : C.Bound F (0.99 * c) := by
  have c0 := B.1
  --> c0 : 0 ≤ c
  refine ⟨by positivity, fun {e v D} s => ?_⟩
  --> e : X × (X → ℝ);  v D : ℝ;  s : C.Size e v D  ⊢ |F e| ≤ rexp v * (0.99 * c * supP D)
  have D0 := s.nonneg
  --> D0 : 0 ≤ D
  rcases le_total D 0.6 with l | l
  --> l : D ≤ 0.6
  · have H' : C.Sol t fun e => -F e := ⟨H.t0, H.t1, fun e => by rw [H.eq e]; simp [Law.E_neg], by simpa using H.coal⟩
    have h0 : |F (C.r, 0)| ≤ 0.106 * c := abs_le'.2 ⟨H.base_le B, H'.base_le (by simpa [Bound] using B)⟩
    have h1 : 1 ≤ exp v := by simpa using s.1 _ C.near_r
    have h2 : 0.106 + lipP D * D ≤ 0.99 * supP D := by unfold lipP supP; /-> ⊢ 0.106 + (1 + 0.62 * D + 0.16 * D ^ 2) * D ≤ 0.99 * (0.108 + 1.02 * D + 0.73 * D ^ 2) -/ nlinarith [sq_nonneg D]
    linear_combination abs_sub_abs_le_abs_sub (F e) (F (C.r, 0)) + H.lip_base B s + h0 + 0.106 * c * h1 + exp v * c * h2
  --> l : 0.6 ≤ D
  · have h := H.abs_le_step fun ξ hξ => B.2 (s.step hξ)
    --> h : |F e| ≤ rexp v * (4 * C.ν fun ξ => C.w ξ * (c * supP (0.105 * C.s ξ + C.a ξ + C.ℓ ξ * D)))
    simp only [mul_left_comm _ c, Law.E_const_mul] at h
    --> h : |F e| ≤ c * (rexp v * (4 * C.ν fun a => C.w a * supP (0.105 * C.s a + C.a a + C.ℓ a * D)))
    have h2 : 0.6 + 0.52 * D + 0.12 * D ^ 2 ≤ 0.99 * supP D := by unfold supP; /-> ⊢ 0.6 + 0.52 * D + 0.12 * D ^ 2 ≤ 0.99 * (0.108 + 1.02 * D + 0.73 * D ^ 2) -/ nlinarith
    linear_combination h + exp v * c * (h2 + C.small.far D D0)

theorem eq_zero (e) : F e = 0 := by
  obtain ⟨c, B⟩ := H.exists_bound
  --> c : ℝ;  B : C.Bound F c
  have h1 (n : ℕ) : C.Bound F (0.99 ^ n * c) := by
    induction n with
    --> ⊢ C.Bound F (0.99 ^ 0 * c)
    | zero => simpa
    --> ih : C.Bound F (0.99 ^ n * c)  ⊢ C.Bound F (0.99 ^ (n + 1) * c)
    | succ n ih => simpa only [pow_succ', mul_assoc] using H.improve ih
  have h2 (n e' v D) (h : C.Coal n e e') (s : C.Size e' v D) : F e = 0 := by
    induction n generalizing e e' v D with
    | zero =>
      --> h : C.Coal 0 e e'
      simpa [H.coal e e' h] using ge_of_tendsto' ((((tendsto_pow_atTop_nhds_zero_of_lt_one (r := (0.99 : ℝ))
        (by norm_num) (by norm_num)).mul_const c).mul_const _).const_mul _) fun n => (h1 n).2 s
    | succ n ih =>
      --> ih : ∀ (e e' : X × (X → ℝ)) (v D : ℝ), C.Coal n e e' → C.Size e' v D → F e = 0
      --> h : C.Coal (n + 1) e e'
      rw [H.eq, C.ν.E_congr fun ξ hξ => by rw [ih _ _ _ _ (h ξ) (s.step hξ), mul_zero]]
      --> ⊢ (-(4 * t) * C.ν fun ξ => 0) = 0
      simp
  exact h2 _ _ _ _ (C.coal_all _ _) (C.size_base le_rfl le_rfl)

end Sol

variable (C) in
/-- The equation is needed only on an invariant set of states. -/
theorem eq_zero (t0 : 0 ≤ t) (t1 : t ≤ 1) {P : X → Prop} (hP : ∀ x, P x → ∀ ξ ∈ C.ν.supp, P (C.Φ ξ x))
    {A : X × (X → ℝ) → ℝ} (hom : ∀ x b c, A (x, fun l => c + b l) = exp c * A (x, b))
    (eq : ∀ e, P e.1 → A e = -(4 * t) * C.ν fun ξ => A (C.step ξ e)) (e) (he : P e.1) : A e = 0 := by
  let B (n : ℕ) : X × (X → ℝ) → ℝ := Nat.rec A (fun _ B e => -(4 * t) * C.ν fun ξ => B (C.step ξ e)) n
  have Bs (n e) : B (n + 1) e = -(4 * t) * C.ν fun ξ => B n (C.step ξ e) := rfl
  have h1 (n) : B n e = A e := by
    induction n generalizing e with
    --> ⊢ B 0 e = A e
    | zero => rfl
    --> ih : ∀ (e : X × (X → ℝ)), P e.1 → B n e = A e  ⊢ B (n + 1) e = A e
    | succ n ih => rw [Bs, eq e he, C.ν.E_congr fun ξ hξ => ih (C.step ξ e) (hP _ he ξ hξ)]
  have h2 (n x) (e : X × (X → ℝ)) (hx : P x) (s : C.Same n x e.1) : B n e = B (n + 1) e := by
    induction n generalizing e x with
    --> s : C.Same 0 x e.1  ⊢ B 0 e = B (0 + 1) e
    | zero => exact eq e (C.same_zero s ▸ hx)
    --> ih : ∀ (x : X) (e : X × (X → ℝ)), P x → C.Same n x e.1 → B n e = B (n + 1) e
    --> s : C.Same (n + 1) x e.1  ⊢ B (n + 1) e = B (n + 1 + 1) e
    | succ n ih => rw [Bs n, Bs (n + 1), C.ν.E_congr fun ξ hξ => ih _ (C.step ξ e) (hP _ hx ξ hξ) (C.same_succ ξ s)]
  have h3 (n x b c) : B n (x, fun l => c + b l) = exp c * B n (x, b) := by
    induction n generalizing x b with
    --> ⊢ B 0 (x, fun l => c + b l) = rexp c * B 0 (x, b)
    | zero => exact hom x b c
    --> ih : ∀ (x : X) (b : X → ℝ), B n (x, fun l => c + b l) = rexp c * B n (x, b)
    --> ⊢ B (n + 1) (x, fun l => c + b l) = rexp c * B (n + 1) (x, b)
    | succ n ih => simp only [Bs, step, add_left_comm _ c, ih, Law.E_const_mul, mul_left_comm]
  have H : C.Sol t fun e => B C.R e / exp (C.norm e) := by
    refine ⟨t0, t1, fun e' => ?_, ?_⟩
    --> e' : X × (X → ℝ)
    --> ⊢ B C.R e' / rexp (C.norm e') = -(4 * t) * C.ν fun ξ => rexp (C.logW ξ e') * (B C.R (C.step ξ e') / rexp (C.norm (C.step ξ e')))
    · rw [h2 _ _ e' he (C.same_all _ _), Bs, mul_div_assoc, ← Law.E_div_const]
      --> ⊢ (-(4 * t) * C.ν fun a => B C.R (C.step a e') / rexp (C.norm e')) = …
      congr 2 with ξ
      --> ξ : Ξ  ⊢ B C.R (C.step ξ e') / rexp (C.norm e') = …
      rw [logW, exp_sub]
      --> ⊢ … = rexp (C.norm (C.step ξ e')) / rexp (C.norm e') * …
      field_simp
    --> ⊢ ∀ (e e' : X × (X → ℝ)), C.Coal 0 e e' → B C.R e / rexp (C.norm e) = B C.R e' / rexp (C.norm e')
    · rintro ⟨x, b⟩ ⟨_, b'⟩ ⟨⟨⟩, h⟩
      --> x : X;  b b' : X → ℝ;  h : ∀ (l : X), (x, b).2 l - (x, b').2 l = (x, b).2 C.r - (x, b').2 C.r
      --> ⊢ B C.R (x, b) / rexp (C.norm (x, b)) = B C.R (x, b') / rexp (C.norm (x, b'))
      obtain ⟨c, rfl⟩ : ∃ c, b = fun l => c + b' l := ⟨_, funext fun l => eq_add_of_sub_eq (h l)⟩
      --> ⊢ B C.R (x, fun l => c + b' l) / rexp (C.norm (x, fun l => c + b' l)) = B C.R (x, b') / rexp (C.norm (x, b'))
      simp only [h3, norm, exp_add]
      --> ⊢ rexp c * B C.R (x, b') / (rexp c * rexp (b' C.r) * rexp (C.L x C.r)) = B C.R (x, b') / (rexp (b' C.r) * rexp (C.L x C.r))
      field_simp
  simpa [h1] using H.eq_zero e

end Chain
end MC.Outlier

end
end

section -- Outlier.Main



/-! `OutlierStmt`, from the numerical facts `NumOK`. -/

noncomputable section
namespace MC.Outlier
open Real Model Filter Topology

/-- The coefficient of `D ^ k` in a quadratic at `S + l * D`. -/
def coef (k : ℕ) (p0 p1 p2 S l : ℝ) : ℝ :=
  if k = 0 then p0 + p1 * S + p2 * S ^ 2 else if k = 1 then l * (p1 + 2 * p2 * S) else l ^ 2 * p2

def test (i k : ℕ) (l a s : ℝ) : ℝ :=
  let S := 0.105 * s + a
  let P := coef k 1 0.62 0.16 S l
  let M := coef k 0.108 1.02 0.73 S l
  if i = 0 then l * P + s * M else if i = 1 then (0.14 * l * P + (0.035 * s + a) * M) / 0.105
  else if i = 2 then M else (S * P) ^ 2

def spr (N n : ℕ) : ℝ := max (2 / 3) (max (log (3.6 / (n / 200 + 0.698))) (log ((N + 1.001) / 2.696)))

def NumOK : Prop := ∃ C Q, ∃ z : ℕ → ℝ, Hist C Q ∧ (∀ n < 2401, SigOK (z n) (n / 200)) ∧
  let B i k := Below Q fun N n => wOf (z n) (n / 200) * test i k (ell (n / 200)) (fir (n / 200)) (spr N n)
  (∀ i < 2, B i 0 1 ∧ B i 1 0.62 ∧ B i 2 0.16) ∧ (B 2 0 0.6 ∧ B 2 1 0.52 ∧ B 2 2 0.12) ∧ B 3 0 (4 * 0.106 ^ 2)

variable {ε : ℝ} {R : ℕ} (hε : 0 < ε)

abbrev letters (ε : ℝ) (R : ℕ) : Law (Multiset State) := ((depthRule ε R).law R).poi 39

include hε in
theorem NumOK.small (h : NumOK) (R) : ∃ z : ℕ → ℝ, (∀ ξ, SigOK (z (labs ξ)) (labs ξ / 200)) ∧
    Small (letters ε R) (fun ξ => wOf (z (labs ξ)) (labs ξ / 200)) (fun ξ => ell (labs ξ / 200))
      (fun ξ => fir (labs ξ / 200)) fun ξ => spr ξ.card (labs ξ) := by
  obtain ⟨C, Q, z, H, hz, h, h2, h3⟩ := h
  --> C : ℕ → ℝ;  Q : ℕ → ℕ → ℝ;  z : ℕ → ℝ;  H : Hist C Q;  hz : ∀ n < 2401, SigOK (z n) (↑n / 200)
  --> h : ∀ i < 2, (fun i k => Below Q fun N n => wOf (z n) (↑n / 200) * test i k (ell (↑n / 200)) (fir (↑n / 200)) (spr N n)) i 0 1 ∧ (fun i k => Below Q fun N n => wOf (z n) (↑n / 200) * test i k (ell (↑n / 200)) (fir (↑n / 200)) (spr N n)) i 1 0.62 ∧ (fun i k => Below Q fun N n => wOf (z n) (↑n / 200) * test i k (ell (↑n / 200)) (fir (↑n / 200)) (spr N n)) i 2 0.16
  --> h2 : (fun i k => Below Q fun N n => wOf (z n) (↑n / 200) * test i k (ell (↑n / 200)) (fir (↑n / 200)) (spr N n)) 2 0 0.6 ∧ (fun i k => Below Q fun N n => wOf (z n) (↑n / 200) * test i k (ell (↑n / 200)) (fir (↑n / 200)) (spr N n)) 2 1 0.52 ∧ (fun i k => Below Q fun N n => wOf (z n) (↑n / 200) * test i k (ell (↑n / 200)) (fir (↑n / 200)) (spr N n)) 2 2 0.12
  --> h3 : Below Q (fun N n => wOf (z n) (↑n / 200) * test 3 0 (ell (↑n / 200)) (fir (↑n / 200)) (spr N n)) (4 * 0.106 ^ 2)
  have k {f0 f1 f2 c0 c1 c2 D F} (h : Below Q f0 c0 ∧ Below Q f1 c1 ∧ Below Q f2 c2) (hD : (0 : ℝ) ≤ D)
      (e : F = fun ξ => f0 ξ.card (labs ξ) + f1 ξ.card (labs ξ) * D + f2 ξ.card (labs ξ) * D ^ 2) :
      4 * letters ε R F ≤ c0 + c1 * D + c2 * D ^ 2 := by
    simp only [e, Law.E_add, Law.E_mul_const]
    --> ⊢ 4 * (((letters ε R) fun a => f0 a.card (labs a)) + ((letters ε R) fun a => f1 a.card (labs a)) * D + ((letters ε R) fun a => f2 a.card (labs a)) * D ^ 2) ≤ c0 + c1 * D + c2 * D ^ 2
    linear_combination H.mean hε R h.1 + H.mean hε R h.2.1 * D + H.mean hε R h.2.2 * D ^ 2
  refine ⟨z, fun ξ => hz _ (by simp [labs]), fun D hD => k (h 0 two_pos) hD ?_, fun D hD => k (h 1 one_lt_two) hD ?_,
    fun D hD => k h2 hD ?_, H.mean hε R h3⟩
  --> D : ℝ;  hD : 0 ≤ D  ⊢ (long)
  all_goals
    ext ξ
    simp +decide only [test, coef, lipP, supP, if_true, if_false]
    ring

def refState (R : ℕ) : State := fun j => if j < R then Fam.ref.K 0 else Ktop

theorem fine_ref (R j) : Adm (refState R j) ∧ Lo (refState R j) 3.6 := by
  unfold refState
  --> ⊢ Adm (if j < R then Fam.ref.K 0 else Ktop) ∧ Lo (if j < R then Fam.ref.K 0 else Ktop) 3.6
  split_ifs
  --> h✝ : j < R  ⊢ Adm (Fam.ref.K 0) ∧ Lo (Fam.ref.K 0) 3.6
  exacts [⟨.ref, Fam.ref_lo⟩, ⟨.top, fun x _ => by rw [Ktop_apply]; /-> h✝ : ¬j < R;  x : ℝ;  x✝ : Ph Ktop x  ⊢ 3.6 ≤ (1 + 11 / 20 * rexp x) * 40 -/ linarith [exp_pos x]⟩]

section
variable {ξ : Multiset State} (hξ : ξ ∈ (letters ε R).supp) {x : State}
include hξ

theorem step_cons (x j) : (depthRule ε R).step (x ::ₘ ξ) j = if j < R then dem ε ξ j + T (x (j + 1)) else Ktop := by
  simp [step_eq, dem_cons, Nat.succ_lt_succ (Law.mem_supp_poi.1 hξ).1]

include hε

theorem fine_letter (x) (h : x ∈ ξ) : Fine x := fine_of_mem hε ((Law.mem_supp_poi.1 hξ).2 x h)

theorem fine_cons (h : Fine x) : Fine ((depthRule ε R).step (x ::ₘ ξ)) := fun j =>
  (fine_step hε (Multiset.forall_mem_cons.2 ⟨h, fine_letter hε hξ⟩) j).1

theorem lo_cons {K κ} (h : Adm K) (lo : Lo (T K) κ) (j) : Adm (dem ε ξ j + T K) ∧ Lo (dem ε ξ j + T K) (labs ξ / 200 + κ) :=
  have ⟨a, b⟩ := adm_dem hε (fine_letter hε hξ) j
  ⟨a.step h, b.add lo a.nice h.nice.T⟩

theorem near_ref (h1 : ε ≤ 0.001) (j) :
    Near ((depthRule ε R).step (refState R ::ₘ ξ) j) (refState R j) (spr ξ.card (labs ξ)) := by
  rw [step_cons hξ, refState.eq_1 R j]
  --> ⊢ Near (if j < R then dem ε ξ j + T (refState R (j + 1)) else Ktop) (if j < R then Fam.ref.K 0 else Ktop) (spr ξ.card (labs ξ))
  split_ifs
  --> h✝ : j < R  ⊢ Near (dem ε ξ j + T (refState R (j + 1))) (Fam.ref.K 0) (spr ξ.card (labs ξ))
  · obtain ⟨⟨F, e, hF⟩, lo⟩ := fine_ref R (j + 1)
    --> lo : Lo (refState R (j + 1)) 3.6;  F : Fam;  e : F.K 0 = refState R (j + 1);  hF : F.Still
    rw [← e] at lo ⊢
    --> lo : Lo (F.K 0) 3.6  ⊢ Near (dem ε ξ j + T (F.K 0)) (Fam.ref.K 0) (spr ξ.card (labs ξ))
    obtain ⟨⟨C, e, hC⟩, lo⟩ := lo_cons hε hξ ⟨F, rfl, hF⟩ (Fam.T_lo (κ' := 0.698) lo (by norm_num) (by norm_num)) j
    --> lo : Lo (dem ε ξ j + T (F.K 0)) (↑(labs ξ) / 200 + 0.698);  C : Fam
    --> e : C.K 0 = dem ε ξ j + T (F.K 0);  hC : C.Still
    rw [← e] at lo ⊢
    --> lo : Lo (C.K 0) (↑(labs ξ) / 200 + 0.698)  ⊢ Near (C.K 0) (Fam.ref.K 0) (spr ξ.card (labs ξ))
    simpa [Fam.geo, Fam.still_ref.1 1] using Near.path (hC.spread (M := ξ.card + 1.001) (s := spr ξ.card (labs ξ)) lo
      (le_add_of_nonneg_left (by positivity)) (fun x => by
        --> x : ℝ  ⊢ C.K 0 (rexp x) ≤ ↑ξ.card + 1.001
        have := sum_T_le_card (Multiset.forall_mem_map_iff.2 fun y hy => (fine_letter hε hξ y hy (j + 1)).nice) (exp_nonneg x)
        --> this : (Multiset.map (fun K => T K (rexp x)) (Multiset.map (fun y => y (j + 1)) ξ)).sum ≤ ↑(Multiset.map (fun y => y (j + 1)) ξ).card
        simp only [Multiset.map_map, Function.comp, Multiset.card_map] at this
        --> this : (Multiset.map (fun x_1 => T (x_1 (j + 1)) (rexp x)) ξ).sum ≤ ↑ξ.card
        rw [e, Pi.add_apply, dem]
        --> ⊢ ε + (Multiset.map (fun x_1 => T (x_1 (j + 1)) (rexp x)) ξ).sum + T (F.K 0) (rexp x) ≤ ↑ξ.card + 1.001
        linarith [(F.nice 0).T_lt_one (exp_nonneg x)]) (by simp [spr]))
  --> h✝ : ¬j < R  ⊢ Near Ktop Ktop (spr ξ.card (labs ξ))
  · exact Adm.top.near (le_max_of_le_left (by norm_num))

end

include hε in
theorem exists_chain (h : NumOK) (h1 : ε ≤ 0.001) (hR : 0 < R) : ∃ C : Chain State (Multiset State), C.ν = letters ε R ∧
    (∀ ξ x, C.Φ ξ x = (depthRule ε R).step (x ::ₘ ξ)) ∧ ∀ x y, C.L x y = log (rho (x 0) (y 0)) := by
  obtain ⟨z, hz, s⟩ := h.small hε R
  --> z : ℕ → ℝ;  hz : ∀ (ξ : Multiset State), SigOK (z (labs ξ)) (↑(labs ξ) / 200)
  --> s : Small (letters ε R) (fun ξ => wOf (z (labs ξ)) (↑(labs ξ) / 200)) (fun ξ => ell (↑(labs ξ) / 200)) (fun ξ => fir (↑(labs ξ) / 200)) fun ξ => spr ξ.card (labs ξ)
  have r : Fine (refState R) := fun j => (fine_ref R j).1
  have k0 (ξ) : (0 : ℝ) ≤ labs ξ / 200 := by positivity
  have s0 (N n) : 0 ≤ spr N n := le_max_of_le_left (by norm_num)
  have a {ξ} (hξ : ξ ∈ (letters ε R).supp) := adm_dem hε (fine_letter hε hξ)
  --> a : ∀ {ξ : Multiset State}, ξ ∈ (letters ε R).supp → ∀ (j : ℕ), Adm (dem ε ξ j) ∧ Lo (dem ε ξ j) (↑(labs ξ) / 200)
  refine ⟨{
    ν := _, w := _, ℓ := _, a := _, s := _, small := s, R := R + 1, r := refState R
    Φ ξ x := (depthRule ε R).step (x ::ₘ ξ)
    L x y := log (rho (x 0) (y 0))
    Near x y d := Fine x ∧ Fine y ∧ 0 ≤ d ∧ ∀ j, Near (x j) (y j) d
    Same n x y := n ≤ R → ∀ j, n ≤ j → x j = y j
    same_zero h := funext fun j => h R.zero_le j j.zero_le
    same_succ {n x y} ξ h _ j l := by
      --> n : ℕ;  x y : State;  ξ : Multiset State;  h : n + 1 ≤ R → ∀ (j : ℕ), n + 1 ≤ j → x j = y j
      --> x✝ : n ≤ R;  j : ℕ;  l : n ≤ j  ⊢ (depthRule ε R).step (x ::ₘ ξ) j = (depthRule ε R).step (y ::ₘ ξ) j
      simp only [step_eq, dem_cons, Multiset.card_cons]
      --> ⊢ (if j < R ∧ ξ.card + 1 < 40 then dem ε ξ j + T (x (j + 1)) else Ktop) = if j < R ∧ ξ.card + 1 < 40 then dem ε ξ j + T (y (j + 1)) else Ktop
      split_ifs
      --> h✝ : j < R ∧ ξ.card + 1 < 40  ⊢ dem ε ξ j + T (x (j + 1)) = dem ε ξ j + T (y (j + 1))
      exacts [by rw [h (by omega) _ (by omega)], rfl]
    same_all _ _ h := by omega
    symm _ _ := by rw [rho_comm]
    near_r := ⟨r, r, le_rfl, fun j => (r j).near le_rfl⟩
    near := fun ⟨x, y, d, _⟩ => ⟨⟨x, x, le_rfl, fun j => (x j).near le_rfl⟩, ⟨y, y, le_rfl, fun j => (y j).near le_rfl⟩, d⟩
    trans := fun ⟨x, _, d, h⟩ ⟨_, z, d', h'⟩ => ⟨x, z, add_nonneg d d', fun j => (h j).trans (h' j)⟩
    pos ξ := ⟨by have := (hz ξ).1; unfold wOf; positivity, (ell_pos (k0 ξ)).le, (fir_pos (k0 ξ)).le, s0 _ _⟩
    contract := fun ξ hξ _ _ _ ⟨x, y, d, h⟩ => by
      --> ξ : Multiset State;  hξ : ξ ∈ (letters ε R).supp;  x✝³ x✝² : State
      --> x✝ : Fine x✝³ ∧ Fine x✝² ∧ 0 ≤ x✝¹ ∧ ∀ (j : ℕ), Near (x✝³ j) (x✝² j) x✝¹;  x : Fine x✝³;  y : Fine x✝²
      --> d : 0 ≤ x✝¹;  h : ∀ (j : ℕ), Near (x✝³ j) (x✝² j) x✝¹
      --> ⊢ Fine ((depthRule ε R).step (x✝³ ::ₘ ξ)) ∧ Fine ((depthRule ε R).step (x✝² ::ₘ ξ)) ∧ 0 ≤ ell (↑(labs ξ) / 200) * x✝¹ ∧ ∀ (j : ℕ), Near ((depthRule ε R).step (x✝³ ::ₘ ξ) j) ((depthRule ε R).step (x✝² ::ₘ ξ) j) (ell (↑(labs ξ) / 200) * x✝¹)
      have d := mul_nonneg (ell_pos (k0 ξ)).le d
      --> d : 0 ≤ ell (↑(labs ξ) / 200) * x✝¹
      refine ⟨fine_cons hε hξ x, fine_cons hε hξ y, d, fun j => ?_⟩
      --> j : ℕ
      simp only [step_cons hξ]
      --> ⊢ Near (if j < R then dem ε ξ j + T (x✝³ (j + 1)) else Ktop) (if j < R then dem ε ξ j + T (x✝² (j + 1)) else Ktop) (ell (↑(labs ξ) / 200) * x✝¹)
      split_ifs
      --> h✝ : j < R
      --> ⊢ Near (dem ε ξ j + T (x✝³ (j + 1))) (dem ε ξ j + T (x✝² (j + 1))) (ell (↑(labs ξ) / 200) * x✝¹)
      exacts [(h _).step (a hξ j).1 (a hξ j).2 (k0 ξ), Adm.top.near d]
    first ξ hξ _ _ _ _ h z := by
      --> hz : ∀ (ξ : Multiset State), SigOK (z✝ (labs ξ)) (↑(labs ξ) / 200)
      --> s : Small (letters ε R) (fun ξ => wOf (z✝ (labs ξ)) (↑(labs ξ) / 200)) (fun ξ => ell (↑(labs ξ) / 200)) (fun ξ => fir (↑(labs ξ) / 200)) fun ξ => spr ξ.card (labs ξ)
      --> ξ : Multiset State;  hξ : ξ ∈ (letters ε R).supp;  x✝³ x✝² x✝¹ : State
      --> h : Fine x✝³ ∧ Fine x✝² ∧ 0 ≤ x✝ ∧ ∀ (j : ℕ), Near (x✝³ j) (x✝² j) x✝
      --> z : Fine x✝¹ ∧ Fine x✝¹ ∧ 0 ≤ 0 ∧ ∀ (j : ℕ), Near (x✝¹ j) (x✝¹ j) 0
      --> ⊢ |log (rho ((depthRule ε R).step (x✝³ ::ₘ ξ) 0) (x✝¹ 0)) - log (rho ((depthRule ε R).step (x✝² ::ₘ ξ) 0) (x✝¹ 0))| ≤ fir (↑(labs ξ) / 200) * x✝
      simp only [step_cons hξ, if_pos hR]
      --> ⊢ |log (rho (dem ε ξ 0 + T (x✝³ (0 + 1))) (x✝¹ 0)) - log (rho (dem ε ξ 0 + T (x✝² (0 + 1))) (x✝¹ 0))| ≤ fir (↑(labs ξ) / 200) * x✝
      exact (h.2.2.2 _).first (a hξ 0).1 (a hξ 0).2 (k0 ξ) (z.1 0)
    mixed h h' := (h.2.2.2 0).mixed (h'.2.2.2 0)
    spread ξ hξ := ⟨fine_cons hε hξ r, r, s0 _ _, near_ref hε hξ h1⟩
    weight ξ hξ _ _ _ x y l := by
      --> ξ : Multiset State;  hξ : ξ ∈ (letters ε R).supp;  x✝² x✝¹ x✝ : State
      --> x : Fine x✝² ∧ Fine x✝² ∧ 0 ≤ 0 ∧ ∀ (j : ℕ), Near (x✝² j) (x✝² j) 0
      --> y : Fine x✝¹ ∧ Fine x✝¹ ∧ 0 ≤ 0 ∧ ∀ (j : ℕ), Near (x✝¹ j) (x✝¹ j) 0
      --> l : Fine x✝ ∧ Fine x✝ ∧ 0 ≤ 0 ∧ ∀ (j : ℕ), Near (x✝ j) (x✝ j) 0
      --> ⊢ log (rho (x✝² 0) ((depthRule ε R).step (x✝ ::ₘ ξ) 0)) - log (rho (x✝² 0) (refState R 0)) + log (rho ((depthRule ε R).step (x✝¹ ::ₘ ξ) 0) (refState R 0)) ≤ log (wOf (z (labs ξ)) (↑(labs ξ) / 200))
      have k {K} (h : Adm K) := lo_cons hε hξ h (lo_zero h.nice.T) 0
      --> k : ∀ {K : ℝ → ℝ}, Adm K → Adm (dem ε ξ 0 + T K) ∧ Lo (dem ε ξ 0 + T K) (↑(labs ξ) / 200 + 0)
      simp only [step_cons hξ, refState, if_pos hR, add_zero] at k ⊢
      --> k : ∀ {K : ℝ → ℝ}, Adm K → Adm (dem ε ξ 0 + T K) ∧ Lo (dem ε ξ 0 + T K) (↑(labs ξ) / 200)
      --> ⊢ log (rho (x✝² 0) (dem ε ξ 0 + T (x✝ (0 + 1)))) - log (rho (x✝² 0) (Fam.ref.K 0)) + log (rho (dem ε ξ 0 + T (x✝¹ (0 + 1))) (Fam.ref.K 0)) ≤ …
      exact weight_le (hz ξ) (k0 ξ) (x.1 0) (k (l.1 _)) (k (y.1 _)) }, rfl, fun _ _ => rfl, fun _ _ => rfl⟩

include hε in
theorem noOutlier (h : NumOK) (h1 : ε ≤ 0.001) (hR : 0 < R) : (depthRule ε R).NoOutlier := by
  classical
  obtain ⟨C, hν, hΦ, hL⟩ := exists_chain hε h h1 hR
  --> C : Chain State (Multiset State);  hν : C.ν = letters ε R
  --> hΦ : ∀ (ξ : Multiset State) (x : State), C.Φ ξ x = (depthRule ε R).step (x ::ₘ ξ)
  --> hL : ∀ (x y : State), C.L x y = log (rho (x 0) (y 0))
  intro t η t0 t1 e x hx x' hx'
  --> t : ℝ;  η : (ℕ → ℝ → ℝ) → (ℕ → ℝ → ℝ) → ℝ;  t0 : 0 ≤ t;  t1 : t ≤ 1
  --> e : ∀ x ∈ ((depthRule ε R).law (depthRule ε R).R).supp, ∀ (φ : (ℕ → ℝ → ℝ) → ℝ), (((depthRule ε R).law (depthRule ε R).R) fun x' => φ x' * η x x') = -(4 * t) * (((depthRule ε R).law (depthRule ε R).R).poi ((depthRule ε R).Δ - 1)) fun ξ => ((depthRule ε R).law (depthRule ε R).R) fun l => φ ((depthRule ε R).step (l ::ₘ ξ)) * (depthRule ε R).ρ x ((depthRule ε R).step (l ::ₘ ξ)) * η ((depthRule ε R).step (x ::ₘ ξ)) l
  --> x : ℕ → ℝ → ℝ;  hx : x ∈ ((depthRule ε R).law (depthRule ε R).R).supp;  x' : ℕ → ℝ → ℝ
  --> hx' : x' ∈ ((depthRule ε R).law (depthRule ε R).R).supp  ⊢ η x x' = 0
  let μ := (depthRule ε R).law R
  have ne {ξ x} (hξ : ξ ∈ (letters ε R).supp) (hx : x ∈ μ.supp) :
      (depthRule ε R).step (x ::ₘ ξ) ∈ μ.supp ∧ (depthRule ε R).step (x ::ₘ ξ) 0 ≠ Ktop := by
    obtain ⟨c, m⟩ := Law.mem_supp_poi.1 hξ
    --> c : ξ.card < 39;  m : ∀ a ∈ ξ, a ∈ ((depthRule ε R).law R).supp
    replace m : ∀ y ∈ x ::ₘ ξ, y ∈ μ.supp := Multiset.forall_mem_cons.2 ⟨hx, m⟩
    refine ⟨by simpa only [depth_law_succ] using (Auto.mem_supp_law_succ _).2 ⟨_, m, rfl⟩, ?_⟩
    --> ⊢ (depthRule ε R).step (x ::ₘ ξ) 0 ≠ Ktop
    rw [depth_step, if_pos hR, Ne, step_eq_top_iff (by linarith)
      (Multiset.forall_mem_map_iff.2 fun y hy => (fine_of_mem hε (m y hy) _).nice)]
    --> ⊢ ¬40 ≤ (Multiset.map (fun y => y (0 + 1)) (x ::ₘ ξ)).card
    simpa
  have key (b : State → ℝ) : μ (fun l => exp (b l) * η x l) = 0 := by
    by_cases c : x 0 = Ktop
    --> c : x 0 = Ktop
    · exact (e x hx _).trans (by simp [depth_ρ, c])
    --> c : ¬x 0 = Ktop
    refine C.eq_zero t0 t1 (P := fun x => x ∈ μ.supp ∧ x 0 ≠ Ktop) (A := fun e => μ fun l => exp (e.2 l) * η e.1 l)
      (fun x hx ξ hξ => hΦ ξ x ▸ ne (hν ▸ hξ) hx.1) (by simp [exp_add, mul_assoc, Law.E_const_mul])
      (fun ⟨x, b⟩ hx => (e x hx.1 _).trans (congrArg _ ?_)) (x, b) ⟨hx, c⟩
    --> hx✝ : x✝¹ ∈ ((depthRule ε R).law (depthRule ε R).R).supp;  c : ¬x✝¹ 0 = Ktop
    --> x✝ : State × (State → ℝ);  x : State;  hx : (x, b).1 ∈ μ.supp ∧ (x, b).1 0 ≠ Ktop
    --> ⊢ ((((depthRule ε R).law (depthRule ε R).R).poi ((depthRule ε R).Δ - 1)) fun ξ => ((depthRule ε R).law (depthRule ε R).R) fun l => rexp ((x, b).2 ((depthRule ε R).step (l ::ₘ ξ))) * (depthRule ε R).ρ x ((depthRule ε R).step (l ::ₘ ξ)) * η ((depthRule ε R).step (x ::ₘ ξ)) l) = C.ν fun ξ => μ fun l => rexp ((C.step ξ (x, b)).2 l) * η (C.step ξ (x, b)).1 l
    rw [hν]
    --> ⊢ … = (letters ε R) …
    refine Law.E_congr _ fun ξ hξ => Law.E_congr _ fun l hl => ?_
    --> ξ : Multiset (ℕ → ℝ → ℝ)
    --> hξ : ξ ∈ (((depthRule ε R).law (depthRule ε R).R).poi ((depthRule ε R).Δ - 1)).supp;  l : ℕ → ℝ → ℝ
    --> hl : l ∈ ((depthRule ε R).law (depthRule ε R).R).supp
    --> ⊢ rexp ((x, b).2 ((depthRule ε R).step (l ::ₘ ξ))) * (depthRule ε R).ρ x ((depthRule ε R).step (l ::ₘ ξ)) * η ((depthRule ε R).step (x ::ₘ ξ)) l = rexp ((C.step ξ (x, b)).2 l) * η (C.step ξ (x, b)).1 l
    obtain ⟨F, a, -⟩ := fine_of_mem hε hx.1 0
    --> F : Fam;  a : F.K 0 = (x, b).1 0
    obtain ⟨F', a', -⟩ := fine_of_mem hε (ne hξ hl).1 0
    --> F' : Fam;  a' : F'.K 0 = (depthRule ε R).step (l ::ₘ ξ) 0
    have := (F.live F' 0 0).rho_pos
    --> this : 0 < rho (F.K 0) (F'.K 0)
    rw [a, a'] at this
    --> this : 0 < rho ((x, b).1 0) ((depthRule ε R).step (l ::ₘ ξ) 0)
    simp [Chain.step, hΦ, hL, depth_ρ, hx.2, (ne hξ hl).2, exp_add, exp_log this, mul_comm]
  have k := congrArg₂ (· - ·) (key fun l => if l = x' then 1 else 0) (key 0)
  --> k : ((μ fun l => rexp (if l = x' then 1 else 0) * η x l) - μ fun l => rexp (0 l) * η x l) = 0 - 0
  rw [← Law.E_sub, Law.E_eq_sum, Finset.sum_eq_single_of_mem x' (by exact hx') (by simp +contextual)] at k
  --> k : μ.wt x' * (rexp (if x' = x' then 1 else 0) * η x x' - rexp (0 x') * η x x') = 0 - 0
  simpa [(μ.mem_supp.1 hx').ne', ← sub_one_mul, sub_eq_zero (b := (1 : ℝ))] using k

theorem outlier_of_numOK (h : NumOK) : OutlierStmt :=
  Eventually.frequently <| mem_of_superset (Ioc_mem_nhdsGT (show (0 : ℝ) < 0.001 by norm_num)) fun _ hε =>
    ((eventually_gt_atTop 0).mono fun _ => noOutlier hε.1 h hε.2).frequently

end MC.Outlier

end
end

section -- Outlier.Facts



/-! The only file that mentions the numerics. It finds the assertion of Outlier/Num.py anywhere in `Facts_Outlier_Num`. -/

namespace MC.Outlier
open Numerics

set_option linter.unusedTactic false in
set_option linter.unreachableTactic false in
theorem outlierStmt (h : Facts_Outlier_Num) : OutlierStmt := by
  unfold Facts_Outlier_Num at h
  repeat (fail_if_success have : oC 0 = 0 := by with_reducible exact h.1.1); replace h := h.2
  obtain ⟨c0, c1, p, inv, z, d, e, e0, e1, e2, e3⟩ := h.1
  --> c0 : oC 0 = 0;  c1 : oC 171 = 1;  p : ∀ om < 171, 0 < oP om
  --> inv : ∀ om < 170, ∑ oN ∈ Finset.range 40, oPoi oN * oQ oN (2800 * (om + 1) / (9 * (199 - om)) + 1) ≤ oC (om + 1)
  --> z : ∀ on < 2401, 0 < oSig on ∧ oSig on < 1 ∧ 1 ≤ oRoot (oSig on) (oB (↑on / 200))
  --> d : ∀ oi < 4, ∀ ok < 3, ∀ oN < 39, ∀ on < 2400, 0 < oD oi ok oN on
  --> e : ∀ oi < 2, oE oi 0 ≤ 1 ∧ oE oi 1 ≤ 0.62 ∧ oE oi 2 ≤ 0.16;  e0 : oE 2 0 ≤ 0.6;  e1 : oE 2 1 ≤ 0.52
  --> e2 : oE 2 2 ≤ 0.12;  e3 : oE 3 0 ≤ 4 * 0.106 ^ 2
  have d (i : Fin 4) (k : Fin 3) := d i i.2 k k.2
  --> d : ∀ (i : Fin 4) (k : Fin 3), ∀ oN < 39, ∀ on < 2400, 0 < oD (↑i) (↑k) oN on
  exact outlier_of_numOK ⟨oC, oQ, oSig, ⟨c0, c1, p, inv, fun _ => by rw [oQ]; simp, fun _ _ => by rw [oQ]; simp [oP]⟩, z,
    fun i hi => have d := d ⟨i, by omega⟩; ⟨⟨d 0, (e i hi).1⟩, ⟨d 1, (e i hi).2.1⟩, d 2, (e i hi).2.2⟩,
    ⟨⟨d 2 0, e0⟩, ⟨d 2 1, e1⟩, d 2 2, e2⟩, d 3 0, e3⟩

end MC.Outlier

end

section -- Sem.Spec


/-! What a numerical certificate says (NUMERICS.md). `s = 1` bounds messages from below, `s = -1` from above. -/

noncomputable section
namespace MC.Sem
open Finset

variable {α β : Type}

/-- The integral of a complex function. -/
def EC (μ : Law α) (f : α → ℂ) : ℂ := ∑ a ∈ μ.supp, μ.wt a * f a

/-- The moments of an independent sum. -/
def bconv (x y : ℕ → ℂ) (n : ℕ) : ℂ := ∑ i ∈ range (n + 1), n.choose i * (x i * y (n - i))

/-- The curve `Ξ` bounds the message `K`. -/
def Bounds (s ρ : ℝ) (K : ℝ → ℝ) (Ξ : ℂ → ℂ) : Prop :=
  ∀ x : ℝ, |x| < ρ → -1 / 2 ≤ x → 0 ≤ s * (K ((1 + 2 * x) / (1 - x)) - (1 - x) * (Ξ x).re)

structure Node where
  (ρ d mass : ℝ)
  c : ℂ → ℂ
  N : ℕ
  M : ℕ → ℂ → ℂ
  r : ℕ → ℝ

namespace Node
variable (v : Node)

structure WF : Prop where
  ρ_pos : 0 < v.ρ
  ρ_lt : v.ρ < 1
  d_nonneg : 0 ≤ v.d
  r_pos : ∀ n < v.N, 0 < v.r n
  cont : ∀ n, Continuous (v.M n)
  M_high : ∀ n w, v.N ≤ n → v.M n w = 0
  r_high : ∀ n, v.N ≤ n → v.r n = v.mass * v.d ^ n

/-- The curve is in the node. -/
structure Curve (Ξ : ℂ → ℂ) : Prop where
  holo : DifferentiableOn ℂ Ξ (Metric.ball 0 v.ρ)
  real : ∀ x : ℝ, |x| < v.ρ → (Ξ x).im = 0
  near : ∀ w, ‖w‖ < v.ρ → ‖Ξ w - v.c w‖ ≤ v.d

/-- The sequence `m` is `l`-enclosed at `w`. -/
def Mom (l : ℝ) (w : ℂ) (m : ℕ → ℂ) : Prop := ∀ n, ‖m n‖ ≤ v.mass * v.d ^ n ∧ ‖m n - v.M n w‖ ≤ l * v.r n

/-- The law of curves is `l`-enclosed. `Encl.toMom` covers `N ≤ n` too. -/
structure Encl (l : ℝ) (μ : Law (ℂ → ℂ)) : Prop where
  curve : ∀ Ξ ∈ μ.supp, v.Curve Ξ
  mass : μ.mass = v.mass
  mom : ∀ w, ‖w‖ < v.ρ → ∀ n < v.N, ‖EC μ (fun Ξ => (Ξ w - v.c w) ^ n) - v.M n w‖ ≤ l * v.r n

/-- The law of curves `Ξ` with marks `H` is enclosed. -/
structure MEncl (μ : Law α) (Ξ H : α → ℂ → ℂ) (B : α → ℝ) : Prop where
  curve : ∀ a ∈ μ.supp, v.Curve (Ξ a)
  holo : ∀ a ∈ μ.supp, DifferentiableOn ℂ (H a) (Metric.ball 0 v.ρ)
  bound : ∀ a ∈ μ.supp, ∀ w, ‖w‖ < v.ρ → ‖deriv (H a) w‖ ≤ B a
  mass : μ B ≤ v.mass
  mom : ∀ w, ‖w‖ < v.ρ → ∀ n < v.N, ‖EC μ (fun a => deriv (H a) w * (Ξ a w - v.c w) ^ n) - v.M n w‖ ≤ v.r n

/-- The node scaled down to the mass `m`. -/
def scale (m : ℝ) : Node := { v with mass := m, r := fun n => v.r n + (v.mass - m) * v.d ^ n }

end Node

structure ScalarOK (v : Node) : Prop where
  c : ∀ w, v.c w = 0
  N : v.N = 1
  mom : ∀ w, ‖w‖ < v.ρ → ‖v.mass - v.M 0 w‖ ≤ v.r 0

/-- §4: the node `v` has the terms `(a k, b k)`. -/
structure SumOK (v : Node) (nt : ℕ) (a b : ℕ → Node) : Prop where
  ρ : ∀ k < nt, v.ρ ≤ (a k).ρ ∧ v.ρ ≤ (b k).ρ
  d : ∀ k < nt, ∀ w, ‖w‖ < v.ρ → ‖(a k).c w + (b k).c w - v.c w‖ + (a k).d + (b k).d ≤ v.d
  mom : ∀ l, 1 ≤ l → ∀ w, ‖w‖ < v.ρ → ∀ x y : ℕ → ℕ → ℂ,
    (∀ k < nt, (a k).Mom l w (x k)) → (∀ k < nt, (b k).Mom l w (y k)) → ∀ n < v.N,
    ‖∑ k ∈ range nt, bconv (bconv (x k) (y k)) (fun i => ((a k).c w + (b k).c w - v.c w) ^ i) n - v.M n w‖ ≤ l * v.r n

-- Left out here: 10 repetitive declarations (PushOK, Suits, MarkOK, …, Masses).
namespace Cert
variable (C : Cert)

structure OK : Prop where
  wiring : C.Wiring
  masses : C.Masses
  wf : ∀ v < C.V, (C.node v).WF
  zero : (C.node 0).N = 0 ∧ ∀ w, (C.node 0).c w = C.ξ0
  scalar : ∀ n < 40, ScalarOK (C.node (C.nk + n))
  sum : ∀ v, C.nk + 40 ≤ v → v < C.V → v < C.v2 + C.nk ∨ C.v3 ≤ v →
    SumOK (C.node v) (C.nt v) (fun k => C.node (C.ta v k)) fun k => C.node (C.tb v k)
  push : ∀ κ, 0 < κ → κ < C.nk → PushOK C.s (C.node (C.v2 + κ)) (C.node κ)
  mark : ∀ v, C.v2 + C.nk ≤ v → v < C.v3 → C.idx v = C.idx (C.bun v) →
    MarkOK C.s (C.node (C.bun v)) (C.node v) (C.markVal v)
  read : ∀ v, C.v3 ≤ v → v < C.V → ReadOK C.s (C.node v) (C.readVal v)

-- Left out here: 24 repetitive declarations (readSum, total, Below, …, Step).
end Cert
end MC.Sem
namespace MC.Cx
open Finset Polynomial Sem

/-- §5(a), for `P` rows of lengths `L`, at the angle `t`. -/
def gridSum (W : ℝ[X][X]) (P : ℕ) (L : ℕ → ℕ) (ρ R t : ℝ) : ℝ := ∑ i ∈ range P, R ^ i *
  (√((∑ j ∈ range (L i), (W.coeff i).coeff j * ρ ^ j * Real.cos (j * t)) ^ 2 +
      (∑ j ∈ range (L i), (W.coeff i).coeff j * ρ ^ j * Real.sin (j * t)) ^ 2) +
    Real.pi / 1024 * ∑ j ∈ range (L i), j * (|(W.coeff i).coeff j| * ρ ^ j))

/-- With `0 < ρ`, this gives `‖(slice W w).eval z‖ < b` for `‖w‖ ≤ ρ` and `‖z‖ ≤ R`. -/
structure GridHyp (W : ℝ[X][X]) (P : ℕ) (L : ℕ → ℕ) (ρ R b : ℝ) : Prop where
  rows : ∀ i, P ≤ i → W.coeff i = 0
  len : ∀ i j, L i ≤ j → (W.coeff i).coeff j = 0
  grid : ∀ k : ℕ, k ≤ 512 → gridSum W P L ρ R (Real.pi * k / 512) < b

/-- `c` and `M` belong to the group `γ`, and `c'` to the kind `κ`. -/
structure PushHyp (s : ℝ) (γ κ : Node) (R B : ℝ) (c c' : ℝ[X]) (M : ℕ → ℝ[X]) (g W F : ℝ[X][X]) : Prop where
  c_eq : ∀ w, γ.c w = aeval w c
  c'_eq : ∀ w, κ.c w = aeval w c'
  M_eq : ∀ n w, γ.M n w = aeval w (M n)
  lt : γ.d < R
  maps : ∀ w z : ℂ, ‖w‖ ≤ κ.ρ → ‖z‖ ≤ R → ‖(slice W w).eval z‖ < γ.ρ
  near : ∀ w : ℂ, ‖w‖ ≤ κ.ρ → L1 (slice F w) γ.d κ.d
  bound : ∀ w : ℂ, ‖w‖ ≤ κ.ρ → L1 (slice F w) R B
  real : ∀ w z : ℝ, |w| ≤ κ.ρ → |z| ≤ γ.d →
    Step s w (g.evalEval w z) (W.evalEval w z) (c.eval (W.evalEval w z) + z) (c'.eval w + F.evalEval w z)
  mom : ∀ l : ℝ, 1 ≤ l → ∀ w : ℂ, ‖w‖ ≤ κ.ρ → ∀ Z : ℕ → ℂ, Z 0 = κ.mass → (∀ p, ‖Z p‖ ≤ κ.mass * γ.d ^ p) →
    (∀ p, 0 < p → ‖Z p - ∑ n ∈ Ico p γ.N, p / n * (aeval (slice W w) (M n)).coeff (n - p)‖ ≤
      l * (∑ n ∈ Ico p γ.N, p / n * ((γ.r n + (γ.mass - κ.mass) * γ.d ^ n) / R ^ (n - p)) +
        κ.mass * (R ^ p * (γ.d / R) ^ γ.N / (1 - γ.d / R)))) →
    ∀ n < κ.N, ‖∑ p ∈ range γ.N, (slice F w ^ n).coeff p * Z p - κ.M n w‖ + κ.mass * B ^ n * (γ.d / R) ^ γ.N ≤
      l * (0.999999 * κ.r n)

/-- `M` belongs to the bundle `b`, and `F`, with `P` rows, to the mark `v`. -/
structure MarkHyp (s : ℝ) (b v : Node) (val B : ℝ) (c : ℝ[X]) (M : ℕ → ℝ[X]) (F : ℝ[X][X]) (P : ℕ) : Prop where
  c_eq : ∀ w, b.c w = aeval w c
  c'_eq : ∀ w, v.c w = aeval w c
  M_eq : ∀ n w, b.M n w = aeval w (M n)
  d : b.d ≤ v.d
  lt : v.ρ < b.ρ
  mass : B * b.mass ≤ v.mass
  rows : ∀ p, P ≤ p → F.coeff p = 0
  real : ∀ w z : ℝ, |w| ≤ v.ρ → |z| ≤ b.d → Suits s w (c.eval w + z) (F.evalEval w z)
  bound : ∀ w : ℂ, ‖w‖ ≤ v.ρ →
    ∑ p ∈ range P, b.d ^ p * (‖aeval w (derivative (F.coeff p))‖ + p * ‖aeval w (F.coeff p)‖ / (b.ρ - v.ρ)) ≤ B
  mom : ∀ w : ℂ, ‖w‖ ≤ v.ρ → ∀ x D : ℕ → ℂ, b.Mom 1 w x →
    (∀ n, ‖D n - aeval w (derivative (M n))‖ ≤ b.r n / (b.ρ - v.ρ)) → ∀ n < v.N,
    ‖∑ p ∈ range P, (aeval w (derivative (F.coeff p)) * x (p + n) + p / (p + n) * (aeval w (F.coeff p) * D (p + n))) -
      v.M n w‖ ≤ v.r n
  val : ∀ y : ℝ, |y - ∑ p ∈ range P, (F.coeff p).coeff 0 * (M p).coeff 0| ≤
    ∑ p ∈ range P, |(F.coeff p).coeff 0| * b.r p → 0 ≤ s * (y - val)

/-- `M n` has length `L n`. -/
structure ReadHyp (s : ℝ) (v : Node) (val R : ℝ) (c : ℝ[X]) (M : ℕ → ℝ[X]) (L : ℕ → ℕ) (W : ℝ[X][X]) : Prop where
  c_eq : ∀ w, v.c w = aeval w c
  M_eq : ∀ n w, v.M n w = aeval w (M n)
  len : ∀ n j, L n ≤ j → (M n).coeff j = 0
  lt : v.d < R
  maps : ∃ B < v.ρ, L1 (slice W 0) R B
  real : ∀ z : ℝ, |z| ≤ v.d → -1 / 2 < W.evalEval 0 z ∧
    0 ≤ s * ((1 + 2 * W.evalEval 0 z) ^ 2 * (c.eval (W.evalEval 0 z) + z) - (1 - W.evalEval 0 z))
  val : ∀ y : ℝ, ‖y - ∑ n ∈ range v.N, ∑ j ∈ range (L n), (M n).coeff j / (j + 1) * (slice W 0 ^ (j + 1)).coeff n‖ ≤
    v.ρ * (∑ n ∈ range v.N, v.r n / R ^ n + v.mass * (v.d / R) ^ v.N / (1 - v.d / R)) → 0 ≤ s * (y - val)

-- Left out here: 74 repetitive declarations (eval_eq_sum_of, aeval_eq_sum_of, slice_coeff, …, egf_bconv).
end MC.Cx
namespace MC.Enc
open Finset Polynomial Cx Sem
section
variable {w : ℂ} {ρ : ℝ} {P : ℂ[X]} {Lp : ℕ → ℕ → ℕ} {p sp : ℕ → ℕ → ℕ → ℝ} {rp : ℕ → ℕ → ℝ}

theorem Has.exp (hw : ‖w‖ ≤ ρ) {Lb b s y} (h : Has w 1 Lb b 0 y) (hs : Sfx ρ Lb b s) {L a sa} {r : ℕ → ℝ}
    (hsa : Sfxs ρ L a sa) (hL : L 0 = 1)
    (ha : ∀ n j, a n j = if n = 0 then 1 else if j < L n then 1 / n * mulCf (L (n - 1)) Lb (a (n - 1)) b j else 0)
    (hr : ∀ n, r n = if n = 0 then 0 else |1 / (n : ℝ)| * (mulRad ρ (min (L (n - 1)) (L n)) Lb (L n) (a (n - 1)) s 0 +
      sa (n - 1) (L (n - 1) - L n) * (s Lb + 0) + r (n - 1) * (s Lb + 0))) : Rows w 1 L a r (egf (y ^ ·)) := by
  intro n
  --> n : ℕ  ⊢ Has w 1 (L n) (a n) (r n) (egf (fun x => y ^ x) n)
  induction n with
  | zero =>
    --> ⊢ Has w 1 (L 0) (a 0) (r 0) (egf (fun x => y ^ x) 0)
    rw [hL, funext (ha _), hr]
    --> ⊢ Has w 1 1 (fun x => if 0 = 0 then 1 else if x < L 0 then 1 / ↑0 * mulCf (L (0 - 1)) Lb (a (0 - 1)) b x else 0) (if 0 = 0 then 0 else |1 / ↑0| * (mulRad ρ (min (L (0 - 1)) (L 0)) Lb (L 0) (a (0 - 1)) s 0 + sa (0 - 1) (L (0 - 1) - L 0) * (s Lb + 0) + r (0 - 1) * (s Lb + 0))) (egf (fun x => y ^ x) 0)
    exact (Has.const 1).cast (by simp [egf])
  | succ n ih =>
    --> ih : Has w 1 (L n) (a n) (r n) (egf (fun x => y ^ x) n)
    --> ⊢ Has w 1 (L (n + 1)) (a (n + 1)) (r (n + 1)) (egf (fun x => y ^ x) (n + 1))
    rw [funext (ha _), hr]
    --> ⊢ Has w 1 (L (n + 1)) (fun x => if n + 1 = 0 then 1 else if x < L (n + 1) then 1 / ↑(n + 1) * mulCf (L (n + 1 - 1)) Lb (a (n + 1 - 1)) b x else 0) (if n + 1 = 0 then 0 else |1 / ↑(n + 1)| * (mulRad ρ (min (L (n + 1 - 1)) (L (n + 1))) Lb (L (n + 1)) (a (n + 1 - 1)) s 0 + sa (n + 1 - 1) (L (n + 1 - 1) - L (n + 1)) * (s Lb + 0) + r (n + 1 - 1) * (s Lb + 0))) (egf (fun x => y ^ x) (n + 1))
    refine ((ih.mul hw le_rfl (hsa n) h hs (h.le_sfx hw hs) _).smul (1 / (n + 1 : ℕ))).tab.cast ?_
    --> ⊢ ↑(1 / ↑(n + 1)) * (egf (fun x => y ^ x) n * y) = egf (fun x => y ^ x) (n + 1)
    simp only [egf, Nat.factorial_succ, Nat.cast_mul, one_div, mul_inv, Complex.ofReal_mul]
    --> ⊢ ↑(↑(n + 1))⁻¹ * (↑(↑n.factorial)⁻¹ * y ^ n * y) = ↑(↑(n + 1))⁻¹ * ↑(↑n.factorial)⁻¹ * y ^ (n + 1)
    ring

-- Left out here: 19 repetitive declarations (Box, Val, cw, …, polyOf).
end
open Numerics hiding rho T

abbrev node (v : ℕ) : Node where
  ρ := Numerics.rho v
  d := dd v
  mass := ms v
  c := ev (lg (5 * v) 0) (cf (5 * v) 0)
  N := rows (5 * v + 1)
  M n := ev (lg (5 * v + 1) n) (cf (5 * v + 1) n)
  r := rr v

-- Left out here: 9 repetitive declarations (lg_high, polyOf_high, rowOf_high, …, data).
open Finset Sem
open Numerics hiding rho T

theorem sum_ok {v} (h : sumNode v = 1) : SumOK (node v) (nt v) (fun k => node (ta v k)) fun k => node (tb v k) := by
  delta sumNode at h
  extract_lets -merge N fi SL Sw Sh Aw Bw DL Dw wd pw Da Dt Dn tl Ah AL Aa Ar At An Bh BL Ba Br Bt Bn Bb CL Ca Cr Ct Cn
    EL Ea Et Er En err at h
  --> N : ℕ;  fi : ℕ → ℝ;  SL : ℕ → ℕ;  Sw Sh Aw Bw : ℕ;  DL : ℕ → ℕ;  Dw wd : ℕ;  pw : ℕ → ℝ
  --> Da Dt : ℕ → ℕ → ℝ;  Dn : ℕ → ℝ;  tl : ℕ → ℕ → ℕ;  Ah : ℕ;  AL : ℕ → ℕ → ℕ;  Aa : ℕ → ℕ → ℕ → ℝ
  --> Ar : ℕ → ℕ → ℝ;  At : ℕ → ℕ → ℕ → ℝ;  An : ℕ → ℕ → ℝ;  Bh : ℕ;  BL : ℕ → ℕ → ℕ;  Ba : ℕ → ℕ → ℕ → ℝ
  --> Br : ℕ → ℕ → ℝ;  Bt : ℕ → ℕ → ℕ → ℝ;  Bn Bb : ℕ → ℕ → ℝ;  CL : ℕ → ℕ → ℕ;  Ca : ℕ → ℕ → ℕ → ℝ
  --> Cr : ℕ → ℕ → ℝ;  Ct : ℕ → ℕ → ℕ → ℝ;  Cn : ℕ → ℕ → ℝ;  EL : ℕ → ℕ → ℕ;  Ea Et : ℕ → ℕ → ℕ → ℝ
  --> Er En : ℕ → ℕ → ℝ;  err : ℕ → ℝ
  --> h : (if ∀ k < nt v, Numerics.rho v ≤ Numerics.rho (ta v k) ∧ Numerics.rho v ≤ Numerics.rho (tb v k) ∧ Dn k + dd (ta v k) + dd (tb v k) ≤ dd v ∧ ∀ n < N, tl k n ≤ SL n then if ∀ n < N, err n ≤ rr v n then 1 else 0 else 0) = 1
  obtain ⟨h1, h2, -⟩ := (of_ite h).imp_right of_ite
  --> h1 : ∀ k < nt v, Numerics.rho v ≤ Numerics.rho (ta v k) ∧ Numerics.rho v ≤ Numerics.rho (tb v k) ∧ Dn k + dd (ta v k) + dd (tb v k) ≤ dd v ∧ ∀ n < N, tl k n ≤ SL n
  --> h2 : ∀ n < N, err n ≤ rr v n
  let ρ := Numerics.rho v
  let Δ k w := (node (ta v k)).c w + (node (tb v k)).c w - (node v).c w
  have hD k w : Has w 1 (DL k) (Da k) 0 (Δ k w) := by
    have : Has w 1 (DL k) (Da k) _ (Δ k w) := (((Has.exact _ _).add (.exact _ _)).sub (.exact _ _)).tab
    --> this : Has w 1 (DL k) (Da k) (0 + 0 + 0) (Δ k w)
    rwa [add_zero, add_zero] at this
  have sD k : Sfx ρ (DL k) (Da k) (Dt k) := .of rfl fun _ => sumNode.DT.eq_def ..
  have sA k : Sfxs ρ (AL k) (Aa k) (At k) := fun _ => .of rfl fun _ => sumNode.AT.eq_def ..
  have sB k : Sfxs ρ (BL k) (Ba k) (Bt k) := fun _ => .of rfl fun _ => sumNode.BT.eq_def ..
  have sC k : Sfxs ρ (CL k) (Ca k) (Ct k) := fun _ => .of rfl fun _ => sumNode.CT.eq_def ..
  have sE k : Sfxs ρ (EL k) (Ea k) (Et k) := fun _ => .of rfl fun _ => sumNode.ET.eq_def ..
  refine ⟨fun k hk => (h1 k hk).imp_right And.left, fun k hk w hw => ?_, fun l hl w hw x y hx hy n hn => ?_⟩
  --> k : ℕ;  hk : k < nt v;  w : ℂ;  hw : ‖w‖ < (node v).ρ
  --> ⊢ ‖(node (ta v k)).c w + (node (tb v k)).c w - (node v).c w‖ + (node (ta v k)).d + (node (tb v k)).d ≤ (node v).d
  · exact (add_le_add_three ((hD k w).le_sfx hw.le (sD k)) le_rfl le_rfl).trans (h1 k hk).2.2.1
  --> l : ℝ;  hl : 1 ≤ l;  w : ℂ;  hw : ‖w‖ < (node v).ρ;  x y : ℕ → ℕ → ℂ
  --> hx : ∀ k < nt v, (node (ta v k)).Mom l w (x k);  hy : ∀ k < nt v, (node (tb v k)).Mom l w (y k)
  --> n : ℕ;  hn : n < (node v).N
  --> ⊢ ‖∑ k ∈ range (nt v), bconv (bconv (x k) (y k)) (fun i => ((node (ta v k)).c w + (node (tb v k)).c w - (node v).c w) ^ i) n - (node v).M n w‖ ≤ l * (node v).r n
  replace hw : ‖w‖ ≤ ρ := hw.le
  have hE k : Rows w 1 (EL k) (Ea k) (Er k) (egf (Δ k w ^ ·)) :=
    (hD k w).exp hw (sD k) (sE k) rfl (fun _ _ => sumNode.EA.eq_def ..) fun _ => sumNode.ER.eq_def ..
  have hC k (hk : k < nt v) : Rows w l (CL k) (Ca k) (Cr k) (egf (bconv (x k) (y k))) := by
    have hA : Rows w l (AL k) (Aa k) (Ar k) (egf (x k)) := fun i => (Has.smul ⟨(hx k hk i).2⟩ (fi i)).tab
    have hB : Rows w l (BL k) (Ba k) (Br k) (egf (y k)) := fun i => (Has.smul ⟨(hy k hk i).2⟩ (fi i)).tab
    have bB i : ‖egf (y k) i‖ ≤ Bb k i := norm_mul_le_of_le (Complex.norm_real _).le (hy k hk i).1
    rw [egf_bconv]
    --> ⊢ Rows w l (CL k) (Ca k) (Cr k) fun n => ∑ i ∈ range (n + 1), egf (x k) i * egf (y k) (n - i)
    exact hA.conv hw hl (sA k) hB (sB k) bB (CL k)
  have hS k (hk : k < nt v) := ((hC k hk).conv hw hl (sC k) (fun i => (hE k i).mono hl) (sE k)
    (fun i => (hE k i).le_sfx hw (sE k i)) (tl k) n).pad ((h1 k hk).2.2.2 n hn)
  --> hS : ∀ k < nt v, Has w l (SL n) (fun j => if j < tl k n then convCf (CL k) (EL k) (tl k) (Ca k) (Ea k) n j else 0) (convRad ρ (CL k) (EL k) (tl k) (Ca k) (Ct k) (Et k) (Cr k) (Er k) (fun i => Et k i (EL k i) + Er k i) n) ((fun n => ∑ i ∈ range (n + 1), egf (bconv (x k) (y k)) i * egf (fun x => Δ k w ^ x) (n - i)) n)
  refine ((((Has.sum hS).smul n.factorial).cast ?_).sub (.exact _ _)).check hw hl (h2 n hn)
  --> ⊢ ↑↑n.factorial * ∑ i ∈ range (nt v), (fun n => ∑ i_1 ∈ range (n + 1), egf (bconv (x i) (y i)) i_1 * egf (fun x => Δ i w ^ x) (n - i_1)) n = …
  simp only [← congrFun (egf_bconv _ _) n]
  --> ⊢ ↑↑n.factorial * ∑ x_1 ∈ range (nt v), egf (bconv (bconv (x x_1) (y x_1)) fun x => Δ x_1 w ^ x) n = ∑ x_1 ∈ range (nt v), bconv (bconv (x x_1) (y x_1)) (fun i => (ev (lg (5 * ta v x_1) 0) (cf (5 * ta v x_1) 0) w + ev (lg (5 * tb v x_1) 0) (cf (5 * tb v x_1) 0) w - ev (lg (5 * v) 0) (cf (5 * v) 0) w) ^ i) n
  simp [egf, ← mul_sum, n.factorial_ne_zero, Δ]

-- Left out here: 37 repetitive declarations (Hol, coef, coef_zero, …, analyticAt_fix).
end MC.Enc
namespace MC.Cx
open Finset Polynomial Complex
open scoped Real

theorem exists_grid {t : ℝ} (h0 : 0 ≤ t) (h1 : t ≤ π) : ∃ k : ℕ, k ≤ 512 ∧ |t - π * k / 512| ≤ π / 1024 := by
  obtain ⟨x, rfl⟩ := mul_left_surjective₀ Real.pi_ne_zero t
  --> x : ℝ;  h0 : 0 ≤ (fun g => π * g) x;  h1 : (fun g => π * g) x ≤ π
  --> ⊢ ∃ k ≤ 512, |(fun g => π * g) x - π * ↑k / 512| ≤ π / 1024
  have p := Real.pi_pos
  --> p : 0 < π
  have hx : 0 ≤ 512 * x + 1 / 2 := by linarith [nonneg_of_mul_nonneg_right h0 p]
  refine ⟨⌊512 * x + 1 / 2⌋₊, Nat.le_of_lt_succ ((Nat.floor_lt hx).2 ?_), abs_le.2 ⟨?_, ?_⟩⟩
  --> ⊢ 512 * x + 1 / 2 < ↑(Nat.succ 512)
  · push_cast
    --> ⊢ 512 * x + 1 / 2 < 513
    linarith [(mul_le_iff_le_one_right p).1 h1]
  --> ⊢ -(π / 1024) ≤ (fun g => π * g) x - π * ↑⌊512 * x + 1 / 2⌋₊ / 512
  · linarith [mul_le_mul_of_nonneg_left (Nat.floor_le hx) p.le]
  --> ⊢ (fun g => π * g) x - π * ↑⌊512 * x + 1 / 2⌋₊ / 512 ≤ π / 1024
  · linarith [mul_le_mul_of_nonneg_left (Nat.lt_floor_add_one (512 * x + 1 / 2)).le p.le]

theorem norm_aeval_circleMap_le {P : ℝ[X]} {L : ℕ} (h : ∀ j, L ≤ j → P.coeff j = 0) {ρ t u δ : ℝ} (hρ : 0 ≤ ρ)
    (ht : |t - u| ≤ δ) : ‖aeval (circleMap 0 ρ t) P‖ ≤
    √((∑ j ∈ range L, P.coeff j * ρ ^ j * Real.cos (j * u)) ^ 2 + (∑ j ∈ range L, P.coeff j * ρ ^ j * Real.sin (j * u)) ^ 2) +
      δ * ∑ j ∈ range L, j * (|P.coeff j| * ρ ^ j) := by
  refine (norm_le_norm_add_norm_sub' _ (aeval (circleMap 0 ρ u) P)).trans (add_le_add ?_ ?_) <;>
    simp only [aeval_eq_sum_of h, circleMap_zero_pow]
  --> ⊢ ‖∑ x ∈ range L, ↑(P.coeff x) * circleMap 0 (ρ ^ x) (↑x * u)‖ ≤ …
  · simp [norm_eq_sqrt_sq_add_sq, circleMap_zero_re, circleMap_zero_im, mul_assoc]
  --> ⊢ ‖∑ x ∈ range L, ↑(P.coeff x) * circleMap 0 (ρ ^ x) (↑x * t) - ∑ x ∈ range L, ↑(P.coeff x) * circleMap 0 (ρ ^ x) (↑x * u)‖ ≤ …
  · rw [← sum_sub_distrib, mul_sum]
    --> ⊢ ‖∑ x ∈ range L, (… - …)‖ ≤ ∑ i ∈ range L, δ * (↑i * (|P.coeff i| * ρ ^ i))
    refine norm_sum_le_of_le _ fun j _ => ?_
    --> j : ℕ;  x✝ : j ∈ range L
    --> ⊢ ‖↑(P.coeff j) * circleMap 0 (ρ ^ j) (↑j * t) - ↑(P.coeff j) * circleMap 0 (ρ ^ j) (↑j * u)‖ ≤ δ * (↑j * (|P.coeff j| * ρ ^ j))
    grw [← mul_sub, norm_mul, (lipschitzWith_circleMap _ _).norm_sub_le, ← mul_sub, ← ht]
    --> ⊢ ‖↑(P.coeff j)‖ * (↑(Real.nnabs (ρ ^ j)) * ‖↑j * (t - u)‖) ≤ |t - u| * (↑j * (|P.coeff j| * ρ ^ j))
    simp only [norm_real, Real.norm_eq_abs, Real.coe_nnabs, abs_pow, abs_of_nonneg hρ, abs_mul, Nat.abs_cast]
    --> ⊢ |P.coeff j| * (ρ ^ j * (↑j * |t - u|)) ≤ |t - u| * (↑j * (|P.coeff j| * ρ ^ j))
    linarith

theorem GridHyp.maps {W P L ρ R b} (h : GridHyp W P L ρ R b) (hρ : 0 < ρ) (w z : ℂ) (hw : ‖w‖ ≤ ρ) (hz : ‖z‖ ≤ R) :
    ‖(slice W w).eval z‖ < b := by
  obtain ⟨y, hy, l⟩ := Hol.exists_max (f := fun w => (slice W w).eval z)
    (fun _ _ => analyticAt_slice W analyticAt_id analyticAt_const) hρ hw
  --> y : ℂ;  hy : ‖y‖ = ρ;  l : ‖eval z (slice W w)‖ ≤ ‖eval z (slice W y)‖
  obtain ⟨k, hk, ht⟩ := exists_grid (abs_nonneg _) (abs_arg_le_pi y)
  --> k : ℕ;  hk : k ≤ 512;  ht : ||y.arg| - π * ↑k / 512| ≤ π / 1024
  have e (Q : ℝ[X]) : ‖aeval y Q‖ = ‖aeval (circleMap 0 ρ |arg y|) Q‖ := by
    have e : circleMap 0 ρ (arg y) = y := by simp [circleMap, ← hy]
    rcases abs_choice (arg y) with a | a
    --> a : |y.arg| = y.arg
    · rw [a, e]
    --> a : |y.arg| = -y.arg
    · rw [a, ← conj_circleMap_zero, e, aeval_conj, norm_conj]
  refine l.trans_lt (lt_of_le_of_lt ?_ (h.grid k hk))
  --> ⊢ ‖eval z (slice W y)‖ ≤ gridSum W P L ρ R (π * ↑k / 512)
  rw [slice_eval h.rows]
  --> ⊢ ‖∑ i ∈ range P, (aeval y) (W.coeff i) * z ^ i‖ ≤ gridSum W P L ρ R (π * ↑k / 512)
  refine norm_sum_le_of_le _ fun i _ => ?_
  --> i : ℕ;  x✝ : i ∈ range P
  --> ⊢ ‖(aeval y) (W.coeff i) * z ^ i‖ ≤ R ^ i * (√((∑ j ∈ range (L i), (W.coeff i).coeff j * ρ ^ j * Real.cos (↑j * (π * ↑k / 512))) ^ 2 + (∑ j ∈ range (L i), (W.coeff i).coeff j * ρ ^ j * Real.sin (↑j * (π * ↑k / 512))) ^ 2) + π / 1024 * ∑ j ∈ range (L i), ↑j * (|(W.coeff i).coeff j| * ρ ^ j))
  rw [mul_comm]
  --> ⊢ ‖z ^ i * (aeval y) (W.coeff i)‖ ≤ …
  exact norm_mul_le_of_le (by grw [norm_pow, hz]) (e _ ▸ norm_aeval_circleMap_le (h.len i) hρ.le ht)

-- Left out here: 12 repetitive declarations (analyticAt_EC, hasDerivAt_EC, norm_EC_coef_sub_le, …, setup).
open Finset Polynomial Sem
variable {α : Type} {μ : Law α} {s R C ρ : ℝ} {w : ℂ} {v : Node} {c : ℝ[X]} {Ξ : ℂ → ℂ}
namespace PushHyp
variable {κ : Node} {B : ℝ} {c' : ℝ[X]} {M : ℕ → ℝ[X]} {g W F : ℝ[X][X]}
  (h : PushHyp s v κ R B c c' M g W F) (wf : v.WF)
include h wf

theorem curve (hΞ : v.Curve Ξ) : κ.Curve fun w => κ.c w + (slice F w).eval (sol v Ξ (slice W w) R) := …  -- left out, as it's much like another proof

theorem moment_sol {l μ} (hl : 1 ≤ l) (e : (v.scale κ.mass).Encl l μ) (hw : ‖w‖ < κ.ρ) (p : ℕ) (hp : 0 < p) :
    ‖EC μ (fun Ξ => sol v Ξ (slice W w) R ^ p) - ∑ n ∈ Ico p v.N, p / n * (aeval (slice W w) (M n)).coeff (n - p)‖ ≤
      l * (∑ n ∈ Ico p v.N, p / n * ((v.r n + (v.mass - κ.mass) * v.d ^ n) / R ^ (n - p)) +
        κ.mass * (R ^ p * (v.d / R) ^ v.N / (1 - v.d / R))) := …  -- left out, as it's much like another proof

theorem ok (wk : κ.WF) : PushOK s v κ := …  -- left out, as it's much like another proof

end PushHyp

theorem MarkHyp.ok {b val B M F P} (h : MarkHyp s b v val B c M F P) (wb : b.WF) : MarkOK s b v val := …  -- left out, as it's much like another proof

theorem ReadHyp.ok {val M L W} (h : ReadHyp s v val R c M L W) (wf : v.WF) : ReadOK s v val := …  -- left out, as it's much like another proof

end MC.Cx

end
end

section -- Enc.Push



/-! NUMERICS.md §5. The names that `extract_lets` introduces are those of Num.py. -/

noncomputable section
namespace MC.Enc
open Finset Sem Cx
open Numerics hiding rho T

theorem grid_ok {v} (h : gridNode v = 1) : GridHyp (polyOf (5 * (v2 + v) + 3)) (rows (5 * (v2 + v) + 3))
    (lg (5 * (v2 + v) + 3)) (Numerics.rho v) (RR (v2 + v)) (Numerics.rho (v2 + v)) := by
  refine ⟨polyOf_high _, fun i j h => by rw [coeff_polyOf, rowOf_high _ _ _ h], fun k hk => ?_⟩
  --> k : ℕ;  hk : k ≤ 512
  --> ⊢ gridSum (polyOf (5 * (v2 + v) + 3)) (rows (5 * (v2 + v) + 3)) (lg (5 * (v2 + v) + 3)) (Numerics.rho v) (RR (v2 + v)) (Real.pi * ↑k / 512) < Numerics.rho (v2 + v)
  refine lt_of_eq_of_lt ?_ ((of_ite h).1 k (by omega))
  simp +contextual only [gridSum, coeff_polyOf, coeff_mkPoly, ← mem_range, if_true, cosGrid, sinGrid]

theorem push_ok {v} (grid : gridNode v = 1) (h : pushNode v = 1) (wg : (node (v2 + v)).WF) (wv : (node v).WF) :
    PushOK sgn (node (v2 + v)) (node v) := …  -- left out, as it's much like another proof

end MC.Enc

end
end

section -- Enc.Mark



/-! NUMERICS.md §6-7. The names that `extract_lets` introduces are those of Num.py. -/

noncomputable section
namespace MC.Enc
open Finset Sem Cx
open Numerics hiding rho T

theorem one_end {s y x e : ℝ} (hs : |s| = 1) (h : |y - x| ≤ e) : 0 ≤ s * (y - (x - s * e)) := by
  obtain rfl | rfl := eq_or_eq_neg_of_abs_eq hs <;> linarith [abs_le.1 h]

theorem mark_ok {v} (hs : |sgn| = 1) (h : markNode v = 1) (hm : ms v = RR v * ms (bun v)) (wb : (node (bun v)).WF) :
    MarkOK sgn (node (bun v)) (node v) (markVal v) := …  -- left out, as it's much like another proof

theorem slice_zero (p i) : (slice (polyOf p) 0).coeff i = cf0 p i := …  -- left out, as it's much like another proof

theorem read_ok {v} (hs : |sgn| = 1) (h : readNode v = 1) (wf : (node v).WF) : ReadOK sgn (node v) (readVal v) := …  -- left out, as it's much like another proof

-- Left out here: 49 repetitive declarations (Pair, lawMul, lawOne, …, lt_one_of_wf).
end MC.Enc
namespace MC.Sem.Conv
open Finset
variable {s l m : ℝ} {v : Node} {p q : Pair} {D : Law Pair} {nt : ℕ} {a b : ℕ → Node} {μ ν : ℕ → Law Pair}

theorem curve_const (wf : v.WF) {ξ : ℝ} (h : ∀ w, v.c w = ξ) : v.Curve fun _ => ξ :=
  ⟨differentiableOn_const _, fun _ _ => rfl, by simp [h, wf.d_nonneg]⟩

theorem scalar_in (ok : ScalarOK v) (wf : v.WF) (h : All (Dead s) D) : All (In s v) D := …  -- left out, as it's much like another proof

theorem scalar_enc (ok : ScalarOK v) (wf : v.WF) (h : All (Dead s) D) (mass : D.mass = v.mass) : Enc v 1 D := …  -- left out, as it's much like another proof

/-! ### Sums -/

section
variable (ok : SumOK v nt a b)
include ok

theorem sum_curve {k} (hk : k < nt) {Ξ ξ} (h : (a k).Curve Ξ) (h' : (b k).Curve ξ) : v.Curve (Ξ + ξ) := by
  obtain ⟨r, r'⟩ := ok.ρ k hk
  --> r : v.ρ ≤ (a k).ρ;  r' : v.ρ ≤ (b k).ρ
  refine ⟨(h.holo.mono (Metric.ball_subset_ball r)).add (h'.holo.mono (Metric.ball_subset_ball r')),
    fun x e => by simp [h.real x (e.trans_le r), h'.real x (e.trans_le r')], fun w e => ?_⟩
  --> w : ℂ;  e : ‖w‖ < v.ρ  ⊢ ‖(Ξ + ξ) w - v.c w‖ ≤ v.d
  grw [← ok.d k hk w e, ← h.near w (e.trans_le r), ← h'.near w (e.trans_le r'), ← norm_add₃_le]
  --> ⊢ ‖(Ξ + ξ) w - v.c w‖ ≤ ‖(a k).c w + (b k).c w - v.c w + (Ξ w - (a k).c w) + (ξ w - (b k).c w)‖
  exact (congrArg norm (by rw [Pi.add_apply]; ring)).le

-- Left out here: 64 repetitive declarations (sum_in, sum_mom, sum_enc, …, inv_start).
end
open Finset Model
variable {C : Cert} {R t : ℕ} {D X Y Z : Law Pair} {L Λ : ℕ → Law Pair} {l tg : ℝ}
section
variable (ok : C.OK)
include ok
variable (S : C.Below tg ∨ C.Above tg)
include S

theorem Inv.step (h : Inv C R t L D) : ∃ L' D', Inv C (R + 1) (min (t + 1) C.T) L' D' ∧
    (t = C.T → ∀ l, 1 ≤ l → (∀ κ < C.nk, Enc (C.node κ) l (L κ)) → ∀ κ < C.nk, Enc (C.node κ) (l * 0.999999) (L' κ)) := …  -- left out, as it's much like another proof

-- Left out here: 9 repetitive declarations (step, exists_steady, result, …, on_nodes).
end
end MC.Sem.Conv
namespace MC.Enc
open Finset Sem
open Numerics hiding rho T

theorem distinct_of {lo hi} {key : ℕ → ℕ → ℕ} (h : ∀ v < hi, v < lo ∨ ∀ k < nt v, ∀ u < hi, u < lo ∨ ∀ m < nt u,
    tb v k ≠ tb u m ∨ key v k ≠ key u m ∨ v = u ∧ k = m) : cert.Distinct lo hi key :=
  fun v h1 h2 k hk u h3 h4 m hm e1 e2 =>
    ((on_Ico (on_Ico h v h1 h2 k hk) u h3 h4 m hm).neg_resolve_left e2).neg_resolve_left e1

theorem distinct_slot {lo hi} {key : ℕ → ℕ → ℕ} (r) (h : ∀ v < hi, v < lo ∨ ∀ k < nt v,
    slot r (key v k) (tb v k) = v * 1048576 + k ∧ k < 1048576) : cert.Distinct lo hi key := …  -- left out, as it's much like another proof

theorem sum_sevens (f : ℕ → ℝ) (n : ℕ) :
    ∑ k ∈ range n, f k = ∑ i ∈ range (sevens n), ∑ j ∈ range (min 7 (n - 7 * i)), f (7 * i + j) := …  -- left out, as it's much like another proof

theorem mass_kind {t v} (h : v < nk) : mass t v = pm t v := by rw [mass, if_pos h]

theorem ms_eq {v} (h : v < v3) : ms v = inMass v := if_pos h

theorem cert_ok (F : Facts_Enc_Num) : cert.OK := …  -- left out, as it's much like another proof

theorem cert_total : cert.total = readTotal := by simp only [Cert.total, Cert.readSum, sum_Ico_eq_sum_range, readTotal]

theorem below (F : Facts_Enc_Num) (hs : sgn = 1) : ∀ R, target ≤ meanDeficit 0 R := …  -- left out, as it's much like another proof

theorem above (F : Facts_Enc_Num) (hs : sgn = -1) : ∃ R, meanDeficit 0 R ≤ target := …  -- left out, as it's much like another proof

end MC.Enc

end
end

section -- Top.Upper




/-! tools/ship.py supplies Enc/Num.py for `sgn = 1`, and fills in the bound `2 - target + 1e-24`. -/

theorem main : Facts → Upper (1.839586832435201121034343) := fun F =>
  (MC.Top.upper (MC.Outlier.outlierStmt F.Outlier_Num) _ (.of_forall (MC.Enc.below F.Enc_Num rfl))).trans
    (by norm_num [Numerics.target])

end
```
